# Spontaneous magnetisation of the XY model in three dimensions: bounds proved in Lean

## Problem

Each site of the cubic lattice carries an angle θ, and a configuration has weight exp(3 Σ cos(θ(x) − θ(y))), summed over the bonds. Let m(n) be the mean of cos θ at the origin when all angles outside the cube [−n, n]³ are 0. The number is the spontaneous magnetisation: the limit of m(n), which is also its infimum.

## Result

The exact value is between 0.95627086107 and 0.95627127567. The gap is 4.3e-7 of its size. This result is probabilistic: some of the numerical facts use random numbers, and the proof shows that the chance of a false bound passing is at most 10⁻⁹.

## The claim in Lean 4

```lean
import Mathlib

namespace Problem

noncomputable section

abbrev Site := Fin 3 → ℤ

def box (n : ℕ) : Finset Site := Fintype.piFinset fun _ => Finset.Icc (-(n : ℤ)) n

def angle {n : ℕ} (θ : box n → ℝ) (x : Site) : ℝ := if h : x ∈ box n then θ ⟨x, h⟩ else 0

/-- The sum includes every bond that touches `box n`. -/
def weight (n : ℕ) (θ : box n → ℝ) : ℝ :=
  Real.exp (3 * ∑ x ∈ box (n + 1), ∑ i : Fin 3, Real.cos (angle θ x - angle θ (x + Pi.single i 1)))

def angles (n : ℕ) : Set (box n → ℝ) := Set.univ.pi fun _ => Set.Icc (-Real.pi) Real.pi

def magnetisation (n : ℕ) : ℝ :=
  (∫ θ in angles n, Real.cos (angle θ 0) * weight n θ) / ∫ θ in angles n, weight n θ

end

end Problem

noncomputable def value : ℝ :=
  ⨅ n : ℕ, Problem.magnetisation n

def Lower (b : ℝ) : Prop := b ≤ value

def Upper (b : ℝ) : Prop := value ≤ b
```

## Numerical facts for the lower bound

The proof assumes some finite numerical facts, as the proposition `Facts`, with their definitions in the namespace `Numerics`. They were checked in ball arithmetic by a generated program, which isn't shown.

Some assertions are random. `Passes d` says that those hold for a draw `d` of independent uniform numbers, whose law is `Chance.law`. Of them, `Facts` says only that they hold with probability above 10⁻⁹.

## Proof for the lower bound

Comments that start with `-->` or `/->` are Lean's own output: what is new in the first goal and its hypotheses before the next tactic, apart from very long entries. In them, … is a subterm that hasn't changed since that goal or hypothesis was last shown.

```lean
def Numerics.NG : Prop :=
  (((|(Numerics.«Gp» (0 : ℕ) (0 : ℕ))|) < (0.5 : ℝ)) ∧ (((|(Numerics.«Gp» (0 : ℕ) (1 : ℕ))|) < (0.5 : ℝ)) ∧ (((((|(Numerics.«Gp» (1 : ℕ) (0 : ℕ))|) + (|(Numerics.«Gp» (1 : ℕ) (1 : ℕ))|)) + (|(Numerics.«Gp» (2 : ℕ) (0 : ℕ))|)) + (|(Numerics.«Gp» (2 : ℕ) (1 : ℕ))|)) < … (the rest restates the numerics in Lean)
def Numerics.NT : Prop :=
  (∀ «i» : ℕ, «i» < (128 : ℕ) → (∀ «J» : ℕ, «J» < (32 : ℕ) → (∀ «u» : ℕ, «u» < (16384 : ℕ) → (((Numerics.«csu» «i» «u» (0 : ℕ)) + ((|((Numerics.«csu» «i» «u» (1 : ℕ)) + (Numerics.«tA» «i» «J» (1 : ℕ)))|) * Numerics.«th»)) < ((Numerics.«tA» «i» «J» (0 : ℕ)) + (Numerics.«tL» («i» / (4 : ℕ)) «J» «u»)))))) ∧
  (∀ «I» : ℕ, «I» < (32 : ℕ) → (∀ «J» : ℕ, «J» < (32 : ℕ) → (((|(Numerics.«tM» «I» «J» (1 : ℕ))|) ≤ (1 : ℝ)) ∧ (((|(Numerics.«tM» «I» «J» (2 : ℕ))|) ≤ (1 : ℝ)) ∧ (∀ «k» : ℕ, «k» < (Numerics.«tK» «I» «J») → (((|(Numerics.«tD» «I» «J» «k» (1 : ℕ))|) + (|(Numerics.«tD» «I» «J» «k» (2 : ℕ))|)) ≤ (14 : ℝ))))))) ∧
  ((∑ «i» ∈ Finset.range (512 : ℕ), (∑ «j» ∈ Finset.range (512 : ℕ), ((Numerics.«rho» «i» «j») * ((38 : ℝ) * ((((|(Numerics.«mid» (512 : ℕ) «i»)|) + (Real.pi / (512 : ℝ))) / Real.pi) ^ (60 : ℕ)))))) < (0.000000000002 : ℝ)) ∧
  True
def Numerics.NI : Prop :=
  True
def Numerics.NM : Prop :=
  (∀ «m» : ℕ, «m» < (2 : ℕ) → ((∀ «j» : ℕ, «j» < (5 : ℕ) → ((0 : ℝ) < (Numerics.«mw» «m» «j»))) ∧ ((∀ «j» : ℕ, «j» < (4 : ℕ) → ((Numerics.«mc» «m» «j») < (Numerics.«mc» «m» («j» + (1 : ℕ))))) ∧ (((0.03 : ℝ) ≤ (Numerics.«mc» «m» (0 : ℕ))) ∧ (((Numerics.«mc» «m» (4 : ℕ)) ≤ (2.5 : ℝ)) ∧ (((Numerics.«mc» «m» (0 : ℕ)) ≤ (1 : ℝ)) ∧ (((1 : ℝ) ≤ (Numerics.«mc» «m» (4 : ℕ))) ∧ (((2.8 : ℝ) ≤ (Numerics.«mJ» «m»)) ∧ ((Numerics.«mJ» «m») ≤ (2.83 : ℝ)))))))))) ∧
  True
def Numerics.NF : Prop :=
  (∀ «d» : ℕ, «d» < (512 : ℕ) → (∀ «m» : ℕ, «m» < (2 : ℕ) → ((∀ «i» : ℕ, «i» < (128 : ℕ) → ((Numerics.«fOk» «m» «d» (((((Nat.cast «d» : ℝ)) - (1 : ℝ)) * (Real.pi / (256 : ℝ))) + ((Nat.cast (((2 : ℕ) * «i») + (1 : ℕ)) : ℝ) * Numerics.«fh»)) (Numerics.«fS» «m» (((64 : ℕ) * … (the rest restates the numerics in Lean)
def Numerics.NR : Prop :=
  True

-- Left out here: 6 repetitive declarations (NC, NP, NE, …, NU).
section
open MeasureTheory Filter Topology Finset Real
noncomputable section
namespace XY

/-- Continuous functions are integrable. -/
class CS {X : Type} [TopologicalSpace X] [MeasurableSpace X] (m : Measure X) : Prop where
  int : ∀ f : X → ℝ, Continuous f → Integrable f m

variable {X Y : Type} [TopologicalSpace X] [MeasurableSpace X] [TopologicalSpace Y]

instance csOfCompact [CompactSpace X] [OpensMeasurableSpace X] (m : Measure X) [IsFiniteMeasure m] : CS m :=
  ⟨fun f h => h.integrable_of_hasCompactSupport (.of_compactSpace f)⟩

section
variable {m : Measure X} [CS m] {f g : X → ℝ}
lemma cint (hf : Continuous f := by fun_prop) : Integrable f m := CS.int f hf
lemma iadd (hf : Continuous f) (hg : Continuous g) : ∫ x, f x + g x ∂m = ∫ x, f x ∂m + ∫ x, g x ∂m :=
  integral_add cint cint
lemma isub (hf : Continuous f) (hg : Continuous g) : ∫ x, f x - g x ∂m = ∫ x, f x ∂m - ∫ x, g x ∂m :=
  integral_sub cint cint
lemma isum {ι : Type} {s : Finset ι} {f : ι → X → ℝ} (hf : ∀ i, Continuous (f i)) :
    ∫ x, ∑ i ∈ s, f i x ∂m = ∑ i ∈ s, ∫ x, f i x ∂m := integral_finset_sum _ fun i _ => cint (hf i)
variable (m) in
lemma imono (h : ∀ x, f x ≤ g x) (hf : Continuous f := by fun_prop) (hg : Continuous g := by fun_prop) :
    ∫ x, f x ∂m ≤ ∫ x, g x ∂m := integral_mono cint cint h
omit [CS m] [TopologicalSpace X] in
lemma icongr (h : ∀ x, f x = g x) : ∫ x, f x ∂m = ∫ x, g x ∂m := by simp only [h]
omit [CS m] [TopologicalSpace X] in
lemma iconst [IsProbabilityMeasure m] (c : ℝ) : ∫ _, c ∂m = c := by simp
end

/-- Pushes integrals through linear operations. -/
macro "ilin" loc:(Lean.Parser.Tactic.location)? : tactic => `(tactic| simp (disch := (intros; fun_prop)) only
  [iadd, isub, isum, iconst, integral_const_mul, integral_mul_const, integral_neg, integral_div] $[$loc]?)

lemma sq_le_of_quad {a b c : ℝ} (h : ∀ t, 0 ≤ t ^ 2 * a + 2 * t * b + c) : b ^ 2 ≤ a * c := by
  have := discrim_le_zero (a := a) (b := 2 * b) (c := c) fun t => by linarith [h t]
  --> this : discrim a (2 * b) c ≤ 0
  unfold discrim at this; /-> this : (2 * b) ^ 2 - 4 * a * c ≤ 0 -/ linarith

lemma ics (m : Measure X) [CS m] (f g : X → ℝ) (hf : Continuous f := by fun_prop) (hg : Continuous g := by fun_prop) :
    (∫ x, f x * g x ∂m) ^ 2 ≤ (∫ x, f x ^ 2 ∂m) * ∫ x, g x ^ 2 ∂m := sq_le_of_quad fun t => by
  --> ⊢ 0 ≤ t ^ 2 * ∫ (x : X), f x ^ 2 ∂m + 2 * t * ∫ (x : X), f x * g x ∂m + ∫ (x : X), g x ^ 2 ∂m
  have : 0 ≤ ∫ x, t ^ 2 * f x ^ 2 + 2 * t * (f x * g x) + g x ^ 2 ∂m :=
    integral_nonneg fun x => (sq_nonneg (t * f x + g x)).trans_eq (by ring)
  ilin at this; /-> this : 0 ≤ t ^ 2 * ∫ (a : X), f a ^ 2 ∂m + 2 * t * ∫ (a : X), f a * g a ∂m + ∫ (x : X), g x ^ 2 ∂m -/ exact this

lemma iabs_le {m : Measure X} [CS m] {f g : X → ℝ} (h : ∀ x, |f x| ≤ g x) (hg : Continuous g := by fun_prop) :
    |∫ x, f x ∂m| ≤ ∫ x, g x ∂m := norm_integral_le_of_norm_le (f := f) cint (.of_forall h)

lemma cbdd [CompactSpace Y] (f : Y → ℝ) (hf : Continuous f := by fun_prop) : ∃ C, ∀ x, |f x| ≤ C :=
  hf.bounded_above_of_compact_support (.of_compactSpace f)

omit [TopologicalSpace X] in
lemma _root_.MeasureTheory.MeasurePreserving.ic [MeasurableSpace Y] [OpensMeasurableSpace Y] {m : Measure X} {n : Measure Y}
    {φ : X → Y} (h : MeasurePreserving φ m n) (f : Y → ℝ) (hf : Continuous f := by fun_prop) :
    ∫ x, f (φ x) ∂m = ∫ y, f y ∂n := by
  rw [← h.map_eq, integral_map h.aemeasurable hf.aestronglyMeasurable]

section
variable [CompactSpace X] [OpensMeasurableSpace X] {m : Measure X} [IsFiniteMeasure m]

@[fun_prop] lemma cont_int [FirstCountableTopology Y] [LocallyCompactSpace Y] {f : Y → X → ℝ}
    (h : Continuous fun p : Y × X => f p.1 p.2) : Continuous fun y => ∫ x, f y x ∂m := by
  simpa using continuous_parametric_integral_of_continuous (μ := m) (f := f) h isCompact_univ

lemma iswap [CompactSpace Y] [MeasurableSpace Y] [OpensMeasurableSpace Y] {n : Measure Y} [IsFiniteMeasure n]
    {f : X → Y → ℝ} (h : Continuous fun p : X × Y => f p.1 p.2 := by fun_prop) :
    ∫ x, ∫ y, f x y ∂n ∂m = ∫ y, ∫ x, f x y ∂m ∂n :=
  integral_integral_swap_of_hasCompactSupport h (.of_compactSpace _)

lemma int_exp_nonneg {f g : X → ℝ} (hf : Continuous f) (hg : Continuous g) (h : ∀ n : ℕ, 0 ≤ ∫ x, f x * g x ^ n ∂m) :
    0 ≤ ∫ x, f x * exp (g x) ∂m := by
  obtain ⟨A, hA⟩ := cbdd f
  --> A : ℝ;  hA : ∀ (x : X), |f x| ≤ A
  obtain ⟨B, hB⟩ := cbdd g
  --> B : ℝ;  hB : ∀ (x : X), |g x| ≤ B
  refine (hasSum_integral_of_dominated_convergence (μ := m) (F := fun (n : ℕ) x => f x * (g x ^ n / n.factorial))
    (fun n _ => A * (B ^ n / n.factorial)) (fun n => by fun_prop) (fun n => .of_forall fun x => ?_)
    (.of_forall fun _ => by exact (summable_pow_div_factorial B).mul_left A) (by exact integrable_const _)
    (.of_forall fun x => ?_)).nonneg fun n => ?_
  --> n : ℕ;  x : X  ⊢ ‖f x * (g x ^ n / ↑n.factorial)‖ ≤ A * (B ^ n / ↑n.factorial)
  · have := (abs_nonneg _).trans (hA x)
    --> this : 0 ≤ A
    simp; /-> ⊢ |f x| * (|g x| ^ n / ↑n.factorial) ≤ A * (B ^ n / ↑n.factorial) -/ gcongr <;> simp [*]
  --> x : X  ⊢ HasSum (fun n => f x * (g x ^ n / ↑n.factorial)) (f x * rexp (g x))
  · rw [exp_eq_exp_ℝ]; have := (NormedSpace.expSeries_div_hasSum_exp (g x)).mul_left (f x); /-> this : HasSum (fun i => f x * (g x ^ i / ↑i.factorial)) (f x * NormedSpace.exp (g x))  ⊢ HasSum (fun n => f x * (g x ^ n / ↑n.factorial)) (f x * NormedSpace.exp (g x)) -/ exact this
  --> n : ℕ  ⊢ 0 ≤ ∫ (a : X), f a * (g a ^ n / ↑n.factorial) ∂m
  · simp only [← mul_div_assoc, integral_div]; have := h n; /-> this : 0 ≤ ∫ (x : X), f x * g x ^ n ∂m  ⊢ 0 ≤ (∫ (a : X), f a * g a ^ n ∂m) / ↑n.factorial -/ positivity

/-- Exponentials of positive kernels are positive. -/
lemma pd_exp {ι : Type} {a b : X → Y} (ha : Continuous a) (hb : Continuous b)
    (h : ∀ F : Y → ℝ, Continuous F → 0 ≤ ∫ x, F (a x) * F (b x) ∂m) (s : Finset ι) (J : ι → ℝ) (hJ : ∀ k, 0 ≤ J k)
    (u : ι → Y → ℝ) (hu : ∀ k, Continuous (u k)) (F : Y → ℝ) (hF : Continuous F) :
    0 ≤ ∫ x, F (a x) * F (b x) * exp (∑ k ∈ s, J k * (u k (a x) * u k (b x))) ∂m := by
  induction s using Finset.cons_induction generalizing F with
  --> ⊢ 0 ≤ ∫ (x : X), F (a x) * F (b x) * rexp (∑ k ∈ ∅, J k * (u k (a x) * u k (b x))) ∂m
  | empty => simpa using h F hF
  | cons k s _ ih =>
    --> k : ι;  h✝ : k ∉ s
    --> ih : ∀ (F : Y → ℝ), Continuous[inst✝³, _] F → 0 ≤ ∫ (x : X), F (a x) * F (b x) * rexp (∑ k ∈ s, J k * (u k (a x) * u k (b x))) ∂m
    --> ⊢ 0 ≤ ∫ (x : X), F (a x) * F (b x) * rexp (∑ k ∈ cons k s h✝, J k * (u k (a x) * u k (b x))) ∂m
    refine (int_exp_nonneg (m := m) (f := fun x => F (a x) * F (b x) * exp (∑ k ∈ s, J k * (u k (a x) * u k (b x))))
      (g := fun x => J k * (u k (a x) * u k (b x))) (by fun_prop) (by fun_prop) fun n => ?_).trans_eq
      (icongr fun x => by rw [sum_cons, exp_add]; /-> x : X  ⊢ F (a x) * F (b x) * rexp (∑ k ∈ s, J k * (u k (a x) * u k (b x))) * rexp (J k * (u k (a x) * u k (b x))) = F (a x) * F (b x) * (rexp (J k * (u k (a x) * u k (b x))) * rexp (∑ x_1 ∈ s, J x_1 * (u x_1 (a x) * u x_1 (b x)))) -/ ring)
    --> n : ℕ
    --> ⊢ 0 ≤ ∫ (x : X), F (a x) * F (b x) * rexp (∑ k ∈ s, J k * (u k (a x) * u k (b x))) * (J k * (u k (a x) * u k (b x))) ^ n ∂m
    have := mul_nonneg (pow_nonneg (hJ k) n) (ih (fun y => F y * u k y ^ n) (by fun_prop))
    --> this : 0 ≤ J k ^ n * ∫ (x : X), F (a x) * u k (a x) ^ n * (F (b x) * u k (b x) ^ n) * rexp (∑ k ∈ s, J k * (u k (a x) * u k (b x))) ∂m
    rw [← integral_const_mul] at this
    --> this : 0 ≤ ∫ (a_1 : X), J k ^ n * (F (a a_1) * u k (a a_1) ^ n * (F (b a_1) * u k (b a_1) ^ n) * rexp (∑ k ∈ s, J k * (u k (a a_1) * u k (b a_1)))) ∂m
    exact this.trans_eq (icongr fun x => by ring)
end

section
variable {G H : Type} [AddCommGroup G] [TopologicalSpace G] [IsTopologicalAddGroup G] [CompactSpace G]
  [MeasurableSpace G] [BorelSpace G] [AddCommGroup H] [TopologicalSpace H] [IsTopologicalAddGroup H] [CompactSpace H]
  [MeasurableSpace H] [BorelSpace H]
/-- Haar probability measure. -/
def ν : Measure G := Measure.addHaarMeasure ⊤
instance νhaar : (ν : Measure G).IsAddHaarMeasure := by unfold ν; /-> ⊢ (Measure.addHaarMeasure ⊤).IsAddHaarMeasure -/ infer_instance
instance νprob : IsProbabilityMeasure (ν : Measure G) := ⟨Measure.addHaarMeasure_self (K₀ := ⊤)⟩
attribute [irreducible] ν

lemma hom_mp (m : Measure G) (n : Measure H) [m.IsAddHaarMeasure] [n.IsAddHaarMeasure] [IsProbabilityMeasure m]
    [IsProbabilityMeasure n] (φ : G → H) (h : ∀ x y, φ (x + y) = φ x + φ y) (hs : φ.Surjective)
    (hc : Continuous φ := by fun_prop) : MeasurePreserving φ m n :=
  (AddMonoidHom.mk' φ h).measurePreserving hc hs (by simp)
end

abbrev 𝕋 := Real.Angle
instance twoPiPos : Fact (0 < 2 * π) := ⟨two_pi_pos⟩
instance tMeas : MeasurableSpace 𝕋 := (inferInstance : MeasurableSpace (AddCircle (2 * π)))
instance tBorel : BorelSpace 𝕋 := (inferInstance : BorelSpace (AddCircle (2 * π)))
instance tCompact : CompactSpace 𝕋 := (inferInstance : CompactSpace (AddCircle (2 * π)))
attribute [fun_prop] Angle.continuous_cos Angle.continuous_sin Angle.continuous_coe

lemma acos_sub (a b : 𝕋) : (a - b).cos = a.cos * b.cos + a.sin * b.sin := by
  simp [sub_eq_add_neg, Angle.cos_add]
lemma acos_comm (a b : 𝕋) : (a - b).cos = (b - a).cos := by simp only [acos_sub]; /-> ⊢ Angle.cos a * Angle.cos b + Angle.sin a * Angle.sin b = Angle.cos b * Angle.cos a + Angle.sin b * Angle.sin a -/ ring
lemma acos_le (a : 𝕋) : |a.cos| ≤ 1 := by rw [← Angle.cos_toReal]; /-> ⊢ |cos (Angle.toReal a)| ≤ 1 -/ exact abs_cos_le_one _
def half (a : 𝕋) : 𝕋 := (a.toReal / 2 : ℝ)
lemma half_add (a : 𝕋) : half a + half a = a := by simp [half, ← Angle.coe_add]

/-- The uniform law on [-π, π]. -/
def uni : Measure ℝ := (ENNReal.ofReal (2 * π))⁻¹ • volume.restrict (Set.Icc (-π) π)
instance uniProb : IsProbabilityMeasure uni := ⟨by
  --> ⊢ uni Set.univ = 1
  simp only [uni, Measure.smul_apply, Measure.restrict_apply_univ, volume_Icc, sub_neg_eq_add, ← two_mul]
  --> ⊢ (ENNReal.ofReal (2 * π))⁻¹ • ENNReal.ofReal (2 * π) = 1
  exact ENNReal.inv_mul_cancel (by positivity) (by finiteness)⟩

lemma coe_mp : MeasurePreserving Angle.coe uni ν := by
  have h := (AddCircle.measurePreserving_mk (2 * π) (-π)).smul_measure (ENNReal.ofReal (2 * π))⁻¹
  --> h : MeasurePreserving QuotientAddGroup.mk ((ENNReal.ofReal (2 * π))⁻¹ • volume.restrict (Set.Ioc (-π) (-π + 2 * π))) ((ENNReal.ofReal (2 * π))⁻¹ • volume)
  rw [show -π + 2 * π = π by ring, restrict_Ioc_eq_restrict_Icc, AddCircle.volume_eq_smul_haarAddCircle, smul_smul,
    ENNReal.inv_mul_cancel (by positivity) (by finiteness), one_smul] at h
  --> h : MeasurePreserving QuotientAddGroup.mk ((ENNReal.ofReal (2 * π))⁻¹ • volume.restrict (Set.Icc (-π) π)) AddCircle.haarAddCircle
  unfold ν; /-> ⊢ MeasurePreserving Angle.coe uni (Measure.addHaarMeasure ⊤) -/ exact h

@[fun_prop] lemma meas_toReal : Measurable Angle.toReal := by
  refine Eq.subst (motive := Measurable) (funext fun x => ?_)
    (measurable_subtype_coe.comp (AddCircle.measurableEquivIoc (2 * π) (-π)).measurable)
  --> x : Angle  ⊢ (Subtype.val ∘ ⇑(AddCircle.measurableEquivIoc (2 * π) (-π))) x = x.toReal
  rcases x with ⟨x⟩; /-> x : ℝ  ⊢ … (Quot.mk (⇑(QuotientAddGroup.leftRel (AddSubgroup.zmultiples (2 * π)))) x) = Angle.toReal (Quot.mk (⇑(QuotientAddGroup.leftRel (AddSubgroup.zmultiples (2 * π)))) x) -/ rfl

@[fun_prop] lemma cont_ite {Z : Type} [TopologicalSpace Z] (p : Prop) [Decidable p] {f g : Y → Z} (hf : Continuous f) (hg : Continuous g) :
    Continuous fun y => if p then f y else g y := hf.if_const p hg

/-- The inequality of Ginibre, in the form of Messager, Miracle-Solé and Pfister. -/
theorem mmp {S ι : Type} [Countable S] (s : Finset ι) (J : ι → ℝ) (hJ : ∀ k, 0 ≤ J k) (A : ι → (S → 𝕋) →ₜ+ 𝕋) (ψ : ι → 𝕋)
    (a : (S → 𝕋) →ₜ+ 𝕋) (φ : 𝕋) :
    (∫ σ, (a σ + φ).cos * exp (∑ k ∈ s, J k * (A k σ + ψ k).cos) ∂ν) * ∫ σ, exp (∑ k ∈ s, J k * (A k σ).cos) ∂ν ≤
    (∫ σ, exp (∑ k ∈ s, J k * (A k σ + ψ k).cos) ∂ν) * ∫ σ, (a σ).cos * exp (∑ k ∈ s, J k * (A k σ).cos) ∂ν := by
  rw [← integral_prod_mul, ← integral_prod_mul, ← sub_nonneg, ← isub (by fun_prop) (by fun_prop),
    ← (hom_mp (ν.prod ν) (ν.prod ν) (fun p : (S → 𝕋) × (S → 𝕋) => (p.1 + p.2, p.1 - p.2))
      (fun x y => by ext : 1 <;> simp <;> abel)
      fun p => ⟨(half ∘ (p.1 + p.2), p.1 - half ∘ (p.1 + p.2)), by
        --> p : (S → 𝕋) × (S → 𝕋)
        --> ⊢ (fun p => (p.1 + p.2, p.1 - p.2)) (half ∘ (p.1 + p.2), p.1 - half ∘ (p.1 + p.2)) = p
        ext x <;> simp; have := half_add (p.1 x + p.2 x); grind⟩).ic _]
  --> ⊢ 0 ≤ ∫ (x : (S → 𝕋) × (S → 𝕋)), rexp (∑ k ∈ s, J k * Angle.cos ((A k) (x.1 + x.2, x.1 - x.2).1 + ψ k)) * (Angle.cos (a (x.1 + x.2, x.1 - x.2).2) * rexp (∑ k ∈ s, J k * Angle.cos ((A k) (x.1 + x.2, x.1 - x.2).2))) - Angle.cos (a (x.1 + x.2, x.1 - x.2).1 + φ) * rexp (∑ k ∈ s, J k * Angle.cos ((A k) (x.1 + x.2, x.1 - x.2).1 + ψ k)) * rexp (∑ k ∈ s, J k * Angle.cos ((A k) (x.1 + x.2, x.1 - x.2).2)) ∂ν.prod ν
  have k (u v φ : 𝕋) : (u + v + φ).cos = ((u + half φ) + (v + half φ)).cos ∧ (u - v).cos = ((u + half φ) - (v + half φ)).cos := by
    have := half_add φ
    --> this : half φ + half φ = φ
    constructor <;> congr 1 <;> grind
  have := pd_exp (m := ν.prod ν) continuous_fst continuous_snd (fun F _ => by rw [integral_prod_mul]; /-> F : (S → 𝕋) → ℝ;  x✝ : Continuous F  ⊢ 0 ≤ (∫ (x : S → 𝕋), F x ∂ν) * ∫ (y : S → 𝕋), F y ∂ν -/ apply mul_self_nonneg)
    s (2 * J ·) (by simpa) (fun k σ => (A k σ + half (ψ k)).cos) (by fun_prop) (fun σ => (a σ + half φ).sin) (by fun_prop)
  --> this : 0 ≤ ∫ (x : (S → 𝕋) × (S → 𝕋)), Angle.sin (a x.1 + half φ) * Angle.sin (a x.2 + half φ) * rexp (∑ k ∈ s, 2 * J k * (Angle.cos ((A k) x.1 + half (ψ k)) * Angle.cos ((A k) x.2 + half (ψ k)))) ∂ν.prod ν
  refine (mul_nonneg zero_le_two this).trans_eq ((integral_const_mul _ _).symm.trans (icongr fun p => ?_))
  --> p : (S → 𝕋) × (S → 𝕋)  ⊢ (long)
  have e : ∑ k ∈ s, 2 * J k * ((A k p.1 + half (ψ k)).cos * (A k p.2 + half (ψ k)).cos) =
      ∑ k ∈ s, (J k * (A k (p.1 + p.2) + ψ k).cos + J k * (A k (p.1 - p.2)).cos) := sum_congr rfl fun i _ => by
    --> i : ι;  x✝ : i ∈ s
    --> ⊢ 2 * J i * (Angle.cos ((A i) p.1 + half (ψ i)) * Angle.cos ((A i) p.2 + half (ψ i))) = J i * Angle.cos ((A i) (p.1 + p.2) + ψ i) + J i * Angle.cos ((A i) (p.1 - p.2))
    rw [map_add, map_sub, (k _ _ _).1, (k _ _ (ψ i)).2, acos_sub, Angle.cos_add (_ + _)]; /-> ⊢ … = J i * (((A i) p.1 + half (ψ i)).cos * Angle.cos ((A i) p.2 + half (ψ i)) - ((A i) p.1 + half (ψ i)).sin * Angle.sin ((A i) p.2 + half (ψ i))) + J i * (Angle.cos ((A i) p.1 + half (ψ i)) * Angle.cos ((A i) p.2 + half (ψ i)) + Angle.sin ((A i) p.1 + half (ψ i)) * Angle.sin ((A i) p.2 + half (ψ i))) -/ ring
  dsimp only
  rw [e, sum_add_distrib, exp_add, map_add, map_sub, (k _ _ _).1, (k _ _ φ).2, acos_sub, Angle.cos_add (_ + _)]; ring

end XY
end
end

section -- X.Gibbs

open MeasureTheory Filter Topology Finset Real
open Problem (Site)
noncomputable section
namespace XY

abbrev Bond := Site × Fin 3
abbrev Ω := Site → 𝕋
def ee (i : Fin 3) : Site := Pi.single i 1
def hd (b : Bond) : Site := b.1 + ee b.2

def pw (Λ : Finset Site) (σ ω : Ω) : Ω := fun x => if x ∈ Λ then σ x else ω x
@[fun_prop] lemma cont_pw (Λ) : Continuous fun p : Ω × Ω => pw Λ p.1 p.2 := by unfold pw; /-> ⊢ Continuous fun p x => if x ∈ Λ then p.1 x else p.2 x -/ fun_prop
def HB (B : Finset Bond) (θ : Ω) : ℝ := ∑ b ∈ B, 3 * (θ b.1 - θ (hd b)).cos
@[fun_prop] lemma cont_HB (B) : Continuous (HB B) := by unfold HB; /-> ⊢ Continuous fun θ => ∑ b ∈ B, 3 * Angle.cos (θ b.1 - θ (hd b)) -/ fun_prop

def touch (Λ : Finset Site) : Finset Bond := Λ ×ˢ univ ∪ (Λ ×ˢ univ).image fun b => (b.1 - ee b.2, b.2)
@[simp] lemma mem_touch {Λ b} : b ∈ touch Λ ↔ b.1 ∈ Λ ∨ hd b ∈ Λ := by
  simp [touch, hd, Prod.ext_iff, sub_eq_iff_eq_add]

/-- `H` is a Hamiltonian for the spins in `Λ`. -/
def Ham (Λ : Finset Site) (H : Ω → ℝ) : Prop := ∀ θ ω : Ω, (∀ x ∉ Λ, θ x = ω x) →
  H θ - H ω = ∑' b : Bond, (3 * (θ b.1 - θ (hd b)).cos - 3 * (ω b.1 - ω (hd b)).cos)

variable {Λ Δ : Finset Site} {H f g : Ω → ℝ}
lemma ham_HB {B} (h : touch Λ ⊆ B) : Ham Λ (HB B) := fun θ ω k => by
  --> ⊢ HB B θ - HB B ω = ∑' (b : Bond), (3 * Angle.cos (θ b.1 - θ (hd b)) - 3 * Angle.cos (ω b.1 - ω (hd b)))
  rw [tsum_eq_sum (s := B), sum_sub_distrib]; /-> ⊢ HB B θ - HB B ω = ∑ x ∈ B, 3 * Angle.cos (θ x.1 - θ (hd x)) - ∑ x ∈ B, 3 * Angle.cos (ω x.1 - ω (hd x)) -/ rfl
  --> ⊢ ∀ b ∉ B, 3 * Angle.cos (θ b.1 - θ (hd b)) - 3 * Angle.cos (ω b.1 - ω (hd b)) = 0
  intro b hb; have := mt (@h b) hb; simp at this; /-> b : Bond;  hb : b ∉ B;  this : b.1 ∉ Λ ∧ hd b ∉ Λ -/ simp [k, this]
lemma ham0 (Λ) : Ham Λ (HB (touch Λ)) := ham_HB subset_rfl
lemma Ham.mono (h : Ham Λ H) (k : Δ ⊆ Λ) : Ham Δ H := fun θ ω l => h θ ω fun x hx => l x (mt (@k x) hx)

def gam (Λ : Finset Site) (f : Ω → ℝ) (ω : Ω) : ℝ :=
  (∫ σ, f (pw Λ σ ω) * exp (HB (touch Λ) (pw Λ σ ω)) ∂ν) / ∫ σ, exp (HB (touch Λ) (pw Λ σ ω)) ∂ν

lemma Z_pos (h : Continuous f := by fun_prop) : 0 < ∫ σ, exp (f σ) ∂ν := integral_exp_pos cint
@[fun_prop] lemma cont_gam (h : Continuous f) : Continuous (gam Λ f) :=
  .div (by fun_prop) (by fun_prop) fun _ => ne_of_gt Z_pos

lemma Ham.gam_eq (h : Ham Λ H) (f ω) :
    gam Λ f ω = (∫ σ, f (pw Λ σ ω) * exp (H (pw Λ σ ω)) ∂ν) / ∫ σ, exp (H (pw Λ σ ω)) ∂ν := by
  have (σ : _) : H (pw Λ σ ω) = HB (touch Λ) (pw Λ σ ω) + (H ω - HB (touch Λ) ω) := by
    have k : ∀ x ∉ Λ, pw Λ σ ω x = ω x := fun x hx => if_neg hx
    linarith [h _ _ k, ham0 Λ _ _ k]
  simp only [this, exp_add, ← mul_assoc, integral_mul_const, mul_div_mul_right _ _ (exp_ne_zero _), gam]

def μΛ (Λ : Finset Site) : Measure Ω := (ν.tilted fun σ => HB (touch Λ) (pw Λ σ 0)).map (pw Λ · 0)
instance μΛprob : IsProbabilityMeasure (μΛ Λ) :=
  have := isProbabilityMeasure_tilted (μ := ν) (f := fun σ => HB (touch Λ) (pw Λ σ 0)) cint
  Measure.isProbabilityMeasure_map (Continuous.aemeasurable (by fun_prop))
lemma int_μΛ (h : Continuous f := by fun_prop) : ∫ θ, f θ ∂μΛ Λ = gam Λ f 0 := by
  rw [μΛ, integral_map (Continuous.aemeasurable (by fun_prop)) h.aestronglyMeasurable, integral_tilted, gam, ← integral_div]
  --> ⊢ ∫ (x : Ω), (rexp (HB (touch Λ) (pw Λ x 0)) / ∫ (x : Ω), rexp (HB (touch Λ) (pw Λ x 0)) ∂ν) • f (pw Λ x 0) ∂ν = ∫ (a : Ω), f (pw Λ a 0) * rexp (HB (touch Λ) (pw Λ a 0)) / ∫ (σ : Ω), rexp (HB (touch Λ) (pw Λ σ 0)) ∂ν ∂ν
  exact icongr fun _ => by simp; /-> x✝ : Ω  ⊢ (rexp (HB (touch Λ) (pw Λ x✝ 0)) / …) * f (pw Λ x✝ 0) = f (pw Λ x✝ 0) * rexp (HB (touch Λ) (pw Λ x✝ 0)) / ∫ (x : Ω), rexp (HB (touch Λ) (pw Λ x 0)) ∂ν -/ ring

/-- The Dobrushin-Lanford-Ruelle equation in `Δ`. -/
def DLR (Δ : Finset Site) (m : Measure Ω) : Prop := ∀ H f : Ω → ℝ, Ham Δ H → Continuous H → Continuous f →
  ∫ θ, (∫ σ, f (pw Δ σ θ) ∂ν) / exp (H θ) ∂m = ∫ θ, f θ / exp (H θ) ∂m

lemma dlr_μΛ (h : Δ ⊆ Λ) : DLR Δ (μΛ Λ) := fun H f hH _ _ => by
  --> ⊢ ∫ (θ : Ω), (∫ (σ : Ω), f (pw Δ σ θ) ∂ν) / rexp (H θ) ∂μΛ Λ = ∫ (θ : Ω), f θ / rexp (H θ) ∂μΛ Λ
  have h1 (θ) : ∫ σ, f (pw Δ σ θ) ∂ν = ∫ σ, f (θ + pw Δ σ 0) ∂ν := by
    rw [← integral_add_left_eq_self _ θ]; congr! 3; ext x; simp [pw]; /-> x : Site  ⊢ (if x ∈ Δ then θ x + x✝ x else θ x) = θ x + if x ∈ Δ then x✝ x else 0 -/ grind
  have h2 (s) : ∫ θ, f (θ + pw Δ s 0) / exp (H θ) ∂μΛ Λ = ∫ θ, f θ / exp (H θ) ∂μΛ Λ := by
    rw [int_μΛ (by fun_prop (disch := simp)), int_μΛ (by fun_prop (disch := simp)), gam, gam]; congr 1; symm
    --> ⊢ ∫ (σ : Ω), f (pw Λ σ 0) / rexp (H (pw Λ σ 0)) * rexp (HB (touch Λ) (pw Λ σ 0)) ∂ν = ∫ (σ : Ω), f (pw Λ σ 0 + pw Δ s 0) / rexp (H (pw Λ σ 0)) * rexp (HB (touch Λ) (pw Λ σ 0)) ∂ν
    rw [← integral_add_right_eq_self _ (pw Δ s 0)]
    --> ⊢ ∫ (x : Ω), f (pw Λ (x + pw Δ s 0) 0) / rexp (H (pw Λ (x + pw Δ s 0) 0)) * rexp (HB (touch Λ) (pw Λ (x + pw Δ s 0) 0)) ∂ν = …
    refine icongr fun σ => ?_
    --> σ : Ω
    --> ⊢ f (pw Λ (σ + pw Δ s 0) 0) / rexp (H (pw Λ (σ + pw Δ s 0) 0)) * rexp (HB (touch Λ) (pw Λ (σ + pw Δ s 0) 0)) = …
    rw [show pw Λ (σ + pw Δ s 0) 0 = pw Λ σ 0 + pw Δ s 0 by ext x; simp [pw]; /-> x : Site  ⊢ (if x ∈ Λ then σ x + if x ∈ Δ then s x else 0 else 0) = (if x ∈ Λ then σ x else 0) + if x ∈ Δ then s x else 0 -/ grind]
    --> ⊢ f (pw Λ σ 0 + pw Δ s 0) / rexp (H (pw Λ σ 0 + pw Δ s 0)) * rexp (HB (touch Λ) (pw Λ σ 0 + pw Δ s 0)) = …
    generalize pw Λ σ 0 = θ
    --> θ : Ω
    --> ⊢ f (θ + pw Δ s 0) / rexp (H (θ + pw Δ s 0)) * rexp (HB (touch Λ) (θ + pw Δ s 0)) = f (θ + pw Δ s 0) / rexp (H θ) * rexp (HB (touch Λ) θ)
    have k : ∀ x ∉ Δ, (θ + pw Δ s 0) x = θ x := by simp +contextual [pw]
    simp only [div_mul_eq_mul_div, mul_div_assoc, ← exp_sub]; congr 2
    --> ⊢ HB (touch Λ) (θ + pw Δ s 0) - H (θ + pw Δ s 0) = HB (touch Λ) θ - H θ
    linarith [hH _ _ k, (ham0 Λ).mono h _ _ k]
  simp only [h1, ← integral_div]; rw [iswap (by fun_prop (disch := simp))]; /-> ⊢ ∫ (y : Ω), ∫ (x : Ω), f (x + pw Δ y 0) / rexp (H x) ∂μΛ Λ ∂ν = ∫ (θ : Ω), f θ / rexp (H θ) ∂μΛ Λ -/ simp [h2]

lemma DLR.gam {m} (h : DLR Δ m) (k : ∀ σ θ, g (pw Δ σ θ) = g θ) (hf : Continuous f) (hg : Continuous g) :
    ∫ θ, gam Δ f θ * g θ ∂m = ∫ θ, f θ * g θ ∂m := by
  have l (f : Ω → ℝ) (_ : Continuous f) := h _ (fun θ => f θ * g θ * exp (HB (touch Δ) θ)) (ham0 Δ) (by fun_prop) (by fun_prop)
  --> l : ∀ (f : Ω → ℝ), Continuous f → ∫ (θ : Ω), (∫ (σ : Ω), f (pw Δ σ θ) * g (pw Δ σ θ) * rexp (HB (touch Δ) (pw Δ σ θ)) ∂ν) / rexp (HB (touch Δ) θ) ∂m = ∫ (θ : Ω), f θ * g θ * rexp (HB (touch Δ) θ) / rexp (HB (touch Δ) θ) ∂m
  simp only [mul_div_cancel_right₀ _ (exp_ne_zero _)] at l
  --> l : ∀ (f : Ω → ℝ), Continuous f → … = ∫ (θ : Ω), f θ * g θ ∂m
  have p (a b c) : pw Δ a (pw Δ b c) = pw Δ a c := by ext; /-> x✝ : Site  ⊢ pw Δ a (pw Δ b c) x✝ = pw Δ a c x✝ -/ simp +contextual [pw]
  rw [← l f hf, ← l _ (cont_gam hf)]; congr! 3 with θ
  --> θ : Ω
  --> ⊢ ∫ (σ : Ω), XY.gam Δ f (pw Δ σ θ) * g (pw Δ σ θ) * rexp (HB (touch Δ) (pw Δ σ θ)) ∂ν = ∫ (σ : Ω), f (pw Δ σ θ) * g (pw Δ σ θ) * rexp (HB (touch Δ) (pw Δ σ θ)) ∂ν
  simp only [XY.gam, p, k, mul_right_comm _ (g θ), integral_mul_const, integral_const_mul]
  --> ⊢ (((∫ (σ : Ω), f (pw Δ σ θ) * rexp (HB (touch Δ) (pw Δ σ θ)) ∂ν) / ∫ (σ : Ω), rexp (HB (touch Δ) (pw Δ σ θ)) ∂ν) * ∫ (σ : Ω), rexp (HB (touch Δ) (pw Δ σ θ)) ∂ν) * g θ = (∫ (a : Ω), f (pw Δ a θ) * rexp (HB (touch Δ) (pw Δ a θ)) ∂ν) * g θ
  rw [div_mul_cancel₀ _ (ne_of_gt Z_pos)]
lemma DLR.gam1 {m} (h : DLR Δ m) (hf : Continuous f := by fun_prop) : ∫ θ, XY.gam Δ f θ ∂m = ∫ θ, f θ ∂m := by
  simpa using h.gam (g := fun _ => 1) (by simp) hf continuous_const

abbrev Chr := Ω →ₜ+ 𝕋
def mkChr (a : Ω → 𝕋) (h : ∀ x y, a (x + y) = a x + a y) (hc : Continuous a := by fun_prop) : Chr := ⟨.mk' a h, hc⟩
@[simp] lemma mkChr_apply (a h hc θ) : mkChr a h hc θ = a θ := rfl
def mΛ (a : Chr) (Λ : Finset Site) : ℝ := ∫ θ, (a θ).cos ∂μΛ Λ

lemma gam_le (a : Chr) (φ Λ ω) : gam Λ (fun θ => (a θ + φ).cos) ω ≤ mΛ a Λ := by
  have p (x y) : pw Λ (x + y) 0 = pw Λ x 0 + pw Λ y 0 := by ext; simp [pw]; /-> x✝ : Site  ⊢ (if x✝ ∈ Λ then x x✝ + y x✝ else 0) = (if x✝ ∈ Λ then x x✝ else 0) + if x✝ ∈ Λ then y x✝ else 0 -/ grind
  obtain ⟨ψ, q⟩ : ∃ ψ, ∀ σ, pw Λ σ ω = pw Λ σ 0 + ψ := ⟨pw Λ 0 ω, fun σ => by ext; simp [pw]; /-> σ : Ω;  x✝ : Site  ⊢ (if x✝ ∈ Λ then σ x✝ else ω x✝) = (if x✝ ∈ Λ then σ x✝ else 0) + if x✝ ∈ Λ then 0 else ω x✝ -/ grind⟩
  have := mmp (touch Λ) (fun _ => 3) (by simp) (fun b => mkChr (fun σ => pw Λ σ 0 b.1 - pw Λ σ 0 (hd b))
    (by simp [p]; grind) (by unfold pw; fun_prop)) (fun b => ψ b.1 - ψ (hd b))
    (mkChr (fun σ => a (pw Λ σ 0)) (by simp [p])) (a ψ + φ)
  rw [mΛ, int_μΛ, gam, gam, div_le_div_iff₀ Z_pos Z_pos]
  --> ⊢ (∫ (σ : Ω), Angle.cos (a (pw Λ σ ω) + φ) * rexp (HB (touch Λ) (pw Λ σ ω)) ∂ν) * ∫ (σ : Ω), rexp (HB (touch Λ) (pw Λ σ 0)) ∂ν ≤ (∫ (σ : Ω), Angle.cos (a (pw Λ σ 0)) * rexp (HB (touch Λ) (pw Λ σ 0)) ∂ν) * ∫ (σ : Ω), rexp (HB (touch Λ) (pw Λ σ ω)) ∂ν
  simpa only [q, HB, map_add, add_assoc, Pi.add_apply, mkChr_apply, sub_add_sub_comm] using this.trans_eq (mul_comm _ _)

lemma mΛ_anti (a) : Antitone (mΛ a) := fun Δ Λ h => by
  --> ⊢ mΛ a Λ ≤ mΛ a Δ
  have := imono (μΛ Λ) (gam_le a 0 Δ)
  --> this : ∫ (x : Ω), gam Δ (fun θ => Angle.cos (a θ + 0)) x ∂μΛ Λ ≤ ∫ (x : Ω), mΛ a Δ ∂μΛ Λ
  rw [(dlr_μΛ h).gam1] at this; /-> this : ∫ (θ : Ω), Angle.cos (a θ + 0) ∂μΛ Λ ≤ ∫ (x : Ω), mΛ a Δ ∂μΛ Λ -/ simpa [mΛ] using this

lemma gam_cos_add (a : Chr) (φ Λ ω) : gam Λ (fun θ => (a θ + φ).cos) ω =
    gam Λ (fun θ => (a θ).cos) ω * φ.cos - gam Λ (fun θ => (a θ).sin) ω * φ.sin := by
  simp only [gam, Angle.cos_add, sub_mul, mul_right_comm _ φ.cos, mul_right_comm _ φ.sin]; ilin; ring

lemma μΛ_neg (f : Ω → ℝ) (hf : Continuous f := by fun_prop) : ∫ θ, f (-θ) ∂μΛ Λ = ∫ θ, f θ ∂μΛ Λ := by
  have p (σ) : pw Λ (-σ) 0 = -pw Λ σ 0 := by ext; simp [pw]; /-> x✝ : Site  ⊢ (if x✝ ∈ Λ then -σ x✝ else 0) = -if x✝ ∈ Λ then σ x✝ else 0 -/ grind
  rw [int_μΛ, int_μΛ, gam, gam]
  --> ⊢ (∫ (σ : Ω), f (-pw Λ σ 0) * rexp (HB (touch Λ) (pw Λ σ 0)) ∂ν) / ∫ (σ : Ω), rexp (HB (touch Λ) (pw Λ σ 0)) ∂ν = (∫ (σ : Ω), f (pw Λ σ 0) * rexp (HB (touch Λ) (pw Λ σ 0)) ∂ν) / ∫ (σ : Ω), rexp (HB (touch Λ) (pw Λ σ 0)) ∂ν
  congr 1 <;> rw [← integral_neg_eq_self] <;> simp only [p, HB, neg_neg, Pi.neg_apply, ← neg_sub', Angle.cos_neg]

lemma μΛ_cos (a : Chr) (φ) : ∫ θ, (a θ + φ).cos ∂μΛ Λ = mΛ a Λ * φ.cos := by
  have := μΛ_neg (Λ := Λ) fun θ => (a θ).sin
  --> this : ∫ (θ : Ω), Angle.sin (a (-θ)) ∂μΛ Λ = ∫ (θ : Ω), Angle.sin (a θ) ∂μΛ Λ
  simp only [map_neg, Angle.sin_neg, integral_neg, neg_eq_self] at this
  --> this : ∫ (a_1 : Ω), Angle.sin (a a_1) ∂μΛ Λ = 0
  simp only [Angle.cos_add]; ilin; /-> ⊢ (∫ (a_1 : Ω), Angle.cos (a a_1) ∂μΛ Λ) * Angle.cos φ - (∫ (a_1 : Ω), Angle.sin (a a_1) ∂μΛ Λ) * Angle.sin φ = mΛ a Λ * Angle.cos φ -/ simp [this, mΛ]

lemma chr_ind {P : (Ω → ℝ) → Prop} (h1 : ∀ (a : Chr) φ, P fun θ => (a θ + φ).cos)
    (h2 : ∀ f g c, Continuous f → Continuous g → P f → P g → P fun θ => c * f θ + g θ)
    (hf : Continuous f) {ε} (hε : 0 < ε) : ∃ g, Continuous g ∧ P g ∧ ∀ θ, |g θ - f θ| ≤ ε := by
  let c (p : Chr × 𝕋) : C(Ω, ℝ) := ⟨fun θ => (p.1 θ + p.2).cos, by fun_prop⟩
  let M := Submodule.span ℝ (Set.range c)
  have hc (p) : c p ∈ M := Submodule.subset_span ⟨p, rfl⟩
  have hm : M * M ≤ M := by
    rw [Submodule.span_mul_span, Submodule.span_le]
    --> ⊢ Set.range c * Set.range c ⊆ ↑M
    rintro _ ⟨_, ⟨p, rfl⟩, _, ⟨q, rfl⟩, rfl⟩
    --> p q : Chr × 𝕋  ⊢ (fun x1 x2 => x1 * x2) (c p) (c q) ∈ ↑M
    refine Set.mem_of_eq_of_mem ?_ (M.smul_mem (1 / 2) (M.add_mem (hc (p + q)) (hc (p - q))))
    --> ⊢ (fun x1 x2 => x1 * x2) (c p) (c q) = (1 / 2) • (c (p + q) + c (p - q))
    ext θ
    --> θ : Ω  ⊢ ((fun x1 x2 => x1 * x2) (c p) (c q)) θ = ((1 / 2) • (c (p + q) + c (p - q))) θ
    show (p.1 θ + p.2).cos * (q.1 θ + q.2).cos = 1 / 2 * ((p.1 θ + q.1 θ + (p.2 + q.2)).cos + (p.1 θ - q.1 θ + (p.2 - q.2)).cos)
    rw [add_add_add_comm, sub_add_sub_comm, acos_sub, Angle.cos_add (_ + _)]; /-> ⊢ … = 1 / 2 * ((p.1 θ + p.2).cos * Angle.cos (q.1 θ + q.2) - (p.1 θ + p.2).sin * Angle.sin (q.1 θ + q.2) + (Angle.cos (p.1 θ + p.2) * Angle.cos (q.1 θ + q.2) + Angle.sin (p.1 θ + p.2) * Angle.sin (q.1 θ + q.2))) -/ ring
  obtain ⟨⟨g, hg⟩, h⟩ := ContinuousMap.exists_mem_subalgebra_near_continuous_of_separatesPoints
    (M.toSubalgebra (by convert hc 0; ext; simp [c]) fun _ _ a b => hm (Submodule.mul_mem_mul a b)) (fun θ ω h => by
      --> θ ω : Ω;  h : θ ≠ ω  ⊢ ∃ f ∈ (fun f => ⇑f) '' ↑(M.toSubalgebra ⋯ ⋯), f θ ≠ f ω
      obtain ⟨x, hx⟩ := Function.ne_iff.1 h
      --> x : Site;  hx : θ x ≠ ω x
      refine ⟨_, ⟨_, hc (mkChr (· x) (by simp), -ω x), rfl⟩, ?_⟩
      --> ⊢ (fun f => ⇑f) (c (mkChr (fun x_1 => x_1 x) ⋯ ⋯, -ω x)) θ ≠ (fun f => ⇑f) (c (mkChr (fun x_1 => x_1 x) ⋯ ⋯, -ω x)) ω
      simp only [c, ContinuousMap.coe_mk, mkChr_apply, Ne, Angle.cos_eq_iff_eq_or_eq_neg]; grind) f hf ε hε
  --> g : C(Ω, ℝ);  hg : g ∈ M.toSubalgebra ⋯ ⋯;  h : ∀ (x : Ω), ‖↑⟨g, hg⟩ x - f x‖ < ε
  refine ⟨g, g.2, ?_, fun θ => (h θ).le⟩
  --> ⊢ P ⇑g
  have h0 : P fun _ => 0 := by simpa using h1 0 (π / 2 : ℝ)
  --> h0 : P fun x => 0
  exact Submodule.span_induction (p := fun (g : C(Ω, ℝ)) _ => P g) (by rintro _ ⟨p, rfl⟩; apply h1) h0
    (fun f g _ _ a b => by simpa using! h2 f g 1 f.2 g.2 a b)
    (fun c f _ a => by simpa using! h2 f _ c f.2 continuous_const a h0) hg

def Uf : Ultrafilter (Finset Site) := .of atTop
def pΛ (Λ : Finset Site) : ProbabilityMeasure Ω := ⟨μΛ Λ, inferInstance⟩
/-- The plus state. -/
def μ : Measure Ω := (Uf.map pΛ).lim
instance μprob : IsProbabilityMeasure μ := by unfold μ; /-> ⊢ IsProbabilityMeasure ↑(Ultrafilter.map pΛ Uf).lim -/ infer_instance
lemma lim_U (hf : Continuous f) : Tendsto (fun Λ => ∫ θ, f θ ∂μΛ Λ) Uf (𝓝 (∫ θ, f θ ∂μ)) :=
  (ProbabilityMeasure.tendsto_iff_forall_integral_tendsto (μs := pΛ)).1 (Uf.map pΛ).le_nhds_lim (.mkOfCompact ⟨f, hf⟩)
attribute [irreducible] μ

lemma lim_cos (a : Chr) (φ) : Tendsto (fun Λ => ∫ θ, (a θ + φ).cos ∂μΛ Λ) atTop (𝓝 (∫ θ, (a θ + φ).cos ∂μ)) := by
  have := (tendsto_atTop_ciInf (mΛ_anti a) ⟨-1, by
    --> ⊢ -1 ∈ lowerBounds (Set.range (mΛ a))
    rintro _ ⟨Λ, rfl⟩; simpa using! imono (μΛ Λ) fun θ => (abs_le.1 (acos_le (a θ))).1⟩).mul_const φ.cos
  --> this : Tendsto (fun x => mΛ a x * Angle.cos φ) atTop (𝓝 ((⨅ i, mΛ a i) * Angle.cos φ))
  simp only [← μΛ_cos] at this
  --> this : Tendsto (fun x => ∫ (θ : Ω), Angle.cos (a θ + φ) ∂μΛ x) atTop (𝓝 ((⨅ i, mΛ a i) * Angle.cos φ))
  rwa [tendsto_nhds_unique (lim_U (by fun_prop)) (this.mono_left (Ultrafilter.of_le _))]

lemma inear {X : Type} [TopologicalSpace X] [MeasurableSpace X] (m : Measure X) [IsProbabilityMeasure m] [CS m] {f g : X → ℝ} {ε : ℝ}
    (h : ∀ θ, |g θ - f θ| ≤ ε) (hf : Continuous f := by fun_prop) (hg : Continuous g := by fun_prop) :
    |∫ θ, g θ ∂m - ∫ θ, f θ ∂m| ≤ ε := by have := iabs_le (m := m) h; ilin at this; /-> this : |∫ (x : X), g x ∂m - ∫ (x : X), f x ∂m| ≤ ε -/ exact this

theorem lim_μ (f : Ω → ℝ) (hf : Continuous f := by fun_prop) : Tendsto (fun Λ => ∫ θ, f θ ∂μΛ Λ) atTop (𝓝 (∫ θ, f θ ∂μ)) := by
  refine Metric.tendsto_nhds.2 fun ε hε => ?_
  --> ε : ℝ;  hε : ε > 0
  --> ⊢ ∀ᶠ (x : Finset Site) in atTop, dist (∫ (θ : Ω), f θ ∂μΛ x) (∫ (θ : Ω), f θ ∂μ) < ε
  have e3 : 0 < ε / 3 := by positivity
  obtain ⟨g, _, h, k⟩ := chr_ind (P := fun f => Tendsto (fun Λ => ∫ θ, f θ ∂μΛ Λ) atTop (𝓝 (∫ θ, f θ ∂μ))) lim_cos
    (fun f g c _ _ a b => by ilin; exact (a.const_mul c).add b) hf e3
  --> g : Ω → ℝ;  left✝ : Continuous g
  --> h : Tendsto (fun Λ => ∫ (θ : Ω), g θ ∂μΛ Λ) atTop (𝓝 (∫ (θ : Ω), g θ ∂μ))
  --> k : ∀ (θ : Ω), |g θ - f θ| ≤ ε / 3
  filter_upwards [Metric.tendsto_nhds.1 h _ e3] with Λ
  --> Λ : Finset Site
  --> ⊢ dist (∫ (θ : Ω), g θ ∂μΛ Λ) (∫ (θ : Ω), g θ ∂μ) < ε / 3 → dist (∫ (θ : Ω), f θ ∂μΛ Λ) (∫ (θ : Ω), f θ ∂μ) < ε
  have := inear μ k; have := inear (μΛ Λ) k
  --> this✝ : |∫ (θ : Ω), g θ ∂μ - ∫ (θ : Ω), f θ ∂μ| ≤ ε / 3
  --> this : |∫ (θ : Ω), g θ ∂μΛ Λ - ∫ (θ : Ω), f θ ∂μΛ Λ| ≤ ε / 3
  simp only [dist_eq, abs_le, abs_lt] at *; intro; constructor <;> linarith

lemma μ_eq (h : ∀ᶠ Λ in atTop, ∫ θ, f θ ∂μΛ Λ = ∫ θ, g θ ∂μΛ Λ) (hf : Continuous f) (hg : Continuous g) :
    ∫ θ, f θ ∂μ = ∫ θ, g θ ∂μ := tendsto_nhds_unique_of_eventuallyEq (lim_μ f) (lim_μ g) h

theorem dlr (Δ) : DLR Δ μ := fun H f a b c => μ_eq (eventually_atTop.2 ⟨Δ, fun _ h => dlr_μΛ h H f a b c⟩)
  (by fun_prop (disch := simp)) (by fun_prop (disch := simp))

lemma mp_of_int {X : Type} [MeasurableSpace X] {m : Measure X} {n : Measure Ω} [IsFiniteMeasure m] [IsFiniteMeasure n] {φ : X → Ω}
    (hφ : Measurable φ) (h : ∀ f : Ω → ℝ, Continuous f → ∫ x, f (φ x) ∂m = ∫ θ, f θ ∂n) : MeasurePreserving φ m n :=
  ⟨hφ, ext_of_forall_integral_eq_of_IsFiniteMeasure fun f => by
    --> ⊢ ∫ (x : Ω), f x ∂Measure.map φ m = ∫ (x : Ω), f x ∂n
    rw [integral_map hφ.aemeasurable f.continuous.aestronglyMeasurable, h f f.continuous]⟩

theorem μ_neg : MeasurePreserving (fun θ : Ω => -θ) μ μ :=
  mp_of_int measurable_neg fun f h => μ_eq (.of_forall fun _ => μΛ_neg f) (by fun_prop) h

/-- An automorphism of the lattice. -/
def IsSym (s : Site ≃ Site) : Prop := ∃ t : Bond ≃ Bond, ∀ b,
  (t b).1 = s b.1 ∧ hd (t b) = s (hd b) ∨ hd (t b) = s b.1 ∧ (t b).1 = s (hd b)

lemma ν_comp (s : Site ≃ Site) : MeasurePreserving (fun (θ : Ω) x => θ (s x)) ν ν :=
  hom_mp _ _ _ (fun _ _ => rfl) fun θ => ⟨θ ∘ s.symm, by simp⟩

theorem IsSym.μ {s} (h : IsSym s) : MeasurePreserving (fun (θ : Ω) x => θ (s x)) μ μ := by
  refine mp_of_int (by fun_prop) fun f _ => tendsto_nhds_unique
    (((lim_μ _).comp (tendsto_finset_image_atTop_atTop (j := s) s.right_inv)).congr fun Λ => ?_) (lim_μ f)
  --> f : Ω → ℝ;  x✝ : Continuous f;  Λ : Finset Site
  --> ⊢ ((fun Λ => ∫ (θ : Ω), f fun x => θ (s x) ∂μΛ Λ) ∘ image ⇑s) Λ = ∫ (θ : Ω), f θ ∂μΛ Λ
  obtain ⟨t, ht⟩ := h
  --> t : Bond ≃ Bond
  --> ht : ∀ (b : Bond), (t b).1 = s b.1 ∧ hd (t b) = s (hd b) ∨ hd (t b) = s b.1 ∧ (t b).1 = s (hd b)
  have : Ham (Λ.image s) fun θ => HB (touch Λ) fun x => θ (s x) := fun θ ω k => by
    --> θ ω : Ω;  k : ∀ x ∉ image (⇑s) Λ, θ x = ω x
    --> ⊢ (fun θ => HB (touch Λ) fun x => θ (s x)) θ - (fun θ => HB (touch Λ) fun x => θ (s x)) ω = ∑' (b : Bond), (3 * Angle.cos (θ b.1 - θ (hd b)) - 3 * Angle.cos (ω b.1 - ω (hd b)))
    rw [ham0 Λ _ _ fun x hx => k _ (by simpa)]; symm; rw [← t.tsum_eq]
    --> ⊢ ∑' (c : Bond), (3 * Angle.cos (θ (t c).1 - θ (hd (t c))) - 3 * Angle.cos (ω (t c).1 - ω (hd (t c)))) = ∑' (b : Bond), (3 * Angle.cos (θ (s b.1) - θ (s (hd b))) - 3 * Angle.cos (ω (s b.1) - ω (s (hd b))))
    refine tsum_congr fun b => ?_
    --> b : Bond
    --> ⊢ 3 * Angle.cos (θ (t b).1 - θ (hd (t b))) - 3 * Angle.cos (ω (t b).1 - ω (hd (t b))) = … - …
    rcases ht b with h | h <;> simp only [h, acos_comm]
  have p (σ) : (fun x => pw (Λ.image s) σ 0 (s x)) = pw Λ (fun x => σ (s x)) 0 := by ext; /-> x✝ : Site  ⊢ pw (image (⇑s) Λ) σ 0 (s x✝) = pw Λ (fun x => σ (s x)) 0 x✝ -/ simp [pw]
  dsimp; rw [int_μΛ, int_μΛ, this.gam_eq]; simp only [p, gam]
  --> ⊢ (∫ (σ : Ω), f (pw Λ (fun x => σ (s x)) 0) * rexp (HB (touch Λ) (pw Λ (fun x => σ (s x)) 0)) ∂ν) / ∫ (σ : Ω), rexp (HB (touch Λ) (pw Λ (fun x => σ (s x)) 0)) ∂ν = (∫ (σ : Ω), f (pw Λ σ 0) * rexp (HB (touch Λ) (pw Λ σ 0)) ∂ν) / ∫ (σ : Ω), rexp (HB (touch Λ) (pw Λ σ 0)) ∂ν
  congr 1 <;> symm <;> rw [← (ν_comp s).ic _]

lemma gam_near (a : Chr) (φ) {ε} (hε : 0 < ε) :
    ∃ Λ, ∫ ω, (gam Λ (fun θ => (a θ + φ).cos) ω - ∫ θ, (a θ + φ).cos ∂μ) ^ 2 ∂μ < ε := by
  have l : Tendsto (mΛ a) _ _ := lim_μ fun θ => (a θ).cos
  --> l : Tendsto (mΛ a) atTop (𝓝 (∫ (θ : Ω), Angle.cos (a θ) ∂μ))
  obtain ⟨Λ, h⟩ := ((l.pow 2).eventually_lt_const (lt_add_of_pos_right _ hε)).exists
  --> Λ : Finset Site;  h : mΛ a Λ ^ 2 < (∫ (θ : Ω), Angle.cos (a θ) ∂μ) ^ 2 + ε
  rw [tendsto_nhds_unique ((lim_cos a φ).congr fun _ => μΛ_cos a φ) (l.mul_const _)]
  --> ⊢ ∃ Λ, ∫ (ω : Ω), (… - (∫ (θ : Ω), Angle.cos (a θ) ∂μ) * Angle.cos φ) ^ 2 ∂μ < ε
  set m := ∫ θ, (a θ).cos ∂μ
  --> ⊢ ∃ Λ, ∫ (ω : Ω), (gam Λ (fun θ => Angle.cos (a θ + φ)) ω - m * Angle.cos φ) ^ 2 ∂μ < ε
  have (ω : _) : (gam Λ (fun θ => (a θ + φ).cos) ω - m * φ.cos) ^ 2 ≤ mΛ a Λ ^ 2 + m ^ 2 - 2 * m * gam Λ (fun θ => (a θ).cos) ω := by
    have k (t : ℝ) := gam_le a (-t) Λ ω
    --> k : ∀ (t : ℝ), gam Λ (fun θ => Angle.cos (a θ + -↑t)) ω ≤ mΛ a Λ
    simp only [gam_cos_add] at k ⊢
    --> k : ∀ (t : ℝ), gam Λ (fun θ => Angle.cos (a θ)) ω * (-↑t).cos - gam Λ (fun θ => Angle.sin (a θ)) ω * (-↑t).sin ≤ mΛ a Λ
    --> ⊢ (gam Λ (fun θ => Angle.cos (a θ)) ω * Angle.cos φ - gam Λ (fun θ => Angle.sin (a θ)) ω * Angle.sin φ - m * Angle.cos φ) ^ 2 ≤ …
    generalize gam Λ (fun θ => (a θ).cos) ω = C, gam Λ (fun θ => (a θ).sin) ω = S at *
    --> C S : ℝ;  k : ∀ (t : ℝ), C * (-↑t).cos - S * (-↑t).sin ≤ mΛ a Λ
    --> ⊢ (C * Angle.cos φ - S * Angle.sin φ - m * Angle.cos φ) ^ 2 ≤ mΛ a Λ ^ 2 + m ^ 2 - 2 * m * C
    obtain ⟨r, t, r0, rfl, rfl⟩ : ∃ r t, 0 ≤ r ∧ r * cos t = C ∧ r * sin t = S :=
      ⟨_, _, norm_nonneg _, Complex.norm_mul_cos_arg ⟨C, S⟩, Complex.norm_mul_sin_arg _⟩
    --> ⊢ (r * cos t * Angle.cos φ - r * sin t * Angle.sin φ - m * Angle.cos φ) ^ 2 ≤ mΛ a Λ ^ 2 + m ^ 2 - 2 * m * (r * cos t)
    have k := k t; simp at k
    --> k : r * cos t * cos t + r * sin t * sin t ≤ mΛ a Λ
    have h1 := cos_sq_add_sin_sq t
    --> h1 : cos t ^ 2 + sin t ^ 2 = 1
    have : r ^ 2 ≤ mΛ a Λ ^ 2 := by gcongr; /-> ⊢ r ≤ mΛ a Λ -/ nlinarith
    linear_combination this + sq_nonneg ((r * cos t - m) * φ.sin + r * sin t * φ.cos) + r ^ 2 * h1 +
      ((r * cos t - m) ^ 2 + (r * sin t) ^ 2) * φ.cos_sq_add_sin_sq
  have := imono μ this
  --> this : ∫ (x : Ω), (gam Λ (fun θ => Angle.cos (a θ + φ)) x - m * Angle.cos φ) ^ 2 ∂μ ≤ ∫ (x : Ω), mΛ a Λ ^ 2 + m ^ 2 - 2 * m * gam Λ (fun θ => Angle.cos (a θ)) x ∂μ
  ilin at this; rw [(dlr Λ).gam1] at this
  --> this : … ≤ mΛ a Λ ^ 2 + m ^ 2 - 2 * m * ∫ (θ : Ω), Angle.cos (a θ) ∂μ
  exact ⟨Λ, by nlinarith⟩

theorem μ_mix (hf : Continuous f) {g : Site → Ω → ℝ} (hg : ∀ z, Continuous (g z)) {C} (C0 : 0 < C) (hC : ∀ z θ, |g z θ| ≤ C)
    (hl : ∀ Λ, ∀ z ∉ Λ, ∀ σ θ, g z (pw Λ σ θ) = g z θ) (h0 : ∀ z, ∫ θ, g z θ ∂μ = 0) :
    Tendsto (fun z => ∫ θ, f θ * g z θ ∂μ) cofinite (𝓝 0) := by
  refine Metric.tendsto_nhds.2 fun ε hε => ?_
  --> ε : ℝ;  hε : ε > 0  ⊢ ∀ᶠ (x : Site) in cofinite, dist (∫ (θ : Ω), f θ * g x θ ∂μ) 0 < ε
  obtain ⟨u, _, h, k⟩ := chr_ind (P := fun f => Tendsto (fun z => ∫ θ, f θ * g z θ ∂μ) cofinite (𝓝 0)) (fun a φ => by
      --> a : Chr;  φ : 𝕋
      --> ⊢ Tendsto (fun z => ∫ (θ : Ω), (fun θ => Angle.cos (a θ + φ)) θ * g z θ ∂μ) cofinite (𝓝 0)
      refine Metric.tendsto_nhds.2 fun ε hε => ?_
      --> hε✝ : ε✝ > 0
      --> ⊢ ∀ᶠ (x : Site) in cofinite, dist (∫ (θ : Ω), (fun θ => Angle.cos (a θ + φ)) θ * g x θ ∂μ) 0 < ε
      obtain ⟨Λ, h⟩ := gam_near a φ (ε := ε ^ 2 / C ^ 2) (by positivity)
      --> Λ : Finset Site
      --> h : ∫ (ω : Ω), (gam Λ (fun θ => Angle.cos (a θ + φ)) ω - ∫ (θ : Ω), Angle.cos (a θ + φ) ∂μ) ^ 2 ∂μ < ε ^ 2 / C ^ 2
      filter_upwards [Λ.eventually_cofinite_notMem] with z hz
      --> z : Site;  hz : z ∉ Λ  ⊢ dist (∫ (θ : Ω), Angle.cos (a θ + φ) * g z θ ∂μ) 0 < ε
      have h2 := imono μ fun θ => (sq_le_sq.2 ((hC z θ).trans (le_abs_self _)))
      --> h2 : ∫ (x : Ω), g z x ^ 2 ∂μ ≤ ∫ (x : Ω), C ^ 2 ∂μ
      rw [iconst] at h2; rw [lt_div_iff₀ (by positivity)] at h
      --> h : (∫ (ω : Ω), … ∂μ) * C ^ 2 < ε ^ 2;  h2 : ∫ (x : Ω), g z x ^ 2 ∂μ ≤ C ^ 2
      have := (ics μ _ (g z)).trans_lt ((mul_le_mul_of_nonneg_left h2 (by positivity)).trans_lt h)
      --> this : (∫ (x : Ω), (gam Λ (fun θ => Angle.cos (a θ + φ)) x - ∫ (θ : Ω), Angle.cos (a θ + φ) ∂μ) * g z x ∂μ) ^ 2 < ε ^ 2
      simp only [sub_mul] at this; ilin at this
      --> this : (∫ (x : Ω), … * g z x ∂μ - (∫ (θ : Ω), Angle.cos (a θ + φ) ∂μ) * ∫ (a : Ω), g z a ∂μ) ^ 2 < ε ^ 2
      rw [(dlr Λ).gam (hl Λ z hz) (by fun_prop) (hg z), h0] at this
      --> this : (∫ (θ : Ω), Angle.cos (a θ + φ) * g z θ ∂μ - (∫ (θ : Ω), Angle.cos (a θ + φ) ∂μ) * 0) ^ 2 < ε ^ 2
      simpa using abs_lt_of_sq_lt_sq this hε.le)
    (fun f g c _ _ a b => by simp only [add_mul, mul_assoc]; ilin; simpa using (a.const_mul c).add b) hf
    (ε := ε / 2 / C) (by positivity)
  --> u : Ω → ℝ;  left✝ : Continuous u;  h : Tendsto (fun z => ∫ (θ : Ω), u θ * g z θ ∂μ) cofinite (𝓝 0)
  --> k : ∀ (θ : Ω), |u θ - f θ| ≤ ε / 2 / C
  filter_upwards [Metric.tendsto_nhds.1 h _ (half_pos hε)] with z
  --> z : Site  ⊢ dist (∫ (θ : Ω), u θ * g z θ ∂μ) 0 < ε / 2 → dist (∫ (θ : Ω), f θ * g z θ ∂μ) 0 < ε
  have := inear μ (g := fun θ => u θ * g z θ) (f := fun θ => f θ * g z θ) (ε := ε / 2) fun θ => by
    --> θ : Ω  ⊢ |u θ * g z θ - f θ * g z θ| ≤ ε / 2
    grw [← sub_mul, abs_mul, hC, k, div_mul_cancel₀ _ C0.ne']
  --> this : |∫ (θ : Ω), u θ * g z θ ∂μ - ∫ (θ : Ω), f θ * g z θ ∂μ| ≤ ε / 2
  simp only [dist_eq, abs_le, abs_lt] at *; intro; /-> hC : ∀ (z : Site) (θ : Ω), -C ≤ g z θ ∧ g z θ ≤ C;  k : ∀ (θ : Ω), -(ε / 2 / C) ≤ u θ - f θ ∧ u θ - f θ ≤ ε / 2 / C;  this : -(ε / 2) ≤ … ∧ ∫ (θ : Ω), u θ * g z θ ∂μ - ∫ (θ : Ω), f θ * g z θ ∂μ ≤ ε / 2;  a✝ : -(ε / 2) < ∫ (θ : Ω), u θ * g z θ ∂μ - 0 ∧ ∫ (θ : Ω), u θ * g z θ ∂μ - 0 < ε / 2  ⊢ -ε < ∫ (θ : Ω), f θ * g z θ ∂μ - 0 ∧ ∫ (θ : Ω), f θ * g z θ ∂μ - 0 < ε -/ constructor <;> linarith

lemma mem_box {n : ℕ} {x : Site} : x ∈ Problem.box n ↔ ∀ i, -(n : ℤ) ≤ x i ∧ x i ≤ n := by simp [Problem.box]
lemma box_mono : Monotone Problem.box := fun a b h x => by simp only [mem_box]; /-> ⊢ (∀ (i : Fin 3), -↑a ≤ x i ∧ x i ≤ ↑a) → ∀ (i : Fin 3), -↑b ≤ x i ∧ x i ≤ ↑b -/ grind
lemma box_top : Tendsto Problem.box atTop atTop := box_mono.tendsto_atTop_finset fun x =>
  ⟨(x 0).natAbs + (x 1).natAbs + (x 2).natAbs, mem_box.2 fun i => by fin_cases i <;> simp <;> grind⟩

open Problem in
lemma magn_eq (n) : magnetisation n = ∫ θ, (θ 0).cos ∂μΛ (Problem.box n) := by
  have : Ham (Problem.box n) (HB (Problem.box (n + 1) ×ˢ univ)) := ham_HB fun b => by
    --> b : Bond  ⊢ b ∈ touch (Problem.box n) → b ∈ Problem.box (n + 1) ×ˢ univ
    simp [mem_box, hd, ee, Pi.single_apply]; /-> ⊢ ((∀ (i : Fin 3), -↑n ≤ b.1 i ∧ b.1 i ≤ ↑n) ∨ ∀ (i : Fin 3), (-↑n ≤ b.1 i + if i = b.2 then 1 else 0) ∧ (b.1 i + if i = b.2 then 1 else 0) ≤ ↑n) → ∀ (i : Fin 3), -1 ≤ b.1 i + ↑n ∧ b.1 i ≤ ↑n + 1 -/ grind
  let ex (σ : Problem.box n → 𝕋) : Ω := fun x => if h : x ∈ Problem.box n then σ ⟨x, h⟩ else 0
  have _ : Continuous ex := continuous_pi fun x => by simp only [ex]; /-> x : Site  ⊢ Continuous fun a => if h : x ∈ Problem.box n then a ⟨x, h⟩ else 0 -/ split_ifs <;> fun_prop
  have k (F : Ω → ℝ) (_ : Continuous F) : ∫ σ, F (pw (Problem.box n) σ 0) ∂ν =
      (2 * π)⁻¹ ^ #(Problem.box n) * ∫ θ in angles n, F fun x => Problem.angle θ x := by
    have h1 := (hom_mp ν (.pi fun _ => ν) (fun (σ : Ω) (x : Problem.box n) => σ x) (fun _ _ => rfl)
      fun σ => ⟨ex σ, by simp [ex]⟩).ic fun σ => F (ex σ)
    --> h1 : ∫ (x : Ω), F (ex fun x_1 => x ↑x_1) ∂ν = ∫ (y : ↥(Problem.box n) → 𝕋), F (ex y) ∂Measure.pi fun x => ν
    refine h1.trans ?_
    --> ⊢ (∫ (y : ↥(Problem.box n) → 𝕋), F (ex y) ∂Measure.pi fun x => ν) = …
    rw [← (measurePreserving_pi _ _ fun _ => coe_mp).ic _, Measure.pi_eq
      (μ' := (ENNReal.ofReal (2 * π))⁻¹ ^ #(Problem.box n) • volume.restrict (angles n)), integral_smul_measure]
    --> ⊢ ((ENNReal.ofReal (2 * π))⁻¹ ^ #(Problem.box n)).toReal • ∫ (x : ↥(Problem.box n) → ℝ) in angles n, F (ex fun i => ↑(x i)) ∂volume = …
    · simp [ex, Problem.angle, apply_dite Angle.coe, pi_pos.le]
    --> ⊢ ∀ (s : ↥(Problem.box n) → Set ℝ), (∀ (i : ↥(Problem.box n)), MeasurableSet (s i)) → ((ENNReal.ofReal (2 * π))⁻¹ ^ #(Problem.box n) • volume.restrict (angles n)) (Set.univ.pi s) = ∏ i, uni (s i)
    · intro s _; rw [angles, volume_pi, Measure.restrict_pi_pi]; /-> s : ↥(Problem.box n) → Set ℝ;  a✝ : ∀ (i : ↥(Problem.box n)), MeasurableSet (s i)  ⊢ (… • Measure.pi fun i => volume.restrict (Set.Icc (-π) π)) (Set.univ.pi s) = ∏ i, uni (s i) -/ simp [uni, prod_mul_distrib]
  rw [int_μΛ, this.gam_eq, k (fun θ => (θ 0).cos * exp (HB _ θ)) (by fun_prop), k (fun θ => exp (HB _ θ)) (by fun_prop),
    mul_div_mul_left _ _ (by positivity)]
  --> ⊢ magnetisation n = (∫ (θ : ↥(Problem.box n) → ℝ) in angles n, ((fun x => ↑(angle θ x)) 0).cos * rexp (HB (Problem.box (n + 1) ×ˢ univ) fun x => ↑(angle θ x))) / ∫ (θ : ↥(Problem.box n) → ℝ) in angles n, rexp (HB (Problem.box (n + 1) ×ˢ univ) fun x => ↑(angle θ x))
  simp only [magnetisation, weight, HB, sum_product, mul_sum]; rfl

theorem value_eq : value = ∫ θ, (θ 0).cos ∂μ := by
  simp only [value, magn_eq]
  --> ⊢ ⨅ n, ∫ (θ : Ω), Angle.cos (θ 0) ∂μΛ (Problem.box n) = ∫ (θ : Ω), Angle.cos (θ 0) ∂μ
  exact (isGLB_of_tendsto_atTop ((mΛ_anti (mkChr (· 0) (by simp))).comp_monotone box_mono)
    ((lim_μ fun θ => (θ 0).cos).comp box_top)).ciInf_eq

end XY
end
end

section -- X.L2

open MeasureTheory Filter Topology Finset Real
open Problem (Site)
noncomputable section
namespace XY

variable {ι : Type} {u v w c : ι → ℝ}
@[fun_prop] structure L2 (u : ι → ℝ) : Prop where s : Summable fun i => u i ^ 2
@[fun_prop] structure Bd (u : ι → ℝ) : Prop where s : ∃ C, ∀ i, |u i| ≤ C
@[fun_prop] structure Fs (u : ι → ℝ) : Prop where s : ∃ B : Finset ι, ∀ i ∉ B, u i = 0
def dot (u v : ι → ℝ) : ℝ := ∑' i, u i * v i
lemma dot_comm (u v : ι → ℝ) : dot u v = dot v u := by simp only [dot, mul_comm]
lemma dot_self (u : ι → ℝ) : 0 ≤ dot u u := tsum_nonneg fun _ => mul_self_nonneg _

lemma hdot (u v : ι → ℝ) (hu : L2 u := by fun_prop) (hv : L2 v := by fun_prop) : HasSum (fun i => u i * v i) (dot u v) :=
  ((hu.1.add hv.1).of_norm_bounded fun i => abs_le.2 (by constructor <;> nlinarith [sq_nonneg (u i + v i), sq_nonneg (u i - v i)])).hasSum

@[fun_prop] lemma Bd.const (a : ℝ) : Bd fun _ : ι => a := ⟨_, fun _ => le_rfl⟩
lemma Bd.map2 (f : ℝ × ℝ → ℝ) (hu : Bd u) (hv : Bd v) (hf : Continuous f := by fun_prop) : Bd fun i => f (u i, v i) := by
  obtain ⟨A, hA⟩ := hu; obtain ⟨B, hB⟩ := hv
  --> A : ℝ;  hA : ∀ (i : ι), |u i| ≤ A;  B : ℝ;  hB : ∀ (i : ι), |v i| ≤ B
  obtain ⟨C, h⟩ := cbdd fun p : Set.Icc (-A) A × Set.Icc (-B) B => f (p.1, p.2)
  --> C : ℝ;  h : ∀ (x : ↑(Set.Icc (-A) A) × ↑(Set.Icc (-B) B)), |f (↑x.1, ↑x.2)| ≤ C
  exact ⟨C, fun i => h (⟨_, abs_le.1 (hA i)⟩, ⟨_, abs_le.1 (hB i)⟩)⟩
@[fun_prop] lemma Bd.add (hu : Bd u) (hv : Bd v) : Bd fun i => u i + v i := hu.map2 (fun p => p.1 + p.2) hv
@[fun_prop] lemma Bd.sub (hu : Bd u) (hv : Bd v) : Bd fun i => u i - v i := hu.map2 (fun p => p.1 - p.2) hv
@[fun_prop] lemma Bd.mul (hu : Bd u) (hv : Bd v) : Bd fun i => u i * v i := hu.map2 (fun p => p.1 * p.2) hv
@[fun_prop] lemma Bd.sqrt (hu : Bd u) : Bd fun i => √(u i) := hu.map2 (fun p => √p.1) hu
@[fun_prop] lemma Bd.abs (hu : Bd u) : Bd fun i => |u i| := hu.map2 (fun p => |p.1|) hu
@[fun_prop] lemma Bd.pow (hu : Bd u) (n : ℕ) : Bd fun i => u i ^ n := hu.map2 (fun p => p.1 ^ n) hu
@[fun_prop] lemma L2.add (hu : L2 u) (hv : L2 v) : L2 fun i => u i + v i :=
  ⟨((hu.1.add hv.1).add ((hdot u v).summable.mul_left 2)).congr fun i => by ring⟩
@[fun_prop] lemma L2.neg (hu : L2 u) : L2 fun i => -u i := ⟨by simpa using hu.1⟩
@[fun_prop] lemma L2.abs (hu : L2 u) : L2 fun i => |u i| := ⟨by simpa using hu.1⟩
@[fun_prop] lemma L2.sub (hu : L2 u) (hv : L2 v) : L2 fun i => u i - v i := hu.add hv.neg
@[fun_prop] lemma L2.mul (hc : Bd c) (hu : L2 u) : L2 fun i => c i * u i := by
  obtain ⟨C, h⟩ := hc
  --> C : ℝ;  h : ∀ (i : ι), |c i| ≤ C
  exact ⟨(hu.1.mul_left (C ^ 2)).of_nonneg_of_le (fun _ => sq_nonneg _) fun i => by grw [← h i, sq_abs, mul_pow]⟩
@[fun_prop] lemma L2.mul' (hc : Bd c) (hu : L2 u) : L2 fun i => u i * c i := by simpa [mul_comm] using hu.mul hc
@[fun_prop] lemma L2.div (hc : Bd fun i => (c i)⁻¹) (hu : L2 u) : L2 fun i => u i / c i := hu.mul' hc
lemma Fs.sum (h : Fs u) : Summable u := h.1.elim fun _ h => summable_of_ne_finset_zero h
lemma Fs.map2 (f : ℝ → ℝ → ℝ) (hu : Fs u) (hv : Fs v) (hf : f 0 0 = 0 := by simp) : Fs fun i => f (u i) (v i) := by
  obtain ⟨A, hA⟩ := hu; obtain ⟨B, hB⟩ := hv
  --> A : Finset ι;  hA : ∀ i ∉ A, u i = 0;  B : Finset ι;  hB : ∀ i ∉ B, v i = 0
  classical exact ⟨A ∪ B, by simp +contextual [*]⟩
@[fun_prop] lemma Fs.l2 (h : Fs u) : L2 u := ⟨(h.map2 (fun a _ => a ^ 2) h).sum⟩
@[fun_prop] lemma Fs.add (hu : Fs u) (hv : Fs v) : Fs fun i => u i + v i := hu.map2 _ hv
@[fun_prop] lemma Fs.sub (hu : Fs u) (hv : Fs v) : Fs fun i => u i - v i := hu.map2 _ hv
@[fun_prop] lemma Fs.mul (hu : Fs u) : Fs fun i => u i * v i := ⟨hu.1.imp (by simp +contextual)⟩
@[fun_prop] lemma Fs.mul' (hu : Fs u) : Fs fun i => v i * u i := ⟨hu.1.imp (by simp +contextual)⟩
@[fun_prop] lemma Fs.div (hu : Fs u) : Fs fun i => u i / v i := hu.mul
lemma Fs.zero : Fs fun _ : ι => 0 := ⟨∅, by simp⟩
@[fun_prop] lemma Fs.fsum {κ : Type} (s : Finset κ) {f : κ → ι → ℝ} (h : ∀ k, Fs (f k)) : Fs fun i => ∑ k ∈ s, f k i := by
  rw [← sum_fn]; /-> ⊢ Fs (∑ c ∈ s, f c) -/ exact sum_induction _ Fs (fun _ _ => .add) .zero fun k _ => h k
@[fun_prop] lemma L2.fsum {κ : Type} (s : Finset κ) {f : κ → ι → ℝ} (h : ∀ k, L2 (f k)) : L2 fun i => ∑ k ∈ s, f k i := by
  rw [← sum_fn]; /-> ⊢ L2 (∑ c ∈ s, f c) -/ exact sum_induction _ L2 (fun _ _ => .add) Fs.zero.l2 fun k _ => h k

lemma _root_.HasSum.eq {a b : ℝ} (h : HasSum u a) (k : HasSum v b) (e : ∀ i, u i = v i := by intro; ring) : a = b :=
  h.unique (funext e ▸ k)
lemma _root_.HasSum.le {a b : ℝ} (h : HasSum u a) (k : HasSum v b) (e : ∀ i, u i ≤ v i) : a ≤ b := hasSum_le e h k
lemma dot_add (hu : L2 u) (hv : L2 v) (hw : L2 w) : dot u (fun i => v i + w i) = dot u v + dot u w :=
  (hdot _ _).eq ((hdot u v).add (hdot u w))
lemma dot_sub (hu : L2 u) (hv : L2 v) (hw : L2 w) : dot u (fun i => v i - w i) = dot u v - dot u w :=
  (hdot _ _).eq ((hdot u v).sub (hdot u w))
lemma dot_mul (a : ℝ) : dot u (fun i => a * v i) = a * dot u v := by simp only [dot, mul_left_comm _ a, tsum_mul_left]
lemma dot_neg : dot u (fun i => -v i) = -dot u v := by simp [dot, tsum_neg]
lemma dot_sum {κ : Type} (s : Finset κ) {f : κ → ι → ℝ} (hu : L2 u) (h : ∀ k, L2 (f k)) :
    dot u (fun i => ∑ k ∈ s, f k i) = ∑ k ∈ s, dot u (f k) := (hdot _ _).eq (hasSum_sum fun k _ => hdot u (f k)) fun _ => mul_sum ..
lemma add_dot (hu : L2 u) (hv : L2 v) (hw : L2 w) : dot (fun i => v i + w i) u = dot v u + dot w u := by
  simp only [dot_comm _ u, dot_add hu hv hw]
lemma sub_dot (hu : L2 u) (hv : L2 v) (hw : L2 w) : dot (fun i => v i - w i) u = dot v u - dot w u := by
  simp only [dot_comm _ u, dot_sub hu hv hw]
lemma mul_dot (a : ℝ) : dot (fun i => a * v i) u = a * dot v u := by simp only [dot, mul_assoc, tsum_mul_left]
lemma neg_dot : dot (fun i => -v i) u = -dot v u := by simp [dot, tsum_neg]
lemma sum_dot {κ : Type} (s : Finset κ) {f : κ → ι → ℝ} (hu : L2 u) (h : ∀ k, L2 (f k)) :
    dot (fun i => ∑ k ∈ s, f k i) u = ∑ k ∈ s, dot (f k) u := by simp only [dot_comm _ u, dot_sum s hu h]
macro "dlin" loc:(Lean.Parser.Tactic.location)? : tactic => `(tactic| simp (disch := (intros; fun_prop)) only
  [dot_add, dot_sub, dot_mul, dot_neg, dot_sum, add_dot, sub_dot, mul_dot, neg_dot, sum_dot] $[$loc]?)

lemma dcs (u v : ι → ℝ) (hu : L2 u := by fun_prop) (hv : L2 v := by fun_prop) : dot u v ^ 2 ≤ dot u u * dot v v :=
  sq_le_of_quad fun t => by have := dot_self fun i => t * u i + v i; dlin at this; rw [dot_comm v] at this; /-> this : 0 ≤ t * (t * dot u u + dot u v) + (t * dot u v + dot v v)  ⊢ 0 ≤ t ^ 2 * dot u u + 2 * t * dot u v + dot v v -/ linarith
lemma dcs' (u v : ι → ℝ) (hu : L2 u := by fun_prop) (hv : L2 v := by fun_prop) : |dot u v| ≤ √(dot u u) * √(dot v v) :=
  (abs_le_sqrt (dcs u v)).trans_eq (sqrt_mul (dot_self u) _)

lemma L2.lim (h : L2 u) : Tendsto u cofinite (𝓝 0) :=
  squeeze_zero_norm (fun _ => abs_le_sqrt le_rfl) (by simpa using h.1.tendsto_cofinite_zero.sqrt)
lemma L2.sq_le (h : L2 u) (i) : u i ^ 2 ≤ dot u u := (sq _).trans_le (le_hasSum (hdot u u) i fun _ _ => mul_self_nonneg _)
lemma L2.bd (h : L2 u) : Bd u := ⟨_, fun i => abs_le_sqrt (h.sq_le i)⟩
lemma L2.inj {κ : Type} (h : L2 u) (f : κ → ι) (hf : f.Injective) : L2 fun k => u (f k) := ⟨h.1.comp_injective hf⟩

lemma dot_lim {α : Type} {l : Filter α} {v : α → ι → ℝ} (hu : L2 u) (hv : ∀ a, L2 (v a)) {C} (hC : ∀ a, dot (v a) (v a) ≤ C)
    (h : ∀ i, Tendsto (v · i) l (𝓝 0)) : Tendsto (fun a => dot u (v a)) l (𝓝 0) := by
  refine Metric.tendsto_nhds.2 fun ε hε => ?_
  --> ε : ℝ;  hε : ε > 0  ⊢ ∀ᶠ (x : α) in l, dist (dot u (v x)) 0 < ε
  obtain ⟨t, t0, ht⟩ := exists_pos_mul_lt hε (C + 1)
  --> t : ℝ;  t0 : 0 < t;  ht : (C + 1) * t < ε
  have b (a i) : ‖min (u i ^ 2 / t) |u i * v a i|‖ ≤ u i ^ 2 / t := by rw [norm_of_nonneg (by positivity)]; /-> ⊢ min (u i ^ 2 / t) |u i * v a i| ≤ u i ^ 2 / t -/ simp
  have := tendsto_tsum_of_dominated_convergence (g := 0) (hu.1.div_const t) (fun i =>
    squeeze_zero (fun _ => by positivity) (fun _ => min_le_right ..) (by simpa using ((h i).const_mul (u i)).abs)) (.of_forall b)
  --> this : Tendsto (fun x => ∑' (k : ι), min (u k ^ 2 / t) |u k * v x k|) l (𝓝 (∑' (k : ι), 0 k))
  filter_upwards [this.eventually_lt_const (u := t) (by simpa)] with a ha
  --> a : α;  ha : ∑' (k : ι), min (u k ^ 2 / t) |u k * v a k| < t  ⊢ dist (dot u (v a)) 0 < ε
  have := (hdot u (v a)).norm_le_of_bounded (((hu.1.div_const t).of_norm_bounded (b a)).hasSum.add ((hdot (v a) (v a)).mul_left t)) fun i => by
    --> i : ι  ⊢ ‖u i * v a i‖ ≤ min (u i ^ 2 / t) |u i * v a i| + t * (v a i * v a i)
    rw [← min_add_add_right, norm_eq_abs, abs_mul, ← sq_abs, ← abs_mul_abs_self (v a i)]
    --> ⊢ |u i| * |v a i| ≤ min (|u i| ^ 2 / t + t * (|v a i| * |v a i|)) (|u i| * |v a i| + t * (|v a i| * |v a i|))
    refine le_min ?_ (le_add_of_nonneg_right (by positivity))
    --> ⊢ |u i| * |v a i| ≤ |u i| ^ 2 / t + t * (|v a i| * |v a i|)
    field_simp; /-> ⊢ |u i| * |v a i| * t ≤ |u i| ^ 2 + |v a i| ^ 2 * t ^ 2 -/ nlinarith [sq_nonneg (|u i| - t * |v a i|), sq_nonneg |u i|, sq_nonneg (t * |v a i|)]
  --> this : ‖dot u (v a)‖ ≤ ∑' (b : ι), min (u b ^ 2 / t) |u b * v a b| + t * dot (v a) (v a)
  grw [hC] at this; rw [dist_zero_right]; /-> this : ‖dot u (v a)‖ ≤ ∑' (b : ι), min (u b ^ 2 / t) |u b * v a b| + t * C  ⊢ ‖dot u (v a)‖ < ε -/ linarith

section
variable [DecidableEq ι]
def δ (i j : ι) : ℝ := if j = i then 1 else 0
@[fun_prop] lemma Fs.δ (i : ι) : Fs (δ i) := ⟨{i}, by simp [XY.δ]⟩
@[fun_prop] lemma L2.δ (i : ι) : L2 (δ i) := (Fs.δ i).l2
@[simp] lemma dot_δ (i : ι) : dot u (δ i) = u i := by simp [dot, δ]
@[simp] lemma δ_dot (i : ι) : dot (δ i) u = u i := by simp [dot, δ]
end

def gr (f : Site → ℝ) (b : Bond) : ℝ := f (hd b) - f b.1
def dv (A : Bond → ℝ) (x : Site) : ℝ := ∑ i, (A (x - ee i, i) - A (x, i))
def lap (f : Site → ℝ) (x : Site) : ℝ := ∑ i, (f (x + ee i) + f (x - ee i) - 2 * f x)
lemma dv_gr (f) : dv (gr f) = fun x => -lap f x := by ext; simp [dv, gr, lap, hd, sum_add_distrib]; /-> x✝ : Site  ⊢ 3 * f x✝ - ∑ x, f (x✝ - ee x) - (∑ x, f (x✝ + ee x) - 3 * f x✝) = 3 * (2 * f x✝) - (∑ x, f (x✝ + ee x) + ∑ x, f (x✝ - ee x)) -/ ring
@[fun_prop] lemma Fs.gr {f} (h : Fs f) : Fs (gr f) := h.1.elim fun B h => ⟨touch B, by simp +contextual [XY.gr, h]⟩
@[fun_prop] lemma Fs.dv {f} (h : Fs f) : Fs (dv f) := h.1.elim fun B h => ⟨B.image hd ∪ B.image (·.1), fun x hx =>
  sum_eq_zero fun i _ => by rw [h, h, sub_self] <;> intro k <;> simp [hd] at hx; /-> k : (x, i) ∈ B;  hx : (∀ (x_1 : Site) (x_2 : Fin 3), (x_1, x_2) ∈ B → ¬x_1 + ee x_2 = x) ∧ ∀ (x_1 : Fin 3), (x, x_1) ∉ B  ⊢ False -/ exacts [hx.2 _ k, hx.1 _ _ k (by simp)]⟩
@[fun_prop] lemma Fs.lap {f} (h : Fs f) : Fs (lap f) := ⟨by simpa [dv_gr] using h.gr.dv.1⟩

lemma gr_dot {f} (h : Fs f) (A) : dot (gr f) A = dot f (dv A) := by
  have k (A : Bond → ℝ) : Summable fun b => f b.1 * A b := h.1.elim fun B h => Fs.sum ⟨touch B, by simp +contextual [h]⟩
  have := ((Equiv.prodCongrLeft fun i => .addRight (ee i)).hasSum_iff.2 (k fun b => A (b.1 - ee b.2, b.2)).hasSum).sub (k A).hasSum
  --> this : HasSum (fun b => ((fun b => f b.1 * A (b.1 - ee b.2, b.2)) ∘ ⇑(Equiv.prodCongrLeft fun i => Equiv.addRight (ee i))) b - f b.1 * A b) (∑' (b : Bond), f b.1 * A (b.1 - ee b.2, b.2) - ∑' (b : Bond), f b.1 * A b)
  refine (h.gr.mul.sum.hasSum.eq this fun ⟨x, i⟩ => by simp [gr, hd, sub_mul]).trans ?_
  --> ⊢ ∑' (b : Bond), f b.1 * A (b.1 - ee b.2, b.2) - ∑' (b : Bond), f b.1 * A b = dot f (dv A)
  exact (((k _).hasSum.sub (k A).hasSum).prod_fiberwise fun _ => hasSum_fintype _).eq h.mul.sum.hasSum
    fun x => by simp only [dv, mul_sum, mul_sub]
lemma dot_dv (A x) : dot (gr (δ x)) A = dv A x := by simp [gr_dot (.δ x)]

/-- Gradients of functions supported in `Λ`. -/
structure Grd (Λ : Set Site) (u : Bond → ℝ) : Prop where
  l2 : L2 u
  z : ∀ w, L2 w → (∀ x ∈ Λ, dv w x = 0) → dot u w = 0

variable {Λ Δ : Set Site} {u v w c c' x y : Bond → ℝ}
lemma dv_add (z) : dv (fun b => v b + w b) z = dv v z + dv w z := by simp [dv, sum_add_distrib]; /-> ⊢ ∑ x, v (z - ee x, x) + ∑ x, w (z - ee x, x) - (∑ x, v (z, x) + ∑ x, w (z, x)) = ∑ x, v (z - ee x, x) - ∑ x, v (z, x) + (∑ x, w (z - ee x, x) - ∑ x, w (z, x)) -/ ring
lemma dv_sub (z) : dv (fun b => v b - w b) z = dv v z - dv w z := by simp [dv]; /-> ⊢ ∑ x, v (z - ee x, x) - ∑ x, w (z - ee x, x) - (∑ x, v (z, x) - ∑ x, w (z, x)) = ∑ x, v (z - ee x, x) - ∑ x, v (z, x) - (∑ x, w (z - ee x, x) - ∑ x, w (z, x)) -/ ring
lemma dv_mul (a z) : dv (fun b => a * v b) z = a * dv v z := by simp only [dv, mul_sum, mul_sub]
lemma Grd.eq (h : Grd Λ u) (v w) (e : ∀ x ∈ Λ, dv v x = dv w x) (hv : L2 v := by fun_prop) (hw : L2 w := by fun_prop) :
    dot u v = dot u w := by
  rw [← sub_eq_zero, ← dot_sub h.1 hv hw]; /-> ⊢ (dot u fun i => v i - w i) = 0 -/ exact h.2 _ (hv.sub hw) (by simp +contextual [dv_sub, e])
lemma Grd.add (h : Grd Λ u) (k : Grd Λ v) : Grd Λ fun b => u b + v b :=
  ⟨h.1.add k.1, fun w a b => by simp [add_dot a h.1 k.1, h.2 w a b, k.2 w a b]⟩
lemma Grd.mul (h : Grd Λ u) (t : ℝ) : Grd Λ fun b => t * u b := ⟨h.1.mul (.const t), fun w a b => by simp [mul_dot, h.2 w a b]⟩
lemma Grd.sub (h : Grd Λ u) (k : Grd Λ v) : Grd Λ fun b => u b - v b := by simpa using! h.add (k.mul (-1))
lemma Grd.mono (h : Grd Δ u) (k : Δ ⊆ Λ) : Grd Λ u := ⟨h.1, fun w a b => h.2 w a fun x hx => b x (k hx)⟩
lemma Fs.grd {f} (h : Fs f) (k : ∀ x ∉ Λ, f x = 0) : Grd Λ (XY.gr f) := ⟨h.gr.l2, fun w _ e => by
  --> ⊢ dot (XY.gr f) w = 0
  rw [gr_dot h, dot, tsum_congr (g := fun _ => 0) (fun x => by by_cases h : x ∈ Λ <;> simp [*]), tsum_zero]⟩

/-- Uniformly elliptic conductances. -/
class Ell (c : Bond → ℝ) : Prop where
  lo : ∀ b, 1 / 100 ≤ c b
  hi : ∀ b, c b ≤ 100
instance ellOne : Ell fun _ => 1 := ⟨by norm_num, by norm_num⟩
variable [Ell c] [Ell c']
variable (c) in lemma Ell.pos (b) : 0 < c b := lt_of_lt_of_le (by norm_num) (Ell.lo b)
variable (c) in lemma Ell.bd : Bd c ∧ Bd fun b => (c b)⁻¹ := by
  refine ⟨⟨100, fun b => ?_⟩, 100, fun b => ?_⟩ <;> simp only [abs_inv, abs_of_pos (Ell.pos c b), Ell.hi]
  --> b : Bond  ⊢ (c b)⁻¹ ≤ 100
  grw [← Ell.lo (c := c)]; /-> ⊢ (1 / 100)⁻¹ ≤ 100 -/ simp

abbrev HS := lp (fun _ : Bond => ℝ) 2
lemma l2_iff : Memℓp u 2 ↔ L2 u := by rw [memℓp_gen_iff (by simp)]; simp; /-> ⊢ (Summable fun i => u i ^ 2) ↔ L2 u -/ exact ⟨.mk, (·.1)⟩
def L2.lp (h : L2 u) : HS := ⟨u, l2_iff.2 h⟩
lemma inner_dot (u v : HS) : inner ℝ u v = dot u v := dot_comm v u

variable (c) in
lemma exists_P (Λ) (hx : L2 x) : ∃ u, Grd Λ u ∧ ∀ z ∈ Λ, dv (fun b => c b * u b) z = dv x z := by
  obtain ⟨s, _, _, s0, hs⟩ : ∃ s : Bond → ℝ, Bd s ∧ Bd (fun b => (s b)⁻¹) ∧ (∀ b, s b ≠ 0) ∧ ∀ b, c b = s b ^ 2 :=
    ⟨_, (Ell.bd c).1.sqrt, by simpa using (Ell.bd c).2.sqrt, by simp [(Ell.pos c _).le, (Ell.pos c _).ne']⟩
  have a (z) : L2 fun b => s b * gr (δ z) b := .mul ‹_› (Fs.δ z).gr.l2
  let K := (Submodule.span ℝ (.range fun z : Λ => (a z).lp))ᗮ
  have hK (q : HS) : q ∈ K ↔ ∀ z ∈ Λ, dv (fun b => s b * q b) z = 0 := by
    rw [← Submodule.span_singleton_le_iff_mem, ← Submodule.isOrtho_iff_le, Submodule.isOrtho_span]
    --> ⊢ (∀ ⦃u : ↥HS⦄, u ∈ {q} → ∀ ⦃v : ↥HS⦄, (v ∈ Set.range fun z => ⋯.lp) → inner ℝ u v = 0) ↔ …
    simp only [Set.mem_singleton_iff, forall_eq, Set.forall_mem_range, Subtype.forall, inner_dot, ← dot_dv, dot, L2.lp]
    --> ⊢ (∀ a ∈ Λ, ∑' (i : Bond), ↑q i * (s i * gr (δ a) i) = 0) ↔ ∀ z ∈ Λ, ∑' (i : Bond), gr (δ z) i * (s i * ↑q i) = 0
    congr! 5; /-> a✝¹ : Site;  a✝ : a✝¹ ∈ Λ;  x✝ : Bond  ⊢ ↑q x✝ * (s x✝ * gr (δ a✝¹) x✝) = gr (δ a✝¹) x✝ * (s x✝ * ↑q x✝) -/ ring
  obtain ⟨q, hq, p, hp, e⟩ := K.exists_add_mem_mem_orthogonal (hx.div ‹_›).lp
  --> q : ↥HS;  hq : q ∈ K;  p : ↥HS;  hp : p ∈ Kᗮ;  e : ⋯.lp = q + p
  refine ⟨fun b => p b / s b, ⟨(l2_iff.1 p.2).div ‹_›, fun w hw h => ?_⟩, fun z hz => ?_⟩
  --> w : Bond → ℝ;  hw : L2 w;  h : ∀ x ∈ Λ, dv w x = 0  ⊢ dot (fun b => ↑p b / s b) w = 0
  · rw [← hp (hw.div ‹_›).lp (by simpa [hK, L2.lp, mul_div_cancel₀ _ (s0 _)]), inner_dot]
    --> ⊢ dot (fun b => ↑p b / s b) w = dot ↑⋯.lp ↑p
    exact tsum_congr fun b => by simp only [L2.lp]; /-> b : Bond  ⊢ ↑p b / s b * w b = w b / s b * ↑p b -/ ring
  --> z : Site;  hz : z ∈ Λ  ⊢ dv (fun b => c b * (fun b => ↑p b / s b) b) z = dv x z
  · rw [← add_zero (dv _ z), ← (hK q).1 hq z hz, ← dv_add]; congr 1; ext b
    --> b : Bond  ⊢ c b * (fun b => ↑p b / s b) b + s b * ↑q b = x b
    have : x b / s b = q b + p b := congr($e b)
    rw [hs, (div_eq_iff (s0 b)).1 this]; /-> ⊢ s b ^ 2 * (fun b => ↑p b / s b) b + s b * ↑q b = (↑q b + ↑p b) * s b -/ field [s0 b]

lemma Grd.approx (h : Grd .univ u) {ε} (hε : 0 < ε) : ∃ (Λ : Finset Site) (v : _), Grd Λ v ∧
    dot (fun b => u b - v b) (fun b => u b - v b) < ε := by
  let K := Submodule.span ℝ (.range fun z : Site => (Fs.δ z).gr.l2.lp)
  have : h.1.lp ∈ Kᗮᗮ := fun w hw => h.2 w (l2_iff.1 w.2) fun z _ => by
    --> w : ↥HS;  hw : w ∈ Kᗮ;  z : Site;  x✝ : z ∈ Set.univ  ⊢ dv (↑w) z = 0
    rw [← dot_dv, dot_comm]; /-> ⊢ dot (↑w) (gr (δ z)) = 0 -/ exact hw _ (Submodule.subset_span ⟨z, rfl⟩)
  rw [K.orthogonal_orthogonal_eq_closure] at this
  --> this : ⋯.lp ∈ K.topologicalClosure
  obtain ⟨v, hv, d⟩ := Metric.mem_closure_iff.1 this _ (sqrt_pos.2 hε)
  --> v : ↥HS;  hv : v ∈ ↑K.toAddSubmonoid;  d : dist ⋯.lp v < √ε
  rw [dist_eq_norm, lt_sqrt (norm_nonneg _), ← real_inner_self_eq_norm_sq] at d
  --> d : inner ℝ (⋯.lp - v) (⋯.lp - v) < ε
  suffices ∃ Λ : Finset Site, Grd Λ v from this.imp fun _ k => ⟨v, k, d⟩
  --> ⊢ ∃ Λ, Grd ↑Λ ↑v
  clear d
  induction hv using Submodule.span_induction with
  --> h : x✝ ∈ Set.range fun z => ⋯.lp  ⊢ ∃ Λ, Grd ↑Λ ↑x✝
  | mem _ h => obtain ⟨z, rfl⟩ := h; /-> h : Grd Set.univ u;  z : Site  ⊢ ∃ Λ, Grd ↑Λ ↑((fun z => ⋯.lp) z) -/ exact ⟨{z}, (Fs.δ z).grd (by simp [δ])⟩
  --> ⊢ ∃ Λ, Grd ↑Λ ↑0
  | zero => exact ⟨∅, Fs.zero.l2, by simp [dot]⟩
  --> hx✝ : x✝ ∈ Submodule.span ℝ (Set.range fun z => ⋯.lp)
  --> hy✝ : y✝ ∈ Submodule.span ℝ (Set.range fun z => ⋯.lp);  a : ∃ Λ, Grd ↑Λ ↑x✝;  b : ∃ Λ, Grd ↑Λ ↑y✝
  --> ⊢ ∃ Λ, Grd ↑Λ ↑(x✝ + y✝)
  | add _ _ _ _ a b => obtain ⟨A, a⟩ := a; obtain ⟨B, b⟩ := b; /-> A : Finset Site;  a : Grd ↑A ↑x✝;  B : Finset Site;  b : Grd ↑B ↑y✝ -/ exact ⟨A ∪ B, .add (a.mono (by simp)) (b.mono (by simp))⟩
  --> t : ℝ;  hx✝ : x✝ ∈ Submodule.span ℝ (Set.range fun z => ⋯.lp);  a : ∃ Λ, Grd ↑Λ ↑x✝
  --> ⊢ ∃ Λ, Grd ↑Λ ↑(t • x✝)
  | smul t _ _ a => exact a.imp fun _ h => h.mul t

open Classical in
/-- The voltage drops caused by the current source `x`, with all sites outside `Λ` grounded. -/
def PΛ (Λ : Set Site) (c x : Bond → ℝ) : Bond → ℝ :=
  if h : ∃ u, Grd Λ u ∧ ∀ z ∈ Λ, dv (fun b => c b * u b) z = dv x z then h.choose else 0
lemma P_grd (Λ c x) : Grd Λ (PΛ Λ c x) := by
  unfold PΛ; split_ifs with h; /-> h : ∃ u, Grd Λ u ∧ ∀ z ∈ Λ, dv (fun b => c b * u b) z = dv x z  ⊢ Grd Λ h.choose -/ exacts [h.choose_spec.1, ⟨Fs.zero.l2, by simp [dot]⟩]
@[fun_prop] lemma P_l2 (Λ c x) : L2 (PΛ Λ c x) := (P_grd ..).1
lemma P_dv (hx : L2 x) : ∀ z ∈ Λ, dv (fun b => c b * PΛ Λ c x b) z = dv x z := by
  rw [PΛ, dif_pos (exists_P c Λ hx)]; /-> ⊢ ∀ z ∈ Λ, dv (fun b => c b * ⋯.choose b) z = dv x z -/ exact (exists_P c Λ hx).choose_spec.2
attribute [irreducible] PΛ

variable (c x) in
lemma Grd.weak (h : Grd Λ v) (hx : L2 x := by fun_prop) : HasSum (fun b => v b * (c b * PΛ Λ c x b)) (dot x v) := by
  have := (Ell.bd c).1
  --> this : Bd c
  rw [dot_comm, ← h.eq _ _ (P_dv (c := c) hx)]; /-> ⊢ HasSum (fun b => v b * (c b * PΛ Λ c x b)) (dot v fun b => c b * PΛ Λ c x b) -/ exact hdot _ _ h.1

def QΛ (Λ : Set Site) (c x y : Bond → ℝ) : ℝ := dot x (PΛ Λ c y)
variable (Λ c x y) in
lemma hQ (hx : L2 x := by fun_prop) : HasSum (fun b => PΛ Λ c y b * (c b * PΛ Λ c x b)) (QΛ Λ c x y) := (P_grd ..).weak c x
variable (Λ c x y) in
lemma Q_comm (hx : L2 x := by fun_prop) (hy : L2 y := by fun_prop) : QΛ Λ c x y = QΛ Λ c y x := (hQ Λ c x y).eq (hQ Λ c y x)
@[simp] lemma Q_δ (Λ c x b) : QΛ Λ c (δ b) x = PΛ Λ c x b := δ_dot b
variable (Λ c c' x y) in
lemma resolvent (hx : L2 x := by fun_prop) (hy : L2 y := by fun_prop) :
    HasSum (fun b => (c' b - c b) * PΛ Λ c' x b * PΛ Λ c y b) (QΛ Λ c x y - QΛ Λ c' x y) := by
  rw [Q_comm Λ c' x y]; /-> ⊢ HasSum (fun b => (c' b - c b) * PΛ Λ c' x b * PΛ Λ c y b) (QΛ Λ c x y - QΛ Λ c' y x) -/ exact (((P_grd Λ c y).weak c' x).sub ((P_grd Λ c' x).weak c y)).congr_fun fun b => by ring

variable (Λ c x) in
lemma P_norm {a} (a0 : 0 < a) (h : ∀ b, a ≤ c b) (hx : L2 x := by fun_prop) : a ^ 2 * dot (PΛ Λ c x) (PΛ Λ c x) ≤ dot x x := by
  have := (((hdot (PΛ Λ c x) (PΛ Λ c x)).mul_left (a ^ 2)).add (((hdot x (PΛ Λ c x)).sub (hQ Λ c x x)).mul_left (2 * a))).le (hdot x x)
    fun b => by linarith [sq_nonneg (x b - a * PΛ Λ c x b), mul_le_mul_of_nonneg_left (h b) (by positivity : 0 ≤ a * PΛ Λ c x b ^ 2)]
  --> this : a ^ 2 * dot (PΛ Λ c x) (PΛ Λ c x) + 2 * a * (dot x (PΛ Λ c x) - QΛ Λ c x x) ≤ dot x x
  simpa [QΛ] using this

@[fun_prop] lemma cont_Q {X : Type} [TopologicalSpace X] {c : X → Bond → ℝ} [∀ ω, Ell (c ω)] (h : Continuous c) (hx : L2 x) (hy : L2 y) :
    Continuous fun ω => QΛ Λ (c ω) x y := continuous_iff_continuousAt.2 fun ω => by
  --> ⊢ ContinuousAt (fun ω => QΛ Λ (c ω) x y) ω
  have := tendsto_tsum_of_dominated_convergence (𝓕 := 𝓝 ω) (g := 0)
    (f := fun σ b => ((c ω b - c σ b) * PΛ Λ (c ω) x b) ^ 2) ((P_l2 Λ (c ω) x).1.mul_left (100 ^ 2))
    (fun b => Continuous.tendsto' (by have := continuous_pi_iff.1 h b; fun_prop) _ _ (by simp)) (.of_forall fun σ b => by
      --> σ : X;  b : Bond  ⊢ ‖((c ω b - c σ b) * PΛ Λ (c ω) x b) ^ 2‖ ≤ 100 ^ 2 * PΛ Λ (c ω) x b ^ 2
      rw [norm_of_nonneg (sq_nonneg _), mul_pow]; gcongr ?_ * _
      --> ⊢ (c ω b - c σ b) ^ 2 ≤ 100 ^ 2
      apply sq_le_sq' <;> linarith [Ell.pos (c ω) b, Ell.pos (c σ) b, Ell.hi (c := c ω) b, Ell.hi (c := c σ) b])
  --> this : Tendsto (fun x_1 => ∑' (k : Bond), ((c ω k - c x_1 k) * PΛ Λ (c ω) x k) ^ 2) (𝓝 ω) (𝓝 (∑' (k : Bond), 0 k))
  refine tendsto_sub_nhds_zero_iff.1 (squeeze_zero_norm (fun σ => ?_) ((this.sqrt.mul_const √(100 ^ 2 * dot y y)).trans (by simp)))
  --> σ : X
  --> ⊢ ‖QΛ Λ (c σ) x y - (fun ω => QΛ Λ (c ω) x y) ω‖ ≤ √(∑' (k : Bond), ((c ω k - c σ k) * PΛ Λ (c ω) x k) ^ 2) * √(100 ^ 2 * dot y y)
  have := (Ell.bd (c ω)).1; have := (Ell.bd (c σ)).1
  --> this✝ : Bd (c ω);  this : Bd (c σ)
  rw [← (resolvent Λ (c σ) (c ω) x y).tsum_eq]
  --> ⊢ ‖∑' (b : Bond), (c ω b - c σ b) * PΛ Λ (c ω) x b * PΛ Λ (c σ) y b‖ ≤ …
  refine (dcs' (fun b => (c ω b - c σ b) * PΛ Λ (c ω) x b) _).trans ?_
  --> ⊢ √(dot (fun b => (c ω b - c σ b) * PΛ Λ (c ω) x b) fun b => (c ω b - c σ b) * PΛ Λ (c ω) x b) * √(dot (PΛ Λ (c σ) y) (PΛ Λ (c σ) y)) ≤ …
  gcongr
  --> ⊢ … ≤ ∑' (k : Bond), …
  · simp [dot, sq]
  --> ⊢ dot (PΛ Λ (c σ) y) (PΛ Λ (c σ) y) ≤ 100 ^ 2 * dot y y
  · linarith [P_norm Λ (c σ) y (by norm_num) Ell.lo]
@[fun_prop] lemma cont_P {X : Type} [TopologicalSpace X] {c : X → Bond → ℝ} [∀ ω, Ell (c ω)] (h : Continuous c) (hy : L2 y) (b) :
    Continuous fun ω => PΛ Λ (c ω) y b := by simpa using cont_Q h (.δ b) hy

notation "PP" => PΛ Set.univ
notation "QQ" => QΛ Set.univ

variable (c x y) in
lemma Q_lim (hx : L2 x := by fun_prop) (hy : L2 y := by fun_prop) :
    Tendsto (fun Λ : Finset Site => QΛ Λ c x y) atTop (𝓝 (QQ c x y)) := by
  refine Metric.tendsto_nhds.2 fun ε hε => ?_
  --> ε : ℝ;  hε : ε > 0  ⊢ ∀ᶠ (x_1 : Finset Site) in atTop, dist (QΛ (↑x_1) c x y) (QQ c x y) < ε
  obtain ⟨t, t0, ht⟩ := exists_pos_mul_lt (pow_pos hε 2) (dot x x * 10000)
  --> t : ℝ;  t0 : 0 < t;  ht : dot x x * 10000 * t < ε ^ 2
  obtain ⟨Δ, v, hv, d⟩ := (P_grd _ c y).approx t0
  --> Δ : Finset Site;  v : Bond → ℝ;  hv : Grd (↑Δ) v
  --> d : (dot (fun b => PP c y b - v b) fun b => PP c y b - v b) < t
  filter_upwards [eventually_ge_atTop Δ] with Λ h
  --> Λ : Finset Site;  h : Δ ⊆ Λ  ⊢ dist (QΛ (↑Λ) c x y) (QQ c x y) < ε
  have k := (hv.mono (coe_subset.2 h)).sub (P_grd Λ c y)
  --> k : Grd ↑Λ fun b => v b - PΛ (↑Λ) c y b
  have _ := hv.1
  --> x✝ : L2 v
  have h1 := ((hdot (fun b => PΛ Λ c y b - PP c y b) fun b => PΛ Λ c y b - PP c y b).add
    (((k.weak c y).sub ((k.mono (Set.subset_univ _)).weak c y)).mul_left 200)).le
    ((hdot (fun b => PP c y b - v b) fun b => PP c y b - v b).mul_left 10000) fun b => by
      --> b : Bond
      --> ⊢ (PΛ (↑Λ) c y b - PP c y b) * (PΛ (↑Λ) c y b - PP c y b) + 200 * ((v b - PΛ (↑Λ) c y b) * (c b * PΛ (↑Λ) c y b) - (v b - PΛ (↑Λ) c y b) * (c b * PP c y b)) ≤ 10000 * ((PP c y b - v b) * (PP c y b - v b))
      linarith [mul_le_mul_of_nonneg_left (Ell.lo (c := c) b) (sq_nonneg (PΛ Λ c y b - PP c y b)),
        mul_le_mul_of_nonneg_left (Ell.hi (c := c) b) (sq_nonneg (v b - PP c y b)), mul_nonneg (Ell.pos c b).le (sq_nonneg (v b - PΛ Λ c y b))]
  --> h1 : (dot (fun b => PΛ (↑Λ) c y b - PP c y b) fun b => PΛ (↑Λ) c y b - PP c y b) + 200 * ((dot y fun b => v b - PΛ (↑Λ) c y b) - dot y fun b => v b - PΛ (↑Λ) c y b) ≤ 10000 * dot (fun b => PP c y b - v b) fun b => PP c y b - v b
  rw [dist_eq, QΛ, QΛ, ← dot_sub hx (P_l2 ..) (P_l2 ..)]
  --> ⊢ |dot x fun i => PΛ (↑Λ) c y i - PP c y i| < ε
  refine abs_lt_of_sq_lt_sq ((dcs _ _).trans_lt ?_) hε.le
  --> ⊢ (dot x x * dot (fun i => PΛ (↑Λ) c y i - PP c y i) fun i => PΛ (↑Λ) c y i - PP c y i) < ε ^ 2
  have := dot_self x
  --> this : 0 ≤ dot x x
  simp at h1; grw [h1, d.le]; /-> h1 : (dot (fun b => PΛ (↑Λ) c y b - PP c y b) fun b => PΛ (↑Λ) c y b - PP c y b) ≤ 10000 * dot (fun b => PP c y b - v b) fun b => PP c y b - v b  ⊢ dot x x * (10000 * t) < ε ^ 2 -/ linarith

lemma P_unique (h : Grd Λ u) (e : ∀ z ∈ Λ, dv (fun b => c b * u b) z = dv x z) (hx : L2 x := by fun_prop) : PΛ Λ c x = u := by
  have k := h.sub (P_grd Λ c x)
  --> k : Grd Λ fun b => u b - PΛ Λ c x b
  have := (Ell.bd c).1; have := h.1
  --> this✝ : Bd c;  this : L2 u
  have := (hdot _ (fun b => c b * u b) k.1).sub (k.weak c x)
  --> this : HasSum (fun b => (u b - PΛ Λ c x b) * (c b * u b) - (u b - PΛ Λ c x b) * (c b * PΛ Λ c x b)) ((dot (fun b => u b - PΛ Λ c x b) fun b => c b * u b) - dot x fun b => u b - PΛ Λ c x b)
  simp only [k.eq _ _ e, dot_comm x, sub_self, ← mul_sub, mul_left_comm _ (c _)] at this
  --> this : HasSum (fun b => c b * ((u b - PΛ Λ c x b) * (u b - PΛ Λ c x b))) 0
  ext b
  --> b : Bond  ⊢ PΛ Λ c x b = u b
  simpa [(Ell.pos c b).ne', sub_eq_zero, eq_comm (a := u b)] using
    congrFun ((hasSum_zero_iff_of_nonneg fun b => mul_nonneg (Ell.pos c b).le (mul_self_nonneg _)).1 this) b

lemma P_apply (hx : L2 x := by fun_prop) {b} : PΛ Λ c x b = dot (PΛ Λ c (δ b)) x := by rw [← Q_δ, Q_comm Λ c _ x, QΛ, dot_comm]

def sh {α : Type} (z : Site) (A : Bond → α) (b : Bond) : α := A (b.1 + z, b.2)
def shE (z : Site) : Bond ≃ Bond := .prodCongr (.addRight z) (.refl _)
@[fun_prop] lemma L2.sh (z) (h : L2 u) : L2 (sh z u) := h.inj _ (shE z).injective
instance ellSh (z) : Ell (sh z c) := ⟨fun _ => Ell.lo (c := c) _, fun _ => Ell.hi (c := c) _⟩
lemma dv_sh (z y) : dv (sh z u) y = dv u (y + z) := by simp only [dv, sh, sub_add_eq_add_sub]
lemma dot_sh (z) : dot (sh z u) (sh z v) = dot u v := (shE z).tsum_eq fun b => u b * v b
@[simp] lemma sh_sh {α} (y z) (A : Bond → α) : sh y (sh z A) = sh (y + z) A := by ext; /-> x✝ : Bond  ⊢ sh y (sh z A) x✝ = sh (y + z) A x✝ -/ simp [sh, add_assoc]
@[simp] lemma sh_zero {α} (A : Bond → α) : sh 0 A = A := by ext; /-> x✝ : Bond  ⊢ sh 0 A x✝ = A x✝ -/ simp [sh]
lemma sh_δ (z) (b : Bond) : sh z (δ (b.1 + z, b.2)) = δ b := by ext; /-> ⊢ sh z (δ (b.1 + z, b.2)) x✝ = δ b x✝ -/ simp [sh, δ, Prod.ext_iff]
lemma P_sh (z) (hx : L2 x := by fun_prop) : PΛ ((· + z) ⁻¹' Λ) (sh z c) (sh z x) = sh z (PΛ Λ c x) :=
  P_unique ⟨by fun_prop, fun w hw h => by
    --> ⊢ dot (sh z (PΛ Λ c x)) w = 0
    rw [← dot_sh (-z)]; /-> ⊢ dot (sh (-z) (sh z (PΛ Λ c x))) (sh (-z) w) = 0 -/ simpa using (P_grd Λ c x).2 _ (hw.sh _) fun y hy => by rw [dv_sh, h]; /-> y : Site;  hy : y ∈ Λ  ⊢ y + -z ∈ (fun x => x + z) ⁻¹' Λ -/ simpa⟩
    fun y hy => by rw [dv_sh, ← P_dv (c := c) hx (y + z) hy, ← dv_sh]; /-> ⊢ dv (fun b => sh z c b * sh z (PΛ Λ c x) b) y = dv (sh z fun b => c b * PΛ (Membership.mem Λ) c x b) y -/ rfl
lemma P_shδ (z b) : PΛ ((· + z) ⁻¹' Λ) (sh z c) (δ b) = sh z (PΛ Λ c (δ (b.1 + z, b.2))) := by rw [← P_sh z, sh_δ]

end XY
end
end

section -- X.RP

open MeasureTheory Filter Topology Finset Real
open Problem (Site)
noncomputable section
namespace XY

structure Mirror where
  R : Site → Site
  t : Bond → Bond
  sg : Bond → ℝ
  l : Site → ℤ
  RR : ∀ x, R (R x) = x
  tt : ∀ b, t (t b) = b
  st : ∀ b, sg (t b) = sg b
  lR : ∀ x, l (R x) = -l x
  l0 : ∀ x, l x = 0 → R x = x
  ends : ∀ b, sg b = 1 ∧ (t b).1 = R b.1 ∧ hd (t b) = R (hd b) ∨ sg b = -1 ∧ hd (t b) = R b.1 ∧ (t b).1 = R (hd b)
  cross : ∀ b, 0 ≤ l b.1 ∧ 0 ≤ l (hd b) ∨ l b.1 ≤ 0 ∧ l (hd b) ≤ 0 ∨ 0 < l (hd b) ∧ R (hd b) = b.1 ∧ t b = b ∧ sg b = -1

def spin (u : 𝕋) : Bool → ℝ | true => u.cos | false => u.sin
@[fun_prop] lemma cont_spin (a) : Continuous (spin · a) := by cases a <;> simp only [spin] <;> fun_prop
abbrev Fld := Bond → Bool → ℝ
def tl (A : Bool → ℝ) (u v : 𝕋) : ℝ := ∑ a, A a * (3 * (spin v a - spin u a) - 3 / 2 * A a)
def tilt (A : Fld) (θ : Ω) : ℝ := ∑' b, tl (A b) (θ b.1) (θ (hd b))
def FS {α β : Type} [Zero β] (f : α → β) : Prop := ∃ B : Finset α, ∀ b ∉ B, f b = 0
lemma tilt_eq {A : Fld} {B : Finset Bond} (h : ∀ b ∉ B, A b = 0) : tilt A = fun θ => ∑ b ∈ B, tl (A b) (θ b.1) (θ (hd b)) :=
  funext fun _ => tsum_eq_sum fun b hb => by simp [h b hb, tl]
lemma FS.tilt {A : Fld} (h : FS A) : Continuous (tilt A) := by
  obtain ⟨B, h⟩ := h; simp only [tilt_eq h, tl]; /-> B : Finset Bond;  h : ∀ b ∉ B, A b = 0  ⊢ Continuous fun θ => ∑ b ∈ B, ∑ a, A b a * (3 * (spin (θ (hd b)) a - spin (θ b.1) a) - 3 / 2 * A b a) -/ fun_prop

namespace Mirror
variable (M : Mirror)
def ps (θ : Ω) : Ω := fun x => if 0 ≤ M.l x then θ x else 0
@[fun_prop] lemma cont_ps : Continuous M.ps := by unfold ps; /-> ⊢ Continuous fun θ x => if 0 ≤ M.l x then θ x else 0 -/ fun_prop
def rf (A : Fld) : Fld := fun b => M.sg b • A (M.t b)
def eR : Site ≃ Site := ⟨_, _, M.RR, M.RR⟩
def et : Bond ≃ Bond := ⟨_, _, M.tt, M.tt⟩
lemma sym : IsSym M.eR := ⟨M.et, fun b => (M.ends b).imp (·.2) (·.2)⟩

lemma base (G : Ω → ℝ) (_ : Continuous G) : 0 ≤ ∫ σ, G (M.ps σ) * G (M.ps fun x => σ (M.R x)) ∂ν := by
  have : (ν.prod ν : Measure (Ω × Ω)).IsAddHaarMeasure := inferInstance
  have := Measure.prod.instIsAddHaarMeasure (ν : Measure Ω) (ν.prod ν : Measure (Ω × Ω))
  --> this : (ν.prod (ν.prod ν)).IsAddHaarMeasure
  have := (hom_mp (ν.prod (ν.prod ν)) (ν : Measure Ω) (fun (p : Ω × Ω × Ω) x => if M.l x = 0 then p.1 x else if 0 < M.l x then p.2.1 x else p.2.2 (M.R x))
    (fun p q => by ext; simp; grind) fun σ => ⟨(σ, σ, σ ∘ M.R), by simp [M.RR]⟩)
  --> this : MeasurePreserving (fun p x => if M.l x = 0 then p.1 x else if 0 < M.l x then p.2.1 x else p.2.2 (M.R x)) (ν.prod (ν.prod ν)) ν
  rw [← this.ic _, integral_prod _ cint]
  --> ⊢ 0 ≤ ∫ (x : Ω), ∫ (y : Ω × Ω), G (M.ps fun x_1 => if M.l x_1 = 0 then (x, y).1 x_1 else if 0 < M.l x_1 then (x, y).2.1 x_1 else (x, y).2.2 (M.R x_1)) * G (M.ps fun x_1 => (fun x_2 => if M.l x_2 = 0 then (x, y).1 x_2 else if 0 < M.l x_2 then (x, y).2.1 x_2 else (x, y).2.2 (M.R x_2)) (M.R x_1)) ∂ν.prod ν ∂ν
  refine integral_nonneg fun ω => (mul_self_nonneg (∫ σ : Ω, G (M.ps fun x => if M.l x = 0 then ω x else σ x) ∂ν)).trans_eq ?_
  --> ω : Ω
  --> ⊢ (∫ (σ : Ω), G (M.ps fun x => if M.l x = 0 then ω x else σ x) ∂ν) * ∫ (σ : Ω), G (M.ps fun x => if M.l x = 0 then ω x else σ x) ∂ν = ∫ (y : Ω × Ω), G (M.ps fun x => if M.l x = 0 then (ω, y).1 x else if 0 < M.l x then (ω, y).2.1 x else (ω, y).2.2 (M.R x)) * G (M.ps fun x => (fun x => if M.l x = 0 then (ω, y).1 x else if 0 < M.l x then (ω, y).2.1 x else (ω, y).2.2 (M.R x)) (M.R x)) ∂ν.prod ν
  rw [← integral_prod_mul]
  --> ⊢ ∫ (z : Ω × Ω), G (M.ps fun x => if M.l x = 0 then ω x else z.1 x) * G (M.ps fun x => if M.l x = 0 then ω x else z.2 x) ∂ν.prod ν = …
  refine icongr fun p => ?_
  --> p : Ω × Ω
  --> ⊢ G (M.ps fun x => if M.l x = 0 then ω x else p.1 x) * G (M.ps fun x => if M.l x = 0 then ω x else p.2 x) = G (M.ps fun x => if M.l x = 0 then (ω, p).1 x else if 0 < M.l x then (ω, p).2.1 x else (ω, p).2.2 (M.R x)) * G (M.ps fun x => (fun x => if M.l x = 0 then (ω, p).1 x else if 0 < M.l x then (ω, p).2.1 x else (ω, p).2.2 (M.R x)) (M.R x))
  congr 2 <;> ext x <;> have := M.l0 x <;> simp [ps, M.lR, M.RR] <;> grind

theorem rp (F : Bool → Ω → ℝ) (hF : ∀ i, Continuous (F i)) (D : Bool → Fld) (B0 : Finset Bond) (hB : ∀ i, ∀ b ∉ B0, D i b = 0)
    (hD : ∀ i b, M.l b.1 ≤ 0 → M.l (hd b) ≤ 0 → D i b = 0) :
    0 ≤ ∑ k : Bool × Bool, ∫ θ, F k.1 (M.ps θ) * F k.2 (M.ps fun x => θ (M.R x)) * exp (tilt (D k.1 + M.rf (D k.2)) θ) ∂μ := by
  have hT (B : Finset Bond) (i j) := tilt_eq (A := D i + M.rf (D j)) (B := (B ∪ B0) ∪ (B ∪ B0).map M.et.toEmbedding)
    (by simp +contextual [-Finset.mem_map, rf, hB, et])
  --> hT : ∀ (B : Finset Bond) (i j : Bool), tilt (D i + M.rf (D j)) = fun θ => ∑ b ∈ B ∪ B0 ∪ Finset.map M.et.toEmbedding (B ∪ B0), tl ((D i + M.rf (D j)) b) (θ b.1) (θ (hd b))
  refine ge_of_tendsto' (tendsto_finset_sum _ fun k _ => (lim_μ _ (by simp only [hT ∅, tl]; fun_prop)).comp
    (tendsto_atTop_mono (fun Λ => subset_union_left (s₂ := Λ.map M.eR.toEmbedding)) tendsto_id)) fun Λ0 => ?_
  --> Λ0 : Finset Site
  --> ⊢ 0 ≤ ∑ c, ((fun Λ => ∫ (θ : Ω), F c.1 (M.ps θ) * F c.2 (M.ps fun x => θ (M.R x)) * rexp (tilt (D c.1 + M.rf (D c.2)) θ) ∂μΛ Λ) ∘ fun Λ => id Λ ∪ Finset.map M.eR.toEmbedding Λ) Λ0
  dsimp only [Function.comp, id]
  --> ⊢ 0 ≤ ∑ c, ∫ (θ : Ω), … ∂μΛ (Λ0 ∪ Finset.map M.eR.toEmbedding Λ0)
  set Λ := Λ0 ∪ Λ0.map M.eR.toEmbedding
  --> ⊢ 0 ≤ ∑ c, ∫ (θ : Ω), … ∂μΛ Λ
  have hΛ (x) : M.R x ∈ Λ ↔ x ∈ Λ := by simp [Λ, -Finset.mem_map, eR, M.RR, or_comm]
  specialize hT (touch Λ)
  --> hT : ∀ (i j : Bool), tilt (D i + M.rf (D j)) = fun θ => ∑ b ∈ touch Λ ∪ B0 ∪ Finset.map M.et.toEmbedding (touch Λ ∪ B0), …
  set B := (touch Λ ∪ B0) ∪ (touch Λ ∪ B0).map M.et.toEmbedding
  have hs (f : Bond → ℝ) : ∑ b ∈ B, f (M.t b) = ∑ b ∈ B, f b :=
    sum_equiv M.et (by simp [B, -Finset.mem_map, et, M.tt]; grind) fun _ _ => rfl
  have hH : Ham Λ (HB B) := ham_HB (subset_union_left.trans subset_union_left)
  clear_value B; clear_value Λ
  let X (b : Bond) := M.l b.1 < 0 ∧ 0 < M.l (hd b)
  let p (i) (θ : Ω) (b : Bond) : ℝ := if X b then ∑ a, D i b a * (3 * spin (θ (hd b)) a - 3 / 2 * D i b a) else
    if M.l b.1 < 0 ∨ M.l (hd b) < 0 then 0 else
    tl (D i b) (θ b.1) (θ (hd b)) + (if M.l b.1 = 0 ∧ M.l (hd b) = 0 then 3 / 2 else 3) * (θ b.1 - θ (hd b)).cos
  let u (k : Bond × Bool) (y : Bool × Ω) := spin (pw Λ y.2 0 (hd k.1)) k.2 - D y.1 k.1 k.2
  let G (y : Bool × Ω) := F y.1 (pw Λ y.2 0) * exp (∑ b ∈ B, p y.1 (pw Λ y.2 0) b)
  have cu (k) : Continuous (u k) := continuous_prod_of_discrete_left.2 fun i => by simp only [u, pw]; /-> k : Bond × Bool;  i : Bool  ⊢ Continuous fun x => spin (if hd k.1 ∈ Λ then x (hd k.1) else 0 (hd k.1)) k.2 - D i k.1 k.2 -/ fun_prop
  have cp (i b) : Continuous (p i · b) := by simp only [p, tl]; /-> ⊢ Continuous fun x => if X b then ∑ a, D i b a * (3 * spin (x (hd b)) a - 3 / 2 * D i b a) else if M.l b.1 < 0 ∨ M.l (hd b) < 0 then 0 else ∑ a, D i b a * (3 * (spin (x (hd b)) a - spin (x b.1) a) - 3 / 2 * D i b a) + (if M.l b.1 = 0 ∧ M.l (hd b) = 0 then 3 / 2 else 3) * Angle.cos (x b.1 - x (hd b)) -/ fun_prop
  have cG : Continuous G := continuous_prod_of_discrete_left.2 fun i => by simp only [G]; clear_value p; /-> i : Bool  ⊢ Continuous fun x => F i (pw Λ x 0) * rexp (∑ x_1 ∈ B, p i (pw Λ x 0) x_1) -/ fun_prop
  have := pd_exp (m := Measure.count.prod ν) (a := fun x : (Bool × Bool) × Ω => (x.1.1, M.ps x.2))
    (b := fun x => (x.1.2, M.ps fun y => x.2 (M.R y))) (by fun_prop) (by fun_prop) (fun G _ => by
      --> cG : Continuous G✝
      --> ⊢ 0 ≤ ∫ (x : (Bool × Bool) × Ω), G (x.1.1, M.ps x.2) * G (x.1.2, M.ps fun y => x.2 (M.R y)) ∂Measure.count.prod ν
      rw [integral_prod_symm _ cint]
      --> ⊢ 0 ≤ ∫ (y : Ω), ∫ (x : Bool × Bool), G ((x, y).1.1, M.ps (x, y).2) * G ((x, y).1.2, M.ps fun y_1 => (x, y).2 (M.R y_1)) ∂Measure.count ∂ν
      exact (M.base (fun σ => ∑ i, G (i, σ)) (by fun_prop)).trans_eq (icongr fun σ => by simp [Fintype.sum_prod_type]; /-> σ : Ω  ⊢ (G (true, M.ps σ) + G (false, M.ps σ)) * (G (true, M.ps fun x => σ (M.R x)) + G (false, M.ps fun x => σ (M.R x))) = G (true, M.ps σ) * G (true, M.ps fun x => σ (M.R x)) + G (true, M.ps σ) * G (false, M.ps fun x => σ (M.R x)) + (G (false, M.ps σ) * G (true, M.ps fun x => σ (M.R x)) + G (false, M.ps σ) * G (false, M.ps fun x => σ (M.R x))) -/ ring))
    (B ×ˢ univ) (fun k => if X k.1 then 3 else 0) (by grind) u cu G cG
  --> this : 0 ≤ ∫ (x : (Bool × Bool) × Ω), G (x.1.1, M.ps x.2) * G (x.1.2, M.ps fun y => x.2 (M.R y)) * rexp (∑ k ∈ B ×ˢ univ, (if X k.1 then 3 else 0) * (u k (x.1.1, M.ps x.2) * u k (x.1.2, M.ps fun y => x.2 (M.R y)))) ∂Measure.count.prod ν
  rw [integral_prod _ (cint (by clear_value u G; fun_prop)), integral_count] at this
  --> this : 0 ≤ ∑ a, ∫ (y : Ω), G ((a, y).1.1, M.ps (a, y).2) * G ((a, y).1.2, M.ps fun y_1 => (a, y).2 (M.R y_1)) * rexp (∑ k ∈ B ×ˢ univ, (if X k.1 then 3 else 0) * (u k ((a, y).1.1, M.ps (a, y).2) * u k ((a, y).1.2, M.ps fun y_1 => (a, y).2 (M.R y_1)))) ∂ν
  refine (div_nonneg this (Z_pos (f := fun σ => HB B (pw Λ σ 0))).le).trans_eq ((sum_div ..).trans (sum_congr rfl fun ⟨i, j⟩ _ => ?_))
  --> x✝¹ : Bool × Bool;  i j : Bool;  x✝ : (i, j) ∈ univ  ⊢ (long)
  rw [int_μΛ (by simp only [hT, tl]; fun_prop), hH.gam_eq]
  congr 1; refine icongr fun σ => ?_
  --> σ : Ω
  --> ⊢ G (((i, j), σ).1.1, M.ps ((i, j), σ).2) * G (((i, j), σ).1.2, M.ps fun y => ((i, j), σ).2 (M.R y)) * rexp (∑ k ∈ B ×ˢ univ, (if X k.1 then 3 else 0) * (u k (((i, j), σ).1.1, M.ps ((i, j), σ).2) * u k (((i, j), σ).1.2, M.ps fun y => ((i, j), σ).2 (M.R y)))) = F (i, j).1 (M.ps (pw Λ σ 0)) * F (i, j).2 (M.ps fun x => pw Λ σ 0 (M.R x)) * rexp (tilt (D (i, j).1 + M.rf (D (i, j).2)) (pw Λ σ 0)) * rexp (HB B (pw Λ σ 0))
  have e1 (σ) : pw Λ (M.ps σ) 0 = M.ps (pw Λ σ 0) := by ext; simp [pw, ps]; /-> x✝ : Site  ⊢ (if x✝ ∈ Λ then if 0 ≤ M.l x✝ then σ x✝ else 0 else 0) = if 0 ≤ M.l x✝ then if x✝ ∈ Λ then σ x✝ else 0 else 0 -/ grind
  have e2 : pw Λ (fun y => σ (M.R y)) 0 = fun y => pw Λ σ 0 (M.R y) := by ext; /-> x✝ : Site  ⊢ pw Λ (fun y => σ (M.R y)) 0 x✝ = pw Λ σ 0 (M.R x✝) -/ simp [pw, hΛ]
  simp only [G, u, e1, e2, hT]
  generalize pw Λ σ 0 = θ
  --> θ : Ω
  --> ⊢ F i (M.ps θ) * rexp (∑ x ∈ B, p i (M.ps θ) x) * (F j (M.ps fun y => θ (M.R y)) * rexp (∑ x ∈ B, p j (M.ps fun y => θ (M.R y)) x)) * rexp (∑ x ∈ B ×ˢ univ, (if X x.1 then 3 else 0) * ((spin (M.ps θ (hd x.1)) x.2 - D i x.1 x.2) * (spin (M.ps (fun y => θ (M.R y)) (hd x.1)) x.2 - D j x.1 x.2))) = F i (M.ps θ) * F j (M.ps fun y => θ (M.R y)) * rexp (∑ b ∈ B, tl ((D i + M.rf (D j)) b) (θ b.1) (θ (hd b))) * rexp (HB B θ)
  rw [mul_mul_mul_comm, ← hs (p j _)]
  --> ⊢ … * (rexp (∑ x ∈ B, p i (M.ps θ) x) * rexp (∑ b ∈ B, p j (M.ps fun y => θ (M.R y)) (M.t b))) * rexp (∑ x ∈ B ×ˢ univ, (if X x.1 then 3 else 0) * ((spin (M.ps θ (hd x.1)) x.2 - D i x.1 x.2) * (spin (M.ps (fun y => θ (M.R y)) (hd x.1)) x.2 - D j x.1 x.2))) = F i (M.ps θ) * F j (M.ps fun y => θ (M.R y)) * … * rexp (HB B θ)
  simp only [mul_assoc, ← exp_add, sum_product, HB, ← sum_add_distrib]
  --> ⊢ F i (M.ps θ) * (F j (M.ps fun y => θ (M.R y)) * rexp (∑ x ∈ B, (p i (M.ps θ) x + p j (M.ps fun y => θ (M.R y)) (M.t x) + ∑ x_1, (if X x then 3 else 0) * ((spin (M.ps θ (hd x)) x_1 - D i x x_1) * (spin (M.ps (fun y => θ (M.R y)) (hd x)) x_1 - D j x x_1))))) = F i (M.ps θ) * (F j (M.ps fun y => θ (M.R y)) * rexp (∑ x ∈ B, (tl ((D i + M.rf (D j)) x) (θ x.1) (θ (hd x)) + 3 * Angle.cos (θ x.1 - θ (hd x)))))
  congr 4; ext b
  --> b : Bond
  --> ⊢ p i (M.ps θ) b + p j (M.ps fun y => θ (M.R y)) (M.t b) + ∑ x, (if X b then 3 else 0) * ((spin (M.ps θ (hd b)) x - D i b x) * (spin (M.ps (fun y => θ (M.R y)) (hd b)) x - D j b x)) = tl ((D i + M.rf (D j)) b) (θ b.1) (θ (hd b)) + 3 * Angle.cos (θ b.1 - θ (hd b))
  have r1 := M.lR b.1; have r2 := M.lR (hd b)
  --> r1 : M.l (M.R b.1) = -M.l b.1;  r2 : M.l (M.R (hd b)) = -M.l (hd b)
  have d1 := hD i b; have d2 := hD j (M.t b)
  --> d1 : M.l b.1 ≤ 0 → M.l (hd b) ≤ 0 → D i b = 0
  --> d2 : M.l (M.t b).1 ≤ 0 → M.l (hd (M.t b)) ≤ 0 → D j (M.t b) = 0
  simp only [p, X, ps, rf, tl, Fintype.sum_bool, spin, acos_sub, Pi.add_apply, Pi.smul_apply, smul_eq_mul]
  clear * - r1 r2 d1 d2
  rcases or_assoc.2 (M.cross b) with h | ⟨h, h1, h2, h3⟩
  --> h : 0 ≤ M.l b.1 ∧ 0 ≤ M.l (hd b) ∨ M.l b.1 ≤ 0 ∧ M.l (hd b) ≤ 0  ⊢ (long)
  · by_cases h1 : M.l b.1 ≤ 0 ∧ M.l (hd b) ≤ 0 <;> by_cases h2 : 0 ≤ M.l b.1 ∧ 0 ≤ M.l (hd b) <;> first | omega |
      rcases M.ends b with ⟨s, a, c⟩ | ⟨s, a, c⟩ <;> rw [a, c] at d2 <;>
      simp (disch := omega) only [s, a, c, M.RR, if_pos, if_neg, d1, d2, Pi.zero_apply] <;> ring
  --> h : 0 < M.l (hd b);  h1 : M.R (hd b) = b.1;  h2 : M.t b = b;  h3 : M.sg b = -1  ⊢ (long)
  · rw [h1] at r2; simp (disch := omega) only [h1, h2, h3, if_pos]; /-> r2 : M.l b.1 = -M.l (hd b)  ⊢ (long) -/ ring
end Mirror

@[simp] lemma ee_apply (i j) : ee i j = if j = i then 1 else 0 := Pi.single_apply ..
lemma hd_apply (b j) : hd b j = b.1 j + if j = b.2 then 1 else 0 := by simp [hd]

def axM (i : Fin 3) (k : ℤ) : Mirror where
  R x j := if j = i then k - x j else x j
  t b := (fun j => if j = i then k - hd b j else b.1 j, b.2)
  sg b := if b.2 = i then -1 else 1
  l x := 2 * x i - k
  RR := by grind
  tt b := by ext <;> simp [hd_apply]; /-> ⊢ (if x✝ = i then k - ((if x✝ = i then k - (b.1 x✝ + if x✝ = b.2 then 1 else 0) else b.1 x✝) + if x✝ = b.2 then 1 else 0) else if x✝ = i then k - (b.1 x✝ + if x✝ = b.2 then 1 else 0) else b.1 x✝) = b.1 x✝ -/ grind
  st := by simp
  lR := by grind
  l0 := by grind
  ends b := by simp only [funext_iff, hd_apply]; grind
  cross b := by simp only [funext_iff, hd_apply, Prod.ext_iff]; grind

def Φ (A : Fld) : ℝ := ∫ θ, exp (tilt A θ) ∂μ

lemma Φ_rf (M : Mirror) (A) : Φ (M.rf A) = Φ A := by
  rw [Φ, ← M.sym.μ.integral_comp (MeasurableEquiv.ofInvolutive _ (fun θ => by simp [Mirror.eR, M.RR]) M.sym.μ.1).measurableEmbedding]
  --> ⊢ ∫ (x : Ω), rexp (tilt (M.rf A) fun x_1 => x (M.eR x_1)) ∂μ = Φ A
  refine icongr fun θ => congrArg _ ((M.et.tsum_eq _).symm.trans (tsum_congr fun b => ?_))
  --> θ : Ω;  b : Bond
  --> ⊢ tl (M.rf A (M.et b)) ((fun x => θ (M.eR x)) (M.et b).1) ((fun x => θ (M.eR x)) (hd (M.et b))) = tl (A b) (θ b.1) (θ (hd b))
  rcases M.ends b with h | h <;> simp [Mirror.rf, Mirror.et, Mirror.eR, M.st, M.tt, M.RR, h, tl]; /-> h : M.sg b = -1 ∧ hd (M.t b) = M.R b.1 ∧ (M.t b).1 = M.R (hd b)  ⊢ -(A b false * (3 * (spin (θ b.1) false - spin (θ (hd b)) false) + 3 / 2 * A b false)) + -(A b true * (3 * (spin (θ b.1) true - spin (θ (hd b)) true) + 3 / 2 * A b true)) = A b true * (3 * (spin (θ (hd b)) true - spin (θ b.1) true) - 3 / 2 * A b true) + A b false * (3 * (spin (θ (hd b)) false - spin (θ b.1) false) - 3 / 2 * A b false) -/ ring

def glue (i : Fin 3) (k : ℤ) (A A' : Fld) : Fld := fun b => if k < b.1 i then A b else if hd b i ≤ k then A' b else 0

lemma Φ_le (i k) {A} (h : FS A) :
    2 * Φ A ≤ Φ (glue i k A ((axM i (2 * k + 1)).rf A)) + Φ (glue i k ((axM i (2 * k + 1)).rf A) A) := by
  obtain ⟨B, h⟩ := h
  --> B : Finset Bond;  h : ∀ b ∉ B, A b = 0
  set M := axM i (2 * k + 1)
  --> ⊢ 2 * Φ A ≤ Φ (glue i k A (M.rf A)) + Φ (glue i k (M.rf A) A)
  let D (s : Bool) : Fld := fun b => if s then (if k < hd b i then A b else 0) else if k < b.1 i then M.rf A b else 0
  have e (b) : (M.t b).1 i = 2 * k + 1 - hd b i ∧ hd (M.t b) i = 2 * k + 1 - b.1 i ∧ b.1 i ≤ hd b i ∧ hd b i ≤ b.1 i + 1 ∧
      (M.sg b = 1 ∨ M.sg b = -1) ∧ (b.1 i = k → hd b i = k + 1 → M.sg b = -1 ∧ M.t b = b) := by
    simp [M, axM, hd_apply, Prod.ext_iff]; /-> ⊢ (2 * k + 1 - (b.1 i + if i = b.2 then 1 else 0) + if i = b.2 then 1 else 0) = 2 * k + 1 - b.1 i ∧ (0 ≤ if i = b.2 then 1 else 0) ∧ (if i = b.2 then 1 else 0) ≤ 1 ∧ ((b.2 = i → -1 = 1) ∨ (¬b.2 = i → 1 = -1)) ∧ (b.1 i = k → (b.1 i + if i = b.2 then 1 else 0) = k + 1 → (¬b.2 = i → 1 = -1) ∧ (fun j => if j = i then 2 * k + 1 - (b.1 j + if j = b.2 then 1 else 0) else b.1 j) = b.1) -/ grind
  have := M.rp (fun s _ => if s then 1 else -1) (by fun_prop) D (B ∪ B.map M.et.toEmbedding)
    (by simp +contextual [-Finset.mem_map, D, Mirror.rf, Mirror.et, h]) (by simp only [M, D, axM]; grind)
  --> this : 0 ≤ ∑ k, ∫ (θ : Ω), ((if k.1 = true then 1 else -1) * if k.2 = true then 1 else -1) * rexp (tilt (D k.1 + M.rf (D k.2)) θ) ∂μ
  have k : D true + M.rf (D true) = glue i k A (M.rf A) ∧ D false + M.rf (D false) = glue i k (M.rf A) A ∧
      D true + M.rf (D false) = A ∧ D false + M.rf (D true) = M.rf A := by
    clear this h; and_intros <;> ext b a <;> specialize e b <;> simp [D, glue, Mirror.rf, M.tt, M.st, ite_apply] <;> grind
  --> ⊢ 2 * Φ A ≤ Φ (glue i k✝ A (M.rf A)) + Φ (glue i k✝ (M.rf A) A)
  simp [Fintype.sum_prod_type, k, integral_neg] at this
  --> this : 0 ≤ ∫ (θ : Ω), rexp (tilt (glue i k✝ A (M.rf A)) θ) ∂μ + -∫ (a : Ω), rexp (tilt A a) ∂μ + (-∫ (a : Ω), rexp (tilt (M.rf A) a) ∂μ + ∫ (a : Ω), rexp (tilt (glue i k✝ (M.rf A) A) a) ∂μ)
  have := Φ_rf M A; unfold Φ at *; /-> this : ∫ (θ : Ω), rexp (tilt (M.rf A) θ) ∂μ = ∫ (θ : Ω), rexp (tilt A θ) ∂μ  ⊢ 2 * ∫ (θ : Ω), rexp (tilt A θ) ∂μ ≤ ∫ (θ : Ω), rexp (tilt (glue i k✝ A (M.rf A)) θ) ∂μ + ∫ (θ : Ω), rexp (tilt (glue i k✝ (M.rf A) A) θ) ∂μ -/ linarith

lemma median {α : Type} (S : Finset α) (f : α → ℤ) : ∃ k, 2 * #{b ∈ S | k < f b} ≤ #S - 1 ∧ 2 * #{b ∈ S | f b < k} ≤ #S := by
  by_contra! h
  --> h : ∀ (k : ℤ), 2 * #({b ∈ S | k < f b}) ≤ #S - 1 → #S < 2 * #({b ∈ S | f b < k})  ⊢ False
  have (k : ℤ) (hk : 2 * #{b ∈ S | k < f b} ≤ #S - 1) : 2 * #{b ∈ S | k - 1 < f b} ≤ #S - 1 := by
    have := S.card_filter_add_card_filter_not (f · < k)
    --> this : #({x ∈ S | f x < k}) + #({a ∈ S | ¬f a < k}) = #S
    simp only [not_lt, Int.sub_one_lt_iff] at this ⊢; have := h k hk; /-> this✝ : #({x ∈ S | f x < k}) + #({x ∈ S | k ≤ f x}) = #S;  this : #S < 2 * #({b ∈ S | f b < k})  ⊢ 2 * #({x ∈ S | k ≤ f x}) ≤ #S - 1 -/ omega
  obtain ⟨N, hN⟩ : ∃ N : ℕ, ∀ b ∈ S, (f b).natAbs ≤ N := ⟨_, fun b => le_sup (f := fun b => (f b).natAbs)⟩
  have (n : ℕ) : 2 * #{b ∈ S | N - n < f b} ≤ #S - 1 := by
    induction n with
    --> ⊢ 2 * #({b ∈ S | ↑N - ↑0 < f b}) ≤ #S - 1
    | zero => rw [filter_false_of_mem (by grind)]; /-> ⊢ 2 * #∅ ≤ #S - 1 -/ simp
    --> ih : 2 * #({b ∈ S | ↑N - ↑n < f b}) ≤ #S - 1  ⊢ 2 * #({b ∈ S | ↑N - ↑(n + 1) < f b}) ≤ #S - 1
    | succ n ih => simpa [sub_sub] using this _ ih
  have := h _ (this (2 * N))
  --> this : #S < 2 * #({b ∈ S | f b < ↑N - ↑(2 * N)})
  rw [filter_false_of_mem fun b hb => by have := hN b hb; omega] at this; /-> this : #S < 2 * #∅ -/ simp at this

/-- Gaussian domination. -/
theorem Φ_le_one {A} (hA : FS A) : Φ A ≤ 1 := by
  suffices ∀ (I : Finset (Fin 3)) (A : Fld), FS A → (∀ b, b.2 ∉ I → A b = 0) → Φ A ≤ 1 from this univ A hA (by simp)
  clear * -; intro I
  --> I : Finset (Fin 3)  ⊢ ∀ (A : Fld), FS A → (∀ (b : Bond), b.2 ∉ I → A b = 0) → Φ A ≤ 1
  induction I using Finset.induction with
  --> ⊢ ∀ (A : Fld), FS A → (∀ (b : Bond), b.2 ∉ ∅ → A b = 0) → Φ A ≤ 1
  | empty => intro A _ h; /-> A : Fld;  h : ∀ (b : Bond), b.2 ∉ ∅ → A b = 0 -/ simp [Φ, tilt, tl, h]
  | insert i I _ ih =>
  --> i : Fin 3;  a✝ : i ∉ I;  ih : ∀ (A : Fld), FS A → (∀ (b : Bond), b.2 ∉ I → A b = 0) → Φ A ≤ 1
  --> ⊢ ∀ (A : Fld), FS A → (∀ (b : Bond), b.2 ∉ insert i I → A b = 0) → Φ A ≤ 1
  suffices ∀ n (S : Finset Site) (A : Fld), #S ≤ n → FS A → (∀ b, b.2 ∉ I → b ∉ S ×ˢ {i} → A b = 0) → Φ A ≤ 1 from
    fun A ⟨B, hB⟩ h => this _ (B.image (·.1)) A le_rfl ⟨B, hB⟩ (by clear this ih; /-> A : Fld;  h : ∀ (b : Bond), b.2 ∉ insert i I → A b = 0;  B : Finset Bond;  hB : ∀ b ∉ B, A b = 0  ⊢ ∀ (b : Site × Fin 3), b.2 ∉ I → b ∉ image (fun x => x.1) B ×ˢ {i} → A b = 0 -/ grind)
  --> ⊢ ∀ (n : ℕ) (S : Finset Site) (A : Fld), #S ≤ n → FS A → (∀ (b : Site × Fin 3), b.2 ∉ I → b ∉ S ×ˢ {i} → A b = 0) → Φ A ≤ 1
  intro n
  --> n : ℕ  ⊢ ∀ (S : Finset Site) (A : Fld), …
  induction n with
  --> ⊢ ∀ (S : Finset Site) (A : Fld), #S ≤ 0 → …
  | zero => intro S A h k l; /-> S : Finset Site;  A : Fld;  h : #S ≤ 0;  k : FS A;  l : ∀ (b : Site × Fin 3), b.2 ∉ I → b ∉ S ×ˢ {i} → A b = 0 -/ exact ih A k fun b hb => l b hb (by simp_all)
  | succ n ihn =>
  --> ihn : ∀ (S : Finset Site) (A : Fld), #S ≤ n → FS A → (∀ (b : Site × Fin 3), b.2 ∉ I → b ∉ S ×ˢ {i} → A b = 0) → Φ A ≤ 1
  --> ⊢ ∀ (S : Finset Site) (A : Fld), #S ≤ n + 1 → …
  suffices ∀ (m : ℕ) (S : Finset Site) (A : Fld), #S ≤ n + 1 → FS A → (∀ b, b.2 ∉ I → b ∉ S ×ˢ {i} → A b = 0) →
      Φ A ≤ 1 + (1 / 2) ^ m * exp ((n + 1 : ℕ) * 6) from fun S A a b c => by
    --> this : ∀ (m : ℕ) (S : Finset Site) (A : Fld), #S ≤ n + 1 → FS A → (∀ (b : Site × Fin 3), b.2 ∉ I → b ∉ S ×ˢ {i} → A b = 0) → Φ A ≤ 1 + (1 / 2) ^ m * rexp (↑(n + 1) * 6)
    --> S : Finset Site;  A : Fld;  a : #S ≤ n + 1;  b : FS A
    --> c : ∀ (b : Site × Fin 3), b.2 ∉ I → b ∉ S ×ˢ {i} → A b = 0
    simpa using ge_of_tendsto' (((tendsto_pow_atTop_nhds_zero_of_lt_one (by norm_num) (by norm_num)).mul_const _).const_add _) (this · S A a b c)
  intro m
  --> m : ℕ  ⊢ ∀ (S : Finset Site) (A : Fld), …
  induction m with intro S A hS ⟨B, hB⟩ h
  | zero =>
    --> S : Finset Site;  A : Fld;  hS : #S ≤ n + 1;  B : Finset Bond;  hB : ∀ b ∉ B, A b = 0
    --> h : ∀ (b : Site × Fin 3), b.2 ∉ I → b ∉ S ×ˢ {i} → A b = 0
    --> ⊢ Φ A ≤ 1 + (1 / 2) ^ 0 * rexp (↑(n + 1) * 6)
    let A' : Fld := fun b => if b ∈ S ×ˢ {i} then 0 else A b
    have h1 : FS A' := ⟨B, by grind⟩
    have (θ : _) : exp (tilt A θ) ≤ exp (tilt A' θ) * exp (∑ b ∈ B ∪ S ×ˢ {i}, if b ∈ S ×ˢ {i} then 6 else 0) := by
      rw [← exp_add, exp_le_exp, tilt_eq (B := B ∪ S ×ˢ {i}) (by grind), tilt_eq (B := B ∪ S ×ˢ {i}) (by grind), ← sum_add_distrib]
      --> ⊢ (fun θ => ∑ b ∈ B ∪ S ×ˢ {i}, tl (A b) (θ b.1) (θ (hd b))) θ ≤ ∑ x ∈ B ∪ S ×ˢ {i}, (tl (A' x) (θ x.1) (θ (hd x)) + if x ∈ S ×ˢ {i} then 6 else 0)
      refine sum_le_sum fun b _ => ?_
      --> b : Bond;  x✝ : b ∈ B ∪ S ×ˢ {i}
      --> ⊢ tl (A b) (θ b.1) (θ (hd b)) ≤ tl (A' b) (θ b.1) (θ (hd b)) + if b ∈ S ×ˢ {i} then 6 else 0
      simp only [A']; split_ifs <;> simp [tl, spin]
      --> h✝ : b ∈ S ×ˢ {i}
      --> ⊢ A b true * (3 * (Angle.cos (θ (hd b)) - Angle.cos (θ b.1)) - 3 / 2 * A b true) + A b false * (3 * (Angle.sin (θ (hd b)) - Angle.sin (θ b.1)) - 3 / 2 * A b false) ≤ 6
      generalize θ b.1 = u, θ (hd b) = v
      --> u v : 𝕋
      --> ⊢ A b true * (3 * (Angle.cos v - Angle.cos u) - 3 / 2 * A b true) + A b false * (3 * (Angle.sin v - Angle.sin u) - 3 / 2 * A b false) ≤ 6
      nlinarith [u.cos_sq_add_sin_sq, v.cos_sq_add_sin_sq, sq_nonneg (A b true - v.cos + u.cos),
        sq_nonneg (A b false - v.sin + u.sin), sq_nonneg (u.cos + v.cos), sq_nonneg (u.sin + v.sin)]
    grw [Φ, imono μ this (FS.tilt ⟨B, hB⟩).rexp (h1.tilt.rexp.mul_const _), integral_mul_const, ← Φ, ih A' h1 (by grind), ← hS,
      sum_ite_mem]
    --> ⊢ 1 * rexp (∑ i ∈ (B ∪ S ×ˢ {i}) ∩ S ×ˢ {i}, 6) ≤ 1 + (1 / 2) ^ 0 * rexp (↑(#S) * 6)
    simp
  | succ m ihm =>
    --> ihm : ∀ (S : Finset Site) (A : Fld), #S ≤ n + 1 → FS A → (∀ (b : Site × Fin 3), b.2 ∉ I → b ∉ S ×ˢ {i} → A b = 0) → Φ A ≤ 1 + (1 / 2) ^ m * rexp (↑(n + 1) * 6)
    --> S : Finset Site;  A : Fld;  hS : #S ≤ n + 1;  B : Finset Bond;  hB : ∀ b ∉ B, A b = 0
    --> h : ∀ (b : Site × Fin 3), b.2 ∉ I → b ∉ S ×ˢ {i} → A b = 0
    --> ⊢ Φ A ≤ 1 + (1 / 2) ^ (m + 1) * rexp (↑(n + 1) * 6)
    obtain ⟨k, k1, k2⟩ := median S (· i)
    --> k : ℤ;  k1 : 2 * #({b ∈ S | k < b i}) ≤ #S - 1;  k2 : 2 * #({b ∈ S | b i < k}) ≤ #S
    have h0 := Φ_le i k ⟨B, hB⟩
    --> h0 : 2 * Φ A ≤ Φ (glue i k A ((axM i (2 * k + 1)).rf A)) + Φ (glue i k ((axM i (2 * k + 1)).rf A) A)
    set M := axM i (2 * k + 1)
    have c (T : Finset Site) : #(T ∪ T.map (axM i (2 * k)).eR.toEmbedding) ≤ 2 * #T := by grw [card_union_le]; /-> ⊢ #T + #(Finset.map (axM i (2 * k)).eR.toEmbedding T) ≤ 2 * #T -/ simp [two_mul]
    have e (b) : (M.t b).2 = b.2 ∧ (b.2 = i → (axM i (2 * k)).R b.1 = (M.t b).1 ∧ hd b i = b.1 i + 1 ∧ (M.t b).1 i = 2 * k - b.1 i ∧ (axM i (2 * k)).R b.1 i = 2 * k - b.1 i) := by
      simp [M, axM, hd_apply]; /-> ⊢ b.2 = i → ((fun j => if j = i then 2 * k - b.1 j else b.1 j) = fun j => if j = i then 2 * k + 1 - (b.1 j + if j = b.2 then 1 else 0) else b.1 j) ∧ i = b.2 ∧ 2 * k + 1 - (b.1 i + if i = b.2 then 1 else 0) = 2 * k - b.1 i -/ grind
    have h1 := ihn _ (glue i k A (M.rf A)) ((c _).trans (k1.trans (by omega))) ⟨B ∪ B.map M.et.toEmbedding, by
      --> ⊢ ∀ b ∉ B ∪ Finset.map M.et.toEmbedding B, glue i k A (M.rf A) b = 0
      simp +contextual [-Finset.mem_map, glue, Mirror.rf, Mirror.et, hB]⟩ ?_
    --> h1 : Φ (glue i k A (M.rf A)) ≤ 1
    have h2 := ihm _ (glue i k (M.rf A) A) ((c _).trans (k2.trans hS)) ⟨B ∪ B.map M.et.toEmbedding, by
      --> ⊢ ∀ b ∉ B ∪ Finset.map M.et.toEmbedding B, glue i k (M.rf A) A b = 0
      simp +contextual [-Finset.mem_map, glue, Mirror.rf, Mirror.et, hB]⟩ ?_
    --> h2 : Φ (glue i k (M.rf A) A) ≤ 1 + (1 / 2) ^ m * rexp (↑(n + 1) * 6)
    · rw [pow_succ]; /-> ⊢ Φ A ≤ 1 + (1 / 2) ^ m * (1 / 2) * rexp (↑(n + 1) * 6) -/ linarith
    --> ⊢ ∀ (b : Site × Fin 3), b.2 ∉ I → b ∉ ({b ∈ S | b i < k} ∪ Finset.map (axM i (2 * k)).eR.toEmbedding ({b ∈ S | b i < k})) ×ˢ {i} → glue i k (M.rf A) A b = 0
    all_goals intro b <;> have h1 := h b <;> have h2 := h (M.t b) <;> specialize e b <;> clear * - h1 h2 e <;>
      simp only [glue, Mirror.rf, mem_product, mem_union, mem_filter, mem_singleton, Finset.mem_map_equiv, Mirror.eR, Equiv.coe_fn_symm_mk] at * <;>
      split_ifs <;> (try simp only [smul_eq_zero]) <;> grind

def dgM : Mirror where
  R x := ![x 1, x 0, x 2]
  t b := (![b.1 1, b.1 0, b.1 2], ![1, 0, 2] b.2)
  sg _ := 1
  l x := x 0 - x 1
  RR x := by ext i; /-> i : Fin (Nat.succ 2)  ⊢ ![![x 1, x 0, x 2] 1, ![x 1, x 0, x 2] 0, ![x 1, x 0, x 2] 2] i = x i -/ fin_cases i <;> rfl
  tt := fun ⟨x, j⟩ => by ext i; fin_cases i <;> rfl; /-> ⊢ ↑(![(![(x, j).1 1, (x, j).1 0, (x, j).1 2], ![1, 0, 2] (x, j).2).1 1, (![(x, j).1 1, (x, j).1 0, (x, j).1 2], ![1, 0, 2] (x, j).2).1 0, (![(x, j).1 1, (x, j).1 0, (x, j).1 2], ![1, 0, 2] (x, j).2).1 2], ![1, 0, 2] (![(x, j).1 1, (x, j).1 0, (x, j).1 2], ![1, 0, 2] (x, j).2).2).2 = ↑(x, j).2 -/ fin_cases j <;> rfl
  st := by simp
  lR := by simp
  l0 x h := by ext i; /-> i : Fin (Nat.succ 2)  ⊢ ![x 1, x 0, x 2] i = x i -/ fin_cases i <;> simp <;> omega
  ends := fun ⟨x, j⟩ => .inl ⟨rfl, rfl, by ext i; /-> i : Fin 3  ⊢ hd (![(x, j).1 1, (x, j).1 0, (x, j).1 2], ![1, 0, 2] (x, j).2) i = ![hd (x, j) 1, hd (x, j) 0, hd (x, j) 2] i -/ fin_cases i <;> fin_cases j <;> rfl⟩
  cross b := by simp only [hd_apply]; grind

end XY
end
end

section -- X.Green


open MeasureTheory Filter Topology Finset Real
open Problem (Site)
noncomputable section
namespace XY
instance : CharZero (Fin 3 → ℤ) := ⟨fun _ _ h => by simpa using congrFun h 0⟩

lemma site_eq (x : Site) : x = x 0 • ee 0 + x 1 • ee 1 + x 2 • ee 2 := by ext i; /-> i : Fin 3  ⊢ x i = (x 0 • ee 0 + x 1 • ee 1 + x 2 • ee 2) i -/ fin_cases i <;> simp
lemma site_ext {x y : Site} : x = y ↔ x 0 = y 0 ∧ x 1 = y 1 ∧ x 2 = y 2 := by simp [funext_iff, Fin.forall_fin_succ]

/-- Transience. -/
lemma exists_flow : ∃ A, L2 A ∧ dv A = δ 0 := by
  let n (x : Site) : ℝ := x 0 + x 1 + x 2
  let O (x : Site) := 0 ≤ x 0 ∧ 0 ≤ x 1 ∧ 0 ≤ x 2
  have hn (x) (h : O x) (i) : (0 : ℝ) ≤ x i ∧ x i ≤ n x := by simp only [n, O] at h ⊢; norm_cast; /-> h : 0 ≤ x 0 ∧ 0 ≤ x 1 ∧ 0 ≤ x 2  ⊢ 0 ≤ x i ∧ x i ≤ x 0 + x 1 + x 2 -/ fin_cases i <;> simp <;> omega
  refine ⟨fun b => if O b.1 then -2 * (b.1 b.2 + 1) / ((n b.1 + 1) * (n b.1 + 2) * (n b.1 + 3)) else 0, ⟨?_⟩, funext fun x => ?_⟩
  --> ⊢ Summable fun i => (if O i.1 then -2 * (↑(i.1 i.2) + 1) / ((n i.1 + 1) * (n i.1 + 2) * (n i.1 + 3)) else 0) ^ 2
  · have s := ((summable_one_div_int_add_rpow 1 (4 / 3)).2 (by norm_num)).norm
    --> s : Summable fun x => ‖1 / |↑x + 1| ^ (4 / 3)‖
    refine ((((s.mul_norm s).mul_norm s).mul_norm (g := fun _ : Fin 3 => 4) .of_finite).of_norm.comp_injective
      (i := fun b : Bond => (((b.1 0, b.1 1), b.1 2), b.2)) fun a b => by simp +contextual [Prod.ext_iff, site_ext]).of_nonneg_of_le
      (fun _ => sq_nonneg _) fun ⟨x, i⟩ => ?_
    --> x✝ : Bond;  x : Site;  i : Fin 3
    --> ⊢ (if O (x, i).1 then -2 * (↑((x, i).1 (x, i).2) + 1) / ((n (x, i).1 + 1) * (n (x, i).1 + 2) * (n (x, i).1 + 3)) else 0) ^ 2 ≤ ((fun x => 1 / |↑x.1.1.1 + 1| ^ (4 / 3) * (1 / |↑x.1.1.2 + 1| ^ (4 / 3)) * (1 / |↑x.1.2 + 1| ^ (4 / 3)) * 4) ∘ fun b => (((b.1 0, b.1 1), b.1 2), b.2)) (x, i)
    dsimp; split_ifs with h; swap; rw [zero_pow two_ne_zero]; /-> h : ¬O x  ⊢ 0 ≤ 1 / |↑(x 0) + 1| ^ (4 / 3) * (1 / |↑(x 1) + 1| ^ (4 / 3)) * (1 / |↑(x 2) + 1| ^ (4 / 3)) * 4 -/ positivity
    --> h : O x
    --> ⊢ (-2 * (↑(x i) + 1) / ((n x + 1) * (n x + 2) * (n x + 3))) ^ 2 ≤ 1 / |↑(x 0) + 1| ^ (4 / 3) * (1 / |↑(x 1) + 1| ^ (4 / 3)) * (1 / |↑(x 2) + 1| ^ (4 / 3)) * 4
    have := (hn x h i).1; have := this.trans (hn x h i).2
    --> this✝ : 0 ≤ ↑(x i);  this : 0 ≤ n x
    have k (j) : 1 / (n x + 1) ^ (4 / 3 : ℝ) ≤ 1 / |(x j : ℝ) + 1| ^ (4 / 3 : ℝ) := by
      obtain ⟨a, b⟩ := hn x h j; rw [abs_of_pos (by positivity)]; /-> a : 0 ≤ ↑(x j);  b : ↑(x j) ≤ n x  ⊢ 1 / (n x + 1) ^ (4 / 3) ≤ 1 / (↑(x j) + 1) ^ (4 / 3) -/ gcongr
    grw [← k, ← k, ← k, neg_mul, neg_div, neg_sq, (hn x h i).2]
    --> ⊢ (2 * (n x + 1) / ((n x + 1) * (n x + 2) * (n x + 3))) ^ 2 ≤ 1 / (n x + 1) ^ (4 / 3) * (1 / (n x + 1) ^ (4 / 3)) * (1 / (n x + 1) ^ (4 / 3)) * 4
    trans (2 * (n x + 1) / ((n x + 1) * (n x + 1) * (n x + 1))) ^ 2
    --> ⊢ … ≤ (2 * (n x + 1) / ((n x + 1) * (n x + 1) * (n x + 1))) ^ 2
    · gcongr <;> norm_num
    --> ⊢ (2 * (n x + 1) / ((n x + 1) * (n x + 1) * (n x + 1))) ^ 2 ≤ …
    · field_simp; rw [← rpow_mul_natCast (by positivity)]; norm_num; /-> ⊢ 4 * (n x + 1) ^ 4 ≤ (n x + 1) ^ 4 * 4 -/ linarith
  --> x : Site
  --> ⊢ dv (fun b => if O b.1 then -2 * (↑(b.1 b.2) + 1) / ((n b.1 + 1) * (n b.1 + 2) * (n b.1 + 3)) else 0) x = δ 0 x
  · have e (i) : n (x - ee i) = n x - 1 := by fin_cases i <;> simp [n] <;> ring
    have k (i) (t : ℝ) : (if O (x - ee i) then -2 * ((x - ee i) i + 1) / t else 0) = if O x then -2 * x i / t else 0 := by
      by_cases h : x i = 0; /-> h : x i = 0 -/ simp [h]
      --> h : ¬x i = 0
      refine if_congr ?_ (by simp) rfl
      --> ⊢ O (x - ee i) ↔ O x
      fin_cases i <;> simp [O] at h ⊢ <;> omega
    simp only [dv, k, e, δ, Fin.sum_univ_three]
    rcases eq_or_ne x 0 with rfl | h0; /-> e : ∀ (i : Fin 3), n (0 - ee i) = n 0 - 1;  k : ∀ (i : Fin 3) (t : ℝ), (if O (0 - ee i) then -2 * (↑((0 - ee i) i) + 1) / t else 0) = if O 0 then -2 * ↑(0 i) / t else 0  ⊢ (long) -/ norm_num [O, n]
    --> h0 : x ≠ 0  ⊢ (long)
    by_cases h : O x <;> simp [h, h0]
    --> h : O x
    --> ⊢ -(2 * ↑(x 0)) / (n x * (n x - 1 + 2) * (n x - 1 + 3)) - -(2 * (↑(x 0) + 1)) / ((n x + 1) * (n x + 2) * (n x + 3)) + (-(2 * ↑(x 1)) / (n x * (n x - 1 + 2) * (n x - 1 + 3)) - -(2 * (↑(x 1) + 1)) / ((n x + 1) * (n x + 2) * (n x + 3))) + (-(2 * ↑(x 2)) / (n x * (n x - 1 + 2) * (n x - 1 + 3)) - -(2 * (↑(x 2) + 1)) / ((n x + 1) * (n x + 2) * (n x + 3))) = 0
    have : 0 < n x := by simp [n, O, site_ext] at h h0 ⊢; norm_cast; /-> h : 0 ≤ x 0 ∧ 0 ≤ x 1 ∧ 0 ≤ x 2;  h0 : x 0 = 0 → x 1 = 0 → ¬x 2 = 0  ⊢ 0 < x 0 + x 1 + x 2 -/ omega
    rw [show (x 2 : ℝ) = n x - x 0 - x 1 by ring, show n x - 1 + 2 = n x + 1 by ring, show n x - 1 + 3 = n x + 2 by ring]
    --> ⊢ -(2 * ↑(x 0)) / (n x * (n x + 1) * (n x + 2)) - … + (-(2 * ↑(x 1)) / (n x * (n x + 1) * (n x + 2)) - …) + (-(2 * (n x - ↑(x 0) - ↑(x 1))) / (n x * (n x + 1) * (n x + 2)) - -(2 * (n x - ↑(x 0) - ↑(x 1) + 1)) / ((n x + 1) * (n x + 2) * (n x + 3))) = 0
    field

/-- The unit current from infinity to the origin. -/
def g0 : Bond → ℝ := PP (fun _ => 1) exists_flow.choose
lemma g0_grd : Grd .univ g0 := P_grd ..
lemma dv_g0 (x) : dv g0 x = δ 0 x := by
  simpa [exists_flow.choose_spec.2] using! P_dv (c := fun _ => 1) exists_flow.choose_spec.1 x (Set.mem_univ _)
attribute [irreducible] g0
@[fun_prop] lemma g0_l2 : L2 g0 := g0_grd.1
def gx (x : Site) : Bond → ℝ := sh (-x) g0
@[fun_prop] lemma gx_l2 (x) : L2 (gx x) := g0_l2.sh _
@[simp] lemma gx_zero : gx 0 = g0 := by simp [gx]
lemma dv_gx (x y) : dv (gx x) y = δ x y := by simp [gx, dv_sh, dv_g0, δ, add_neg_eq_zero]
lemma δ_comm {ι : Type} [DecidableEq ι] (x y : ι) : δ x y = δ y x := by simp [δ, eq_comm]
lemma dv_δ (b y) : dv (δ b) y = δ (hd b) y - δ b.1 y := by simp [← dot_dv, gr, δ_comm y]
def pot (u : Bond → ℝ) (x : Site) : ℝ := dot u (gx x)
lemma Grd.gr_pot {Λ u} (h : Grd Λ u) : gr (pot u) = u := funext fun b => by
  --> ⊢ gr (pot u) b = u b
  have := h.eq (fun e => gx (hd b) e - gx b.1 e) (δ b) (by simp [dv_sub, dv_gx, dv_δ])
  --> this : (dot u fun e => gx (hd b) e - gx b.1 e) = dot u (δ b)
  rwa [dot_sub h.1 (gx_l2 _) (gx_l2 _), dot_δ] at this
lemma Grd.pot_zero {Λ u x} (h : Grd Λ u) (hx : x ∉ Λ) : pot u x = 0 := h.2 _ (gx_l2 _) (by simp [dv_gx, δ]; /-> ⊢ ∀ x_1 ∈ Λ, ¬x_1 = x -/ grind)

def GG : Site → ℝ := pot g0
lemma gr_G : gr GG = g0 := g0_grd.gr_pot
lemma G_zero : dot g0 g0 = GG 0 := by simp [GG, pot]
lemma lap_G (x) : lap GG x = -δ 0 x := by simp [← dv_g0, ← gr_G, dv_gr]
abbrev C0 (f : Site → ℝ) : Prop := Tendsto f cofinite (𝓝 0)
lemma G_lim : C0 GG := dot_lim g0_l2 gx_l2 (fun _ => (dot_sh _).le) fun b =>
  g0_l2.lim.comp (Function.Injective.tendsto_cofinite fun x y => by simp)
lemma C0.bd {f} (h : C0 f) : ∃ C, ∀ x, |f x| ≤ C := h.abs.bddAbove_range_of_cofinite.imp fun _ h x => h ⟨x, rfl⟩
lemma C0.sh {f} (h : C0 f) (y) : C0 fun x => f (x - y) := h.comp sub_left_injective.tendsto_cofinite

/-- The lazy walk. -/
def Tw : Module.End ℝ (Site → ℝ) where
  toFun f x := f x + lap f x / 12
  map_add' f g := by ext; simp [lap, Fin.sum_univ_three]; /-> x✝ : Site  ⊢ (long) -/ ring
  map_smul' f g := by ext; simp [lap, Fin.sum_univ_three]; /-> x✝ : Site  ⊢ f * g x✝ + (f * g (x✝ + ee 0) + f * g (x✝ - ee 0) + (f * g (x✝ + ee 1) + f * g (x✝ - ee 1)) + (f * g (x✝ + ee 2) + f * g (x✝ - ee 2)) - 3 * (2 * (f * g x✝))) / 12 = f * (g x✝ + (g (x✝ + ee 0) + g (x✝ - ee 0) + (g (x✝ + ee 1) + g (x✝ - ee 1)) + (g (x✝ + ee 2) + g (x✝ - ee 2)) - 3 * (2 * g x✝)) / 12) -/ ring
lemma Tw_apply (f x) : Tw f x = f x + lap f x / 12 := rfl
lemma Tw_succ (n f x) : (Tw ^ (n + 1)) f x = (Tw ^ n) f x + lap ((Tw ^ n) f) x / 12 := by rw [pow_succ']; /-> ⊢ (Tw * Tw ^ n) f x = (Tw ^ n) f x + lap ((Tw ^ n) f) x / 12 -/ rfl
variable {f g h : Site → ℝ}
lemma Tw_mono (h : ∀ x, f x ≤ g x) (n : ℕ) (x) : (Tw ^ n) f x ≤ (Tw ^ n) g x := by
  induction n generalizing x with
  --> ⊢ (Tw ^ 0) f x ≤ (Tw ^ 0) g x
  | zero => exact h x
  | succ n ih =>
    --> ih : ∀ (x : Site), (Tw ^ n) f x ≤ (Tw ^ n) g x  ⊢ (Tw ^ (n + 1)) f x ≤ (Tw ^ (n + 1)) g x
    have := sum_le_sum (s := univ) fun i _ => add_le_add (ih (x + ee i)) (ih (x - ee i))
    --> this : ∑ i, ((Tw ^ n) f (x + ee i) + (Tw ^ n) f (x - ee i)) ≤ ∑ i, ((Tw ^ n) g (x + ee i) + (Tw ^ n) g (x - ee i))
    simp [Tw_succ, lap]; /-> ⊢ (Tw ^ n) f x + (∑ x_1, ((Tw ^ n) f (x + ee x_1) + (Tw ^ n) f (x - ee x_1)) - 3 * (2 * (Tw ^ n) f x)) / 12 ≤ (Tw ^ n) g x + (∑ x_1, ((Tw ^ n) g (x + ee x_1) + (Tw ^ n) g (x - ee x_1)) - 3 * (2 * (Tw ^ n) g x)) / 12 -/ linarith [ih x]
lemma Tw_abs (h : ∀ x, |f x| ≤ g x) (n : ℕ) (x) : |(Tw ^ n) f x| ≤ (Tw ^ n) g x :=
  abs_le.2 ⟨by simpa using Tw_mono (f := -g) (fun x => (abs_le.1 (h x)).1) n x, Tw_mono (fun x => (abs_le.1 (h x)).2) n x⟩
lemma Tw_bih (h : ∀ x, lap f x = g x) (k : ∀ x, lap g x = 0) (n : ℕ) : (Tw ^ n) f = fun x => f x + n / 12 * g x := by
  induction n with
  --> ⊢ (Tw ^ 0) f = fun x => f x + ↑0 / 12 * g x
  | zero => simp
  | succ n ih =>
    --> ih : (Tw ^ n) f = fun x => f x + ↑n / 12 * g x
    --> ⊢ (Tw ^ (n + 1)) f = fun x => f x + ↑(n + 1) / 12 * g x
    ext x; rw [Tw_succ, ih]; simp only [lap, Fin.sum_univ_three] at h k ⊢; push_cast; linear_combination h x / 12 + n / 144 * k x
lemma lap_const (a x) : lap (fun _ => a) x = 0 := by simp [lap, two_mul]
lemma lap_sh (f y x) : lap (fun x => f (x - y)) x = lap f (x - y) := by simp only [lap, Fin.sum_univ_three]; /-> ⊢ f (x + ee 0 - y) + f (x - ee 0 - y) - 2 * f (x - y) + (f (x + ee 1 - y) + f (x - ee 1 - y) - 2 * f (x - y)) + (f (x + ee 2 - y) + f (x - ee 2 - y) - 2 * f (x - y)) = f (x - y + ee 0) + f (x - y - ee 0) - 2 * f (x - y) + (f (x - y + ee 1) + f (x - y - ee 1) - 2 * f (x - y)) + (f (x - y + ee 2) + f (x - y - ee 2) - 2 * f (x - y)) -/ ring_nf
lemma lap_neg (f y x) : lap (fun x => f (y - x)) x = lap f (y - x) := by simp only [lap, Fin.sum_univ_three]; /-> ⊢ f (y - (x + ee 0)) + f (y - (x - ee 0)) - 2 * f (y - x) + (f (y - (x + ee 1)) + f (y - (x - ee 1)) - 2 * f (y - x)) + (f (y - (x + ee 2)) + f (y - (x - ee 2)) - 2 * f (y - x)) = f (y - x + ee 0) + f (y - x - ee 0) - 2 * f (y - x) + (f (y - x + ee 1) + f (y - x - ee 1) - 2 * f (y - x)) + (f (y - x + ee 2) + f (y - x - ee 2) - 2 * f (y - x)) -/ ring_nf
lemma Tw_comp {s : Site → Site} (h : ∀ f x, lap (fun x => f (s x)) x = lap f (s x)) (n : ℕ) (f) :
    (Tw ^ n) (fun x => f (s x)) = fun x => (Tw ^ n) f (s x) := by
  induction n with
  --> ⊢ ((Tw ^ 0) fun x => f (s x)) = fun x => (Tw ^ 0) f (s x)
  | zero => rfl
  --> ih : ((Tw ^ n) fun x => f (s x)) = fun x => (Tw ^ n) f (s x)
  --> ⊢ ((Tw ^ (n + 1)) fun x => f (s x)) = fun x => (Tw ^ (n + 1)) f (s x)
  | succ n ih => ext x; /-> x : Site  ⊢ (Tw ^ (n + 1)) (fun x => f (s x)) x = (Tw ^ (n + 1)) f (s x) -/ rw [Tw_succ, ih, h, Tw_succ]
lemma lap_Gy (y x) : lap (fun x => GG (x - y)) x = -δ y x := by simp [lap_sh, lap_G, δ, sub_eq_zero]

lemma Tw_δ (y x) : Tendsto (fun n : ℕ => (Tw ^ n) (δ y) x) atTop (𝓝 0) := by
  obtain ⟨C, h⟩ := (G_lim.sh y).bd
  --> C : ℝ;  h : ∀ (x : Site), |GG (x - y)| ≤ C
  have e : δ y = (12 : ℝ) • ((fun x => GG (x - y)) - Tw fun x => GG (x - y)) := by ext; simp [Tw_apply, lap_Gy]; /-> ⊢ δ y x✝ = -(12 * (-δ y x✝ / 12)) -/ ring
  refine (summable_of_sum_range_le (c := 24 * C) (fun n => by simpa using Tw_mono (f := 0) (by simp [δ]; grind) n x) fun n => ?_).tendsto_atTop_zero
  --> n : ℕ  ⊢ ∑ i ∈ range n, (Tw ^ i) (δ y) x ≤ 24 * C
  have k (n) := Tw_abs h n x
  --> k : ∀ (n : ℕ), |(Tw ^ n) (fun x => GG (x - y)) x| ≤ (Tw ^ n) (fun x => C) x
  simp [Tw_bih (lap_const _) (lap_const _), abs_le] at k
  --> k : ∀ (n : ℕ), -C ≤ (Tw ^ n) (fun x => GG (x - y)) x ∧ (Tw ^ n) (fun x => GG (x - y)) x ≤ C
  simp only [e, map_smul, map_sub, ← Module.End.mul_apply, ← pow_succ, Pi.smul_apply, Pi.sub_apply, smul_eq_mul, ← mul_sum]
  --> ⊢ 12 * ∑ i ∈ range n, ((Tw ^ i) (fun x => GG (x - y)) x - (Tw ^ (i + 1)) (fun x => GG (x - y)) x) ≤ 24 * C
  rw [sum_range_sub' fun n => (Tw ^ n) _ x]; /-> ⊢ 12 * ((Tw ^ 0) (fun x => GG (x - y)) x - (Tw ^ n) (fun x => GG (x - y)) x) ≤ 24 * C -/ linarith [k n |>.1, k 0 |>.2]

lemma C0.walk (h : C0 f) (x) : Tendsto (fun n : ℕ => (Tw ^ n) f x) atTop (𝓝 0) := by
  refine Metric.tendsto_nhds.2 fun ε hε => ?_
  --> ε : ℝ;  hε : ε > 0  ⊢ ∀ᶠ (x_1 : ℕ) in atTop, dist ((Tw ^ x_1) f x) 0 < ε
  obtain ⟨S, hS⟩ := (eventually_cofinite.1 (Metric.tendsto_nhds.1 h _ (half_pos hε))).exists_finset
  --> S : Finset Site;  hS : ∀ (a : Site), a ∈ S ↔ a ∈ {x | ¬dist (f x) 0 < ε / 2}
  filter_upwards [(tendsto_finset_sum S fun y _ => (Tw_δ y x).const_mul |f y|).eventually_lt_const (u := ε / 2) (by simpa)] with n hn
  --> n : ℕ;  hn : ∑ c ∈ S, |f c| * (Tw ^ n) (δ c) x < ε / 2  ⊢ dist ((Tw ^ n) f x) 0 < ε
  have := Tw_abs (f := f) (g := (fun _ => ε / 2) + ∑ y ∈ S, |f y| • δ y) (fun z => by
    --> z : Site  ⊢ |f z| ≤ ((fun x => ε / 2) + ∑ y ∈ S, |f y| • δ y) z
    specialize hS z; simp [δ] at hS ⊢; grind) n x
  --> this : |(Tw ^ n) f x| ≤ (Tw ^ n) ((fun x => ε / 2) + ∑ y ∈ S, |f y| • δ y) x
  simp [Tw_bih (lap_const _) (lap_const _)] at this ⊢; /-> this : |(Tw ^ n) f x| ≤ ε / 2 + ∑ x_1 ∈ S, |f x_1| * (Tw ^ n) (δ x_1) x  ⊢ |(Tw ^ n) f x| < ε -/ linarith

lemma G_unique (h : C0 f) (k : ∀ x, lap f x = -δ 0 x) (x) : f x = GG x := by
  have := C0.walk (f := fun x => f x - GG x) (by simpa using h.sub G_lim) x
  --> this : Tendsto (fun n => (Tw ^ n) (fun x => f x - GG x) x) atTop (𝓝 0)
  simpa [Tw_bih (f := fun x => f x - GG x) (fun x => by
    --> this : Tendsto (fun n => (Tw ^ n) (fun x => f x - GG x) x✝) atTop (𝓝 0)
    --> ⊢ lap (fun x => f x - GG x) x = 0
    have := (k x).trans (lap_G x).symm; simp only [lap, Fin.sum_univ_three] at this ⊢; linarith) (lap_const 0), sub_eq_zero] using this

/-- A linear symmetry of the lattice. -/
structure Lin (s : Site → Site) : Prop where
  inv : s.Involutive
  add : ∀ x y, s (x + y) = s x + s y
  nb : ∀ f : Site → ℝ, ∑ i, (f (s (ee i)) + f (s (-ee i))) = ∑ i, (f (ee i) + f (-ee i))
lemma Lin.lap {s} (h : Lin s) (f x) : lap (fun x => f (s x)) x = lap f (s x) := by
  simpa [XY.lap, sub_eq_add_neg x, sub_eq_add_neg (s x), h.add] using h.nb fun y => f (s x + y)
lemma Lin.G {s} (h : Lin s) (x) : GG (s x) = GG x := G_unique (f := fun x => GG (s x)) (G_lim.comp h.1.injective.tendsto_cofinite)
  (fun x => by have := h.add 0 0; simp at this; simp [h.lap, lap_G, δ, h.1.eq_iff, this]) x

lemma ee_eq : ee 0 = ![1, 0, 0] ∧ ee 1 = ![0, 1, 0] ∧ ee 2 = ![0, 0, 1] := by decide
lemma lin1 : Lin fun x => ![-x 0, x 1, x 2] := ⟨fun _ => by simp [site_ext], by simp [add_comm], by simp [Fin.sum_univ_three, ee_eq, add_comm]⟩
lemma lin2 : Lin fun x => ![x 1, x 0, x 2] := ⟨fun _ => by simp [site_ext], by simp, by simp [Fin.sum_univ_three, ee_eq, add_comm]⟩
lemma lin3 : Lin fun x => ![x 0, x 2, x 1] := ⟨fun _ => by simp [site_ext], by simp, fun _ => by simp [Fin.sum_univ_three, ee_eq]; /-> ⊢ x✝ ![1, 0, 0] + x✝ ![-1, 0, 0] + (x✝ ![0, 0, 1] + x✝ ![0, 0, -1]) + (x✝ ![0, 1, 0] + x✝ ![0, -1, 0]) = x✝ ![1, 0, 0] + x✝ ![-1, 0, 0] + (x✝ ![0, 1, 0] + x✝ ![0, -1, 0]) + (x✝ ![0, 0, 1] + x✝ ![0, 0, -1]) -/ ring⟩

def dG (x z : Site) : ℝ := GG (z + x) - GG z
lemma dG_add (x y) : dG (x + y) = fun z => dG x z + dG y (z + x) := by ext; /-> ⊢ dG (x + y) x✝ = dG x x✝ + dG y (x✝ + x) -/ simp [dG, add_assoc]
lemma L2.shs (h : L2 f) (x) : L2 fun z => f (z + x) := h.inj _ (add_left_injective x)
lemma dot_shs (x) : dot (fun z => f (z + x)) (fun z => g (z + x)) = dot f g := (Equiv.addRight x).tsum_eq fun z => f z * g z
@[fun_prop] lemma dG_l2 (x) : L2 (dG x) := by
  let S : AddSubgroup Site := ⟨⟨⟨{x | L2 (dG x)}, fun {x y} a b => by simpa [dG_add] using a.add (b.shs x)⟩, ⟨by simp [dG]⟩⟩,
    fun {x} a => by simpa [dG] using! (L2.shs a (-x)).neg⟩
  have (i : _) : x i • ee i ∈ S := S.zsmul_mem (gr_G ▸ g0_l2 |>.inj _ (Prod.mk_left_injective i)) _
  rw [site_eq x]; /-> ⊢ L2 (dG (x 0 • ee 0 + x 1 • ee 1 + x 2 • ee 2)) -/ exact S.add_mem (S.add_mem (this 0) (this 1)) (this 2)
/-- The biharmonic Green function. -/
def KK (x : Site) : ℝ := -dot (dG x) (dG x) / 2
lemma dot_dG (x y) : dot (dG x) (dG y) = KK (x - y) - KK x - KK y := by
  have : dot (dG (x - y)) (dG (x - y)) = dot (fun z => dG x z - dG y z) fun z => dG x z - dG y z := by rw [← dot_shs y]; /-> ⊢ (dot (fun z => dG (x - y) (z + y)) fun z => dG (x - y) (z + y)) = … -/ simp [dG]
  dlin at this; simp only [KK, this, dot_comm (dG y)]; /-> this : dot (dG (x - y)) (dG (x - y)) = dot (dG x) (dG x) - dot (dG y) (dG x) - (dot (dG x) (dG y) - dot (dG y) (dG y))  ⊢ dot (dG x) (dG y) = -(dot (dG x) (dG x) - dot (dG x) (dG y) - (dot (dG x) (dG y) - dot (dG y) (dG y))) / 2 - -dot (dG x) (dG x) / 2 - -dot (dG y) (dG y) / 2 -/ ring
@[simp] lemma K_zero : KK 0 = 0 := by simp [KK, dot, dG]
lemma K_neg (x) : KK (-x) = KK x := by simpa [dot, dG, sub_eq_zero] using (dot_dG 0 x).symm
lemma Lin.K {s} (h : Lin s) (x) : KK (s x) = KK x := by
  rw [KK, dot, ← h.1.toPerm.tsum_eq]; /-> ⊢ (-∑' (c : Site), dG (s x) ((Function.Involutive.toPerm s ⋯) c) * dG (s x) ((Function.Involutive.toPerm s ⋯) c)) / 2 = KK x -/ simp [dG, ← h.add, h.G, KK, dot]
lemma dot_split {u v : Bond → ℝ} (hu : L2 u) (hv : L2 v) : dot u v = ∑ i, dot (fun x => u (x, i)) fun x => v (x, i) :=
  ((hdot u v).prod_fiberwise fun _ => hasSum_fintype _).unique (hasSum_sum fun i _ =>
    hdot _ _ (hu.inj _ (Prod.mk_left_injective i)) (hv.inj _ (Prod.mk_left_injective i)))
lemma lap_K (x) : lap KK x = -GG x := by
  have h1 : GG 0 = ∑ i, dot (dG (ee i)) (dG (ee i)) := by rw [← G_zero, dot_split g0_l2 g0_l2, ← gr_G]; /-> ⊢ (∑ i, dot (fun x => gr GG (x, i)) fun x => gr GG (x, i)) = ∑ i, dot (dG (ee i)) (dG (ee i)) -/ rfl
  have h2 : dot (dG x) (fun z => ∑ i, (dG (ee i) z + dG (-ee i) z)) = dot (dG x) fun z => -δ 0 z := by
    congr 1; ext z; simp only [← lap_G, lap, dG, Fin.sum_univ_three, ← sub_eq_add_neg]; /-> z : Site  ⊢ GG (z + ee 0) - GG z + (GG (z - ee 0) - GG z) + (GG (z + ee 1) - GG z + (GG (z - ee 1) - GG z)) + (GG (z + ee 2) - GG z + (GG (z - ee 2) - GG z)) = GG (z + ee 0) + GG (z - ee 0) - 2 * GG z + (GG (z + ee 1) + GG (z - ee 1) - 2 * GG z) + (GG (z + ee 2) + GG (z - ee 2) - 2 * GG z) -/ ring
  dlin at h2
  --> h2 : ∑ x_1, (dot (dG x) (dG (ee x_1)) + dot (dG x) (dG (-ee x_1))) = -dot (dG x) (δ 0)
  simp [dot_dG, Fin.sum_univ_three, K_neg, lap] at *; simp [dG] at h2; linarith
lemma K_lim (a b) : C0 fun x => KK (x + a - b) - KK (x + a) - KK (x - b) + KK x := by
  refine (dot_lim (dG_l2 b) (dG_l2 a).shs (fun _ => (dot_shs _).le) fun z =>
    (dG_l2 a).lim.comp (add_right_injective z).tendsto_cofinite).congr fun x => ?_
  --> x : Site  ⊢ (dot (dG b) fun z => dG a (z + x)) = KK (x + a - b) - KK (x + a) - KK (x - b) + KK x
  have := dot_dG (x + a) b
  --> this : dot (dG (x + a)) (dG b) = KK (x + a - b) - KK (x + a) - KK b
  rw [dG_add, add_dot (dG_l2 _) (dG_l2 _) ((dG_l2 _).shs _), dot_dG, dot_comm] at this; /-> this : (KK (x - b) - KK x - KK b + dot (dG b) fun z => dG a (z + x)) = KK (x + a - b) - KK (x + a) - KK b -/ linarith

def Dc (i : Fin 3) (f : Site → ℝ) (x : Site) : ℝ := f (x + ee i) - f (x - ee i)
lemma lap_Dc (i f x) : lap (Dc i f) x = Dc i (lap f) x := by simp only [lap, Dc, Fin.sum_univ_three]; ring_nf
lemma lap_xmul (i f x) : lap (fun x => x i * f x) x = x i * lap f x + Dc i f x := by
  fin_cases i <;> simp [lap, Dc, Fin.sum_univ_three] <;> ring

lemma liouville (h : ∀ x, lap f x = 0) {C ε : ℝ} (hε : 0 < ε) (k : ∀ x, |f x| ≤ C + ε * ∑ i, |(x i : ℝ)|) (i x) : |Dc i f x| ≤ 24 * ε := by
  let q (x : Site) : ℝ := C ^ 2 / ε + 4 * ε * ∑ i, |(x i : ℝ)| ^ 2
  have (n : ℕ) := Tw_abs (f := fun x => x i * f x) (g := q) (fun x => by
    --> n : ℕ  ⊢ |↑(x i) * f x| ≤ q x
    have a := single_le_sum (fun i _ => sq_nonneg |(x i : ℝ)|) (mem_univ i)
    --> a : |↑(x i)| ^ 2 ≤ ∑ x_1, |↑(x x_1)| ^ 2
    have b := sum_nonneg (s := univ) fun j _ => sq_nonneg (|(x j : ℝ)| - |(x i : ℝ)|)
    --> b : 0 ≤ ∑ i_1, (|↑(x i_1)| - |↑(x i)|) ^ 2
    grw [abs_mul, k]; simp only [q, Fin.sum_univ_three] at a b ⊢; field_simp
    --> a : |↑(x i)| ^ 2 ≤ |↑(x 0)| ^ 2 + |↑(x 1)| ^ 2 + |↑(x 2)| ^ 2
    --> b : 0 ≤ (|↑(x 0)| - |↑(x i)|) ^ 2 + (|↑(x 1)| - |↑(x i)|) ^ 2 + (|↑(x 2)| - |↑(x i)|) ^ 2
    --> ⊢ |↑(x i)| * ε * (C + ε * (|↑(x 0)| + |↑(x 1)| + |↑(x 2)|)) ≤ C ^ 2 + ε ^ 2 * 4 * (|↑(x 0)| ^ 2 + |↑(x 1)| ^ 2 + |↑(x 2)| ^ 2)
    nlinarith [sq_nonneg (C - ε * |(x i : ℝ)|), sq_nonneg (ε * |(x i : ℝ)|), sq_nonneg ε]) n x
  --> this : ∀ (n : ℕ), |(Tw ^ n) (fun x => ↑(x i) * f x) x| ≤ (Tw ^ n) q x
  simp only [Tw_bih (f := fun x => x i * f x) (g := Dc i f) (by simp [lap_xmul, h]) (by simp [lap_Dc, Dc, h]),
    Tw_bih (f := q) (fun x => by simp [lap, q, Fin.sum_univ_three]; ring) (lap_const (24 * ε))] at this
  --> this : ∀ (n : ℕ), |↑(x i) * f x + ↑n / 12 * Dc i f x| ≤ q x + ↑n / 12 * (24 * ε)
  by_contra! c
  --> c : 24 * ε < |Dc i f x|  ⊢ False
  obtain ⟨n, hn⟩ := exists_lt_nsmul (sub_pos.2 c) (12 * (q x + |x i * f x|))
  --> n : ℕ;  hn : 12 * (q x + |↑(x i) * f x|) < n • (|Dc i f x| - 24 * ε)
  have a := abs_add' (n / 12 * Dc i f x) (x i * f x)
  --> a : |↑n / 12 * Dc i f x| ≤ |↑(x i) * f x| + |↑(x i) * f x + ↑n / 12 * Dc i f x|
  rw [abs_mul, abs_of_nonneg (by positivity)] at a; rw [nsmul_eq_mul] at hn; /-> hn : 12 * (q x + |↑(x i) * f x|) < ↑n * (|Dc i f x| - 24 * ε);  a : ↑n / 12 * |Dc i f x| ≤ |↑(x i) * f x| + |↑(x i) * f x + ↑n / 12 * Dc i f x| -/ linarith [this n]

lemma lin_growth (h : ∀ i, ∃ C, ∀ x, |f (x + ee i) - f x| ≤ C) : ∃ C > 0, ∀ x, |f x| ≤ |f 0| + C * ∑ i, |(x i : ℝ)| := by
  choose c h using h
  --> c : Fin 3 → ℝ;  h : ∀ (i : Fin 3) (x : Site), |f (x + ee i) - f x| ≤ c i
  obtain ⟨C, hC⟩ := Finite.exists_le c
  --> C : ℝ;  hC : ∀ (i : Fin 3), c i ≤ C
  refine ⟨max 1 C, by simp, fun x => ?_⟩
  --> x : Site  ⊢ |f x| ≤ |f 0| + max 1 C * ∑ i, |↑(x i)|
  have (i y : _) (n : ℤ) : |f (y + n • ee i)| ≤ |f y| + max 1 C * |(n : ℝ)| := by
    have k (n : ℤ) := abs_le.1 ((abs_abs_sub_abs_le ..).trans ((h i (y + n • ee i)).trans ((hC i).trans (le_max_right 1 _))))
    --> k : ∀ (n : ℤ), -max 1 C ≤ |f (y + n • ee i + ee i)| - |f (y + n • ee i)| ∧ |f (y + n • ee i + ee i)| - |f (y + n • ee i)| ≤ max 1 C
    simp only [add_assoc, ← add_one_zsmul] at k
    --> k : ∀ (n : ℤ), -max 1 C ≤ |f (y + (n + 1) • ee i)| - |f (y + n • ee i)| ∧ |f (y + (n + 1) • ee i)| - |f (y + n • ee i)| ≤ max 1 C
    induction n with
    --> ⊢ |f (y + 0 • ee i)| ≤ |f y| + max 1 C * |↑0|
    | zero => simp
    --> n : ℕ;  ih : |f (y + ↑n • ee i)| ≤ |f y| + max 1 C * |↑↑n|
    --> ⊢ |f (y + (↑n + 1) • ee i)| ≤ |f y| + max 1 C * |↑(↑n + 1)|
    | succ n ih => push_cast at *; rw [abs_of_nonneg (a := (n : ℝ) + 1) (by positivity)]; rw [Nat.abs_cast] at ih; /-> ih : |f (y + ↑n • ee i)| ≤ |f y| + max 1 C * ↑n  ⊢ |f (y + (↑n + 1) • ee i)| ≤ |f y| + max 1 C * (↑n + 1) -/ linarith [k n |>.2]
    | pred n ih =>
      --> n : ℕ;  ih : |f (y + -↑n • ee i)| ≤ |f y| + max 1 C * |↑(-↑n)|
      --> ⊢ |f (y + (-↑n - 1) • ee i)| ≤ |f y| + max 1 C * |↑(-↑n - 1)|
      have := (k (-n - 1)).1
      --> this : -max 1 C ≤ |f (y + (-↑n - 1 + 1) • ee i)| - |f (y + (-↑n - 1) • ee i)|
      rw [sub_add_cancel] at this; push_cast at *; rw [abs_of_nonpos (a := -(n : ℝ) - 1) (by linarith [n.cast_nonneg (α := ℝ)])]
      --> this : -max 1 C ≤ |f (y + -↑n • ee i)| - |f (y + (-↑n - 1) • ee i)|
      --> ih : |f (y + -↑n • ee i)| ≤ |f y| + max 1 C * |(-↑n)|
      --> ⊢ |f (y + (-↑n - 1) • ee i)| ≤ |f y| + max 1 C * -(-↑n - 1)
      rw [abs_neg, Nat.abs_cast] at ih; /-> ih : |f (y + -↑n • ee i)| ≤ |f y| + max 1 C * ↑n -/ linarith
  nth_rw 1 [site_eq x]; grw [this, this, ← zero_add (_ • _), this, Fin.sum_univ_three]; /-> ⊢ |f 0| + max 1 C * |↑(x 0)| + max 1 C * |↑(x 1)| + max 1 C * |↑(x 2)| ≤ |f 0| + max 1 C * (|↑(x 0)| + |↑(x 1)| + |↑(x 2)|) -/ linarith

lemma Dc_per {i} (h : ∀ x, Dc i f x = 0) (n : ℤ) (x) : f (x + n • (2 * ee i)) = f x :=
  Function.Periodic.zsmul (fun x => by simpa [Dc, sub_eq_zero, two_mul, add_assoc] using h (x + ee i)) n x

theorem Dc_K (x) : Dc 0 KK x + x 0 * GG x = 0 := by
  let F (x : Site) := Dc 0 KK x + x 0 * GG x
  have h (x) : lap F x = 0 := by
    trans lap (Dc 0 KK) x + lap (fun x => x 0 * GG x) x
    --> ⊢ lap F x = lap (Dc 0 KK) x + lap (fun x => ↑(x 0) * GG x) x
    · simp only [lap, F, Fin.sum_univ_three]; ring
    --> ⊢ lap (Dc 0 KK) x + lap (fun x => ↑(x 0) * GG x) x = 0
    · simp only [lap_Dc, lap_xmul, lap_G, Dc, lap_K, δ]; /-> ⊢ -GG (x + ee 0) - -GG (x - ee 0) + ((↑(x 0) * -if x = 0 then 1 else 0) + (GG (x + ee 0) - GG (x - ee 0))) = 0 -/ split_ifs <;> simp [*]
  have l (a b) : C0 fun x => Dc 0 KK (x + a) - Dc 0 KK (x + b) :=
    (((K_lim (a - b) (-2 * ee 0)).sh (ee 0 - b))).congr fun x => by simp only [Dc]; /-> a b : Site  ⊢ KK (x - (ee 0 - b) + (a - b) - -2 * ee 0) - KK (x - (ee 0 - b) + (a - b)) - KK (x - (ee 0 - b) - -2 * ee 0) + KK (x - (ee 0 - b)) = KK (x + a + ee 0) - KK (x + a - ee 0) - (KK (x + b + ee 0) - KK (x + b - ee 0)) -/ ring_nf
  obtain ⟨A, A0, hA⟩ := lin_growth (f := Dc 0 KK) fun i => by simpa using (l (ee i) 0).bd
  --> A : ℝ;  A0 : A > 0;  hA : ∀ (x : Site), |Dc 0 KK x| ≤ |Dc 0 KK 0| + A * ∑ i, |↑(x i)|
  obtain ⟨B, hB⟩ := G_lim.bd
  --> B : ℝ;  hB : ∀ (x : Site), |GG x| ≤ B
  have B0 := (abs_nonneg _).trans (hB 0)
  --> B0 : 0 ≤ B
  have h1 := liouville h (C := |Dc 0 KK 0|) (ε := A + B) (by positivity) (fun x => by
    --> ⊢ |F x| ≤ |Dc 0 KK 0| + (A + B) * ∑ i, |↑(x i)|
    grw [abs_add_le, hA, abs_mul, hB, single_le_sum (fun i _ => abs_nonneg (x i : ℝ)) (mem_univ 0)]; linarith) 0
  --> h1 : ∀ (x : Site), |Dc 0 F x| ≤ 24 * (A + B)
  have h2 (x) : Dc 1 (Dc 0 F) x = 0 := abs_nonpos_iff.1 <| le_of_forall_pos_le_add fun ε _ =>
    (liouville (by simp [lap_Dc, Dc, h]) (ε := ε / 24) (by positivity) (fun x => le_add_of_le_of_nonneg (h1 x) (by positivity)) 1 x).trans (by linarith)
  have h3 (x) : Dc 0 F x = 0 := by
    have := (((l (ee 0) (-ee 0)).add ((G_lim.sh (-ee 0)).const_mul (x 0 + 1 : ℝ))).sub ((G_lim.sh (ee 0)).const_mul (x 0 - 1 : ℝ))).comp
      (Function.Injective.tendsto_cofinite (f := fun n : ℤ => x + n • (2 * ee 1)) fun a b => by simp [site_ext])
    --> this : Tendsto ((fun x_1 => Dc 0 KK (x_1 + ee 0) - Dc 0 KK (x_1 + -ee 0) + (↑(x 0) + 1) * GG (x_1 - -ee 0) - (↑(x 0) - 1) * GG (x_1 - ee 0)) ∘ fun n => x + n • (2 * ee 1)) cofinite (𝓝 (0 + (↑(x 0) + 1) * 0 - (↑(x 0) - 1) * 0))
    simpa using this.congr (f₂ := fun _ => Dc 0 F x) fun n => by
      --> n : ℤ
      --> ⊢ ((fun x_1 => Dc 0 KK (x_1 + ee 0) - Dc 0 KK (x_1 + -ee 0) + (↑(x 0) + 1) * GG (x_1 - -ee 0) - (↑(x 0) - 1) * GG (x_1 - ee 0)) ∘ fun n => x + n • (2 * ee 1)) n = Dc 0 F x
      rw [← Dc_per h2 n, Dc]; simp [F, sub_eq_add_neg]; /-> ⊢ Dc 0 KK (x + ↑n * (2 * ee 1) + ee 0) + -Dc 0 KK (x + ↑n * (2 * ee 1) + -ee 0) + (↑(x 0) + 1) * GG (x + ↑n * (2 * ee 1) + ee 0) + -((↑(x 0) + -1) * GG (x + ↑n * (2 * ee 1) + -ee 0)) = Dc 0 KK (x + ↑n * (2 * ee 1) + ee 0) + (↑(x 0) + 1) * GG (x + ↑n * (2 * ee 1) + ee 0) + (-((↑(x 0) + -1) * GG (x + ↑n * (2 * ee 1) + -ee 0)) + -Dc 0 KK (x + ↑n * (2 * ee 1) + -ee 0)) -/ ring
  have := Dc_per h3 (-x 0) x
  --> this : F (x + -x 0 • (2 * ee 0)) = F x
  rw [show x + -x 0 • (2 * ee 0) = ![-x 0, x 1, x 2] by simp [site_ext]; ring] at this
  --> this : F ![-x 0, x 1, x 2] = F x
  have a := lin1.K (x + ee 0); have b := lin1.K (x - ee 0)
  --> a : KK ![-(x + ee 0) 0, (x + ee 0) 1, (x + ee 0) 2] = KK (x + ee 0)
  --> b : KK ![-(x - ee 0) 0, (x - ee 0) 1, (x - ee 0) 2] = KK (x - ee 0)
  simp only [F, Dc, lin1.G] at this ⊢
  --> this : KK (![-x 0, x 1, x 2] + ee 0) - KK (![-x 0, x 1, x 2] - ee 0) + ↑(![-x 0, x 1, x 2] 0) * GG x = KK (x + ee 0) - KK (x - ee 0) + ↑(x 0) * GG x
  --> ⊢ KK (x + ee 0) - KK (x - ee 0) + ↑(x 0) * GG x = 0
  generalize KK (x + ee 0) = p, KK (x - ee 0) = q at *
  --> p q : ℝ;  a : KK ![-(x + ee 0) 0, (x + ee 0) 1, (x + ee 0) 2] = p
  --> b : KK ![-(x - ee 0) 0, (x - ee 0) 1, (x - ee 0) 2] = q;  this : … = p - q + ↑(x 0) * GG x
  --> ⊢ p - q + ↑(x 0) * GG x = 0
  simp [ee_eq] at a b this; ring_nf at a b this; /-> b : KK ![1 - x 0, x 1, x 2] = q;  a : KK ![-1 - x 0, x 1, x 2] = p;  this : KK ![1 - x 0, x 1, x 2] - KK ![-1 - x 0, x 1, x 2] - ↑(x 0) * GG x = ↑(x 0) * GG x + p - q -/ linarith

/-- Cubic symmetry. -/
structure Cub (f : ℤ → ℤ → ℤ → ℝ) : Prop where
  n1 : ∀ a b c, f (-a) b c = f a b c
  s1 : ∀ a b c, f b a c = f a b c
  s2 : ∀ a b c, f a c b = f a b c
lemma Cub.n2 {f} (h : Cub f) (a b c) : f a (-b) c = f a b c := by rw [h.s1, h.n1, h.s1]
lemma Cub.n3 {f} (h : Cub f) (a b c) : f a b (-c) = f a b c := by rw [h.s2, h.n2, h.s2]
lemma Cub.abs {f} (h : Cub f) (a b c) : f |a| |b| |c| = f a b c := by
  cases abs_choice a <;> cases abs_choice b <;> cases abs_choice c <;> simp only [*, h.n1, h.n2, h.n3]
def G3 (a b c : ℤ) : ℝ := GG ![a, b, c]
def K3 (a b c : ℤ) : ℝ := KK ![a, b, c]
lemma cubG : Cub G3 := ⟨(lin1.G ![·, ·, ·]), (lin2.G ![·, ·, ·]), (lin3.G ![·, ·, ·])⟩
lemma cubK : Cub K3 := ⟨(lin1.K ![·, ·, ·]), (lin2.K ![·, ·, ·]), (lin3.K ![·, ·, ·])⟩
lemma K3_rec (a b c) : K3 (a + 1) b c = K3 (a - 1) b c - a * G3 a b c := by
  have := Dc_K ![a, b, c]; simp [Dc, ee_eq, K3, G3] at this ⊢; /-> this : KK ![a + 1, b, c] - KK ![a - 1, b, c] + ↑a * GG ![a, b, c] = 0  ⊢ KK ![a + 1, b, c] = KK ![a - 1, b, c] - ↑a * GG ![a, b, c] -/ linarith
def lap3 (f : ℤ → ℤ → ℤ → ℝ) (a b c : ℤ) : ℝ :=
  f (a + 1) b c + f (a - 1) b c + f a (b + 1) c + f a (b - 1) c + f a b (c + 1) + f a b (c - 1) - 6 * f a b c
lemma lap3_eq (f a b c) : lap3 (f ![·, ·, ·]) a b c = lap f ![a, b, c] := by simp [lap, lap3, Fin.sum_univ_three, ee_eq]; /-> ⊢ f ![a + 1, b, c] + f ![a - 1, b, c] + f ![a, b + 1, c] + f ![a, b - 1, c] + f ![a, b, c + 1] + f ![a, b, c - 1] - 6 * f ![a, b, c] = f ![a + 1, b, c] + f ![a - 1, b, c] + (f ![a, b + 1, c] + f ![a, b - 1, c]) + (f ![a, b, c + 1] + f ![a, b, c - 1]) - 3 * (2 * f ![a, b, c]) -/ ring
lemma lap_K3 (a b c) : lap3 K3 a b c = -G3 a b c := (lap3_eq ..).trans (lap_K _)
lemma lap_G3 (a b c) : lap3 G3 a b c = -if a = 0 ∧ b = 0 ∧ c = 0 then 1 else 0 := (lap3_eq GG ..).trans (by simp [lap_G, δ])
lemma G3_rot (a b c : ℤ) : a * (G3 a (b + 1) c - G3 a (b - 1) c) = b * (G3 (a + 1) b c - G3 (a - 1) b c) := by
  have (a : _) := K3_rec b a c
  --> this : ∀ (a : ℤ), K3 (b + 1) a c = K3 (b - 1) a c - ↑b * G3 b a c
  have p := this (a + 1); have q := this (a - 1)
  --> p : K3 (b + 1) (a + 1) c = K3 (b - 1) (a + 1) c - ↑b * G3 b (a + 1) c
  --> q : K3 (b + 1) (a - 1) c = K3 (b - 1) (a - 1) c - ↑b * G3 b (a - 1) c
  simp only [cubK.s1 _ (b + 1), cubK.s1 _ (b - 1), cubG.s1 _ b] at p q
  --> p : K3 (a + 1) (b + 1) c = K3 (a + 1) (b - 1) c - ↑b * G3 (a + 1) b c
  --> q : K3 (a - 1) (b + 1) c = K3 (a - 1) (b - 1) c - ↑b * G3 (a - 1) b c
  linarith [K3_rec a (b + 1) c, K3_rec a (b - 1) c]
lemma G3_rec (a b c : ℤ) (h : a ≠ 0) : (a + b + c) * (G3 (a + 1) b c - G3 (a - 1) b c) =
    a * (6 * G3 a b c - 2 * (G3 (a - 1) b c + G3 a (b - 1) c + G3 a b (c - 1))) := by
  have p := lap_G3 a b c; have q := G3_rot a c b
  --> p : lap3 G3 a b c = -if a = 0 ∧ b = 0 ∧ c = 0 then 1 else 0
  --> q : ↑a * (G3 a (c + 1) b - G3 a (c - 1) b) = ↑c * (G3 (a + 1) c b - G3 (a - 1) c b)
  simp [h, lap3] at p; simp only [cubG.s2 _ b _] at q
  --> p : G3 (a + 1) b c + G3 (a - 1) b c + G3 a (b + 1) c + G3 a (b - 1) c + G3 a b (c + 1) + G3 a b (c - 1) - 6 * G3 a b c = 0
  --> q : ↑a * (G3 a b (c + 1) - G3 a b (c - 1)) = ↑c * (G3 (a + 1) b c - G3 (a - 1) b c)
  linear_combination a * p - q - G3_rot a b c
lemma G3_base : G3 0 0 0 = 3 * G3 1 1 0 + 2 * G3 1 1 1 ∧ G3 1 0 0 = G3 0 0 0 - 1 / 6 ∧ K3 0 0 0 = 0 ∧ K3 1 0 0 = -G3 0 0 0 / 6 ∧
    K3 1 1 0 = -G3 0 0 0 / 4 ∧ K3 1 1 1 = -G3 1 1 1 / 3 - G3 0 0 0 / 4 := by
  have := And.intro (lap_G3 0 0 0) <| And.intro (lap_K3 0 0 0) <| And.intro (lap_K3 1 0 0) <| And.intro (lap_K3 1 1 0) <|
    And.intro (lap_K3 1 1 1) <| And.intro (K3_rec 1 0 0) <| And.intro (K3_rec 1 1 0) (K3_rec 1 1 1)
  --> this : (lap3 G3 0 0 0 = -if 0 = 0 ∧ 0 = 0 ∧ 0 = 0 then 1 else 0) ∧ lap3 K3 0 0 0 = -G3 0 0 0 ∧ lap3 K3 1 0 0 = -G3 1 0 0 ∧ lap3 K3 1 1 0 = -G3 1 1 0 ∧ lap3 K3 1 1 1 = -G3 1 1 1 ∧ K3 (1 + 1) 0 0 = K3 (1 - 1) 0 0 - ↑1 * G3 1 0 0 ∧ K3 (1 + 1) 1 0 = K3 (1 - 1) 1 0 - ↑1 * G3 1 1 0 ∧ K3 (1 + 1) 1 1 = K3 (1 - 1) 1 1 - ↑1 * G3 1 1 1
  have z : K3 0 0 0 = 0 := (congrArg KK (by decide)).trans K_zero
  simp [lap3, cubG.n1, cubG.n2, cubG.n3, cubK.n1, cubK.n2, cubK.n3, cubG.s1 1 0, cubG.s2 _ 1 0, cubK.s1 1 0, cubK.s2 _ 1 0,
    cubK.s1 2 0, cubK.s2 _ 2 0, cubK.s1 2 1, cubK.s2 _ 2 1] at this
  grind

end XY
end
end

section -- X.Lift

open MeasureTheory Filter Topology Finset Real
open Problem (Site)
noncomputable section
namespace XY

open Function (update)
open scoped ENNReal
abbrev Θ := Site → ℝ
/-- The plus state, with angles in (-π, π]. -/
def μr : Measure Θ := μ.map fun θ x => (θ x).toReal
lemma lift_mp : MeasurePreserving (fun (θ : Ω) x => (θ x).toReal) μ μr := ⟨by fun_prop, rfl⟩
instance μrprob : IsProbabilityMeasure μr := Measure.isProbabilityMeasure_map lift_mp.aemeasurable
attribute [irreducible] μr
def cube : Set Θ := Set.univ.pi fun _ => Set.Icc (-π) π
lemma cube_cpt : IsCompact cube := isCompact_univ_pi fun _ => isCompact_Icc
lemma ae_cube : ∀ᵐ θ ∂μr, θ ∈ cube := by
  rw [← lift_mp.map_eq]
  --> ⊢ ∀ᵐ (θ : Θ) ∂Measure.map (fun θ x => Angle.toReal (θ x)) μ, θ ∈ cube
  exact (ae_map_iff lift_mp.aemeasurable cube_cpt.measurableSet).2 (.of_forall fun θ x _ => ⟨(θ x).neg_pi_lt_toReal.le, (θ x).toReal_le_pi⟩)
instance μrCS : CS μr := ⟨fun _ h => Measure.restrict_eq_self_of_ae_mem ae_cube ▸ h.continuousOn.integrableOn_compact cube_cpt⟩
instance uniCS : CS uni := ⟨fun _ h => h.integrableOn_Icc.integrable.smul_measure (by simp [pi_pos])⟩

theorem value_r : value = ∫ θ, cos (θ 0) ∂μr := by rw [value_eq, ← lift_mp.ic _]; /-> ⊢ ∫ (θ : Ω), Angle.cos (θ 0) ∂μ = ∫ (x : Ω), cos ((fun x_1 => Angle.toReal (x x_1)) 0) ∂μ -/ simp

theorem IsSym.μr {s} (h : IsSym s) : MeasurePreserving (fun (θ : Θ) x => θ (s x)) μr μr :=
  lift_mp.of_semiconj h.μ (fun _ => rfl) (by fun_prop)

lemma sym_add (z : Site) : IsSym (.addRight z) := ⟨.prodCongr (.addRight z) (.refl _), fun b => .inl ⟨rfl, add_right_comm ..⟩⟩
def prm (s : Equiv.Perm (Fin 3)) : Site ≃ Site := ⟨fun x i => x (s i), fun x i => x (s.symm i), fun _ => by simp, fun _ => by simp⟩
lemma sym_prm (s) : IsSym (prm s) := ⟨.prodCongr (prm s) s.symm, fun b => .inl ⟨rfl, by ext; /-> x✝ : Fin 3  ⊢ hd (((prm s).prodCongr (Equiv.symm s)) b) x✝ = (prm s) (hd b) x✝ -/ simp [hd_apply, prm, s.eq_symm_apply]⟩⟩
lemma ishift (z : Site) (f : Θ → ℝ) (hf : Continuous f := by fun_prop) : ∫ θ, f (fun x => θ (x + z)) ∂μr = ∫ θ, f θ ∂μr :=
  (sym_add z).μr.ic f

def Hr (B : Finset Bond) (θ : Θ) : ℝ := ∑ b ∈ B, 3 * cos (θ (hd b) - θ b.1)
@[fun_prop] lemma cont_Hr (B) : Continuous (Hr B) := by unfold Hr; /-> ⊢ Continuous fun θ => ∑ b ∈ B, 3 * cos (θ (hd b) - θ b.1) -/ fun_prop

theorem dlr_r {x B} (hB : touch {x} ⊆ B) (f : Θ → ℝ≥0∞) (hf : Measurable f) :
    ∫⁻ θ, .ofReal (exp (-Hr B θ)) * ∫⁻ t, f (update θ x t) ∂uni ∂μr = ∫⁻ θ, .ofReal (exp (-Hr B θ)) * f θ ∂μr := by
  let m := μ.withDensity fun θ => .ofReal (exp (-HB B θ))
  have : IsFiniteMeasure m := isFiniteMeasure_withDensity_ofReal (cint (f := fun θ => exp (-HB B θ))).2
  have h1 (f : Ω → ℝ) : ∫ θ, f θ ∂m = ∫ θ, f θ / exp (HB B θ) ∂μ := by
    rw [integral_withDensity_eq_integral_toReal_smul (by fun_prop) (by simp)]; /-> ⊢ ∫ (x : Ω), (ENNReal.ofReal (rexp (-HB B x))).toReal • f x ∂μ = ∫ (θ : Ω), f θ / rexp (HB B θ) ∂μ -/ simp [exp_neg, exp_nonneg, inv_mul_eq_div]
  have h2 := (mp_of_int (m := m.prod uni) (n := m) (φ := fun p => update p.1 x p.2) (by fun_prop) fun f hf => by
    --> hf✝ : Measurable f✝;  f : Ω → ℝ;  hf : Continuous f
    --> ⊢ ∫ (x_1 : Ω × ℝ), f (update x_1.1 x ↑x_1.2) ∂m.prod uni = ∫ (θ : Ω), f θ ∂m
    rw [((MeasurePreserving.id m).prod coe_mp).ic (fun p => f (update p.1 x p.2)) |> Eq.trans (a := ∫ p, f (update p.1 x p.2) ∂m.prod uni) rfl,
      integral_prod _ cint, h1, h1, ← dlr {x} _ f (ham_HB hB) (by fun_prop) hf]
    --> ⊢ ∫ (θ : Ω), (∫ (y : Angle), f (update (θ, y).1 x (θ, y).2) ∂ν) / rexp (HB B θ) ∂μ = ∫ (θ : Ω), (∫ (σ : Ω), f (pw {x} σ θ) ∂ν) / rexp (HB B θ) ∂μ
    congr! 3 with θ
    --> θ : Ω  ⊢ ∫ (y : Angle), f (update (θ, y).1 x (θ, y).2) ∂ν = ∫ (σ : Ω), f (pw {x} σ θ) ∂ν
    rw [← (hom_mp ν ν (fun σ : Ω => σ x) (by simp) fun t => ⟨fun _ => t, rfl⟩).ic _]
    --> ⊢ ∫ (x_1 : Ω), f (update (θ, x_1 x).1 x (θ, x_1 x).2) ∂ν = ∫ (σ : Ω), f (pw {x} σ θ) ∂ν
    congr! 3; ext; simp +contextual [pw, Function.update_apply]).lintegral_comp (hf.comp lift_mp.1)
  --> h2 : ∫⁻ (a : Ω × ℝ), (f ∘ fun θ x => Angle.toReal (θ x)) (update a.1 x ↑a.2) ∂m.prod uni = ∫⁻ (b : Ω), (f ∘ fun θ x => Angle.toReal (θ x)) b ∂m
  have h3 (θ : Ω) : (Hr B fun x => (θ x).toReal) = HB B θ := by simp [Hr, HB, cos_sub, acos_sub, mul_comm]
  rw [lintegral_prod _ (by fun_prop), lintegral_withDensity_eq_lintegral_mul _ (by fun_prop) (by fun_prop),
    lintegral_withDensity_eq_lintegral_mul _ (by fun_prop) (by fun_prop)] at h2
  --> h2 : ∫⁻ (a : Ω), ((fun θ => ENNReal.ofReal (rexp (-HB B θ))) * fun x_1 => ∫⁻ (y : ℝ), (f ∘ fun θ x => Angle.toReal (θ x)) (update (x_1, y).1 x ↑(x_1, y).2) ∂uni) a ∂μ = ∫⁻ (a : Ω), ((fun θ => ENNReal.ofReal (rexp (-HB B θ))) * f ∘ fun θ x => Angle.toReal (θ x)) a ∂μ
  rw [← lift_mp.lintegral_comp (by fun_prop), ← lift_mp.lintegral_comp (by fun_prop)]
  --> ⊢ ∫⁻ (a : Ω), ENNReal.ofReal (rexp (-Hr B fun x => Angle.toReal (a x))) * ∫⁻ (t : ℝ), f (update (fun x => Angle.toReal (a x)) x t) ∂uni ∂μ = ∫⁻ (a : Ω), ENNReal.ofReal (rexp (-Hr B fun x => Angle.toReal (a x))) * f fun x => Angle.toReal (a x) ∂μ
  have h4 (θ : Θ) : ∫⁻ t : ℝ, f (update θ x (t : 𝕋).toReal) ∂uni = ∫⁻ t, f (update θ x t) ∂uni := by
    simp only [uni, lintegral_smul_measure, ← restrict_Ioc_eq_restrict_Icc]; congr 1
    --> ⊢ ∫⁻ (t : ℝ) in Set.Ioc (-π) π, f (update θ x (↑t).toReal) ∂volume = ∫⁻ (t : ℝ) in Set.Ioc (-π) π, f (update θ x t) ∂volume
    exact setLIntegral_congr_fun measurableSet_Ioc fun t h => by rw [Angle.toReal_coe_eq_self_iff.2 h]
  simpa [h3, h4, Function.apply_update fun _ => Angle.toReal] using h2

lemma ae_ne_pi (x) : ∀ᵐ θ ∂μr, θ x ≠ π := by
  have m : Measurable fun θ : Θ => Set.indicator {π} (1 : ℝ → ℝ≥0∞) (θ x) := (measurable_one.indicator (by simp)).comp (by fun_prop)
  have := (dlr_r (x := x) subset_rfl _ m).symm
  --> this : ∫⁻ (θ : Θ), ENNReal.ofReal (rexp (-Hr (touch {x}) θ)) * {π}.indicator 1 (θ x) ∂μr = ∫⁻ (θ : Θ), ENNReal.ofReal (rexp (-Hr (touch {x}) θ)) * ∫⁻ (t : ℝ), {π}.indicator 1 (update θ x t x) ∂uni ∂μr
  simp only [Function.update_self, lintegral_indicator_one (measurableSet_singleton π), uni, Measure.smul_apply,
    measure_singleton, smul_zero, mul_zero, lintegral_zero] at this
  --> this : ∫⁻ (θ : Θ), ENNReal.ofReal (rexp (-Hr (touch {x}) θ)) * {π}.indicator 1 (θ x) ∂μr = 0
  rw [lintegral_eq_zero_iff (Measurable.fun_mul (by fun_prop) m)] at this
  --> this : (fun i => ENNReal.ofReal (rexp (-Hr (touch {x}) i)) * {π}.indicator 1 (i x)) =ᵐ[μr] 0
  filter_upwards [this] with θ
  --> θ : Θ  ⊢ ENNReal.ofReal (rexp (-Hr (touch {x}) θ)) * {π}.indicator 1 (θ x) = 0 θ → θ x ≠ π
  simp [(exp_pos _).not_ge, Pi.single_apply]

theorem μr_neg : MeasurePreserving (fun θ : Θ => -θ) μr μr := ⟨measurable_neg, by
  --> ⊢ Measure.map (fun θ => -θ) μr = μr
  nth_rw 2 [← (lift_mp.comp μ_neg).map_eq]
  --> ⊢ Measure.map (fun θ => -θ) μr = Measure.map ((fun θ x => Angle.toReal (θ x)) ∘ fun θ => -θ) μ
  rw [← lift_mp.map_eq, Measure.map_map measurable_neg lift_mp.1]
  --> ⊢ Measure.map (Neg.neg ∘ fun θ x => Angle.toReal (θ x)) μ = …
  refine Measure.map_congr ?_
  --> ⊢ (Neg.neg ∘ fun θ x => Angle.toReal (θ x)) =ᵐ[μ] (fun θ x => Angle.toReal (θ x)) ∘ fun θ => -θ
  filter_upwards [lift_mp.quasiMeasurePreserving.ae (ae_all_iff.2 ae_ne_pi)] with θ h
  --> θ : Ω;  h : ∀ (i : Site), Angle.toReal (θ i) ≠ π
  --> ⊢ (Neg.neg ∘ fun θ x => Angle.toReal (θ x)) θ = ((fun θ x => Angle.toReal (θ x)) ∘ fun θ => -θ) θ
  ext x; symm; /-> x : Site  ⊢ ((fun θ x => Angle.toReal (θ x)) ∘ fun θ => -θ) θ x = (Neg.neg ∘ fun θ x => Angle.toReal (θ x)) θ x -/ simpa [Angle.toReal_neg_eq_neg_toReal_iff] using h x⟩

lemma iodd (f : Θ → ℝ) (h : ∀ θ, f (-θ) = -f θ) (hf : Continuous f := by fun_prop) : ∫ θ, f θ ∂μr = 0 := by
  simpa [h, integral_neg, neg_eq_self] using μr_neg.ic f

lemma approx_r (f : ℝ → ℝ) (hf : Continuous f) (h0 : ∫ θ, f (θ 0) ∂μr = 0) {ε} (hε : 0 < ε) : ∃ φ : 𝕋 → ℝ, Continuous φ ∧
    (∀ z, ∫ θ, φ (θ z) ∂μ = 0) ∧ ∀ y z, |∫ θ, f (θ y) * f (θ z) ∂μr - ∫ θ, φ (θ y) * φ (θ z) ∂μ| < ε := by
  have sh (z) (f : ℝ → ℝ) (_ : Continuous f) : ∫ θ, f (θ z) ∂μr = ∫ θ, f (θ 0) ∂μr := by simpa using ishift z fun θ => f (θ 0)
  obtain ⟨t, t0, ht⟩ := exists_pos_mul_lt hε (∫ θ, f (θ 0) ^ 2 ∂μr + 2)
  --> t : ℝ;  t0 : 0 < t;  ht : (∫ (θ : Θ), f (θ 0) ^ 2 ∂μr + 2) * t < ε
  obtain ⟨φ, cφ, h1, h2⟩ : ∃ φ : 𝕋 → ℝ, Continuous φ ∧ ∫ θ, φ (θ 0) ∂μr = 0 ∧ ∫ θ, (f (θ 0) - φ (θ 0)) ^ 2 ∂μr ≤ t / (1 + 1 / t) := by
    obtain ⟨C, hC⟩ := cbdd fun t : Set.Icc (-π) π => f t
    --> C : ℝ;  hC : ∀ (x : ↑(Set.Icc (-π) π)), |f ↑x| ≤ C
    have : MemLp (fun u : 𝕋 => f u.toReal) (.ofReal 2) (μ.map (· 0)) :=
      .of_bound (Measurable.aestronglyMeasurable (by fun_prop)) C (.of_forall fun u => hC ⟨_, u.neg_pi_lt_toReal.le, u.toReal_le_pi⟩)
    obtain ⟨g, h, -⟩ := this.exists_boundedContinuous_integral_rpow_sub_le two_pos (ε := t / (1 + 1 / t)) (by positivity)
    --> g : BoundedContinuousFunction 𝕋 ℝ
    --> h : ∫ (x : 𝕋), ‖f (Angle.toReal x) - g x‖ ^ 2 ∂Measure.map (fun x => x 0) μ ≤ t / (1 + 1 / t)
    rw [integral_map (measurable_pi_apply _).aemeasurable (Measurable.aestronglyMeasurable (by fun_prop))] at h
    --> h : ∫ (x : Site → 𝕋), ‖f (Angle.toReal (x 0)) - g (x 0)‖ ^ 2 ∂μ ≤ t / (1 + 1 / t)
    replace h : ∫ θ, (f (θ 0) - g (θ 0)) ^ 2 ∂μr ≤ t / (1 + 1 / t) := by rw [← lift_mp.ic _]; /-> ⊢ ∫ (x : Ω), (f ((fun x_1 => Angle.toReal (x x_1)) 0) - g ↑((fun x_1 => Angle.toReal (x x_1)) 0)) ^ 2 ∂μ ≤ t / (1 + 1 / t) -/ simpa using h
    obtain ⟨a, ha⟩ : ∃ a, ∫ θ, g (θ 0) ∂μr = a := ⟨_, rfl⟩
    refine ⟨fun u => g u - a, by fun_prop, by ilin; simp [ha], ?_⟩
    --> ⊢ ∫ (θ : Θ), (f (θ 0) - (fun u => g u - a) ↑(θ 0)) ^ 2 ∂μr ≤ t / (1 + 1 / t)
    simp only [← sub_add, add_sq]; ilin; rw [h0, ha]; /-> ⊢ ∫ (x : Θ), (f (x 0) - g ↑(x 0)) ^ 2 ∂μr + 2 * (0 - a) * a + a ^ 2 ≤ t / (1 + 1 / t) -/ nlinarith [sq_nonneg a]
  refine ⟨φ, cφ, fun z => by rw [← h1, ← sh z (φ ·) (by fun_prop), ← lift_mp.ic _]; simp, fun y z => ?_⟩
  --> y z : Site
  have hz := lift_mp.ic fun θ => φ (θ y) * φ (θ z)
  --> hz : ∫ (x : Ω), φ ↑(Angle.toReal (x y)) * φ ↑(Angle.toReal (x z)) ∂μ = ∫ (y_1 : Site → ℝ), φ ↑(y_1 y) * φ ↑(y_1 z) ∂μr
  simp at hz
  --> hz : ∫ (x : Ω), φ (x y) * φ (x z) ∂μ = ∫ (y_1 : Site → ℝ), φ ↑(y_1 y) * φ ↑(y_1 z) ∂μr
  have k (a b c d : ℝ) : |a * b - c * d| ≤ t / 2 * (a ^ 2 + b ^ 2) + (1 + 1 / t) / 2 * ((a - c) ^ 2 + (b - d) ^ 2) := by
    rw [abs_le]; field_simp; constructor
    --> ⊢ -(t ^ 2 * (a ^ 2 + b ^ 2) + (t + 1) * ((a - c) ^ 2 + (b - d) ^ 2)) ≤ t * 2 * (a * b - c * d)
    · linarith [sq_nonneg (t * a + (b - d)), sq_nonneg (t * b + (a - c)), mul_nonneg t0.le (sq_nonneg (a - c - (b - d)))]
    --> ⊢ t * 2 * (a * b - c * d) ≤ t ^ 2 * (a ^ 2 + b ^ 2) + (t + 1) * ((a - c) ^ 2 + (b - d) ^ 2)
    · linarith [sq_nonneg (t * a - (b - d)), sq_nonneg (t * b - (a - c)), mul_nonneg t0.le (sq_nonneg (a - c + (b - d)))]
  have := iabs_le (m := μr) fun θ => k (f (θ y)) (f (θ z)) (φ (θ y)) (φ (θ z))
  --> this : |∫ (x : Θ), f (x y) * f (x z) - φ ↑(x y) * φ ↑(x z) ∂μr| ≤ ∫ (x : Θ), t / 2 * (f (x y) ^ 2 + f (x z) ^ 2) + (1 + 1 / t) / 2 * ((f (x y) - φ ↑(x y)) ^ 2 + (f (x z) - φ ↑(x z)) ^ 2) ∂μr
  ilin at this
  --> this : |∫ (x : Θ), f (x y) * f (x z) ∂μr - ∫ (x : Θ), φ ↑(x y) * φ ↑(x z) ∂μr| ≤ t / 2 * (∫ (x : Θ), f (x y) ^ 2 ∂μr + ∫ (x : Θ), f (x z) ^ 2 ∂μr) + (1 + 1 / t) / 2 * (∫ (x : Θ), (f (x y) - φ ↑(x y)) ^ 2 ∂μr + ∫ (x : Θ), (f (x z) - φ ↑(x z)) ^ 2 ∂μr)
  have a (z) := sh z (f · ^ 2) (by fun_prop)
  --> a : ∀ (z : Site), ∫ (θ : Θ), f (θ z) ^ 2 ∂μr = ∫ (θ : Θ), f (θ 0) ^ 2 ∂μr
  have b (z) := sh z (fun t => (f t - φ t) ^ 2) (by fun_prop)
  --> b : ∀ (z : Site), ∫ (θ : Θ), (f (θ z) - φ ↑(θ z)) ^ 2 ∂μr = ∫ (θ : Θ), (f (θ 0) - φ ↑(θ 0)) ^ 2 ∂μr
  rw [a y, a z, b y, b z, ← hz] at this
  --> this : |∫ (x : Θ), f (x y) * f (x z) ∂μr - ∫ (x : Ω), φ (x y) * φ (x z) ∂μ| ≤ t / 2 * (∫ (θ : Θ), f (θ 0) ^ 2 ∂μr + ∫ (θ : Θ), f (θ 0) ^ 2 ∂μr) + (1 + 1 / t) / 2 * (∫ (θ : Θ), (f (θ 0) - φ ↑(θ 0)) ^ 2 ∂μr + ∫ (θ : Θ), (f (θ 0) - φ ↑(θ 0)) ^ 2 ∂μr)
  rw [le_div_iff₀ (by positivity)] at h2
  --> h2 : (∫ (θ : Θ), (f (θ 0) - φ ↑(θ 0)) ^ 2 ∂μr) * (1 + 1 / t) ≤ t
  linarith

theorem mix_r (f : ℝ → ℝ) (hf : Continuous f) (h0 : ∫ θ, f (θ 0) ∂μr = 0) :
    Tendsto (fun z => ∫ θ, f (θ 0) * f (θ z) ∂μr) cofinite (𝓝 0) := by
  refine Metric.tendsto_nhds.2 fun ε hε => ?_
  --> ε : ℝ;  hε : ε > 0  ⊢ ∀ᶠ (x : Site) in cofinite, dist (∫ (θ : Θ), f (θ 0) * f (θ x) ∂μr) 0 < ε
  obtain ⟨φ, _, h1, h2⟩ := approx_r f hf h0 (half_pos hε)
  --> φ : 𝕋 → ℝ;  left✝ : Continuous φ;  h1 : ∀ (z : Site), ∫ (θ : Ω), φ (θ z) ∂μ = 0
  --> h2 : ∀ (y z : Site), |∫ (θ : Θ), f (θ y) * f (θ z) ∂μr - ∫ (θ : Ω), φ (θ y) * φ (θ z) ∂μ| < ε / 2
  obtain ⟨C, hC⟩ := cbdd φ
  --> C : ℝ;  hC : ∀ (x : 𝕋), |φ x| ≤ C
  have := μ_mix (f := fun θ => φ (θ 0)) (g := fun z θ => φ (θ z)) (by fun_prop) (by fun_prop) (C := max 1 C) (by simp)
    (by simp [hC]) (by simp +contextual [pw]) h1
  --> this : Tendsto (fun z => ∫ (θ : Ω), φ (θ 0) * φ (θ z) ∂μ) cofinite (𝓝 0)
  filter_upwards [Metric.tendsto_nhds.1 this _ (half_pos hε)] with z hz
  --> z : Site;  hz : dist (∫ (θ : Ω), φ (θ 0) * φ (θ z) ∂μ) 0 < ε / 2
  --> ⊢ dist (∫ (θ : Θ), f (θ 0) * f (θ z) ∂μr) 0 < ε
  specialize h2 0 z
  --> h2 : |∫ (θ : Θ), f (θ 0) * f (θ z) ∂μr - ∫ (θ : Ω), φ (θ 0) * φ (θ z) ∂μ| < ε / 2
  simp only [dist_eq, abs_lt] at *; /-> h2 : -(ε / 2) < … ∧ ∫ (θ : Θ), f (θ 0) * f (θ z) ∂μr - ∫ (θ : Ω), φ (θ 0) * φ (θ z) ∂μ < ε / 2;  hz : -(ε / 2) < ∫ (θ : Ω), φ (θ 0) * φ (θ z) ∂μ - 0 ∧ ∫ (θ : Ω), φ (θ 0) * φ (θ z) ∂μ - 0 < ε / 2  ⊢ -ε < ∫ (θ : Θ), f (θ 0) * f (θ z) ∂μr - 0 ∧ ∫ (θ : Θ), f (θ 0) * f (θ z) ∂μr - 0 < ε -/ constructor <;> linarith

/-- The covariance of the angles. -/
def Cv (z : Site) : ℝ := ∫ θ, θ 0 * θ z ∂μr
lemma Cv_eq (x y) : ∫ θ, θ x * θ y ∂μr = Cv (y - x) := by simpa using! ishift x fun θ => θ 0 * θ (y - x)
lemma Cv_lim : Tendsto Cv cofinite (𝓝 0) := mix_r id continuous_id (iodd _ (by simp))

theorem Mirror.rp_r (M : Mirror) {ι : Type} (s : Finset ι) (x : ι → Site) (a : ι → ℝ) (hx : ∀ i ∈ s, 0 ≤ M.l (x i)) :
    0 ≤ ∑ i ∈ s, ∑ j ∈ s, a i * a j * Cv (M.R (x j) - x i) := by
  refine le_of_forall_pos_le_add fun ε hε => ?_
  --> ε : ℝ;  hε : 0 < ε  ⊢ 0 ≤ ∑ i ∈ s, ∑ j ∈ s, a i * a j * Cv (M.R (x j) - x i) + ε
  obtain ⟨t, t0, ht⟩ := exists_pos_mul_lt hε (∑ i ∈ s, ∑ j ∈ s, |a i * a j|)
  --> t : ℝ;  t0 : 0 < t;  ht : (∑ i ∈ s, ∑ j ∈ s, |a i * a j|) * t < ε
  obtain ⟨φ, _, -, h⟩ := approx_r id continuous_id (iodd _ (by simp)) t0
  --> φ : 𝕋 → ℝ;  left✝ : Continuous φ
  --> h : ∀ (y z : Site), |∫ (θ : Θ), id (θ y) * id (θ z) ∂μr - ∫ (θ : Ω), φ (θ y) * φ (θ z) ∂μ| < t
  have := M.rp (fun _ θ => ∑ i ∈ s, a i * φ (θ (x i))) (by fun_prop) 0 ∅ (by simp) (by simp)
  --> this : 0 ≤ ∑ k, ∫ (θ : Ω), ((∑ i ∈ s, a i * φ (M.ps θ (x i))) * ∑ i ∈ s, a i * φ (M.ps (fun x => θ (M.R x)) (x i))) * rexp (tilt (0 k.1 + M.rf (0 k.2)) θ) ∂μ
  simp +contextual [tilt, tl, Mirror.rf, Mirror.ps, hx, sum_mul_sum, mul_mul_mul_comm _ (φ _)] at this
  --> this : 0 ≤ ∫ (θ : Ω), ∑ x_1 ∈ s, ∑ x_2 ∈ s, a x_1 * a x_2 * (φ (θ (x x_1)) * φ (θ (M.R (x x_2)))) ∂μ
  ilin at this
  --> this : 0 ≤ ∑ x_1 ∈ s, ∑ x_2 ∈ s, a x_1 * a x_2 * ∫ (a : Ω), φ (a (x x_1)) * φ (a (M.R (x x_2))) ∂μ
  grw [this, ← ht]; simp only [sum_mul, ← sum_add_distrib]; gcongr with i _ j _
  --> i : ι;  a✝¹ : i ∈ s;  j : ι;  a✝ : j ∈ s
  --> ⊢ a i * a j * ∫ (a : Ω), φ (a (x i)) * φ (a (M.R (x j))) ∂μ ≤ a i * a j * Cv (M.R (x j) - x i) + |a i * a j| * t
  grw [← h (x i) (M.R (x j)), ← abs_mul, ← neg_le_abs]; /-> ⊢ … ≤ a i * a j * Cv (M.R (x j) - x i) + -(a i * a j * (∫ (θ : Θ), id (θ (x i)) * id (θ (M.R (x j))) ∂μr - ∫ (θ : Ω), φ (θ (x i)) * φ (θ (M.R (x j))) ∂μ)) -/ simp [Cv_eq, mul_sub]

end XY
end
end

section -- X.GD


open MeasureTheory Filter Topology Finset Real
open Problem (Site)
noncomputable section
namespace XY

variable {f g q : Site → ℝ}
lemma lap_dot (h : Fs f) (g) : dot (lap f) g = dot f (lap g) := by
  obtain ⟨A, hA⟩ := h.lap
  --> A : Finset Site;  hA : ∀ i ∉ A, lap f i = 0
  obtain ⟨B, hB⟩ := h.gr
  --> B : Finset Bond;  hB : ∀ i ∉ B, gr f i = 0
  let g' (x) := if x ∈ A ∪ B.image hd ∪ B.image (·.1) then g x else 0
  have e1 : dot (lap f) g = dot g' (lap f) := tsum_congr fun x => by by_cases k : x ∈ A <;> simp [g', k, hA, mul_comm]
  have e2 : dot (gr f) (gr g) = dot (gr g') (gr f) := tsum_congr fun b => by
    --> b : Bond  ⊢ gr f b * gr g b = gr g' b * gr f b
    by_cases k : b ∈ B; simp only [gr, g', mem_union, mem_image_of_mem _ k, or_true, true_or, if_true, mul_comm]; /-> k : b ∉ B -/ simp [hB b k]
  rw [gr_dot h, gr_dot ⟨_, fun _ h => if_neg h⟩, dv_gr, dv_gr, dot_neg, dot_neg] at e2; /-> e2 : -dot f (lap g) = -dot (fun x => if x ∈ A ∪ image hd B ∪ image (fun x => x.1) B then g x else 0) (lap f) -/ linarith

@[fun_prop] lemma Fs.walk (h : Fs f) (n : ℕ) : Fs fun x => (Tw ^ n) f x := by
  induction n with
  --> ⊢ Fs fun x => (Tw ^ 0) f x
  | zero => exact h
  --> ih : Fs fun x => (Tw ^ n) f x  ⊢ Fs fun x => (Tw ^ (n + 1)) f x
  | succ n ih => simp only [Tw_succ]; /-> ⊢ Fs fun x => (Tw ^ n) f x + XY.lap ((Tw ^ n) f) x / 12 -/ exact ih.add ih.lap.div
lemma Fs.hdot (h : Fs f) (g) : HasSum (fun x => f x * g x) (dot f g) := h.mul.sum.hasSum
lemma Tw_dot (h : Fs f) (n : ℕ) (g) : dot ((Tw ^ n) f) g = dot f ((Tw ^ n) g) := by
  induction n generalizing f with
  --> ⊢ dot ((Tw ^ 0) f) g = dot f ((Tw ^ 0) g)
  | zero => rfl
  | succ n ih =>
    --> ih : ∀ {f : Site → ℝ}, Fs f → dot ((Tw ^ n) f) g = dot f ((Tw ^ n) g)
    --> ⊢ dot ((Tw ^ (n + 1)) f) g = dot f ((Tw ^ (n + 1)) g)
    rw [pow_succ, Module.End.mul_apply, ih (f := Tw f) (h.walk 1), ← pow_succ, pow_succ', Module.End.mul_apply]
    --> ⊢ dot (Tw f) ((Tw ^ n) g) = dot f (Tw ((Tw ^ n) g))
    generalize (Tw ^ n) g = g
    --> ih : ∀ {f : Site → ℝ}, Fs f → dot ((Tw ^ n) f) g✝ = dot f ((Tw ^ n) g✝)
    --> ⊢ dot (Tw f) g = dot f (Tw g)
    simpa [lap_dot h] using (((h.walk 1).hdot g).sub ((h.lap.hdot g).div_const 12)).eq
      ((h.hdot (Tw g)).sub ((h.hdot (lap g)).div_const 12)) fun _ => by simp [Tw_apply]; /-> x✝ : Site  ⊢ (f x✝ + lap f x✝ / 12) * g x✝ - lap f x✝ * g x✝ / 12 = f x✝ * (g x✝ + lap g x✝ / 12) - f x✝ * lap g x✝ / 12 -/ ring
lemma dot_fin {ι : Type} {f : ι → ℝ} {B : Finset ι} (h : ∀ i ∉ B, f i = 0) (g) : dot f g = ∑ i ∈ B, f i * g i :=
  tsum_eq_sum (by simp +contextual [h])
@[fun_prop] lemma cont_dot {ι X : Type} [TopologicalSpace X] {f : ι → ℝ} (h : Fs f) {g : X → ι → ℝ} (hg : Continuous g) :
    Continuous fun ω => dot f (g ω) := by
  obtain ⟨B, h⟩ := h; simp only [dot_fin h]; /-> B : Finset ι;  h : ∀ i ∉ B, f i = 0  ⊢ Continuous[inst✝, _] fun ω => ∑ i ∈ B, f i * g ω i -/ fun_prop
lemma idot {X : Type} [TopologicalSpace X] [MeasurableSpace X] {m : Measure X} [CS m] (h : Fs f) (g : X → Site → ℝ) (Z : X → ℝ)
    (hg : Continuous g := by fun_prop) (hZ : Continuous Z := by fun_prop) :
    ∫ ω, dot f (g ω) * Z ω ∂m = dot f fun x => ∫ ω, Z ω * g ω x ∂m := by
  obtain ⟨B, h⟩ := h; simp only [dot_fin h, sum_mul, mul_assoc, mul_comm (Z _)]; /-> B : Finset Site;  h : ∀ i ∉ B, f i = 0  ⊢ ∫ (ω : X), ∑ x ∈ B, f x * (g ω x * Z ω) ∂m = ∑ i ∈ B, f i * ∫ (ω : X), g ω i * Z ω ∂m -/ ilin

lemma var_lim (φ : ℝ → ℝ) (hφ : Continuous φ) (h0 : ∫ θ, φ (θ 0) ∂μr = 0) (h : Fs q) :
    Tendsto (fun n : ℕ => ∫ θ, dot ((Tw ^ n) q) (fun x => φ (θ x)) ^ 2 ∂μr) atTop (𝓝 0) := by
  have l : C0 _ := mix_r φ hφ h0
  --> l : C0 fun z => ∫ (θ : Θ), φ (θ 0) * φ (θ z) ∂μr
  set C := fun z => ∫ θ, φ (θ 0) * φ (θ z) ∂μr
  have e (x y) : ∫ θ, φ (θ x) * φ (θ y) ∂μr = C (y - x) := by simpa using ishift x fun θ => φ (θ 0) * φ (θ (y - x))
  clear_value C
  have (n : ℕ) : ∫ θ, dot ((Tw ^ n) q) (fun x => φ (θ x)) ^ 2 ∂μr = dot ((Tw ^ n) q) fun x => dot q fun y => (Tw ^ n) C (y - x) := by
    have k : Fs ((Tw ^ n) q) := h.walk n
    simp only [← Tw_comp (lap_sh · _), ← Tw_dot h, sq]
    --> ⊢ ∫ (θ : Θ), (dot ((Tw ^ n) q) fun x => φ (θ x)) * dot ((Tw ^ n) q) fun x => φ (θ x) ∂μr = dot ((Tw ^ n) q) fun x => dot ((Tw ^ n) q) fun x_1 => C (x_1 - x)
    generalize (Tw ^ n) q = p at k
    --> p : Site → ℝ;  k : Fs p
    --> ⊢ ∫ (θ : Θ), (dot p fun x => φ (θ x)) * dot p fun x => φ (θ x) ∂μr = dot p fun x => dot p fun x_1 => C (x_1 - x)
    rw [idot k _ _]; congr 1; ext x; rw [idot k _ _]; /-> x : Site  ⊢ (dot p fun x_1 => ∫ (ω : Θ), φ (ω x) * φ (ω x_1) ∂μr) = dot p fun x_1 => C (x_1 - x) -/ simp only [e]
  obtain ⟨B, hB⟩ := id h
  --> B : Finset Site;  hB : ∀ i ∉ B, q i = 0
  refine .congr (fun n => (this n).symm) ?_
  --> ⊢ Tendsto (fun n => dot ((Tw ^ n) q) fun x => dot q fun y => (Tw ^ n) C (y - x)) atTop (𝓝 0)
  simp only [Tw_dot h, dot_fin hB]
  --> ⊢ Tendsto (fun n => ∑ i ∈ B, q i * (Tw ^ n) (fun x => ∑ i ∈ B, q i * (Tw ^ n) C (i - x)) i) atTop (𝓝 0)
  have (C : Site → ℝ) (n : ℕ) : (Tw ^ n) (fun x => ∑ y ∈ B, q y * C (y - x)) = ∑ y ∈ B, q y • fun x => (Tw ^ n) C (y - x) := by
    simp only [← Tw_comp (lap_neg · _), ← map_smul, ← map_sum]; congr 1; ext; /-> x✝ : Site  ⊢ ∑ y ∈ B, q y * C (y - x✝) = (∑ x ∈ B, q x • fun x_1 => C (x - x_1)) x✝ -/ simp
  simp only [fun n : ℕ => this ((Tw ^ n) C)]
  --> ⊢ Tendsto (fun n => ∑ x ∈ B, q x * (∑ y ∈ B, q y • fun x => (Tw ^ n) ((Tw ^ n) C) (y - x)) x) atTop (𝓝 0)
  simpa [pow_add] using tendsto_finset_sum B fun x _ => (tendsto_finset_sum B fun y _ =>
    ((l.walk (y - x)).comp (tendsto_id.atTop_add_atTop tendsto_id)).const_mul (q y)).const_mul (q x)

def cspin (a : Bool) (t : ℝ) : ℝ := spin t a - if a then value else 0
@[fun_prop] lemma cont_cspin (a) : Continuous (cspin a) := by unfold cspin; /-> ⊢ Continuous fun t => spin (↑t) a - if a = true then value else 0 -/ fun_prop

theorem gd_gen (q U : Bool → Site → ℝ) (hq : ∀ a, Fs (q a)) (hU : ∀ a, C0 (U a)) (e : ∀ a x, lap (U a) x = -q a x) :
    ∫ θ, exp (∑ a, dot (q a) fun x => cspin a (θ x)) ∂μr ≤ exp ((∑ a, dot (q a) (U a)) / 6) := by
  let h (n : ℕ) (a) := U a - (Tw ^ n) (U a)
  have st (n a) : (Tw ^ (n + 1)) (U a) = (Tw ^ n) (U a) - (12⁻¹ : ℝ) • (Tw ^ n) (q a) := by
    rw [← map_smul, ← map_sub, pow_succ]; refine congrArg (Tw ^ n) ?_; ext; simp [Tw_apply, e]; /-> x✝ : Site  ⊢ U a x✝ + -q a x✝ / 12 = U a x✝ - 12⁻¹ * q a x✝ -/ ring
  have fs (n a) : Fs (h n a) := by
    induction n with
    --> ⊢ Fs (h 0 a)
    | zero => simpa [h] using! Fs.zero
    --> ih : Fs (h n a)  ⊢ Fs (h (n + 1) a)
    | succ n ih => convert ih.add (((hq a).walk n).div (v := fun _ => 12)); simp [h, st]; /-> x✝ : Site  ⊢ U a x✝ - ((Tw ^ n) (U a) x✝ - 12⁻¹ * (Tw ^ n) (q a) x✝) = U a x✝ - (Tw ^ n) (U a) x✝ + (Tw ^ n) (q a) x✝ / 12 -/ ring
  have key (n a X) : dot (gr (h n a)) (gr X) = dot (q a) X - dot ((Tw ^ n) (q a)) X := by
    rw [gr_dot (fs n a), dv_gr, dot_neg, ← lap_dot (fs n a)]
    --> ⊢ -dot (lap (h n a)) X = dot (q a) X - dot ((Tw ^ n) (q a)) X
    refine ((fs n a).lap.hdot X).neg.eq (((hq a).hdot X).sub (((hq a).walk n).hdot X)) fun x => ?_
    --> x : Site  ⊢ -(lap (h n a) x * X x) = q a x * X x - (Tw ^ n) (q a) x * X x
    have p := congrFun (st n a) x; have r := e a x
    --> p : (Tw ^ (n + 1)) (U a) x = ((Tw ^ n) (U a) - 12⁻¹ • (Tw ^ n) (q a)) x;  r : lap (U a) x = -q a x
    simp [Tw_succ, lap, h, Fin.sum_univ_three] at p r ⊢; linear_combination (12 * p - r) * X x
  let Y (θ : Θ) := exp (∑ a, dot (q a) fun x => cspin a (θ x))
  let Z (n : ℕ) (a) (θ : Θ) := dot ((Tw ^ n) (q a)) fun x => cspin a (θ x)
  have cZ (n a) : Continuous (Z n a) := cont_dot ((hq a).walk n) (by fun_prop)
  have cY : Continuous Y := by fun_prop
  have b (n) : ∫ θ, Y θ ∂μr ≤ exp ((∑ a, dot (gr (h n a)) (gr (h n a))) / 6) + ∑ a, ∫ θ, Y θ * Z n a θ ∂μr := by
    obtain ⟨B, hB⟩ : FS fun b a => gr (h n a) b / 3 := by
      choose B hB using fun a => (fs n a).gr.1
      --> B : Bool → Finset Bond;  hB : ∀ (a : Bool), ∀ i ∉ B a, gr (h n a) i = 0
      exact ⟨univ.biUnion B, by simp +contextual [funext_iff, hB]⟩
    have := FS.tilt ⟨B, hB⟩
    --> this : Continuous (tilt fun b a => gr (h n a) b / 3)
    grw [← mul_one (exp _), ← Φ_le_one ⟨B, hB⟩]
    --> ⊢ ∫ (θ : Θ), Y θ ∂μr ≤ (… * Φ fun b a => gr (h n a) b / 3) + ∑ a, ∫ (θ : Θ), Y θ * Z n a θ ∂μr
    have k (a) := lift_mp.ic fun θ => Y θ * Z n a θ
    --> k : ∀ (a : Bool), ∫ (x : Ω), (Y fun x_1 => Angle.toReal (x x_1)) * Z n a fun x_1 => Angle.toReal (x x_1) ∂μ = ∫ (y : Site → ℝ), Y y * Z n a y ∂μr
    have i (f : Θ → ℝ) (h : Continuous f) : Integrable (fun θ : Ω => f fun x => (θ x).toReal) μ := lift_mp.integrable_comp_of_integrable cint
    have i1 := i (fun θ => ∑ a, Y θ * Z n a θ) (by fun_prop)
    --> i1 : Integrable (fun θ => ∑ a, (Y fun x => Angle.toReal (θ x)) * Z n a fun x => Angle.toReal (θ x)) μ
    simp only [← lift_mp.ic Y, ← k, Φ, ← integral_const_mul]
    --> ⊢ ∫ (x : Ω), Y fun x_1 => Angle.toReal (x x_1) ∂μ ≤ ∫ (a : Ω), … * rexp (tilt (fun b a => gr (h n a) b / 3) a) ∂μ + ∑ x, ∫ (x_1 : Ω), (Y fun x => Angle.toReal (x_1 x)) * Z n x fun x => Angle.toReal (x_1 x) ∂μ
    rw [← integral_finset_sum _ fun a _ => i _ (cY.fun_mul (cZ n a)), ← integral_add cint i1]
    --> ⊢ … ≤ ∫ (a : Ω), … + ∑ a_1, (Y fun x => Angle.toReal (a x)) * Z n a_1 fun x => Angle.toReal (a x) ∂μ
    refine integral_mono (i Y cY) (.fun_add cint i1) fun θ => ?_
    --> θ : Ω
    --> ⊢ (Y fun x => Angle.toReal (θ x)) ≤ … * rexp (tilt (fun b a => gr (h n a) b / 3) θ) + ∑ a, (Y fun x => Angle.toReal (θ x)) * Z n a fun x => Angle.toReal (θ x)
    dsimp only
    have (a : _) := hdot (gr (h n a)) (gr (h n a))
    --> this : ∀ (a : Bool), HasSum (fun i => gr (h n a) i * gr (h n a) i) (dot (gr (h n a)) (gr (h n a)))
    have : tilt (fun b a => gr (h n a) b / 3) θ =
        ∑ a, (dot (gr (h n a)) (gr fun x => cspin a (θ x).toReal) - dot (gr (h n a)) (gr (h n a)) / 6) :=
      ((hasSum_sum fun a _ => (fs n a).gr.mul.sum.hasSum.sub ((this a).div_const 6)).congr_fun fun b =>
        sum_congr rfl fun a _ => by simp [gr, cspin]; ring).tsum_eq
    rw [this, ← exp_add, sum_sub_distrib, sum_div, add_sub_cancel, ← mul_sum]
    --> ⊢ (Y fun x => Angle.toReal (θ x)) ≤ rexp (∑ x, dot (gr (h n x)) (gr fun x_1 => cspin x (Angle.toReal (θ x_1)))) + (Y fun x => Angle.toReal (θ x)) * ∑ i, Z n i fun x => Angle.toReal (θ x)
    simp only [key, sum_sub_distrib]; rw [sub_eq_add_neg, exp_add]
    --> ⊢ (Y fun x => Angle.toReal (θ x)) ≤ rexp (∑ x, dot (q x) …) * rexp (-∑ x, dot ((Tw ^ n) (q x)) fun x_1 => cspin x (Angle.toReal (θ x_1))) + …
    grw [← add_one_le_exp (-_)]; simp only [Y, Z]; /-> ⊢ … ≤ rexp (∑ x, dot (q x) …) * ((-∑ x, dot ((Tw ^ n) (q x)) fun x_1 => cspin x (Angle.toReal (θ x_1))) + 1) + rexp (∑ x, dot (q x) fun x_1 => cspin x (Angle.toReal (θ x_1))) * ∑ x, dot ((Tw ^ n) (q x)) fun x_1 => cspin x (Angle.toReal (θ x_1)) -/ linarith
  have l1 (a) : Tendsto (fun n => dot (gr (h n a)) (gr (h n a))) atTop (𝓝 (dot (q a) (U a))) := by
    obtain ⟨B, hB⟩ := hq a
    --> B : Finset Site;  hB : ∀ i ∉ B, q a i = 0
    simp only [key, Tw_dot (hq a), dot_fin hB]
    --> ⊢ Tendsto (fun n => ∑ i ∈ B, q a i * h n a i - ∑ i ∈ B, q a i * (Tw ^ n) (h n a) i) atTop (𝓝 (∑ i ∈ B, q a i * U a i))
    simpa [h, pow_add] using (tendsto_finset_sum B fun x _ => (((hU a).walk x).const_sub (U a x)).const_mul (q a x)).sub
      (tendsto_finset_sum B fun x _ => (((hU a).walk x).sub (((hU a).walk x).comp (tendsto_id.atTop_add_atTop tendsto_id))).const_mul (q a x))
  have l2 (a) : Tendsto (fun n => ∫ θ, Y θ * Z n a θ ∂μr) atTop (𝓝 0) :=
    squeeze_zero_norm (fun n => abs_le_sqrt (ics μr Y (Z n a))) (by
      --> a : Bool  ⊢ Tendsto (fun n => √((∫ (x : Θ), Y x ^ 2 ∂μr) * ∫ (x : Θ), Z n a x ^ 2 ∂μr)) atTop (𝓝 0)
      simpa using ((var_lim _ (cont_cspin a) (by
        --> ⊢ ∫ (θ : Θ), cspin a (θ 0) ∂μr = 0
        cases a; exact iodd _ (by simp [cspin, spin]); simp [cspin, spin]; ilin; simp [value_r]) (hq a)).const_mul (∫ θ, Y θ ^ 2 ∂μr)).sqrt)
  simpa only [sum_const_zero, add_zero] using
    ge_of_tendsto' (((tendsto_finset_sum _ fun a _ => l1 a).div_const 6).rexp.add (tendsto_finset_sum _ fun a _ => l2 a)) b

/-- The spins are sub-Gaussian. -/
theorem gd {ι : Type} (s : Finset ι) (x : ι → Site) (p q : ι → ℝ) :
    ∫ θ, exp (∑ i ∈ s, (p i * (cos (θ (x i)) - value) + q i * sin (θ (x i)))) ∂μr ≤
      exp ((∑ i ∈ s, ∑ j ∈ s, (p i * p j + q i * q j) * GG (x i - x j)) / 6) := by
  have k (p : ι → ℝ) (X) : dot (fun y => ∑ i ∈ s, p i * δ (x i) y) X = ∑ i ∈ s, p i * X (x i) := by
    simp only [dot, sum_mul, mul_assoc]
    --> ⊢ ∑' (i : Site), ∑ x_1 ∈ s, p x_1 * (δ (x x_1) i * X i) = ∑ i ∈ s, p i * X (x i)
    simpa using (hasSum_sum fun i _ => ((Fs.δ (x i)).hdot X).mul_left (p i)).tsum_eq
  have := gd_gen (fun a y => ∑ i ∈ s, (if a then p i else q i) * δ (x i) y) (fun a y => ∑ i ∈ s, (if a then p i else q i) * GG (y - x i))
    (fun _ => .fsum _ fun _ => (Fs.δ _).mul') (fun a => by
      --> a : Bool  ⊢ C0 fun y => ∑ i ∈ s, (if a = true then p i else q i) * GG (y - x i)
      simpa only [mul_zero, sum_const_zero] using tendsto_finset_sum s fun i _ => (G_lim.sh (x i)).const_mul _) fun a y => by
      --> a : Bool;  y : Site
      --> ⊢ lap (fun y => ∑ i ∈ s, (if a = true then p i else q i) * GG (y - x i)) y = -∑ i ∈ s, (if a = true then p i else q i) * δ (x i) y
      rw [← sum_neg_distrib]; simp only [← mul_neg, ← lap_Gy, lap, Fin.sum_univ_three, mul_sum, ← sum_add_distrib, ← sum_sub_distrib]
      congr! 1; /-> x✝ : ι;  a✝ : x✝ ∈ s  ⊢ (long) -/ ring
  --> this : ∫ (θ : Θ), rexp (∑ a, dot (fun y => ∑ i ∈ s, (if a = true then p i else q i) * δ (x i) y) fun x => cspin a (θ x)) ∂μr ≤ rexp ((∑ a, dot (fun y => ∑ i ∈ s, (if a = true then p i else q i) * δ (x i) y) fun y => ∑ i ∈ s, (if a = true then p i else q i) * GG (y - x i)) / 6)
  simp only [k, Fintype.sum_bool, mul_sum, ← sum_add_distrib] at this
  --> this : ∫ (θ : Θ), rexp (∑ x_1 ∈ s, ((if True then p x_1 else q x_1) * cspin true (θ (x x_1)) + (if false = true then p x_1 else q x_1) * cspin false (θ (x x_1)))) ∂μr ≤ rexp ((∑ x_1 ∈ s, ∑ x_2 ∈ s, ((if True then p x_1 else q x_1) * ((if True then p x_2 else q x_2) * GG (x x_1 - x x_2)) + (if false = true then p x_1 else q x_1) * ((if false = true then p x_2 else q x_2) * GG (x x_1 - x x_2)))) / 6)
  simpa [cspin, spin, add_mul, mul_assoc] using this

end XY
end
end

section -- X.GNum


open MeasureTheory Filter Topology Finset Real
open Problem (Site)
noncomputable section
namespace XY

open Numerics
lemma G_le (x) : |GG x| ≤ GG 0 := by
  have := dcs' g0 (gx x)
  --> this : |dot g0 (gx x)| ≤ √(dot g0 g0) * √(dot (gx x) (gx x))
  rwa [gx, dot_sh, mul_self_sqrt (dot_self _), G_zero] at this
lemma G3_zero : G3 0 0 0 = GG 0 := congrArg GG (by decide)
lemma site_vec (x : Site) : ![x 0, x 1, x 2] = x := by simp [site_ext]
lemma G_abs (x) : GG x = G3 (x 0).natAbs (x 1).natAbs (x 2).natAbs := by simp only [Int.natCast_natAbs, cubG.abs]; /-> ⊢ GG x = G3 (x 0) (x 1) (x 2) -/ rw [G3, site_vec]
lemma K_abs (x) : KK x = K3 (x 0).natAbs (x 1).natAbs (x 2).natAbs := by simp only [Int.natCast_natAbs, cubK.abs]; /-> ⊢ KK x = K3 (x 0) (x 1) (x 2) -/ rw [K3, site_vec]
lemma G_neg (x) : GG (-x) = GG x := by simp [G_abs]

lemma Gt_eq (s a b c : ℕ) (h : (s < 1 → b < 2) ∧ (s < 2 → c < 2)) :
    G3 a b c = Gt 0 s a b c + (G3 1 1 0 - Gu 0) * Gt 1 s a b c + (G3 1 1 1 - Gv 0) * Gt 2 s a b c := by
  rw [Gt.eq_def 0, Gt.eq_def 1, Gt.eq_def 2]
  split_ifs with h1 h2
  --> h1 : a < 2;  h2 : s = 0
  --> ⊢ G3 ↑a ↑b ↑c = Gb 0 (a + b + c) + (G3 1 1 0 - Gu 0) * Gb 1 (a + b + c) + (G3 1 1 1 - Gv 0) * Gb 2 (a + b + c)
  · have := h.1 (by omega); have := h.2 (by omega)
    --> this✝ : b < 2;  this : c < 2
    interval_cases a <;> interval_cases b <;> interval_cases c <;>
      simp [Gb, Gu, Gv, cubG.s1 1 0, cubG.s2 _ 1 0, G3_base.1, G3_base.2.1] <;> ring
  --> h1 : a < 2;  h2 : ¬s = 0
  --> ⊢ G3 ↑a ↑b ↑c = Gt 0 (s - 1) b c a + (G3 1 1 0 - Gu 0) * Gt 1 (s - 1) b c a + (G3 1 1 1 - Gv 0) * Gt 2 (s - 1) b c a
  · rw [← Gt_eq (s - 1) b c a (by omega), cubG.s1, cubG.s2]
  --> h1 : ¬a < 2  ⊢ (long)
  · have p (b : ℕ) : (pr b : ℤ) = b - 1 ∨ (pr b : ℤ) = -(b - 1) := by unfold pr; /-> ⊢ ↑(if b = 0 then 1 else b - 1) = ↑b - 1 ∨ ↑(if b = 0 then 1 else b - 1) = -(↑b - 1) -/ grind
    have p1 := Gt_eq s (a - 1) (pr b) c (by have := p b; /-> this : ↑(pr b) = ↑b - 1 ∨ ↑(pr b) = -(↑b - 1)  ⊢ (s < 1 → pr b < 2) ∧ (s < 2 → c < 2) -/ omega)
    --> p1 : G3 ↑(a - 1) ↑(pr b) ↑c = Gt 0 s (a - 1) (pr b) c + (G3 1 1 0 - Gu 0) * Gt 1 s (a - 1) (pr b) c + (G3 1 1 1 - Gv 0) * Gt 2 s (a - 1) (pr b) c
    --> ⊢ (long)
    have p2 := Gt_eq s (a - 1) b (pr c) (by have := p c; /-> this : ↑(pr c) = ↑c - 1 ∨ ↑(pr c) = -(↑c - 1)  ⊢ (s < 1 → b < 2) ∧ (s < 2 → pr c < 2) -/ omega)
    --> p2 : G3 ↑(a - 1) ↑b ↑(pr c) = Gt 0 s (a - 1) b (pr c) + (G3 1 1 0 - Gu 0) * Gt 1 s (a - 1) b (pr c) + (G3 1 1 1 - Gv 0) * Gt 2 s (a - 1) b (pr c)
    --> ⊢ (long)
    linear_combination (norm := skip) Gt_eq s (a - 2) b c h + ((a - 1 : ℕ) / (a - 1 + b + c : ℕ) : ℝ) *
      (6 * Gt_eq s (a - 1) b c h - 2 * (Gt_eq s (a - 2) b c h + p1 + p2)) + G3_rec (a - 1) b c (by omega) / (a - 1 + b + c : ℕ)
    have : ((a - 1 + b + c : ℕ) : ℝ) ≠ 0 := by norm_cast; /-> ⊢ ¬a - 1 + b + c = 0 -/ omega
    rcases p b with e | e <;> rcases p c with f | f <;> simp only [e, f, cubG.n2, cubG.n3] <;>
      push_cast [show 2 ≤ a by omega, show 1 ≤ a by omega, sub_add_cancel, sub_sub] at this ⊢ <;> field
termination_by (s, a)

lemma G_pin (N : NG) : |G3 1 1 0 - Gu 0| ≤ 1e-42 ∧ |G3 1 1 1 - Gv 0| ≤ 1e-42 := by
  obtain ⟨a, b, c⟩ := N.1
  --> a : |Gp 0 0| < 0.5;  b : |Gp 0 1| < 0.5
  --> c : |Gp 1 0| + |Gp 1 1| + |Gp 2 0| + |Gp 2 1| < 1e-42 * |Gp 1 0 * Gp 2 1 - Gp 2 0 * Gp 1 1|
  have h (b) (h : b < 2) := (Gt_eq 0 59 b 0 (by omega)).subst (motive := (|·| ≤ GG 0)) (G_le _)
  --> h : ∀ b < 2, |Gt 0 0 59 b 0 + (G3 1 1 0 - Gu 0) * Gt 1 0 59 b 0 + (G3 1 1 1 - Gv 0) * Gt 2 0 59 b 0| ≤ GG 0
  have h0 := h 0 (by simp); have h1 := h 1 (by simp)
  --> h0 : |Gt 0 0 59 0 0 + (G3 1 1 0 - Gu 0) * Gt 1 0 59 0 0 + (G3 1 1 1 - Gv 0) * Gt 2 0 59 0 0| ≤ GG 0
  --> h1 : |Gt 0 0 59 1 0 + (G3 1 1 0 - Gu 0) * Gt 1 0 59 1 0 + (G3 1 1 1 - Gv 0) * Gt 2 0 59 1 0| ≤ GG 0
  have e : GG 0 ≤ 0.3 + 3 * (G3 1 1 0 - Gu 0) + 2 * (G3 1 1 1 - Gv 0) := by simp [← G3_zero, G3_base.1, Gu, Gv]; linarith
  simp only [← Gp.eq_def] at h0 h1; clear h
  --> h0 : |Gp 0 0 + (G3 1 1 0 - Gu 0) * Gp 1 0 + (G3 1 1 1 - Gv 0) * Gp 2 0| ≤ GG 0
  --> h1 : |Gp 0 1 + (G3 1 1 0 - Gu 0) * Gp 1 1 + (G3 1 1 1 - Gv 0) * Gp 2 1| ≤ GG 0
  generalize G3 1 1 0 - Gu 0 = u, G3 1 1 1 - Gv 0 = v, Gp 1 0 = A, Gp 2 0 = B, Gp 1 1 = C, Gp 2 1 = D at *
  --> u v A B C D : ℝ;  c : |A| + |C| + |B| + |D| < 1e-42 * |A * D - B * C|;  e : GG 0 ≤ 0.3 + 3 * u + 2 * v
  --> h0 : |Gp 0 0 + u * A + v * B| ≤ GG 0;  h1 : |Gp 0 1 + u * C + v * D| ≤ GG 0
  --> ⊢ |u| ≤ 1e-42 ∧ |v| ≤ 1e-42
  have p : |u * A + v * B| ≤ GG 0 + 0.5 := by clear * - a h0; grind
  have q : |u * C + v * D| ≤ GG 0 + 0.5 := by clear * - b h1; grind
  have z := (abs_nonneg _).trans p
  --> z : 0 ≤ GG 0 + 0.5
  have k (w X Y : ℝ) (h : w * (A * D - B * C) = X * (u * A + v * B) + Y * (u * C + v * D)) (k : |X| + |Y| ≤ |A| + |C| + |B| + |D|) :
      |w| ≤ 1e-42 * (GG 0 + 0.5) := by
    refine le_of_mul_le_mul_right ?_ (pos_of_mul_pos_right (c.trans_le' (by positivity)) (by norm_num))
    --> ⊢ |w| * |A * D - B * C| ≤ 1e-42 * (GG 0 + 0.5) * |A * D - B * C|
    grw [← abs_mul, h, abs_add_le, abs_mul, abs_mul, p, q, ← add_mul, k, c.le]; /-> ⊢ 1e-42 * |A * D - B * C| * (GG 0 + 0.5) ≤ 1e-42 * (GG 0 + 0.5) * |A * D - B * C| -/ linarith
  have hu := k u D (-B) (by ring) (by rw [abs_neg]; /-> ⊢ |D| + |B| ≤ |A| + |C| + |B| + |D| -/ linarith [abs_nonneg A, abs_nonneg C])
  --> hu : |u| ≤ 1e-42 * (GG 0 + 0.5)
  have hv := k v (-C) A (by ring) (by rw [abs_neg]; /-> ⊢ |C| + |A| ≤ |A| + |C| + |B| + |D| -/ linarith [abs_nonneg B, abs_nonneg D])
  --> hv : |v| ≤ 1e-42 * (GG 0 + 0.5)
  constructor <;> linarith [le_abs_self u, le_abs_self v]

theorem G0_val (N : NG) : |GG 0 - 0.25273100985866| ≤ 1e-14 := by
  have := G_pin N
  --> this : |G3 1 1 0 - Gu 0| ≤ 1e-42 ∧ |G3 1 1 1 - Gv 0| ≤ 1e-42
  simp only [abs_le, ← G3_zero, G3_base.1, Gu, Gv, if_true] at *; constructor <;> linarith

theorem Ga_near (N : NG) {a b c : ℕ} (ha : a < 33) (hb : b < 33) (hc : c < 33) : |G3 a b c - Ga a b c| ≤ 1e-8 := by
  grw [Gt_eq 2 a b c (by simp), Ga, add_assoc, add_sub_cancel_left, abs_add_le, abs_mul, abs_mul, (G_pin N).1, (G_pin N).2]
  --> ⊢ 1e-42 * |Gt 1 2 a b c| + 1e-42 * |Gt 2 2 a b c| ≤ 1e-8
  linarith [(N.2.1 a (by omega) b (by omega) c (by omega)).1]

theorem Ga_fine (N : NG) {a b c : ℕ} (ha : a < 13) (hb : b < 13) (hc : c < 13) : |G3 a b c - Ga a b c| ≤ 1e-12 := …  -- left out, as it's much like another proof

theorem Kt_near (N : NG) (s : ℕ) {a b c : ℕ} (ha : a < 13) (hb : b < 13) (hc : c < 13) (h : (s < 1 → b < 2) ∧ (s < 2 → c < 2)) :
    |K3 a b c - Kt s a b c| ≤ 6e-12 * (a + b + c) := by
  rw [Kt]
  --> ⊢ |K3 ↑a ↑b ↑c - if a < 2 then if s = 0 then if a + b + c = 0 then 0 else if a + b + c = 1 then -Ga 0 0 0 / 6 else -Ga 0 0 0 / 4 - ↑(a * b * c) * Ga 1 1 1 / 3 else Kt (s - 1) b c a else Kt s (a - 2) b c - ↑(a - 1) * Ga (a - 1) b c| ≤ 6e-12 * (↑a + ↑b + ↑c)
  by_cases h1 : a < 2
  --> h1 : a < 2
  · by_cases h2 : s = 0
    --> h2 : s = 0
    · have := h.1 (by omega); have := h.2 (by omega)
      --> this✝ : b < 2;  this : c < 2
      have k (a) (h : a < 13) := abs_le.1 (Ga_fine N (a := a) (b := a) (c := a) (by omega) (by omega) (by omega))
      --> k : ∀ a < 13, -1e-12 ≤ G3 ↑a ↑a ↑a - Ga a a a ∧ G3 ↑a ↑a ↑a - Ga a a a ≤ 1e-12
      have p := k 0 (by simp); have q := k 1 (by simp); push_cast at p q
      --> p : -1e-12 ≤ G3 0 0 0 - Ga 0 0 0 ∧ G3 0 0 0 - Ga 0 0 0 ≤ 1e-12
      --> q : -1e-12 ≤ G3 1 1 1 - Ga 1 1 1 ∧ G3 1 1 1 - Ga 1 1 1 ≤ 1e-12
      interval_cases a <;> interval_cases b <;> interval_cases c <;>
        simp [h2, cubK.s1 1 0, cubK.s2 _ 1 0, G3_base.2.2] <;> rw [abs_le] <;> constructor <;> linarith
    --> h2 : ¬s = 0
    · grw [if_pos h1, if_neg h2, cubK.s1, cubK.s2, Kt_near N (s - 1) hb hc ha (by omega)]; /-> ⊢ 6e-12 * (↑b + ↑c + ↑a) ≤ 6e-12 * (↑a + ↑b + ↑c) -/ linarith
  --> h1 : ¬a < 2
  · have p := Kt_near N s (a := a - 2) (by omega) hb hc h
    --> p : |K3 ↑(a - 2) ↑b ↑c - Kt s (a - 2) b c| ≤ 6e-12 * (↑(a - 2) + ↑b + ↑c)
    have q := Ga_fine N (a := a - 1) (by omega) (b := b) (c := c) (by omega) (by omega)
    --> q : |G3 ↑(a - 1) ↑b ↑c - Ga (a - 1) b c| ≤ 1e-12
    have r := K3_rec (a - 1) b c
    --> r : K3 (↑a - 1 + 1) ↑b ↑c = K3 (↑a - 1 - 1) ↑b ↑c - ↑(↑a - 1) * G3 (↑a - 1) ↑b ↑c
    have : (2 : ℝ) ≤ a ∧ (a : ℝ) ≤ 13 := by norm_cast; /-> ⊢ 2 ≤ a ∧ a ≤ 13 -/ omega
    push_cast [h1, show 2 ≤ a by omega, show 1 ≤ a by omega, sub_add_cancel, sub_sub, abs_le] at p q r ⊢
    --> p : -(6e-12 * (↑a - 2 + ↑b + ↑c)) ≤ K3 (↑a - 2) ↑b ↑c - Kt s (a - 2) b c ∧ K3 (↑a - 2) ↑b ↑c - Kt s (a - 2) b c ≤ 6e-12 * (↑a - 2 + ↑b + ↑c)
    --> q : -1e-12 ≤ G3 (↑a - 1) ↑b ↑c - Ga (a - 1) b c ∧ G3 (↑a - 1) ↑b ↑c - Ga (a - 1) b c ≤ 1e-12
    --> r : K3 ↑a ↑b ↑c = K3 (↑a - 2) ↑b ↑c - (↑a - 1) * G3 (↑a - 1) ↑b ↑c
    --> ⊢ -(6e-12 * (↑a + ↑b + ↑c)) ≤ K3 ↑a ↑b ↑c - (Kt s (a - 2) b c - (↑a - 1) * Ga (a - 1) b c) ∧ K3 ↑a ↑b ↑c - (Kt s (a - 2) b c - (↑a - 1) * Ga (a - 1) b c) ≤ 6e-12 * (↑a + ↑b + ↑c)
    constructor <;> nlinarith
termination_by (s, a)

lemma dist_eq_abs (a b : ℕ) : ((a : ℤ) - b).natAbs = Numerics.dist a b := by unfold Numerics.dist; /-> ⊢ (↑a - ↑b).natAbs = a - b + (b - a) -/ omega

end XY
end
end

section -- X.Net


open MeasureTheory Filter Topology Finset Real
open Problem (Site)
noncomputable section
namespace XY

open Function (update)
variable {Λ : Set Site} {u v c x y : Bond → ℝ}

/-- A translation composed with a permutation of the axes. -/
structure Aut where
  z : Site
  p : Equiv.Perm (Fin 3)
namespace Aut
variable (a : Aut)
def s : Site ≃ Site := (prm a.p).trans (.addRight a.z)
def t : Bond ≃ Bond := .prodCongr a.s a.p.symm
@[simp] lemma t_fst (b) : (a.t b).1 = a.s b.1 := rfl
@[simp] lemma t_hd (b) : hd (a.t b) = a.s (hd b) := by ext; simp [hd_apply, t, s, prm, a.p.eq_symm_apply]; /-> x✝ : Fin 3  ⊢ (b.1 (a.p x✝) + a.z x✝ + if a.p x✝ = b.2 then 1 else 0) = (b.1 (a.p x✝) + if a.p x✝ = b.2 then 1 else 0) + a.z x✝ -/ ring
lemma sym : IsSym a.s := ⟨a.t, by simp⟩
lemma dv_t (z) : dv (fun b => u (a.t b)) z = dv u (a.s z) := by
  simp only [← dot_dv]; symm; rw [dot, ← a.t.tsum_eq]; /-> ⊢ ∑' (c : Bond), gr (δ (a.s z)) (a.t c) * u (a.t c) = dot (gr (δ z)) fun b => u (a.t b) -/ simp [gr, δ, dot]
lemma dot_t : dot (fun b => u (a.t b)) (fun b => v (a.t b)) = dot u v := a.t.tsum_eq fun b => u b * v b
lemma P [Ell c] (hx : L2 x) : PΛ (a.s ⁻¹' Λ) (fun b => c (a.t b)) (fun b => x (a.t b)) = fun b => PΛ Λ c x (a.t b) :=
  have : Ell fun b => c (a.t b) := ⟨fun _ => Ell.lo (c := c) _, fun _ => Ell.hi (c := c) _⟩
  P_unique ⟨(P_l2 ..).inj _ a.t.injective, fun w hw h => by
    --> ⊢ dot (fun b => PΛ Λ c x (a.t b)) w = 0
    simpa using a.dot_t.trans <| (P_grd Λ c x).2 _ (hw.inj _ a.t.symm.injective) <|
      a.s.surjective.forall.2 fun y hy => by simpa [← dv_t] using h y hy⟩
    (fun y hy => by rw [a.dv_t (u := x), ← P_dv (Λ := Λ) (c := c) hx (a.s y) hy, ← dv_t]) (hx.inj _ a.t.injective)
lemma Pδ [Ell c] (b e) : PΛ (a.s ⁻¹' Λ) (fun b => c (a.t b)) (δ b) e = PΛ Λ c (δ (a.t b)) (a.t e) := by
  simpa [δ] using! congrFun (a.P (Λ := Λ) (c := c) (.δ (a.t b))) e
def tr (z : Site) : Aut := ⟨z, .refl _⟩
@[simp] lemma tr_s (z y) : (tr z).s y = y + z := rfl
@[simp] lemma tr_t (z b) : (tr z).t b = (b.1 + z, b.2) := rfl
def onto (b : Bond) : Aut := ⟨b.1, .swap 0 b.2⟩
@[simp] lemma onto_t (b) : (onto b).t 0 = b := by ext <;> simp [onto, t, s, prm]
end Aut

lemma gx_t (z y) : (fun b => gx (y + z) ((Aut.tr z).t b)) = gx y := by ext; /-> x✝ : Bond  ⊢ gx (y + z) ((Aut.tr z).t x✝) = gx y x✝ -/ simp [gx, sh, add_assoc]
lemma P_one (h : Grd Λ u) : PΛ Λ (fun _ => 1) u = u := P_unique h (by simp) h.1
lemma gx_grd (z) : Grd .univ (gx z) := by rw [gx, ← P_one g0_grd, ← P_sh _]; /-> ⊢ Grd Set.univ (PΛ ((fun x => x + -z) ⁻¹' Set.univ) (sh (-z) fun x => 1) (sh (-z) g0)) -/ exact P_grd ..
lemma gx_norm (z) : dot (gx z) (gx z) = GG 0 := (dot_sh _).trans G_zero
lemma gx_apply (z b) : gx z b = GG (hd b - z) - GG (b.1 - z) := by simp only [gx, sh, ← gr_G, gr, hd]; /-> ⊢ GG (b.1 + -z + ee b.2) - GG (b.1 + -z) = GG (b.1 + ee b.2 - z) - GG (b.1 - z) -/ ring_nf
def dip (b e : Bond) : ℝ := gx (hd b) e - gx b.1 e
lemma dip_grd (b) : Grd .univ (dip b) := (gx_grd _).sub (gx_grd _)
lemma dv_dip (b z) : dv (dip b) z = dv (δ b) z := (dv_sub z).trans (by simp [dv_gx, dv_δ])
lemma dip_norm (b) : dot (dip b) (dip b) = 1 / 3 := by
  have (i : _) : GG (ee i) = GG 0 - 1 / 6 := by
    rw [← G3_zero, ← G3_base.2.1, G_abs]; /-> ⊢ G3 ↑(ee i 0).natAbs ↑(ee i 1).natAbs ↑(ee i 2).natAbs = G3 1 0 0 -/ fin_cases i <;> simp [cubG.s1 1 0, cubG.s2 _ 1 0]
  rw [(dip_grd b).eq _ _ (fun z _ => dv_dip b z) (dip_grd b).1]
  --> ⊢ dot (dip b) (δ b) = 1 / 3
  simp [dip, gx_apply, hd, G_neg, this]; /-> ⊢ 6⁻¹ + 6⁻¹ = 3⁻¹ -/ ring

variable [Ell c]
lemma P_sum {κ : Type} (s : Finset κ) (a : κ → ℝ) {x : κ → Bond → ℝ} (h : ∀ k, L2 (x k)) :
    PΛ Λ c (fun b => ∑ k ∈ s, a k * x k b) = fun b => ∑ k ∈ s, a k * PΛ Λ c (x k) b := by
  ext b; rw [P_apply]; simp only [P_apply (h _)]; /-> b : Bond  ⊢ (dot (PΛ Λ c (δ b)) fun b => ∑ k ∈ s, a k * x k b) = ∑ x_1 ∈ s, a x_1 * dot (PΛ Λ c (δ b)) (x x_1) -/ dlin
variable (Λ c x)
lemma Q_nonneg (hx : L2 x := by fun_prop) : 0 ≤ QΛ Λ c x x :=
  (hQ Λ c x x).nonneg fun b => by nlinarith [Ell.pos c b, sq_nonneg (PΛ Λ c x b)]
lemma P_le_Q {a} (h : ∀ b, a ≤ c b) (hx : L2 x := by fun_prop) : a * dot (PΛ Λ c x) (PΛ Λ c x) ≤ QΛ Λ c x x :=
  ((hdot _ _).mul_left a).le (hQ Λ c x x) fun b => by nlinarith [h b, sq_nonneg (PΛ Λ c x b)]
lemma Q_le {a} (a0 : 0 < a) (h : ∀ b, a ≤ c b) (hu : L2 u) (e : ∀ z, dv u z = dv x z) (hx : L2 x := by fun_prop) :
    a * QΛ Λ c x x ≤ dot u u := by
  have := (((hdot (PΛ Λ c x) u).mul_left (2 * a)).sub ((hQ Λ c x x).mul_left a)).le (hdot u u)
    fun b => by linarith [sq_nonneg (u b - a * PΛ Λ c x b), mul_le_mul_of_nonneg_left (h b) (by positivity : 0 ≤ a * PΛ Λ c x b ^ 2)]
  --> this : 2 * a * dot (PΛ Λ c x) u - a * QΛ Λ c x x ≤ dot u u
  rw [(P_grd Λ c x).eq u x fun z _ => e z, dot_comm, ← QΛ] at this; /-> this : 2 * a * QΛ Λ c x x - a * QΛ Λ c x x ≤ dot u u -/ linarith
lemma le_Q {a} (h : ∀ b, c b ≤ a) (hu : Grd Λ u) (e : ∀ z, dv u z = dv x z) (hx : L2 x := by fun_prop) :
    dot u u ≤ a * QΛ Λ c x x := by
  have _ := hu.1
  --> x✝ : L2 u
  have := (((hu.weak c x).mul_left (2 * a)).sub ((hdot u u).mul_left a)).le ((hQ Λ c x x).mul_left (a ^ 2))
    fun b => by linarith [mul_nonneg (Ell.pos c b).le (sq_nonneg (u b - a * PΛ Λ c x b)), mul_le_mul_of_nonneg_left (h b) (sq_nonneg (u b))]
  --> this : 2 * a * dot x u - a * dot u u ≤ a ^ 2 * QΛ Λ c x x
  rw [dot_comm x, ← hu.eq u x fun z _ => e z] at this; /-> this : 2 * a * dot u u - a * dot u u ≤ a ^ 2 * QΛ Λ c x x -/ nlinarith [(Ell.pos c 0).trans_le (h 0)]
lemma Q_mono (hx : L2 x := by fun_prop) : QΛ Λ c x x ≤ QQ c x x := by
  have := (((((P_grd Λ c x).mono (Set.subset_univ _)).weak c x).mul_left 2).sub (hQ Λ c x x)).le (hQ .univ c x x)
    fun b => by linarith [mul_nonneg (Ell.pos c b).le (sq_nonneg (PP c x b - PΛ Λ c x b))]
  --> this : 2 * dot x (PΛ Λ c x) - QΛ Λ c x x ≤ QQ c x x
  rw [← QΛ] at this; /-> this : 2 * QΛ Λ c x x - QΛ Λ c x x ≤ QQ c x x -/ linarith
variable {Λ c x}

instance ellUp (b) : Ell (update c b 1) := by
  constructor <;> intro e <;> rw [Function.update_apply] <;> split_ifs <;> first | exact Ell.lo _ | exact Ell.hi _ | norm_num
variable (Λ c x y) in
lemma rank_one (b) (hx : L2 x := by fun_prop) (hy : L2 y := by fun_prop) :
    QΛ Λ c x y = QΛ Λ (update c b 1) x y - (c b - 1) * PΛ Λ (update c b 1) x b * PΛ Λ c y b := by
  have := (resolvent Λ c (update c b 1) x y).unique (hasSum_single b (by simp +contextual))
  --> this : QΛ Λ c x y - QΛ Λ (update c b 1) x y = (update c b 1 b - c b) * PΛ Λ (update c b 1) x b * PΛ Λ c y b
  rw [Function.update_self] at this; /-> this : QΛ Λ c x y - QΛ Λ (update c b 1) x y = (1 - c b) * PΛ Λ (update c b 1) x b * PΛ Λ c y b -/ linarith

lemma card_box (n) : (#(Problem.box n) : ℝ) = (2 * n + 1) ^ 3 := by
  simp [Problem.box]; norm_cast; congr 1; /-> ⊢ n + 1 + n = 2 * n + 1 -/ omega
lemma fol0 {a b : ℝ} (m k : ℕ) (h : ∀ n, #(Problem.box (n + k)) * a ≤ #(Problem.box (n + m)) * b) : a ≤ b := by
  have l (a : ℝ) (m : ℕ) := (((tendsto_const_div_atTop_nhds_zero_nat (m + 1 / 2 : ℝ)).const_add 1).pow 3).mul_const a
  --> l : ∀ (a : ℝ) (m : ℕ), Tendsto (fun x => (1 + (↑m + 1 / 2) / ↑x) ^ 3 * a) atTop (𝓝 ((1 + 0) ^ 3 * a))
  simpa using le_of_tendsto_of_tendsto (l a k) (l b m) <| (eventually_gt_atTop 0).mono fun n _ => by
    --> n : ℕ;  x✝ : 0 < n
    --> ⊢ (fun x => (1 + (↑k + 1 / 2) / ↑x) ^ 3 * a) n ≤ (fun x => (1 + (↑m + 1 / 2) / ↑x) ^ 3 * b) n
    specialize h n; push_cast [card_box] at h; field_simp; /-> h : (2 * (↑n + ↑k) + 1) ^ 3 * a ≤ (2 * (↑n + ↑m) + 1) ^ 3 * b  ⊢ (2 * ↑n + (↑k * 2 + 1)) ^ 3 * a ≤ (2 * ↑n + (2 * ↑m + 1)) ^ 3 * b -/ linarith

/-- Averages over large boxes. -/
lemma folner (a : Finset Site → Site → ℝ) {α β C D : ℝ} (h0 : ∀ Λ y, -C ≤ a Λ y)
    (h1 : ∀ Λ y, a (Λ.map (Aut.tr y).s.symm.toEmbedding) 0 = a Λ y) (h2 : ∀ᶠ Λ in atTop, α ≤ a Λ 0)
    (h3 : ∀ n, ∑ y ∈ Problem.box (n + 1), a (Problem.box (n + 1)) y ≤ #(Problem.box n) * (β - D) + #(Problem.box (n + 2)) * D) : α ≤ β := by
  obtain ⟨Λ, h⟩ := eventually_atTop.1 h2
  --> Λ : Finset Site;  h : ∀ (b : Finset Site), Λ ⊆ b → α ≤ a b 0
  obtain ⟨m, hm⟩ := (box_top.eventually_ge_atTop Λ).exists
  --> m : ℕ;  hm : Λ ⊆ Problem.box m
  have := fol0 (a := α + |C|) (b := |C| + (β - D + |β - D|) + D) (m + 2) 0
  --> this : (∀ (n : ℕ), ↑(#(Problem.box (n + 0))) * (α + |C|) ≤ ↑(#(Problem.box (n + (m + 2)))) * (|C| + (β - D + |β - D|) + D)) → α + |C| ≤ |C| + (β - D + |β - D|) + D
  suffices α + |C| + |β - D| ≤ |C| + (β - D + |β - D|) + D by linarith
  refine fol0 (m + 2) 0 fun n => ?_
  --> n : ℕ
  --> ⊢ ↑(#(Problem.box (n + 0))) * (α + |C| + |β - D|) ≤ ↑(#(Problem.box (n + (m + 2)))) * (|C| + (β - D + |β - D|) + D)
  have k := (card_nsmul_le_sum (Problem.box n) (a (Problem.box (n + m + 1)) · + |C|) (α + |C|) fun y hy => by
    --> y : Site;  hy : y ∈ Problem.box n  ⊢ α + |C| ≤ a (Problem.box (n + m + 1)) y + |C|
    rw [← h1]; gcongr; refine h _ (hm.trans fun z hz => ?_)
    --> z : Site;  hz : z ∈ Problem.box m
    --> ⊢ z ∈ Finset.map (Aut.tr y).s.symm.toEmbedding (Problem.box (n + m + 1))
    simp [-Finset.mem_map, mem_box] at hy hz ⊢; clear * - hy hz; grind).trans
    (sum_le_sum_of_subset_of_nonneg (box_mono (by omega : n ≤ n + m + 1)) fun y _ _ => by grw [← h0, ← le_abs_self]; /-> y : Site;  x✝¹ : y ∈ Problem.box (n + m + 1);  x✝ : y ∉ Problem.box n  ⊢ 0 ≤ -C + C -/ simp)
  --> k : #(Problem.box n) • (α + |C|) ≤ ∑ i ∈ Problem.box (n + m + 1), (a (Problem.box (n + m + 1)) i + |C|)
  grw [sum_add_distrib, h3, sum_const, nsmul_eq_mul, nsmul_eq_mul] at k
  --> k : ↑(#(Problem.box n)) * (α + |C|) ≤ ↑(#(Problem.box (n + m))) * (β - D) + ↑(#(Problem.box (n + m + 2))) * D + ↑(#(Problem.box (n + m + 1))) * |C|
  have c {i j} (h : i ≤ j) {t : ℝ} (ht : 0 ≤ t) : #(Problem.box i) * t ≤ #(Problem.box j) * t := by gcongr; /-> ⊢ Problem.box i ⊆ Problem.box j -/ exact box_mono h
  rw [add_zero, ← add_assoc n]
  --> ⊢ ↑(#(Problem.box n)) * (α + |C| + |β - D|) ≤ ↑(#(Problem.box (n + m + 2))) * (|C| + (β - D + |β - D|) + D)
  linarith [c (by omega : n + m + 1 ≤ n + m + 2) (abs_nonneg C), c (by omega : n ≤ n + m) (abs_nonneg (β - D)),
    c (by omega : n + m ≤ n + m + 2) (add_abs_nonneg (β - D))]

end XY
end
end

section -- X.Tail



open MeasureTheory Filter Topology Finset Real
open Problem (Site)
noncomputable section
namespace XY

open Numerics
open Function (update)
open scoped ENNReal

def cell (n i : ℕ) : Set ℝ := Set.Icc (i * (2 * π / n) - π) ((i + 1 : ℕ) * (2 * π / n) - π)
lemma mem_cell {n i t} : t ∈ cell n i ↔ |t - mid n i| ≤ π / n := by
  simp only [cell, mid, abs_le, Set.mem_Icc]; push_cast; ring_nf; /-> ⊢ ↑i * π * (↑n)⁻¹ * 2 - π ≤ t ∧ t ≤ ↑i * π * (↑n)⁻¹ * 2 - π + π * (↑n)⁻¹ * 2 ↔ -(π * (↑n)⁻¹) ≤ -(↑i * π * (↑n)⁻¹ * 2) + π - π * (↑n)⁻¹ + t ∧ -(↑i * π * (↑n)⁻¹ * 2) + π - π * (↑n)⁻¹ + t ≤ π * (↑n)⁻¹ -/ grind
lemma exists_cell (n : ℕ) {t} (h : t ∈ Set.Icc (-π) π) : ∃ i < n + 1, t ∈ cell (n + 1) i := by
  by_contra! k
  --> k : ∀ i < n + 1, t ∉ cell (n + 1) i  ⊢ False
  have (i : ℕ) : i < n + 1 → (i + 1 : ℕ) * (2 * π / (n + 1 : ℕ)) - π < t := by
    induction i with refine fun hi => lt_of_not_ge fun l => k _ hi ⟨?_, l⟩
    --> hi : 0 < n + 1;  l : t ≤ ↑(0 + 1) * (2 * π / ↑(n + 1)) - π  ⊢ ↑0 * (2 * π / ↑(n + 1)) - π ≤ t
    | zero => simpa using h.1
    --> ih : i < n + 1 → ↑(i + 1) * (2 * π / ↑(n + 1)) - π < t;  hi : i + 1 < n + 1
    --> l : t ≤ ↑(i + 1 + 1) * (2 * π / ↑(n + 1)) - π  ⊢ ↑(i + 1) * (2 * π / ↑(n + 1)) - π ≤ t
    | succ i ih => exact (ih (by omega)).le
  have := this n (by simp)
  --> this : ↑(n + 1) * (2 * π / ↑(n + 1)) - π < t
  rw [mul_div_cancel₀ _ (by positivity)] at this; /-> this : 2 * π - π < t -/ linarith [h.2]
def bump (i : ℕ) (a : ℝ) : ℝ → ℝ≥0∞ := (cell 512 i).indicator fun s => .ofReal (exp (a * (s - mid 512 i) - (a * (π / 512)) ^ 2 / 2))
lemma mbump (i a) : Measurable (bump i a) := .indicator (by fun_prop) measurableSet_Icc
lemma uni_cell (i a) : ∫⁻ s, bump i a s ∂uni ≤ .ofReal (1 / 512) := by
  have p := pi_pos; let f (s) := exp (a * s - (a * (π / 512)) ^ 2 / 2)
  --> p : 0 < π
  rw [bump, show cell 512 i = Set.Icc (mid 512 i - π / 512) (mid 512 i + π / 512) by ext; simp [mem_cell]; grind, lintegral_indicator measurableSet_Icc]
  --> ⊢ ∫⁻ (a_1 : ℝ) in Set.Icc (mid 512 i - π / 512) (mid 512 i + π / 512), ENNReal.ofReal (rexp (a * (a_1 - mid 512 i) - (a * (π / 512)) ^ 2 / 2)) ∂uni ≤ ENNReal.ofReal (1 / 512)
  grw [uni, Measure.restrict_smul, lintegral_smul_measure, Measure.restrict_le_self (μ := volume), ← ofReal_integral_eq_lintegral_ofReal (Continuous.integrableOn_Icc (by fun_prop))
    (.of_forall fun _ => exp_nonneg _), smul_eq_mul, ← ENNReal.ofReal_inv_of_pos two_pi_pos, ← ENNReal.ofReal_mul (by positivity), integral_Icc_eq_integral_Ioc,
    ← intervalIntegral.integral_of_le (by linarith), intervalIntegral.integral_comp_sub_right f]
  --> ⊢ ENNReal.ofReal ((2 * π)⁻¹ * ∫ (x : ℝ) in mid 512 i - π / 512 - mid 512 i..mid 512 i + π / 512 - mid 512 i, f x) ≤ ENNReal.ofReal (1 / 512)
  have c {f : ℝ → ℝ} {a b} (h : Continuous f := by fun_prop) := h.intervalIntegrable (μ := volume) a b
  --> c : ∀ {f : ℝ → ℝ} {a b : ℝ}, autoParam (Continuous f) uni_cell._auto_1_4 → IntervalIntegrable f volume a b
  have := intervalIntegral.integral_mono_on (f := fun s => f s + f (-s)) (g := fun _ => 2) (by linarith : -(π / 512) ≤ π / 512) c c fun s h => by
    --> s : ℝ;  h : s ∈ Set.Icc (-(π / 512)) (π / 512)  ⊢ f s + f (-s) ≤ 2
    have := cosh_le_exp_half_sq (a * s); grw [cosh_eq, mul_pow, sq_le_sq' h.1 h.2, ← mul_pow] at this
    --> this : (rexp (a * s) + rexp (-(a * s))) / 2 ≤ rexp ((a * (π / 512)) ^ 2 / 2)
    simp only [f, exp_sub, ← add_div, mul_neg, div_le_iff₀ (exp_pos _)]; /-> ⊢ rexp (a * s) + rexp (-(a * s)) ≤ 2 * rexp ((a * (π / 512)) ^ 2 / 2) -/ linarith
  --> this : ∫ (u : ℝ) in -(π / 512)..π / 512, f u + f (-u) ≤ ∫ (u : ℝ) in -(π / 512)..π / 512, 2
  rw [intervalIntegral.integral_add c c] at this; clear_value f; apply ENNReal.ofReal_le_ofReal; rw [inv_mul_le_iff₀ two_pi_pos]; simp at this ⊢; /-> this : (∫ (x : ℝ) in -(π / 512)..π / 512, f x) + ∫ (x : ℝ) in -(π / 512)..π / 512, f x ≤ (π / 512 + π / 512) * 2  ⊢ ∫ (x : ℝ) in -(π / 512)..π / 512, f x ≤ 2 * π * 512⁻¹ -/ linarith
lemma cos_tan (x y) {h} (k : |x - y| ≤ h) (p : h ≤ 0.025) : cos x ≤ cos y - sin y * (x - y) + 0.6 * h ^ 2 := by
  obtain ⟨x, rfl⟩ := add_left_surjective y x; simp only [add_sub_cancel_left, cos_add] at k ⊢
  --> k : |x| ≤ h  ⊢ cos y * cos x - sin y * sin x ≤ cos y - sin y * x + 0.6 * h ^ 2
  have a : |cos y * (cos x - 1)| ≤ x ^ 2 / 2 := by grw [abs_mul, abs_cos_le_one, abs_of_nonpos (by simp [cos_le_one]), ← one_sub_sq_div_two_le_cos]; /-> ⊢ 1 * -(1 - x ^ 2 / 2 - 1) ≤ x ^ 2 / 2 -/ linarith
  have b : |sin y * (x - sin x)| ≤ x ^ 2 / 10 := by grw [abs_mul, abs_sin_le_one, abs_sub_sin_le, pow_succ, sq_abs, k, p]; /-> ⊢ 1 * (x ^ 2 * 25e-3 / 6) ≤ x ^ 2 / 10 -/ linarith [sq_nonneg x]
  grw [← k, sq_abs]; /-> ⊢ cos y * cos x - sin y * sin x ≤ cos y - sin y * x + 0.6 * x ^ 2 -/ linarith [le_of_abs_le a, le_of_abs_le b]

lemma lin_near (a b : ℝ) {t u} (h : t ∈ cell 16384 u) : |a * cos t + b * sin t - (a * cu u + b * su u)| ≤ (|a| + |b|) * 0.000193 := by
  grw [add_sub_add_comm, ← mul_sub, ← mul_sub, abs_add_le, abs_mul, abs_mul, cu, su, abs_cos_sub_cos_le, abs_sin_sub_sin_le,
    ← add_mul, mem_cell.1 h, pi_lt_d2.le]
  --> ⊢ (|a| + |b|) * (3.15 / ↑16384) ≤ (|a| + |b|) * 193e-6
  gcongr; /-> ⊢ 3.15 / ↑16384 ≤ 193e-6 -/ norm_num

lemma trial_le (I J) (hM : |tM I J 1| ≤ 1 ∧ |tM I J 2| ≤ 1) {a b : ℝ} (c : ℝ) (h : |a| + |b| ≤ 36) :
    exp (a * tM I J 1 + b * tM I J 2 + c - tF I J - 0.007) ≤ ∫ t, exp (a * cos t + b * sin t + c) ∂uni := by
  have Z0 : 0 < tZ I J 0 := sum_pos (by simp [exp_pos]) (by simp)
  set m := (a - tH I J 1) * tM I J 1 + (b - tH I J 2) * tM I J 2
  calc _ = exp (m + c - 0.007) / 16384 * ((1 - m) * tZ I J 0 + (a - tH I J 1) * tZ I J 1 + (b - tH I J 2) * tZ I J 2) := by
        trans exp (m + c - 0.007 + log (tZ I J 0 / 16384))
        --> ⊢ rexp (a * tM I J 1 + b * tM I J 2 + c - tF I J - 7e-3) = rexp (m + c - 7e-3 + log (tZ I J 0 / 16384))
        · congr 1; simp only [m, tF]; /-> ⊢ a * tM I J 1 + b * tM I J 2 + c - (tH I J 1 * tM I J 1 + tH I J 2 * tM I J 2 - log (tZ I J 0 / 16384)) - 7e-3 = (a - tH I J 1) * tM I J 1 + (b - tH I J 2) * tM I J 2 + c - 7e-3 + log (tZ I J 0 / 16384) -/ ring
        --> ⊢ rexp (m + c - 7e-3 + log (tZ I J 0 / 16384)) = …
        · rw [exp_add, exp_log (div_pos ‹_› (by simp))]; generalize exp _ = e; simp only [m, tM]; /-> e : ℝ  ⊢ e * (tZ I J 0 / 16384) = e / 16384 * ((1 - ((a - tH I J 1) * (tZ I J 1 / tZ I J 0) + (b - tH I J 2) * (tZ I J 2 / tZ I J 0))) * tZ I J 0 + (a - tH I J 1) * tZ I J 1 + (b - tH I J 2) * tZ I J 2) -/ field
    _ ≤ ∑ u ∈ range 16384, exp (a * cu u + b * su u + c - 0.007) / 16384 := by
        clear_value m
        simp only [tZ, mul_sum, ← sum_add_distrib]; refine sum_le_sum fun u _ => ?_
        --> u : ℕ;  x✝ : u ∈ range 16384
        --> ⊢ rexp (m + c - 7e-3) / 16384 * ((1 - m) * (rexp (tH I J 1 * cu u + tH I J 2 * su u) * if True then 1 else if 0 = 1 then cu u else su u) + (a - tH I J 1) * (rexp (tH I J 1 * cu u + tH I J 2 * su u) * if 1 = 0 then 1 else if True then cu u else su u) + (b - tH I J 2) * (rexp (tH I J 1 * cu u + tH I J 2 * su u) * if 2 = 0 then 1 else if 2 = 1 then cu u else su u)) ≤ …
        rw [show a * cu u + b * su u + c - 0.007 = (a - tH I J 1) * cu u + (b - tH I J 2) * su u - m +
          (m + c - 0.007) + (tH I J 1 * cu u + tH I J 2 * su u) by ring, exp_add (_ + _), exp_add (_ - _)]
        --> ⊢ … ≤ rexp ((a - tH I J 1) * cu u + (b - tH I J 2) * su u - m) * rexp (m + c - 7e-3) * rexp (tH I J 1 * cu u + tH I J 2 * su u) / 16384
        grw [← add_one_le_exp (_ - m)]; simp; /-> ⊢ rexp (m + c - 7e-3) / 16384 * ((1 - m) * … + (a - tH I J 1) * (… * cu u) + (b - tH I J 2) * (… * su u)) ≤ (… - m + 1) * rexp (m + c - 7e-3) * … / 16384 -/ linarith
    _ ≤ _ := by
        have := intervalIntegral.sum_integral_adjacent_intervals (μ := volume) (n := 16384) (a := fun i => i * (2 * π / (16384 : ℕ)) - π)
          (f := fun t => exp (a * cos t + b * sin t + c)) fun _ _ => Continuous.intervalIntegrable (by fun_prop) ..
        --> this : ∑ k ∈ range 16384, ∫ (x : ℝ) in ↑k * (2 * π / ↑16384) - π..↑(k + 1) * (2 * π / ↑16384) - π, rexp (a * cos x + b * sin x + c) = ∫ (x : ℝ) in ↑0 * (2 * π / ↑16384) - π..↑16384 * (2 * π / ↑16384) - π, rexp (a * cos x + b * sin x + c)
        rw [mul_div_cancel₀ _ (by simp), Nat.cast_zero, zero_mul, zero_sub, show 2 * π - π = π by ring] at this
        --> this : … = ∫ (x : ℝ) in -π..π, rexp (a * cos x + b * sin x + c)
        rw [uni, integral_smul_measure, integral_Icc_eq_integral_Ioc, ← intervalIntegral.integral_of_le (by linarith [pi_pos]), ← this, smul_sum]
        --> ⊢ … ≤ ∑ x ∈ range 16384, (ENNReal.ofReal (2 * π))⁻¹.toReal • ∫ (x : ℝ) in ↑x * (2 * π / ↑16384) - π..↑(x + 1) * (2 * π / ↑16384) - π, rexp (a * cos x + b * sin x + c)
        refine sum_le_sum fun u _ => ?_
        --> u : ℕ;  x✝ : u ∈ range 16384
        --> ⊢ … ≤ (ENNReal.ofReal (2 * π))⁻¹.toReal • ∫ (x : ℝ) in ↑u * (2 * π / ↑16384) - π..↑(u + 1) * (2 * π / ↑16384) - π, rexp (a * cos x + b * sin x + c)
        grw [smul_eq_mul, ← intervalIntegral.integral_mono_on (f := fun _ => exp (a * cu u + b * su u + c - 0.007))
          (g := fun t => exp (a * cos t + b * sin t + c)) (a := u * (2 * π / (16384 : ℕ)) - π) (b := (u + 1 : ℕ) * (2 * π / (16384 : ℕ)) - π)
          (by gcongr; simp) (by simp) (Continuous.intervalIntegrable (by fun_prop) ..)
          fun t ht => exp_le_exp.2 (by linarith [abs_le.1 (lin_near a b ht)])]
        --> ⊢ … ≤ (ENNReal.ofReal (2 * π))⁻¹.toReal * ∫ (u_1 : ℝ) in ↑u * (2 * π / ↑16384) - π..↑(u + 1) * (2 * π / ↑16384) - π, rexp (a * cu u + b * su u + c - 7e-3)
        apply le_of_eq; simp [pi_pos.le]; generalize exp _ = e; /-> e : ℝ  ⊢ e / 16384 = π⁻¹ * 2⁻¹ * (((↑u + 1) * (2 * π / 16384) - ↑u * (2 * π / 16384)) * e) -/ field

def nbs (i : ℕ) : Site := ![nbx i - 1, nby i 1 - 1, nby i 3 - 1]
def maj (I J i : ℕ) (t : ℝ) : ℝ := ∑ k ∈ range (tK I J), exp (tS I J i k 0 + (tS I J i k 1 * cos t + tS I J i k 2 * sin t))
/-- All error terms carry this factor, which is removed at the very end. -/
def Λm : ℝ := exp (140 * |value - 0.9563|)
lemma one_le_Λm : 1 ≤ Λm := one_le_exp (by positivity)
lemma tK_comm (I J) : tK I J = tK J I := by simp [tK, max_comm]

variable (NG : NG) (NT : NT)
include NG NT
lemma gd_term {I J} (hI : I < 32) (hJ : J < 32) (k : ℕ → ℕ) (hk : ∀ i, k i ∈ range (tK I J)) :
    ∫ θ, exp (∑ i ∈ range 10, (tS I J i (k i) 0 + (tS I J i (k i) 1 * cos (θ (nbs i)) + tS I J i (k i) 2 * sin (θ (nbs i))))) ∂μr ≤
      Λm * exp (∑ i ∈ range 10, ∑ j ∈ range 10, tW I J i j (k i) (k j)) := by
  have b (i) : |tS I J i (k i) 1| ≤ 14 ∧ |tS I J i (k i) 2| ≤ 14 := by
    have h := mem_range.1 (hk i)
    --> h : k i < tK I J
    have a := (NT.2.1 I hI J hJ).2.2 _ h; have b := (NT.2.1 J hJ I hI).2.2 _ (tK_comm I J ▸ h)
    --> a : |tD I J (k i) 1| + |tD I J (k i) 2| ≤ 14;  b : |tD J I (k i) 1| + |tD J I (k i) 2| ≤ 14
    clear * - a b; unfold tS; /-> ⊢ |if i < 5 then tD I J (k i) 1 else tD J I (k i) 1| ≤ 14 ∧ |if i < 5 then tD I J (k i) 2 else tD J I (k i) 2| ≤ 14 -/ grind
  have := mul_le_mul_of_nonneg_right (gd (range 10) nbs (fun i => tS I J i (k i) 1) fun i => tS I J i (k i) 2)
    (exp_nonneg (∑ i ∈ range 10, (tS I J i (k i) 0 + tS I J i (k i) 1 * value)))
  --> this : (∫ (θ : Θ), rexp (∑ i ∈ range 10, (tS I J i (k i) 1 * (cos (θ (nbs i)) - value) + tS I J i (k i) 2 * sin (θ (nbs i)))) ∂μr) * rexp (∑ i ∈ range 10, (tS I J i (k i) 0 + tS I J i (k i) 1 * value)) ≤ rexp ((∑ i ∈ range 10, ∑ j ∈ range 10, (tS I J i (k i) 1 * tS I J j (k j) 1 + tS I J i (k i) 2 * tS I J j (k j) 2) * GG (nbs i - nbs j)) / 6) * rexp (∑ i ∈ range 10, (tS I J i (k i) 0 + tS I J i (k i) 1 * value))
  simp only [← integral_mul_const, ← exp_add, sum_div, ← sum_add_distrib] at this
  --> this : ∫ (a : Θ), rexp (∑ x ∈ range 10, (tS I J x (k x) 1 * (cos (a (nbs x)) - value) + tS I J x (k x) 2 * sin (a (nbs x)) + (tS I J x (k x) 0 + tS I J x (k x) 1 * value))) ∂μr ≤ rexp (∑ x ∈ range 10, (∑ i ∈ range 10, (tS I J x (k x) 1 * tS I J i (k i) 1 + tS I J x (k x) 2 * tS I J i (k i) 2) * GG (nbs x - nbs i) / 6 + (tS I J x (k x) 0 + tS I J x (k x) 1 * value)))
  refine (icongr fun θ => by congr! 2; ring).trans_le (this.trans ?_)
  --> ⊢ rexp (∑ x ∈ range 10, (∑ i ∈ range 10, (tS I J x (k x) 1 * tS I J i (k i) 1 + tS I J x (k x) 2 * tS I J i (k i) 2) * GG (nbs x - nbs i) / 6 + (tS I J x (k x) 0 + tS I J x (k x) 1 * value))) ≤ …
  rw [Λm, ← exp_add, exp_le_exp]
  --> ⊢ ∑ x ∈ range 10, … ≤ 140 * |value - 0.9563| + ∑ i ∈ range 10, …
  trans ∑ i ∈ range 10, (∑ j ∈ range 10, (tW I J i j (k i) (k j) - (tS I J i (k i) 0 + tS I J i (k i) 1 * 0.9563) / 10) +
    (tS I J i (k i) 0 + tS I J i (k i) 1 * 0.9563 + 14 * |value - 0.9563|))
  swap; simp only [sum_sub_distrib, sum_const, sum_add_distrib, card_range, nsmul_eq_mul, ← mul_sum, ← sum_div]; push_cast; /-> ⊢ ∑ x ∈ range 10, ∑ x_1 ∈ range 10, tW I J x x_1 (k x) (k x_1) - 10 * ((∑ x ∈ range 10, tS I J x (k x) 0 + ∑ x ∈ range 10, tS I J x (k x) 1 * 0.9563) / 10) + (∑ x ∈ range 10, tS I J x (k x) 0 + ∑ x ∈ range 10, tS I J x (k x) 1 * 0.9563 + 10 * (14 * |value - 0.9563|)) ≤ … -/ linarith
  --> ⊢ … ≤ ∑ i ∈ range 10, (∑ j ∈ range 10, (tW I J i j (k i) (k j) - (tS I J i (k i) 0 + tS I J i (k i) 1 * 0.9563) / 10) + (tS I J i (k i) 0 + tS I J i (k i) 1 * 0.9563 + 14 * |value - 0.9563|))
  refine sum_le_sum fun i _ => add_le_add (sum_le_sum fun j _ => ?_) (by grw [← (b i).1, ← abs_mul, ← le_abs_self]; /-> i : ℕ;  x✝ : i ∈ range 10  ⊢ tS I J i (k i) 0 + tS I J i (k i) 1 * value ≤ … + tS I J i (k i) 1 * (value - 0.9563) -/ linarith)
  --> i : ℕ;  x✝¹ : i ∈ range 10;  j : ℕ;  x✝ : j ∈ range 10
  --> ⊢ (tS I J i (k i) 1 * tS I J j (k j) 1 + tS I J i (k i) 2 * tS I J j (k j) 2) * GG (nbs i - nbs j) / 6 ≤ tW I J i j (k i) (k j) - …
  have d {a b} (_ : a < 4) (_ : b < 4) : Numerics.dist a b < 33 := by unfold Numerics.dist; /-> ⊢ a - b + (b - a) < 33 -/ omega
  have x (i) : nbx i < 4 := by unfold nbx; /-> ⊢ (if i = 0 then 0 else if i < 5 then 1 else if i = 5 then 3 else 2) < 4 -/ split_ifs <;> simp
  have y (i j) : nby i j < 4 := by unfold nby; /-> ⊢ (if i % 5 = j then 0 else if i % 5 = j + 1 then 2 else 1) < 4 -/ split_ifs <;> simp
  have h := Ga_near NG (d (x i) (x j)) (d (y i 1) (y j 1)) (d (y i 3) (y j 3))
  --> h : |G3 ↑(Numerics.dist (nbx i) (nbx j)) ↑(Numerics.dist (nby i 1) (nby j 1)) ↑(Numerics.dist (nby i 3) (nby j 3)) - Ga (Numerics.dist (nbx i) (nbx j)) (Numerics.dist (nby i 1) (nby j 1)) (Numerics.dist (nby i 3) (nby j 3))| ≤ 1e-8
  have l : |tS I J i (k i) 1 * tS I J j (k j) 1 + tS I J i (k i) 2 * tS I J j (k j) 2| ≤ 400 := by
    grw [abs_add_le, abs_mul, abs_mul, (b i).1, (b j).1, (b i).2, (b j).2]; /-> ⊢ 14 * 14 + 14 * 14 ≤ 400 -/ norm_num
  have := (le_abs_self _).trans ((abs_mul ..).trans_le (mul_le_mul l h (abs_nonneg _) (by simp)))
  --> this : (tS I J i (k i) 1 * tS I J j (k j) 1 + tS I J i (k i) 2 * tS I J j (k j) 2) * (G3 ↑(Numerics.dist (nbx i) (nbx j)) ↑(Numerics.dist (nby i 1) (nby j 1)) ↑(Numerics.dist (nby i 3) (nby j 3)) - Ga (Numerics.dist (nbx i) (nbx j)) (Numerics.dist (nby i 1) (nby j 1)) (Numerics.dist (nby i 3) (nby j 3))) ≤ 400 * 1e-8
  simp only [G_abs, nbs, Pi.sub_apply, Matrix.cons_val, sub_sub_sub_cancel_right, dist_eq_abs, tW]; /-> ⊢ … * G3 ↑(Numerics.dist (nbx i) (nbx j)) ↑(Numerics.dist (nby i 1) (nby j 1)) ↑(Numerics.dist (nby i 3) (nby j 3)) / 6 ≤ (tS I J i (k i) 1 * tS I J j (k j) 1 + tS I J i (k i) 2 * tS I J j (k j) 2) * Ga (Numerics.dist (nbx i) (nbx j)) (Numerics.dist (nby i 1) (nby j 1)) (Numerics.dist (nby i 3) (nby j 3)) / 6 + … + 1e-6 - (tS I J i (k i) 0 + tS I J i (k i) 1 * 0.9563) / 10 -/ linarith

lemma maj_le {I J} (hI : I < 32) (hJ : J < 32) : ∫ θ, ∏ i ∈ range 10, maj I J i (θ (nbs i)) ∂μr ≤ Λm * tSum I J (tK I J) := by
  have s {n} {W : Θ → ℝ} {g : ℕ → ℝ} {C} (hW : Continuous W) (h : ∀ k ∈ range (tK I J), ∫ θ, (∏ i ∈ Ico (n + 1) 10, maj I J i (θ (nbs i))) *
      exp (W θ + (tS I J n k 0 + (tS I J n k 1 * cos (θ (nbs n)) + tS I J n k 2 * sin (θ (nbs n))))) ∂μr ≤ C * g k) (hn : n < 10 := by simp) :
      ∫ θ, (∏ i ∈ Ico n 10, maj I J i (θ (nbs i))) * exp (W θ) ∂μr ≤ C * ∑ k ∈ range (tK I J), g k := by
    grw [mul_sum, ← sum_le_sum h, ← isum fun _ => by unfold maj; /-> ⊢ Continuous fun θ => (∏ i ∈ Ico (n + 1) 10, ∑ k ∈ range (tK I J), rexp (tS I J i k 0 + (tS I J i k 1 * cos (θ (nbs i)) + tS I J i k 2 * sin (θ (nbs i))))) * rexp (W θ + (tS I J n x✝ 0 + (tS I J n x✝ 1 * cos (θ (nbs n)) + tS I J n x✝ 2 * sin (θ (nbs n))))) -/ fun_prop]
    --> ⊢ … ≤ ∫ (x : Θ), ∑ i ∈ range (tK I J), (∏ i ∈ Ico (n + 1) 10, maj I J i (x (nbs i))) * rexp (W x + (tS I J n i 0 + (tS I J n i 1 * cos (x (nbs n)) + tS I J n i 2 * sin (x (nbs n))))) ∂μr
    refine (icongr fun θ => ?_).le
    --> θ : Θ
    --> ⊢ … = ∑ i ∈ range (tK I J), (∏ i ∈ Ico (n + 1) 10, maj I J i (θ (nbs i))) * rexp (W θ + (tS I J n i 0 + (tS I J n i 1 * cos (θ (nbs n)) + tS I J n i 2 * sin (θ (nbs n)))))
    simp only [exp_add (W θ), ← mul_sum]; rw [prod_eq_prod_Ico_succ_bot hn, maj]; /-> ⊢ ((∑ k ∈ range (tK I J), rexp (tS I J n k 0 + (tS I J n k 1 * cos (θ (nbs n)) + tS I J n k 2 * sin (θ (nbs n))))) * ∏ k ∈ Ico (n + 1) 10, maj I J k (θ (nbs k))) * rexp (W θ) = … * (rexp (W θ) * ∑ i ∈ range (tK I J), rexp …) -/ ring
  refine le_of_eq_of_le (b := ∫ θ, (∏ i ∈ Ico 0 10, maj I J i (θ (nbs i))) * exp 0 ∂μr) (by simp) ?_
  --> ⊢ ∫ (θ : Θ), (∏ i ∈ Ico 0 10, maj I J i (θ (nbs i))) * rexp 0 ∂μr ≤ Λm * tSum I J (tK I J)
  simp only [tSum]
  iterate 5 refine s (by fun_prop) fun _ _ => ?_
  --> x✝⁸ : x✝⁹ ∈ range (tK I J);  x✝⁶ : x✝⁷ ∈ range (tK I J);  x✝⁴ : x✝⁵ ∈ range (tK I J)
  --> x✝² : x✝³ ∈ range (tK I J);  x✝ : x✝¹ ∈ range (tK I J)  ⊢ (long)
  iterate 5 refine (s (by fun_prop) fun _ _ => ?_).trans_eq (mul_assoc ..)
  --> x✝¹⁸ : x✝¹⁹ ∈ range (tK I J);  x✝¹⁶ : x✝¹⁷ ∈ range (tK I J);  x✝¹⁴ : x✝¹⁵ ∈ range (tK I J)
  --> x✝¹² : x✝¹³ ∈ range (tK I J);  x✝¹⁰ : x✝¹¹ ∈ range (tK I J)  ⊢ (long)
  rename_i a _ b _ c _ d _ e _ p _ q _ r _ u _ v _
  --> a : ℕ;  x✝⁹ : a ∈ range (tK I J);  b : ℕ;  x✝⁸ : b ∈ range (tK I J);  c : ℕ;  x✝⁷ : c ∈ range (tK I J)
  --> d : ℕ;  x✝⁶ : d ∈ range (tK I J);  e : ℕ;  x✝⁵ : e ∈ range (tK I J);  p : ℕ;  x✝⁴ : p ∈ range (tK I J)
  --> q : ℕ;  x✝³ : q ∈ range (tK I J);  r : ℕ;  x✝² : r ∈ range (tK I J);  u : ℕ;  x✝¹ : u ∈ range (tK I J)
  --> v : ℕ;  x✝ : v ∈ range (tK I J)  ⊢ (long)
  simp only [mul_assoc, tB, ← exp_add]
  refine le_of_eq_of_le (icongr fun θ => ?_) ((gd_term NG NT hI hJ (fun i => if i < 5 then pick a b c d e i else pick p q r u v (i - 5))
    fun i => by simp only [pick]; split_ifs <;> assumption).trans_eq ?_) <;> simp only [sum_range_succ, sum_range_zero, pick, ↓reduceIte, Nat.reduceLT, Nat.reduceSub, Nat.reduceAdd, Nat.reduceEqDiff] <;> simp [Λm] <;> ring

omit NG in
lemma side_le {i J s t} (hi : i < 512) (hJ : J < 32) (hs : s ∈ cell 512 i) (ht : t ∈ Set.Icc (-π) π) :
    exp (3 * cos (s - t) - 3 * (tM (i / 16) J 1 * cos t + tM (i / 16) J 2 * sin t) - tA (i / 4) J 0 - tA (i / 4) J 1 * (s - mid 128 (i / 4)) - 0.0056) ≤ maj (i / 16) J 0 t := by
  obtain ⟨u, hu, h⟩ := exists_cell 16383 ht
  --> u : ℕ;  hu : u < 16383 + 1;  h : t ∈ cell (16383 + 1) u
  have a := NT.1 (i / 4) (by omega) J hJ u hu; rw [Nat.div_div_eq_div_mul] at a
  --> a : csu (i / 4) u 0 + |csu (i / 4) u 1 + tA (i / 4) J 1| * th < tA (i / 4) J 0 + tL (i / (4 * 4)) J u
  have c : |s - mid 128 (i / 4)| ≤ π / 128 := by
    have : i / 4 * 4 ≤ i ∧ i ≤ i / 4 * 4 + 3 := by omega
    generalize i / 4 = j at this; rify at this; push_cast [mem_cell, abs_le, mid] at hs ⊢; /-> j : ℕ;  this : ↑j * 4 ≤ ↑i ∧ ↑i ≤ ↑j * 4 + 3;  hs : -(π / 512) ≤ s - ((2 * ↑i + 1) * π / 512 - π) ∧ s - ((2 * ↑i + 1) * π / 512 - π) ≤ π / 512  ⊢ -(π / 128) ≤ s - ((2 * ↑j + 1) * π / 128 - π) ∧ s - ((2 * ↑j + 1) * π / 128 - π) ≤ π / 128 -/ constructor <;> nlinarith only [hs, this, pi_pos]
  obtain ⟨m1, m2, m3⟩ := NT.2.1 (i / 16) (by omega) J hJ
  --> m1 : |tM (i / 16) J 1| ≤ 1;  m2 : |tM (i / 16) J 2| ≤ 1
  --> m3 : ∀ k < tK (i / 16) J, |tD (i / 16) J k 1| + |tD (i / 16) J k 2| ≤ 14
  generalize i / 16 = I at *
  --> I : ℕ;  a : csu (i / 4) u 0 + |csu (i / 4) u 1 + tA (i / 4) J 1| * th < tA (i / 4) J 0 + tL I J u
  --> m1 : |tM I J 1| ≤ 1;  m2 : |tM I J 2| ≤ 1;  m3 : ∀ k < tK I J, |tD I J k 1| + |tD I J k 2| ≤ 14
  --> ⊢ rexp (3 * cos (s - t) - 3 * (tM I J 1 * cos t + tM I J 2 * sin t) - tA (i / 4) J 0 - … - 56e-4) ≤ maj I J 0 t
  have b := abs_cos_sub_cos_le (s - mid 16384 u) (s - t)
  --> b : |cos (s - mid 16384 u) - cos (s - t)| ≤ |s - mid 16384 u - (s - t)|
  grw [sub_sub_sub_cancel_left, mem_cell.1 h, pi_lt_d2.le, abs_le] at b
  --> b : -(3.15 / ↑(16383 + 1)) ≤ cos (s - mid 16384 u) - cos (s - t) ∧ cos (s - mid 16384 u) - cos (s - t) ≤ 3.15 / ↑(16383 + 1)
  have d := cos_tan (s - mid 16384 u) (mid 128 (i / 4) - mid 16384 u) (by grw [sub_sub_sub_cancel_right, c, pi_lt_d2.le]; norm_num) le_rfl
  --> d : cos (s - mid 16384 u) ≤ cos (mid 128 (i / 4) - mid 16384 u) - sin (mid 128 (i / 4) - mid 16384 u) * (s - mid 16384 u - (mid 128 (i / 4) - mid 16384 u)) + 0.6 * 25e-3 ^ 2
  grw [th, ← c, ← abs_mul, ← neg_le_abs, csu, csu, tL, if_pos rfl, if_neg one_ne_zero] at a; push_cast at b
  --> a : 3 * cos (mid 128 (i / 4) - mid 16384 u) + -((3 * sin (mid 128 (i / 4) - mid 16384 u) + tA (i / 4) J 1) * (s - mid 128 (i / 4))) < tA (i / 4) J 0 + (3 * (tM I J 1 * cu u + tM I J 2 * su u) + log (∑ k ∈ range (tK I J), rexp (tD I J k 0 + (tD I J k 1 * cu u + tD I J k 2 * su u))))
  --> b : -(3.15 / 16384) ≤ cos (s - mid 16384 u) - cos (s - t) ∧ cos (s - mid 16384 u) - cos (s - t) ≤ 3.15 / 16384
  generalize e : ∑ k ∈ range (tK I J), (_ : ℝ) = S at a
  --> S : ℝ;  e : ∑ k ∈ range (tK I J), rexp (tD I J k 0 + (tD I J k 1 * cu u + tD I J k 2 * su u)) = S
  --> a : … < tA (i / 4) J 0 + (… + log S)
  trans exp (log S + -0.002702)
  --> ⊢ … ≤ rexp (log S + -2702e-6)
  · gcongr; /-> ⊢ … - 56e-4 ≤ log S + -2702e-6 -/ linarith [abs_le.1 (lin_near (tM I J 1) (tM I J 2) h)]
  --> ⊢ rexp (log S + -2702e-6) ≤ maj I J 0 t
  rw [exp_add, ← e, exp_log (sum_pos (by simp [exp_pos]) (by simp [tK])), sum_mul]
  --> ⊢ ∑ i ∈ range (tK I J), rexp (tD I J i 0 + (tD I J i 1 * cu u + tD I J i 2 * su u)) * rexp (-2702e-6) ≤ maj I J 0 t
  refine sum_le_sum fun k hk => ?_
  --> k : ℕ;  hk : k ∈ range (tK I J)
  --> ⊢ rexp (tD I J k 0 + (tD I J k 1 * cu u + tD I J k 2 * su u)) * rexp (-2702e-6) ≤ rexp (tS I J 0 k 0 + (tS I J 0 k 1 * cos t + tS I J 0 k 2 * sin t))
  simp [← exp_add, tS]; /-> ⊢ tD I J k 0 + … ≤ tD I J k 0 + (tD I J k 1 * cos t + tD I J k 2 * sin t) + 2702e-6 -/ linarith [abs_le.1 (lin_near (tD I J k 1) (tD I J k 2) h), m3 k (mem_range.1 hk)]

def up2 (θ : Θ) (s t : ℝ) : Θ := update (update θ 0 s) (ee 0) t
def B11 : Finset Bond := ⟨.ofList [(0, 0), (nbs 0, 0), (nbs 1, 1), (0, 1), (nbs 3, 2), (0, 2), (ee 0, 0), (nbs 6, 1), (ee 0, 1), (nbs 8, 2), (ee 0, 2)], by decide⟩
def H11 (θ : Θ) (s t : ℝ) : ℝ := 3 * cos (t - s) + ∑ i ∈ range 5, (3 * cos (s - θ (nbs i)) + 3 * cos (t - θ (nbs (5 + i))))
omit NG NT in
lemma up2_eq (θ s t) : up2 θ s t 0 = s ∧ up2 θ s t (ee 0) = t ∧ ∀ i < 10, up2 θ s t (nbs i) = θ (nbs i) := by
  have : 0 ≠ ee 0 ∧ ∀ i < 10, nbs i ≠ 0 ∧ nbs i ≠ ee 0 := by decide
  simp +contextual [up2, this.1, this.2]
omit NG NT in
lemma Hr_B11 (θ) : Hr B11 θ = H11 θ (θ 0) (θ (ee 0)) := by
  have : hd (0, 0) = ee 0 ∧ hd (nbs 0, 0) = 0 ∧ hd (nbs 1, 1) = 0 ∧ hd (0, 1) = nbs 2 ∧ hd (nbs 3, 2) = 0 ∧ hd (0, 2) = nbs 4 ∧
    hd (ee 0, 0) = nbs 5 ∧ hd (nbs 6, 1) = ee 0 ∧ hd (ee 0, 1) = nbs 7 ∧ hd (nbs 8, 2) = ee 0 ∧ hd (ee 0, 2) = nbs 9 := by and_intros <;> decide
  simp [Hr, B11, this, H11, sum_range_succ, cos_sub]; ring

def cell2 (i j : ℕ) : Set Θ := {θ | θ 0 ∈ cell 512 i ∧ θ (ee 0) ∈ cell 512 j}
omit NG NT in
lemma meas_cell2 (i j) : MeasurableSet (cell2 i j) := (measurable_pi_apply _ measurableSet_Icc).inter (measurable_pi_apply _ measurableSet_Icc)

omit NG NT in
lemma dens_le {i j} (α β) (U : Θ → ℝ) (cU : Continuous U) (U0 : ∀ θ, 0 ≤ U θ) (hU : ∀ θ s t, U (up2 θ s t) = U θ)
    (h : ∀ θ ∈ cube, ∀ s ∈ cell 512 i, ∀ t ∈ cell 512 j, exp (H11 θ s t) ≤ (U θ * ∫ s, ∫ t, exp (H11 θ s t) ∂uni ∂uni) *
      exp (α * (s - mid 512 i) - (α * (π / 512)) ^ 2 / 2) * exp (β * (t - mid 512 j) - (β * (π / 512)) ^ 2 / 2)) :
    μr.real (cell2 i j) ≤ (∫ θ, U θ ∂μr) / 262144 := by
  have k (f : Θ → ℝ≥0∞) (hf : Measurable f) :
      ∫⁻ θ, f θ ∂μr = ∫⁻ θ, .ofReal (exp (-Hr B11 θ)) * ∫⁻ s, ∫⁻ t, .ofReal (exp (H11 θ s t)) * f (up2 θ s t) ∂uni ∂uni ∂μr := by
    have := (dlr_r (x := 0) (by decide) _ (by fun_prop)).trans
      (dlr_r (x := ee 0) (B := B11) (by decide) (fun θ => .ofReal (exp (Hr B11 θ)) * f θ) (by fun_prop))
    --> this : ∫⁻ (θ : Θ), ENNReal.ofReal (rexp (-Hr B11 θ)) * ∫⁻ (t : ℝ), ∫⁻ (t_1 : ℝ), ENNReal.ofReal (rexp (Hr B11 (update (update θ 0 t) (ee 0) t_1))) * f (update (update θ 0 t) (ee 0) t_1) ∂uni ∂uni ∂μr = ∫⁻ (θ : Θ), ENNReal.ofReal (rexp (-Hr B11 θ)) * (ENNReal.ofReal (rexp (Hr B11 θ)) * f θ) ∂μr
    have e (θ s t) : Hr B11 (up2 θ s t) = H11 θ s t := by simp [Hr_B11, H11, sum_range_succ, up2_eq]
    simpa [← up2.eq_def, e, ← mul_assoc, ← ENNReal.ofReal_mul (exp_nonneg _), ← exp_add] using this.symm
  rw [← integral_div]
  --> ⊢ μr.real (cell2 i j) ≤ ∫ (a : Θ), U a / 262144 ∂μr
  refine ENNReal.toReal_le_of_le_ofReal (integral_nonneg fun θ => div_nonneg (U0 θ) (by simp)) ?_
  --> ⊢ μr (cell2 i j) ≤ ENNReal.ofReal (∫ (a : Θ), U a / 262144 ∂μr)
  rw [ofReal_integral_eq_lintegral_ofReal cint (.of_forall fun θ => div_nonneg (U0 θ) (by simp)), ← lintegral_indicator_one (meas_cell2 i j),
    k _ (measurable_one.indicator (meas_cell2 i j)), k (fun _ => .ofReal _) (by fun_prop)]
  --> ⊢ ∫⁻ (θ : Θ), ENNReal.ofReal (rexp (-Hr B11 θ)) * ∫⁻ (s : ℝ), ∫⁻ (t : ℝ), ENNReal.ofReal (rexp (H11 θ s t)) * (cell2 i j).indicator 1 (up2 θ s t) ∂uni ∂uni ∂μr ≤ ∫⁻ (θ : Θ), ENNReal.ofReal (rexp (-Hr B11 θ)) * ∫⁻ (s : ℝ), ∫⁻ (t : ℝ), ENNReal.ofReal (rexp (H11 θ s t)) * ENNReal.ofReal (U (up2 θ s t) / 262144) ∂uni ∂uni ∂μr
  refine lintegral_mono_ae (ae_cube.mono fun θ hθ => mul_le_mul_right ?_ _)
  --> θ : Θ;  hθ : θ ∈ cube
  --> ⊢ ∫⁻ (s : ℝ), ∫⁻ (t : ℝ), ENNReal.ofReal (rexp (H11 θ s t)) * (cell2 i j).indicator 1 (up2 θ s t) ∂uni ∂uni ≤ ∫⁻ (s : ℝ), ∫⁻ (t : ℝ), ENNReal.ofReal (rexp (H11 θ s t)) * ENNReal.ofReal (U (up2 θ s t) / 262144) ∂uni ∂uni
  have _ : Continuous fun p : ℝ × ℝ => H11 θ p.1 p.2 := by unfold H11; /-> ⊢ Continuous fun p => 3 * cos (p.2 - p.1) + ∑ i ∈ range 5, (3 * cos (p.1 - θ (nbs i)) + 3 * cos (p.2 - θ (nbs (5 + i)))) -/ fun_prop
  have c (f : ℝ × ℝ → ℝ) (hf : Continuous f) : Integrable f (uni.prod uni) := by
    simp only [uni, Measure.prod_smul_left, Measure.prod_smul_right, Measure.prod_restrict]
    --> ⊢ Integrable f ((ENNReal.ofReal (2 * π))⁻¹ • (ENNReal.ofReal (2 * π))⁻¹ • (volume.prod volume).restrict (Set.Icc (-π) π ×ˢ Set.Icc (-π) π))
    exact ((hf.continuousOn.integrableOn_compact (isCompact_Icc.prod isCompact_Icc)).integrable.smul_measure (by simp [pi_pos])).smul_measure (by simp [pi_pos])
  trans ∫⁻ s, ∫⁻ t, .ofReal (U θ * ∫ s, ∫ t, exp (H11 θ s t) ∂uni ∂uni) * bump i α s * bump j β t ∂uni ∂uni
  --> ⊢ … ≤ ∫⁻ (s : ℝ), ∫⁻ (t : ℝ), ENNReal.ofReal (U θ * ∫ (s : ℝ), ∫ (t : ℝ), rexp (H11 θ s t) ∂uni ∂uni) * bump i α s * bump j β t ∂uni ∂uni
  · refine lintegral_mono fun s => lintegral_mono fun t => ?_
    --> s t : ℝ
    --> ⊢ ENNReal.ofReal (rexp (H11 θ s t)) * (cell2 i j).indicator 1 (up2 θ s t) ≤ ENNReal.ofReal (U θ * ∫ (s : ℝ), ∫ (t : ℝ), rexp (H11 θ s t) ∂uni ∂uni) * bump i α s * bump j β t
    by_cases a : s ∈ cell 512 i <;> by_cases b : t ∈ cell 512 j <;> simp [cell2, up2_eq, a, b, bump, ← ENNReal.ofReal_mul' (exp_nonneg _)]
    --> a : s ∈ cell 512 i;  b : t ∈ cell 512 j
    --> ⊢ ENNReal.ofReal (rexp (H11 θ s t)) ≤ ENNReal.ofReal (… * rexp (α * (s - mid 512 i) - (α * (π / 512)) ^ 2 / 2) * rexp (β * (t - mid 512 j) - (β * (π / 512)) ^ 2 / 2))
    exact ENNReal.ofReal_le_ofReal (h θ hθ s a t b)
  --> ⊢ ∫⁻ (s : ℝ), ∫⁻ (t : ℝ), ENNReal.ofReal (U θ * ∫ (s : ℝ), ∫ (t : ℝ), rexp (H11 θ s t) ∂uni ∂uni) * bump i α s * bump j β t ∂uni ∂uni ≤ …
  simp only [lintegral_const_mul _ (mbump ..), hU, lintegral_mul_const' _ _ ENNReal.ofReal_ne_top]
  --> ⊢ ∫⁻ (s : ℝ), … * ∫⁻ (a : ℝ), bump j β a ∂uni ∂uni ≤ (∫⁻ (a : ℝ), ∫⁻ (a_1 : ℝ), ENNReal.ofReal (rexp (H11 θ a a_1)) ∂uni ∂uni) * ENNReal.ofReal (U θ / 262144)
  grw [lintegral_mul_const _ ((mbump ..).const_mul _), lintegral_const_mul _ (mbump ..), uni_cell, uni_cell, lintegral_lintegral (Measurable.aemeasurable (by unfold H11; fun_prop)), integral_integral (c _ (by unfold H11; /-> ⊢ Continuous (Function.uncurry fun s t => rexp (3 * cos (t - s) + ∑ i ∈ range 5, (3 * cos (s - θ (nbs i)) + 3 * cos (t - θ (nbs (5 + i)))))) -/ fun_prop)),
    ← ofReal_integral_eq_lintegral_ofReal (c _ (.rexp ‹_›)) (.of_forall fun _ => exp_nonneg _),
    ← ENNReal.ofReal_mul' (by simp), ← ENNReal.ofReal_mul' (by simp), ← ENNReal.ofReal_mul (by positivity)]
  --> ⊢ ENNReal.ofReal ((U θ * ∫ (z : ℝ × ℝ), rexp (H11 θ z.1 z.2) ∂uni.prod uni) * (1 / 512) * (1 / 512)) ≤ ENNReal.ofReal ((∫ (x : ℝ × ℝ), rexp (H11 θ x.1 x.2) ∂uni.prod uni) * (U θ / 262144))
  apply ENNReal.ofReal_le_ofReal; /-> ⊢ … * (1 / 512) ≤ … * (U θ / 262144) -/ linarith

lemma raw_le {i j} (hi : i < 512) (hj : j < 512) : μr.real (cell2 i j) ≤ Λm * raw i j := by
  rw [raw, tT]; split_ifs; swap; /-> h✝ : ¬(i / 16 ≤ j / 16 ∧ 31 ≤ i / 16 + j / 16)  ⊢ μr.real (cell2 i j) ≤ Λm * 1 -/ simpa using measureReal_le_one.trans one_le_Λm
  --> h✝ : i / 16 ≤ j / 16 ∧ 31 ≤ i / 16 + j / 16
  --> ⊢ μr.real (cell2 i j) ≤ Λm * (rexp (3 * cos (mid 512 j - mid 512 i) + (tE i j + tE j i)) * (rexp (tF (i / 16) (j / 16) + tF (j / 16) (i / 16) - 3 * (tM (i / 16) (j / 16) 1 * tM (j / 16) (i / 16) 1 + tM (i / 16) (j / 16) 2 * tM (j / 16) (i / 16) 2) + 703e-4) * tSum (i / 16) (j / 16) (tK (i / 16) (j / 16))) / 262144)
  have hI : i / 16 < 32 := by omega
  have hJ : j / 16 < 32 := by omega
  have s1 := @side_le NT i (j / 16); have s2 := @side_le NT j (i / 16)
  --> s1 : ∀ {s t : ℝ}, i < 512 → j / 16 < 32 → s ∈ cell 512 i → t ∈ Set.Icc (-π) π → rexp (3 * cos (s - t) - 3 * (tM (i / 16) (j / 16) 1 * cos t + tM (i / 16) (j / 16) 2 * sin t) - tA (i / 4) (j / 16) 0 - tA (i / 4) (j / 16) 1 * (s - mid 128 (i / 4)) - 56e-4) ≤ maj (i / 16) (j / 16) 0 t
  --> s2 : ∀ {s t : ℝ}, j < 512 → i / 16 < 32 → s ∈ cell 512 j → t ∈ Set.Icc (-π) π → rexp (3 * cos (s - t) - 3 * (tM (j / 16) (i / 16) 1 * cos t + tM (j / 16) (i / 16) 2 * sin t) - tA (j / 4) (i / 16) 0 - tA (j / 4) (i / 16) 1 * (s - mid 128 (j / 4)) - 56e-4) ≤ maj (j / 16) (i / 16) 0 t
  simp only [tE]; generalize i / 16 = I, j / 16 = J at *
  --> I J : ℕ;  h✝ : I ≤ J ∧ 31 ≤ I + J;  hI : I < 32;  hJ : J < 32
  --> s1 : ∀ {s t : ℝ}, i < 512 → J < 32 → s ∈ cell 512 i → t ∈ Set.Icc (-π) π → rexp (3 * cos (s - t) - 3 * (tM I J 1 * cos t + tM I J 2 * sin t) - tA (i / 4) J 0 - tA (i / 4) J 1 * (s - mid 128 (i / 4)) - 56e-4) ≤ maj I J 0 t
  --> s2 : ∀ {s t : ℝ}, j < 512 → I < 32 → s ∈ cell 512 j → t ∈ Set.Icc (-π) π → rexp (3 * cos (s - t) - 3 * (tM J I 1 * cos t + tM J I 2 * sin t) - tA (j / 4) I 0 - tA (j / 4) I 1 * (s - mid 128 (j / 4)) - 56e-4) ≤ maj J I 0 t
  --> ⊢ (long)
  rw [← mul_assoc (exp _), ← exp_add]
  generalize hC : 3 * cos _ + _ + (_ : ℝ) = C
  --> C : ℝ
  --> hC : 3 * cos (mid 512 j - mid 512 i) + (5 * (tA (i / 4) J 0 + tA (i / 4) J 1 * (mid 512 i - mid 128 (i / 4))) + ((5 * tA (i / 4) J 1 + 3 * sin (mid 512 j - mid 512 i)) * (π / 512)) ^ 2 / 2 + (5 * (tA (j / 4) I 0 + tA (j / 4) I 1 * (mid 512 j - mid 128 (j / 4))) + ((5 * tA (j / 4) I 1 + 3 * sin (mid 512 i - mid 512 j)) * (π / 512)) ^ 2 / 2)) + (tF I J + tF J I - 3 * (tM I J 1 * tM J I 1 + tM I J 2 * tM J I 2) + 703e-4) = C
  --> ⊢ μr.real (cell2 i j) ≤ Λm * (rexp C * tSum I J (tK I J) / 262144)
  have cm (k) : Continuous (maj I J k) := by unfold maj; /-> ⊢ Continuous fun t => ∑ k_1 ∈ range (tK I J), rexp (tS I J k k_1 0 + (tS I J k k_1 1 * cos t + tS I J k k_1 2 * sin t)) -/ fun_prop
  refine (dens_le (5 * tA (i / 4) J 1 + 3 * sin (mid 512 j - mid 512 i)) (5 * tA (j / 4) I 1 + 3 * sin (mid 512 i - mid 512 j)) (fun θ => exp C * ∏ k ∈ range 10, maj I J k (θ (nbs k))) (by fun_prop) (fun θ => by unfold maj; /-> θ : Θ  ⊢ 0 ≤ rexp C * ∏ k ∈ range 10, ∑ k_1 ∈ range (tK I J), rexp (tS I J k k_1 0 + (tS I J k k_1 1 * cos (θ (nbs k)) + tS I J k k_1 2 * sin (θ (nbs k)))) -/ positivity)
    (by simp +contextual [up2_eq, prod_range_succ]) fun θ hθ s hs t ht => ?_).trans (by grw [integral_const_mul, maj_le NG NT hI hJ]; /-> ⊢ rexp C * (Λm * tSum I J (tK I J)) / 262144 ≤ Λm * (rexp C * tSum I J (tK I J) / 262144) -/ linarith)
  --> θ : Θ;  hθ : θ ∈ cube;  s : ℝ;  hs : s ∈ cell 512 i;  t : ℝ;  ht : t ∈ cell 512 j  ⊢ (long)
  have e : ∏ k ∈ range 10, maj I J k (θ (nbs k)) = (∏ k ∈ range 5, maj I J 0 (θ (nbs k))) * ∏ k ∈ range 5, maj J I 0 (θ (nbs (5 + k))) := by
    simp [prod_range_succ, maj, tS, tK_comm I, mul_assoc]
  have m1 := and_assoc.2 (NT.2.1 I hI J hJ) |>.1; have m2 := and_assoc.2 (NT.2.1 J hJ I hI) |>.1
  --> m1 : |tM I J 1| ≤ 1 ∧ |tM I J 2| ≤ 1;  m2 : |tM J I 1| ≤ 1 ∧ |tM J I 2| ≤ 1  ⊢ (long)
  let S (f : ℝ → ℝ) (o) := ∑ k ∈ range 5, f (θ (nbs (o + k)))
  have b (o) {x y : ℝ} (h : |x| ≤ 1 ∧ |y| ≤ 1) : |3 * (x + S cos o)| + |3 * (y + S sin o)| ≤ 36 := by
    simp only [S, abs_mul]; grw [abs_add_le, abs_add_le, h.1, h.2, abs_sum_le_sum_abs, abs_sum_le_sum_abs,
      sum_le_sum fun _ _ => abs_cos_le_one _, sum_le_sum fun _ _ => abs_sin_le_one _]; /-> ⊢ |3| * (1 + ∑ i ∈ range 5, 1) + |3| * (1 + ∑ i ∈ range 5, 1) ≤ 36 -/ norm_num
  have z := (trial_le I J m1 (3 * (S cos 5 * tM J I 1 + S sin 5 * tM J I 2) - tF J I - 0.007) (b 0 m2)).trans
    (imono uni (g := fun s => ∫ t, exp (H11 θ s t) ∂uni) (fun s => by
      --> hs : s✝ ∈ cell 512 i
      --> ⊢ rexp (3 * (tM J I 1 + S cos 0) * cos s + 3 * (tM J I 2 + S sin 0) * sin s + (3 * (S cos 5 * tM J I 1 + S sin 5 * tM J I 2) - tF J I - 7e-3)) ≤ ∫ (t : ℝ), rexp (H11 θ s t) ∂uni
      convert trial_le J I m2 (3 * (S cos 0 * cos s + S sin 0 * sin s)) (b 5 ⟨abs_cos_le_one s, abs_sin_le_one s⟩) using 2
      --> ⊢ … + … = 3 * (cos s + S cos 5) * tM J I 1 + 3 * (sin s + S sin 5) * tM J I 2 + 3 * (S cos 0 * cos s + S sin 0 * sin s) - tF J I - 7e-3
      · ring
      --> ⊢ (fun t => rexp (H11 θ s t)) = fun t => rexp (3 * (cos s + S cos 5) * cos t + 3 * (sin s + S sin 5) * sin t + 3 * (S cos 0 * cos s + S sin 0 * sin s))
      · ext; simp [S, H11, sum_range_succ, cos_sub]; ring) (hg := by
      --> ⊢ Continuous fun s => ∫ (t : ℝ), rexp (H11 θ s t) ∂uni
      simp only [uni, integral_smul_measure]
      --> ⊢ Continuous fun s => (ENNReal.ofReal (2 * π))⁻¹.toReal • ∫ (t : ℝ) in Set.Icc (-π) π, rexp (H11 θ s t) ∂volume
      exact (continuous_parametric_integral_of_continuous (by unfold H11; fun_prop) isCompact_Icc).const_mul _))
  --> z : rexp (3 * (tM J I 1 + S cos 0) * tM I J 1 + 3 * (tM J I 2 + S sin 0) * tM I J 2 + (3 * (S cos 5 * tM J I 1 + S sin 5 * tM J I 2) - tF J I - 7e-3) - tF I J - 7e-3) ≤ ∫ (x : ℝ), ∫ (t : ℝ), rexp (H11 θ x t) ∂uni ∂uni
  --> ⊢ (long)
  grw [e, ← z, ← prod_le_prod (fun _ _ => exp_nonneg _) fun k _ => s1 hi hJ hs (hθ (nbs k) trivial),
    ← prod_le_prod (fun _ _ => exp_nonneg _) fun k _ => s2 hj hI ht (hθ (nbs (5 + k)) trivial)]
  any_goals unfold maj; positivity
  have b := cos_tan (t - s) (mid 512 j - mid 512 i) (h := 0.0124) (by grw [sub_sub_sub_comm, abs_sub, mem_cell.1 hs, mem_cell.1 ht, pi_lt_d2.le]; norm_num) (by norm_num)
  --> b : cos (t - s) ≤ cos (mid 512 j - mid 512 i) - sin (mid 512 j - mid 512 i) * (t - s - (mid 512 j - mid 512 i)) + 0.6 * 124e-4 ^ 2
  --> ⊢ (long)
  rw [← neg_sub (mid 512 j) (mid 512 i), sin_neg] at hC ⊢
  --> hC : 3 * cos (mid 512 j - mid 512 i) + (… + (… + ((5 * tA (j / 4) I 1 + 3 * -sin (mid 512 j - mid 512 i)) * (π / 512)) ^ 2 / 2)) + … = C
  --> ⊢ (long)
  simp only [← exp_sum, ← exp_add, exp_le_exp, H11, S, zero_add, sum_sub_distrib, sum_add_distrib, ← mul_sum, sum_const, card_range, nsmul_eq_mul]
  push_cast; linarith

lemma rho_le {i j} (hi : i < 512) (hj : j < 512) : μr.real (cell2 i j) ≤ Λm * rho i j := by
  have a (i j) : μr.real (cell2 i j) = μr.real (cell2 j i) := by
    have : (axM 0 1).eR 0 = ee 0 ∧ (axM 0 1).eR (ee 0) = 0 := by simp [Mirror.eR, axM, site_ext]
    simpa [cell2, this, and_comm] using (axM 0 1).sym.μr.measureReal_preimage (meas_cell2 j i).nullMeasurableSet
  have b : μr.real (cell2 i j) = μr.real (cell2 (511 - i) (511 - j)) := by
    have {i} (h : i < 512) (t) : -t ∈ cell 512 (511 - i) ↔ t ∈ cell 512 i := by
      rw [mem_cell, mem_cell, ← abs_neg]; congr! 2; push_cast [mid, Nat.le_of_lt_succ h]; /-> ⊢ -(-t - ((2 * (511 - ↑i) + 1) * π / 512 - π)) = t - ((2 * ↑i + 1) * π / 512 - π) -/ ring
    simpa [cell2, this hi, this hj] using μr_neg.measureReal_preimage (meas_cell2 (511 - i) (511 - j)).nullMeasurableSet
  simp only [rho, mul_min_of_nonneg _ _ (zero_le_one.trans one_le_Λm), le_min_iff]
  --> ⊢ (μr.real (cell2 i j) ≤ Λm * raw i j ∧ μr.real (cell2 i j) ≤ Λm * raw j i) ∧ μr.real (cell2 i j) ≤ Λm * raw (511 - i) (511 - j) ∧ μr.real (cell2 i j) ≤ Λm * raw (511 - j) (511 - i)
  refine ⟨⟨?_, (a ..).trans_le ?_⟩, b.trans_le ?_, (b.trans (a ..)).trans_le ?_⟩ <;> apply raw_le NG NT <;> omega

theorem tail_le {X : Type} [MeasurableSpace X] {m : Measure X} {φ : X → Θ} (hφ : MeasurePreserving φ m μr)
    (b : Bond) (F : X → ℝ) (B : ℕ → ℕ → ℝ) (B0 : ∀ i j, 0 ≤ B i j) (hF : Integrable F m)
    (h : ∀ i < 512, ∀ j < 512, ∀ ω, φ ω b.1 ∈ cell 512 i → φ ω (hd b) ∈ cell 512 j → F ω ≤ B i j) :
    ∫ ω, F ω ∂m ≤ Λm * ∑ i ∈ range 512, ∑ j ∈ range 512, rho i j * B i j := by
  obtain ⟨ψ, e, e0, e1⟩ : ∃ ψ, MeasurePreserving ψ m μr ∧ (∀ ω, ψ ω 0 = φ ω b.1) ∧ ∀ ω, ψ ω (ee 0) = φ ω (hd b) := by
    refine ⟨_, (sym_prm (.swap 0 b.2)).μr.comp ((sym_add b.1).μr.comp hφ), ?_, ?_⟩ <;> refine fun ω => congrArg (φ ω) ?_ <;>
      ext <;> simp [prm, Equiv.swap_apply_eq_iff, hd, add_comm]
  have i (p : ℕ × ℕ) := (integrable_const (μ := μr) (B p.1 p.2)).indicator (meas_cell2 p.1 p.2)
  --> i : ∀ (p : ℕ × ℕ), Integrable ((cell2 p.1 p.2).indicator fun x => B p.1 p.2) μr
  obtain ⟨S, hS, mS⟩ : ∃ S, range 512 = S ∧ ∀ i, i ∈ S ↔ i < 512 := ⟨_, rfl, by simp⟩
  generalize range 512 = T at hS ⊢; subst hS
  --> T : Finset ℕ;  mS : ∀ (i : ℕ), i ∈ T ↔ i < 512
  --> ⊢ ∫ (ω : X), F ω ∂m ≤ Λm * ∑ i ∈ T, ∑ j ∈ T, rho i j * B i j
  have j := integrable_finset_sum (T ×ˢ T) fun p _ => i p
  --> j : Integrable (fun a => ∑ i ∈ T ×ˢ T, (cell2 i.1 i.2).indicator (fun x => B i.1 i.2) a) μr
  refine (integral_mono_ae hF (e.integrable_comp_of_integrable j) ((e.quasiMeasurePreserving.ae ae_cube).mono fun θ hθ => ?_)).trans
    ((integral_map e.aemeasurable (e.map_eq.symm ▸ j.1)).ge.trans ?_)
  --> θ : X;  hθ : ψ θ ∈ cube
  --> ⊢ F θ ≤ ((fun a => ∑ i ∈ T ×ˢ T, (cell2 i.1 i.2).indicator (fun x => B i.1 i.2) a) ∘ ψ) θ
  · have k (x) : ∃ i < 512, ψ θ x ∈ cell 512 i := exists_cell 511 (hθ x trivial)
    obtain ⟨i, hi, a⟩ := k 0
    --> i : ℕ;  hi : i < 512;  a : ψ θ 0 ∈ cell 512 i
    obtain ⟨j, hj, b⟩ := k (ee 0)
    --> h : ∀ i < 512, ∀ j < 512, ∀ (ω : X), φ ω b✝.1 ∈ cell 512 i → φ ω (hd b✝) ∈ cell 512 j → F ω ≤ B i j
    --> e0 : ∀ (ω : X), ψ ω 0 = φ ω b✝.1;  e1 : ∀ (ω : X), ψ ω (ee 0) = φ ω (hd b✝);  j : ℕ;  hj : j < 512
    --> b : ψ θ (ee 0) ∈ cell 512 j
    have m : ψ θ ∈ cell2 i j := ⟨a, b⟩
    have z (i j) := Set.indicator_nonneg (s := cell2 i j) (fun _ _ => B0 i j) (ψ θ)
    --> z : ∀ (i j : ℕ), 0 ≤ (cell2 i j).indicator (fun x => B i j) (ψ θ)
    rw [e0] at a; rw [e1] at b
    --> a : φ θ b✝.1 ∈ cell 512 i;  b : φ θ (hd b✝) ∈ cell 512 j
    rw [Function.comp_apply, sum_product' T T fun i j => (cell2 i j).indicator (fun _ => B i j) (ψ θ)]
    --> ⊢ F θ ≤ ∑ x ∈ T, ∑ y ∈ T, (cell2 x y).indicator (fun x_1 => B x y) (ψ θ)
    grw [← single_le_sum (fun _ _ => sum_nonneg fun _ _ => z ..) ((mS i).2 hi), ← single_le_sum (fun _ _ => z ..) ((mS j).2 hj),
      Set.indicator_of_mem m, h i hi j hj _ a b]
  --> ⊢ ∫ (y : Θ), ∑ i ∈ T ×ˢ T, (cell2 i.1 i.2).indicator (fun x => B i.1 i.2) y ∂Measure.map ψ m ≤ …
  · rw [e.map_eq, integral_finset_sum _ fun p _ => i p, ← sum_product', mul_sum]
    --> ⊢ ∑ i ∈ T ×ˢ T, ∫ (a : Θ), (cell2 i.1 i.2).indicator (fun x => B i.1 i.2) a ∂μr ≤ ∑ i ∈ T ×ˢ T, Λm * (rho i.1 i.2 * B i.1 i.2)
    refine sum_le_sum fun p hp => ?_
    --> p : ℕ × ℕ;  hp : p ∈ T ×ˢ T
    --> ⊢ ∫ (a : Θ), (cell2 p.1 p.2).indicator (fun x => B p.1 p.2) a ∂μr ≤ Λm * (rho p.1 p.2 * B p.1 p.2)
    simp [mS] at hp; have := B0 p.1 p.2
    --> hp : p.1 < 512 ∧ p.2 < 512;  this : 0 ≤ B p.1 p.2
    grw [integral_indicator_const _ (meas_cell2 ..), smul_eq_mul, rho_le NG NT hp.1 hp.2, mul_assoc]

omit NT in
theorem value_crude : 0.9 ≤ value ∧ value ≤ 1 := by
  have m0 : 0 ≤ value := value_eq ▸ ge_of_tendsto' (lim_μ _) fun Λ => by
    --> Λ : Finset Site  ⊢ 0 ≤ ∫ (θ : Ω), Angle.cos (θ 0) ∂μΛ Λ
    have k (φ) := gam_le (mkChr (· 0) (by simp)) φ Λ 0
    --> k : ∀ (φ : 𝕋), gam Λ (fun θ => Angle.cos ((mkChr (fun x => x 0) ⋯ ⋯) θ + φ)) 0 ≤ mΛ (mkChr (fun x => x 0) ⋯ ⋯) Λ
    have a := k 0; have b := k π
    --> a : gam Λ (fun θ => Angle.cos ((mkChr (fun x => x 0) ⋯ ⋯) θ + 0)) 0 ≤ mΛ (mkChr (fun x => x 0) ⋯ ⋯) Λ
    --> b : gam Λ (fun θ => Angle.cos ((mkChr (fun x => x 0) ⋯ ⋯) θ + ↑π)) 0 ≤ mΛ (mkChr (fun x => x 0) ⋯ ⋯) Λ
    rw [gam_cos_add] at a b; simp [mΛ] at a b; /-> a : gam Λ (fun θ => Angle.cos (θ 0)) 0 ≤ ∫ (θ : Ω), Angle.cos (θ 0) ∂μΛ Λ;  b : -gam Λ (fun θ => Angle.cos (θ 0)) 0 ≤ ∫ (θ : Ω), Angle.cos (θ 0) ∂μΛ Λ -/ linarith
  have k (p q : ℝ) := gd {0} id (fun _ => p) fun _ => q
  --> k : ∀ (p q : ℝ), ∫ (θ : Θ), rexp (∑ i ∈ {0}, (p * (cos (θ (id i)) - value) + q * sin (θ (id i)))) ∂μr ≤ rexp ((∑ i ∈ {0}, ∑ j ∈ {0}, (p * p + q * q) * GG (id i - id j)) / 6)
  simp only [sum_singleton, id, sub_self] at k
  --> k : ∀ (p q : ℝ), ∫ (θ : Θ), rexp (p * (cos (θ 0) - value) + q * sin (θ 0)) ∂μr ≤ rexp ((p * p + q * q) * GG 0 / 6)
  have c (x : ℝ) : 2 + x ^ 2 ≤ exp x + exp (-x) := by
    have := sum_le_hasSum (range 2) (fun n _ => by rw [pow_mul]; positivity) (hasSum_cosh x)
    --> this : ∑ i ∈ range 2, x ^ (2 * i) / ↑(2 * i).factorial ≤ cosh x
    simp [sum_range_succ, cosh_eq] at this; /-> this : 1 + x ^ 2 / 2 ≤ (rexp x + rexp (-x)) / 2 -/ linarith
  let e (p q) (θ : Θ) := exp (p * (cos (θ 0) - value) + q * sin (θ 0))
  have := imono μr (f := fun θ => 4 + (1 + value ^ 2 - 2 * value * cos (θ 0)) / 4)
    (g := fun θ => e (1 / 2) 0 θ + e (-(1 / 2)) 0 θ + (e 0 (1 / 2) θ + e 0 (-(1 / 2)) θ)) fun θ => by
      --> θ : Θ
      --> ⊢ 4 + (1 + value ^ 2 - 2 * value * cos (θ 0)) / 4 ≤ e (1 / 2) 0 θ + e (-(1 / 2)) 0 θ + (e 0 (1 / 2) θ + e 0 (-(1 / 2)) θ)
      simp only [e, zero_mul, add_zero, zero_add, neg_mul]; grw [← c, ← c]; /-> ⊢ … ≤ 2 + (1 / 2 * (cos (θ 0) - value)) ^ 2 + (2 + (1 / 2 * sin (θ 0)) ^ 2) -/ linarith [sin_sq_add_cos_sq (θ 0)]
  --> this : ∫ (x : Θ), 4 + (1 + value ^ 2 - 2 * value * cos (x 0)) / 4 ∂μr ≤ ∫ (x : Θ), e (1 / 2) 0 x + e (-(1 / 2)) 0 x + (e 0 (1 / 2) x + e 0 (-(1 / 2)) x) ∂μr
  ilin at this; simp only [e] at this; grw [k, k, k, k, ← value_r] at this
  --> this : 4 + (1 + value ^ 2 - 2 * value * value) / 4 ≤ rexp ((1 / 2 * (1 / 2) + 0 * 0) * GG 0 / 6) + rexp ((-(1 / 2) * -(1 / 2) + 0 * 0) * GG 0 / 6) + (rexp ((0 * 0 + 1 / 2 * (1 / 2)) * GG 0 / 6) + rexp ((0 * 0 + -(1 / 2) * -(1 / 2)) * GG 0 / 6))
  norm_num at this
  --> this : … ≤ rexp (1 / 4 * GG 0 / 6) + rexp (1 / 4 * GG 0 / 6) + (rexp (1 / 4 * GG 0 / 6) + rexp (1 / 4 * GG 0 / 6))
  grw [show 1 / 4 * GG 0 / 6 ≤ 0.011 by linarith [abs_le.1 (G0_val NG)], exp_bound_div_one_sub_of_interval (by norm_num) (by norm_num)] at this
  --> this : … ≤ 1 / (1 - 11e-3) + 1 / (1 - 11e-3) + (1 / (1 - 11e-3) + 1 / (1 - 11e-3))
  exact ⟨by norm_num at this ⊢; nlinarith, by simpa [value_r] using imono μr fun θ => cos_le_one (θ 0)⟩

end XY
end
end

section -- X.Joint


open MeasureTheory Filter Topology Finset Real
open Problem (Site)
noncomputable section
namespace XY

open Function (update)
open ProbabilityTheory

/-- A decomposition exp (3 cos η - 3) = ∑ w j * exp (-c j * V η), where V η is nearly J η² / 2. -/
structure Mix where
  c : ℕ → ℝ
  w : ℕ → ℝ
  J : ℝ
  w_pos : ∀ j < 5, 0 < w j
  mono : Monotone c
  lo : 0.03 ≤ c 0
  hi : c 4 ≤ 2.5
  mid : c 0 ≤ 1 ∧ 1 ≤ c 4
  J_mem : 2.8 ≤ J ∧ J ≤ 2.83

abbrev Lab := Bond → Fin 5
abbrev Jt := Θ × Lab

lemma resample {ι α : Type} [DecidableEq ι] [MeasurableSpace α] (p q : ι → Measure α) [∀ i, IsProbabilityMeasure (p i)]
    [∀ i, IsProbabilityMeasure (q i)] (b : ι) (h : ∀ e ≠ b, p e = q e) :
    MeasurePreserving (fun x => update x.1 b x.2) ((Measure.infinitePi p).prod (q b)) (.infinitePi q) := by
  refine ⟨measurable_update', Measure.eq_infinitePi _ fun s t ht => ?_⟩
  --> s : Finset ι;  t : ι → Set α;  ht : ∀ (i : ι), MeasurableSet (t i)
  --> ⊢ (Measure.map (fun x => update x.1 b x.2) ((Measure.infinitePi p).prod (q b))) ((↑s).pi t) = ∏ i ∈ s, (q i) (t i)
  rw [Measure.map_apply measurable_update' (.pi s.countable_toSet fun _ _ => ht _),
    show _ ⁻¹' _ = Set.pi (s.erase b) t ×ˢ (if b ∈ s then t b else .univ) by ext; simp; /-> x✝ : (ι → α) × α  ⊢ (∀ i ∈ s, update x✝.1 b x✝.2 i ∈ t i) ↔ (∀ i ∈ s, ¬i = b → x✝.1 i ∈ t i) ∧ (b ∈ s → x✝.2 ∈ t b) -/ grind,
    Measure.prod_prod, Measure.infinitePi_pi _ fun _ _ => ht _, prod_congr rfl fun e he => by rw [h e (ne_of_mem_erase he)]]
  --> ⊢ (∏ e ∈ s.erase b, (q e) (t e)) * (q b) (if b ∈ s then t b else Set.univ) = ∏ i ∈ s, (q i) (t i)
  split_ifs with k; exact prod_erase_mul _ _ k; /-> k : b ∉ s  ⊢ (∏ e ∈ s.erase b, (q e) (t e)) * (q b) Set.univ = ∏ e ∈ s, (q e) (t e) -/ simp [k]

namespace Mix
variable (M : Mix)
lemma c_mem (j : Fin 5) : M.c 0 ≤ M.c j ∧ M.c j ≤ M.c 4 := ⟨M.mono (by omega), M.mono (by omega)⟩
@[simp] lemma c_pos (j) : 0 < M.c j := by linarith [M.lo, M.mono j.zero_le]
@[simp] lemma J_pos : 0 < M.J := by linarith [M.J_mem]
@[simp] lemma w_pos' (j : Fin 5) : 0 < M.w j := M.w_pos j j.2
def Mo (n : ℕ) (s : ℝ) : ℝ := ∑ j : Fin 5, M.w j * M.c j ^ n * exp (-(M.c j * s))
@[simp] lemma Mo_pos (n s) : 0 < M.Mo n s := sum_pos (by simp [exp_pos]) (by simp)
@[simp] lemma Mo_ne (n s) : M.Mo n s ≠ 0 := (M.Mo_pos n s).ne'
lemma dMo (n s) : HasDerivAt (M.Mo n) (-M.Mo (n + 1) s) s :=
  (HasDerivAt.fun_sum fun j _ => ((hasDerivAt_id' s).const_mul _).fun_neg.exp.const_mul _).congr_deriv
    (by rw [Mo, ← sum_neg_distrib]; congr! 1; /-> x✝ : Fin 5;  a✝ : x✝ ∈ univ  ⊢ M.w ↑x✝ * M.c ↑x✝ ^ n * (rexp (-(M.c ↑x✝ * s)) * -(M.c ↑x✝ * 1)) = -(M.w ↑x✝ * M.c ↑x✝ ^ (n + 1) * rexp (-(M.c ↑x✝ * s))) -/ ring)
def cb (s : ℝ) : ℝ := M.Mo 1 s / M.Mo 0 s
def vr (s : ℝ) : ℝ := M.Mo 2 s / M.Mo 0 s - M.cb s ^ 2
def po (j : ℕ) (s : ℝ) : ℝ := M.w j * exp (-(M.c j * s)) / M.Mo 0 s
@[simp] lemma po_pos (j : Fin 5) (s) : 0 < M.po j s := by simp [po, exp_pos]
lemma po_pow (n s) : ∑ j : Fin 5, M.po j s * M.c j ^ n = M.Mo n s / M.Mo 0 s := by
  rw [Mo, sum_div]; unfold po; congr! 1; /-> x✝ : Fin 5;  a✝ : x✝ ∈ univ  ⊢ M.w ↑x✝ * rexp (-(M.c ↑x✝ * s)) / M.Mo 0 s * M.c ↑x✝ ^ n = M.w ↑x✝ * M.c ↑x✝ ^ n * rexp (-(M.c ↑x✝ * s)) / M.Mo 0 s -/ ring
@[simp] lemma po_sum (s) : ∑ j : Fin 5, M.po j s = 1 := by simpa using M.po_pow 0 s
lemma po_c (s) : ∑ j : Fin 5, M.po j s * M.c j = M.cb s := by simpa using! M.po_pow 1 s
lemma po_le {f : Fin 5 → ℝ} {C} (s) (h : ∀ j, f j ≤ C) : ∑ j : Fin 5, M.po j s * f j ≤ C :=
  (sum_le_sum fun j _ => mul_le_mul_of_nonneg_left (h j) (M.po_pos j s).le).trans (by simp [← sum_mul])
lemma cb_ge (s) : 0.03 ≤ M.cb s := by simpa [po_c] using M.po_le s fun j => neg_le_neg (M.lo.trans (M.c_mem j).1)
@[simp] lemma cb_ne (s) : M.cb s ≠ 0 := by simp [cb]
lemma dcb (s) : HasDerivAt M.cb (-M.vr s) s :=
  ((M.dMo 1 s).div (M.dMo 0 s) (by simp)).congr_deriv (by simp only [vr, cb]; /-> ⊢ (-M.Mo (1 + 1) s * M.Mo 0 s - M.Mo 1 s * -M.Mo (0 + 1) s) / M.Mo 0 s ^ 2 = -(M.Mo 2 s / M.Mo 0 s - (M.Mo 1 s / M.Mo 0 s) ^ 2) -/ field [M.Mo_ne 0 s])
lemma dpo (j s) : HasDerivAt (M.po j) (M.po j s * (M.cb s - M.c j)) s :=
  ((((hasDerivAt_id' s).const_mul _).fun_neg.exp.const_mul _).div (M.dMo 0 s) (by simp)).congr_deriv
    (by simp only [po, cb]; /-> ⊢ (M.w j * (rexp (-(M.c j * s)) * -(M.c j * 1)) * M.Mo 0 s - M.w j * rexp (-(M.c j * s)) * -M.Mo (0 + 1) s) / M.Mo 0 s ^ 2 = M.w j * rexp (-(M.c j * s)) / M.Mo 0 s * (M.Mo 1 s / M.Mo 0 s - M.c j) -/ field [M.Mo_ne 0 s])
def La (s : ℝ) : ℝ := -log (M.Mo 0 s)
lemma dLa (s) : HasDerivAt M.La (M.cb s) s := ((M.dMo 0 s).log (by simp)).neg.congr_deriv (by simp [cb, neg_div])
lemma La_mono : StrictMono M.La := strictMono_of_hasDerivAt_pos M.dLa (by simp [cb])
lemma La_surj : M.La.Surjective := fun y => by
  --> ⊢ ∃ a, M.La a = y
  have d : Differentiable ℝ M.La := fun s => (M.dLa s).differentiableAt
  have := mul_sub_le_image_sub_of_le_deriv d fun s => (M.dLa s).deriv ▸ M.cb_ge s
  --> this : ∀ ⦃x y : ℝ⦄, x ≤ y → 3e-2 * (y - x) ≤ M.La y - M.La x
  have h : 0 ≤ |y - M.La 0| / 0.03 := by positivity
  exact intermediate_value_univ (-(|y - M.La 0| / 0.03)) (|y - M.La 0| / 0.03) d.continuous
    (by have a := this h; have b := this (neg_nonpos.2 h); norm_num at a b ⊢; /-> a : 3 / 100 * (|y - M.La 0| / (3 / 100)) ≤ M.La (|y - M.La 0| / (3 / 100)) - M.La 0;  b : 3 / 100 * (|y - M.La 0| / (3 / 100)) ≤ M.La 0 - M.La (-(|y - M.La 0| / (3 / 100)))  ⊢ M.La (-(|y - M.La 0| / (3 / 100))) ≤ y ∧ y ≤ M.La (|y - M.La 0| / (3 / 100)) -/ constructor <;> linarith [abs_le.1 (le_refl |y - M.La 0|)])
def Sf : ℝ ≃o ℝ := (M.La_mono.orderIsoOfSurjective _ M.La_surj).symm
lemma La_Sf (y) : M.La (M.Sf y) = y := M.Sf.symm_apply_apply y
def V (η : ℝ) : ℝ := M.Sf (3 - 3 * cos η)
def V1 (η : ℝ) : ℝ := 3 * sin η / M.cb (M.V η)
def V2 (η : ℝ) : ℝ := (3 * cos η + M.vr (M.V η) * M.V1 η ^ 2) / M.cb (M.V η)
lemma La_V (η) : M.La (M.V η) = 3 - 3 * cos η := M.La_Sf _
lemma dV (η) : HasDerivAt M.V (M.V1 η) η :=
  (((M.dLa _).of_local_left_inverse M.Sf.continuous.continuousAt (by simp) (.of_forall M.La_Sf)).comp η
    (((hasDerivAt_cos η).const_mul 3).const_sub 3)).congr_deriv (by rw [V1, V]; /-> ⊢ (M.cb (M.Sf (3 - 3 * cos η)))⁻¹ * -(3 * -sin η) = 3 * sin η / M.cb (M.Sf (3 - 3 * cos η)) -/ ring)
lemma dV1 (η) : HasDerivAt M.V1 (M.V2 η) η :=
  (((hasDerivAt_sin η).const_mul 3).div ((M.dcb _).comp η (M.dV η)) (by simp)).congr_deriv
    (by simp only [V2, V1, Function.comp]; /-> ⊢ (3 * cos η * M.cb (M.V η) - 3 * sin η * (-M.vr (M.V η) * (3 * sin η / M.cb (M.V η)))) / M.cb (M.V η) ^ 2 = (3 * cos η + M.vr (M.V η) * (3 * sin η / M.cb (M.V η)) ^ 2) / M.cb (M.V η) -/ field [M.cb_ne (M.V η)])
lemma _root_.XY.dcont {f g : ℝ → ℝ} (h : ∀ x, HasDerivAt f (g x) x) : Continuous f :=
  continuous_iff_continuousAt.2 fun x => (h x).continuousAt
@[fun_prop] lemma cMo (n) : Continuous (M.Mo n) := dcont (M.dMo n)
@[fun_prop] lemma ccb : Continuous M.cb := dcont M.dcb
@[fun_prop] lemma cpo (j) : Continuous (M.po j) := dcont (M.dpo j)
@[fun_prop] lemma cV : Continuous M.V := dcont M.dV
@[fun_prop] lemma cV1 : Continuous M.V1 := dcont M.dV1
@[fun_prop] lemma cV2 : Continuous M.V2 := by unfold V2 vr; /-> ⊢ Continuous fun η => (3 * cos η + (M.Mo 2 (M.V η) / M.Mo 0 (M.V η) - M.cb (M.V η) ^ 2) * M.V1 η ^ 2) / M.cb (M.V η) -/ fun_prop (disch := simp)

def cd (l : Lab) (b : Bond) : ℝ := M.c (l b)
instance ellCd (l) : Ell (M.cd l) := by constructor <;> intro b <;> unfold cd <;> linarith [M.lo, M.hi, M.c_mem (l b)]
@[fun_prop] lemma ccd : Continuous M.cd := continuous_pi fun b =>
  (continuous_of_discreteTopology (f := fun j : Fin 5 => M.c j)).comp (continuous_apply b)
@[fun_prop] lemma ccd' (b) : Continuous (M.cd · b) := continuous_pi_iff.1 M.ccd b
lemma cd_lo (l b) : M.c 0 ≤ M.cd l b := (M.c_mem _).1
lemma cd_hi (l b) : M.cd l b ≤ M.c 4 := (M.c_mem _).2
@[simp] lemma cd_pos (l b) : 0 < M.cd l b := M.c_pos _
@[simp] lemma cd_ne (l b) : M.cd l b ≠ 0 := (M.c_pos _).ne'

def lw (η : ℝ) : Measure (Fin 5) := (PMF.ofFintype (fun j : Fin 5 => .ofReal (M.po j (M.V η)))
  (by simp [← ENNReal.ofReal_sum_of_nonneg fun j _ => (M.po_pos j _).le])).toMeasure
instance lwProb (η) : IsProbabilityMeasure (M.lw η) := by unfold lw; /-> ⊢ IsProbabilityMeasure (PMF.ofFintype (fun j => ENNReal.ofReal (M.po (↑j) (M.V η))) ⋯).toMeasure -/ infer_instance
lemma int_lw (η) (f : Fin 5 → ℝ) : ∫ j, f j ∂M.lw η = ∑ j : Fin 5, M.po j (M.V η) * f j := by
  simp [lw, PMF.integral_eq_sum, (M.po_pos _ _).le]
def lab (η : Bond → ℝ) : Measure Lab := .infinitePi fun b => M.lw (η b)
instance labProb (η) : IsProbabilityMeasure (M.lab η) := by unfold lab; /-> ⊢ IsProbabilityMeasure (Measure.infinitePi fun b => M.lw (η b)) -/ infer_instance
@[fun_prop] lemma _root_.XY.cont_gr (b) : Continuous (gr · b) := by unfold gr; /-> ⊢ Continuous fun x => x (hd b) - x b.1 -/ fun_prop
def κ : Kernel Θ Lab := ⟨fun θ => M.lab (gr θ), .measure_of_isPiSystem_of_isProbabilityMeasure generateFrom_squareCylinders.symm
  (isPiSystem_squareCylinders (fun _ => MeasurableSpace.isPiSystem_measurableSet) (by simp)) (by
    --> ⊢ ∀ s ∈ squareCylinders fun i => {s | MeasurableSet s}, Measurable fun a => (M.lab (gr a)) s
    rintro _ ⟨s, t, -, rfl⟩
    --> s : Finset Bond;  t : (i : Bond) → Set ((fun a => Fin 5) i)
    --> ⊢ Measurable fun a => (M.lab (gr a)) ((↑s).pi t)
    simp only [lab, Measure.infinitePi_pi _ fun _ _ => MeasurableSet.of_discrete]
    --> ⊢ Measurable fun a => ∏ i ∈ s, (M.lw (gr a i)) (t i)
    classical simp only [lw, PMF.toMeasure_apply_fintype, Set.indicator_apply, ← sum_filter, PMF.ofFintype_apply]
    --> ⊢ Measurable fun a => ∏ i ∈ s, ∑ j with j ∈ t i, ENNReal.ofReal (M.po (↑j) (M.V (gr a i)))
    fun_prop)⟩
instance κMarkov : IsMarkovKernel M.κ := ⟨fun _ => M.labProb _⟩
/-- The joint law of the angles and the labels. -/
def μj : Measure Jt := μr ⊗ₘ M.κ
instance μjProb : IsProbabilityMeasure M.μj := by unfold μj; /-> ⊢ IsProbabilityMeasure (μr ⊗ₘ M.κ) -/ infer_instance
lemma fst_mp : MeasurePreserving Prod.fst M.μj μr := ⟨measurable_fst, Measure.fst_compProd ..⟩
lemma ae_cube : ∀ᵐ ω ∂M.μj, ω.1 ∈ cube := M.fst_mp.quasiMeasurePreserving.ae XY.ae_cube
instance μjCS : CS M.μj := ⟨fun _ h => Measure.restrict_eq_self_of_ae_mem (s := cube ×ˢ Set.univ) (M.ae_cube.mono fun _ h => ⟨h, trivial⟩) ▸
  h.continuousOn.integrableOn_compact (cube_cpt.prod isCompact_univ)⟩
lemma int_μj (f : Jt → ℝ) (h : Continuous f := by fun_prop) : ∫ ω, f ω ∂M.μj = ∫ θ, ∫ l, f (θ, l) ∂M.lab (gr θ) ∂μr :=
  Measure.integral_compProd (cint (m := M.μj))
lemma jmono {f g : Jt → ℝ} (h : ∀ ω : Jt, (∀ x, |ω.1 x| ≤ π) → f ω ≤ g ω) (hf : Continuous f := by fun_prop) (hg : Continuous g := by fun_prop) :
    ∫ ω, f ω ∂M.μj ≤ ∫ ω, g ω ∂M.μj := integral_mono_ae cint cint (M.ae_cube.mono fun ω k => h ω fun x => abs_le.2 (k x trivial))

theorem jinv (a : Aut) (f : Jt → ℝ) (h : Continuous f := by fun_prop) :
    ∫ ω, f (fun x => ω.1 (a.s x), fun b => ω.2 (a.t b)) ∂M.μj = ∫ ω, f ω ∂M.μj := by
  rw [M.int_μj _, M.int_μj _]; symm
  --> ⊢ ∫ (θ : Θ), ∫ (l : Lab), f (θ, l) ∂M.lab (gr θ) ∂μr = ∫ (θ : Θ), ∫ (l : Lab), f (fun x => (θ, l).1 (a.s x), fun b => (θ, l).2 (a.t b)) ∂M.lab (gr θ) ∂μr
  rw [← a.sym.μr.integral_comp (MeasurableEquiv.arrowCongr' a.s.symm (.refl ℝ)).measurableEmbedding]
  --> ⊢ ∫ (x : Θ), ∫ (l : Lab), f (fun x_1 => x (a.s x_1), l) ∂M.lab (gr fun x_1 => x (a.s x_1)) ∂μr = …
  refine icongr fun θ => (MeasurePreserving.ic ⟨by fun_prop, ?_⟩ fun l => f (_, l)).symm
  --> θ : Θ  ⊢ Measure.map (fun l b => (θ, l).2 (a.t b)) (M.lab (gr θ)) = M.lab (gr fun x => θ (a.s x))
  rw [lab, Measure.map_infinitePi_infinitePi_of_inj a.t.injective]; /-> ⊢ (Measure.infinitePi fun i => M.lw (gr θ (a.t i))) = M.lab (gr fun x => θ (a.s x)) -/ simp [lab, gr]

lemma int_lab (η η' b) (k : ∀ e ≠ b, η' e = η e) (f : Lab → ℝ) (h : Continuous f := by fun_prop) :
    ∫ l, f l ∂M.lab η = ∫ l, ∑ j : Fin 5, M.po j (M.V (η b)) * f (update l b j) ∂M.lab η' := by
  rw [lab, ← (resample (fun b => M.lw (η' b)) _ b (by simp +contextual [k])).ic f, integral_prod _ cint]
  --> ⊢ (∫ (x : Bond → Fin 5), ∫ (y : Fin 5), f (update (x, y).1 b (x, y).2) ∂M.lw (η b) ∂Measure.infinitePi fun b => M.lw (η' b)) = …
  simp only [int_lw, lab]

theorem jres (b) (f : Jt → ℝ) (h : Continuous f := by fun_prop) :
    ∫ ω, f ω ∂M.μj = ∫ ω, ∑ j : Fin 5, M.po j (M.V (gr ω.1 b)) * f (ω.1, update ω.2 b j) ∂M.μj := by
  rw [M.int_μj _, M.int_μj _]; /-> ⊢ ∫ (θ : Θ), ∫ (l : Lab), f (θ, l) ∂M.lab (gr θ) ∂μr = ∫ (θ : Θ), ∫ (l : Lab), ∑ j, M.po (↑j) (M.V (gr (θ, l).1 b)) * f ((θ, l).1, update (θ, l).2 b j) ∂M.lab (gr θ) ∂μr -/ exact icongr fun θ => M.int_lab _ _ b (fun _ _ => rfl) _
lemma jres_c (b) (f : Θ → ℝ) (h : Continuous f := by fun_prop) :
    ∫ ω, M.cd ω.2 b * f ω.1 ∂M.μj = ∫ ω, M.cb (M.V (gr ω.1 b)) * f ω.1 ∂M.μj := by
  rw [M.jres b _]; /-> ⊢ ∫ (ω : Jt), ∑ j, M.po (↑j) (M.V (gr ω.1 b)) * (M.cd (ω.1, update ω.2 b j).2 b * f (ω.1, update ω.2 b j).1) ∂M.μj = … -/ simp [cd, ← mul_assoc, ← sum_mul, po_c]

lemma lab_free (S : Finset Bond) (η η' : Bond → ℝ) (k : ∀ e ∉ S, η e = η' e) (f : Lab → ℝ) (h : Continuous f) :
    ∫ l, f l * exp (∑ b ∈ S, (M.cd l b * M.V (η b) + 3 * cos (η b))) ∂M.lab η =
    ∫ l, f l * exp (∑ b ∈ S, (M.cd l b * M.V (η' b) + 3 * cos (η' b))) ∂M.lab η' := by
  induction S using Finset.cons_induction generalizing f η with
  --> k : ∀ e ∉ ∅, η e = η' e
  --> ⊢ ∫ (l : Lab), f l * rexp (∑ b ∈ ∅, …) ∂M.lab η = ∫ (l : Lab), f l * rexp (∑ b ∈ ∅, …) ∂M.lab η'
  | empty => rw [funext fun e => k e (by simp)]
  | cons b S hb ih =>
    --> b : Bond;  hb : b ∉ S
    --> ih : ∀ (η : Bond → ℝ), (∀ e ∉ S, η e = η' e) → ∀ (f : Lab → ℝ), Continuous f → ∫ (l : Lab), f l * rexp (∑ b ∈ S, (M.cd l b * M.V (η b) + 3 * cos (η b))) ∂M.lab η = ∫ (l : Lab), f l * rexp (∑ b ∈ S, (M.cd l b * M.V (η' b) + 3 * cos (η' b))) ∂M.lab η'
    --> k : ∀ e ∉ cons b S hb, η e = η' e
    --> ⊢ ∫ (l : Lab), f l * rexp (∑ b ∈ cons b S hb, …) ∂M.lab η = ∫ (l : Lab), f l * rexp (∑ b ∈ cons b S hb, …) ∂M.lab η'
    have n {e} (h : e ∈ S) : e ≠ b := ne_of_mem_of_not_mem h hb
    simp only [sum_cons, exp_add (_ + _), ← mul_assoc]
    --> ⊢ ∫ (l : Lab), f l * rexp … * rexp (∑ b ∈ S, (M.cd l b * M.V (η b) + 3 * cos (η b))) ∂M.lab η = ∫ (l : Lab), f l * rexp … * rexp (∑ b ∈ S, (M.cd l b * M.V (η' b) + 3 * cos (η' b))) ∂M.lab η'
    rw [← ih (update η b (η' b)) (by grind) _ (by fun_prop), M.int_lab η η b (by simp) _, M.int_lab (update η b (η' b)) η b (by grind) _]
    refine icongr fun l => sum_congr rfl fun j _ => ?_
    --> l : Lab;  j : Fin 5;  x✝ : j ∈ univ
    --> ⊢ M.po (↑j) (M.V (η b)) * (f (update l b j) * rexp (M.cd (update l b j) b * M.V (η b) + 3 * cos (η b)) * rexp (∑ b_1 ∈ S, (M.cd (update l b j) b_1 * M.V (η b_1) + 3 * cos (η b_1)))) = M.po (↑j) (M.V (update η b (η' b) b)) * (f (update l b j) * rexp (M.cd (update l b j) b * M.V (η' b) + 3 * cos (η' b)) * rexp (∑ b_1 ∈ S, (M.cd (update l b j) b_1 * M.V (update η b (η' b) b_1) + 3 * cos (update η b (η' b) b_1))))
    have (η : _) : M.Mo 0 (M.V η) = exp (3 * cos η - 3) := by rw [← neg_sub, ← M.La_V]; /-> ⊢ M.Mo 0 (M.V η) = rexp (-M.La (M.V η)) -/ simp [La, exp_log]
    simp +contextual [n, cd, po, this, exp_add, exp_sub, exp_neg]; /-> ⊢ M.w ↑j * (rexp (M.c ↑j * M.V (η b)))⁻¹ / (rexp (3 * cos (η b)) / rexp 3) * (f (update l b j) * (rexp (M.c ↑j * M.V (η b)) * rexp (3 * cos (η b))) * rexp (∑ x ∈ S, (M.c ↑(l x) * M.V (η x) + 3 * cos (η x)))) = M.w ↑j * (rexp (M.c ↑j * M.V (η' b)))⁻¹ / (rexp (3 * cos (η' b)) / rexp 3) * (f (update l b j) * (rexp (M.c ↑j * M.V (η' b)) * rexp (3 * cos (η' b))) * rexp (∑ x ∈ S, (M.c ↑(l x) * M.V (η x) + 3 * cos (η x)))) -/ field

def U (x : Site) (ω : Jt) : ℝ := ∑ b ∈ touch {x}, M.cd ω.2 b * M.V (gr ω.1 b)
@[fun_prop] lemma cU (x) : Continuous (M.U x) := by unfold U; /-> ⊢ Continuous fun ω => ∑ b ∈ touch {x}, M.cd ω.2 b * M.V (gr ω.1 b) -/ fun_prop

theorem jdlr (x) (f : Jt → ℝ) (h : Continuous f) (k : ∀ θ l, ∫ t, f (update θ x t, l) ∂uni = 0) : ∫ ω, f ω * exp (M.U x ω) ∂M.μj = 0 := by
  let m := μr.withDensity fun θ => .ofReal (exp (-Hr (touch {x}) θ))
  have mp : MeasurePreserving (fun p => update p.1 x p.2) (m.prod uni) m := ⟨measurable_update', Measure.ext_of_lintegral _ fun f hf => by
    --> h : Continuous f✝;  k : ∀ (θ : Site → ℝ) (l : Lab), ∫ (t : ℝ), f✝ (update θ x t, l) ∂uni = 0
    --> f : (Site → ℝ) → ENNReal;  hf : Measurable f
    --> ⊢ ∫⁻ (a : Site → ℝ), f a ∂Measure.map (fun p => update p.1 x p.2) (m.prod uni) = ∫⁻ (a : Site → ℝ), f a ∂m
    rw [lintegral_map hf measurable_update', lintegral_prod _ (by fun_prop), lintegral_withDensity_eq_lintegral_mul _ (by fun_prop) (by fun_prop),
      lintegral_withDensity_eq_lintegral_mul _ (by fun_prop) hf]
    --> ⊢ ∫⁻ (a : Θ), ((fun θ => ENNReal.ofReal (rexp (-Hr (touch {x}) θ))) * fun x_1 => ∫⁻ (y : ℝ), f (update (x_1, y).1 x (x_1, y).2) ∂uni) a ∂μr = ∫⁻ (a : Site → ℝ), ((fun θ => ENNReal.ofReal (rexp (-Hr (touch {x}) θ))) * f) a ∂μr
    exact dlr_r subset_rfl f hf⟩
  let F (θ) := ∫ l, f (θ, l) * exp (∑ b ∈ touch {x}, (M.cd l b * M.V (gr θ b) + 3 * cos (gr θ b))) ∂M.lab (gr θ)
  have e (θ) : exp (-Hr (touch {x}) θ) * F θ = ∫ l, f (θ, l) * exp (M.U x (θ, l)) ∂M.lab (gr θ) := by
    simp [F, ← integral_const_mul, mul_left_comm (exp _), ← exp_add, sum_add_distrib, Hr, gr, U]
  have i : Integrable F m := by
    rw [integrable_withDensity_iff_integrable_smul' (by fun_prop) (by simp)]
    --> ⊢ Integrable (fun x_1 => (ENNReal.ofReal (rexp (-Hr (touch {x}) x_1))).toReal • F x_1) μr
    simpa [exp_nonneg, e] using! Integrable.integral_compProd (cint (m := M.μj) (f := fun ω => f ω * exp (M.U x ω)))
  trans ∫ θ, F θ ∂m
  --> ⊢ ∫ (ω : Jt), f ω * rexp (M.U x ω) ∂M.μj = ∫ (θ : Θ), F θ ∂m
  · rw [M.int_μj _, integral_withDensity_eq_integral_toReal_smul (by fun_prop) (by simp)]; /-> ⊢ ∫ (θ : Θ), ∫ (l : Lab), f (θ, l) * rexp (M.U x (θ, l)) ∂M.lab (gr θ) ∂μr = ∫ (x_1 : Θ), (ENNReal.ofReal (rexp (-Hr (touch {x}) x_1))).toReal • F x_1 ∂μr -/ simp [exp_nonneg, e]
  --> ⊢ ∫ (θ : Θ), F θ ∂m = 0
  rw [← mp.map_eq, integral_map mp.aemeasurable (mp.map_eq.symm ▸ i.1)]
  --> ⊢ ∫ (x_1 : Θ × ℝ), F (update x_1.1 x x_1.2) ∂m.prod uni = 0
  refine (integral_prod _ (mp.integrable_comp_of_integrable i)).trans (integral_eq_zero_of_ae (.of_forall fun θ => ?_))
  --> θ : Θ  ⊢ (fun x_1 => ∫ (y : ℝ), (F ∘ fun p => update p.1 x p.2) (x_1, y) ∂uni) θ = 0 θ
  refine (icongr fun t => M.lab_free (touch {x}) (gr (update θ x t)) (gr θ) (by simp +contextual [gr]) _ (by fun_prop)).trans ?_
  --> ⊢ ∫ (x_1 : ℝ), ∫ (l : Lab), f ((fun p => update p.1 x p.2) (θ, x_1), l) * rexp (∑ b ∈ touch {x}, (M.cd l b * M.V (gr θ b) + 3 * cos (gr θ b))) ∂M.lab (gr θ) ∂uni = 0 θ
  rw [integral_integral_swap]; /-> ⊢ ∫ (y : Lab), ∫ (x_1 : ℝ), f (…, y) * rexp (∑ b ∈ touch {x}, (M.cd y b * M.V (gr θ b) + 3 * cos (gr θ b))) ∂uni ∂M.lab (gr θ) = 0 θ -/ simp [integral_mul_const, k]
  --> ⊢ Integrable (Function.uncurry fun x_1 l => …) (uni.prod (M.lab (gr θ)))
  rw [uni, Measure.prod_smul_left, Measure.restrict_prod_eq_prod_univ]
  --> ⊢ Integrable … ((ENNReal.ofReal (2 * π))⁻¹ • (ℙ.prod (M.lab (gr θ))).restrict (Set.Icc (-π) π ×ˢ Set.univ))
  exact ((Continuous.continuousOn (by fun_prop)).integrableOn_compact (isCompact_Icc.prod isCompact_univ)).integrable.smul_measure (by simp [pi_pos])

@[fun_prop] lemma _root_.XY.cont_uni {X : Type} [TopologicalSpace X] {f : X → ℝ → ℝ} (h : Continuous fun p : X × ℝ => f p.1 p.2) :
    Continuous fun x => ∫ t, f x t ∂uni := by
  simp only [uni, integral_smul_measure, integral_Icc_eq_integral_Ioc, ← intervalIntegral.integral_of_le (neg_le_self pi_nonneg)]
  --> ⊢ Continuous[inst✝, _] fun x => (ENNReal.ofReal (2 * π))⁻¹.toReal • ∫ (t : ℝ) in -π..π, f x t
  fun_prop
def Zx (x : Site) (ω : Jt) : ℝ := 2 * π * ∫ t, exp (-M.U x (update ω.1 x t, ω.2)) ∂uni
lemma Zx_pos (x ω) : 0 < M.Zx x ω := mul_pos two_pi_pos (integral_exp_pos cint)
/-- The conditional density of the angle at `x`, at π. -/
def bt (x : Site) (ω : Jt) : ℝ := exp (-M.U x (update ω.1 x π, ω.2)) / M.Zx x ω
@[fun_prop] lemma cbt (x) : Continuous (M.bt x) := .div (by fun_prop) (by unfold Zx; fun_prop) fun _ => (M.Zx_pos ..).ne'
lemma bt_pos (x ω) : 0 < M.bt x ω := div_pos (exp_pos _) (M.Zx_pos ..)
def cur (ω : Jt) (b : Bond) : ℝ := M.cd ω.2 b * M.V1 (gr ω.1 b)
@[fun_prop] lemma ccur (b) : Continuous (M.cur · b) := by unfold cur; /-> ⊢ Continuous fun x => M.cd x.2 b * M.V1 (gr x.1 b) -/ fun_prop
@[fun_prop] lemma _root_.XY.cont_dv (x) : Continuous (dv · x) := by unfold dv; /-> ⊢ Continuous fun x_1 => ∑ i, (x_1 (x - ee i, i) - x_1 (x, i)) -/ fun_prop
end Mix

structure Dif (Z : Jt → ℝ) (Z' : Jt → Θ → ℝ) : Prop where
  c : Continuous Z
  c' : Continuous fun p : Jt × Θ => Z' p.1 p.2
  lin : ∀ ω a φ ψ, Z' ω (fun x => a * φ x + ψ x) = a * Z' ω φ + Z' ω ψ
  d : ∀ θ l x t, HasDerivAt (fun t => Z (update θ x t, l)) (Z' (update θ x t, l) (δ x)) t

namespace Dif
variable {Z W : Jt → ℝ} {Z' W' : Jt → Θ → ℝ}
lemma pt (y) : Dif (·.1 y) fun _ φ => φ y := ⟨by fun_prop, by fun_prop, by simp, fun θ l x t => by
  --> ⊢ HasDerivAt (fun t => (update θ x t, l).1 y) (δ x y) t
  by_cases h : y = x <;> simp [δ, h, hasDerivAt_id', hasDerivAt_const]⟩
lemma comp (h : Dif Z Z') {f f' : Lab → ℝ → ℝ} (d : ∀ l t, HasDerivAt (f l) (f' l t) t)
    (hf : Continuous fun p : Lab × ℝ => f p.1 p.2 := by fun_prop) (hf' : Continuous fun p : Lab × ℝ => f' p.1 p.2 := by fun_prop) :
    Dif (fun ω => f ω.2 (Z ω)) fun ω φ => f' ω.2 (Z ω) * Z' ω φ := by
  obtain ⟨_, _, a, b⟩ := h
  --> c✝ : Continuous Z;  c'✝ : Continuous fun p => Z' p.1 p.2
  --> a : ∀ (ω : Jt) (a : ℝ) (φ ψ : Θ), (Z' ω fun x => a * φ x + ψ x) = a * Z' ω φ + Z' ω ψ
  --> b : ∀ (θ : Site → ℝ) (l : Lab) (x : Site) (t : ℝ), HasDerivAt (fun t => Z (update θ x t, l)) (Z' (update θ x t, l) (δ x)) t
  exact ⟨by fun_prop, by fun_prop, by intros; rw [a]; ring, fun θ l x t => (d l _).comp t (b θ l x t)⟩
lemma add (h : Dif Z Z') (k : Dif W W') : Dif (fun ω => Z ω + W ω) fun ω φ => Z' ω φ + W' ω φ :=
  ⟨h.1.add k.1, h.2.add k.2, by intros; rw [h.3, k.3]; ring, fun θ l x t => (h.4 θ l x t).add (k.4 θ l x t)⟩
lemma sub (h : Dif Z Z') (k : Dif W W') : Dif (fun ω => Z ω - W ω) fun ω φ => Z' ω φ - W' ω φ :=
  ⟨h.1.sub k.1, h.2.sub k.2, by intros; rw [h.3, k.3]; ring, fun θ l x t => (h.4 θ l x t).sub (k.4 θ l x t)⟩
lemma mul (h : Dif Z Z') (k : Dif W W') : Dif (fun ω => Z ω * W ω) fun ω φ => Z' ω φ * W ω + Z ω * W' ω φ :=
  ⟨h.1.mul k.1, (h.2.mul k.1.fst').add (h.1.fst'.mul k.2), by intros; rw [h.3, k.3]; ring, fun θ l x t => (h.4 θ l x t).mul (k.4 θ l x t)⟩
lemma gr (b) : Dif (fun ω => gr ω.1 b) fun _ φ => gr φ b := (pt _).sub (pt _)
lemma sum {ι : Type} (s : Finset ι) {Z : ι → Jt → ℝ} {Z' : ι → Jt → Θ → ℝ} (h : ∀ i, Dif (Z i) (Z' i)) :
    Dif (fun ω => ∑ i ∈ s, Z i ω) fun ω φ => ∑ i ∈ s, Z' i ω φ := by
  induction s using Finset.cons_induction with
  --> ⊢ Dif (fun ω => ∑ i ∈ ∅, Z i ω) fun ω φ => ∑ i ∈ ∅, Z' i ω φ
  | empty => simpa using (pt 0).sub (pt 0)
  --> i : ι;  h✝ : i ∉ s;  ih : Dif (fun ω => ∑ i ∈ s, Z i ω) fun ω φ => ∑ i ∈ s, Z' i ω φ
  --> ⊢ Dif (fun ω => ∑ i ∈ cons i s h✝, Z i ω) fun ω φ => ∑ i ∈ cons i s h✝, Z' i ω φ
  | cons i s _ ih => simpa using (h i).add ih
lemma lsum (h : Dif Z Z') (ω) (s : Finset Site) (a : Θ) : Z' ω (fun y => ∑ x ∈ s, a x * δ x y) = ∑ x ∈ s, a x * Z' ω (δ x) := by
  induction s using Finset.cons_induction with
  --> ⊢ (Z' ω fun y => ∑ x ∈ ∅, a x * δ x y) = ∑ x ∈ ∅, a x * Z' ω (δ x)
  | empty => simpa using h.3 ω (-1) 0 0
  --> i : Site;  h✝ : i ∉ s;  ih : (Z' ω fun y => ∑ x ∈ s, a x * δ x y) = ∑ x ∈ s, a x * Z' ω (δ x)
  --> ⊢ (Z' ω fun y => ∑ x ∈ cons i s h✝, a x * δ x y) = ∑ x ∈ cons i s h✝, a x * Z' ω (δ x)
  | cons i s _ ih => simp only [sum_cons, h.3, ih]
end Dif

def jump (Z : Jt → ℝ) (x : Site) (ω : Jt) : ℝ := Z (update ω.1 x π, ω.2) - Z (update ω.1 x (-π), ω.2)
lemma trig_pi (θ x b) : cos (gr (update θ x (-π)) b) = cos (gr (update θ x π) b) ∧ sin (gr (update θ x (-π)) b) = sin (gr (update θ x π) b) := by
  simp [gr, cos_sub, sin_sub, Function.apply_update fun _ => cos, Function.apply_update fun _ => sin]

theorem Mix.ibp_site (M : Mix) {Z Z'} (h : Dif Z Z') (x) :
    ∫ ω, Z' ω (δ x) - dv (M.cur ω) x * Z ω ∂M.μj = ∫ ω, jump Z x ω * M.bt x ω ∂M.μj := by
  obtain ⟨_, _, -, d⟩ := h
  --> c✝ : Continuous Z;  c'✝ : Continuous fun p => Z' p.1 p.2
  --> d : ∀ (θ : Site → ℝ) (l : Lab) (x : Site) (t : ℝ), HasDerivAt (fun t => Z (update θ x t, l)) (Z' (update θ x t, l) (δ x)) t
  have _ : Continuous (jump Z x) := by unfold jump; /-> ⊢ Continuous fun ω => Z (update ω.1 x π, ω.2) - Z (update ω.1 x (-π), ω.2) -/ fun_prop
  rw [← sub_eq_zero, ← isub (by fun_prop) (by fun_prop)]
  --> ⊢ ∫ (x_1 : Jt), Z' x_1 (δ x) - dv (M.cur x_1) x * Z x_1 - jump Z x x_1 * M.bt x x_1 ∂M.μj = 0
  simpa [mul_assoc, ← exp_add] using
    M.jdlr x (fun ω => (Z' ω (δ x) - dv (M.cur ω) x * Z ω - jump Z x ω * M.bt x ω) * exp (-M.U x ω)) (by fun_prop) fun θ l => by
    --> θ : Site → ℝ;  l : Lab
    --> ⊢ ∫ (t : ℝ), (Z' (update θ x t, l) (δ x) - dv (M.cur (update θ x t, l)) x * Z (update θ x t, l) - jump Z x (update θ x t, l) * M.bt x (update θ x t, l)) * rexp (-M.U x (update θ x t, l)) ∂uni = 0
    have e (t) : jump Z x (update θ x t, l) * M.bt x (update θ x t, l) = jump Z x (θ, l) * M.bt x (θ, l) := by simp [jump, bt, Zx]
    have dU : Dif (M.U x) _ := .sum _ fun b => (Dif.gr b).comp fun l t => (M.dV t).const_mul (M.cd l b)
    --> dU : Dif (M.U x) fun ω φ => ∑ i ∈ touch {x}, M.cd ω.2 i * M.V1 (gr ω.1 i) * gr φ i
    simp only [e, sub_mul (_ - _)]; ilin
    --> ⊢ ∫ (x_1 : ℝ), (Z' (update θ x x_1, l) (δ x) - dv (M.cur (update θ x x_1, l)) x * Z (update θ x x_1, l)) * rexp (-M.U x (update θ x x_1, l)) ∂uni - jump Z x (θ, l) * M.bt x (θ, l) * ∫ (a : ℝ), rexp (-M.U x (update θ x a, l)) ∂uni = 0
    nth_rw 1 [uni, integral_smul_measure, integral_Icc_eq_integral_Ioc, ← intervalIntegral.integral_of_le (neg_le_self pi_nonneg),
      intervalIntegral.integral_eq_sub_of_hasDerivAt (fun t _ => ((d θ l x t).mul (dU.4 θ l x t).fun_neg.exp).congr_deriv ?_)
      (Continuous.intervalIntegrable (by fun_prop) ..)]
    --> ⊢ (ENNReal.ofReal (2 * π))⁻¹.toReal • (((fun t => Z (update θ x t, l)) * fun x_1 => rexp (-M.U x (update θ x x_1, l))) π - ((fun t => Z (update θ x t, l)) * fun x_1 => rexp (-M.U x (update θ x x_1, l))) (-π)) - … = 0
    · have p : M.U x (update θ x (-π), l) = M.U x (update θ x π, l) := by simp only [U, V, trig_pi]
      have := right_ne_zero_of_mul (M.Zx_pos x (θ, l)).ne'
      --> this : ∫ (t : ℝ), rexp (-M.U x (update (θ, l).1 x t, (θ, l).2)) ∂uni ≠ 0
      simp [p, pi_nonneg, jump, bt, Zx] at this ⊢; /-> this : ¬∫ (t : ℝ), rexp (-M.U x (update θ x t, l)) ∂uni = 0  ⊢ π⁻¹ * 2⁻¹ * (Z (update θ x π, l) * rexp (-M.U x (update θ x π, l)) - Z (update θ x (-π), l) * rexp (-M.U x (update θ x π, l))) - (Z (update θ x π, l) - Z (update θ x (-π), l)) * (rexp (-M.U x (update θ x π, l)) / (2 * π * ∫ (t : ℝ), rexp (-M.U x (update θ x t, l)) ∂uni)) * ∫ (t : ℝ), rexp (-M.U x (update θ x t, l)) ∂uni = 0 -/ field
    --> t : ℝ;  x✝ : t ∈ Set.uIcc (-π) π
    --> ⊢ Z' (update θ x t, l) (δ x) * rexp (-M.U x (update θ x t, l)) + Z (update θ x t, l) * (rexp (-M.U x (update θ x t, l)) * -∑ i ∈ touch {x}, M.cd (update θ x t, l).2 i * M.V1 (gr (update θ x t, l).1 i) * gr (δ x) i) = (Z' (update θ x t, l) (δ x) - dv (M.cur (update θ x t, l)) x * Z (update θ x t, l)) * rexp (-M.U x (update θ x t, l))
    · rw [← dot_dv, dot_fin (B := touch {x}) (by simp +contextual [gr, δ])]; simp only [cur, mul_comm (gr _ _)]; /-> ⊢ … + Z (update θ x t, l) * (rexp (-M.U x (update θ x t, l)) * -∑ x_1 ∈ touch {x}, M.cd l x_1 * M.V1 (gr (update θ x t) x_1) * gr (δ x) x_1) = (Z' (update θ x t, l) (δ x) - (∑ i ∈ touch {x}, M.cd l i * M.V1 (gr (update θ x t) i) * gr (δ x) i) * Z (update θ x t, l)) * rexp (-M.U x (update θ x t, l)) -/ ring

end XY
end
end

section -- X.Stein

open MeasureTheory Filter Topology Finset Real
open Problem (Site)
noncomputable section
namespace XY

open Function (update)
open Numerics (rho NG NT)

/-- Collects integrals into one. -/
macro "icol" loc:(Lean.Parser.Tactic.location)? : tactic => `(tactic| simp (disch := (intros; apply CS.int; fun_prop)) only
  [← integral_const_mul, ← integral_mul_const, ← integral_div, ← integral_neg, ← integral_sub, ← integral_add, ← integral_finset_sum] $[$loc]?)
def Cl  (d : ℕ) (η : ℝ) : Prop := d < 512 ∧ |(|η|) - d * (π / 256)| ≤ π / 256
def TS (B : ℕ → ℝ) : ℝ := ∑ i ∈ range 512, ∑ j ∈ range 512, rho i j * B (Numerics.dist i j)
lemma Λm_pos : 0 < Λm := exp_pos _
lemma pot_P {Λ c x} [Ell c] (hx : L2 x) (z) : pot (PΛ Λ c x) z = QΛ Λ c x (gx z) := by rw [Q_comm Λ c x _, pot, dot_comm, QΛ]
lemma Grd.zero {Λ : Finset Site} {u} (h : Grd Λ u) (b) (hb : b ∉ touch Λ) : u b = 0 := by
  simp at hb; /-> hb : b.1 ∉ Λ ∧ hd b ∉ Λ -/ rw [← h.gr_pot, gr, h.pot_zero hb.1, h.pot_zero hb.2, sub_self]
lemma map_top (s : Site ≃ Site) : Tendsto (Finset.map s.toEmbedding) atTop atTop :=
  (tendsto_finset_image_atTop_atTop (j := s) s.right_inv).congr (by simp [map_eq_image])
lemma coe_map' (s : Site ≃ Site) (Λ : Finset Site) : (Λ.map s.symm.toEmbedding : Set Site) = s ⁻¹' Λ := by ext; /-> x✝ : Site  ⊢ x✝ ∈ ↑(Finset.map s.symm.toEmbedding Λ) ↔ x✝ ∈ ⇑s ⁻¹' ↑Λ -/ simp

namespace Mix
variable (M : Mix) {x : Bond → ℝ}
def Y (Λ : Finset Site) (x : Bond → ℝ) (ω : Jt) : ℝ := ∑ b ∈ touch Λ, PΛ Λ (M.cd ω.2) x b * M.cur ω b
lemma dY (Λ) (hx : L2 x) : Dif (M.Y Λ x) fun ω φ => ∑ b ∈ touch Λ, PΛ Λ (M.cd ω.2) x b * (M.cd ω.2 b * M.V2 (gr ω.1 b)) * gr φ b :=
  .sum _ fun b => (Dif.gr b).comp fun l t => ((M.dV1 t).const_mul (M.cd l b)).const_mul (PΛ Λ (M.cd l) x b)
@[fun_prop] lemma cY (Λ) (hx : L2 x) : Continuous (M.Y Λ x) := (M.dY Λ hx).1
lemma Y_pi (Λ θ z l) : M.Y Λ x (update θ z (-π), l) = M.Y Λ x (update θ z π, l) := by simp only [Y, cur, V1, V, trig_pi]
lemma sum_Q (Λ : Finset Site) (l y) (hx : L2 x) :
    ∑ b ∈ touch Λ, PΛ Λ (M.cd l) y b * (M.cd l b * PΛ Λ (M.cd l) x b) = QΛ Λ (M.cd l) x y :=
  (hasSum_sum_of_ne_finset_zero fun b h => by simp [(P_grd ..).zero b h]).unique (hQ Λ _ x y)
lemma Qg_le (Λ l z) : M.c 0 * QΛ Λ (M.cd l) (gx z) (gx z) ≤ GG 0 :=
  (Q_le Λ _ _ (M.c_pos 0) (M.cd_lo l) (gx_l2 z) fun _ => rfl).trans_eq (gx_norm z)
lemma Qδ_le (Λ l b) : M.c 0 * QΛ Λ (M.cd l) (δ b) (δ b) ≤ 1 / 3 :=
  (Q_le Λ _ _ (M.c_pos 0) (M.cd_lo l) (dip_grd b).1 (dv_dip b)).trans_eq (dip_norm b)
lemma _root_.XY.Q_cs (Λ c x y) [Ell c] (hx : L2 x := by fun_prop) (hy : L2 y := by fun_prop) : QΛ Λ c x y ^ 2 ≤ QΛ Λ c x x * QΛ Λ c y y :=
  sq_le_of_quad fun t => ((((hQ Λ c x x).mul_left _).add ((hQ Λ c x y).mul_left _)).add (hQ Λ c y y)).nonneg fun b => by
    --> ⊢ 0 ≤ t ^ 2 * (PΛ Λ c x b * (c b * PΛ Λ c x b)) + 2 * t * (PΛ Λ c y b * (c b * PΛ Λ c x b)) + PΛ Λ c y b * (c b * PΛ Λ c y b)
    linarith [mul_nonneg (Ell.pos c b).le (sq_nonneg (t * PΛ Λ c x b + PΛ Λ c y b))]
lemma Q_bd {y} (hx : L2 x) (hy : L2 y) : ∃ C, ∀ Λ l, |QΛ Λ (M.cd l) x y| ≤ C :=
  ⟨√(dot x x) * √(100 ^ 2 * dot y y), fun Λ l => (dcs' _ _).trans (by gcongr; /-> ⊢ dot (PΛ Λ (M.cd l) y) (PΛ Λ (M.cd l) y) ≤ 100 ^ 2 * dot y y -/ linarith [P_norm Λ (M.cd l) y (by norm_num) Ell.lo])⟩
lemma int_lim {y} (hx : L2 x) (hy : L2 y) (f : Jt → ℝ → ℝ) (hf : Continuous fun p : Jt × ℝ => f p.1 p.2 := by fun_prop) :
    Tendsto (fun Λ : Finset Site => ∫ ω, f ω (QΛ Λ (M.cd ω.2) x y) ∂M.μj) atTop (𝓝 (∫ ω, f ω (QQ (M.cd ω.2) x y) ∂M.μj)) := by
  obtain ⟨C, h⟩ := M.Q_bd hx hy
  --> C : ℝ;  h : ∀ (Λ : Set Site) (l : Lab), |QΛ Λ (M.cd l) x y| ≤ C
  obtain ⟨D, k⟩ := ((cube_cpt.prod isCompact_univ).prod (isCompact_Icc (a := -C) (b := C))).exists_bound_of_continuousOn hf.continuousOn
  --> D : ℝ;  k : ∀ x ∈ (cube ×ˢ Set.univ) ×ˢ Set.Icc (-C) C, ‖f x.1 x.2‖ ≤ D
  exact tendsto_integral_filter_of_norm_le_const (.of_forall fun _ => Continuous.aestronglyMeasurable (by fun_prop))
    ⟨D, .of_forall fun _ => M.ae_cube.mono fun ω c => k (ω, _) ⟨⟨c, trivial⟩, abs_le.1 (h ..)⟩⟩
    (.of_forall fun ω => (Continuous.tendsto (f := f ω) (by fun_prop) _).comp (Q_lim _ x y))

def wt (a : ℝ × ℝ) (l : Lab) (b : Bond) : ℝ := a.1 + a.2 * M.cd l b
@[fun_prop] lemma cwt (a b) : Continuous (M.wt a · b) := by unfold wt; /-> ⊢ Continuous fun x => a.1 + a.2 * M.cd x b -/ fun_prop
lemma wt_eq (a b) (f : Θ → ℝ) (h : Continuous f := by fun_prop) : ∫ ω, M.wt a ω.2 b * f ω.1 ∂M.μj = ∫ ω, (a.1 + a.2 * M.cb (M.V (gr ω.1 b))) * f ω.1 ∂M.μj := by
  simp only [wt, add_mul, mul_assoc]; ilin; /-> ⊢ a.1 * ∫ (a : Jt), f a.1 ∂M.μj + a.2 * ∫ (a : Jt), M.cd a.2 b * f a.1 ∂M.μj = a.1 * ∫ (a : Jt), f a.1 ∂M.μj + a.2 * ∫ (a : Jt), M.cb (M.V (gr a.1 b)) * f a.1 ∂M.μj -/ rw [M.jres_c b f]
def Dom (α β : ℝ × ℝ) (k : ℝ) : Prop := ∀ l b, (0 ≤ M.wt β l b ∧ M.wt β l b ≤ 2.5) ∧ ∀ x y, M.wt α l b * x ^ 2 ≤ k * M.cd l b * x * (x - y) + M.wt β l b * y ^ 2
def Zs (Λ : Finset Site) (ω : Jt) (z : Site) : ℝ := M.J * (if z ∈ Λ then ω.1 z else 0) - M.Y Λ (gx z) ω
def ze (Λ : Finset Site) (b : Bond) (ω : Jt) : ℝ := M.J * gr (fun z => if z ∈ Λ then ω.1 z else 0) b - M.Y Λ (δ b) ω
@[fun_prop] lemma cze (Λ b) : Continuous (M.ze Λ b) := by unfold ze gr; /-> ⊢ Continuous fun ω => M.J * ((fun z => if z ∈ Λ then ω.1 z else 0) (hd b) - (fun z => if z ∈ Λ then ω.1 z else 0) b.1) - M.Y Λ (δ b) ω -/ fun_prop
lemma Zs_spec (Λ ω) : (∀ z ∉ Λ, M.Zs Λ ω z = 0) ∧ gr (M.Zs Λ ω) = (M.ze Λ · ω) ∧ ∀ α β k, M.Dom α β k → ∑ b ∈ touch Λ, M.wt α ω.2 b * M.ze Λ b ω ^ 2 ≤
    ∑ b ∈ touch Λ, M.wt β ω.2 b * (M.J * gr (fun z => if z ∈ Λ then ω.1 z else 0) b - M.V1 (gr ω.1 b)) ^ 2 := by
  let s (b) := if b ∈ touch Λ then M.cur ω b else 0
  have hs : L2 s := Fs.l2 ⟨_, fun _ h => if_neg h⟩
  have e {x} (hx : L2 x) : M.Y Λ x ω = dot (PΛ Λ (M.cd ω.2) s) x := by
    rw [dot_comm, ← QΛ, Q_comm _ _ x s, QΛ, dot_comm, dot_fin (P_grd ..).zero]; /-> ⊢ M.Y Λ x ω = ∑ i ∈ touch Λ, PΛ (↑Λ) (M.cd ω.2) x i * s i -/ simp +contextual only [s, Y, if_true]
  have g := P_grd Λ (M.cd ω.2) s
  --> g : Grd (↑Λ) (PΛ (↑Λ) (M.cd ω.2) s)
  have a (z) (h : z ∉ Λ) : M.Zs Λ ω z = 0 := by simpa [Zs, h, e (gx_l2 z)] using! g.pot_zero h
  have b : gr (M.Zs Λ ω) = (M.ze Λ · ω) := funext fun b => by
    --> b : Bond  ⊢ gr (M.Zs Λ ω) b = M.ze Λ b ω
    have := congrFun g.gr_pot b; simp only [gr, Zs, ze, e (gx_l2 _), e (.δ b), pot, dot_δ] at this ⊢; /-> this : dot (PΛ (↑Λ) (M.cd ω.2) s) (gx (hd b)) - dot (PΛ (↑Λ) (M.cd ω.2) s) (gx b.1) = PΛ (↑Λ) (M.cd ω.2) s b  ⊢ (M.J * if hd b ∈ Λ then ω.1 (hd b) else 0) - dot (PΛ (↑Λ) (M.cd ω.2) s) (gx (hd b)) - ((M.J * if b.1 ∈ Λ then ω.1 b.1 else 0) - dot (PΛ (↑Λ) (M.cd ω.2) s) (gx b.1)) = M.J * ((if hd b ∈ Λ then ω.1 (hd b) else 0) - if b.1 ∈ Λ then ω.1 b.1 else 0) - PΛ (↑Λ) (M.cd ω.2) s b -/ linarith
  have k := b ▸ Fs.grd (Λ := Λ) ⟨Λ, a⟩ a
  --> k : Grd ↑Λ fun x => M.ze Λ x ω
  have := ((k.weak (M.cd ω.2) s).sub (hdot s _ hs k.1)).unique (hasSum_sum_of_ne_finset_zero (s := touch Λ) fun b h => by simp [k.zero b h])
  --> this : ((dot s fun x => M.ze Λ x ω) - dot s fun x => M.ze Λ x ω) = ∑ b ∈ touch Λ, (M.ze Λ b ω * (M.cd ω.2 b * PΛ (↑Λ) (M.cd ω.2) s b) - s b * M.ze Λ b ω)
  refine ⟨a, b, fun α β κ h => (le_of_eq ?_).trans (?_ : ∑ b ∈ touch Λ, M.wt α ω.2 b * M.ze Λ b ω ^ 2 + κ * 0 ≤ _)⟩; /-> α β : ℝ × ℝ;  κ : ℝ;  h : M.Dom α β κ  ⊢ ∑ b ∈ touch Λ, M.wt α ω.2 b * M.ze Λ b ω ^ 2 = ∑ b ∈ touch Λ, M.wt α ω.2 b * M.ze Λ b ω ^ 2 + κ * 0 -/ simp
  --> α β : ℝ × ℝ;  κ : ℝ;  h : M.Dom α β κ
  --> ⊢ ∑ b ∈ touch Λ, M.wt α ω.2 b * M.ze Λ b ω ^ 2 + κ * 0 ≤ ∑ b ∈ touch Λ, M.wt β ω.2 b * (M.J * gr (fun z => if z ∈ Λ then ω.1 z else 0) b - M.V1 (gr ω.1 b)) ^ 2
  rw [sub_self] at this; nth_rw 1 [this, mul_sum, ← sum_add_distrib]
  --> this : 0 = ∑ b ∈ touch Λ, (M.ze Λ b ω * (M.cd ω.2 b * PΛ (↑Λ) (M.cd ω.2) s b) - s b * M.ze Λ b ω)
  --> ⊢ ∑ x ∈ touch Λ, (M.wt α ω.2 x * M.ze Λ x ω ^ 2 + κ * (M.ze Λ x ω * (M.cd ω.2 x * PΛ (↑Λ) (M.cd ω.2) s x) - s x * M.ze Λ x ω)) ≤ …
  refine sum_le_sum fun b hb => ?_
  --> b : Bond;  hb : b ∈ touch Λ
  --> ⊢ M.wt α ω.2 b * M.ze Λ b ω ^ 2 + κ * (M.ze Λ b ω * (M.cd ω.2 b * PΛ (↑Λ) (M.cd ω.2) s b) - s b * M.ze Λ b ω) ≤ …
  grw [(h ..).2 _ (M.J * gr (fun z => if z ∈ Λ then ω.1 z else 0) b - M.V1 (gr ω.1 b))]
  --> ⊢ κ * M.cd ω.2 b * M.ze Λ b ω * (M.ze Λ b ω - …) + M.wt β ω.2 b * (M.J * gr (fun z => if z ∈ Λ then ω.1 z else 0) b - M.V1 (gr ω.1 b)) ^ 2 + κ * (M.ze Λ b ω * (M.cd ω.2 b * PΛ (↑Λ) (M.cd ω.2) s b) - s b * M.ze Λ b ω) ≤ M.wt β ω.2 b * (M.J * gr (fun z => if z ∈ Λ then ω.1 z else 0) b - M.V1 (gr ω.1 b)) ^ 2
  simp only [ze, e (.δ b), dot_δ, show s b = _ from if_pos hb, cur]; linarith only

def Misfit (E : ℝ) : Prop := ∀ b, ∫ ω, M.cd ω.2 b * (M.J * gr ω.1 b - M.V1 (gr ω.1 b)) ^ 2 ∂M.μj ≤ E
lemma cd_sq (l b) (t : ℝ) : 0 ≤ M.cd l b * t ^ 2 := mul_nonneg (M.cd_pos ..).le (sq_nonneg _)
lemma touch_box (n) : touch (Problem.box (n + 1)) ⊆ Problem.box (n + 2) ×ˢ univ := fun b => by simp [mem_box, hd_apply]; /-> ⊢ ((∀ (i : Fin 3), -1 ≤ b.1 i + ↑n ∧ b.1 i ≤ ↑n + 1) ∨ ∀ (i : Fin 3), -1 ≤ (b.1 i + if i = b.2 then 1 else 0) + ↑n ∧ (b.1 i + if i = b.2 then 1 else 0) ≤ ↑n + 1) → ∀ (i : Fin 3), -2 ≤ b.1 i + ↑n ∧ b.1 i ≤ ↑n + 2 -/ grind
lemma ze_box {E α β k} (D : M.Dom α β k) (h : ∀ b, ∫ ω, M.wt β ω.2 b * (M.J * gr ω.1 b - M.V1 (gr ω.1 b)) ^ 2 ∂M.μj ≤ E) (n) : ∑ b ∈ touch (Problem.box (n + 1)), ∫ ω, M.wt α ω.2 b * M.ze (Problem.box (n + 1)) b ω ^ 2 ∂M.μj ≤
    #(Problem.box n) * (3 * E - 3e5) + #(Problem.box (n + 2)) * 3e5 := by
  have := imono M.μj (fun ω => (M.Zs_spec (Problem.box (n + 1)) ω).2.2 _ _ _ D) (hg := by unfold gr; /-> ⊢ Continuous fun ω => ∑ b ∈ touch (Problem.box (n + 1)), M.wt β ω.2 b * (M.J * ((fun z => if z ∈ Problem.box (n + 1) then ω.1 z else 0) (hd b) - (fun z => if z ∈ Problem.box (n + 1) then ω.1 z else 0) b.1) - M.V1 (ω.1 (hd b) - ω.1 b.1)) ^ 2 -/ fun_prop)
  --> this : ∫ (x : Jt), ∑ b ∈ touch (Problem.box (n + 1)), M.wt α x.2 b * M.ze (Problem.box (n + 1)) b x ^ 2 ∂M.μj ≤ ∫ (x : Jt), ∑ b ∈ touch (Problem.box (n + 1)), M.wt β x.2 b * (M.J * gr (fun z => if z ∈ Problem.box (n + 1) then x.1 z else 0) b - M.V1 (gr x.1 b)) ^ 2 ∂M.μj
  rw [isum (by fun_prop), isum (by unfold gr; fun_prop)] at this
  --> this : ∑ i ∈ touch (Problem.box (n + 1)), ∫ (x : Jt), M.wt α x.2 i * M.ze (Problem.box (n + 1)) i x ^ 2 ∂M.μj ≤ ∑ i ∈ touch (Problem.box (n + 1)), ∫ (x : Jt), M.wt β x.2 i * (M.J * gr … i - M.V1 (gr x.1 i)) ^ 2 ∂M.μj
  grw [this, sum_le_sum_of_subset_of_nonneg (touch_box n) fun _ _ _ => integral_nonneg fun _ => mul_nonneg (D ..).1.1 (sq_nonneg _), sum_product,
    sum_le_sum (g := fun y => ∑ _ : Fin 3, ((if y ∈ Problem.box n then E - 1e5 else 0) + 1e5)) fun y _ => sum_le_sum fun i _ => ?_]
  --> ⊢ ∑ i ∈ Problem.box (n + 2), ∑ x, ((if i ∈ Problem.box n then E - 1e5 else 0) + 1e5) ≤ …
  · rw [sum_comm]; simp [sum_add_distrib, inter_eq_right.2 (box_mono (n.le_add_right 2))]; /-> ⊢ 3 * (↑(#(Problem.box n)) * E - ↑(#(Problem.box n)) * 1e5) + 3 * (↑(#(Problem.box (n + 2))) * 1e5) ≤ … -/ linarith
  --> y : Site;  x✝¹ : y ∈ Problem.box (n + 2);  i : Fin 3;  x✝ : i ∈ univ
  --> ⊢ ∫ (x : Jt), M.wt β x.2 (y, i) * (M.J * gr (fun z => if z ∈ Problem.box (n + 1) then x.1 z else 0) (y, i) - M.V1 (gr x.1 (y, i))) ^ 2 ∂M.μj ≤ (if y ∈ Problem.box n then E - 1e5 else 0) + 1e5
  split_ifs with k
  --> D : M.Dom α β k✝;  k : y ∈ Problem.box n  ⊢ … ≤ E - 1e5 + 1e5
  · have : y ∈ Problem.box (n + 1) ∧ hd (y, i) ∈ Problem.box (n + 1) := by clear * - k; simp [mem_box, hd_apply] at *; /-> k : ∀ (i : Fin 3), -↑n ≤ y i ∧ y i ≤ ↑n  ⊢ (∀ (i : Fin 3), -1 ≤ y i + ↑n ∧ y i ≤ ↑n + 1) ∧ ∀ (i_1 : Fin 3), -1 ≤ (y i_1 + if i_1 = i then 1 else 0) + ↑n ∧ (y i_1 + if i_1 = i then 1 else 0) ≤ ↑n + 1 -/ grind
    simpa [gr, this] using h (y, i)
  --> D : M.Dom α β k✝;  k : y ∉ Problem.box n  ⊢ … ≤ 0 + 1e5
  · refine (M.jmono (g := fun _ => 1e5) (fun ω c => ?_) (by unfold gr; fun_prop)).trans (by simp)
    --> ω : Jt;  c : ∀ (x : Site), |ω.1 x| ≤ π
    --> ⊢ M.wt β ω.2 (y, i) * (M.J * gr (fun z => if z ∈ Problem.box (n + 1) then ω.1 z else 0) (y, i) - M.V1 (gr ω.1 (y, i))) ^ 2 ≤ 1e5
    have a (z) : |if z ∈ Problem.box (n + 1) then ω.1 z else 0| ≤ 4 := by split_ifs <;> simp [(c _).trans pi_le_four]
    grw [(D ..).1.2, ← sq_abs, abs_sub, abs_mul, gr, abs_sub, a, a, V1, abs_div, abs_mul, abs_sin_le_one,
      ← (M.cb_ge _).trans (le_abs_self _), abs_of_pos M.J_pos, M.J_mem.2]
    --> ⊢ 2.5 * (2.83 * (4 + 4) + |3| * 1 / 3e-2) ^ 2 ≤ 1e5
    norm_num; /-> ⊢ 0 ≤ M.J * (4 + 4) + |3| * 1 / 3e-2 -/ all_goals have := M.J_pos; positivity

lemma ze_small {E} (h : M.Misfit E) {F} (hF : E < F) : ∃ᶠ Λ in atTop, ∫ ω, M.cd ω.2 0 * M.ze Λ 0 ω ^ 2 ∂M.μj ≤ F := by
  let A (Λ b) := ∫ ω, M.cd ω.2 b * M.ze Λ b ω ^ 2 ∂M.μj
  have A0 (Λ b) : 0 ≤ A Λ b := integral_nonneg fun _ => M.cd_sq ..
  have e (a : Aut) (Λ : Finset Site) (b) : A (Λ.map a.s.symm.toEmbedding) b = A Λ (a.t b) := by
    refine (M.jinv a _).symm.trans (icongr fun ω => ?_)
    --> ω : Jt
    --> ⊢ M.cd (fun x => ω.1 (a.s x), fun b => ω.2 (a.t b)).2 b * M.ze (Finset.map a.s.symm.toEmbedding Λ) b (fun x => ω.1 (a.s x), fun b => ω.2 (a.t b)) ^ 2 = M.cd ω.2 (a.t b) * M.ze Λ (a.t b) ω ^ 2
    refine congrArg₂ (fun p q => M.cd ω.2 (a.t b) * (p - q) ^ 2) ?_ ?_; simp [-Finset.mem_map, gr]; left; /-> ⊢ (if a.s b.1 ∈ Λ then ω.1 (a.s b.1) else 0) = if a.s b.1 ∈ Λ then ω.1 (a.s b.1) else 0 -/ congr!
    --> ⊢ M.Y (Finset.map a.s.symm.toEmbedding Λ) (δ b) … = M.Y Λ (δ (a.t b)) ω
    unfold Y; apply sum_equiv a.t; /-> ⊢ ∀ (i : Bond), i ∈ touch (Finset.map a.s.symm.toEmbedding Λ) ↔ a.t i ∈ touch Λ -/ simp [-Finset.mem_map]
    --> ⊢ ∀ i ∈ touch (Finset.map a.s.symm.toEmbedding Λ), PΛ (↑(Finset.map a.s.symm.toEmbedding Λ)) (M.cd ….2) (δ b) i * M.cur (fun x => ω.1 (a.s x), fun b => ω.2 (a.t b)) i = PΛ (↑Λ) (M.cd ω.2) (δ (a.t b)) (a.t i) * M.cur ω (a.t i)
    intro e _; rw [← a.Pδ, coe_map']; simp only [cur, gr, a.t_hd]; /-> e : Bond;  a✝ : e ∈ touch (Finset.map a.s.symm.toEmbedding Λ)  ⊢ PΛ (⇑a.s ⁻¹' ↑Λ) (M.cd fun b => ω.2 (a.t b)) (δ b) e * (M.cd (fun b => ω.2 (a.t b)) e * M.V1 (ω.1 (a.s (hd e)) - ω.1 (a.s e.1))) = PΛ (⇑a.s ⁻¹' ↑Λ) (fun b => M.cd ω.2 (a.t b)) (δ b) e * (M.cd ω.2 (a.t e) * M.V1 (ω.1 (a.s (hd e)) - ω.1 (a.t e).1)) -/ rfl
  intro k
  --> k : ∀ᶠ (x : Finset Site) in atTop, ¬(fun Λ => ∫ (ω : Jt), M.cd ω.2 0 * M.ze Λ 0 ω ^ 2 ∂M.μj ≤ F) x
  --> ⊢ False
  have := folner (fun Λ y => ∑ i, A Λ (y, i)) (C := 0) (α := ∑ _ : Fin 3, F) (by simp [sum_nonneg, A0]) (by simp [e])
    ((eventually_all.2 fun i => (map_top (Aut.onto (0, i)).s.symm).eventually k).mono fun Λ h =>
      sum_le_sum fun i _ => (le_of_not_ge (h i)).trans_eq ((e ..).trans (by simp)))
    fun n => ((sum_product ..).ge.trans (sum_le_sum_of_subset_of_nonneg subset_union_left fun _ _ _ => A0 ..)).trans ((show ∀ n, ∑ b ∈ touch (Problem.box (n + 1)), ∫ ω, M.cd ω.2 b * M.ze (Problem.box (n + 1)) b ω ^ 2 ∂M.μj ≤ _ from fun n => (M.ze_box (E := E) (α := (0, 1)) (β := (0, 1)) (k := 2)
      (fun l b => ⟨by simp [wt, (M.cd_pos l b).le, (M.cd_hi l b).trans M.hi], fun x y => by simp only [wt]; linarith [M.cd_sq l b (x - y)]⟩) (by simpa [wt, Misfit] using h) n).trans_eq' (by simp [wt])) n)
  --> this : ∑ x, F ≤ 3 * E
  simp at this; /-> this : F ≤ E -/ linarith

variable (G : NG) (T : NT)
include G
lemma Qg_le' (Λ l z) : √(QΛ Λ (M.cd l) (gx z) (gx z)) ≤ 3 :=
  sqrt_le_iff.2 ⟨by simp, by nlinarith [M.Qg_le Λ l z, M.lo, abs_le.1 (G0_val G)]⟩
include T
lemma jtail (b) (F : Jt → ℝ) (B : ℕ → ℝ) (B0 : ∀ d, 0 ≤ B d) (h : ∀ d ω, Cl d (gr ω.1 b) → F ω ≤ B d) (hF : Continuous F := by fun_prop) :
    ∫ ω, F ω ∂M.μj ≤ Λm * TS B := tail_le G T M.fst_mp b F _ (fun _ _ => B0 _) cint fun i _ j _ ω p q =>
  h _ _ ⟨by unfold Numerics.dist; omega, by
    --> ⊢ ||gr ω.1 b| - ↑(Numerics.dist i j) * (π / 256)| ≤ π / 256
    rw [← dist_eq_abs, Nat.cast_natAbs, abs_sub_comm (i : ℤ)]; nth_rw 1 [← abs_of_pos (by positivity : 0 < π / 256)]
    --> ⊢ ||gr ω.1 b| - ↑|↑j - ↑i| * |π / 256|| ≤ π / 256
    push_cast; grw [← abs_mul, abs_abs_sub_abs_le]
    --> ⊢ |gr ω.1 b - (↑j - ↑i) * (π / 256)| ≤ π / 256
    simp only [mem_cell, abs_le, gr, Numerics.mid] at p q ⊢; push_cast at p q; /-> p : -(π / 512) ≤ ω.1 b.1 - ((2 * ↑i + 1) * π / 512 - π) ∧ ω.1 b.1 - ((2 * ↑i + 1) * π / 512 - π) ≤ π / 512;  q : -(π / 512) ≤ ω.1 (hd b) - ((2 * ↑j + 1) * π / 512 - π) ∧ ω.1 (hd b) - ((2 * ↑j + 1) * π / 512 - π) ≤ π / 512  ⊢ -(π / 256) ≤ ω.1 (hd b) - ω.1 b.1 - (↑j - ↑i) * (π / 256) ∧ ω.1 (hd b) - ω.1 b.1 - (↑j - ↑i) * (π / 256) ≤ π / 256 -/ constructor <;> linarith⟩

lemma int_bt (x) : ∫ ω, M.bt x ω ∂M.μj ≤ Λm * 1e-12 := by
  have a := M.ibp_site ((Dif.pt x).comp fun _ t => ((hasDerivAt_id' t).div_const π).fun_pow 61) x
  --> a : ∫ (ω : Jt), ↑61 * (ω.1 x / π) ^ (61 - 1) * (1 / π) * δ x x - dv (M.cur ω) x * (ω.1 x / π) ^ 61 ∂M.μj = ∫ (ω : Jt), jump (fun ω => (ω.1 x / π) ^ 61) x ω * M.bt x ω ∂M.μj
  have e (b) := M.jres_c b fun θ => M.V1 (gr θ b) * (θ x / π) ^ 61
  --> e : ∀ (b : Bond), ∫ (ω : Jt), M.cd ω.2 b * (M.V1 (gr ω.1 b) * (ω.1 x / π) ^ 61) ∂M.μj = ∫ (ω : Jt), M.cb (M.V (gr ω.1 b)) * (M.V1 (gr ω.1 b) * (ω.1 x / π) ^ 61) ∂M.μj
  simp only [← mul_assoc, V1, mul_div_cancel₀ _ (M.cb_ne _)] at e
  --> e : ∀ (b : Bond), ∫ (ω : Jt), M.cd ω.2 b * (3 * sin (gr ω.1 b) / M.cb (M.V (gr ω.1 b))) * (ω.1 x / π) ^ 61 ∂M.μj = ∫ (ω : Jt), 3 * sin (gr ω.1 b) * (ω.1 x / π) ^ 61 ∂M.μj
  have b := (tail_le G T M.fst_mp (x, 0) (fun ω => 61 * (ω.1 x / π) ^ 60 * (1 / π) -
    ∑ i, (3 * sin (gr ω.1 (x - ee i, i)) * (ω.1 x / π) ^ 61 - 3 * sin (gr ω.1 (x, i)) * (ω.1 x / π) ^ 61)) _ (by intros; positivity) cint
    fun i hi _ _ ω h _ => by
      --> i : ℕ;  hi : i < 512;  x✝² : ℕ;  x✝¹ : x✝² < 512;  ω : Θ × Lab;  h : ω.1 (x, 0).1 ∈ cell 512 i
      --> x✝ : ω.1 (hd (x, 0)) ∈ cell 512 x✝²
      --> ⊢ 61 * (ω.1 x / π) ^ 60 * (1 / π) - ∑ i, (3 * sin (gr ω.1 (x - ee i, i)) * (ω.1 x / π) ^ 61 - 3 * sin (gr ω.1 (x, i)) * (ω.1 x / π) ^ 61) ≤ 38 * ((|Numerics.mid 512 i| + π / 512) / π) ^ 60
      have k : |ω.1 x / π| ≤ (|Numerics.mid 512 i| + π / 512) / π := by
        rw [abs_div, abs_of_pos pi_pos]; gcongr; have := (abs_sub_abs_le_abs_sub ..).trans (mem_cell.1 h); push_cast at this; /-> this : |ω.1 x| - |Numerics.mid 512 i| ≤ π / 512  ⊢ |ω.1 x| ≤ |Numerics.mid 512 i| + π / 512 -/ linarith
      have l : |ω.1 x / π| ≤ 1 := k.trans <| (div_le_one pi_pos).2 <| le_sub_iff_add_le.1 <| abs_le.2 <| by
        --> ⊢ -(π - π / 512) ≤ Numerics.mid 512 i ∧ Numerics.mid 512 i ≤ π - π / 512
        have : (i : ℝ) ≤ 511 := by norm_cast; /-> ⊢ i ≤ 511 -/ omega
        push_cast [Numerics.mid]; /-> ⊢ -(π - π / 512) ≤ (2 * ↑i + 1) * π / 512 - π ∧ (2 * ↑i + 1) * π / 512 - π ≤ π - π / 512 -/ constructor <;> nlinarith [pi_pos, i.cast_nonneg (α := ℝ)]
      generalize ω.1 x / π = t at k l
      --> t : ℝ;  k : |t| ≤ (|Numerics.mid 512 i| + π / 512) / π;  l : |t| ≤ 1
      --> ⊢ 61 * t ^ 60 * (1 / π) - ∑ i, (3 * sin (gr ω.1 (x - ee i, i)) * t ^ 61 - 3 * sin (gr ω.1 (x, i)) * t ^ 61) ≤ …
      have (s : _) : |sin s * t ^ 61| ≤ t ^ 60 := by grw [pow_succ, abs_mul, abs_mul, abs_sin_le_one, l, abs_of_nonneg (by positivity)]; /-> ⊢ 1 * (t ^ 60 * 1) ≤ t ^ 60 -/ simp
      simp only [abs_le, mul_assoc] at this ⊢
      --> this : ∀ (s : ℝ), -t ^ 60 ≤ sin s * t ^ 61 ∧ sin s * t ^ 61 ≤ t ^ 60
      --> ⊢ 61 * (t ^ 60 * (1 / π)) - ∑ x_1, (3 * (sin (gr ω.1 (x - ee x_1, x_1)) * t ^ 61) - 3 * (sin (gr ω.1 (x, x_1)) * t ^ 61)) ≤ …
      grw [← k, Even.pow_abs (by decide), ← pi_gt_d2.le, Fin.sum_univ_three]
      --> ⊢ 61 * (t ^ 60 * (1 / 3.14)) - (3 * (sin (gr ω.1 (x - ee 0, 0)) * t ^ 61) - 3 * (sin (gr ω.1 (x, 0)) * t ^ 61) + (3 * (sin (gr ω.1 (x - ee 1, 1)) * t ^ 61) - 3 * (sin (gr ω.1 (x, 1)) * t ^ 61)) + (3 * (sin (gr ω.1 (x - ee 2, 2)) * t ^ 61) - 3 * (sin (gr ω.1 (x, 2)) * t ^ 61))) ≤ 38 * t ^ 60
      have f (i) := this (gr ω.1 (x, i)); have g (i) := this (gr ω.1 (x - ee i, i))
      --> f : ∀ (i : Fin 3), -t ^ 60 ≤ sin (gr ω.1 (x, i)) * t ^ 61 ∧ sin (gr ω.1 (x, i)) * t ^ 61 ≤ t ^ 60
      --> g : ∀ (i : Fin 3), -t ^ 60 ≤ sin (gr ω.1 (x - ee i, i)) * t ^ 61 ∧ sin (gr ω.1 (x - ee i, i)) * t ^ 61 ≤ t ^ 60
      norm_num; linarith [f 0, f 1, f 2, g 0, g 1, g 2]).trans (mul_le_mul_of_nonneg_left T.2.2.1.le Λm_pos.le)
  --> b : ∫ (ω : Θ × Lab), 61 * (ω.1 x / π) ^ 60 * (1 / π) - ∑ i, (3 * sin (gr ω.1 (x - ee i, i)) * (ω.1 x / π) ^ 61 - 3 * sin (gr ω.1 (x, i)) * (ω.1 x / π) ^ 61) ∂M.μj ≤ Λm * 2e-12
  simp only [dv, sum_mul, sub_mul, cur, V1, jump, δ, if_true, Function.update_self] at a
  --> a : ∫ (ω : Jt), … * 1 - ∑ x_1, (M.cd ω.2 (x - ee x_1, x_1) * (3 * sin (gr ω.1 (x - ee x_1, x_1)) / M.cb (M.V (gr ω.1 (x - ee x_1, x_1)))) * (ω.1 x / π) ^ 61 - M.cd ω.2 (x, x_1) * (3 * sin (gr ω.1 (x, x_1)) / M.cb (M.V (gr ω.1 (x, x_1)))) * (ω.1 x / π) ^ 61) ∂M.μj = ∫ (ω : Jt), (π / π) ^ 61 * M.bt x ω - (-π / π) ^ 61 * M.bt x ω ∂M.μj
  rw [isub (by fun_prop) (by fun_prop (disch := simp)), isum (by fun_prop (disch := simp))] at a
  --> a : ∫ (x_1 : Jt), ↑61 * (x_1.1 x / π) ^ (61 - 1) * (1 / π) * 1 ∂M.μj - ∑ i, ∫ (x_1 : Jt), M.cd x_1.2 (x - ee i, i) * (3 * sin (gr x_1.1 (x - ee i, i)) / M.cb (M.V (gr x_1.1 (x - ee i, i)))) * (x_1.1 x / π) ^ 61 - M.cd x_1.2 (x, i) * (3 * sin (gr x_1.1 (x, i)) / M.cb (M.V (gr x_1.1 (x, i)))) * (x_1.1 x / π) ^ 61 ∂M.μj = …
  simp (disch := fun_prop (disch := simp)) only [isub, e] at a
  --> a : … - ∑ x_1, (∫ (ω : Jt), 3 * sin (gr ω.1 (x - ee x_1, x_1)) * (ω.1 x / π) ^ 61 ∂M.μj - ∫ (ω : Jt), 3 * sin (gr ω.1 (x, x_1)) * (ω.1 x / π) ^ 61 ∂M.μj) = ∫ (x_1 : Jt), (π / π) ^ 61 * M.bt x x_1 ∂M.μj - ∫ (x_1 : Jt), (-π / π) ^ 61 * M.bt x x_1 ∂M.μj
  ilin at a b; norm_num [neg_div] at a b ⊢; linarith

theorem ibp {Z Z'} (h : Dif Z Z') (Λ : Finset Site) (hx : L2 x) (y₁ y₂ C) (h0 : ∀ z ω, z ≠ y₁ → z ≠ y₂ → jump Z z ω = 0)
    (hC : ∀ z (ω : Jt), (∀ x, |ω.1 x| ≤ π) → |jump Z z ω| * √(QΛ Λ (M.cd ω.2) x x) ≤ C) :
    ∫ ω, M.Y Λ x ω * Z ω - Z' ω (pot (PΛ Λ (M.cd ω.2) x)) ∂M.μj ≤ Λm * 6e-12 * C := by
  have C0 : 0 ≤ C := (hC 0 0 (by simp [pi_nonneg])).trans' (by positivity)
  obtain ⟨_, _, -, -⟩ := id h
  --> c✝ : Continuous Z;  c'✝ : Continuous fun p => Z' p.1 p.2
  let φ (l z) := pot (PΛ Λ (M.cd l) x) z
  have cφ (z) : Continuous (φ · z) := by simp only [φ, pot_P hx]; /-> ⊢ Continuous fun x_1 => QΛ (↑Λ) (M.cd x_1) x (gx z) -/ fun_prop
  have φ0 (l) (z) (h : z ∉ Λ) : φ l z = 0 := (P_grd ..).pot_zero h
  have φ1 (l z) : |φ l z| ≤ √(QΛ Λ (M.cd l) x x) * 3 := by
    simp only [φ]; /-> ⊢ |pot (PΛ (↑Λ) (M.cd l) x) z| ≤ √(QΛ (↑Λ) (M.cd l) x x) * 3 -/ grw [pot_P hx, abs_le_sqrt (Q_cs _ _ _ _), sqrt_mul (Q_nonneg _ _ _), M.Qg_le' G]
  have e (ω) : M.Y Λ x ω = ∑ z ∈ Λ, φ ω.2 z * dv (M.cur ω) z := by
    rw [← dot_fin (φ0 _), ← gr_dot ⟨_, φ0 _⟩, (P_grd ..).gr_pot, dot_fin (P_grd ..).zero, Y]
  have f (ω) : Z' ω (pot (PΛ Λ (M.cd ω.2) x)) = ∑ z ∈ Λ, φ ω.2 z * Z' ω (δ z) := by
    rw [← h.lsum]; congr 1; ext y; /-> y : Site  ⊢ pot (PΛ (↑Λ) (M.cd ω.2) x) y = ∑ x ∈ Λ, φ ω.2 x * δ x y -/ simp [← dot_fin (φ0 _), δ_comm _ y, φ]
  clear_value φ
  simp only [e, f, sum_mul, ← sum_sub_distrib]; rw [isum (by fun_prop)]
  --> ⊢ ∑ i ∈ Λ, ∫ (x : Jt), φ x.2 i * dv (M.cur x) i * Z x - φ x.2 i * Z' x (δ i) ∂M.μj ≤ Λm * 6e-12 * C
  trans ∑ z ∈ Λ, if z ∈ ({y₁, y₂} : Finset _) then C * 3 * (Λm * 1e-12) else 0
  swap; have := Λm_pos; grw [sum_ite_mem, sum_const, nsmul_eq_mul, inter_subset_right, card_le_two]; push_cast; /-> this : 0 < Λm  ⊢ 2 * (C * 3 * (Λm * 1e-12)) ≤ Λm * 6e-12 * C -/ linarith
  --> ⊢ … ≤ ∑ z ∈ Λ, if z ∈ {y₁, y₂} then C * 3 * (Λm * 1e-12) else 0
  refine sum_le_sum fun z _ => ?_
  --> z : Site;  x✝ : z ∈ Λ  ⊢ ∫ (x : Jt), φ x.2 z * dv (M.cur x) z * Z x - φ x.2 z * Z' x (δ z) ∂M.μj ≤ …
  refine ((icongr fun ω => by ring).trans (M.ibp_site (h.comp fun l t => (hasDerivAt_id' t).const_mul (-φ l z)) z)).trans_le ?_
  --> ⊢ ∫ (ω : Jt), jump (fun ω => -φ ω.2 z * Z ω) z ω * M.bt z ω ∂M.μj ≤ …
  simp only [jump, ← mul_sub] at h0 hC ⊢
  --> h0 : ∀ (z : Site) (ω : Jt), z ≠ y₁ → z ≠ y₂ → Z (update ω.1 z π, ω.2) - Z (update ω.1 z (-π), ω.2) = 0
  --> hC : ∀ (z : Site) (ω : Jt), (∀ (x : Site), |ω.1 x| ≤ π) → |Z (update ω.1 z π, ω.2) - Z (update ω.1 z (-π), ω.2)| * √(QΛ (↑Λ) (M.cd ω.2) x x) ≤ C
  --> ⊢ ∫ (ω : Jt), -φ ω.2 z * (Z (update ω.1 z π, ω.2) - Z (update ω.1 z (-π), ω.2)) * M.bt z ω ∂M.μj ≤ …
  split_ifs with k
  --> k : z ∈ {y₁, y₂}  ⊢ … ≤ C * 3 * (Λm * 1e-12)
  · grw [← M.int_bt G T z, ← integral_const_mul]
    --> ⊢ … ≤ ∫ (a : Jt), C * 3 * M.bt z a ∂M.μj
    refine M.jmono fun ω c => mul_le_mul_of_nonneg_right ?_ (M.bt_pos ..).le
    --> ω : Jt;  c : ∀ (x : Site), |ω.1 x| ≤ π
    --> ⊢ -φ ω.2 z * (Z (update ω.1 z π, ω.2) - Z (update ω.1 z (-π), ω.2)) ≤ C * 3
    grw [le_abs_self (-_ * _), abs_mul, abs_neg, φ1]; /-> ⊢ √(QΛ (↑Λ) (M.cd ω.2) x x) * 3 * |Z (update ω.1 z π, ω.2) - Z (update ω.1 z (-π), ω.2)| ≤ C * 3 -/ linarith [hC z ω c]
  --> k : z ∉ {y₁, y₂}
  --> ⊢ ∫ (ω : Jt), -φ ω.2 z * (Z (update ω.1 z π, ω.2) - Z (update ω.1 z (-π), ω.2)) * M.bt z ω ∂M.μj ≤ 0
  · simp at k; /-> k : ¬z = y₁ ∧ ¬z = y₂ -/ simp [h0 z _ k.1 k.2]

/-- Given the labels, a bond variable is nearly Gaussian. -/
theorem stein {E} (hE : M.Misfit E) {f f' : Lab → ℝ → ℝ} (d : ∀ l t, HasDerivAt (f l) (f' l t) t) (C)
    (hC : ∀ l t, |t| ≤ 2 * π → |f l t| * √(PP (M.cd l) (δ 0) 0) ≤ C)
    (hf : Continuous fun p : Lab × ℝ => f p.1 p.2 := by fun_prop) (hf' : Continuous fun p : Lab × ℝ => f' p.1 p.2 := by fun_prop) :
    ∫ ω, M.J * gr ω.1 0 * f ω.2 (gr ω.1 0) - f' ω.2 (gr ω.1 0) * PP (M.cd ω.2) (δ 0) 0 ∂M.μj ≤
      √E * √(∫ ω, f ω.2 (gr ω.1 0) ^ 2 / M.cd ω.2 0 ∂M.μj) + Λm * 6e-12 * (2 * C) := by
  refine ge_of_tendsto ((((continuous_sqrt.tendsto E).mul_const _).add_const _).mono_left (nhdsWithin_le_nhds (s := Set.Ioi E)))
    (eventually_mem_nhdsWithin.mono fun F hF => ?_)
  --> F : ℝ;  hF : F ∈ Set.Ioi E  ⊢ … ≤ √F * … + Λm * 6e-12 * (2 * C)
  have l := M.int_lim (.δ 0) (.δ 0) fun ω q => M.J * gr ω.1 0 * f ω.2 (gr ω.1 0) - f' ω.2 (gr ω.1 0) * q
  --> l : Tendsto (fun Λ => ∫ (ω : Jt), M.J * gr ω.1 0 * f ω.2 (gr ω.1 0) - f' ω.2 (gr ω.1 0) * QΛ (↑Λ) (M.cd ω.2) (δ 0) (δ 0) ∂M.μj) atTop (𝓝 (∫ (ω : Jt), M.J * gr ω.1 0 * f ω.2 (gr ω.1 0) - f' ω.2 (gr ω.1 0) * QQ (M.cd ω.2) (δ 0) (δ 0) ∂M.μj))
  simp only [Q_δ] at l
  --> l : Tendsto (fun Λ => ∫ (ω : Jt), M.J * gr ω.1 0 * f ω.2 (gr ω.1 0) - f' ω.2 (gr ω.1 0) * PΛ (↑Λ) (M.cd ω.2) (δ 0) 0 ∂M.μj) atTop (𝓝 (∫ (ω : Jt), M.J * gr ω.1 0 * f ω.2 (gr ω.1 0) - f' ω.2 (gr ω.1 0) * PP (M.cd ω.2) (δ 0) 0 ∂M.μj))
  refine isClosed_Iic.mem_of_frequently_of_tendsto (((M.ze_small hE hF).and_eventually (eventually_ge_atTop {0, hd 0})).mono fun Λ ⟨h, k⟩ => ?_) l
  --> Λ : Finset Site;  x✝ : ∫ (ω : Jt), M.cd ω.2 0 * M.ze Λ 0 ω ^ 2 ∂M.μj ≤ F ∧ {0, hd 0} ⊆ Λ
  --> h : ∫ (ω : Jt), M.cd ω.2 0 * M.ze Λ 0 ω ^ 2 ∂M.μj ≤ F;  k : {0, hd 0} ⊆ Λ
  --> ⊢ ∫ (ω : Jt), M.J * gr ω.1 0 * f ω.2 (gr ω.1 0) - f' ω.2 (gr ω.1 0) * PΛ (↑Λ) (M.cd ω.2) (δ 0) 0 ∂M.μj ∈ Set.Iic (… + Λm * 6e-12 * (2 * C))
  have a := M.ibp G T ((Dif.gr 0).comp d) Λ (.δ 0) 0 (hd 0) (2 * C) (fun z ω a b => by simp [jump, gr, a.symm, b.symm]) fun z ω c => by
    --> z : Site;  ω : Jt;  c : ∀ (x : Site), |ω.1 x| ≤ π
    --> ⊢ |jump (fun ω => f ω.2 (gr ω.1 0)) z ω| * √(QΛ (↑Λ) (M.cd ω.2) (δ 0) (δ 0)) ≤ 2 * C
    have (t : _) (h : |t| ≤ π) : |gr (update ω.1 z t) 0| ≤ 2 * π := by clear * - h c; grw [gr, abs_sub]; /-> ⊢ |update ω.1 z t (hd 0)| + |update ω.1 z t 0.1| ≤ 2 * π -/ grind
    grw [Q_mono _ _ _, Q_δ, jump, abs_sub, add_mul, hC, hC, two_mul] <;> apply this <;> simp [abs_of_pos pi_pos]
  --> a : ∫ (ω : Jt), M.Y Λ (δ 0) ω * f ω.2 (gr ω.1 0) - f' ω.2 (gr ω.1 0) * gr (pot (PΛ (↑Λ) (M.cd ω.2) (δ 0))) 0 ∂M.μj ≤ Λm * 6e-12 * (2 * C)
  have b := le_sqrt_of_sq_le (ics M.μj (fun ω => √(M.cd ω.2 0) * M.ze Λ 0 ω) (fun ω => f ω.2 (gr ω.1 0) / √(M.cd ω.2 0))
    (hg := by fun_prop (disch := simp [(M.cd_pos _ _).le])))
  --> b : ∫ (x : Jt), √(M.cd x.2 0) * M.ze Λ 0 x * (f x.2 (gr x.1 0) / √(M.cd x.2 0)) ∂M.μj ≤ √((∫ (x : Jt), (√(M.cd x.2 0) * M.ze Λ 0 x) ^ 2 ∂M.μj) * ∫ (x : Jt), (f x.2 (gr x.1 0) / √(M.cd x.2 0)) ^ 2 ∂M.μj)
  have e (ω : Jt) (t) : √(M.cd ω.2 0) * M.ze Λ 0 ω * (t / √(M.cd ω.2 0)) = M.J * gr ω.1 0 * t - M.Y Λ (δ 0) ω * t := by
    have := M.cd_pos ω.2 0; simp [insert_subset_iff] at k; simp [ze, gr, k]; /-> this : 0 < M.cd ω.2 0;  k : 0 ∈ Λ ∧ hd 0 ∈ Λ  ⊢ √(M.cd ω.2 0) * (M.J * (ω.1 (hd 0) - ω.1 0) - M.Y Λ (δ 0) ω) * (t / √(M.cd ω.2 0)) = M.J * (ω.1 (hd 0) - ω.1 0) * t - M.Y Λ (δ 0) ω * t -/ field
  simp only [e, mul_pow, div_pow, sq_sqrt (M.cd_pos _ _).le, (P_grd ..).gr_pot] at a b
  --> a : ∫ (ω : Jt), M.Y Λ (δ 0) ω * f ω.2 (gr ω.1 0) - f' ω.2 (gr ω.1 0) * PΛ (↑Λ) (M.cd ω.2) (δ 0) 0 ∂M.μj ≤ Λm * 6e-12 * (2 * C)
  --> b : ∫ (x : Jt), M.J * gr x.1 0 * f x.2 (gr x.1 0) - M.Y Λ (δ 0) x * f x.2 (gr x.1 0) ∂M.μj ≤ √((∫ (x : Jt), M.cd x.2 0 * M.ze Λ 0 x ^ 2 ∂M.μj) * ∫ (x : Jt), f x.2 (gr x.1 0) ^ 2 / M.cd x.2 0 ∂M.μj)
  grw [sqrt_mul (integral_nonneg fun _ => M.cd_sq ..), h] at b
  --> b : … ≤ √F * √(∫ (x : Jt), f x.2 (gr x.1 0) ^ 2 / M.cd x.2 0 ∂M.μj)
  rw [Set.mem_Iic]; ilin at a b ⊢; /-> a : ∫ (x : Jt), M.Y Λ (δ 0) x * f x.2 (gr x.1 0) ∂M.μj - ∫ (x : Jt), f' x.2 (gr x.1 0) * PΛ (↑Λ) (M.cd x.2) (δ 0) 0 ∂M.μj ≤ Λm * 6e-12 * (2 * C);  b : ∫ (x : Jt), M.J * gr x.1 0 * f x.2 (gr x.1 0) ∂M.μj - ∫ (x : Jt), M.Y Λ (δ 0) x * f x.2 (gr x.1 0) ∂M.μj ≤ …  ⊢ ∫ (x : Jt), M.J * gr x.1 0 * f x.2 (gr x.1 0) ∂M.μj - ∫ (x : Jt), f' x.2 (gr x.1 0) * PΛ (↑Λ) (M.cd x.2) (δ 0) 0 ∂M.μj ≤ … + Λm * 6e-12 * (2 * C) -/ linarith

lemma sideA (hV : ∀ η, M.V2 η ≤ M.J) (Λ : Finset Site) {w w1 w2 : Lab → ℝ → ℝ} (d : ∀ l t, HasDerivAt (w l) (w1 l t) t)
    (d1 : ∀ l t, HasDerivAt (w1 l) (w2 l t) t) (hw : ∀ l t, |t| ≤ π → 0 ≤ w l t ∧ w l t ≤ 1 / 2 ∧ |w1 l t| ≤ 1 / 2) (he : ∀ l, w l (-π) = w l π)
    (F : Jt → ℝ) (hF : ∀ (ω : Jt) G, G = QΛ Λ (M.cd ω.2) g0 g0 / M.J →
      (ω.1 0 ^ 2 - G) * w ω.2 (ω.1 0) - 2 * G * ω.1 0 * w1 ω.2 (ω.1 0) + G ^ 2 * w2 ω.2 (ω.1 0) = -F ω)
    (c : Continuous fun p : Lab × ℝ => w p.1 p.2 := by fun_prop) (c1 : Continuous fun p : Lab × ℝ => w1 p.1 p.2 := by fun_prop)
    (c2 : Continuous fun p : Lab × ℝ => w2 p.1 p.2 := by fun_prop) (cF : Continuous F := by fun_prop) : ∫ ω, F ω ∂M.μj ≤ Λm * 1e-10 := by
  have := M.ibp G T ((((Dif.pt 0).comp d).mul ((M.dY Λ g0_l2).sub ((Dif.pt 0).comp fun _ t => (hasDerivAt_id' t).const_mul (2 * M.J)))).add
    ((Dif.pt 0).comp fun l t => (d1 l t).const_mul (QΛ Λ (M.cd l) g0 g0))) Λ g0_l2 0 0 (33 * 3) (fun z ω a _ => by simp [jump, Y_pi, a.symm]) fun z ω _ => by
      --> z : Site;  ω : Jt;  x✝ : ∀ (x : Site), |ω.1 x| ≤ π
      --> ⊢ |jump (fun ω => w ω.2 (ω.1 0) * (M.Y Λ g0 ω - 2 * M.J * ω.1 0) + QΛ (↑Λ) (M.cd ω.2) g0 g0 * w1 ω.2 (ω.1 0)) z ω| * √(QΛ (↑Λ) (M.cd ω.2) g0 g0) ≤ 33 * 3
      have q := M.Qg_le' G Λ ω.2 0; rw [gx_zero] at q; gcongr
      --> q : √(QΛ (↑Λ) (M.cd ω.2) g0 g0) ≤ 3
      --> ⊢ |jump (fun ω => w ω.2 (ω.1 0) * (M.Y Λ g0 ω - 2 * M.J * ω.1 0) + QΛ (↑Λ) (M.cd ω.2) g0 g0 * w1 ω.2 (ω.1 0)) z ω| ≤ 33
      rcases eq_or_ne 0 z with rfl | a; swap; /-> a : 0 ≠ z -/ simp [jump, Y_pi, a]
      --> ⊢ |jump … 0 ω| ≤ 33
      obtain ⟨a, b, c⟩ := hw ω.2 π (abs_of_pos pi_pos).le
      --> a : 0 ≤ w ω.2 π;  b : w ω.2 π ≤ 1 / 2;  c : |w1 ω.2 π| ≤ 1 / 2
      obtain ⟨-, -, d⟩ := hw ω.2 (-π) (by simp [abs_of_pos pi_pos])
      --> d : |w1 ω.2 (-π)| ≤ 1 / 2
      have q0 := Q_nonneg Λ (M.cd ω.2) g0; have := M.J_pos
      --> q0 : 0 ≤ QΛ (↑Λ) (M.cd ω.2) g0 g0;  this : 0 < M.J
      have : M.J * π * w ω.2 π ≤ 6 := by grw [M.J_mem.2, b, pi_le_four]; /-> ⊢ 2.83 * 4 * (1 / 2) ≤ 6 -/ norm_num
      have : 0 ≤ M.J * π * w ω.2 π := by positivity
      simp only [jump, Y_pi, he, Function.update_self, abs_le, sqrt_le_iff] at c d q ⊢; constructor <;> nlinarith
  simp only [(P_grd ..).gr_pot, pot_P g0_l2, gx_zero] at this
  have := (M.jmono (f := fun ω => M.J ^ 2 * F ω) fun ω c => by
    --> ω : Jt;  c : ∀ (x : Site), |ω.1 x| ≤ π  ⊢ (long)
    have h : ∑ b ∈ touch Λ, PΛ Λ (M.cd ω.2) g0 b * (M.cd ω.2 b * M.V2 (gr ω.1 b)) * PΛ Λ (M.cd ω.2) g0 b ≤ QΛ Λ (M.cd ω.2) g0 g0 * M.J := by
      rw [← M.sum_Q _ _ _ g0_l2, sum_mul]
      --> ⊢ … ≤ ∑ i ∈ touch Λ, PΛ (↑Λ) (M.cd ω.2) g0 i * (M.cd ω.2 i * PΛ (↑Λ) (M.cd ω.2) g0 i) * M.J
      exact sum_le_sum fun b _ => by linarith [mul_le_mul_of_nonneg_left (hV (gr ω.1 b)) (M.cd_sq ω.2 b (PΛ Λ (M.cd ω.2) g0 b))]
    have e := hF ω _ rfl; have w0 := (hw ω.2 _ (c 0)).1; have := M.J_pos; field_simp at e
    --> w0 : 0 ≤ w ω.2 (ω.1 0);  this : 0 < M.J
    --> e : M.J * ((ω.1 0 ^ 2 * M.J - QΛ (↑Λ) (M.cd ω.2) g0 g0) * w ω.2 (ω.1 0) - ω.1 0 * QΛ (↑Λ) (M.cd ω.2) g0 g0 * 2 * w1 ω.2 (ω.1 0)) + QΛ (↑Λ) (M.cd ω.2) g0 g0 ^ 2 * w2 ω.2 (ω.1 0) = -(M.J ^ 2 * F ω)
    --> ⊢ (long)
    linarith [mul_le_mul_of_nonneg_left h w0, mul_nonneg w0 (sq_nonneg (M.Y Λ g0 ω - M.J * ω.1 0))]).trans this
  --> this : ∫ (ω : Jt), M.J ^ 2 * F ω ∂M.μj ≤ Λm * 6e-12 * (33 * 3)
  ilin at this; have : 7 ≤ M.J ^ 2 := by nlinarith [M.J_mem]
  nlinarith [Λm_pos]
end Mix

def WW (k : ℕ) (G t : ℝ) : ℝ := ∫ u in 0..1, (1 - u) * exp (G * (u ^ 2 - 1) / 2) * u ^ k * cos (u * t + k * (π / 2))
@[fun_prop] lemma cWW (k) : Continuous fun p : ℝ × ℝ => WW k p.1 p.2 := by unfold WW; /-> ⊢ Continuous fun p => ∫ (u : ℝ) in 0..1, (1 - u) * rexp (p.1 * (u ^ 2 - 1) / 2) * u ^ k * cos (u * p.2 + ↑k * (π / 2)) -/ fun_prop
lemma WW_aux {G u : ℝ} (h : 0 ≤ G) (hu : u ∈ Set.Ioc 0 1) (k : ℕ) (s) : ‖(1 - u) * exp (G * (u ^ 2 - 1) / 2) * u ^ k * cos s‖ ≤ 1 - u := by
  simp only [norm_eq_abs, abs_mul, abs_exp, abs_pow, abs_of_pos hu.1]; obtain ⟨a, b⟩ := hu
  --> a : 0 < u;  b : u ≤ 1  ⊢ |1 - u| * rexp (G * (u ^ 2 - 1) / 2) * u ^ k * |cos s| ≤ 1 - u
  grw [abs_cos_le_one, exp_le_one_iff.2 (by nlinarith [pow_le_one₀ (n := 2) a.le b]), pow_le_one₀ a.le b]; /-> ⊢ |1 - u| * 1 * 1 * 1 ≤ 1 - u -/ simp [abs_of_nonneg, b]
lemma dWW (k) {G} (h : 0 ≤ G) (t) : HasDerivAt (WW k G) (WW (k + 1) G t) t :=
  (intervalIntegral.hasDerivAt_integral_of_dominated_loc_of_deriv_le (bound := (1 - ·))
    (F' := fun t u => (1 - u) * exp (G * (u ^ 2 - 1) / 2) * u ^ (k + 1) * cos (u * t + (k + 1 : ℕ) * (π / 2))) univ_mem
    (.of_forall fun _ => Continuous.aestronglyMeasurable (by fun_prop)) (Continuous.intervalIntegrable (by fun_prop) ..) (by fun_prop)
    (.of_forall fun u hu _ _ => WW_aux h (by simpa using hu) _ _) (Continuous.intervalIntegrable (by fun_prop) ..)
    (.of_forall fun u _ t _ => ((((hasDerivAt_id' t).const_mul u).add_const _).cos.const_mul _).congr_deriv (by
      --> ⊢ (1 - u) * rexp (G * (u ^ 2 - 1) / 2) * u ^ k * (-sin (u * t + ↑k * (π / 2)) * (u * 1)) = (1 - u) * rexp (G * (u ^ 2 - 1) / 2) * u ^ (k + 1) * cos (u * t + ↑(k + 1) * (π / 2))
      push_cast; rw [add_one_mul, ← add_assoc, cos_add_pi_div_two]; ring))).2
lemma WW_le (k) {G} (h : 0 ≤ G) (t) : |WW k G t| ≤ 1 / 2 :=
  (intervalIntegral.norm_integral_le_of_norm_le zero_le_one (.of_forall fun u hu => WW_aux h hu _ _)
    (Continuous.intervalIntegrable (by fun_prop) ..)).trans (by norm_num [intervalIntegral.integral_comp_sub_left fun x => x])
lemma WW_eq (G t) : (t ^ 2 - G) * WW 0 G t - 2 * G * t * WW 1 G t + G ^ 2 * WW 2 G t = exp (-G / 2) - cos t := by
  simp (disch := exact Continuous.intervalIntegrable (by fun_prop) ..) only [WW, ← intervalIntegral.integral_const_mul,
    ← intervalIntegral.integral_sub, ← intervalIntegral.integral_add]
  --> ⊢ ∫ (x : ℝ) in 0..1, (t ^ 2 - G) * ((1 - x) * rexp (G * (x ^ 2 - 1) / 2) * x ^ 0 * cos (x * t + ↑0 * (π / 2))) - 2 * G * t * ((1 - x) * rexp (G * (x ^ 2 - 1) / 2) * x ^ 1 * cos (x * t + ↑1 * (π / 2))) + G ^ 2 * ((1 - x) * rexp (G * (x ^ 2 - 1) / 2) * x ^ 2 * cos (x * t + ↑2 * (π / 2))) = rexp (-G / 2) - cos t
  rw [intervalIntegral.integral_eq_sub_of_hasDerivAt (fun u _ => let i := hasDerivAt_id' u;
    (((((i.fun_pow 2).sub_const 1).const_mul G).div_const 2).exp.fun_mul (((i.const_sub 1).fun_mul (((i.mul_const t).sin.const_mul t).fun_sub
      ((i.const_mul G).fun_mul (i.mul_const t).cos))).fun_sub (i.mul_const t).cos)).congr_deriv (by
        --> u : ℝ;  x✝ : u ∈ Set.uIcc 0 1;  i : HasDerivAt (fun x => x) 1 u  ⊢ (long)
        simp [cos_add_pi_div_two, mul_div_cancel₀]; ring)) (Continuous.intervalIntegrable (by fun_prop) ..)]
  --> ⊢ rexp (G * (1 ^ 2 - 1) / 2) * ((1 - 1) * (t * sin (1 * t) - G * 1 * cos (1 * t)) - cos (1 * t)) - rexp (G * (0 ^ 2 - 1) / 2) * ((1 - 0) * (t * sin (0 * t) - G * 0 * cos (0 * t)) - cos (0 * t)) = rexp (-G / 2) - cos t
  simp; /-> ⊢ -cos t + rexp (-G / 2) = rexp (-G / 2) - cos t -/ ring
lemma WW_nonneg {G t} (h : 0 ≤ G) (k : G ≤ 1.38) (ht : |t| ≤ π) : 0 ≤ WW 0 G t := by
  refine le_trans ?_ (intervalIntegral.integral_mono_on (f := fun u => 1 / 2 - u / 2 - 5 / 2 * u ^ 2 + 5 / 2 * u ^ 3) zero_le_one
    (Continuous.intervalIntegrable (by fun_prop) ..) (Continuous.intervalIntegrable (by fun_prop) ..) fun u ⟨a, b⟩ => ?_)
  --> ⊢ 0 ≤ ∫ (u : ℝ) in 0..1, 1 / 2 - u / 2 - 5 / 2 * u ^ 2 + 5 / 2 * u ^ 3
  · simp (disch := exact Continuous.intervalIntegrable (by fun_prop) ..) only [intervalIntegral.integral_sub, intervalIntegral.integral_add]; /-> ⊢ 0 ≤ (((∫ (x : ℝ) in 0..1, 1 / 2) - ∫ (x : ℝ) in 0..1, x / 2) - ∫ (x : ℝ) in 0..1, 5 / 2 * x ^ 2) + ∫ (x : ℝ) in 0..1, 5 / 2 * x ^ 3 -/ norm_num
  --> u : ℝ;  x✝ : u ∈ Set.Icc 0 1;  a : 0 ≤ u;  b : u ≤ 1
  --> ⊢ 1 / 2 - u / 2 - 5 / 2 * u ^ 2 + 5 / 2 * u ^ 3 ≤ (1 - u) * rexp (G * (u ^ 2 - 1) / 2) * u ^ 0 * cos (u * t + ↑0 * (π / 2))
  have e1 : exp (G * (u ^ 2 - 1) / 2) ≤ 1 := exp_le_one_iff.2 (by nlinarith [pow_le_one₀ (n := 2) a b])
  have e2 : 2⁻¹ ≤ exp (G * (u ^ 2 - 1) / 2) := by rw [← log_le_iff_le_exp (by simp), log_inv]; /-> ⊢ -log 2 ≤ G * (u ^ 2 - 1) / 2 -/ nlinarith [log_two_gt_d9, sq_nonneg u]
  have c : cos (u * π) ≤ cos (u * t) := by
    rw [← cos_abs (u * t)]; /-> ⊢ cos (u * π) ≤ cos |u * t| -/ exact cos_le_cos_of_nonneg_of_le_pi (abs_nonneg _) (by nlinarith [pi_pos]) (by grw [abs_mul, ht, abs_of_nonneg a])
  have p : u * π ≤ u * 3.15 := by grw [pi_lt_d2.le]
  have : 1 / 2 - 5 / 2 * u ^ 2 ≤ exp (G * (u ^ 2 - 1) / 2) * cos (u * t) := by
    grw [← c]; have : 0 ≤ u * π := by positivity
    --> ⊢ 1 / 2 - 5 / 2 * u ^ 2 ≤ rexp (G * (u ^ 2 - 1) / 2) * cos (u * π)
    rcases le_total (u * π) (π / 2) with l | l
    --> l : u * π ≤ π / 2
    · nlinarith [cos_nonneg_of_neg_pi_div_two_le_of_le (by linarith) l, one_sub_sq_div_two_le_cos (x := u * π)]
    --> l : π / 2 ≤ u * π
    · have := sin_le (sub_nonneg.2 l); rw [sin_sub_pi_div_two, neg_le] at this
      --> this : -(u * π - π / 2) ≤ cos (u * π)
      grw [← this]; /-> ⊢ 1 / 2 - 5 / 2 * u ^ 2 ≤ rexp (G * (u ^ 2 - 1) / 2) * -(u * π - π / 2) -/ nlinarith [pi_gt_d2, sq_nonneg (u - 0.63)]
  simp; /-> ⊢ 2⁻¹ - u / 2 - 5 / 2 * u ^ 2 + 5 / 2 * u ^ 3 ≤ (1 - u) * rexp (G * (u ^ 2 - 1) / 2) * cos (u * t) -/ nlinarith

namespace Mix
variable (M : Mix) (G : NG) (T : NT)
include G T
theorem value_A (hV : ∀ η, M.V2 η ≤ M.J) (hc : 0.066 ≤ M.c 0) :
    value - ∫ ω, exp (-(QQ (M.cd ω.2) g0 g0 / M.J) / 2) ∂M.μj ≤ Λm * 1e-10 ∧
    ∫ ω, exp (-(QQ (M.cd ω.2) g0 g0 / M.J) / 2) + QQ (M.cd ω.2) g0 g0 / M.J / 2 ∂M.μj - (value + Cv 0 / 2) ≤ Λm * 1e-10 := by
  have q (Λ l) := div_nonneg (Q_nonneg Λ (M.cd l) g0) M.J_pos.le
  --> q : ∀ (Λ : Set Site) (l : Lab), 0 ≤ QΛ Λ (M.cd l) g0 g0 / M.J
  have p (Λ l t) := WW_nonneg (t := t) (q Λ l) (by rw [div_le_iff₀ M.J_pos]; have := M.Qg_le Λ l 0; rw [gx_zero] at this; /-> Λ : Set Site;  l : Lab;  t : ℝ;  this : M.c 0 * QΛ Λ (M.cd l) g0 g0 ≤ GG 0  ⊢ QΛ Λ (M.cd l) g0 g0 ≤ 1.38 * M.J -/ nlinarith [M.J_mem, abs_le.1 (G0_val G)])
  --> p : ∀ (Λ : Set Site) (l : Lab) (t : ℝ), |t| ≤ π → 0 ≤ WW 0 (QΛ Λ (M.cd l) g0 g0 / M.J) t
  have e (G) : WW 0 G (-π) = WW 0 G π := by simp [WW]
  rw [value_r, Cv, ← M.fst_mp.ic _, ← M.fst_mp.ic _]
  --> ⊢ ∫ (x : Θ × Lab), cos (x.1 0) ∂M.μj - … ≤ Λm * 1e-10 ∧ … - (∫ (x : Θ × Lab), cos (x.1 0) ∂M.μj + (∫ (x : Θ × Lab), x.1 0 * x.1 0 ∂M.μj) / 2) ≤ Λm * 1e-10
  refine ⟨le_of_tendsto' ((M.int_lim g0_l2 g0_l2 fun _ q => exp (-(q / M.J) / 2)).const_sub _) fun Λ => ?_,
    le_of_tendsto' ((M.int_lim g0_l2 g0_l2 fun _ q => exp (-(q / M.J) / 2) + q / M.J / 2).sub_const _) fun Λ => ?_⟩ <;>
    icol
  --> Λ : Finset Site
  --> ⊢ ∫ (a : Θ × Lab), cos (a.1 0) - rexp (-(QΛ (↑Λ) (M.cd a.2) g0 g0 / M.J) / 2) ∂M.μj ≤ Λm * 1e-10
  · exact M.sideA G T hV Λ (dWW 0 <| q Λ ·) (dWW 1 <| q Λ ·) (fun l t h => ⟨p Λ l t h, le_of_abs_le (WW_le _ (q ..) _), WW_le _ (q ..) _⟩)
      (fun _ => e _) _ (by rintro ω _ rfl; /-> ω : Jt  ⊢ (ω.1 0 ^ 2 - QΛ (↑Λ) (M.cd ω.2) g0 g0 / M.J) * WW 0 (QΛ (↑Λ) (M.cd ω.2) g0 g0 / M.J) (ω.1 0) - 2 * (QΛ (↑Λ) (M.cd ω.2) g0 g0 / M.J) * ω.1 0 * WW (0 + 1) (QΛ (↑Λ) (M.cd ω.2) g0 g0 / M.J) (ω.1 0) + (QΛ (↑Λ) (M.cd ω.2) g0 g0 / M.J) ^ 2 * WW (1 + 1) (QΛ (↑Λ) (M.cd ω.2) g0 g0 / M.J) (ω.1 0) = -(cos (ω.1 0) - rexp (-(QΛ (↑Λ) (M.cd ω.2) g0 g0 / M.J) / 2)) -/ simp [WW_eq])
  --> Λ : Finset Site
  --> ⊢ ∫ (a : Jt), rexp (-(QΛ (↑Λ) (M.cd a.2) g0 g0 / M.J) / 2) + QΛ (↑Λ) (M.cd a.2) g0 g0 / M.J / 2 - (cos (a.1 0) + a.1 0 * a.1 0 / 2) ∂M.μj ≤ Λm * 1e-10
  · exact M.sideA G T hV Λ (fun l t => (dWW 0 (q Λ l) t).const_sub (1 / 2)) (fun l t => (dWW 1 (q Λ l) t).fun_neg)
      (fun l t h => ⟨sub_nonneg.2 (le_of_abs_le (WW_le _ (q ..) _)), by simp [p Λ l t h], (abs_neg _).trans_le (WW_le _ (q ..) _)⟩)
      (by simp [e]) _ (fun ω G h => by rw [← h]; /-> ω : Jt;  G : ℝ;  h : G = QΛ (↑Λ) (M.cd ω.2) g0 g0 / M.J  ⊢ (ω.1 0 ^ 2 - G) * (1 / 2 - WW 0 G (ω.1 0)) - 2 * G * ω.1 0 * -WW (0 + 1) G (ω.1 0) + G ^ 2 * -WW (1 + 1) G (ω.1 0) = -(rexp (-G / 2) + G / 2 - (cos (ω.1 0) + ω.1 0 * ω.1 0 / 2)) -/ linear_combination -WW_eq G (ω.1 0))
end Mix

def qf (u : Site → ℝ) (Λ : Finset Site) (f : Site → ℝ) : ℝ := ∑ y ∈ Λ, ∑ z ∈ Λ, u (z - y) * (f y * f z)
/-- A finite range kernel between 0 and `N` times minus the Laplacian. -/
structure Ker (u : Site → ℝ) (N X : ℝ) : Prop where
  fs : Fs u
  ev : ∀ y z, u (y - z) = u (z - y)
  N0 : 0 ≤ N
  X0 : 0 ≤ X
  bd : ∀ Λ f, (∀ z ∉ Λ, f z = 0) → 0 ≤ qf u Λ f ∧ qf u Λ f ≤ N * dot (gr f) (gr f) ∧ ∀ y, (∑ z ∈ Λ, u (z - y) * f z) ^ 2 ≤ X ^ 2 * dot (gr f) (gr f)
  pt : ∀ Λ f, (∀ z ∉ Λ, f z = 0) → ∀ b t, qf u Λ f ≤ (N + 2) * (dot (gr f) (gr f) - t * gr f b + 0.094 * t ^ 2)

namespace Mix
variable (M : Mix) (G : NG) (T : NT)
def EG (Λ : Set Site) (y z : Site) : ℝ := ∫ ω, QΛ Λ (M.cd ω.2) (gx y) (gx z) ∂M.μj
lemma EG_tr (Λ y z w) : M.EG ((Aut.tr w).s ⁻¹' Λ) y z = M.EG Λ (y + w) (z + w) :=
  (M.jinv (.tr w) _).symm.trans <| icongr fun ω => by
    --> ⊢ QΛ (⇑(Aut.tr w).s ⁻¹' Λ) (M.cd (fun x => ω.1 ((Aut.tr w).s x), fun b => ω.2 ((Aut.tr w).t b)).2) (gx y) (gx z) = QΛ Λ (M.cd ω.2) (gx (y + w)) (gx (z + w))
    symm; rw [QΛ, ← (Aut.tr w).dot_t, ← Aut.P _ (gx_l2 _), gx_t, gx_t]; /-> ⊢ dot (gx y) (PΛ (⇑(Aut.tr w).s ⁻¹' Λ) (fun b => M.cd ω.2 ((Aut.tr w).t b)) (gx z)) = … -/ rfl
include G T
lemma sideB {u N X} (K : Ker u N X) {β} (hβ : ∀ l b, M.cd l b / (4 * (M.cd l b + 1.65 * M.c 0)) ≤ M.wt β l b) (Λ : Finset Site) :
    ∑ y ∈ Λ, (∑ z ∈ Λ, u (z - y) * (M.J ^ 2 * Cv (z - y) - M.J * M.EG Λ y z) - Λm * 6e-12 * (36 * (6 * X))) ≤ (N + 2) / M.c 0 * ∑ b ∈ touch Λ,
      (∫ ω, M.wt (M.c 0, 0) ω.2 b * M.ze Λ b ω ^ 2 ∂M.μj + ∫ ω, M.wt β ω.2 b * max 0 (M.J - M.V2 (gr ω.1 b)) ∂M.μj) := by
  have c0 := M.c_pos 0; have N0 := K.N0; have X0 := K.X0
  --> c0 : 0 < M.c 0;  N0 : 0 ≤ N;  X0 : 0 ≤ X
  have pe (l y w) : pot (PΛ Λ (M.cd l) fun b => ∑ z ∈ Λ, u (z - y) * gx z b) w = ∑ z ∈ Λ, u (z - y) * QΛ Λ (M.cd l) (gx w) (gx z) := by
    rw [pot, dot_comm, P_sum _ _ gx_l2]; dlin; /-> ⊢ ∑ x ∈ Λ, u (x - y) * dot (gx w) (PΛ (↑Λ) (M.cd l) (gx x)) = … -/ rfl
  have (y : _) := M.ibp G T ((M.dY Λ (gx_l2 y)).sub ((Dif.pt y).comp fun _ t => (hasDerivAt_id' t).const_mul (2 * M.J)) |>.comp
    fun _ t => hasDerivAt_neg' t) Λ (x := fun b => ∑ z ∈ Λ, u (z - y) * gx z b) (by fun_prop) y y (36 * (6 * X))
    (fun z ω a _ => by simp [jump, Y_pi, a.symm]) fun z ω _ => by
      --> y z : Site;  ω : Jt;  x✝ : ∀ (x : Site), |ω.1 x| ≤ π
      --> ⊢ |jump (fun ω => -(M.Y Λ (gx y) ω - 2 * M.J * ω.1 y)) z ω| * √(QΛ (↑Λ) (M.cd ω.2) (fun b => ∑ z ∈ Λ, u (z - y) * gx z b) fun b => ∑ z ∈ Λ, u (z - y) * gx z b) ≤ 36 * (6 * X)
      gcongr
      --> ⊢ |jump (fun ω => -(M.Y Λ (gx y) ω - 2 * M.J * ω.1 y)) z ω| ≤ 36
      · rcases eq_or_ne y z with a | a <;> simp [jump, Y_pi, a, abs_le]; /-> a : y = z  ⊢ -(2 * M.J * π) ≤ 2 * M.J * π - M.Y Λ (gx z) (update ω.1 z π, ω.2) + 36 + M.Y Λ (gx z) (update ω.1 z π, ω.2) ∧ 2 * M.J * π ≤ 36 + (-(2 * M.J * π) + -M.Y Λ (gx z) (update ω.1 z π, ω.2)) + M.Y Λ (gx z) (update ω.1 z π, ω.2) -/ constructor <;> nlinarith [M.J_mem, pi_pos, pi_lt_d2]
      --> ⊢ √(QΛ (↑Λ) (M.cd ω.2) (fun b => ∑ z ∈ Λ, u (z - y) * gx z b) fun b => ∑ z ∈ Λ, u (z - y) * gx z b) ≤ 6 * X
      generalize hx : (fun b => ∑ z ∈ Λ, u (z - y) * gx z b) = x
      --> x : Bond → ℝ;  hx : (fun b => ∑ z ∈ Λ, u (z - y) * gx z b) = x  ⊢ √(QΛ (↑Λ) (M.cd ω.2) x x) ≤ 6 * X
      have _ : L2 x := by subst hx; /-> ⊢ L2 fun b => ∑ z ∈ Λ, u (z - y) * gx z b -/ fun_prop
      have g := P_grd Λ (M.cd ω.2) x
      --> g : Grd (↑Λ) (PΛ (↑Λ) (M.cd ω.2) x)
      have a := (K.bd Λ _ fun _ h => g.pot_zero h).2.2 y
      --> a : (∑ z ∈ Λ, u (z - y) * pot (PΛ (↑Λ) (M.cd ω.2) x) z) ^ 2 ≤ X ^ 2 * dot (gr fun x_1 => pot (PΛ (↑Λ) (M.cd ω.2) x) x_1) (gr fun x_1 => pot (PΛ (↑Λ) (M.cd ω.2) x) x_1)
      have e : ∑ z ∈ Λ, u (z - y) * pot (PΛ Λ (M.cd ω.2) x) z = QΛ Λ (M.cd ω.2) x x := by
        nth_rw 2 [← hx]; rw [QΛ, dot_comm]; dlin; /-> ⊢ … = ∑ x_1 ∈ Λ, u (x_1 - y) * dot (PΛ (↑Λ) (M.cd ω.2) x) (gx x_1) -/ rfl
      grw [e, g.gr_pot, (le_div_iff₀' (by norm_num)).2 (P_le_Q Λ _ x fun b => M.lo.trans (M.cd_lo ω.2 b))] at a
      --> a : QΛ (↑Λ) (M.cd ω.2) x x ^ 2 ≤ X ^ 2 * (QΛ (↑Λ) (M.cd ω.2) x x / 3e-2)
      exact sqrt_le_iff.2 ⟨by positivity, by norm_num at a; by_contra! h; /-> a : QΛ (↑Λ) (M.cd ω.2) x x ^ 2 ≤ X ^ 2 * (QΛ (↑Λ) (M.cd ω.2) x x / (3 / 100));  h : (6 * X) ^ 2 < QΛ (↑Λ) (M.cd ω.2) x x  ⊢ False -/ nlinarith [sq_nonneg X]⟩
  --> this : ∀ (y : Site), ∫ (ω : Jt), M.Y Λ (fun b => ∑ z ∈ Λ, u (z - y) * gx z b) ω * -(M.Y Λ (gx y) ω - 2 * M.J * ω.1 y) - -1 * (∑ b ∈ touch Λ, PΛ (↑Λ) (M.cd ω.2) (gx y) b * (M.cd ω.2 b * M.V2 (gr ω.1 b)) * gr (pot (PΛ (↑Λ) (M.cd ω.2) fun b => ∑ z ∈ Λ, u (z - y) * gx z b)) b - 2 * M.J * 1 * pot (PΛ (↑Λ) (M.cd ω.2) fun b => ∑ z ∈ Λ, u (z - y) * gx z b) y) ∂M.μj ≤ Λm * 6e-12 * (36 * (6 * X))
  simp only [(P_grd ..).gr_pot, pe] at this
  --> this : ∀ (y : Site), ∫ (ω : Jt), … - -1 * (∑ x ∈ touch Λ, PΛ (↑Λ) (M.cd ω.2) (gx y) x * (M.cd ω.2 x * M.V2 (gr ω.1 x)) * PΛ (↑Λ) (M.cd ω.2) (fun b => ∑ z ∈ Λ, u (z - y) * gx z b) x - 2 * M.J * 1 * ∑ z ∈ Λ, u (z - y) * QΛ (↑Λ) (M.cd ω.2) (gx y) (gx z)) ∂M.μj ≤ Λm * 6e-12 * (36 * (6 * X))
  grw [sum_sub_distrib, ← sum_le_sum fun y _ => this y]
  --> ⊢ ∑ x ∈ Λ, ∑ z ∈ Λ, u (z - x) * (M.J ^ 2 * Cv (z - x) - M.J * M.EG (↑Λ) x z) - ∑ i ∈ Λ, ∫ (ω : Jt), M.Y Λ (fun b => ∑ z ∈ Λ, u (z - i) * gx z b) ω * -(M.Y Λ (gx i) ω - 2 * M.J * ω.1 i) - -1 * (∑ x ∈ touch Λ, PΛ (↑Λ) (M.cd ω.2) (gx i) x * (M.cd ω.2 x * M.V2 (gr ω.1 x)) * PΛ (↑Λ) (M.cd ω.2) (fun b => ∑ z ∈ Λ, u (z - i) * gx z b) x - 2 * M.J * 1 * ∑ z ∈ Λ, u (z - i) * QΛ (↑Λ) (M.cd ω.2) (gx i) (gx z)) ∂M.μj ≤ …
  have cv (y z) := (M.fst_mp.ic fun θ => θ y * θ z).trans (Cv_eq y z)
  --> cv : ∀ (y z : Site), ∫ (x : Θ × Lab), x.1 y * x.1 z ∂M.μj = Cv (z - y)
  simp only [← cv, EG]; icol
  refine imono _ fun ω => ?_
  --> ω : Θ × Lab
  --> ⊢ ∑ i ∈ Λ, ∑ i_1 ∈ Λ, u (i_1 - i) * (M.J ^ 2 * (ω.1 i * ω.1 i_1) - M.J * QΛ (↑Λ) (M.cd ω.2) (gx i) (gx i_1)) - ∑ i ∈ Λ, (… - …) ≤ (N + 2) / M.c 0 * ∑ i ∈ touch Λ, (M.wt (M.c 0, 0) ω.2 i * M.ze Λ i ω ^ 2 + M.wt β ω.2 i * max 0 (M.J - M.V2 (gr ω.1 i)))
  obtain ⟨z0, z1, -⟩ := M.Zs_spec Λ ω
  --> z0 : ∀ z ∉ Λ, M.Zs Λ ω z = 0;  z1 : gr (M.Zs Λ ω) = fun x => M.ze Λ x ω
  have p0 (b z) (h : z ∉ Λ) := (P_grd Λ (M.cd ω.2) (δ b)).pot_zero h
  --> p0 : ∀ (b : Bond), ∀ z ∉ Λ, pot (PΛ (↑Λ) (M.cd ω.2) (δ b)) z = 0
  trans qf u Λ (M.Zs Λ ω) + ∑ b ∈ touch Λ, M.cd ω.2 b * (M.J - M.V2 (gr ω.1 b)) * qf u Λ (pot (PΛ Λ (M.cd ω.2) (δ b))) +
    (∑ y ∈ Λ, ∑ z ∈ Λ, u (z - y) * (M.J * ω.1 z * M.Y Λ (gx y) ω) - ∑ y ∈ Λ, ∑ z ∈ Λ, u (y - z) * (M.J * ω.1 y * M.Y Λ (gx z) ω))
  --> ⊢ … ≤ qf u Λ (M.Zs Λ ω) + ∑ b ∈ touch Λ, M.cd ω.2 b * (M.J - M.V2 (gr ω.1 b)) * qf u Λ (pot (PΛ (↑Λ) (M.cd ω.2) (δ b))) + (∑ y ∈ Λ, ∑ z ∈ Λ, u (z - y) * (M.J * ω.1 z * M.Y Λ (gx y) ω) - ∑ y ∈ Λ, ∑ z ∈ Λ, u (y - z) * (M.J * ω.1 y * M.Y Λ (gx z) ω))
  · have e (y) : M.Y Λ (fun b => ∑ z ∈ Λ, u (z - y) * gx z b) ω = ∑ z ∈ Λ, u (z - y) * M.Y Λ (gx z) ω := by
      simp only [Y, P_sum _ _ gx_l2, sum_mul, mul_sum, mul_assoc]; /-> ⊢ ∑ x ∈ touch Λ, ∑ x_1 ∈ Λ, u (x_1 - y) * (PΛ (↑Λ) (M.cd ω.2) (gx x_1) x * M.cur ω x) = ∑ z ∈ Λ, ∑ i ∈ touch Λ, u (z - y) * (PΛ (↑Λ) (M.cd ω.2) (gx z) i * M.cur ω i) -/ exact sum_comm
    simp only [e, qf, P_sum _ _ gx_l2, mul_sum, sum_mul, sum_comm (s := touch Λ), ← sum_sub_distrib, ← sum_add_distrib, pot_P (.δ _), Q_δ]
    refine sum_le_sum fun y hy => sum_le_sum fun z hz => le_of_eq ?_
    --> y : Site;  hy : y ∈ Λ;  z : Site;  hz : z ∈ Λ  ⊢ (long)
    rw [show ∑ b ∈ touch Λ, M.cd ω.2 b * (M.J - M.V2 (gr ω.1 b)) * (u (z - y) * (PΛ Λ (M.cd ω.2) (gx y) b * PΛ Λ (M.cd ω.2) (gx z) b)) =
      M.J * u (z - y) * QΛ Λ (M.cd ω.2) (gx y) (gx z) -
      ∑ b ∈ touch Λ, PΛ Λ (M.cd ω.2) (gx y) b * (M.cd ω.2 b * M.V2 (gr ω.1 b)) * (u (z - y) * PΛ Λ (M.cd ω.2) (gx z) b) by
      rw [← M.sum_Q _ _ _ (gx_l2 _), mul_sum, ← sum_sub_distrib]; congr! 1; /-> x✝ : Bond;  a✝ : x✝ ∈ touch Λ  ⊢ M.cd ω.2 x✝ * (M.J - M.V2 (gr ω.1 x✝)) * (u (z - y) * (PΛ (↑Λ) (M.cd ω.2) (gx y) x✝ * PΛ (↑Λ) (M.cd ω.2) (gx z) x✝)) = M.J * u (z - y) * (PΛ (↑Λ) (M.cd ω.2) (gx z) x✝ * (M.cd ω.2 x✝ * PΛ (↑Λ) (M.cd ω.2) (gx y) x✝)) - PΛ (↑Λ) (M.cd ω.2) (gx y) x✝ * (M.cd ω.2 x✝ * M.V2 (gr ω.1 x✝)) * (u (z - y) * PΛ (↑Λ) (M.cd ω.2) (gx z) x✝) -/ ring]
    simp only [Zs, hy, hz, if_true, K.ev y]; ring
  --> ⊢ qf u Λ (M.Zs Λ ω) + ∑ b ∈ touch Λ, M.cd ω.2 b * (M.J - M.V2 (gr ω.1 b)) * qf u Λ (pot (PΛ (↑Λ) (M.cd ω.2) (δ b))) + (∑ y ∈ Λ, ∑ z ∈ Λ, u (z - y) * (M.J * ω.1 z * M.Y Λ (gx y) ω) - ∑ y ∈ Λ, ∑ z ∈ Λ, u (y - z) * (M.J * ω.1 y * M.Y Λ (gx z) ω)) ≤ …
  grw [sum_comm, sub_self, add_zero, (K.bd _ _ z0).2.1, dot_fin (Fs.grd ⟨_, z0⟩ z0).zero, z1, mul_sum, mul_sum, ← sum_add_distrib]
  --> ⊢ ∑ x ∈ touch Λ, (N * ((fun x => M.ze Λ x ω) x * (fun x => M.ze Λ x ω) x) + M.cd ω.2 x * (M.J - M.V2 (gr ω.1 x)) * qf u Λ (pot (PΛ (↑Λ) (M.cd ω.2) (δ x)))) ≤ ∑ i ∈ touch Λ, (N + 2) / M.c 0 * …
  refine sum_le_sum fun b _ => ?_
  --> b : Bond;  x✝ : b ∈ touch Λ
  --> ⊢ N * ((fun x => M.ze Λ x ω) b * (fun x => M.ze Λ x ω) b) + M.cd ω.2 b * (M.J - M.V2 (gr ω.1 b)) * qf u Λ (pot (PΛ (↑Λ) (M.cd ω.2) (δ b))) ≤ (N + 2) / M.c 0 * (M.wt (M.c 0, 0) ω.2 b * M.ze Λ b ω ^ 2 + M.wt β ω.2 b * max 0 (M.J - M.V2 (gr ω.1 b)))
  obtain ⟨a, k, -⟩ := K.bd _ _ (p0 b)
  --> a : 0 ≤ qf u Λ (pot (PΛ (↑Λ) (M.cd ω.2) (δ b)))
  --> k : qf u Λ (pot (PΛ (↑Λ) (M.cd ω.2) (δ b))) ≤ N * dot (gr (pot (PΛ (↑Λ) (M.cd ω.2) (δ b)))) (gr (pot (PΛ (↑Λ) (M.cd ω.2) (δ b))))
  have := M.cd_pos ω.2 b
  --> this : 0 < M.cd ω.2 b
  have p := K.pt _ _ (p0 b) b (5.3 * PΛ Λ (M.cd ω.2) (δ b) b)
  --> p : qf u Λ (pot (PΛ (↑Λ) (M.cd ω.2) (δ b))) ≤ (N + 2) * (dot (gr (pot (PΛ (↑Λ) (M.cd ω.2) (δ b)))) (gr (pot (PΛ (↑Λ) (M.cd ω.2) (δ b)))) - 5.3 * PΛ (↑Λ) (M.cd ω.2) (δ b) b * gr (pot (PΛ (↑Λ) (M.cd ω.2) (δ b))) b + 94e-3 * (5.3 * PΛ (↑Λ) (M.cd ω.2) (δ b) b) ^ 2)
  have q := le_hasSum ((hQ Λ (M.cd ω.2) (δ b) (δ b)).sub ((hdot (PΛ Λ (M.cd ω.2) (δ b)) (PΛ Λ (M.cd ω.2) (δ b))).mul_left (M.c 0))) b fun e _ => by
    --> e : Bond;  x✝ : e ≠ b
    --> ⊢ 0 ≤ PΛ (↑Λ) (M.cd ω.2) (δ b) e * (M.cd ω.2 e * PΛ (↑Λ) (M.cd ω.2) (δ b) e) - M.c 0 * (PΛ (↑Λ) (M.cd ω.2) (δ b) e * PΛ (↑Λ) (M.cd ω.2) (δ b) e)
    linear_combination PΛ Λ (M.cd ω.2) (δ b) e ^ 2 * M.cd_lo ω.2 e
  --> q : PΛ (↑Λ) (M.cd ω.2) (δ b) b * (M.cd ω.2 b * PΛ (↑Λ) (M.cd ω.2) (δ b) b) - M.c 0 * (PΛ (↑Λ) (M.cd ω.2) (δ b) b * PΛ (↑Λ) (M.cd ω.2) (δ b) b) ≤ QΛ (↑Λ) (M.cd ω.2) (δ b) (δ b) - M.c 0 * dot (PΛ (↑Λ) (M.cd ω.2) (δ b)) (PΛ (↑Λ) (M.cd ω.2) (δ b))
  simp only [(P_grd ..).gr_pot, Q_δ] at p q; generalize PΛ Λ _ _ b = x, dot (PΛ _ _ _) _ = y at p q
  --> x y : ℝ
  --> p : qf u Λ (pot (PΛ (↑Λ) (M.cd ω.2) (δ b))) ≤ (N + 2) * (y - 5.3 * x * x + 94e-3 * (5.3 * x) ^ 2)
  --> q : x * (M.cd ω.2 b * x) - M.c 0 * (x * x) ≤ x - M.c 0 * y
  grw [le_max_right 0 (M.J - _), p.trans (c := (N + 2) * (1 / M.c 0 / (4 * (M.cd ω.2 b + 1.65 * M.c 0)))) (by
    --> ⊢ (N + 2) * (y - 5.3 * x * x + 94e-3 * (5.3 * x) ^ 2) ≤ (N + 2) * (1 / M.c 0 / (4 * (M.cd ω.2 b + 1.65 * M.c 0)))
    gcongr; field_simp; linear_combination 4 * (M.cd ω.2 b + 1.65 * M.c 0) * (q + 0.00954 * M.c 0 * sq_nonneg x) + sq_nonneg (2 * (M.cd ω.2 b + 1.65 * M.c 0) * x - 1)), ← hβ]
  --> ⊢ … + M.cd ω.2 b * max 0 (M.J - M.V2 (gr ω.1 b)) * ((N + 2) * (1 / M.c 0 / (4 * (M.cd ω.2 b + 1.65 * M.c 0)))) ≤ (N + 2) / M.c 0 * (… + M.cd ω.2 b / (4 * (M.cd ω.2 b + 1.65 * M.c 0)) * max 0 (M.J - M.V2 (gr ω.1 b)))
  simp only [← sq]; nth_grw 1 [show N ≤ N + 2 by simp]; apply le_of_eq; simp [wt]; /-> ⊢ (N + 2) * M.ze Λ b ω ^ 2 + … * ((N + 2) * ((M.c 0)⁻¹ / (4 * (M.cd ω.2 b + 1.65 * M.c 0)))) = (N + 2) / M.c 0 * (M.c 0 * M.ze Λ b ω ^ 2 + …) -/ field

theorem value_B {u N X E W} (K : Ker u N X) {β} (hβ : ∀ l b, M.cd l b / (4 * (M.cd l b + 1.65 * M.c 0)) ≤ M.wt β l b) (hE : ∀ b, ∫ ω, M.wt (0.96 * M.c 0, 0.35) ω.2 b * (M.J * gr ω.1 b - M.V1 (gr ω.1 b)) ^ 2 ∂M.μj ≤ E) (W0 : 0 ≤ W) (hW : ∀ b, ∫ ω, M.wt β ω.2 b * max 0 (M.J - M.V2 (gr ω.1 b)) ∂M.μj ≤ W) :
    M.J ^ 2 * dot u Cv - M.J * dot u (M.EG .univ 0) - Λm * 6e-12 * (36 * (6 * X)) ≤ (N + 2) / M.c 0 * (3 * E + 3 * W) := by
  obtain ⟨B, hB⟩ := K.fs
  --> B : Finset Site;  hB : ∀ i ∉ B, u i = 0
  have c0 := M.c_pos 0; have N0 := K.N0
  --> c0 : 0 < M.c 0;  N0 : 0 ≤ N
  let a (Λ : Finset Site) (y) := ∑ z ∈ Λ, u (z - y) * (M.J ^ 2 * Cv (z - y) - M.J * M.EG Λ y z) - Λm * 6e-12 * (36 * (6 * X))
  have e (Λ y) : a (Λ.map (Aut.tr y).s.symm.toEmbedding) 0 = a Λ y := congrArg (· - _) <|
    sum_equiv (Aut.tr y).s (by simp [-Finset.mem_map]) fun z _ => by rw [coe_map', EG_tr]; /-> Λ : Finset Site;  y z : Site;  x✝ : z ∈ Finset.map (Aut.tr y).s.symm.toEmbedding Λ  ⊢ u (z - 0) * (M.J ^ 2 * Cv (z - 0) - M.J * M.EG (↑Λ) (0 + y) (z + y)) = u ((Aut.tr y).s z - y) * (M.J ^ 2 * Cv ((Aut.tr y).s z - y) - M.J * M.EG (↑Λ) y ((Aut.tr y).s z)) -/ simp
  have s (Λ) (f : Site → ℝ) : ∑ z ∈ Λ, u z * f z = ∑ z ∈ Λ ∩ B, u z * f z := (sum_subset inter_subset_left (by simp +contextual [hB])).symm
  choose C hC using fun z => M.Q_bd (gx_l2 0) (gx_l2 z)
  --> C : Site → ℝ;  hC : ∀ (z : Site) (Λ : Set Site) (l : Lab), |QΛ Λ (M.cd l) (gx 0) (gx z)| ≤ C z
  refine le_of_forall_lt_imp_le_of_dense fun α h => folner a (D := (N + 2) / M.c 0 * (3e5 + 3 * W))
    (C := ∑ z ∈ B, |u z| * (|M.J ^ 2 * Cv z| + |M.J| * |C z|) + Λm * 6e-12 * (36 * (6 * X))) (fun Λ y => ?_) e ?_ fun n => ?_
  --> α : ℝ;  h : α < M.J ^ 2 * dot u Cv - M.J * dot u (M.EG Set.univ 0) - Λm * 6e-12 * (36 * (6 * X))
  --> Λ : Finset Site;  y : Site
  --> ⊢ -(∑ z ∈ B, |u z| * (|M.J ^ 2 * Cv z| + |M.J| * |C z|) + Λm * 6e-12 * (36 * (6 * X))) ≤ a Λ y
  · rw [← e, neg_add']; simp only [a, sub_zero]
    --> ⊢ -… - Λm * 6e-12 * (36 * (6 * X)) ≤ ∑ x ∈ Finset.map (Aut.tr y).s.symm.toEmbedding Λ, u x * (M.J ^ 2 * Cv x - M.J * M.EG (↑(Finset.map (Aut.tr y).s.symm.toEmbedding Λ)) 0 x) - Λm * 6e-12 * (36 * (6 * X))
    grw [s, ← neg_abs_le (∑ _ ∈ _ ∩ B, _), abs_sum_le_sum_abs, sum_le_sum_of_subset_of_nonneg inter_subset_right (by intros; /-> a✝¹ : i✝ ∈ B;  a✝ : i✝ ∉ Finset.map (Aut.tr y).s.symm.toEmbedding Λ ∩ B  ⊢ 0 ≤ |u i✝ * (M.J ^ 2 * Cv i✝ - M.J * M.EG (↑(Finset.map (Aut.tr y).s.symm.toEmbedding Λ)) 0 i✝)| -/ positivity)]
    --> ⊢ … ≤ -∑ i ∈ B, |u i * (M.J ^ 2 * Cv i - M.J * M.EG … 0 i)| - Λm * 6e-12 * (36 * (6 * X))
    gcongr with z; /-> z : Site;  a✝ : z ∈ B  ⊢ |u z * (M.J ^ 2 * Cv z - M.J * M.EG … 0 z)| ≤ |u z| * (|M.J ^ 2 * Cv z| + |M.J| * |C z|) -/ grw [abs_mul, abs_sub, abs_mul M.J, EG, iabs_le fun _ => (hC ..).trans (le_abs_self _), iconst]
  --> α : ℝ;  h : α < M.J ^ 2 * dot u Cv - M.J * dot u (M.EG Set.univ 0) - Λm * 6e-12 * (36 * (6 * X))
  --> ⊢ ∀ᶠ (Λ : Finset Site) in atTop, α ≤ a Λ 0
  · have := ((tendsto_finset_sum B fun z _ => (((M.int_lim (gx_l2 0) (gx_l2 z) fun _ q => q).const_mul M.J).const_sub
      (M.J ^ 2 * Cv z)).const_mul (u z)).sub_const _).eventually_const_le (h.trans_eq (congrArg (· - _) (by
        --> ⊢ M.J ^ 2 * dot u Cv - M.J * dot u (M.EG Set.univ 0) = ∑ c ∈ B, u c * (M.J ^ 2 * Cv c - M.J * ∫ (ω : Jt), QQ (M.cd ω.2) (gx 0) (gx c) ∂M.μj)
        simp only [dot_fin hB, mul_sum, ← sum_sub_distrib, EG]; congr! 1; /-> x✝ : Site;  a✝ : x✝ ∈ B  ⊢ M.J ^ 2 * (u x✝ * Cv x✝) - M.J * (u x✝ * ∫ (ω : Jt), QQ (M.cd ω.2) (gx 0) (gx x✝) ∂M.μj) = u x✝ * (M.J ^ 2 * Cv x✝ - M.J * ∫ (ω : Jt), QQ (M.cd ω.2) (gx 0) (gx x✝) ∂M.μj) -/ ring)))
    --> this : ∀ᶠ (a : Finset Site) in atTop, α ≤ ∑ c ∈ B, u c * (M.J ^ 2 * Cv c - M.J * ∫ (ω : Jt), QΛ (↑a) (M.cd ω.2) (gx 0) (gx c) ∂M.μj) - Λm * 6e-12 * (36 * (6 * X))
    filter_upwards [this, eventually_ge_atTop B] with Λ h k
    --> Λ : Finset Site
    --> h : α ≤ ∑ c ∈ B, u c * (M.J ^ 2 * Cv c - M.J * ∫ (ω : Jt), QΛ (↑Λ) (M.cd ω.2) (gx 0) (gx c) ∂M.μj) - Λm * 6e-12 * (36 * (6 * X))
    --> k : B ⊆ Λ
    simp only [a, sub_zero]; /-> ⊢ α ≤ ∑ x ∈ Λ, u x * (M.J ^ 2 * Cv x - M.J * M.EG (↑Λ) 0 x) - Λm * 6e-12 * (36 * (6 * X)) -/ rwa [s, inter_eq_right.2 k]
  --> α : ℝ;  h : α < M.J ^ 2 * dot u Cv - M.J * dot u (M.EG Set.univ 0) - Λm * 6e-12 * (36 * (6 * X))
  --> n : ℕ
  --> ⊢ ∑ y ∈ Problem.box (n + 1), a (Problem.box (n + 1)) y ≤ ↑(#(Problem.box n)) * ((N + 2) / M.c 0 * (3 * E + 3 * W) - (N + 2) / M.c 0 * (3e5 + 3 * W)) + ↑(#(Problem.box (n + 2))) * ((N + 2) / M.c 0 * (3e5 + 3 * W))
  · grw [M.sideB G T K hβ, sum_add_distrib, M.ze_box (α := (M.c 0, 0)) (k := 1.35) (fun l b => by
      --> l : Lab;  b : Bond
      --> ⊢ (0 ≤ M.wt (0.96 * M.c 0, 0.35) l b ∧ M.wt (0.96 * M.c 0, 0.35) l b ≤ 2.5) ∧ ∀ (x y : ℝ), M.wt (M.c 0, 0) l b * x ^ 2 ≤ 1.35 * M.cd l b * x * (x - y) + M.wt (0.96 * M.c 0, 0.35) l b * y ^ 2
      have p := M.cd_lo l b; have q := (M.cd_hi l b).trans M.hi; simp only [wt]
      --> p : M.c 0 ≤ M.cd l b;  q : M.cd l b ≤ 2.5
      --> ⊢ (0 ≤ 0.96 * M.c 0 + 0.35 * M.cd l b ∧ 0.96 * M.c 0 + 0.35 * M.cd l b ≤ 2.5) ∧ ∀ (x y : ℝ), (M.c 0 + 0 * M.cd l b) * x ^ 2 ≤ 1.35 * M.cd l b * x * (x - y) + (0.96 * M.c 0 + 0.35 * M.cd l b) * y ^ 2
      exact ⟨⟨by linarith, by linarith [M.mid]⟩, fun x y => by linear_combination (1.35 * (x - y / 2) ^ 2 + y ^ 2 / 80) * p + M.c 0 * (0.35 * sq_nonneg (x - 27 / 14 * y) + 23 / 2800 * sq_nonneg y)⟩) hE, sum_le_sum fun b _ => hW b, sum_const, nsmul_eq_mul, touch_box]
    --> ⊢ (N + 2) / M.c 0 * (↑(#(Problem.box n)) * (3 * E - 3e5) + ↑(#(Problem.box (n + 2))) * 3e5 + ↑(#(Problem.box (n + 2) ×ˢ univ)) * W) ≤ …
    apply le_of_eq; simp; /-> ⊢ (N + 2) / M.c 0 * (… + ↑(#(Problem.box (n + 2))) * 3 * W) = … -/ field

end Mix
end XY
end
end

section -- X.Label


open MeasureTheory Filter Topology Finset Real
open Problem (Site)
noncomputable section
namespace XY

open Function (update)
open Numerics (NG NT Om)

def Gs (J x : ℝ) : ℝ := ∫ t in 0..x, exp (-(J * t ^ 2 / 2))
lemma dGs (J x) : HasDerivAt (Gs J) (exp (-(J * x ^ 2 / 2))) x := (Continuous.integral_hasStrictDerivAt (by fun_prop) _ _).hasDerivAt
@[fun_prop] lemma cGs (J) : Continuous (Gs J) := dcont (dGs J)
lemma Gs_le {J s p d : ℝ} (η : ℝ) (hs : J * η ^ 2 / 2 = s) (s0 : 0 ≤ s) (p0 : 0 ≤ p) (d0 : 0 ≤ d) :
    |Gs J ((p + d) * η) - Gs J (p * η)| ≤ |η| * exp (-(p ^ 2 * s)) * (d / max (1 + s * p * d) (2 * (s * p * d))) := by
  have := intervalIntegral.integral_eq_sub_of_hasDerivAt (a := 0) (b := 1)
    (fun v _ => (dGs J _).comp v ((((hasDerivAt_id' v).const_mul d).const_add p).mul_const η)) (Continuous.intervalIntegrable (by fun_prop) ..)
  --> this : ∫ (y : ℝ) in 0..1, rexp (-(J * ((p + d * y) * η) ^ 2 / 2)) * (d * 1 * η) = (Gs J ∘ fun y => (p + d * y) * η) 1 - (Gs J ∘ fun y => (p + d * y) * η) 0
  simp only [Function.comp, mul_one, mul_zero, add_zero] at this
  --> this : ∫ (y : ℝ) in 0..1, rexp (-(J * ((p + d * y) * η) ^ 2 / 2)) * (d * η) = Gs J ((p + d) * η) - Gs J (p * η)
  have u0 : 0 ≤ s * p * d := by positivity
  rw [← this]
  --> ⊢ |∫ (y : ℝ) in 0..1, rexp (-(J * ((p + d * y) * η) ^ 2 / 2)) * (d * η)| ≤ …
  refine (intervalIntegral.norm_integral_le_of_norm_le (E := ℝ) (g := fun v => |η| * exp (-(p ^ 2 * s)) * (d * exp (-(2 * (s * p * d)) * v))) zero_le_one
    (.of_forall fun v _ => ?_) (Continuous.intervalIntegrable (by fun_prop) ..)).trans ?_
  --> v : ℝ;  x✝ : v ∈ Set.Ioc 0 1
  --> ⊢ ‖rexp (-(J * ((p + d * v) * η) ^ 2 / 2)) * (d * η)‖ ≤ |η| * rexp (-(p ^ 2 * s)) * (d * rexp (-(2 * (s * p * d)) * v))
  · trans exp (-(p ^ 2 * s) + -(2 * (s * p * d)) * v) * (d * |η|)
    --> ⊢ ‖rexp (-(J * ((p + d * v) * η) ^ 2 / 2)) * (d * η)‖ ≤ rexp (-(p ^ 2 * s) + -(2 * (s * p * d)) * v) * (d * |η|)
    · simp only [norm_eq_abs, abs_mul, abs_exp, abs_of_nonneg d0]; gcongr; subst hs; /-> s0 : 0 ≤ J * η ^ 2 / 2;  u0 : 0 ≤ J * η ^ 2 / 2 * p * d  ⊢ -(J * ((p + d * v) * η) ^ 2 / 2) ≤ -(p ^ 2 * (J * η ^ 2 / 2)) + -(2 * (J * η ^ 2 / 2 * p * d)) * v -/ linarith [mul_nonneg s0 (sq_nonneg (d * v))]
    --> ⊢ rexp (-(p ^ 2 * s) + -(2 * (s * p * d)) * v) * (d * |η|) ≤ …
    · rw [exp_add]; /-> ⊢ rexp (-(p ^ 2 * s)) * rexp (-(2 * (s * p * d)) * v) * (d * |η|) ≤ … -/ linarith
  --> ⊢ ∫ (t : ℝ) in 0..1, |η| * rexp (-(p ^ 2 * s)) * (d * rexp (-(2 * (s * p * d)) * t)) ≤ …
  generalize s * p * d = u at u0
  --> u : ℝ;  u0 : 0 ≤ u
  --> ⊢ ∫ (t : ℝ) in 0..1, |η| * rexp (-(p ^ 2 * s)) * (d * rexp (-(2 * u) * t)) ≤ |η| * rexp (-(p ^ 2 * s)) * (d / max (1 + u) (2 * u))
  simp only [intervalIntegral.integral_const_mul, div_eq_mul_inv d]; gcongr
  --> ⊢ ∫ (x : ℝ) in 0..1, rexp (-(2 * u) * x) ≤ (max (1 + u) (2 * u))⁻¹
  rcases u0.eq_or_lt with rfl | u0; /-> u0 : 0 ≤ 0  ⊢ ∫ (x : ℝ) in 0..1, rexp (-(2 * 0) * x) ≤ (max (1 + 0) (2 * 0))⁻¹ -/ simp
  --> u0 : 0 < u
  rw [intervalIntegral.integral_comp_mul_left exp (by simp [u0.ne'])]; simp
  --> ⊢ -(u⁻¹ * 2⁻¹ * (rexp (-(2 * u)) - 1)) ≤ (max (1 + u) (2 * u))⁻¹
  rcases le_or_gt 1 u with h | h
  --> h : 1 ≤ u
  · rw [max_eq_right (by linarith)]; have := exp_pos (-(2 * u)); generalize exp _ = e at *; field_simp; /-> e : ℝ;  this : 0 < e  ⊢ -(e - 1) ≤ 1 -/ linarith
  --> h : u < 1
  · have := exp_le_two_add_div_two_sub (x := 2 * u) (by positivity) (by linarith)
    --> this : rexp (2 * u) ≤ (2 + 2 * u) / (2 - 2 * u)
    rw [le_div_iff₀ (by linarith)] at this; rw [max_eq_left (by linarith), exp_neg]
    --> this : rexp (2 * u) * (2 - 2 * u) ≤ 2 + 2 * u  ⊢ -(u⁻¹ * 2⁻¹ * ((rexp (2 * u))⁻¹ - 1)) ≤ (1 + u)⁻¹
    have := exp_pos (2 * u); generalize exp (2 * u) = e at *; field_simp; /-> e : ℝ;  this✝ : e * (2 - 2 * u) ≤ 2 + 2 * u;  this : 0 < e  ⊢ -((1 - e) * (1 + u)) ≤ u * 2 * e -/ linarith

lemma mvt {f f' : ℝ → ℝ} (d : ∀ x, HasDerivAt f (f' x) x) {a b C x y} (h : ∀ x ∈ Set.Icc a b, |f' x| ≤ C)
    (hx : x ∈ Set.Icc a b) (hy : y ∈ Set.Icc a b) : |f x - f y| ≤ C * |x - y| :=
  (convex_Icc a b).norm_image_sub_le_of_norm_hasDerivWithin_le (fun x _ => (d x).hasDerivWithinAt) h hy hx

lemma Om_mono : Monotone Om := fun _ _ _ => by unfold Om; /-> ⊢ ↑x✝² + ↑(min x✝² 1) / 2 ≤ ↑x✝¹ + ↑(min x✝¹ 1) / 2 -/ gcongr
lemma ex_sq {x : ℝ} (h : 0 ≤ x) : ∃ t, 0 ≤ t ∧ x = t ^ 2 := ⟨_, sqrt_nonneg _, (sq_sqrt h).symm⟩
@[fun_prop] lemma cont_val : Continuous (Fin.val : Fin 5 → ℕ) := continuous_of_discreteTopology
structure Pm (p : Fin 5 → ℝ) : Prop where
  z : ∀ j, 0 ≤ p j
  s : ∑ j, p j = 1
namespace Pm
variable {p q f g : Fin 5 → ℝ} {a : ℝ} (h : Pm p)
include h
lemma mono (k : ∀ j, f j ≤ g j) : ∑ j, p j * f j ≤ ∑ j, p j * g j := sum_le_sum fun j _ => mul_le_mul_of_nonneg_left (k j) (h.1 j)
lemma cst (a) : ∑ j, p j * a = a := by simp [← sum_mul, h.2]
lemma le (k : ∀ j, f j ≤ a) : ∑ j, p j * f j ≤ a := (h.mono k).trans_eq (h.cst a)
lemma ab (k : ∀ j, |f j| ≤ a) : |∑ j, p j * f j| ≤ a := abs_le'.2 ⟨h.le fun j => le_of_abs_le (k j), by simpa using h.le fun j => (abs_le'.1 (k j)).2⟩
lemma le1 (j) : p j ≤ 1 := h.2 ▸ single_le_sum (fun j _ => h.1 j) (mem_univ j)
lemma tv (k : Pm q) (l : ∀ i j, f i - f j ≤ a) : |∑ j, p j * f j - ∑ j, q j * f j| ≤ (∑ j, max (p j - q j) 0) * a := by
  have {f : Fin 5 → ℝ} (l : ∀ i j, f i - f j ≤ a) : ∑ j, p j * f j - ∑ j, q j * f j ≤ (∑ j, max (p j - q j) 0) * a := by
    obtain ⟨i, hi⟩ := Finite.exists_min f
    --> i : Fin 5;  hi : ∀ (x : Fin 5), f i ≤ f x
    simpa [sub_mul, mul_sub, ← sum_mul, h.2, k.2] using
      sum_le_sum (s := univ) fun j _ => mul_le_mul (le_max_left (p j - q j) 0) (l j i) (sub_nonneg.2 (hi j)) (by simp)
  exact abs_sub_le_iff.2 ⟨this l, by simpa [neg_add_eq_sub] using @this (-f) fun i j => by simpa [neg_add_eq_sub] using l j i⟩
end Pm
lemma Pm.cov {p Z τ L : Fin 5 → ℝ} (h : Pm p) (L0 : ∀ j, 0 ≤ L j) (k : ∀ i j, |Z i - Z j| ≤ L j * |τ i - τ j|) (μ : ℝ) :
    |∑ j, p j * (Z j * (τ j - ∑ i, p i * τ i))| ≤ ∑ j, p j * (L j * (τ j - μ) ^ 2) := by
  have a := (posSemidef_matrix_measure_inter (μ := volume) (s := fun j => Set.Ioc 0 (L j)) (by simp) (by simp)).dotProduct_mulVec_nonneg fun j => p j * (τ j - μ)
  --> a : 0 ≤ (star fun j => p j * (τ j - μ)) ⬝ᵥ (Matrix.of fun i j => volume.real (Set.Ioc 0 (L i) ∩ Set.Ioc 0 (L j))).mulVec fun j => p j * (τ j - μ)
  simp [dotProduct, Matrix.mulVec, Set.Ioc_inter_Ioc, L0] at a
  --> a : 0 ≤ ∑ x, p x * (τ x - μ) * ∑ x_1, min (L x) (L x_1) * (p x_1 * (τ x_1 - μ))
  trans |∑ j, ∑ i, p j * p i * ((Z j - Z i) * (τ j - τ i))| / 2
  --> ⊢ |∑ j, p j * (Z j * (τ j - ∑ i, p i * τ i))| ≤ |∑ j, ∑ i, p j * p i * ((Z j - Z i) * (τ j - τ i))| / 2
  · conv_lhs => enter [1, 2, j, 2, 2, 1]; rw [← h.cst (τ j)]
    --> ⊢ |∑ j, p j * (Z j * (∑ j_1, p j_1 * τ j - ∑ i, p i * τ i))| ≤ …
    rw [← abs_two, ← abs_div]; simp only [Fin.sum_univ_five]; ring_nf; rfl
  --> ⊢ |∑ j, ∑ i, p j * p i * ((Z j - Z i) * (τ j - τ i))| / 2 ≤ ∑ j, p j * (L j * (τ j - μ) ^ 2)
  grw [abs_sum_le_sum_abs, ← h.cst (∑ j, p j * _), sum_le_sum fun j _ => (abs_sum_le_sum_abs ..).trans (sum_le_sum fun i _ =>
    (?_ : _ ≤ p j * p i * (L j * (τ j - μ) ^ 2 + L i * (τ i - μ) ^ 2 - 2 * min (L j) (L i) * (τ j - μ) * (τ i - μ))))]
  --> ⊢ (∑ i, ∑ i_1, p i * p i_1 * (L i * (τ i - μ) ^ 2 + L i_1 * (τ i_1 - μ) ^ 2 - 2 * min (L i) (L i_1) * (τ i - μ) * (τ i_1 - μ))) / 2 ≤ ∑ j, p j * ∑ j, p j * (L j * (τ j - μ) ^ 2)
  · simp only [Fin.sum_univ_five] at a ⊢; linear_combination a
  --> j : Fin 5;  x✝¹ : j ∈ univ;  i : Fin 5;  x✝ : i ∈ univ
  --> ⊢ |…| ≤ p j * p i * (L j * (τ j - μ) ^ 2 + L i * (τ i - μ) ^ 2 - 2 * min (L j) (L i) * (τ j - μ) * (τ i - μ))
  have := mul_nonneg (h.1 j) (h.1 i); rw [abs_mul, abs_of_nonneg this]; gcongr
  --> this : 0 ≤ p j * p i  ⊢ |(Z j - Z i) * (τ j - τ i)| ≤ … - …
  grw [abs_mul, le_min (abs_sub_comm (Z i) _ ▸ k i j) (k j i), abs_sub_comm (τ i), ← min_mul_of_nonneg _ _ (abs_nonneg _), mul_assoc, abs_mul_abs_self]
  --> ⊢ min (L j) (L i) * ((τ j - τ i) * (τ j - τ i)) ≤ …
  linear_combination (τ j - μ) ^ 2 * min_le_left (L j) (L i) + (τ i - μ) ^ 2 * min_le_right (L j) (L i)


namespace Mix
variable (M : Mix)
/-- The network with bond `b` reset to conductance 1. -/
def cr (l : Lab) (b : Bond) : Bond → ℝ := update (M.cd l) b 1
instance ellCr (l b) : Ell (M.cr l b) := ellUp b
@[fun_prop] lemma ccr (b) : Continuous (M.cr · b) := by unfold cr; /-> ⊢ Continuous fun x => update (M.cd x) b 1 -/ fun_prop
lemma cd_up (l b j) : M.cd (update l b j) = update (M.cd l) b (M.c j) := Function.comp_update (fun j : Fin 5 => M.c j) ..
@[simp] lemma cr_up (l b j) : M.cr (update l b j) b = M.cr l b := by simp [cr, cd_up]
def Ok (c : Bond → ℝ) : Prop := ∀ b, M.c 0 ≤ c b ∧ c b ≤ M.c 4
variable {M}
lemma Ok.ell {c} (h : M.Ok c) : Ell c := by constructor <;> intro b <;> linarith [M.lo, M.hi, h b]
lemma Ok.up {c} (h : M.Ok c) (b) {v} (k : M.c 0 ≤ v ∧ v ≤ M.c 4) : M.Ok (update c b v) := fun e => by have := h e; /-> this : M.c 0 ≤ c e ∧ c e ≤ M.c 4  ⊢ M.c 0 ≤ update c b v e ∧ update c b v e ≤ M.c 4 -/ grind
def _root_.XY.cav (c : Bond → ℝ) (b : Bond) : ℝ := (PP (update c b 1) (δ b) b)⁻¹ - 1
lemma Ok.R {c} (h : M.Ok c) (b) : PP c (δ b) b * (c b + cav c b) = 1 ∧ M.c 0 * PP c (δ b) b ≤ 1 / 3 ∧ 1 / 3 ≤ M.c 4 * PP c (δ b) b := by
  have := h.ell
  --> this : Ell c
  have p := Q_le .univ c _ (M.c_pos 0) (h · |>.1) (dip_grd b).1 (dv_dip b)
  --> p : M.c 0 * QQ c (δ b) (δ b) ≤ dot (dip b) (dip b)
  have q := le_Q .univ c _ (h · |>.2) (dip_grd b) (dv_dip b)
  --> q : dot (dip b) (dip b) ≤ M.c 4 * QQ c (δ b) (δ b)
  have r := rank_one .univ c (δ b) (δ b) b
  --> r : QQ c (δ b) (δ b) = QQ (update c b 1) (δ b) (δ b) - (c b - 1) * PP (update c b 1) (δ b) b * PP c (δ b) b
  simp only [Q_δ, dip_norm] at p q r
  --> p : M.c 0 * PP c (δ b) b ≤ 1 / 3;  q : 1 / 3 ≤ M.c 4 * PP c (δ b) b
  --> r : PP c (δ b) b = PP (update c b 1) (δ b) b - (c b - 1) * PP (update c b 1) (δ b) b * PP c (δ b) b
  have : PP (update c b 1) (δ b) b ≠ 0 := fun h => by simp [h] at r; /-> h : PP (update c b 1) (δ b) b = 0;  r : PP c (δ b) b = 0  ⊢ False -/ norm_num [r] at q
  exact ⟨by rw [cav]; field_simp; linarith, p, q⟩
lemma Ok.cav {c} (h : M.Ok c) (b) : cav c b ∈ Set.Icc (2 * M.c 0) (2 * M.c 4) := by
  have p := (h.up b (M.c_mem 0)).R b; have q := (h.up b (M.c_mem 4)).R b
  --> p : PP (update c b (M.c ↑0)) (δ b) b * (update c b (M.c ↑0) b + XY.cav (update c b (M.c ↑0)) b) = 1 ∧ M.c 0 * PP (update c b (M.c ↑0)) (δ b) b ≤ 1 / 3 ∧ 1 / 3 ≤ M.c 4 * PP (update c b (M.c ↑0)) (δ b) b
  --> q : PP (update c b (M.c ↑4)) (δ b) b * (update c b (M.c ↑4) b + XY.cav (update c b (M.c ↑4)) b) = 1 ∧ M.c 0 * PP (update c b (M.c ↑4)) (δ b) b ≤ 1 / 3 ∧ 1 / 3 ≤ M.c 4 * PP (update c b (M.c ↑4)) (δ b) b
  simp [XY.cav] at p q ⊢
  --> p : PP (update c b (M.c 0)) (δ b) b * (M.c 0 + ((PP (update c b 1) (δ b) b)⁻¹ - 1)) = 1 ∧ M.c 0 * PP (update c b (M.c 0)) (δ b) b ≤ 3⁻¹ ∧ 3⁻¹ ≤ M.c 4 * PP (update c b (M.c 0)) (δ b) b
  --> q : PP (update c b (M.c 4)) (δ b) b * (M.c 4 + ((PP (update c b 1) (δ b) b)⁻¹ - 1)) = 1 ∧ M.c 0 * PP (update c b (M.c 4)) (δ b) b ≤ 3⁻¹ ∧ 3⁻¹ ≤ M.c 4 * PP (update c b (M.c 4)) (δ b) b
  --> ⊢ 2 * M.c 0 ≤ (PP (update c b 1) (δ b) b)⁻¹ - 1 ∧ (PP (update c b 1) (δ b) b)⁻¹ ≤ 2 * M.c 4 + 1
  have a := pos_of_mul_pos_right (p.2.2.trans_lt' (by simp)) (M.c_pos 4).le
  --> a : 0 < PP (update c b (M.c 0)) (δ b) b
  have b := pos_of_mul_pos_right (q.2.2.trans_lt' (by simp)) (M.c_pos 4).le
  --> p : PP (update c b✝ (M.c 0)) (δ b✝) b✝ * (M.c 0 + ((PP (update c b✝ 1) (δ b✝) b✝)⁻¹ - 1)) = 1 ∧ M.c 0 * PP (update c b✝ (M.c 0)) (δ b✝) b✝ ≤ 3⁻¹ ∧ 3⁻¹ ≤ M.c 4 * PP (update c b✝ (M.c 0)) (δ b✝) b✝
  --> q : PP (update c b✝ (M.c 4)) (δ b✝) b✝ * (M.c 4 + ((PP (update c b✝ 1) (δ b✝) b✝)⁻¹ - 1)) = 1 ∧ M.c 0 * PP (update c b✝ (M.c 4)) (δ b✝) b✝ ≤ 3⁻¹ ∧ 3⁻¹ ≤ M.c 4 * PP (update c b✝ (M.c 4)) (δ b✝) b✝
  --> a : 0 < PP (update c b✝ (M.c 0)) (δ b✝) b✝;  b : 0 < PP (update c b✝ (M.c 4)) (δ b✝) b✝
  --> ⊢ 2 * M.c 0 ≤ (PP (update c b✝ 1) (δ b✝) b✝)⁻¹ - 1 ∧ (PP (update c b✝ 1) (δ b✝) b✝)⁻¹ ≤ 2 * M.c 4 + 1
  exact ⟨le_of_mul_le_mul_left (by linarith) a, by linarith [le_of_mul_le_mul_left (q.1.trans_le (by linarith : 1 ≤ PP (update c _ (M.c 4)) (δ ‹_›) ‹_› * (3 * M.c 4))) b]⟩
variable (M)
lemma ok (l) : M.Ok (M.cd l) := fun _ => M.c_mem _
def Cb (l : Lab) (b : Bond) : ℝ := cav (M.cd l) b
@[simp] lemma Cb_up (l b j) : M.Cb (update l b j) b = M.Cb l b := by simp [Cb, cav, cd_up]
lemma Cb_mem (l b) : M.Cb l b ∈ Set.Icc (2 * M.c 0) (2 * M.c 4) := (M.ok l).cav b
lemma Cb_pos (l b) : 0 < M.Cb l b := (M.Cb_mem l b).1.trans_lt' (by simp)
@[simp] lemma a_pos (j l b) : 0 < M.c j + M.Cb l b := add_pos (M.c_pos j) (M.Cb_pos ..)
lemma R_eq (l b) : PP (M.cd l) (δ b) b = (M.cd l b + M.Cb l b)⁻¹ := eq_inv_of_mul_eq_one_left ((M.ok l).R b).1
@[fun_prop] lemma cCb (b) : Continuous (M.Cb · b) :=
  (((cont_P M.ccd (.δ b) b).inv₀ fun l => by rw [R_eq]; exact inv_ne_zero (M.a_pos ..).ne').sub (M.ccd' b)).congr (by simp [R_eq])

def Wt (C : ℝ) (j : ℕ) : ℝ := M.w j / √(M.c j + C)
/-- The law of a label, given the conductance `C` of the rest of the network. -/
def pj (C : ℝ) (j : ℕ) : ℝ := M.Wt C j / ∑ i ∈ range 5, M.Wt C i
lemma Wt_pos {C} (h : 0 < C) (j) (hj : j ∈ range 5) : 0 < M.Wt C j := div_pos (M.w_pos j (mem_range.1 hj)) (by simp [add_pos, h])
lemma Ws_pos {C} (h : 0 < C) : 0 < ∑ i ∈ range 5, M.Wt C i := sum_pos (M.Wt_pos h) (by simp)
lemma pj_pos {C} (h : 0 < C) (j : Fin 5) : 0 < M.pj C j := div_pos (M.Wt_pos h _ (by simp)) (M.Ws_pos h)
lemma pj_sum {C} (h : 0 < C) : ∑ j : Fin 5, M.pj C j = 1 := by simp only [pj, ← sum_div, ← sum_range, div_self (M.Ws_pos h).ne']
@[fun_prop] lemma cWt {X : Type} [TopologicalSpace X] {f : X → Lab} (h : Continuous f) (b j) : Continuous fun x => M.Wt (M.Cb (f x) b) j :=
  .div (by fun_prop) (by fun_prop) fun _ => ne_of_gt (by simp)
@[fun_prop] lemma cpj {X : Type} [TopologicalSpace X] {f : X → Lab} (h : Continuous f) (b j) : Continuous fun x => M.pj (M.Cb (f x) b) j :=
  .div (by fun_prop) (by fun_prop) fun _ => (M.Ws_pos (M.Cb_pos ..)).ne'
def dk (C : ℝ) (k : ℕ) : ℝ := (M.c (k + 1) - M.c k) / (√(M.c (k + 1) + C) + √(M.c k + C))
def zeta (C s : ℝ) : ℝ := (∑ k ∈ range 4, (∑ i ∈ range (k + 1), ∑ j ∈ Ico (k + 1) 5, M.Wt C i * M.Wt C j * (Om j - Om i)) / (∑ j ∈ range 5, M.Wt C j) *
  (exp (-(M.c k * s)) * (M.dk C k / max (1 + s * √(M.c k + C) * M.dk C k) (2 * (s * √(M.c k + C) * M.dk C k))))) / M.Mo 0 s
def sq2 (η : ℝ) : ℝ := M.J * η ^ 2 / 2
@[fun_prop] lemma csq2 : Continuous M.sq2 := by unfold sq2; /-> ⊢ Continuous fun η => M.J * η ^ 2 / 2 -/ fun_prop
lemma dsq2 (η) : HasDerivAt M.sq2 (M.J * η) η := (((hasDerivAt_pow 2 η).const_mul _).div_const 2).congr_deriv (by ring)
def zf (C : ℝ) (g : ℕ → ℝ) (η : ℝ) : ℝ := -(∑ j ∈ range 5, Gs M.J (√(M.c j + C) * η) * (M.Wt C j * g j)) * exp (C * M.sq2 η) / M.Mo 0 (M.sq2 η)

lemma dzf {C} (h : 0 < C) (g η) : HasDerivAt (M.zf C g)
    ((M.cb (M.sq2 η) + C) * (M.J * η * M.zf C g η) - ∑ j : Fin 5, M.po j (M.sq2 η) * g j) η := by
  have d := (HasDerivAt.fun_sum (u := range 5) fun j _ => ((dGs M.J _).comp η ((hasDerivAt_id' η).const_mul √(M.c j + C))).mul_const
    (M.Wt C j * g j)).congr_deriv (g' := (∑ j : Fin 5, M.po j (M.sq2 η) * g j) * (M.Mo 0 (M.sq2 η) / exp (C * M.sq2 η))) (by
      --> ⊢ ∑ i ∈ range 5, rexp (-(M.J * (√(M.c i + C) * η) ^ 2 / 2)) * (√(M.c i + C) * 1) * (M.Wt C i * g i) = (∑ j, M.po (↑j) (M.sq2 η) * g ↑j) * (M.Mo 0 (M.sq2 η) / rexp (C * M.sq2 η))
      rw [sum_range, sum_mul]; congr! 1 with j
      --> j : Fin 5;  a✝ : j ∈ univ
      --> ⊢ rexp (-(M.J * (√(M.c ↑j + C) * η) ^ 2 / 2)) * (√(M.c ↑j + C) * 1) * (M.Wt C ↑j * g ↑j) = M.po (↑j) (M.sq2 η) * g ↑j * …
      have := M.c_pos j
      --> this : 0 < M.c ↑j
      rw [mul_pow, sq_sqrt (by positivity), show -(M.J * ((M.c j + C) * η ^ 2) / 2) = -(M.c j * M.sq2 η) - C * M.sq2 η by unfold sq2; /-> ⊢ -(M.J * ((M.c ↑j + C) * η ^ 2) / 2) = -(M.c ↑j * (M.J * η ^ 2 / 2)) - C * (M.J * η ^ 2 / 2) -/ ring,
        exp_sub, po, Wt]; /-> ⊢ rexp (-(M.c ↑j * M.sq2 η)) / rexp (C * M.sq2 η) * (√(M.c ↑j + C) * 1) * (M.w ↑j / √(M.c ↑j + C) * g ↑j) = M.w ↑j * rexp (-(M.c ↑j * M.sq2 η)) / M.Mo 0 (M.sq2 η) * g ↑j * … -/ field [M.Mo_ne 0 (M.sq2 η)])
  --> d : HasDerivAt (fun y => ∑ i ∈ range 5, (Gs M.J ∘ fun y => √(M.c i + C) * y) y * (M.Wt C i * g i)) ((∑ j, M.po (↑j) (M.sq2 η) * g ↑j) * (M.Mo 0 (M.sq2 η) / rexp (C * M.sq2 η))) η
  refine ((d.fun_neg.fun_mul ((M.dsq2 η).const_mul C).exp).div ((M.dMo 0 _).comp η (M.dsq2 η)) (by simp)).congr_deriv ?_
  simp only [zf, cb, Function.comp]; generalize ∑ j ∈ range 5, (_ : ℝ) = S; /-> S : ℝ  ⊢ ((-((∑ j, M.po (↑j) (M.sq2 η) * g ↑j) * (M.Mo 0 (M.sq2 η) / rexp (C * M.sq2 η))) * rexp (C * M.sq2 η) + -S * (rexp (C * M.sq2 η) * (C * (M.J * η)))) * M.Mo 0 (M.sq2 η) - -S * rexp (C * M.sq2 η) * (-M.Mo (0 + 1) (M.sq2 η) * (M.J * η))) / M.Mo 0 (M.sq2 η) ^ 2 = (M.Mo 1 (M.sq2 η) / M.Mo 0 (M.sq2 η) + C) * (M.J * η * (-S * rexp (C * M.sq2 η) / M.Mo 0 (M.sq2 η))) - ∑ j, M.po (↑j) (M.sq2 η) * g ↑j -/ field [M.Mo_ne 0 (M.sq2 η)]

lemma zf_le {C y} (h : 0 < C) {g : ℕ → ℝ} (g0 : ∑ j : Fin 5, M.pj C j * g j = 0) (hg : ∀ i j, i ≤ j → |g i - g j| ≤ y * (Om j - Om i)) (η) :
    |M.zf C g η| ≤ y * (M.zeta C (M.sq2 η) * |η|) := by
  have W := M.Ws_pos h
  --> W : 0 < ∑ i ∈ range 5, M.Wt C i
  replace g0 : ∑ j ∈ range 5, M.Wt C j * g j = 0 := by rw [sum_range]; /-> ⊢ ∑ i, M.Wt C ↑i * g ↑i = 0 -/ simpa [pj, div_mul_eq_mul_div, ← sum_div, W.ne'] using g0
  have := sum_range_by_parts (fun j => Gs M.J (√(M.c j + C) * η)) (fun j => M.Wt C j * g j) 5
  --> this : ∑ i ∈ range 5, Gs M.J (√(M.c i + C) * η) • (M.Wt C i * g i) = Gs M.J (√(M.c (5 - 1) + C) * η) • ∑ i ∈ range 5, M.Wt C i * g i - ∑ i ∈ range (5 - 1), (Gs M.J (√(M.c (i + 1) + C) * η) - Gs M.J (√(M.c i + C) * η)) • ∑ i ∈ range (i + 1), M.Wt C i * g i
  simp only [smul_eq_mul, g0, mul_zero, zero_sub] at this
  --> this : ∑ x ∈ range 5, Gs M.J (√(M.c x + C) * η) * (M.Wt C x * g x) = -∑ x ∈ range (5 - 1), (Gs M.J (√(M.c (x + 1) + C) * η) - Gs M.J (√(M.c x + C) * η)) * ∑ i ∈ range (x + 1), M.Wt C i * g i
  rw [zf, this, neg_neg, abs_div, abs_mul, abs_exp, abs_of_pos (M.Mo_pos ..), zeta, div_mul_eq_mul_div, ← mul_div_assoc]
  refine div_le_div_of_nonneg_right ?_ (M.Mo_pos ..).le
  --> ⊢ |∑ x ∈ range (5 - 1), (Gs M.J (√(M.c (x + 1) + C) * η) - Gs M.J (√(M.c x + C) * η)) * ∑ i ∈ range (x + 1), M.Wt C i * g i| * rexp (C * M.sq2 η) ≤ y * ((∑ k ∈ range 4, ((∑ i ∈ range (k + 1), ∑ j ∈ Ico (k + 1) 5, M.Wt C i * M.Wt C j * (Om j - Om i)) / ∑ j ∈ range 5, M.Wt C j) * (rexp (-(M.c k * M.sq2 η)) * (M.dk C k / max (1 + M.sq2 η * √(M.c k + C) * M.dk C k) (2 * (M.sq2 η * √(M.c k + C) * M.dk C k))))) * |η|)
  grw [abs_sum_le_sum_abs, sum_mul, sum_mul, mul_sum]; refine sum_le_sum fun k hk => ?_
  --> k : ℕ;  hk : k ∈ range (5 - 1)
  --> ⊢ |(Gs M.J (√(M.c (k + 1) + C) * η) - Gs M.J (√(M.c k + C) * η)) * ∑ i ∈ range (k + 1), M.Wt C i * g i| * rexp (C * M.sq2 η) ≤ y * (… * |η|)
  simp at hk; have := M.c_pos k; have := M.c_pos (k + 1); have := sub_nonneg.2 (M.mono k.le_succ)
  --> hk : k < 4;  this✝¹ : 0 < M.c k;  this✝ : 0 < M.c (k + 1);  this : 0 ≤ M.c k.succ - M.c k
  have a := Gs_le (s := M.sq2 η) (d := M.dk C k) η rfl (by have := M.J_pos; unfold sq2; positivity) (sqrt_nonneg (M.c k + C)) (by unfold dk; /-> ⊢ 0 ≤ (M.c (k + 1) - M.c k) / (√(M.c (k + 1) + C) + √(M.c k + C)) -/ positivity)
  --> a : |Gs M.J ((√(M.c k + C) + M.dk C k) * η) - Gs M.J (√(M.c k + C) * η)| ≤ |η| * rexp (-(√(M.c k + C) ^ 2 * M.sq2 η)) * (M.dk C k / max (1 + M.sq2 η * √(M.c k + C) * M.dk C k) (2 * (M.sq2 η * √(M.c k + C) * M.dk C k)))
  have s (k) := sq_sqrt (add_pos (M.c_pos k) h).le
  --> s : ∀ (k : ℕ), √(M.c k + C) ^ 2 = M.c k + C
  rw [show √(M.c k + C) + M.dk C k = √(M.c (k + 1) + C) by unfold dk; field_simp; linarith [s k, s (k + 1)], s, add_mul, neg_add', exp_sub] at a
  --> a : |Gs M.J (√(M.c (k + 1) + C) * η) - Gs M.J (√(M.c k + C) * η)| ≤ |η| * (rexp (-(M.c k * M.sq2 η)) / rexp (C * M.sq2 η)) * …
  have b : |∑ j ∈ range (k + 1), M.Wt C j * g j| ≤ (∑ i ∈ range (k + 1), ∑ j ∈ Ico (k + 1) 5, M.Wt C i * M.Wt C j * (Om j - Om i)) * y / ∑ j ∈ range 5, M.Wt C j := by
    rw [le_div_iff₀ W, ← abs_of_pos W, ← abs_mul]; rw [← sum_range_add_sum_Ico _ (by omega : k + 1 ≤ 5)] at g0 ⊢
    --> g0 : ∑ k ∈ range (k + 1), M.Wt C k * g k + ∑ k ∈ Ico (k + 1) 5, M.Wt C k * g k = 0
    --> ⊢ |(∑ j ∈ range (k + 1), M.Wt C j * g j) * (∑ k ∈ range (k + 1), M.Wt C k + ∑ k ∈ Ico (k + 1) 5, M.Wt C k)| ≤ …
    trans |∑ i ∈ range (k + 1), ∑ j ∈ Ico (k + 1) 5, (M.Wt C i * g i * M.Wt C j - M.Wt C i * (M.Wt C j * g j))|
    --> ⊢ … ≤ |∑ i ∈ range (k + 1), ∑ j ∈ Ico (k + 1) 5, (M.Wt C i * g i * M.Wt C j - M.Wt C i * (M.Wt C j * g j))|
    · simp only [sum_sub_distrib, ← sum_mul_sum, eq_neg_of_add_eq_zero_right g0]; /-> ⊢ … ≤ |(∑ j ∈ range (k + 1), M.Wt C j * g j) * ∑ k ∈ Ico (k + 1) 5, M.Wt C k - (∑ k ∈ range (k + 1), M.Wt C k) * -∑ j ∈ range (k + 1), M.Wt C j * g j| -/ exact (congrArg _ (by ring)).le
    --> ⊢ |∑ i ∈ range (k + 1), ∑ j ∈ Ico (k + 1) 5, (M.Wt C i * g i * M.Wt C j - M.Wt C i * (M.Wt C j * g j))| ≤ …
    simp only [sum_mul]; refine norm_sum_le_of_le (E := ℝ) _ fun i hi => norm_sum_le_of_le _ fun j hj => ?_
    --> i : ℕ;  hi : i ∈ range (k + 1);  j : ℕ;  hj : j ∈ Ico (k + 1) 5
    --> ⊢ ‖M.Wt C i * g i * M.Wt C j - M.Wt C i * (M.Wt C j * g j)‖ ≤ M.Wt C i * M.Wt C j * (Om j - Om i) * y
    have := mul_pos (M.Wt_pos h i (by simp at hi ⊢; omega)) (M.Wt_pos h j (by simp at hj ⊢; /-> hj : k < j ∧ j < 5  ⊢ j < 5 -/ omega))
    --> this : 0 < M.Wt C i * M.Wt C j
    have k := abs_le.1 (hg i j (by simp at hi hj; omega)); clear * - this k; /-> k : -(y * (Om j - Om i)) ≤ g i - g j ∧ g i - g j ≤ y * (Om j - Om i) -/ exact abs_le.2 ⟨by nlinarith, by nlinarith⟩
  have := (abs_nonneg _).trans a
  --> this : 0 ≤ |η| * (rexp (-(M.c k * M.sq2 η)) / rexp (C * M.sq2 η)) * (M.dk C k / max (1 + M.sq2 η * √(M.c k + C) * M.dk C k) (2 * (M.sq2 η * √(M.c k + C) * M.dk C k)))
  grw [abs_mul, a, b]; apply le_of_eq; generalize M.dk C k / _ = t; /-> t : ℝ  ⊢ |η| * (rexp (-(M.c k * M.sq2 η)) / rexp (C * M.sq2 η)) * t * (… * y / ∑ j ∈ range 5, M.Wt C j) * rexp (C * M.sq2 η) = y * (((∑ i ∈ range (k + 1), ∑ j ∈ Ico (k + 1) 5, M.Wt C i * M.Wt C j * (Om j - Om i)) / ∑ j ∈ range 5, M.Wt C j) * (rexp (-(M.c k * M.sq2 η)) * t) * |η|) -/ field

lemma po_near (ho : ∀ j < 5, ∀ i < j, Om j - Om i ≤ 3.6 * (M.c j - M.c i)) {g : ℕ → ℝ} {y} (hg : ∀ i j, i ≤ j → |g i - g j| ≤ y * (Om j - Om i)) (K) {s t v}
    (y0 : 0 ≤ y) (hv : ∀ u ∈ Set.uIcc s t, M.vr u ≤ v) :
    |∑ j : Fin 5, M.po j s * g j - M.cb s * K - (∑ j : Fin 5, M.po j t * g j - M.cb t * K)| ≤ v * (3.6 * y + |K|) * |s - t| := by
  refine mvt (fun s => (HasDerivAt.fun_sum fun (j : Fin 5) _ => (M.dpo j s).mul_const (g j)).fun_sub ((M.dcb s).mul_const K)) (fun s h => ?_) Set.left_mem_uIcc Set.right_mem_uIcc
  --> hv : ∀ u ∈ Set.uIcc s✝ t, M.vr u ≤ v;  h : s ∈ Set.Icc (min s✝ t) (max s✝ t)
  --> ⊢ |∑ i, M.po (↑i) s * (M.cb s - M.c ↑i) * g ↑i - -M.vr s * K| ≤ v * (3.6 * y + |K|)
  have e : M.vr s = ∑ j : Fin 5, M.po j s * (M.c j - M.cb s) ^ 2 := by
    have a := M.po_sum s; have b := M.po_c s
    --> a : ∑ j, M.po (↑j) s = 1;  b : ∑ j, M.po (↑j) s * M.c ↑j = M.cb s
    simp only [vr, ← po_pow, Fin.sum_univ_five] at a b ⊢; linear_combination 2 * M.cb s * b - M.cb s ^ 2 * a
  have v0 : 0 ≤ M.vr s := e ▸ sum_nonneg fun j _ => by simp [sq_nonneg]
  have := Pm.cov (p := (M.po · s)) (Z := (g ·)) (τ := (M.c ·)) (L := fun _ => 3.6 * y) ⟨(M.po_pos · s |>.le), M.po_sum s⟩ (fun _ => by positivity) (fun i j => by
    --> i j : Fin 5  ⊢ |g ↑i - g ↑j| ≤ 3.6 * y * |M.c ↑i - M.c ↑j|
    have {i j : Fin 5} (h : i < j) : |g i - g j| ≤ 3.6 * y * |M.c i - M.c j| := by grw [hg _ _ h.le, ho _ j.2 _ h, ← neg_le_abs]; /-> ⊢ y * (3.6 * (M.c ↑j - M.c ↑i)) ≤ 3.6 * y * -(M.c ↑i - M.c ↑j) -/ linarith
    obtain h | h | h := lt_trichotomy i j; exacts [this h, by simp [h], by simpa [abs_sub_comm] using this h]) (M.cb s)
  --> this : |∑ j, M.po (↑j) s * (g ↑j * (M.c ↑j - ∑ i, M.po (↑i) s * M.c ↑i))| ≤ ∑ j, M.po (↑j) s * (3.6 * y * (M.c ↑j - M.cb s) ^ 2)
  simp only [mul_left_comm _ (_ * y), ← mul_sum, ← e, po_c] at this
  --> this : |∑ x, M.po (↑x) s * (g ↑x * (M.c ↑x - M.cb s))| ≤ 3.6 * y * M.vr s
  grw [abs_sub, ← hv s h, abs_mul, abs_neg, abs_of_nonneg v0, ← abs_neg, ← sum_neg_distrib, mul_add, mul_comm _ (_ * y), ← this]; apply le_of_eq; congr! 3; /-> x✝ : Fin 5;  a✝ : x✝ ∈ univ  ⊢ -(M.po (↑x✝) s * (M.cb s - M.c ↑x✝) * g ↑x✝) = M.po (↑x✝) s * (g ↑x✝ * (M.c ↑x✝ - M.cb s)) -/ ring

def Fo (C η f f' z a B : ℝ) : Prop := z ^ 2 * ∑ j : Fin 5, M.po j (M.V η) * ((M.c j + C) ^ 2 / M.c j) ≤
  a * ((∑ j : Fin 5, M.po j (M.V η) * (M.c j + C)) * (M.J * η * f) - f' + 1) ∧ z * √(M.c 4 + C) ≤ B
/-- What the numerics must say about a mixture. -/
structure Fit (e E D : ℝ) (A : ℝ → ℝ) : Prop where
  α0 : ∀ r, 0 < A r
  α1 : Continuous A
  e0 : 0 < e
  E0 : 0 < E
  mis : M.Misfit (Λm * e ^ 2)
  om : ∀ j < 5, ∀ i < j, Om j - Om i ≤ 3.6 * (M.c j - M.c i)
  tl : ∃ (R S : ℕ → ℝ) (f f' : ℝ → ℝ) (K K2 K3 : ℝ), (∀ t, HasDerivAt f (f' t) t) ∧ Continuous f' ∧ 0 < K ∧ 0 < K3 ∧ TS (R · ^ 2) ≤ E ∧ e * (K * e + K3) + 12e-12 * K2 + TS (|S ·|) ≤ D ∧
    ∀ d η, Cl d η → ∀ C ∈ Set.Icc (2 * M.c 0) (2 * M.c 4),
      (∃ v, (∀ u ∈ Set.uIcc (M.V η) (M.sq2 η), M.vr u ≤ v) ∧ 0 ≤ v ∧ v * (3.6 + M.J * η ^ 2 * M.zeta C (M.sq2 η)) * |M.V η - M.sq2 η| ≤ R d + |S d|) ∧
      M.Fo C η (f η) (f' η) (M.zeta C (M.sq2 η) * |η|) (A (1 / (1 + C))) K2 ∧ M.Fo C η (f η) (f' η) |A (1 / (1 + C)) * f η| (K ^ 2 * A (1 / (1 + C))) (K3 ^ 2 / 12e-12)

lemma _root_.XY.grid (g : ℕ → ℝ) (n : ℕ) {t} (a : g 0 ≤ t) (b : t ≤ g (n + 1)) : ∃ i ≤ n, g i ≤ t ∧ t ≤ g (i + 1) := by
  induction n with
  --> b : t ≤ g (0 + 1)  ⊢ ∃ i ≤ 0, g i ≤ t ∧ t ≤ g (i + 1)
  | zero => exact ⟨0, le_rfl, a, b⟩
  --> ih : t ≤ g (n + 1) → ∃ i ≤ n, g i ≤ t ∧ t ≤ g (i + 1);  b : t ≤ g (n + 1 + 1)
  --> ⊢ ∃ i ≤ n + 1, g i ≤ t ∧ t ≤ g (i + 1)
  | succ n ih => rcases le_total t (g (n + 1)) with h | h; /-> h : t ≤ g (n + 1) -/ exacts [(ih h).imp (by grind), ⟨_, le_rfl, h, b⟩]
lemma _root_.XY.exists_Cl {η} (h : |η| ≤ 2 * π) : ∃ d, Cl d η :=
  (grid (· * (π / 256)) 511 (t := |η|) (by simp) (by push_cast; linarith)).imp fun i ⟨a, b, c⟩ =>
    ⟨by omega, abs_le.2 ⟨by linarith [pi_pos], by push_cast at c; /-> c : |η| ≤ (↑i + 1) * (π / 256)  ⊢ |η| - ↑i * (π / 256) ≤ π / 256 -/ linarith⟩⟩
lemma _root_.XY.Cl.le {d η} (h : Cl d η) : |η| ≤ 2 * π := by
  have : (d : ℝ) + 1 ≤ 512 := mod_cast h.1
  nlinarith [abs_le.1 h.2, pi_pos]
lemma _root_.XY.TS_lin (a b : ℝ) (B C : ℕ → ℝ) : TS (fun d => B d * a + C d * b) = TS B * a + TS C * b := by
  simp only [TS, mul_add, sum_add_distrib, sum_mul, mul_assoc]

variable (G : NG) (T : NT)
include G T
lemma stein' {e} (e0 : 0 < e) (hE : M.Misfit (Λm * e ^ 2)) {f f' : Lab → ℝ → ℝ} (d : ∀ l t, HasDerivAt (f l) (f' l t) t) (C)
    (hC : ∀ l t, |t| ≤ 2 * π → |f l t| * √(M.c 4 + M.Cb l 0) ≤ C)
    (hf : Continuous fun p : Lab × ℝ => f p.1 p.2 := by fun_prop) (hf' : Continuous fun p : Lab × ℝ => f' p.1 p.2 := by fun_prop) :
    ∫ ω, (M.cd ω.2 0 + M.Cb ω.2 0) * (M.J * gr ω.1 0 * f ω.2 (gr ω.1 0)) ∂M.μj ≤ ∫ ω, f' ω.2 (gr ω.1 0) ∂M.μj +
      (√Λm * e * √(∫ ω, ((M.cd ω.2 0 + M.Cb ω.2 0) * f ω.2 (gr ω.1 0)) ^ 2 / M.cd ω.2 0 ∂M.μj) + Λm * 6e-12 * (2 * C)) := by
  have a (l) : 0 < M.cd l 0 + M.Cb l 0 := M.a_pos ..
  have := M.stein G T hE (fun l t => (d l t).const_mul (M.cd l 0 + M.Cb l 0)) C fun l t h => by
    --> l : Lab;  t : ℝ;  h : |t| ≤ 2 * π  ⊢ |(M.cd l 0 + M.Cb l 0) * f l t| * √(PP (M.cd l) (δ 0) 0) ≤ C
    grw [← hC l t h, ← M.cd_hi l 0, R_eq, abs_mul, abs_of_pos (a l), sqrt_inv, mul_right_comm, ← div_eq_mul_inv, div_sqrt, mul_comm]
  --> this : ∫ (ω : Jt), M.J * gr ω.1 0 * ((M.cd ω.2 0 + M.Cb ω.2 0) * f ω.2 (gr ω.1 0)) - (M.cd ω.2 0 + M.Cb ω.2 0) * f' ω.2 (gr ω.1 0) * PP (M.cd ω.2) (δ 0) 0 ∂M.μj ≤ √(Λm * e ^ 2) * √(∫ (ω : Jt), ((M.cd ω.2 0 + M.Cb ω.2 0) * f ω.2 (gr ω.1 0)) ^ 2 / M.cd ω.2 0 ∂M.μj) + Λm * 6e-12 * (2 * C)
  rw [sqrt_mul Λm_pos.le, sqrt_sq e0.le] at this
  --> this : … ≤ √Λm * e * … + Λm * 6e-12 * (2 * C)
  grw [← this]; icol; /-> ⊢ … ≤ ∫ (a : Jt), f' a.2 (gr a.1 0) + (M.J * gr a.1 0 * ((M.cd a.2 0 + M.Cb a.2 0) * f a.2 (gr a.1 0)) - (M.cd a.2 0 + M.Cb a.2 0) * f' a.2 (gr a.1 0) * PP (M.cd a.2) (δ 0) 0) ∂M.μj -/ exact (icongr fun ω => by rw [R_eq]; field [(a ω.2).ne']).le

/-- Given the other labels, a label has nearly the law `pj`. -/
theorem label_dlr {e E D α} (F : M.Fit e E D α) (g : Lab → ℕ → ℝ) (y : Lab → ℝ) (cg : Continuous fun p : Lab × ℕ => g p.1 p.2) (cy : Continuous y)
    (ig : ∀ l j, g (update l 0 j) = g l) (iy : ∀ l j, y (update l 0 j) = y l) (g0 : ∀ l, ∑ j : Fin 5, M.pj (M.Cb l 0) j * g l j = 0)
    (hg : ∀ l i j, i ≤ j → |g l i - g l j| ≤ y l * (Om j - Om i)) (y0 : ∀ l, 0 ≤ y l) {Y L} (hY : ∀ l, y l ≤ Y) (L0 : 0 < L) :
    ∫ ω, g ω.2 (ω.2 0) ∂M.μj ≤ Λm * (L + D * Y) +
      (∫ ω, (1.3 * e ^ 2 * α (1 / (1 + M.Cb ω.2 0)) + 4.4 * E) * y ω.2 ^ 2 ∂M.μj) / (4 * L) := by
  obtain ⟨α0, α1, e0, E0, hE, hv, R, S, f, f', K, K2, K3, df, cf', K0, K30, hR, hD, h⟩ := F
  --> α0 : ∀ (r : ℝ), 0 < α r;  α1 : Continuous α;  e0 : 0 < e;  E0 : 0 < E;  hE : M.Misfit (Λm * e ^ 2)
  --> hv : ∀ j < 5, ∀ i < j, Om j - Om i ≤ 3.6 * (M.c j - M.c i);  R S : ℕ → ℝ;  f f' : ℝ → ℝ;  K K2 K3 : ℝ
  --> df : ∀ (t : ℝ), HasDerivAt f (f' t) t;  cf' : Continuous f';  K0 : 0 < K;  K30 : 0 < K3
  --> hR : (TS fun x => R x ^ 2) ≤ E;  hD : (e * (K * e + K3) + 12e-12 * K2 + TS fun x => |S x|) ≤ D
  --> h : ∀ (d : ℕ) (η : ℝ), Cl d η → ∀ C ∈ Set.Icc (2 * M.c 0) (2 * M.c 4), (∃ v, (∀ u ∈ Set.uIcc (M.V η) (M.sq2 η), M.vr u ≤ v) ∧ 0 ≤ v ∧ v * (3.6 + M.J * η ^ 2 * M.zeta C (M.sq2 η)) * |M.V η - M.sq2 η| ≤ R d + |S d|) ∧ M.Fo C η (f η) (f' η) (M.zeta C (M.sq2 η) * |η|) (α (1 / (1 + C))) K2 ∧ M.Fo C η (f η) (f' η) |α (1 / (1 + C)) * f η| (K ^ 2 * α (1 / (1 + C))) (K3 ^ 2 / 12e-12)
  have cf := dcont df
  --> cf : Continuous f
  have Y0 := (y0 0).trans (hY 0); have J0 := M.J_pos; have l0 := Λm_pos
  --> Y0 : 0 ≤ Y;  J0 : 0 < M.J;  l0 : 0 < Λm
  let A (l) := α (1 / (1 + M.Cb l 0)) * y l ^ 2
  have cA : Continuous A := .mul (α1.comp <| .div (by fun_prop) (by fun_prop) fun l => by linarith [M.Cb_pos l 0]) (by fun_prop)
  have A0 (l) : 0 ≤ A l := by simp [A, α0, sq_nonneg]
  have iA (l j) : A (update l 0 j) = A l := by simp [A, iy]
  obtain ⟨z, cz, iz, dz, bz⟩ : ∃ z : Lab → ℝ → ℝ, (Continuous fun p : Lab × ℝ => z p.1 p.2) ∧ (∀ l j, z (update l 0 j) = z l) ∧
      (∀ l η, HasDerivAt (z l) ((M.cb (M.sq2 η) + M.Cb l 0) * (M.J * η * z l η) - ∑ j : Fin 5, M.po j (M.sq2 η) * g l j) η) ∧
      ∀ l η, |z l η| ≤ y l * (M.zeta (M.Cb l 0) (M.sq2 η) * |η|) :=
    ⟨fun l => M.zf (M.Cb l 0) (g l), .div (by fun_prop) (by fun_prop) (by simp), by simp [ig], fun _ => M.dzf (M.Cb_pos ..) _,
      fun l => M.zf_le (M.Cb_pos ..) (g0 l) (hg l)⟩
  generalize hI : ∫ ω, (M.cd ω.2 0 + M.Cb ω.2 0) * (M.J * gr ω.1 0 * (A ω.2 * f (gr ω.1 0))) - A ω.2 * f' (gr ω.1 0) + A ω.2 ∂M.μj = I
  --> I : ℝ
  --> hI : ∫ (ω : Jt), (M.cd ω.2 0 + M.Cb ω.2 0) * (M.J * gr ω.1 0 * (A ω.2 * f (gr ω.1 0))) - A ω.2 * f' (gr ω.1 0) + A ω.2 ∂M.μj = I
  have st {z : Lab → ℝ → ℝ} {k} (k0 : 0 ≤ k) (cz : Continuous fun p : Lab × ℝ => z p.1 p.2) (iz : ∀ l j, z (update l 0 j) = z l)
      (h : ∀ l d η, Cl d η → ∃ Z a B u, M.Fo (M.Cb l 0) η (f η) (f' η) Z a B ∧ 0 < a ∧ |z l η| ≤ u * Z ∧ u ^ 2 * a ≤ k ^ 2 * A l) :
      √(∫ ω, ((M.cd ω.2 0 + M.Cb ω.2 0) * z ω.2 (gr ω.1 0)) ^ 2 / M.cd ω.2 0 ∂M.μj) ≤ k * √I := by
    rw [← sqrt_sq k0, ← sqrt_mul (sq_nonneg _)]; gcongr
    --> ⊢ ∫ (ω : Jt), ((M.cd ω.2 0 + M.Cb ω.2 0) * z ω.2 (gr ω.1 0)) ^ 2 / M.cd ω.2 0 ∂M.μj ≤ k ^ 2 * I
    rw [← sub_nonpos, ← hI, ← integral_const_mul, ← isub (by fun_prop (disch := simp)) (by fun_prop), M.jres 0 _ (by fun_prop (disch := simp))]
    refine (M.jtail G T 0 _ 0 (by simp) (fun d ω p => ?_) (by fun_prop (disch := simp))).trans (by simp [TS])
    --> d : ℕ;  ω : Jt;  p : Cl d (gr ω.1 0)  ⊢ (long)
    simp only [iz, iA, Cb_up, cd, Function.update_self]
    --> ⊢ ∑ x, M.po (↑x) (M.V (gr ω.1 0)) * (((M.c ↑x + M.Cb ω.2 0) * z ω.2 (gr ω.1 0)) ^ 2 / M.c ↑x - k ^ 2 * ((M.c ↑x + M.Cb ω.2 0) * (M.J * gr ω.1 0 * (A ω.2 * f (gr ω.1 0))) - A ω.2 * f' (gr ω.1 0) + A ω.2)) ≤ 0 d
    obtain ⟨Z, a, _, u, ⟨p, -⟩, a0, q, r⟩ := h ω.2 d _ p
    --> Z a u : ℝ
    --> p : Z ^ 2 * ∑ j, M.po (↑j) (M.V (gr ω.1 0)) * ((M.c ↑j + M.Cb ω.2 0) ^ 2 / M.c ↑j) ≤ a * ((∑ j, M.po (↑j) (M.V (gr ω.1 0)) * (M.c ↑j + M.Cb ω.2 0)) * (M.J * gr ω.1 0 * f (gr ω.1 0)) - f' (gr ω.1 0) + 1)
    --> a0 : 0 < a;  q : |z ω.2 (gr ω.1 0)| ≤ u * Z;  r : u ^ 2 * a ≤ k ^ 2 * A ω.2
    generalize gr ω.1 0 = η, M.Cb ω.2 0 = C at p q
    --> η C : ℝ
    --> p : Z ^ 2 * ∑ j, M.po (↑j) (M.V η) * ((M.c ↑j + C) ^ 2 / M.c ↑j) ≤ a * ((∑ j, M.po (↑j) (M.V η) * (M.c ↑j + C)) * (M.J * η * f η) - f' η + 1)
    --> q : |z ω.2 η| ≤ u * Z
    --> ⊢ ∑ x, M.po (↑x) (M.V η) * (((M.c ↑x + C) * z ω.2 η) ^ 2 / M.c ↑x - k ^ 2 * ((M.c ↑x + C) * (M.J * η * (A ω.2 * f η)) - A ω.2 * f' η + A ω.2)) ≤ 0 d
    have b := sum_nonneg (s := univ) fun j _ => mul_nonneg (M.po_pos j (M.V η)).le (div_nonneg (sq_nonneg (M.c j + C)) (M.c_pos j).le)
    --> b : 0 ≤ ∑ i, M.po (↑i) (M.V η) * ((M.c ↑i + C) ^ 2 / M.c ↑i)
    replace r := mul_le_mul_of_nonneg_right r (nonneg_of_mul_nonneg_right ((mul_nonneg (sq_nonneg _) b).trans p) a0)
    --> r : u ^ 2 * a * ((∑ j, M.po (↑j) (M.V η) * (M.c ↑j + C)) * (M.J * η * f η) - f' η + 1) ≤ k ^ 2 * A ω.2 * ((∑ j, M.po (↑j) (M.V η) * (M.c ↑j + C)) * (M.J * η * f η) - f' η + 1)
    replace q := mul_le_mul_of_nonneg_right (pow_le_pow_left₀ (abs_nonneg _) q 2) b
    --> q : |z ω.2 η| ^ 2 * ∑ i, M.po (↑i) (M.V η) * ((M.c ↑i + C) ^ 2 / M.c ↑i) ≤ (u * Z) ^ 2 * ∑ i, M.po (↑i) (M.V η) * ((M.c ↑i + C) ^ 2 / M.c ↑i)
    have c := M.po_sum (M.V η)
    --> c : ∑ j, M.po (↑j) (M.V η) = 1
    simp only [Fin.sum_univ_five, sq_abs, Pi.zero_apply] at p q r c ⊢
    --> c : M.po (↑0) (M.V η) + M.po (↑1) (M.V η) + M.po (↑2) (M.V η) + M.po (↑3) (M.V η) + M.po (↑4) (M.V η) = 1
    --> ⊢ (long)
    linear_combination q + u ^ 2 * p + r + k ^ 2 * A ω.2 * (f' η - 1) * c
  replace h (l d η k) := h d η k _ (M.Cb_mem l 0)
  --> h : ∀ (l : Lab) (d : ℕ) (η : ℝ), Cl d η → (∃ v, … ∧ 0 ≤ v ∧ v * (3.6 + M.J * η ^ 2 * M.zeta (M.Cb l 0) (M.sq2 η)) * |M.V η - M.sq2 η| ≤ R d + |S d|) ∧ M.Fo (M.Cb l 0) η (f η) (f' η) (M.zeta (M.Cb l 0) (M.sq2 η) * |η|) (α (1 / (1 + M.Cb l 0))) K2 ∧ M.Fo (M.Cb l 0) η (f η) (f' η) |α (1 / (1 + M.Cb l 0)) * f η| (K ^ 2 * α (1 / (1 + M.Cb l 0))) (K3 ^ 2 / 12e-12)
  have s1 := M.stein' G T e0 hE (fun l t => (df t).const_mul (A l)) (K3 ^ 2 / 12e-12 * Y ^ 2) fun l t k => by
    --> l : Lab;  t : ℝ;  k : |t| ≤ 2 * π  ⊢ |A l * f t| * √(M.c 4 + M.Cb l 0) ≤ K3 ^ 2 / 12e-12 * Y ^ 2
    obtain ⟨d, k⟩ := exists_Cl k; have := y0 l; grw [← (h l d t k).2.2.2, ← hY l]; simp [A]; /-> d : ℕ;  k : Cl d t;  this : 0 ≤ y l  ⊢ |α (1 + M.Cb l 0)⁻¹| * y l ^ 2 * |f t| * √(M.c 4 + M.Cb l 0) ≤ |α (1 + M.Cb l 0)⁻¹| * |f t| * √(M.c 4 + M.Cb l 0) * y l ^ 2 -/ linarith only
  --> s1 : ∫ (ω : Jt), (M.cd ω.2 0 + M.Cb ω.2 0) * (M.J * gr ω.1 0 * (A ω.2 * f (gr ω.1 0))) ∂M.μj ≤ ∫ (ω : Jt), A ω.2 * f' (gr ω.1 0) ∂M.μj + (√Λm * e * √(∫ (ω : Jt), ((M.cd ω.2 0 + M.Cb ω.2 0) * (A ω.2 * f (gr ω.1 0))) ^ 2 / M.cd ω.2 0 ∂M.μj) + Λm * 6e-12 * (2 * (K3 ^ 2 / 12e-12 * Y ^ 2)))
  have s2 := M.stein' G T e0 hE dz (Y * K2) fun l t k => by
    --> l : Lab;  t : ℝ;  k : |t| ≤ 2 * π  ⊢ |z l t| * √(M.c 4 + M.Cb l 0) ≤ Y * K2
    obtain ⟨d, k⟩ := exists_Cl k; have := (abs_nonneg _).trans (M.zf_le (g := 0) (y := 1) (M.Cb_pos l 0) (by simp) (by simpa using! Om_mono) t)
    --> d : ℕ;  k : Cl d t;  this : 0 ≤ 1 * (M.zeta (M.Cb l 0) (M.sq2 t) * |t|)
    rw [one_mul] at this; /-> this : 0 ≤ M.zeta (M.Cb l 0) (M.sq2 t) * |t| -/ grw [bz, hY, mul_assoc, (h l d t k).2.1.2]
  --> s2 : ∫ (ω : Jt), (M.cd ω.2 0 + M.Cb ω.2 0) * (M.J * gr ω.1 0 * z ω.2 (gr ω.1 0)) ∂M.μj ≤ ∫ (ω : Jt), (M.cb (M.sq2 (gr ω.1 0)) + M.Cb ω.2 0) * (M.J * gr ω.1 0 * z ω.2 (gr ω.1 0)) - ∑ j, M.po (↑j) (M.sq2 (gr ω.1 0)) * g ω.2 ↑j ∂M.μj + (√Λm * e * √(∫ (ω : Jt), ((M.cd ω.2 0 + M.Cb ω.2 0) * z ω.2 (gr ω.1 0)) ^ 2 / M.cd ω.2 0 ∂M.μj) + Λm * 6e-12 * (2 * (Y * K2)))
  grw [st zero_le_one cz iz fun l d η k => ⟨_, _, _, _, (h l d η k).2.1, α0 _, bz .., by simp [A, mul_comm]⟩] at s2
  --> s2 : … ≤ … + (√Λm * e * (1 * √I) + Λm * 6e-12 * (2 * (Y * K2)))
  grw [st (z := (A · * f ·)) (k := K * Y) (by positivity) (by fun_prop) (by simp [iA]) fun l d η k => have := α0 (1 / (1 + M.Cb l 0)); have := y0 l
    ⟨_, _, _, y l ^ 2, (h l d η k).2.2, by positivity, by simp [A]; linarith only, by simp only [A]; grw [← hY l]; linarith only⟩] at s1
  --> s1 : … ≤ … + (√Λm * e * (K * Y * √I) + …)
  have t3 : ∫ ω, g ω.2 (ω.2 0) - (M.cd ω.2 0 + M.Cb ω.2 0) * (M.J * gr ω.1 0 * z ω.2 (gr ω.1 0)) + ((M.cb (M.sq2 (gr ω.1 0)) + M.Cb ω.2 0) *
      (M.J * gr ω.1 0 * z ω.2 (gr ω.1 0)) - ∑ j : Fin 5, M.po j (M.sq2 (gr ω.1 0)) * g ω.2 j) - 4.4 * E / (4 * L) * y ω.2 ^ 2 ∂M.μj ≤
      Λm * TS fun d => R d ^ 2 * (L / (4.4 * E)) + |S d| * Y := by
    rw [M.jres 0 _]
    refine M.jtail G T 0 _ _ (fun d => by positivity) fun d ω k => ?_
    --> d : ℕ;  ω : Jt;  k : Cl d (gr ω.1 0)  ⊢ (long)
    simp only [iz, ig, iy, Cb_up, cd, Function.update_self]
    --> ⊢ ∑ x, M.po (↑x) (M.V (gr ω.1 0)) * (g ω.2 ↑x - (M.c ↑x + M.Cb ω.2 0) * (M.J * gr ω.1 0 * z ω.2 (gr ω.1 0)) + (… - ∑ x, M.po (↑x) (M.sq2 (gr ω.1 0)) * g ω.2 ↑x) - 4.4 * E / (4 * L) * y ω.2 ^ 2) ≤ …
    generalize gr ω.1 0 = η at k
    --> η : ℝ;  k : Cl d η
    --> ⊢ ∑ x, M.po (↑x) (M.V η) * (g ω.2 ↑x - (M.c ↑x + M.Cb ω.2 0) * (M.J * η * z ω.2 η) + ((M.cb (M.sq2 η) + M.Cb ω.2 0) * (M.J * η * z ω.2 η) - ∑ x, M.po (↑x) (M.sq2 η) * g ω.2 ↑x) - 4.4 * E / (4 * L) * y ω.2 ^ 2) ≤ …
    obtain ⟨v, b, _, a⟩ := (h ω.2 d _ k).1; have := y0 ω.2
    --> v : ℝ;  b : ∀ u ∈ Set.uIcc (M.V η) (M.sq2 η), M.vr u ≤ v;  left✝ : 0 ≤ v
    --> a : v * (3.6 + M.J * η ^ 2 * M.zeta (M.Cb ω.2 0) (M.sq2 η)) * |M.V η - M.sq2 η| ≤ R d + |S d|
    --> this : 0 ≤ y ω.2
    replace b := le_of_abs_le <| M.po_near hv (hg ω.2) (M.J * η * z ω.2 η) this b
    --> b : ∑ j, M.po (↑j) (M.V η) * g ω.2 ↑j - M.cb (M.V η) * (M.J * η * z ω.2 η) - (∑ j, M.po (↑j) (M.sq2 η) * g ω.2 ↑j - M.cb (M.sq2 η) * (M.J * η * z ω.2 η)) ≤ v * (3.6 * y ω.2 + |M.J * η * z ω.2 η|) * |M.V η - M.sq2 η|
    grw [abs_mul, abs_mul, abs_of_pos J0, bz] at b; rw [← sq_abs] at a; grw [← hY ω.2]; simp only [mul_add (M.po ..), mul_sub (M.po ..), sum_add_distrib, sum_sub_distrib, ← mul_assoc (M.po ..) (_ + _), ← sum_mul, po_sum, po_c]
    --> a : v * (3.6 + M.J * |η| ^ 2 * M.zeta (M.Cb ω.2 0) (M.sq2 η)) * |M.V η - M.sq2 η| ≤ R d + |S d|
    --> b : … ≤ v * (3.6 * y ω.2 + M.J * |η| * (y ω.2 * (M.zeta (M.Cb ω.2 0) (M.sq2 η) * |η|))) * |M.V η - M.sq2 η|
    --> ⊢ ∑ x, M.po (↑x) (M.V η) * g ω.2 ↑x - (M.cb (M.V η) + 1 * M.Cb ω.2 0) * (M.J * η * z ω.2 η) + ((1 * M.cb (M.sq2 η) + 1 * M.Cb ω.2 0) * (M.J * η * z ω.2 η) - 1 * ∑ x, M.po (↑x) (M.sq2 η) * g ω.2 ↑x) - 1 * (4.4 * E / (4 * L) * y ω.2 ^ 2) ≤ R d ^ 2 * (L / (4.4 * E)) + |S d| * y ω.2
    have c : y ω.2 * R d ≤ R d ^ 2 * (L / (4.4 * E)) + 4.4 * E / (4 * L) * y ω.2 ^ 2 := by
      field_simp; /-> ⊢ y ω.2 * R d * L * 4.4 * E * 4 ≤ R d ^ 2 * L ^ 2 * 4 + y ω.2 ^ 2 * 4.4 ^ 2 * E ^ 2 -/ linarith only [sq_nonneg (2 * L * R d - 4.4 * E * y ω.2)]
    linear_combination b + y ω.2 * a + c
  rw [TS_lin] at t3; grw [hR, show E * (L / (4.4 * E)) = L / 4.4 by field] at t3
  --> t3 : … ≤ Λm * (L / 4.4 + (TS fun d => |S d|) * Y)
  obtain ⟨t, t0, ht⟩ := ex_sq (x := ∫ ω, A ω.2 ∂M.μj) (integral_nonneg fun _ => A0 _)
  --> t : ℝ;  t0 : 0 ≤ t;  ht : ∫ (ω : Jt), A ω.2 ∂M.μj = t ^ 2
  have i0 := sqrt_nonneg I; have hi := sq_sqrt' (x := I); generalize √I = i at s1 s2 i0 hi
  --> i : ℝ;  s1 : … ≤ … + (√Λm * e * (K * Y * i) + …)
  --> s2 : … ≤ … + (√Λm * e * (1 * i) + Λm * 6e-12 * (2 * (Y * K2)));  i0 : 0 ≤ i;  hi : i ^ 2 = max I 0
  obtain ⟨m, m0, hm⟩ := ex_sq l0.le
  --> m : ℝ;  m0 : 0 ≤ m;  hm : Λm = m ^ 2
  simp only [hm, sqrt_sq m0] at s1 s2 t3; ilin at hI
  --> s1 : … ≤ … + (m * e * (K * Y * i) + m ^ 2 * 6e-12 * (2 * (K3 ^ 2 / 12e-12 * Y ^ 2)))
  --> s2 : … ≤ … + (m * e * (1 * i) + m ^ 2 * 6e-12 * (2 * (Y * K2)))
  --> t3 : … ≤ m ^ 2 * (L / 4.4 + (TS fun d => |S d|) * Y)
  --> hI : ∫ (x : Jt), (M.cd x.2 0 + M.Cb x.2 0) * (M.J * gr x.1 0 * (A x.2 * f (gr x.1 0))) ∂M.μj - ∫ (x : Jt), A x.2 * f' (gr x.1 0) ∂M.μj + ∫ (x : Jt), A x.2 ∂M.μj = I
  have u0 := mul_nonneg m0 Y0
  --> u0 : 0 ≤ m * Y
  have u : i ≤ t + m * Y * (K * e + K3) := by
    replace hi := hi.trans_le (max_le (c := t ^ 2 + m * Y * (K * e) * i + (m * Y * K3) ^ 2) (by linear_combination s1 - hI + ht) (by positivity))
    --> hi : i ^ 2 ≤ t ^ 2 + m * Y * (K * e) * i + (m * Y * K3) ^ 2
    by_contra! k; have a := mul_nonneg u0 (mul_pos K0 e0).le; have b := mul_nonneg u0 K30.le; rw [mul_add] at k
    --> k : t + (m * Y * (K * e) + m * Y * K3) < i;  a : 0 ≤ m * Y * (K * e);  b : 0 ≤ m * Y * K3  ⊢ False
    generalize m * Y * (K * e) = x, m * Y * K3 = y at a b k hi; nlinarith only [hi, k, t0, a, b]
  grw [u] at s2
  --> s2 : … ≤ … + (m * e * (1 * (t + m * Y * (K * e + K3))) + m ^ 2 * 6e-12 * (2 * (Y * K2)))
  have c : m * e * t ≤ 1 / 1.3 * m ^ 2 * L + 1.3 * e ^ 2 * t ^ 2 / (4 * L) := by field_simp; /-> ⊢ m * e * t * 1.3 * L * 4 ≤ m ^ 2 * L ^ 2 * 4 + e ^ 2 * t ^ 2 * 1.3 ^ 2 -/ linarith only [sq_nonneg (2 / 1.3 * m * L - e * t)]
  grw [← hD, hm]; rw [← ht] at c; ilin at s2 t3
  --> c : m * e * t ≤ 1 / 1.3 * m ^ 2 * L + (1.3 * e ^ 2 * ∫ (ω : Jt), A ω.2 ∂M.μj) / (4 * L)
  --> s2 : … ≤ ∫ (x : Jt), (M.cb (M.sq2 (gr x.1 0)) + M.Cb x.2 0) * (M.J * gr x.1 0 * z x.2 (gr x.1 0)) ∂M.μj - ∑ i, ∫ (x : Jt), M.po (↑i) (M.sq2 (gr x.1 0)) * g x.2 ↑i ∂M.μj + …
  --> t3 : ∫ (x : Jt), g x.2 ↑(x.2 0) ∂M.μj - ∫ (x : Jt), (M.cd x.2 0 + M.Cb x.2 0) * (M.J * gr x.1 0 * z x.2 (gr x.1 0)) ∂M.μj + (∫ (x : Jt), (M.cb (M.sq2 (gr x.1 0)) + M.Cb x.2 0) * (M.J * gr x.1 0 * z x.2 (gr x.1 0)) ∂M.μj - ∑ i, ∫ (x : Jt), M.po (↑i) (M.sq2 (gr x.1 0)) * g x.2 ↑i ∂M.μj) - 4.4 * E / (4 * L) * ∫ (a : Jt), y a.2 ^ 2 ∂M.μj ≤ …
  --> ⊢ ∫ (ω : Jt), g ω.2 ↑(ω.2 0) ∂M.μj ≤ m ^ 2 * (L + (e * (K * e + K3) + 12e-12 * K2 + TS fun x => |S x|) * Y) + …
  simp only [add_mul _ (_ * E), mul_assoc _ (α _), show ∀ l, α (1 / (1 + M.Cb l 0)) * y l ^ 2 = A l from fun _ => rfl]; ilin
  --> ⊢ ∫ (ω : Jt), g ω.2 ↑(ω.2 0) ∂M.μj ≤ … + (1.3 * e ^ 2 * ∫ (a : Jt), A a.2 ∂M.μj + 4.4 * E * ∫ (a : Jt), y a.2 ^ 2 ∂M.μj) / (4 * L)
  linear_combination s2 + t3 + c + m ^ 2 / 286 * L0

end Mix
end XY
end
end

section -- X.Ival

open MeasureTheory Filter Topology Finset Real
open Problem (Site)
noncomputable section
namespace XY

open Numerics

structure Iv (x a b : ℝ) : Prop where
  l : a ≤ x
  h : x ≤ b
lemma ite_neg' {p : Prop} [Decidable p] {x : ℝ} (h : (if p then x else 1) < 0) : p ∧ x < 0 := by grind
namespace Iv
variable {x y a b c d : ℝ} (h : Iv x a b) (k : Iv y c d)
protected lemma cst (x) : Iv x x x := ⟨le_rfl, le_rfl⟩
lemma neg_of (k : sndH a b < 0) (h : Iv x a b) : x < 0 := h.2.trans_lt k
lemma near (h : |x - a| ≤ b) : Iv x (a - b) (a + b) := by constructor <;> grind
include h
protected lemma neg : Iv (-x) (-b) (-a) := ⟨neg_le_neg h.2, neg_le_neg h.1⟩
protected lemma exp : Iv (exp x) (exp a) (exp b) := ⟨exp_monotone h.1, exp_monotone h.2⟩
protected lemma sqrt : Iv √x √a √b := ⟨sqrt_le_sqrt h.1, sqrt_le_sqrt h.2⟩
protected lemma abs : Iv |x| (absL a b) (absH a b) := by cases h; /-> l✝ : a ≤ x;  h✝ : x ≤ b -/ constructor <;> grind [absL, absH]
protected lemma sq : Iv (x ^ 2) (sqL a b) (sqH a b) :=
  sq_abs x ▸ ⟨pow_le_pow_left₀ (le_max_left ..) h.abs.1 2, pow_le_pow_left₀ (abs_nonneg _) h.abs.2 2⟩
lemma lin (y) : x * y ≤ a * y ∨ x * y ≤ b * y := (le_total y 0).imp (mul_le_mul_of_nonpos_right h.1) (mul_le_mul_of_nonneg_right h.2)
include k
protected lemma add : Iv (x + y) (a + c) (b + d) := ⟨add_le_add h.1 k.1, add_le_add h.2 k.2⟩
protected lemma sub : Iv (x - y) (a - d) (b - c) := h.add k.neg
protected lemma max : Iv (max x y) (max a c) (max b d) := ⟨max_le_max h.1 k.1, max_le_max h.2 k.2⟩
lemma corner : x * y ≤ a * c ∨ x * y ≤ a * d ∨ x * y ≤ b * c ∨ x * y ≤ b * d := by
  have := h.lin y; have := k.lin a; have := k.lin b; /-> this✝¹ : x * y ≤ a * y ∨ x * y ≤ b * y;  this✝ : y * a ≤ c * a ∨ y * a ≤ d * a;  this : y * b ≤ c * b ∨ y * b ≤ d * b -/ grind
protected lemma mul : Iv (x * y) (mulL a b c d) (mulH a b c d) := by
  unfold mulL mulH; split_ifs with p
  --> p : 1e-30 < a ∧ 1e-30 < c  ⊢ Iv (x * y) (a * c) (b * d)
  · obtain ⟨h1, h2⟩ := h; obtain ⟨k1, k2⟩ := k; /-> h1 : a ≤ x;  h2 : x ≤ b;  k1 : c ≤ y;  k2 : y ≤ d -/ constructor <;> gcongr <;> linarith
  --> p : ¬(1e-30 < a ∧ 1e-30 < c)
  --> ⊢ Iv (x * y) (min (min (a * c) (a * d)) (min (b * c) (b * d))) (max (max (a * c) (a * d)) (max (b * c) (b * d)))
  · exact ⟨by simpa [or_assoc, or_left_comm, or_comm] using h.corner k.neg, by simpa [or_assoc] using h.corner k⟩
protected lemma div (p : 0 < c) : Iv (x / y) (divL a b c d) (divH a b c d) := by
  have q := p.trans_le k.1
  --> q : 0 < y
  have i : Iv y⁻¹ d⁻¹ c⁻¹ := ⟨inv_anti₀ q k.2, inv_anti₀ p k.1⟩
  constructor
  --> ⊢ divL a b c d ≤ x / y
  · grw [← h.1]; /-> ⊢ divL a b c d ≤ a / y -/ simpa [divL, div_eq_inv_mul] using (i.lin (-a)).symm
  --> ⊢ x / y ≤ divH a b c d
  · grw [h.2]; /-> ⊢ b / y ≤ divH a b c d -/ simpa [divH, div_eq_inv_mul] using (i.lin b).symm
end Iv

structure In (x : ℝ) (a : ℕ) : Prop where
  b : 0 < a → x ≤ valI (hiI a) ∧ -x ≤ valI (loI a)
lemma hiI_lt (a) : hiI a ≤ 2147483648 := by unfold hiI; /-> ⊢ a / 2147483648 % 2147483648 ≤ 2147483648 -/ omega
lemma loI_lt (a) : loI a ≤ 2147483648 := by unfold loI; /-> ⊢ a % 2147483648 ≤ 2147483648 -/ omega
@[gcongr] lemma valI_mono {a b} (h : a ≤ b) : valI a ≤ valI b := by unfold valI; /-> ⊢ ↑a / 33554432 - 32 ≤ ↑b / 33554432 - 32 -/ gcongr
lemma valI_max (a b) : valI (max a b) = max (valI a) (valI b) := Monotone.map_max @valI_mono
lemma valI_min (a b) : valI (min a b) = min (valI a) (valI b) := Monotone.map_min @valI_mono
lemma csub (a b : ℕ) : (a - b : ℝ) ≤ (a - b : ℕ) := by rw [sub_le_iff_le_add]; norm_cast; omega
lemma csub' (a b : ℕ) : (a - b : ℕ) = max (a - b : ℝ) 0 := by rcases le_total a b with h | h <;> simp [h]
lemma cdiv (a b : ℕ) : (a / b - 1 : ℝ) ≤ (a / b : ℕ) := by rw [← Nat.floor_div_eq_div (K := ℝ)]; exact (Nat.sub_one_lt_floor _).le
lemma spI_eq {a b} (h : a ≤ 2147483648) (k : b ≤ 2147483648) : (spI a b : ℝ) = valI a * valI b * 2 ^ 50 + 2 ^ 60 := by
  rw [spI, Nat.cast_sub (by nlinarith [Nat.zero_le (a * b)])]; push_cast [valI]; /-> ⊢ ↑a * ↑b + 2305843009213693952 - (↑a + ↑b) * 1073741824 = (↑a / 33554432 - 32) * (↑b / 33554432 - 32) * 2 ^ 50 + 2 ^ 60 -/ ring
lemma root_ge (n : ℕ) : √n ≤ root n := sqrt_le_iff.2 ⟨by simp, by
  --> ⊢ ↑n ≤ ↑(root n) ^ 2
  norm_cast; rw [root]; generalize newton n (root1 9 n) = g
  --> g : ℕ  ⊢ n ≤ newton n g ^ 2
  have : g + 1 + (n / (g + 1) + 1) ≤ 2 * newton n g := by unfold newton; /-> ⊢ g + 1 + (n / (g + 1) + 1) ≤ 2 * ((g + 1 + n / (g + 1)) / 2 + 1) -/ omega
  linarith [Nat.lt_mul_div_succ n g.add_one_pos, (four_mul_le_sq_add ..).trans (Nat.pow_le_pow_left this 2)]⟩
namespace In
variable {x y z : ℝ} {a b : ℕ} (h : In x a) (k : In y b)
lemma of {u v} (h : 0 < a → u < 2147483648 → v < 2147483648 → x ≤ valI u ∧ -x ≤ valI v) : In x (mkI a u v) := ⟨by
  --> ⊢ 0 < mkI a u v → x ≤ valI (hiI (mkI a u v)) ∧ -x ≤ valI (loI (mkI a u v))
  unfold mkI; split_ifs with p; swap; /-> p : ¬(0 < a ∧ u < 2147483648 ∧ v < 2147483648)  ⊢ 0 < 0 → x ≤ valI (hiI 0) ∧ -x ≤ valI (loI 0) -/ simp
  --> p : 0 < a ∧ u < 2147483648 ∧ v < 2147483648
  --> ⊢ 0 < u * 2147483648 + v → x ≤ valI (hiI (u * 2147483648 + v)) ∧ -x ≤ valI (loI (u * 2147483648 + v))
  intro; /-> a✝ : 0 < u * 2147483648 + v -/ convert h p.1 p.2.1 p.2.2 <;> simp only [hiI, loI] <;> omega⟩
lemma ivl (h : y ≤ x ∧ x ≤ z) : In x (ivI y z) := by
  have {x} (h : upI x < 2147483648) : x ≤ valI (upI x) := by unfold upI at *; /-> h : (have n := search 32 0 ((x + 32) * 33554432 + 1.00001); if x < valI n then n else 2147483648) < 2147483648  ⊢ x ≤ valI (have n := search 32 0 ((x + 32) * 33554432 + 1.00001); if x < valI n then n else 2147483648) -/ grind
  exact of fun _ a b => ⟨h.2.trans (this a), (neg_le_neg h.1).trans (this b)⟩
protected lemma cst (x) : In x (cstI x) := ivl (by simp)
include h
lemma iv (p : 0 < a) : Iv x (-valI (loI a)) (valI (hiI a)) := ⟨neg_le.1 (h.1 p).2, (h.1 p).1⟩
protected lemma neg : In (-x) (negI a) := of fun p _ _ => by simp [h.1 p]
protected lemma abs : In |x| (absI a) := of fun p _ _ => by
  --> ⊢ |x| ≤ valI (max (hiI a) (loI a)) ∧ -|x| ≤ valI (min 1073741824 (min (hiI a) (loI a)))
  have := h.1 p; simp only [valI_min, valI_max, show valI 1073741824 = 0 by norm_num [valI]]; clear * - this; /-> this : x ≤ valI (hiI a) ∧ -x ≤ valI (loI a)  ⊢ |x| ≤ max (valI (hiI a)) (valI (loI a)) ∧ -|x| ≤ min 0 (min (valI (hiI a)) (valI (loI a))) -/ grind
protected lemma sqrt : In √x (sqrtI a) := of fun p _ _ => by
  --> ⊢ √x ≤ valI (root ((hiI a - 1073741824) * 33554432) + 1073741824) ∧ -√x ≤ valI (1073741824 - (1073741824 - loI a) * 33554432 / root ((1073741824 - loI a) * 33554432))
  obtain ⟨u, v⟩ := h.1 p
  --> u : x ≤ valI (hiI a);  v : -x ≤ valI (loI a)
  have e : √x = √(max (x * 2 ^ 25) 0 * 33554432) / 2 ^ 25 := by
    rw [eq_div_iff (by simp), eq_comm, sqrt_eq_iff_eq_sq (by simp) (by simp), mul_pow, sq_sqrt']; clear * -; /-> ⊢ max (x * 2 ^ 25) 0 * 33554432 = max x 0 * (2 ^ 25) ^ 2 -/ grind
  have d (n) : (n / root n : ℕ) ≤ √n := Nat.cast_div_le.trans (div_le_of_le_mul₀ (by simp) (by simp) (by grw [← root_ge]; /-> n : ℕ  ⊢ ↑n ≤ √↑n * √↑n -/ simp))
  unfold valI at *; rw [e]; push_cast; constructor
  --> u : x ≤ ↑(hiI a) / 33554432 - 32;  v : -x ≤ ↑(loI a) / 33554432 - 32
  --> ⊢ √(max (x * 2 ^ 25) 0 * 33554432) / 2 ^ 25 ≤ (↑(root ((hiI a - 1073741824) * 33554432)) + 1073741824) / 33554432 - 32
  · grw [← root_ge]; push_cast [csub']; grw [show x * 2 ^ 25 ≤ hiI a - 1073741824 by linarith]; /-> ⊢ √(max (↑(hiI a) - 1073741824) 0 * 33554432) / 2 ^ 25 ≤ (√(max (↑(hiI a) - 1073741824) 0 * 33554432) + 1073741824) / 33554432 - 32 -/ linarith
  --> u : x ≤ ↑(hiI a) / 33554432 - 32;  v : -x ≤ ↑(loI a) / 33554432 - 32
  --> ⊢ -(√(max (x * 2 ^ 25) 0 * 33554432) / 2 ^ 25) ≤ ↑… / 33554432 - 32
  · grw [← csub, d]; push_cast [csub']; grw [show 1073741824 - loI a ≤ x * 2 ^ 25 by linarith]; /-> ⊢ -(√(max (x * 2 ^ 25) 0 * 33554432) / 2 ^ 25) ≤ (1073741824 - √(max (x * 2 ^ 25) 0 * 33554432)) / 33554432 - 32 -/ linarith
protected lemma inv : In x⁻¹ (invI a) := of fun p _ _ => by
  --> ⊢ x⁻¹ ≤ valI (1125899906842624 / (1073741824 - loI a) + 1073741825) ∧ -x⁻¹ ≤ valI (1073741824 - 1125899906842624 / (hiI a - 1073741824))
  simp at p; obtain ⟨u, v⟩ := h.1 p.1
  --> p : 0 < a ∧ loI a < 1073741824;  u : x ≤ valI (hiI a);  v : -x ≤ valI (loI a)
  have q : (0 : ℝ) < 1073741824 - loI a := by simpa using p.2
  unfold valI at *; have : 0 < x := by linarith
  --> u : x ≤ ↑(hiI a) / 33554432 - 32;  v : -x ≤ ↑(loI a) / 33554432 - 32
  --> ⊢ x⁻¹ ≤ ↑… / 33554432 - 32 ∧ -x⁻¹ ≤ ↑… / 33554432 - 32
  constructor
  --> ⊢ x⁻¹ ≤ ↑(1125899906842624 / (1073741824 - loI a) + 1073741825) / 33554432 - 32
  · push_cast; grw [← cdiv]; push_cast [p.2.le]; grw [show 1073741824 - loI a ≤ x * 2 ^ 25 by linarith]; apply le_of_eq; /-> ⊢ x⁻¹ = (1125899906842624 / (x * 2 ^ 25) - 1 + 1073741825) / 33554432 - 32 -/ ring
  --> ⊢ -x⁻¹ ≤ ↑(1073741824 - 1125899906842624 / (hiI a - 1073741824)) / 33554432 - 32
  · grw [← csub, Nat.cast_div_le, ← show x * 2 ^ 25 ≤ (hiI a - 1073741824 : ℕ) by grw [← csub]; push_cast; linarith]; apply le_of_eq; /-> ⊢ -x⁻¹ = (↑1073741824 - ↑1125899906842624 / (x * 2 ^ 25)) / 33554432 - 32 -/ ring
include k
protected lemma ite {p : Prop} [Decidable p] : In (if p then x else y) (if p then a else b) := by split_ifs <;> assumption
protected lemma add : In (x + y) (addI a b) := of fun p _ _ => by
  --> ⊢ x + y ≤ valI (hiI a + hiI b - 1073741824) ∧ -(x + y) ≤ valI (loI a + loI b - 1073741824)
  simp at p; have u := h.1 p.1; have v := k.1 p.2
  --> p : 0 < a ∧ 0 < b;  u : x ≤ valI (hiI a) ∧ -x ≤ valI (loI a)
  --> v : y ≤ valI (hiI b) ∧ -y ≤ valI (loI b)
  unfold valI at *; /-> u : x ≤ ↑(hiI a) / 33554432 - 32 ∧ -x ≤ ↑(loI a) / 33554432 - 32;  v : y ≤ ↑(hiI b) / 33554432 - 32 ∧ -y ≤ ↑(loI b) / 33554432 - 32  ⊢ x + y ≤ ↑(hiI a + hiI b - 1073741824) / 33554432 - 32 ∧ -(x + y) ≤ ↑(loI a + loI b - 1073741824) / 33554432 - 32 -/ constructor <;> grw [← csub] <;> push_cast <;> linarith
protected lemma sub : In (x - y) (subI a b) := h.add k.neg
protected lemma max : In (max x y) (maxI a b) := of fun p _ _ => by
  --> ⊢ max x y ≤ valI (max (hiI a) (hiI b)) ∧ -max x y ≤ valI (min (loI a) (loI b))
  simp at p; have u := h.1 p.1; have v := k.1 p.2; rw [valI_min, valI_max]; clear * - u v; /-> u : x ≤ valI (hiI a) ∧ -x ≤ valI (loI a);  v : y ≤ valI (hiI b) ∧ -y ≤ valI (loI b)  ⊢ max x y ≤ max (valI (hiI a)) (valI (hiI b)) ∧ -max x y ≤ min (valI (loI a)) (valI (loI b)) -/ grind
protected lemma min : In (min x y) (minI a b) := of fun p _ _ => by
  --> ⊢ min x y ≤ valI (min (hiI a) (hiI b)) ∧ -min x y ≤ valI (max (loI a) (loI b))
  simp at p; have u := h.1 p.1; have v := k.1 p.2; rw [valI_min, valI_max]; clear * - u v; /-> u : x ≤ valI (hiI a) ∧ -x ≤ valI (loI a);  v : y ≤ valI (hiI b) ∧ -y ≤ valI (loI b)  ⊢ min x y ≤ min (valI (hiI a)) (valI (hiI b)) ∧ -min x y ≤ max (valI (loI a)) (valI (loI b)) -/ grind
lemma btw (l : x ≤ z ∧ z ≤ y) : In z (btwI a b) := of fun p _ _ => by
  --> ⊢ z ≤ valI (hiI b) ∧ -z ≤ valI (loI a)
  simp at p; /-> p : 0 < a ∧ 0 < b -/ constructor <;> linarith [h.1 p.1, k.1 p.2]
protected lemma mul : In (x * y) (mulI a b) := of fun p _ _ => by
  --> ⊢ x * y ≤ valI (rndI (spI (hiI a) (hiI b)) (spI (loI a) (loI b)) (spI (hiI a) (loI b)) (spI (loI a) (hiI b))) ∧ -(x * y) ≤ valI (rndI (spI (hiI a) (loI b)) (spI (loI a) (hiI b)) (spI (hiI a) (hiI b)) (spI (loI a) (loI b)))
  simp at p
  --> p : 0 < a ∧ 0 < b
  have r {z : ℝ} {p q r s : ℕ} (h : z ≤ (q - 2 ^ 60) / 2 ^ 50 ∨ z ≤ -((s - 2 ^ 60) / 2 ^ 50) ∨ z ≤ -((r - 2 ^ 60) / 2 ^ 50) ∨
      z ≤ (p - 2 ^ 60) / 2 ^ 50) : z ≤ valI (rndI p q r s) := by
    delta rndI; grw [valI, ← csub, ← cdiv]; push_cast; grw [← csub]; push_cast; clear * - h; /-> ⊢ z ≤ (max (max ↑p ↑q) (2305843009213693952 - min ↑r ↑s) / 33554432 - 1 - 33285996543) / 33554432 - 32 -/ grind
  constructor <;> apply r <;> simp only [spI_eq, hiI_lt, loI_lt]
  --> ⊢ x * y ≤ (valI (loI a) * valI (loI b) * 2 ^ 50 + 2 ^ 60 - 2 ^ 60) / 2 ^ 50 ∨ x * y ≤ -((valI (loI a) * valI (hiI b) * 2 ^ 50 + 2 ^ 60 - 2 ^ 60) / 2 ^ 50) ∨ x * y ≤ -((valI (hiI a) * valI (loI b) * 2 ^ 50 + 2 ^ 60 - 2 ^ 60) / 2 ^ 50) ∨ x * y ≤ (valI (hiI a) * valI (hiI b) * 2 ^ 50 + 2 ^ 60 - 2 ^ 60) / 2 ^ 50
  · simpa using (h.iv p.1).corner (k.iv p.2)
  --> ⊢ -(x * y) ≤ (valI (loI a) * valI (hiI b) * 2 ^ 50 + 2 ^ 60 - 2 ^ 60) / 2 ^ 50 ∨ -(x * y) ≤ -((valI (loI a) * valI (loI b) * 2 ^ 50 + 2 ^ 60 - 2 ^ 60) / 2 ^ 50) ∨ -(x * y) ≤ -((valI (hiI a) * valI (hiI b) * 2 ^ 50 + 2 ^ 60 - 2 ^ 60) / 2 ^ 50) ∨ -(x * y) ≤ (valI (hiI a) * valI (loI b) * 2 ^ 50 + 2 ^ 60 - 2 ^ 60) / 2 ^ 50
  · simpa [or_left_comm, or_comm] using (h.iv p.1).corner (k.iv p.2).neg
protected lemma div : In (x / y) (divI a b) := by delta divI; rw [ div_eq_mul_inv]; /-> ⊢ In (x * y⁻¹) (mulI a (invI b)) -/ exact h.mul k.inv
omit k in protected lemma sq : In (x ^ 2) (sqI a) := by rw [sqI, ← sq_abs, sq]; /-> ⊢ In (|x| * |x|) (mulI (absI a) (absI a)) -/ exact h.abs.mul h.abs
omit h k in
protected lemma sum {f : ℕ → ℝ} {c d e} (h : In (f 0) a) (k : In (f 1) b) (l : In (f 2) c) (m : In (f 3) d) (n : In (f 4) e) :
    In (∑ j ∈ range 5, f j) (sumI a b c d e) := by simpa [sum_range_succ, sumI] using (((h.add k).add l).add m).add n
end In
set_option allowUnsafeReducibility true in
attribute [irreducible] mulL mulH divL divH absL absH sqL sqH ivI cstI negI addI subI sumI mulI divI maxI minI absI sqI sqrtI root mkI hiI loI

end XY
end
end

section -- X.IF


namespace XY
set_option allowUnsafeReducibility true
theorem Iv.vf0 {m} {s sL sH} {x xL xH} {y yL yH} {a aL aH} {b bL bH} (h : Numerics.vf0H m sL sH xL xH yL yH aL aH bL bH < 0)
     (hs : Iv s sL sH) (hx : Iv x xL xH) (hy : Iv y yL yH) (ha : Iv a aL aH) (hb : Iv b bL bH) : Numerics.vf0 m s x y a b < 0 := by
  delta Numerics.vf0H at h; obtain ⟨⟨p0, -⟩, h⟩ := ite_neg' h
  delta Numerics.vf0; exact Iv.neg_of h (Iv.sub (Iv.abs (Iv.sub (Iv.add (Iv.cst _) (Iv.div (Iv.add (Iv.add (Iv.add (Iv.add (Iv.mul (Iv.cst _) (Iv.exp (Iv.mul (Iv.cst _) hs))) (Iv.mul (Iv.cst _) (Iv.exp (Iv.mul (Iv.cst _) hs)))) (Iv.mul (Iv.cst _) (Iv.exp (Iv.mul (Iv.cst _) hs)))) (Iv.mul (Iv.cst _) (Iv.exp (Iv.mul (Iv.cst _) hs)))) (Iv.mul (Iv.cst _) (Iv.exp (Iv.mul (Iv.cst _) hs)))) (Iv.add (Iv.add (Iv.add (Iv.add (Iv.mul (Iv.cst _) (Iv.exp (Iv.mul (Iv.cst _) hs))) (Iv.mul (Iv.cst _) (Iv.exp (Iv.mul (Iv.cst _) hs)))) (Iv.mul (Iv.cst _) (Iv.exp (Iv.mul (Iv.cst _) hs)))) (Iv.mul (Iv.cst _) (Iv.exp (Iv.mul (Iv.cst _) hs)))) (Iv.mul (Iv.cst _) (Iv.exp (Iv.mul (Iv.cst _) hs)))) p0)) ha)) hb)
theorem Iv.vf1 {m} {s sL sH} {x xL xH} {y yL yH} {a aL aH} {b bL bH} (h : Numerics.vf1H m sL sH xL xH yL yH aL aH bL bH < 0)
     (hs : Iv s sL sH) (hx : Iv x xL xH) (hy : Iv y yL yH) (ha : Iv a aL aH) (hb : Iv b bL bH) : Numerics.vf1 m s x y a b < 0 := by
  delta Numerics.vf1H at h; obtain ⟨⟨p0, p1, -⟩, h⟩ := ite_neg' h
  delta Numerics.vf1; exact Iv.neg_of h (Iv.sub (Iv.abs (Iv.sub (Iv.div (Iv.mul (Iv.cst _) hy) (Iv.add (Iv.cst _) (Iv.div (Iv.add (Iv.add (Iv.add (Iv.add (Iv.mul (Iv.cst _) (Iv.exp (Iv.mul (Iv.cst _) hs))) (Iv.mul (Iv.cst _) (Iv.exp (Iv.mul (Iv.cst _) hs)))) (Iv.mul (Iv.cst _) (Iv.exp (Iv.mul (Iv.cst _) hs)))) (Iv.mul (Iv.cst _) (Iv.exp (Iv.mul (Iv.cst _) hs)))) (Iv.mul (Iv.cst _) (Iv.exp (Iv.mul (Iv.cst _) hs)))) (Iv.add (Iv.add (Iv.add (Iv.add (Iv.mul (Iv.cst _) (Iv.exp (Iv.mul (Iv.cst _) hs))) (Iv.mul (Iv.cst _) (Iv.exp (Iv.mul (Iv.cst _) hs)))) (Iv.mul (Iv.cst _) (Iv.exp (Iv.mul (Iv.cst _) hs)))) (Iv.mul (Iv.cst _) (Iv.exp (Iv.mul (Iv.cst _) hs)))) (Iv.mul (Iv.cst _) (Iv.exp (Iv.mul (Iv.cst _) hs)))) p0)) p1) ha)) hb)
theorem Iv.vf2 {m} {s sL sH} {x xL xH} {y yL yH} {a aL aH} {b bL bH} (h : Numerics.vf2H m sL sH xL xH yL yH aL aH bL bH < 0)
     (hs : Iv s sL sH) (hx : Iv x xL xH) (hy : Iv y yL yH) (ha : Iv a aL aH) (hb : Iv b bL bH) : Numerics.vf2 m s x y a b < 0 := by
  delta Numerics.vf2H at h; obtain ⟨⟨p0, p1, -⟩, h⟩ := ite_neg' h
  delta Numerics.vf2; exact Iv.neg_of h (Iv.sub (Iv.abs (Iv.sub (Iv.div (Iv.add (Iv.mul (Iv.cst _) hx) (Iv.mul (Iv.sub (Iv.div (Iv.add (Iv.add (Iv.add (Iv.add (Iv.mul (Iv.cst _) (Iv.exp (Iv.mul (Iv.cst _) hs))) (Iv.mul (Iv.cst _) (Iv.exp (Iv.mul (Iv.cst _) hs)))) (Iv.mul (Iv.cst _) (Iv.exp (Iv.mul (Iv.cst _) hs)))) (Iv.mul (Iv.cst _) (Iv.exp (Iv.mul (Iv.cst _) hs)))) (Iv.mul (Iv.cst _) (Iv.exp (Iv.mul (Iv.cst _) hs)))) (Iv.add (Iv.add (Iv.add (Iv.add (Iv.mul (Iv.cst _) (Iv.exp (Iv.mul (Iv.cst _) hs))) (Iv.mul (Iv.cst _) (Iv.exp (Iv.mul (Iv.cst _) hs)))) (Iv.mul (Iv.cst _) (Iv.exp (Iv.mul (Iv.cst _) hs)))) (Iv.mul (Iv.cst _) (Iv.exp (Iv.mul (Iv.cst _) hs)))) (Iv.mul (Iv.cst _) (Iv.exp (Iv.mul (Iv.cst _) hs)))) p0) (Iv.sq (Iv.div (Iv.add (Iv.add (Iv.add (Iv.add (Iv.mul (Iv.cst _) (Iv.exp (Iv.mul (Iv.cst _) hs))) (Iv.mul (Iv.cst _) (Iv.exp (Iv.mul (Iv.cst _) hs)))) (Iv.mul (Iv.cst _) (Iv.exp (Iv.mul (Iv.cst _) hs)))) (Iv.mul (Iv.cst _) (Iv.exp (Iv.mul (Iv.cst _) hs)))) (Iv.mul (Iv.cst _) (Iv.exp (Iv.mul (Iv.cst _) hs)))) (Iv.add (Iv.add (Iv.add (Iv.add (Iv.mul (Iv.cst _) (Iv.exp (Iv.mul (Iv.cst _) hs))) (Iv.mul (Iv.cst _) (Iv.exp (Iv.mul (Iv.cst _) hs)))) (Iv.mul (Iv.cst _) (Iv.exp (Iv.mul (Iv.cst _) hs)))) (Iv.mul (Iv.cst _) (Iv.exp (Iv.mul (Iv.cst _) hs)))) (Iv.mul (Iv.cst _) (Iv.exp (Iv.mul (Iv.cst _) hs)))) p0))) (Iv.sq (Iv.div (Iv.mul (Iv.cst _) hy) (Iv.add (Iv.cst _) (Iv.div (Iv.add (Iv.add (Iv.add (Iv.add (Iv.mul (Iv.cst _) (Iv.exp (Iv.mul (Iv.cst _) hs))) (Iv.mul (Iv.cst _) (Iv.exp (Iv.mul (Iv.cst _) hs)))) (Iv.mul (Iv.cst _) (Iv.exp (Iv.mul (Iv.cst _) hs)))) (Iv.mul (Iv.cst _) (Iv.exp (Iv.mul (Iv.cst _) hs)))) (Iv.mul (Iv.cst _) (Iv.exp (Iv.mul (Iv.cst _) hs)))) (Iv.add (Iv.add (Iv.add (Iv.add (Iv.mul (Iv.cst _) (Iv.exp (Iv.mul (Iv.cst _) hs))) (Iv.mul (Iv.cst _) (Iv.exp (Iv.mul (Iv.cst _) hs)))) (Iv.mul (Iv.cst _) (Iv.exp (Iv.mul (Iv.cst _) hs)))) (Iv.mul (Iv.cst _) (Iv.exp (Iv.mul (Iv.cst _) hs)))) (Iv.mul (Iv.cst _) (Iv.exp (Iv.mul (Iv.cst _) hs)))) p0)) p1)))) (Iv.add (Iv.cst _) (Iv.div (Iv.add (Iv.add (Iv.add (Iv.add (Iv.mul (Iv.cst _) (Iv.exp (Iv.mul (Iv.cst _) hs))) (Iv.mul (Iv.cst _) (Iv.exp (Iv.mul (Iv.cst _) hs)))) (Iv.mul (Iv.cst _) (Iv.exp (Iv.mul (Iv.cst _) hs)))) (Iv.mul (Iv.cst _) (Iv.exp (Iv.mul (Iv.cst _) hs)))) (Iv.mul (Iv.cst _) (Iv.exp (Iv.mul (Iv.cst _) hs)))) (Iv.add (Iv.add (Iv.add (Iv.add (Iv.mul (Iv.cst _) (Iv.exp (Iv.mul (Iv.cst _) hs))) (Iv.mul (Iv.cst _) (Iv.exp (Iv.mul (Iv.cst _) hs)))) (Iv.mul (Iv.cst _) (Iv.exp (Iv.mul (Iv.cst _) hs)))) (Iv.mul (Iv.cst _) (Iv.exp (Iv.mul (Iv.cst _) hs)))) (Iv.mul (Iv.cst _) (Iv.exp (Iv.mul (Iv.cst _) hs)))) p0)) p1) ha)) hb)
theorem Iv.vf3 {m} {s sL sH} {x xL xH} {y yL yH} {a aL aH} {b bL bH} (h : Numerics.vf3H m sL sH xL xH yL yH aL aH bL bH < 0)
     (hs : Iv s sL sH) (hx : Iv x xL xH) (hy : Iv y yL yH) (ha : Iv a aL aH) (hb : Iv b bL bH) : Numerics.vf3 m s x y a b < 0 := by
  delta Numerics.vf3H at h; obtain ⟨⟨p0, p1, -⟩, h⟩ := ite_neg' h
  delta Numerics.vf3; exact Iv.neg_of h (Iv.sub (Iv.abs (Iv.sub (Iv.div (Iv.sub (Iv.mul (Iv.div (Iv.mul (Iv.cst _) hy) (Iv.add (Iv.cst _) (Iv.div (Iv.add (Iv.add (Iv.add (Iv.add (Iv.mul (Iv.cst _) (Iv.exp (Iv.mul (Iv.cst _) hs))) (Iv.mul (Iv.cst _) (Iv.exp (Iv.mul (Iv.cst _) hs)))) (Iv.mul (Iv.cst _) (Iv.exp (Iv.mul (Iv.cst _) hs)))) (Iv.mul (Iv.cst _) (Iv.exp (Iv.mul (Iv.cst _) hs)))) (Iv.mul (Iv.cst _) (Iv.exp (Iv.mul (Iv.cst _) hs)))) (Iv.add (Iv.add (Iv.add (Iv.add (Iv.mul (Iv.cst _) (Iv.exp (Iv.mul (Iv.cst _) hs))) (Iv.mul (Iv.cst _) (Iv.exp (Iv.mul (Iv.cst _) hs)))) (Iv.mul (Iv.cst _) (I … (8401 more characters)
theorem Iv.vf4 {m} {s sL sH} {x xL xH} {y yL yH} {a aL aH} {b bL bH} (h : Numerics.vf4H m sL sH xL xH yL yH aL aH bL bH < 0)
     (hs : Iv s sL sH) (hx : Iv x xL xH) (hy : Iv y yL yH) (ha : Iv a aL aH) (hb : Iv b bL bH) : Numerics.vf4 m s x y a b < 0 := …  -- left out, as it's much like another proof
theorem Iv.zf {m} {x xL xH} {v vL vH} {C CL CH} {b bL bH} (h : Numerics.zfH m xL xH vL vH CL CH bL bH < 0)
     (hx : Iv x xL xH) (hv : Iv v vL vH) (hC : Iv C CL CH) (hb : Iv b bL bH) : Numerics.zf m x v C b < 0 := by
  delta Numerics.zfH at h; obtain ⟨⟨p0, p1, p2, p3, p4, p5, p6, p7, p8, p9, p10, p11, p12, p13, p14, p15, p16, p17, p18, p19, p20, p21, p22, -⟩, h⟩ := ite_neg' h
  delta Numerics.zf; exact Iv.neg_of h (Iv.max (Iv.max (Iv.max (Iv.sub (Iv.mul (Iv.sq (Iv.mul (Iv.div (Iv.add (Iv.add (Iv.add (Iv.mul (Iv.div (Iv.add (Iv.add (Iv.add (Iv.mul (Iv.mul (Iv.div (Iv.cst _) (Iv.sqrt (Iv.add (Iv.cst _) hC)) p0) (Iv.div (Iv.cst _) (Iv.sqrt (Iv.add (Iv.cst _) hC)) p1)) (Iv.cst _)) (Iv.mul (Iv.mul (Iv.div (Iv.cst _) (Iv.sqrt (Iv.add (Iv.cst _) hC)) p0) (Iv.div (Iv.cst _) (Iv.sqrt (Iv.add (Iv.cst _) hC)) p2)) (Iv.cst _))) (Iv.mul (Iv.mul (Iv.div (Iv.cst _) (Iv.sqrt (Iv.add (Iv.cst _) hC)) p0) (Iv.div (Iv.cst _) (Iv.sqrt (Iv.add (Iv.cst _) hC)) p3)) (Iv.cst _))) (Iv.mul ( … (28105 more characters)

end XY
end

section -- X.Fit


open MeasureTheory Filter Topology Finset Real
open Problem (Site)
noncomputable section
namespace XY

open Numerics
variable [G : Fact NG] [T : Fact NT] [NMf : Fact NM]
instance fact02 : Fact (0 < 2) := ⟨by simp⟩
instance fact12 : Fact (1 < 2) := ⟨by simp⟩
variable (m : ℕ) [hm : Fact (m < 2)]
def MM : Mix :=
  have h := NMf.1.1 m hm.1
  ⟨mc m, mw m, mJ m, h.1, monotone_nat_of_le_succ fun j => (lt_or_ge j 4).elim (h.2.1 j · |>.le) fun k => by simp [mc, k, Nat.le_succ_of_le k],
    h.2.2.1, h.2.2.2.1, by simp [h], by simp [h]⟩
lemma MM_eq : (MM m).c = mc m ∧ (MM m).w = mw m ∧ (MM m).J = mJ m := ⟨rfl, rfl, rfl⟩
lemma fM_eq : fM m = (MM m).Mo := by ext; /-> x✝ : ℝ  ⊢ fM m x✝¹ x✝ = (MM m).Mo x✝¹ x✝ -/ exact sum_range _
def Mix.k3 (M : Mix) (s : ℝ) : ℝ := M.Mo 3 s / M.Mo 0 s - 3 * M.cb s * M.vr s - M.cb s ^ 3
def Mix.V3 (M : Mix) (η : ℝ) : ℝ := (M.V1 η * (3 * M.vr (M.V η) * M.V2 η - M.k3 (M.V η) * M.V1 η ^ 2) - 3 * sin η) / M.cb (M.V η)
lemma Mix.dV2 (M : Mix) (η) : HasDerivAt M.V2 (M.V3 η) η := by
  have (s : _) : HasDerivAt M.vr (-M.k3 s) s := (((M.dMo 2 s).div (M.dMo 0 s) (by simp)).sub ((M.dcb s).pow 2)).congr_deriv (by
    --> s : ℝ
    --> ⊢ (-M.Mo (2 + 1) s * M.Mo 0 s - M.Mo 2 s * -M.Mo (0 + 1) s) / M.Mo 0 s ^ 2 - ↑2 * M.cb s ^ (2 - 1) * -M.vr s = -M.k3 s
    simp only [k3, vr, cb, Nat.reduceSub]; /-> ⊢ … - ↑2 * (M.Mo 1 s / M.Mo 0 s) ^ 1 * -(M.Mo 2 s / M.Mo 0 s - (M.Mo 1 s / M.Mo 0 s) ^ 2) = -(M.Mo 3 s / M.Mo 0 s - 3 * (M.Mo 1 s / M.Mo 0 s) * (M.Mo 2 s / M.Mo 0 s - (M.Mo 1 s / M.Mo 0 s) ^ 2) - (M.Mo 1 s / M.Mo 0 s) ^ 3) -/ field [M.Mo_ne 0 s])
  exact ((((hasDerivAt_cos η).const_mul 3).fun_add (((this _).comp η (M.dV η)).fun_mul ((M.dV1 η).fun_pow 2))).div
    ((M.dcb _).comp η (M.dV η)) (by simp)).congr_deriv (by simp only [V3, V2, Function.comp, Nat.reduceSub]; /-> ⊢ ((3 * -sin η + (-M.k3 (M.V η) * M.V1 η * M.V1 η ^ 2 + M.vr (M.V η) * (↑2 * M.V1 η ^ 1 * ((3 * cos η + M.vr (M.V η) * M.V1 η ^ 2) / M.cb (M.V η))))) * M.cb (M.V η) - (3 * cos η + M.vr (M.V η) * M.V1 η ^ 2) * (-M.vr (M.V η) * M.V1 η)) / M.cb (M.V η) ^ 2 = (M.V1 η * (3 * M.vr (M.V η) * ((3 * cos η + M.vr (M.V η) * M.V1 η ^ 2) / M.cb (M.V η)) - M.k3 (M.V η) * M.V1 η ^ 2) - 3 * sin η) / M.cb (M.V η) -/ field [M.cb_ne (M.V η)])

lemma vf_eq (η a b) : let M := MM m; let g (f : ℕ → ℝ → ℝ → ℝ → ℝ → ℝ → ℝ) (v) := f m (M.V η) (cos η) (sin η) a b = |v - a| - b
    g vf0 (M.cb (M.V η)) ∧ g vf1 (M.V1 η) ∧ g vf2 (M.V2 η) ∧ g vf3 (M.V3 η) ∧ vf4 m η 0 0 a b = |M.vr η - a| - b := by
  have h (s n) : ∑ j ∈ range 5, mw m j * (mc m j - 1) ^ n * exp ((1 - mc m j) * s) =
      exp s * ∑ k ∈ range (n + 1), (-1) ^ (k + n) * n.choose k * (MM m).Mo k s := by
    simp only [← fM_eq, fM, sub_pow, mul_sum, sum_mul, one_sub_mul, exp_sub, exp_neg]; rw [sum_comm]; congr! 2; /-> a✝¹ : x✝¹ ∈ range (n + 1);  a✝ : x✝ ∈ range 5  ⊢ mw m x✝ * ((-1) ^ (x✝¹ + n) * mc m x✝ ^ x✝¹ * 1 ^ (n - x✝¹) * ↑(n.choose x✝¹)) * (rexp s / rexp (mc m x✝ * s)) = rexp s * ((-1) ^ (x✝¹ + n) * ↑(n.choose x✝¹) * (mw m x✝ * mc m x✝ ^ x✝¹ * (rexp (mc m x✝ * s))⁻¹)) -/ ring
  simp only [sum_range_succ (f := fun j => mw m j * _ * _), sum_range_zero, zero_add] at h
  --> h : ∀ (s : ℝ) (n : ℕ), mw m 0 * (mc m 0 - 1) ^ n * rexp ((1 - mc m 0) * s) + mw m 1 * (mc m 1 - 1) ^ n * rexp ((1 - mc m 1) * s) + mw m 2 * (mc m 2 - 1) ^ n * rexp ((1 - mc m 2) * s) + mw m 3 * (mc m 3 - 1) ^ n * rexp ((1 - mc m 3) * s) + mw m 4 * (mc m 4 - 1) ^ n * rexp ((1 - mc m 4) * s) = …
  have k (s n) := congr($(h s n) / $(h s 0)).trans (mul_div_mul_left _ _ (exp_ne_zero _))
  simp only [vf0, vf1, vf2, vf3, vf4, k]
  simp [sum_range_succ, add_div _ _ (Mix.Mo ..), Mix.V3, Mix.V2, Mix.V1, Mix.k3, Mix.vr, Mix.cb]
  and_intros <;> congr 1 <;> ring

variable [NFf : Fact NF]
lemma cell_bd {d η} (h : Cl d η) : let M := MM m; M.cb (M.V η) ≤ fD m d 0 ∧ |M.V1 η - mJ m * η| ≤ fD m d 1 ∧
    |M.V2 η - (mJ m + fD m d 4)| ≤ fD m d 2 ∧ |M.V η - M.sq2 η| ≤ fD m d 5 ∧ Iv (M.V η) (fD m d 6) (fD m d 7) := by
  wlog p : 0 ≤ η generalizing η
  --> this : ∀ {η : ℝ}, Cl d η → 0 ≤ η → let M := MM m; M.cb (M.V η) ≤ fD m d 0 ∧ |M.V1 η - mJ m * η| ≤ fD m d 1 ∧ |M.V2 η - (mJ m + fD m d 4)| ≤ fD m d 2 ∧ |M.V η - M.sq2 η| ≤ fD m d 5 ∧ Iv (M.V η) (fD m d 6) (fD m d 7)
  --> p : ¬0 ≤ η
  · simpa [Mix.V, Mix.V1, Mix.V2, Mix.sq2, neg_div, neg_add_eq_sub, abs_sub_comm (_ * η)] using @this (-η) (by simpa [Cl] using h) (by linarith)
  --> p : 0 ≤ η
  intro M; have q := abs_le.1 h.2; rw [abs_of_nonneg p] at q
  --> M : Mix;  q : -(π / 256) ≤ η - ↑d * (π / 256) ∧ η - ↑d * (π / 256) ≤ π / 256
  --> ⊢ M.cb (M.V η) ≤ fD m d 0 ∧ |M.V1 η - mJ m * η| ≤ fD m d 1 ∧ |M.V2 η - (mJ m + fD m d 4)| ≤ fD m d 2 ∧ |M.V η - M.sq2 η| ≤ fD m d 5 ∧ Iv (M.V η) (fD m d 6) (fD m d 7)
  obtain ⟨i, hi, a⟩ := grid (fun i => (d - 1) * (π / 256) + 2 * i * fh) 127 (t := η) (by push_cast; linarith) (by push_cast [fh]; /-> ⊢ η ≤ (↑d - 1) * (π / 256) + 2 * 128 * (π / 32768) -/ linarith)
  --> i : ℕ;  hi : i ≤ 127
  --> a : (↑d - 1) * (π / 256) + 2 * ↑i * fh ≤ η ∧ η ≤ (↑d - 1) * (π / 256) + 2 * ↑(i + 1) * fh
  have k := (NFf.1.1 d h.1 m hm.1).1 i (by omega)
  --> k : fOk m d ((↑d - 1) * (π / 256) + ↑(2 * i + 1) * fh) (fS m (64 * d + i)) (fR m (fS m (64 * d + i))) = 1
  generalize ht : _ + _ * fh = t, fS m _ = s at k; generalize fR m s = r at k
  --> t s : ℝ;  ht : (↑d - 1) * (π / 256) + ↑(2 * i + 1) * fh = t;  r : ℝ;  k : fOk m d t s r = 1
  have hη : η ∈ Set.Icc (t - fh) (t + fh) := by push_cast at ht a; /-> ht : (↑d - 1) * (π / 256) + (2 * ↑i + 1) * fh = t;  a : (↑d - 1) * (π / 256) + 2 * ↑i * fh ≤ η ∧ η ≤ (↑d - 1) * (π / 256) + 2 * (↑i + 1) * fh -/ constructor <;> linarith
  have n {u} (h : u ∈ Set.Icc (t - fh) (t + fh)) : |u - t| ≤ fh := by clear * - h; grind
  have mv {f f' : ℝ → ℝ} (d : ∀ x, HasDerivAt f (f' x) x) {C D} (h : ∀ x ∈ Set.Icc (t - fh) (t + fh), |f' x| ≤ C) (k : |f t| - (D - C * fh) < 0)
      (u) (hu : u ∈ Set.Icc (t - fh) (t + fh)) : |f u| ≤ D := by
    have := (abs_nonneg _).trans (h u hu)
    --> this : 0 ≤ C
    have := mvt d h hu (y := t) (by clear * - hu; grind); grw [n hu, ← abs_sub_abs_le_abs_sub] at this; /-> this : |f u| - |f t| ≤ C * fh -/ linarith
  simp only [fOk, fM_eq, Ne.ite_eq_left_iff one_ne_zero, ← Mix.La.eq_def] at k
  obtain ⟨⟨a, b, c⟩, k0, k3, k2, k1, k5, k6, k7⟩ := and_assoc.2 (and_assoc.2 k) |>.imp_left and_assoc.1
  --> a : |(MM m).La s - (3 - 3 * cos t)| < 3e-14;  b : (MM m).La (s - r) < 3 - 3 * (cos t + fh)
  --> c : 3 - 3 * (cos t - fh) < (MM m).La (s + r)
  --> k0 : vf0H m (s - r) (s + r) (cos t - fh) (cos t + fh) (sin t - fh) (sin t + fh) 0 0 (fD m d 0) (fD m d 0) < 0
  --> k3 : vf3H m (s - r) (s + r) (cos t - fh) (cos t + fh) (sin t - fh) (sin t + fh) 0 0 (fD m d 3) (fD m d 3) < 0
  --> k2 : vf2H m (s - 1e-12) (s + 1e-12) (cos t) (cos t) (sin t) (sin t) (mJ m + fD m d 4) (mJ m + fD m d 4) (fD m d 2 - fD m d 3 * fh) (fD m d 2 - fD m d 3 * fh) < 0
  --> k1 : vf1H m (s - 1e-12) (s + 1e-12) (cos t) (cos t) (sin t) (sin t) (mJ m * t) (mJ m * t) (fD m d 1 - (|fD m d 4| + fD m d 2) * fh) (fD m d 1 - (|fD m d 4| + fD m d 2) * fh) < 0
  --> k5 : |s - mJ m * t ^ 2 / 2| + 1e-12 < fD m d 5 - fD m d 1 * fh;  k6 : fD m d 6 < s - r
  --> k7 : s + r < fD m d 7
  have ic {u} (h) := Iv.near ((abs_cos_sub_cos_le u t).trans (n h))
  --> ic : ∀ {u : ℝ}, u ∈ Set.Icc (t - fh) (t + fh) → Iv (cos u) (cos t - fh) (cos t + fh)
  have is {u} (h) := Iv.near ((abs_sin_sub_sin_le u t).trans (n h))
  --> is : ∀ {u : ℝ}, u ∈ Set.Icc (t - fh) (t + fh) → Iv (sin u) (sin t - fh) (sin t + fh)
  have w {u} (h : u ∈ Set.Icc (t - fh) (t + fh)) : Iv (M.V u) (s - r) (s + r) := by
    constructor <;> rw [← M.La_mono.le_iff_le, M.La_V] <;> linarith [(ic h).1, (ic h).2]
  have v : |M.V t - s| ≤ 1e-12 := by
    have := mul_sub_le_image_sub_of_le_deriv (M.dLa · |>.differentiableAt) fun s => (M.dLa s).deriv ▸ M.cb_ge s
    --> this : ∀ ⦃x y : ℝ⦄, x ≤ y → 3e-2 * (y - x) ≤ M.La y - M.La x
    rw [← M.La_V, abs_lt] at a; rw [abs_le]; /-> a : -3e-14 < (MM m).La s - M.La (M.V t) ∧ (MM m).La s - M.La (M.V t) < 3e-14  ⊢ -1e-12 ≤ M.V t - s ∧ M.V t - s ≤ 1e-12 -/ rcases le_total (M.V t) s with h | h <;> constructor <;> linarith [this h]
  have v3 := vf_eq m; dsimp only at v3
  --> v3 : ∀ (η a b : ℝ), vf0 m ((MM m).V η) (cos η) (sin η) a b = |(MM m).cb ((MM m).V η) - a| - b ∧ vf1 m ((MM m).V η) (cos η) (sin η) a b = |(MM m).V1 η - a| - b ∧ vf2 m ((MM m).V η) (cos η) (sin η) a b = |(MM m).V2 η - a| - b ∧ vf3 m ((MM m).V η) (cos η) (sin η) a b = |(MM m).V3 η - a| - b ∧ vf4 m η 0 0 a b = |(MM m).vr η - a| - b
  have h2 := mv (C := fD m d 3) (M.dV2 · |>.sub_const _) (fun u h => le_of_lt (by simpa [v3, M] using  Iv.vf3 k3 (w h) (ic h) (is h) (.cst _) (.cst _)))
    ((vf_eq m _ _ _).2.2.1 ▸ Iv.vf2 k2 (.near v) (.cst _) (.cst _) (.cst _) (.cst _))
  --> h2 : ∀ u ∈ Set.Icc (t - fh) (t + fh), |M.V2 u - (mJ m + fD m d 4)| ≤ fD m d 2
  have h1 := mv (fun u => (M.dV1 u).fun_sub ((hasDerivAt_id' u).const_mul (mJ m))) (fun u h => by have := h2 u h; clear * - this; /-> u : ℝ;  this : |M.V2 u - (mJ m + fD m d 4)| ≤ fD m d 2  ⊢ |M.V2 u - mJ m * 1| ≤ |fD m d 4| + fD m d 2 -/ grind)
    ((vf_eq m _ _ _).2.1 ▸ Iv.vf1 k1 (.near v) (.cst _) (.cst _) (.cst _) (.cst _))
  --> h1 : ∀ u ∈ Set.Icc (t - fh) (t + fh), |M.V1 u - mJ m * u| ≤ fD m d 1
  refine ⟨le_of_abs_le (le_of_lt ?_), h1 η hη, h2 η hη, mv (fun u => (M.dV u).fun_sub (M.dsq2 u)) h1 ?_ η hη, k6.le.trans (w hη).1, (w hη).2.trans k7.le⟩
  --> ⊢ |M.cb (M.V η)| < fD m d 0
  · simpa [v3, M] using  Iv.vf0 k0 (w hη) (ic hη) (is hη) (.cst _) (.cst _)
  --> ⊢ |M.V t - M.sq2 t| - (fD m d 5 - fD m d 1 * fh) < 0
  · grw [abs_sub_le _ s, v, sub_neg, add_comm]; /-> ⊢ |s - M.sq2 t| + 1e-12 < fD m d 5 - fD m d 1 * fh -/ exact k5

lemma rho_nonneg {i j} (hi : i ∈ range 512) (hj : j ∈ range 512) : 0 ≤ rho i j :=
  nonneg_of_mul_nonneg_right (measureReal_nonneg.trans (rho_le G.1 T.1 (mem_range.1 hi) (mem_range.1 hj))) Λm_pos
lemma fTS_eq (k) : fTS m k = TS (|fT m k ·|) := by rw [fTS, TS]
theorem fitW : (∀ l b, (MM m).cd l b / (4 * ((MM m).cd l b + 1.65 * mc m 0)) ≤ (MM m).wt (mE m 13, mE m 14) l b) ∧ 0 ≤ Λm * mE m 1 ∧ ∀ b,
    ∫ ω, (MM m).wt (0.96 * mc m 0, 0.35) ω.2 b * (mJ m * gr ω.1 b - (MM m).V1 (gr ω.1 b)) ^ 2 ∂(MM m).μj ≤ Λm * mE m 15 ∧
    ∫ ω, (MM m).wt (mE m 13, mE m 14) ω.2 b * max 0 (mJ m - (MM m).V2 (gr ω.1 b)) ∂(MM m).μj ≤ Λm * mE m 1 := by
  obtain ⟨p, -, -, ⟨x, y, z⟩, -⟩ := NFf.1.2.2.1 m hm.1
  --> p : ∀ k < 16, 0 < mE m k;  x : fTS m 1 ≤ mE m 1;  y : fTS m 4 ≤ mE m 15
  --> z : ∀ j < 5, mc m j / (4 * (mc m j + 1.65 * mc m 0)) ≤ mE m 13 + mE m 14 * mc m j
  have := Λm_pos; have := p 13 (by simp); have := p 14 (by simp); have : 0 < mc m 0 := (MM m).c_pos 0
  refine ⟨fun l b => z _ (l b).2, by simp [*, le_of_lt], fun b => ?_⟩
  --> b : Bond
  grw [← x, ← y, fTS_eq, fTS_eq, (MM m).wt_eq _ b fun θ => max 0 (mJ m - (MM m).V2 (gr θ b)), (MM m).wt_eq _ b fun θ => (mJ m * gr θ b - (MM m).V1 (gr θ b)) ^ 2]
  --> ⊢ (∫ (ω : Jt), ((0.96 * mc m 0, 0.35).1 + (0.96 * mc m 0, 0.35).2 * (MM m).cb ((MM m).V (gr ω.1 b))) * … ∂(MM m).μj ≤ Λm * TS fun x => |fT m 4 x|) ∧ ∫ (ω : Jt), ((mE m 13, mE m 14).1 + (mE m 13, mE m 14).2 * (MM m).cb ((MM m).V (gr ω.1 b))) * max 0 (mJ m - (MM m).V2 (gr ω.1 b)) ∂(MM m).μj ≤ Λm * TS fun x => |fT m 1 x|
  constructor
  --> ⊢ … ≤ Λm * TS fun x => |fT m 4 x|
  all_goals
    refine Mix.jtail _ G.1 T.1 b _ _ (by simp) fun d ω h => ?_
    obtain ⟨a, e, c, -⟩ := cell_bd m h; have := ((MM m).cb_ge ((MM m).V (gr ω.1 b))).trans' (c := 0) (by norm_num)
    refine (le_abs_self _).trans' (mul_le_mul_of_nonneg (by dsimp only; gcongr) ?_ (by dsimp only; positivity) (by positivity))
  --> d : ℕ;  ω : Jt;  h : Cl d (gr ω.1 b);  a : (MM m).cb ((MM m).V (gr ω.1 b)) ≤ fD m d 0
  --> e : |(MM m).V1 (gr ω.1 b) - mJ m * gr ω.1 b| ≤ fD m d 1
  --> c : |(MM m).V2 (gr ω.1 b) - (mJ m + fD m d 4)| ≤ fD m d 2;  this : 0 ≤ (MM m).cb ((MM m).V (gr ω.1 b))
  --> ⊢ (mJ m * gr ω.1 b - (MM m).V1 (gr ω.1 b)) ^ 2 ≤ fD m d 1 ^ 2
  grw [← e, abs_sub_comm, sq_abs]; /-> d : ℕ;  ω : Jt;  h : Cl d (gr ω.1 b);  a : (MM m).cb ((MM m).V (gr ω.1 b)) ≤ fD m d 0;  e : |(MM m).V1 (gr ω.1 b) - mJ m * gr ω.1 b| ≤ fD m d 1;  c : |(MM m).V2 (gr ω.1 b) - (mJ m + fD m d 4)| ≤ fD m d 2;  this : 0 ≤ (MM m).cb ((MM m).V (gr ω.1 b))  ⊢ max 0 (mJ m - (MM m).V2 (gr ω.1 b)) ≤ max 0 (fD m d 2 - fD m d 4) -/ exact max_le_max le_rfl (by linarith [abs_le.1 c])
theorem fitA (η) : (MM 0).V2 η ≤ mJ 0 := by
  obtain ⟨d, h⟩ := exists_Cl ((η : 𝕋).abs_toReal_le_pi.trans (by linarith [pi_pos]))
  --> d : ℕ;  h : Cl d (↑η).toReal
  have := (abs_le.1 (cell_bd 0 h).2.2.1).2
  --> this : (MM 0).V2 (↑η).toReal - (mJ 0 + fD 0 d 4) ≤ fD 0 d 2
  rw [show (MM 0).V2 _ = (MM 0).V2 η by simp [Mix.V2, Mix.V1, Mix.V]] at this; /-> this : (MM 0).V2 η - (mJ 0 + fD 0 d 4) ≤ fD 0 d 2 -/ linarith [NFf.1.2.2.2.1 d h.1]

theorem fit : (MM m).Fit (mE m 0) (mE m 2) (mE m 3) (fA m) := by
  obtain ⟨p, o, t0, -, t2, t3⟩ := NFf.1.2.2.1 m hm.1
  --> p : ∀ k < 16, 0 < mE m k;  o : ∀ j < 5, ∀ i < j, Om j - Om i ≤ 3.6 * (mc m j - mc m i)
  --> t0 : fTS m 0 ≤ mE m 0 ^ 2;  t2 : fTS m 2 ≤ mE m 2
  --> t3 : mE m 0 * (mE m 10 * mE m 0 + mE m 12) + 12e-12 * mE m 11 + fTS m 3 ≤ mE m 3
  have := Λm_pos
  --> this : 0 < Λm
  simp only [fTS_eq] at t0 t2
  --> t0 : (TS fun x => |fT m 0 x|) ≤ mE m 0 ^ 2;  t2 : (TS fun x => |fT m 2 x|) ≤ mE m 2
  let E (t) := mE m 8 * exp (-mE m 9 * t ^ 2)
  refine ⟨fun _ => by have := p 4 (by simp); have := p 5 (by simp); have := p 6 (by simp); unfold fA; positivity, by unfold fA; fun_prop, by simp [p], by simp [p], fun b => ?_, o,
    (fD m · 10), fT m 3, fun t => t * (mE m 7 - E t), fun t => mE m 7 - E t + 2 * mE m 9 * t ^ 2 * E t, _, _, _,
    fun t => ((hasDerivAt_id' t).mul ((((hasDerivAt_pow 2 t).const_mul _).exp.const_mul _).const_sub _)).congr_deriv (by simp [E]; /-> t : ℝ  ⊢ t * (mE m 8 * (rexp (-(mE m 9 * t ^ 2)) * (mE m 9 * (2 * t)))) = 2 * mE m 9 * t ^ 2 * (mE m 8 * rexp (-(mE m 9 * t ^ 2))) -/ ring),
    by fun_prop, p 10 (by simp), p 12 (by simp), by simpa [fT, mul_pow] using t2, t3, fun d η h => ?_⟩
  --> b : Bond
  --> ⊢ ∫ (ω : Jt), (MM m).cd ω.2 b * ((MM m).J * gr ω.1 b - (MM m).V1 (gr ω.1 b)) ^ 2 ∂(MM m).μj ≤ Λm * mE m 0 ^ 2
  · grw [← t0, (MM m).jres_c b fun θ => ((MM m).J * gr θ b - (MM m).V1 (gr θ b)) ^ 2]
    --> ⊢ ∫ (ω : Jt), (MM m).cb ((MM m).V (gr ω.1 b)) * … ∂(MM m).μj ≤ Λm * TS fun x => |fT m 0 x|
    refine Mix.jtail _ G.1 T.1 b _ _ (by simp) fun d ω h => ?_
    --> d : ℕ;  ω : Jt;  h : Cl d (gr ω.1 b)
    --> ⊢ (MM m).cb ((MM m).V (gr ω.1 b)) * ((MM m).J * gr ω.1 b - (MM m).V1 (gr ω.1 b)) ^ 2 ≤ |fT m 0 d|
    obtain ⟨a, c, -⟩ := cell_bd m h
    --> a : (MM m).cb ((MM m).V (gr ω.1 b)) ≤ fD m d 0
    --> c : |(MM m).V1 (gr ω.1 b) - mJ m * gr ω.1 b| ≤ fD m d 1
    exact (le_abs_self _).trans' (mul_le_mul_of_nonneg a (by grw [← c, abs_sub_comm, sq_abs]; rfl) (by linarith [(MM m).cb_ge ((MM m).V (gr ω.1 b))]) (sq_nonneg _))
  --> d : ℕ;  η : ℝ;  h : Cl d η  ⊢ (long)
  obtain ⟨-, -, -, c, v⟩ := cell_bd m h
  --> c : |(MM m).V η - (MM m).sq2 η| ≤ fD m d 5;  v : Iv ((MM m).V η) (fD m d 6) (fD m d 7)  ⊢ (long)
  obtain ⟨-, l, u, z, w⟩ := NFf.1.1 d h.1 m hm.1
  --> l : -1e-2 ≤ fD m d 6;  u : fD m d 7 ≤ 60
  --> z : ∀ i < 192, zfH m ((↑d - 1) * (π / 256)) ((↑d + 1) * (π / 256)) (fD m d 6) (fD m d 7) (fC m i) (fC m (i + 1)) (fD m d 9) (fD m d 9) < 0
  --> w : (∀ i < 6001, fV m i ≤ fD m d 8 ∨ ↑i / 100 < fD m d 6 - fD m d 5) ∧ 0 ≤ fD m d 8  ⊢ (long)
  intro C k
  --> C : ℝ;  k : C ∈ Set.Icc (2 * (MM m).c 0) (2 * (MM m).c 4)  ⊢ (long)
  simp only [MM_eq] at k
  --> k : C ∈ Set.Icc (2 * mc m 0) (2 * mc m 4)  ⊢ (long)
  obtain ⟨i, hi, a, b⟩ := grid (fC m) 191 (k.1.trans' (by simp [fC])) (k.2.trans (by simp [fC, mul_sub]))
  --> i : ℕ;  hi : i ≤ 191;  a : fC m i ≤ C;  b : C ≤ fC m (i + 1)  ⊢ (long)
  have x : Iv |η| ((d - 1) * (π / 256)) ((d + 1) * (π / 256)) := by constructor <;> linarith [abs_le.1 h.2]
  have z0 := Iv.zf (z i (by omega)) x v ⟨a, b⟩ (.cst _)
  --> z0 : zf m |η| ((MM m).V η) C (fD m d 9) < 0  ⊢ (long)
  have := (abs_nonneg _).trans ((MM m).zf_le (g := 0) (y := 1) (k.1.trans_lt' (mul_pos two_pos ((MM m).c_pos 0))) (by simp) (by simpa using! Om_mono) η)
  --> this : 0 ≤ 1 * ((MM m).zeta C ((MM m).sq2 η) * |η|)  ⊢ (long)
  generalize e : Mix.zeta .. = z at this ⊢
  --> z : ℝ;  e : (MM m).zeta C ((MM m).sq2 η) = z;  this : 0 ≤ 1 * (z * |η|)  ⊢ (long)
  simp only [Mix.zeta, Mix.Wt, Mix.dk, Mix.sq2, ← fM_eq, fM, sum_Ico_eq_sum_range, sum_range_succ, sum_range_zero, zero_add, MM_eq, Nat.reduceAdd, Nat.reduceSub] at e
  simp only [zf, sq_abs, e, max_lt_iff, sub_neg] at z0; obtain ⟨⟨⟨z0, z1⟩, z2, z3⟩, z4⟩ := z0
  --> z4 : 3.6 + mJ m * η ^ 2 * z < fD m d 9;  z1 : z * |η| * √(mc m 4 + C) < mE m 11
  --> z3 : |(mE m 4 + ((1 / (1 + C)) ^ 2) ^ 2 * (mE m 5 + mE m 6 * (((1 / (1 + C)) ^ 2) ^ 2) ^ 2)) * (|η| * (mE m 7 - mE m 8 * rexp (-mE m 9 * η ^ 2)))| * √(mc m 4 + C) < mE m 12 ^ 2 / 12e-12
  --> ⊢ (long)
  have P (h : ℕ → ℝ) : ∑ j : Fin 5, (MM m).po j ((MM m).V η) * h j = (∑ j ∈ range 5, mw m j * exp (-(mc m j * (MM m).V η)) * h j) / fM m 0 ((MM m).V η) := by
    rw [sum_div, sum_range, fM_eq]; /-> ⊢ … = ∑ i, mw m ↑i * rexp (-(mc m ↑i * (MM m).V η)) * h ↑i / (MM m).Mo 0 ((MM m).V η) -/ simp only [Mix.po, div_mul_eq_mul_div, MM_eq]
  simp only [Mix.Fo, MM_eq, P (mc m · + C), P fun j => (mc m j + C) ^ 2 / mc m j, fM, sum_range_succ, sum_range_zero, zero_add, E, mul_pow, sq_abs] at z0 z2 ⊢
  refine ⟨⟨fD m d 8, fun s q => ?_, w.2, by have := w.2; have := z4.le.trans' (c := 0) (by
    --> this : 0 ≤ fD m d 8  ⊢ 0 ≤ 3.6 + mJ m * η ^ 2 * z
    rw [← sq_abs]; linarith only [show 0 ≤ mJ m * |η| * (1 * (z * |η|)) from mul_nonneg (mul_nonneg (MM m).J_pos.le (by simp)) ‹_›]); grw [z4.le, c, ← le_abs_self]; /-> this✝ : 0 ≤ fD m d 8;  this : 0 ≤ fD m d 9  ⊢ fD m d 8 * fD m d 9 * fD m d 5 ≤ fD m d 10 + fT m 3 d -/ simp [fT]⟩,
    ⟨z0.le.trans_eq (by congr 4; ring), z1.le⟩, z2.le.trans_eq (by rw [← mul_assoc]; congr 4; ring), by simpa only [abs_mul, abs_abs, fA] using z3.le⟩
  --> s : ℝ;  q : s ∈ Set.uIcc ((MM m).V η) ((MM m).sq2 η)  ⊢ (MM m).vr s ≤ fD m d 8
  have : 0 ≤ (MM m).sq2 η ∧ (MM m).sq2 η ≤ 60 := by
    have := (MM m).J_pos; unfold Mix.sq2; /-> this : 0 < (MM m).J  ⊢ 0 ≤ (MM m).J * η ^ 2 / 2 ∧ (MM m).J * η ^ 2 / 2 ≤ 60 -/ exact ⟨by positivity, by grw [← sq_abs, h.le, (MM m).J_mem.2, pi_lt_d2.le]; /-> ⊢ 2.83 * (2 * 3.15) ^ 2 / 2 ≤ 60 -/ norm_num⟩
  obtain ⟨v, v'⟩ := v; rw [Set.mem_uIcc] at q; rw [abs_le] at c; clear z0 z1 z2 z3 e
  --> c : -fD m d 5 ≤ (MM m).V η - (MM m).sq2 η ∧ (MM m).V η - (MM m).sq2 η ≤ fD m d 5
  --> q : (MM m).V η ≤ s ∧ s ≤ (MM m).sq2 η ∨ (MM m).sq2 η ≤ s ∧ s ≤ (MM m).V η;  v : fD m d 6 ≤ (MM m).V η
  --> v' : (MM m).V η ≤ fD m d 7
  obtain ⟨i, hi, a, b⟩ := grid (t := s) (· / 100 - 0.01) 6000 (by push_cast; cases q <;> linarith) (by push_cast; /-> ⊢ s ≤ 6001 / 100 - 1e-2 -/ cases q <;> linarith)
  --> hi✝ : i✝ ≤ 191;  a✝ : fC m i✝ ≤ C;  b✝ : C ≤ fC m (i✝ + 1);  hi : i ≤ 6000;  a : ↑i / 100 - 1e-2 ≤ s
  --> b : s ≤ ↑(i + 1) / 100 - 1e-2
  refine le_trans ?_ ((w.1 i (by omega)).resolve_right (by push_cast at b; /-> b : s ≤ (↑i + 1) / 100 - 1e-2  ⊢ ¬↑i / 100 < fD m d 6 - fD m d 5 -/ cases q <;> linarith))
  --> ⊢ (MM m).vr s ≤ fV m i
  exact le_of_abs_le (le_of_lt (by simpa [vf_eq] using Iv.vf4 (NFf.1.2.1 i (by omega) m hm.1) ⟨a, b⟩ (.cst _) (.cst _) (.cst _) (.cst _)))

end XY
end
end

section -- X.Itab


open MeasureTheory Filter Topology Finset Real
open Problem (Site)
noncomputable section
namespace XY
open Numerics
open Function (update)

lemma In.zero {x} : In x 0 := ⟨by simp⟩
lemma In.hull {x a b} (h : In x a ∨ In x b) : In x (hullI a b) := .of fun p _ _ => by simp at p; /-> p : 0 < a ∧ 0 < b  ⊢ x ≤ valI (max (hiI a) (hiI b)) ∧ -x ≤ valI (max (loI a) (loI b)) -/ rcases h with h | h <;> simp [valI_max, h.1, p]
lemma In.tab {f : ℝ → ℝ} {C : ℕ → ℕ} {T : ℕ → ℕ → ℕ} {w n x a} (hC : ∀ x i, In x (cellI w i) → In (f x) (C i))
    (hT : ∀ l i, T l i = if l = 0 then C i else if i + two (l - 1) < n then hullI (T (l - 1) i) (T (l - 1) (i + two (l - 1))) else 0) (h : In x a) (l i j) :
    In (f x) (if covers a w n (two l) i j = 1 then hullI (if i < n then T l i else 0) (if j < n then T l j else 0) else 0) := by
  have (l i : ℕ) (p : i * w ≤ x * 33554432) (q : x * 33554432 ≤ (i + 2 ^ l) * w) : In (f x) (T l i) := by
    induction l generalizing i with rw [hT]
    --> q : x * 33554432 ≤ (↑i + 2 ^ 0) * ↑w
    --> ⊢ In (f x) (if 0 = 0 then C i else if i + two (0 - 1) < n then hullI (T (0 - 1) i) (T (0 - 1) (i + two (0 - 1))) else 0)
    | zero => apply hC; delta cellI; /-> ⊢ In x (mkI 1 (1073741824 + (i + 1) * w) (1073741824 - i * w)) -/ exact .of fun _ _ _ => by unfold valI; grw [← csub]; push_cast; /-> x✝² : 0 < 1;  x✝¹ : 1073741824 + (i + 1) * w < 2147483648;  x✝ : 1073741824 - i * w < 2147483648  ⊢ x ≤ (1073741824 + (↑i + 1) * ↑w) / 33554432 - 32 ∧ -x ≤ (1073741824 - ↑i * ↑w) / 33554432 - 32 -/ constructor <;> linarith
    | succ l ih =>
      --> ih : ∀ (i : ℕ), ↑i * ↑w ≤ x * 33554432 → x * 33554432 ≤ (↑i + 2 ^ l) * ↑w → In (f x) (T l i)
      --> q : x * 33554432 ≤ (↑i + 2 ^ (l + 1)) * ↑w
      --> ⊢ In (f x) (if l + 1 = 0 then C i else if i + two (l + 1 - 1) < n then hullI (T (l + 1 - 1) i) (T (l + 1 - 1) (i + two (l + 1 - 1))) else 0)
      rw [if_neg l.succ_ne_zero]; split_ifs; swap; /-> h✝ : ¬i + two (l + 1 - 1) < n  ⊢ In (f x) 0 -/ exact .zero
      --> h✝ : i + two (l + 1 - 1) < n
      --> ⊢ In (f x) (hullI (T (l + 1 - 1) i) (T (l + 1 - 1) (i + two (l + 1 - 1))))
      exact .hull ((le_total ..).imp (ih i p) fun h => ih _ (by simpa [two] using h) (q.trans_eq (by simp [two]; ring_nf; /-> h : (↑i + 2 ^ l) * ↑w ≤ x * 33554432  ⊢ True ∨ w = 0 -/ simp)))
  by_cases c : covers a w n (two l) i j = 1; swap; /-> c : ¬covers a w n (two l) i j = 1 -/ simp [c, In.zero]
  --> c : covers a w n (two l) i j = 1
  obtain ⟨p, q, r, s, t⟩ := one_ne_zero.ite_eq_left_iff.1 c; have _ : 0 < two l := l.two_pow_pos
  --> p : 0 < a;  q : loI a + i * w ≤ 1073741824;  r : j ≤ i + two l
  --> s : hiI a ≤ 1073741824 + (j + two l) * w;  t : max i j + two l ≤ n
  rw [if_pos c, if_pos (by omega), if_pos (by omega)]; obtain ⟨u, v⟩ := h.1 p; rify [two] at q r s; unfold valI at u v
  --> u : x ≤ ↑(hiI a) / 33554432 - 32;  v : -x ≤ ↑(loI a) / 33554432 - 32
  --> q : ↑(loI a) + ↑i * ↑w ≤ 1073741824;  r : ↑j ≤ ↑i + 2 ^ l
  --> s : ↑(hiI a) ≤ 1073741824 + (↑j + 2 ^ l) * ↑w  ⊢ In (f x) (hullI (T l i) (T l j))
  exact .hull ((le_total ..).imp (this l i (by linarith)) fun h => this l j (by grw [r, h]) (by linarith))

end XY
end
end

section -- X.IC


namespace XY
set_option allowUnsafeReducibility true
theorem In.tau {t tI} (ht : In t tI) {r rI} (hr : In r rI) :
    In (Numerics.tau t r) (Numerics.tauI tI rI) := by
  delta Numerics.tau Numerics.tauI; /-> ⊢ In (t / (1 + t * r)) (have w0_ := Numerics.kNC0; have w1_ := Numerics.mulI tI rI; have w2_ := Numerics.addI w0_ w1_; have w3_ := Numerics.divI tI w2_; w3_) -/ exact (In.div ht (In.add (In.cst _) (In.mul ht hr)))
attribute [irreducible] Numerics.tauI
theorem In.uu {t tI} (ht : In t tI) {r rI} (hr : In r rI) :
    In (Numerics.uu t r) (Numerics.uuI tI rI) := by
  delta Numerics.uu Numerics.uuI; /-> ⊢ In (1 / √(1 + t * r)) (have w0_ := Numerics.kNC0; have w1_ := Numerics.mulI tI rI; have w2_ := Numerics.addI w0_ w1_; have w3_ := Numerics.sqrtI w2_; have w4_ := Numerics.divI w0_ w3_; w4_) -/ exact (In.div (In.cst _) (In.sqrt (In.add (In.cst _) (In.mul ht hr))))
attribute [irreducible] Numerics.uuI
theorem In.cum {m} {k} {r rI} (hr : In r rI) :
    In (Numerics.cum m k r) (Numerics.cumI m k rI) := by
  delta Numerics.cumI Numerics.cumU; refine In.tab (fun r i hr => ?_) (Numerics.cumT.eq_def m k ) hr _ _ _; delta Numerics.cumC
  --> hr✝ : In r✝ rI;  i : ℕ;  hr : In r (Numerics.cellI 512 i)
  --> ⊢ In (Numerics.cum m k r) (Numerics.cumI0 m k (Numerics.cellI 512 i))
  delta Numerics.cum Numerics.cumI0; exact (In.ite (In.div (In.mul (In.cst _) (In.uu (In.cst _) hr)) (In.add (In.add (In.add (In.add (In.mul (In.cst _) (In.uu (In.cst _) hr)) (In.mul (In.cst _) (In.uu (In.cst _) hr))) (In.mul (In.cst _) (In.uu (In.cst _) hr))) (In.mul (In.cst _) (In.uu (In.cst _) hr))) (In.mul (In.cst _) (In.uu (In.cst _) hr)))) (In.ite (In.div (In.add (In.mul (In.cst _) (In.uu (In.cst _) hr)) (In.mul (In.cst _) (In.uu (In.cst _) hr))) (In.add (In.add (In.add (In.add (In.mul (In.cst _) (In.uu (In.cst _) hr)) (In.mul (In.cst _) (In.uu (In.cst _) hr))) (In.mul (In.cst _) (In.uu (In.cst _) hr))) (In.mul (In.cst _) (In.uu (In.cst _) hr))) (In.mul (In.cst _) (In.uu (In.cst _) hr)))) (In.ite (In.div (In.cst _) (In.add (In.cst _) (In.div (In.add (In.mul (In.cst _) (In.uu (In.cst _) hr)) (In.mul (In.cst _) (In.uu (In.cst _) hr))) (In.add (In.add (In.mul (In.cst _) (In.uu (In.cst _) hr)) (In.mul (In.cst _) (In.uu (In.cst _) hr))) (In.mul (In.cst _) (In.uu (In.cst _) hr)))))) (In.sub (In.cst _) (In.div (In.mul (In.cst _) (In.uu (In.cst _) hr)) (In.add (In.add (In.add (In.add (In.mul (In.cst _) (In.uu (In.cst _) hr)) (In.mul (In.cst _) (In.uu (In.cst _) hr))) (In.mul (In.cst _) (In.uu (In.cst _) hr))) (In.mul (In.cst _) (In.uu (In.cst _) hr))) (In.mul (In.cst _) (In.uu (In.cst _) hr))))))))
attribute [irreducible] Numerics.cumI
theorem In.pk {m} {j} {r rI} (hr : In r rI) :
    In (Numerics.pk m j r) (Numerics.pkI m j rI) := by
  delta Numerics.pkI Numerics.pkU; refine In.tab (fun r i hr => ?_) (Numerics.pkT.eq_def m j ) hr _ _ _; delta Numerics.pkC
  --> hr✝ : In r✝ rI;  i : ℕ;  hr : In r (Numerics.cellI 256 i)
  --> ⊢ In (Numerics.pk m j r) (Numerics.pkI0 m j (Numerics.cellI 256 i))
  delta Numerics.pk Numerics.pkI0; exact (In.div (In.mul (In.cst _) (In.uu (In.cst _) hr)) (In.sum (In.mul (In.cst _) (In.uu (In.cst _) hr)) (In.mul (In.cst _) (In.uu (In.cst _) hr)) (In.mul (In.cst _) (In.uu (In.cst _) hr)) (In.mul (In.cst _) (In.uu (In.cst _) hr)) (In.mul (In.cst _) (In.uu (In.cst _) hr))))
attribute [irreducible] Numerics.pkI
theorem In.phi {m} {r rI} (hr : In r rI) :
    In (Numerics.phi m r) (Numerics.phiI m rI) := by
  delta Numerics.phiI Numerics.phiU; refine In.tab (fun r i hr => ?_) (Numerics.phiT.eq_def m ) hr _ _ _; delta Numerics.phiC
  --> hr✝ : In r✝ rI;  i : ℕ;  hr : In r (Numerics.cellI 128 i)
  --> ⊢ In (Numerics.phi m r) (Numerics.phiI0 m (Numerics.cellI 128 i))
  delta Numerics.phi Numerics.phiI0; exact (In.div (In.sum (In.mul (In.mul (In.cst _) (In.uu (In.cst _) hr)) (In.tau (In.cst _) hr)) (In.mul (In.mul (In.cst _) (In.uu (In.cst _) hr)) (In.tau (In.cst _) hr)) (In.mul (In.mul (In.cst _) (In.uu (In.cst _) hr)) (In.tau (In.cst _) hr)) (In.mul (In.mul (In.cst _) (In.uu (In.cst _) hr)) (In.tau (In.cst _) hr)) (In.mul (In.mul (In.cst _) (In.uu (In.cst _) hr)) (In.tau (In.cst _) hr))) (In.sum (In.mul (In.cst _) (In.uu (In.cst _) hr)) (In.mul (In.cst _) (In.uu (In.cst _) hr)) (In.mul (In.cst _) (In.uu (In.cst _) hr)) (In.mul (In.cst _) (In.uu (In.cst _) hr)) (In.mul (In.cst _) (In.uu (In.cst _) hr))))
attribute [irreducible] Numerics.phiI
theorem In.ddt {w wI} (hw : In w wI) {t tI} (ht : In t tI) {u uI} (hu : In u uI) {v vI} (hv : In v vI) {f fI} (hf : In f fI) :
    In (Numerics.ddt w t u v f) (Numerics.ddtI wI tI uI vI fI) := by
  delta Numerics.ddt Numerics.ddtI; exact (In.mul (In.mul (In.mul hw (In.mul hu hv)) (In.div (In.mul hu hv) (In.add hu hv))) (In.sub hf (In.mul ht (In.add (In.mul hu (In.add hu hv)) (In.mul hv hv)))))
attribute [irreducible] Numerics.ddtI
theorem In.dd {m} {r rI} (hr : In r rI) {x xI} (hx : In x xI) :
    In (Numerics.dd m r x) (Numerics.ddI m rI xI) := by
  delta Numerics.dd Numerics.ddI; exact (In.div (In.sum (In.ddt (In.cst _) (In.cst _) (In.uu (In.cst _) hr) (In.uu (In.cst _) hx) (In.phi  hx)) (In.ddt (In.cst _) (In.cst _) (In.uu (In.cst _) hr) (In.uu (In.cst _) hx) (In.phi  hx)) (In.ddt (In.cst _) (In.cst _) (In.uu (In.cst _) hr) (In.uu (In.cst _) hx) (In.phi  hx)) (In.ddt (In.cst _) (In.cst _) (In.uu (In.cst _) hr) (In.uu (In.cst _) hx) (In.phi  hx)) (In.ddt (In.cst _) (In.cst _) (In.uu (In.cst _) hr) (In.uu (In.cst _) hx) (In.phi  hx))) (In.sum (In.mul (In.cst _) (In.uu (In.cst _) hr)) (In.mul (In.cst _) (In.uu (In.cst _) hr)) (In.mul (In.cst _) (In.uu (In.cst _) hr)) (In.mul (In.cst _) (In.uu (In.cst _) hr)) (In.mul (In.cst _) (In.uu (In.cst _) hr))))
attribute [irreducible] Numerics.ddI
theorem In.dc {m} {r rI} (hr : In r rI) :
    In (Numerics.dc m r) (Numerics.dcI m rI) := by
  delta Numerics.dcI Numerics.dcU; refine In.tab (fun r i hr => ?_) (Numerics.dcT.eq_def m ) hr _ _ _; delta Numerics.dcC
  --> hr✝ : In r✝ rI;  i : ℕ;  hr : In r (Numerics.cellI 64 i)
  --> ⊢ In (Numerics.dc m r) (Numerics.dcI0 m (Numerics.cellI 64 i))
  delta Numerics.dc Numerics.dcI0; exact (In.div (In.sum (In.ddt (In.cst _) (In.cst _) (In.uu (In.cst _) hr) (In.cst _) (In.cst _)) (In.ddt (In.cst _) (In.cst _) (In.uu (In.cst _) hr) (In.cst _) (In.cst _)) (In.ddt (In.cst _) (In.cst _) (In.uu (In.cst _) hr) (In.cst _) (In.cst _)) (In.ddt (In.cst _) (In.cst _) (In.uu (In.cst _) hr) (In.cst _) (In.cst _)) (In.ddt (In.cst _) (In.cst _) (In.uu (In.cst _) hr) (In.cst _) (In.cst _))) (In.sum (In.mul (In.cst _) (In.uu (In.cst _) hr)) (In.mul (In.cst _) (In.uu (In.cst _) hr)) (In.mul (In.cst _) (In.uu (In.cst _) hr)) (In.mul (In.cst _) (In.uu (In.cst _) hr)) (In.mul (In.cst _) (In.uu (In.cst _) hr))))
attribute [irreducible] Numerics.dcI
theorem In.th2 {s} {r rI} (hr : In r rI) :
    In (Numerics.th2 s r) (Numerics.th2I s rI) := by
  delta Numerics.th2 Numerics.th2I; /-> ⊢ In (if s % 2 = 0 then 16 * Numerics.phi (s / 2) (1 / 3) + (r - 1 / 3) * (Numerics.dc (s / 2) r - Numerics.ck s 0) else 0) (have w0_ := if s % 2 = 0 then Numerics.addI (Numerics.kNC24 s) (Numerics.mulI (Numerics.subI rI Numerics.kNC25) (Numerics.subI (Numerics.dcI (s / 2) rI) (Numerics.kNC26 s))) else Numerics.kNC27; w0_) -/ exact (In.ite (In.add (In.cst _) (In.mul (In.sub hr (In.cst _)) (In.sub (In.dc  hr) (In.cst _)))) (In.cst _))
attribute [irreducible] Numerics.th2I
theorem In.eps {m} {r rI} (hr : In r rI) :
    In (Numerics.eps m r) (Numerics.epsI m rI) := by
  delta Numerics.epsI Numerics.epsU; refine In.tab (fun r i hr => ?_) (Numerics.epsT.eq_def m ) hr _ _ _; delta Numerics.epsC
  --> hr✝ : In r✝ rI;  i : ℕ;  hr : In r (Numerics.cellI 4096 i)
  --> ⊢ In (Numerics.eps m r) (Numerics.epsI0 m (Numerics.cellI 4096 i))
  delta Numerics.eps Numerics.epsI0; exact (In.add (In.mul (In.cst _) (In.add (In.cst _) (In.mul (In.sq (In.sq hr)) (In.add (In.cst _) (In.mul (In.cst _) (In.sq (In.sq (In.sq hr)))))))) (In.cst _))
attribute [irreducible] Numerics.epsI
theorem In.osc {m} {r rI} (hr : In r rI) :
    In (Numerics.osc m r) (Numerics.oscI m rI) := by
  delta Numerics.oscI Numerics.oscU; refine In.tab (fun r i hr => ?_) (Numerics.oscT.eq_def m ) hr _ _ _; delta Numerics.oscC
  --> hr✝ : In r✝ rI;  i : ℕ;  hr : In r (Numerics.cellI 4096 i)
  --> ⊢ In (Numerics.osc m r) (Numerics.oscI0 m (Numerics.cellI 4096 i))
  delta Numerics.osc Numerics.oscI0; /-> ⊢ In (Numerics.tau (Numerics.tt m 4) r - Numerics.tau (Numerics.tt m 0) r) (have w0_ := Numerics.kNC10 m; have w1_ := Numerics.tauI w0_ (Numerics.cellI 4096 i); have w2_ := Numerics.kNC2 m; have w3_ := Numerics.tauI w2_ (Numerics.cellI 4096 i); have w4_ := Numerics.subI w1_ w3_; w4_) -/ exact (In.sub (In.tau (In.cst _) hr) (In.tau (In.cst _) hr))
attribute [irreducible] Numerics.oscI
theorem In.pair {m} {s} {a aI} (ha : In a aI) {b bI} (hb : In b bI) {z zI} (hz : In z zI) {cy cyI} (hcy : In cy cyI) {t tI} (ht : In t tI) {q qI} (hq : In q qI) {e eI} (he : In e eI) {F FI} (hF : In F FI) :
    In (Numerics.pair m s a b z cy t q e F) (Numerics.pairI m s aI bI zI cyI tI qI eI FI) := by
  delta Numerics.pair Numerics.pairI; exact (In.add (In.mul (In.mul hz hF) (In.sub (In.mul ha (In.add (In.add (In.add (In.add (In.add (In.mul (In.phi  (In.min (In.max (In.sub he (In.mul (In.tau ht hq) (In.sq hF))) (In.cst _)) (In.cst _))) (In.mul (In.cst _) (In.sub hq (In.cst _)))) (In.mul (In.mul (In.pk   (In.min (In.max (In.sub he (In.mul (In.tau ht hq) (In.sq hF))) (In.cst _)) (In.cst _))) (In.add (In.add (In.mul (In.cst _) (In.mul (In.neg (In.tau (In.cst _) he)) (In.sq hF))) (In.th2  (In.min (In.max (In.add hq (In.mul (In.neg (In.tau (In.cst _) he)) (In.sq hF))) (In.cst _)) (In.cst _)))) ( … (17573 more characters)
attribute [irreducible] Numerics.pairI
theorem In.pair8 {m} {s} {a aI} (ha : In a aI) {b bI} (hb : In b bI) {z zI} (hz : In z zI) {cy cyI} (hcy : In cy cyI) {t tI} (ht : In t tI) {q qI} (hq : In q qI) {e eI} (he : In e eI) {F FI} (hF : In F FI) :
    In (Numerics.pair8 m s a b z cy t q e F) (Numerics.pair8I m s aI bI zI cyI tI qI eI FI) := by
  delta Numerics.pair8 Numerics.pair8I; exact (In.mul (In.mul (In.cst _) hF) (In.add (In.sub (In.mul ha (In.add (In.add (In.add (In.add (In.add (In.mul (In.phi  (In.min (In.max (In.sub he (In.mul (In.tau ht hq) (In.sq hF))) (In.cst _)) (In.cst _))) (In.mul (In.cst _) (In.sub hq (In.cst _)))) (In.mul (In.mul (In.pk   (In.min (In.max (In.sub he (In.mul (In.tau ht hq) (In.sq hF))) (In.cst _)) (In.cst _))) (In.add (In.add (In.mul (In.cst _) (In.mul (In.neg (In.tau (In.cst _) he)) (In.sq hF))) (In.th2  (In.min (In.max (In.add hq (In.mul (In.neg (In.tau (In.cst _) he)) (In.sq hF))) (In.cst _)) (In.c … (28061 more characters)
attribute [irreducible] Numerics.pair8I
theorem In.flux {g gI} (hg : In g gI) {e eI} (he : In e eI) {F FI} (hF : In F FI) :
    In (Numerics.flux g e F) (Numerics.fluxI gI eI FI) := by
  delta Numerics.flux Numerics.fluxI; /-> ⊢ In (g * F * (1 + (1 - e) * Numerics.phi 0 e)) (have w0_ := Numerics.mulI gI FI; have w1_ := Numerics.kNC0; have w2_ := Numerics.subI w1_ eI; have w3_ := Numerics.phiI 0 eI; have w4_ := Numerics.mulI w2_ w3_; have w5_ := Numerics.addI w1_ w4_; have w6_ := Numerics.mulI w0_ w5_; w6_) -/ exact (In.mul (In.mul hg hF) (In.add (In.cst _) (In.mul (In.sub (In.cst _) he) (In.phi  he))))
attribute [irreducible] Numerics.fluxI
theorem In.slack {s} {k kI} (hk : In k kI) {q qI} (hq : In q qI) {e eI} (he : In e eI) {F FI} (hF : In F FI) :
    In (Numerics.slack s k q e F) (Numerics.slackI s kI qI eI FI) := by
  delta Numerics.slack Numerics.slackI; exact (In.min (In.min (In.sub (In.cst _) (In.sub hq (In.mul (In.tau (In.cst _) he) (In.sq hF)))) (In.sub (In.sub hq (In.mul (In.tau (In.cst _) he) (In.sq hF))) (In.cst _))) (In.sub (In.add (In.min (In.sqrt (In.mul (In.sub hq (In.cst _)) (In.sub he (In.cst _)))) (In.sqrt (In.mul (In.sub hq (In.cst _)) (In.sub he (In.cst _))))) hk) (In.abs hF)))
attribute [irreducible] Numerics.slackI
theorem In.osp {m} {r rI} (hr : In r rI) :
    In (Numerics.osp m r) (Numerics.ospI m rI) := by
  delta Numerics.ospI Numerics.ospU; refine In.tab (fun r i hr => ?_) (Numerics.ospT.eq_def m ) hr _ _ _; delta Numerics.ospC
  --> hr✝ : In r✝ rI;  i : ℕ;  hr : In r (Numerics.cellI 4096 i)
  --> ⊢ In (Numerics.osp m r) (Numerics.ospI0 m (Numerics.cellI 4096 i))
  delta Numerics.osp Numerics.ospI0; exact (In.max (In.sub (In.div (In.tau (In.cst _) hr) (In.cst _)) (In.div (In.tau (In.cst _) hr) (In.cst _))) (In.max (In.sub (In.div (In.tau (In.cst _) hr) (In.cst _)) (In.div (In.tau (In.cst _) hr) (In.cst _))) (In.max (In.sub (In.div (In.tau (In.cst _) hr) (In.cst _)) (In.div (In.tau (In.cst _) hr) (In.cst _))) (In.max (In.sub (In.div (In.tau (In.cst _) hr) (In.cst _)) (In.div (In.tau (In.cst _) hr) (In.cst _))) (In.cst _)))))
attribute [irreducible] Numerics.ospI
theorem In.lip {s} {t tI} (ht : In t tI) {r rI} (hr : In r rI) :
    In (Numerics.lip s t r) (Numerics.lipI s tI rI) := by
  delta Numerics.lip Numerics.lipI; exact (In.add (In.add (In.cst _) (In.mul (In.cst _) (In.max ht (In.cst _)))) (In.mul (In.mul (In.mul (In.cst _) (In.sq hr)) (In.sq hr)) (In.sq hr)))
attribute [irreducible] Numerics.lipI
theorem In.own {m} {s} {t tI} (ht : In t tI) {r rI} (hr : In r rI) :
    In (Numerics.own m s t r) (Numerics.ownI m s tI rI) := by
  delta Numerics.own Numerics.ownI; exact (In.add (In.add (In.add (In.mul (In.cst _) (In.neg (In.add (In.mul (In.cst _) (In.add (In.cst _) (In.mul (In.cst _) (In.sub (In.cst _) (In.sq (In.sub hr (In.cst _))))))) (In.mul (In.sub hr (In.cst _)) (In.add (In.mul (In.dc  hr) (In.add (In.cst _) (In.mul (In.cst _) (In.sub (In.cst _) (In.sq (In.sub hr (In.cst _))))))) (In.cst _)))))) (In.mul (In.sq (In.add (In.cst _) (In.mul (In.sub hr (In.cst _)) (In.dc  hr)))) (In.mul (In.add (In.cst _) (In.mul ht hr)) (In.add (In.mul (In.cst _) (In.add hr (In.div (In.sub (In.cst _) hr) (In.add (In.cst _) ht)))) (In.mul (In.cst _) hr))))) (In.mul (In.mul (In.cst _) (In.max (In.sub (In.mul (In.mul (In.eps  hr) (In.osp  hr)) (In.osp  hr)) (In.mul (In.cst _) (In.div (In.sum (In.div (In.div (In.mul (In.mul (In.cst _) (In.uu (In.cst _) hr)) (In.cst _)) (In.add (In.cst _) (In.mul (In.cst _) hr))) (In.add (In.cst _) (In.mul (In.cst _) hr))) (In.div (In.div (In.mul (In.mul (In.cst _) (In.uu (In.cst _) hr)) (In.cst _)) (In.add (In.cst _) (In.mul (In.cst _) hr))) (In.add (In.cst _) (In.mul (In.cst _) hr))) (In.div (In.div (In.mul (In.mul (In.cst _) (In.uu (In.cst _) hr)) (In.cst _)) (In.add (In.cst _) (In.mul (In.cst _) hr))) (In.add (In.cst _) (In.mul (In.cst _) hr))) (In.div (In.div (In.mul (In.mul (In.cst _) (In.uu (In.cst _) hr)) (In.cst _)) (In.add (In.cst _) (In.mul (In.cst _) hr))) (In.add (In.cst _) (In.mul (In.cst _) hr))) (In.div (In.div (In.mul (In.mul (In.cst _) (In.uu (In.cst _) hr)) (In.cst _)) (In.add (In.cst _) (In.mul (In.cst _) hr))) (In.add (In.cst _) (In.mul (In.cst _) hr)))) (In.sum (In.mul (In.cst _) (In.uu (In.cst _) hr)) (In.mul (In.cst _) (In.uu (In.cst _) hr)) (In.mul (In.cst _) (In.uu (In.cst _) hr)) (In.mul (In.cst _) (In.uu (In.cst _) hr)) (In.mul (In.cst _) (In.uu (In.cst _) hr)))))) (In.cst _))) hr)) (In.mul (In.cst _) (In.mul (In.mul (In.eps  hr) (In.osp  hr)) (In.osp  hr))))
attribute [irreducible] Numerics.ownI
theorem In.rem {s} {q qI} (hq : In q qI) :
    In (Numerics.rem s q) (Numerics.remI s qI) := by
  delta Numerics.rem Numerics.remI; /-> ⊢ In (have x := q - Numerics.qc s; x ^ 2 * (Numerics.ck s 8 * x + Numerics.ck s 9 * x ^ 2)) (have w0_ := Numerics.kNC35 s; have w1_ := Numerics.subI qI w0_; have w2_ := Numerics.sqI w1_; have w3_ := Numerics.kNC59 s; have w4_ := Numerics.mulI w3_ w1_; have w5_ := Numerics.kNC63 s; have w6_ := Numerics.mulI w5_ w2_; have w7_ := Numerics.addI w4_ w6_; have w8_ := Numerics.mulI w2_ w7_; w8_) -/ exact (In.mul (In.sq (In.sub hq (In.cst _))) (In.add (In.mul (In.cst _) (In.sub hq (In.cst _))) (In.mul (In.cst _) (In.sq (In.sub hq (In.cst _))))))
attribute [irreducible] Numerics.remI
theorem In.single {s} {t tI} (ht : In t tI) {q qI} (hq : In q qI) {y yI} (hy : In y yI) {z zI} (hz : In z zI) :
    In (Numerics.single s t q y z) (Numerics.singleI s tI qI yI zI) := by
  delta Numerics.single Numerics.singleI; exact (In.add (In.add (In.sq (In.mul (In.mul (In.cst _) (In.add (In.mul (In.cst _) (In.sub hq (In.cst _))) (In.th2  hq))) hy)) (In.mul (In.lip  ht hq) hz)) (In.ite (In.own   ht hq) (In.rem  hq)))
attribute [irreducible] Numerics.singleI
theorem In.final {s} {t tI} (ht : In t tI) {q qI} (hq : In q qI) {a aI} (ha : In a aI) {b bI} (hb : In b bI) {c cI} (hc : In c cI) {u uI} (hu : In u uI) {v vI} (hv : In v vI) :
    In (Numerics.final s t q a b c u v) (Numerics.finalI s tI qI aI bI cI uI vI) := by
  delta Numerics.final Numerics.finalI; exact (In.single  ht hq (In.mul hu (In.add (In.mul (In.cst _) ha) (In.mul (In.cst _) hc))) (In.mul hv (In.add (In.mul (In.mul (In.mul (In.cst _) ha) (In.mul (In.cst _) hb)) (In.mul (In.cst _) hb)) (In.mul (In.mul (In.cst _) hc) (In.add (In.mul (In.mul (In.cst _) (In.mul (In.cst _) hb)) (In.add (In.mul (In.cst _) hb) (In.mul (In.cst _) hc))) (In.mul (In.mul (In.cst _) hc) (In.mul (In.cst _) hc)))))))
attribute [irreducible] Numerics.finalI
theorem In.slack1 {s} {q qI} (hq : In q qI) {y yI} (hy : In y yI) {z zI} (hz : In z zI) :
    In (Numerics.slack1 s q y z) (Numerics.slack1I s qI yI zI) := by
  delta Numerics.slack1 Numerics.slack1I; exact (In.min (In.sub (In.mul (In.cst _) (In.sqrt (In.ite (In.sub (In.cst _) (In.sq (In.sub hq (In.cst _)))) hq))) hy) (In.sub (In.mul hy (In.sq hy)) hz))
attribute [irreducible] Numerics.slack1I
theorem In.tst0 {m} {t tI} (ht : In t tI) {r rI} (hr : In r rI) {x xI} (hx : In x xI) :
    In (Numerics.tst0 m t r x) (Numerics.tst0I m tI rI xI) := by
  delta Numerics.tst0 Numerics.tst0I; exact (In.sub (In.mul (In.abs (In.add (In.mul (In.div (In.dd  hx hr) (In.cst _)) (In.add (In.cst _) (In.mul ht hx))) (In.mul ht (In.phi  hr)))) (In.add (In.cst _) (In.mul ht hx))) (In.mul (In.lip  ht hr) (In.sq (In.add (In.cst _) (In.mul ht hr)))))
attribute [irreducible] Numerics.tst0I
theorem In.cmi {m} {r rI} (hr : In r rI) :
    In (Numerics.cmi m r) (Numerics.cmiI m rI) := by
  delta Numerics.cmi Numerics.cmiI; /-> ⊢ In (min (Numerics.cm m 1) (1 + |Numerics.cm m 6| + 0.2 * r)) (have w0_ := Numerics.kNC77 m; have w1_ := Numerics.kNC78 m; have w2_ := Numerics.kNC79; have w3_ := Numerics.mulI w2_ rI; have w4_ := Numerics.addI w1_ w3_; have w5_ := Numerics.minI w0_ w4_; w5_) -/ exact (In.min (In.cst _) (In.add (In.cst _) (In.mul (In.cst _) hr)))
attribute [irreducible] Numerics.cmiI
theorem In.tst1 {m} {t tI} (ht : In t tI) {r rI} (hr : In r rI) :
    In (Numerics.tst1 m t r) (Numerics.tst1I m tI rI) := by
  delta Numerics.tst1 Numerics.tst1I; exact (In.max (In.max (In.sub (In.mul (In.div (In.sq (In.sub ht (In.mul (In.cst _) (In.add (In.cst _) (In.mul ht hr))))) (In.cst _)) (In.add (In.cst _) (In.mul ht hr))) (In.mul (In.add (In.cst _) ht) (In.sqrt (In.add (In.cst _) ht)))) (In.sub (In.sq (In.div (In.mul (In.osc  hr) (In.add (In.cst _) (In.mul ht hr))) (In.cst _))) (In.add (In.cst _) ht))) (In.max (In.max (In.sum (In.mul (In.mul (In.cst _) (In.uu (In.cst _) hr)) (In.cst _)) (In.mul (In.mul (In.cst _) (In.uu (In.cst _) hr)) (In.cst _)) (In.mul (In.mul (In.cst _) (In.uu (In.cst _) hr)) (In.cst _)) (In.mul (In.mul (In.cst _) (In.uu (In.cst _) hr)) (In.cst _)) (In.mul (In.mul (In.cst _) (In.uu (In.cst _) hr)) (In.cst _))) (In.sum (In.mul (In.mul (In.cst _) (In.uu (In.cst _) hr)) (In.sub (In.cst _) (In.cmi  hr))) (In.mul (In.mul (In.cst _) (In.uu (In.cst _) hr)) (In.sub (In.cst _) (In.cmi  hr))) (In.mul (In.mul (In.cst _) (In.uu (In.cst _) hr)) (In.sub (In.cst _) (In.cmi  hr))) (In.mul (In.mul (In.cst _) (In.uu (In.cst _) hr)) (In.sub (In.cst _) (In.cmi  hr))) (In.mul (In.mul (In.cst _) (In.uu (In.cst _) hr)) (In.sub (In.cst _) (In.cmi  hr))))) (In.max (In.sub (In.osp  hr) (In.cst _)) (In.max (In.sub (In.mul (In.abs (In.sub (In.cst _) hr)) (In.osp  hr)) (In.cst _)) (In.sub (In.abs (In.add (In.cst _) (In.mul (In.sub (In.cst _) hr) (In.phi  hr)))) (In.cst _))))))
attribute [irreducible] Numerics.tst1I

end XY
end

section -- X.Cond


open MeasureTheory Filter Topology Finset Real
open Problem (Site)
noncomputable section
namespace XY

open Function (update)
open Numerics ProbabilityTheory
section
variable {X Y : Type} [MeasurableSpace X] [MeasurableSpace Y] {f g : X → ℝ} {P : Measure X} [IsFiniteMeasure P]
@[fun_prop] structure BM (f : X → ℝ) : Prop where
  m : Measurable f
  b : Bd f
@[fun_prop] lemma BM.const (a) : BM fun _ : X => a := ⟨by fun_prop, .const a⟩
@[fun_prop] lemma BM.comp {g : Y → X} (h : BM f) (k : Measurable g) : BM fun x => f (g x) := ⟨h.1.comp k, ⟨h.2.1.imp fun _ h _ => h _⟩⟩
@[fun_prop] lemma BM.cont {f : Lab → ℝ} (h : Continuous f) : BM f := ⟨h.measurable, ⟨cbdd f⟩⟩
lemma BM.map2 (F : ℝ × ℝ → ℝ) (h : BM f) (k : BM g) (c : Continuous F := by fun_prop) : BM fun x => F (f x, g x) :=
  ⟨c.measurable.comp (h.1.prodMk k.1), h.2.map2 F k.2⟩
@[fun_prop] lemma BM.add (h : BM f) (k : BM g) : BM fun x => f x + g x := ⟨h.1.add k.1, h.2.add k.2⟩
@[fun_prop] lemma BM.sub (h : BM f) (k : BM g) : BM fun x => f x - g x := ⟨h.1.sub k.1, h.2.sub k.2⟩
@[fun_prop] lemma BM.mul (h : BM f) (k : BM g) : BM fun x => f x * g x := ⟨h.1.mul k.1, h.2.mul k.2⟩
@[fun_prop] protected lemma BM.max (h : BM f) (k : BM g) : BM fun x => max (f x) (g x) := h.map2 (fun p => max p.1 p.2) k
@[fun_prop] lemma BM.neg (h : BM f) : BM fun x => -f x := h.map2 (-·.1) h
@[fun_prop] lemma BM.div (h : BM f) (a) : BM fun x => f x / a := h.mul (.const _)
@[fun_prop] lemma BM.abs (h : BM f) : BM fun x => |f x| := ⟨h.1.abs, h.2.abs⟩
@[fun_prop] lemma BM.sqrt (h : BM f) : BM fun x => √(f x) := ⟨h.1.sqrt, h.2.sqrt⟩
@[fun_prop] lemma BM.pow (h : BM f) (n : ℕ) : BM fun x => f x ^ n := h.map2 (·.1 ^ n) h
@[fun_prop] lemma BM.sum {κ : Type} (s : Finset κ) {f : κ → X → ℝ} (h : ∀ k, BM (f k)) : BM fun x => ∑ k ∈ s, f k x := by
  rw [← sum_fn]; /-> ⊢ BM (∑ c ∈ s, f c) -/ exact sum_induction _ BM (fun _ _ => .add) (.const 0) fun k _ => h k
@[fun_prop] lemma BM.ite (p : Prop) [Decidable p] (h : BM f) (k : BM g) : BM fun x => if p then f x else g x := by split_ifs <;> assumption
lemma BM.int (h : BM f := by fun_prop) : Integrable f P := h.2.1.elim fun C k => .of_bound h.1.aestronglyMeasurable C (.of_forall k)
lemma BM.of {a b} (k : ∀ x, a ≤ f x ∧ f x ≤ b) (h : Measurable f := by fun_prop) : BM f := ⟨h, _, fun x => abs_le_max_abs_abs (k x).1 (k x).2⟩
variable (P) in
lemma bmono (h : ∀ x, f x ≤ g x) (hf : BM f := by fun_prop) (hg : BM g := by fun_prop) : ∫ x, f x ∂P ≤ ∫ x, g x ∂P := integral_mono hf.int hg.int h
lemma badd (h : BM f) (k : BM g) : ∫ x, f x + g x ∂P = ∫ x, f x ∂P + ∫ x, g x ∂P := integral_add h.int k.int
lemma bsub (h : BM f) (k : BM g) : ∫ x, f x - g x ∂P = ∫ x, f x ∂P - ∫ x, g x ∂P := integral_sub h.int k.int
lemma bsum {κ : Type} (s : Finset κ) {f : κ → X → ℝ} (h : ∀ k, BM (f k)) : ∫ x, ∑ k ∈ s, f k x ∂P = ∑ k ∈ s, ∫ x, f k x ∂P :=
  integral_finset_sum _ fun k _ => (h k).int
end
macro "blin" loc:(Lean.Parser.Tactic.location)? : tactic => `(tactic| simp (disch := (intros; fun_prop)) only
  [badd, bsub, bsum, iconst, integral_const_mul, integral_mul_const, integral_neg, integral_div] $[$loc]?)
macro "bcol" loc:(Lean.Parser.Tactic.location)? : tactic => `(tactic| simp (disch := (intros; fun_prop)) only
  [← badd, ← bsub, ← bsum, ← integral_const_mul, ← integral_mul_const, ← integral_neg, ← integral_div] $[$loc]?)

def Free (e : Bond) (f : Lab → ℝ) : Prop := ∀ l j, f (update l e j) = f l
lemma ae_approx (P : Measure Lab) [IsFiniteMeasure P] {f Y} (h : Measurable f) (i : Free 0 f) (k : ∀ l, f l ∈ Set.Icc 0 Y) :
    ∃ g : ℕ → Lab → ℝ, (∀ n, Continuous (g n)) ∧ (∀ n, Free 0 (g n)) ∧ (∀ n l, g n l ∈ Set.Icc 0 Y) ∧ ∀ᵐ l ∂P, Tendsto (g · l) atTop (𝓝 (f l)) := by
  have m := memLp_one_iff_integrable.2 ((BM.of k).int (P := P.map (update · 0 0)))
  --> m : MemLp f 1 (Measure.map (fun x => update x 0 0) P)
  choose g a _ using fun n : ℕ => m.exists_boundedContinuous_eLpNorm_sub_le (by simp) (ε := (n : ENNReal)⁻¹) (by simp)
  --> g : ℕ → BoundedContinuousFunction (Bond → Fin 5) ℝ
  --> a : ∀ (n : ℕ), eLpNorm (f - ⇑(g n)) 1 (Measure.map (fun x => update x 0 0) P) ≤ (↑n)⁻¹
  --> a✝ : ∀ (n : ℕ), MemLp (⇑(g n)) 1 (Measure.map (fun x => update x 0 0) P)
  obtain ⟨s, -, t⟩ := (tendstoInMeasure_of_tendsto_eLpNorm (f := (g ·)) one_ne_zero (fun _ => by fun_prop) m.1
    (tendsto_nhds_bot_mono' ENNReal.tendsto_inv_nat_nhds_zero fun n => (eLpNorm_sub_comm ..).trans_le (a n))).exists_seq_tendsto_ae
  --> s : ℕ → ℕ
  --> t : ∀ᵐ (x : Bond → Fin 5) ∂Measure.map (fun x => update x 0 0) P, Tendsto (fun i => (g (s i)) x) atTop (𝓝 (f x))
  refine ⟨fun n l => max (min (g (s n) (update l 0 0)) Y) 0, by fun_prop, by simp [Free], by simp [(k 0).1.trans (k 0).2],
    (ae_of_ae_map (by fun_prop) t).mono fun l t => ?_⟩
  --> l : Bond → Fin 5;  t : Tendsto (fun i => (g (s i)) (update l 0 0)) atTop (𝓝 (f (update l 0 0)))
  --> ⊢ Tendsto (fun x => (fun n l => max (min ((g (s n)) (update l 0 0)) Y) 0) x l) atTop (𝓝 (f l))
  simpa [i l, (k l).1, (k l).2] using (t.min (tendsto_const_nhds (x := Y))).max (tendsto_const_nhds (x := 0))

def rot (b : Bond) : Aut := ⟨b.1, .subRight b.2⟩
lemma rot_s (b x) : (rot b).s x = fun i => x (i - b.2) + b.1 i := rfl
lemma rot_t (b e) : (rot b).t e = ((rot b).s e.1, e.2 + b.2) := rfl
@[simp] lemma rot_0 (b) : (rot b).t 0 = b ∧ (rot 0).t b = b := by simp [rot_t, rot_s]
def mv (b : Bond) (l : Lab) : Lab := fun e => l ((rot b).t e)
@[simp] lemma mv_mv (e b l) : mv e (mv b l) = mv ((rot b).t e) l := by ext; /-> ⊢ ↑(mv e (mv b l) x✝) = ↑(mv ((rot b).t e) l x✝) -/ simp [mv, rot_t, rot_s, add_assoc, sub_add_eq_sub_sub_swap]
@[simp] lemma mv_0 (l) : mv 0 l = l := by ext; /-> x✝ : Bond  ⊢ ↑(mv 0 l x✝) = ↑(l x✝) -/ simp [mv]
lemma Aut.up {α} (a : Aut) (c : Bond → α) (e v) : update (fun b => c (a.t b)) e v = fun b => update c (a.t e) v (a.t b) :=
  (Function.update_comp_eq_of_injective c a.t.injective e v).symm
@[simp] lemma mv_up (e l j) : mv e (update l e j) = update (mv e l) 0 j := by unfold mv; /-> ⊢ (fun e_1 => update l e j ((rot e).t e_1)) = update (fun e_1 => l ((rot e).t e_1)) 0 j -/ simp [Aut.up]
@[fun_prop] lemma cmv (e) : Continuous (mv e) := by unfold mv; /-> ⊢ Continuous fun l e_1 => l ((rot e).t e_1) -/ fun_prop

def rb (c : Bond → ℝ) (b : Bond) : ℝ := PP (update c b 1) (δ b) b
def Nb (c : Bond → ℝ) (b : Bond) : ℝ := 1 + (c b - 1) * rb c b
@[simp] lemma rb_up (c b v) : rb (update c b v) b = rb c b := by simp [rb]
lemma Aut.PP' (a : Aut) (c) [Ell c] (b e) : PP (fun b => c (a.t b)) (δ b) e = PP c (δ (a.t b)) (a.t e) := a.Pδ (Λ := .univ) b e
lemma Aut.rb (a : Aut) (c) [Ell c] (e) : rb (fun b => c (a.t b)) e = rb c (a.t e) := by simp only [XY.rb, a.up, a.PP']
lemma P_reset (c x b) [Ell c] (h : L2 x := by fun_prop) : PP (update c b 1) x b = Nb c b * PP c x b := by
  have := rank_one .univ c (δ b) x b; simp only [Q_δ, Nb, rb] at *; /-> this : PP c x b = PP (update c b 1) x b - (c b - 1) * PP (update c b 1) (δ b) b * PP c x b  ⊢ PP (update c b 1) x b = (1 + (c b - 1) * PP (update c b 1) (δ b) b) * PP c x b -/ linarith
lemma Q_reset (c x y b) [Ell c] (h : L2 x := by fun_prop) (k : L2 y := by fun_prop) :
    QQ c x y = QQ (update c b 1) x y - tau (c b - 1) (rb c b) * (PP (update c b 1) x b * PP (update c b 1) y b) := by
  have : Nb c b ≠ 0 := fun h => by have := P_reset c (δ b) b; rw [h] at this; /-> h : Nb c b = 0;  this : PP (update c b 1) (δ b) b = 0 * PP c (δ b) b  ⊢ False -/ simp [Nb, rb, this] at h
  rw [rank_one .univ c x y b, P_reset c y b, tau, ← Nb]; /-> ⊢ QQ (update c b 1) x y - (c b - 1) * PP (update c b 1) x b * PP c y b = QQ (update c b 1) x y - (c b - 1) / Nb c b * (PP (update c b 1) x b * (Nb c b * PP c y b)) -/ field

def pp (m : ℕ) (r : ℝ) (j : Fin 5) : ℝ := mw m j * uu (tt m j) r / ∑ i ∈ range 5, mw m i * uu (tt m i) r
def Rg (m : ℕ) (r : ℝ) : Prop := rr m 4 ≤ r ∧ r ≤ rr m 0
lemma pp_eq (m r) (f : ℕ → ℝ) : (∑ j ∈ range 5, mw m j * uu (tt m j) r * f j) / ∑ j ∈ range 5, mw m j * uu (tt m j) r = ∑ j, pp m r j * f j := by
  rw [sum_div, sum_range]; /-> ⊢ ∑ i, mw m ↑i * uu (tt m ↑i) r * f ↑i / ∑ j ∈ range 5, mw m j * uu (tt m j) r = ∑ j, pp m r j * f ↑j -/ simp only [pp, div_mul_eq_mul_div]
lemma phi_eq (m r) : phi m r = ∑ j, pp m r j * tau (tt m j) r := pp_eq ..
@[fun_prop] lemma mtau : Measurable fun p : ℝ × ℝ => tau p.1 p.2 := by unfold tau; /-> ⊢ Measurable fun p => p.1 / (1 + p.1 * p.2) -/ fun_prop
@[fun_prop] lemma muu (t) : Measurable (uu t) := by unfold uu; /-> ⊢ Measurable fun r => 1 / √(1 + t * r) -/ fun_prop
@[fun_prop] lemma mpp (m j) : Measurable (pp m · j) := by unfold pp; /-> ⊢ Measurable fun x => mw m ↑j * uu (tt m ↑j) x / ∑ i ∈ range 5, mw m i * uu (tt m i) x -/ fun_prop
@[fun_prop] lemma mphi (m) : Measurable (phi m) := by unfold phi; /-> ⊢ Measurable fun r => (∑ j ∈ range 5, mw m j * uu (tt m j) r * tau (tt m j) r) / ∑ i ∈ range 5, mw m i * uu (tt m i) r -/ fun_prop
@[fun_prop] lemma mosc (m) : Measurable (osc m) := by unfold osc; /-> ⊢ Measurable fun r => tau (tt m 4) r - tau (tt m 0) r -/ fun_prop

variable [NMf : Fact NM] [G : Fact NG] [T : Fact NT] [NFf : Fact NF] (m : ℕ) [hm : Fact (m < 2)]
notation "cn(" m ")" => Mix.cd (MM m)
def ρ : Measure Lab := (MM m).μj.map Prod.snd
instance ρprob : IsProbabilityMeasure (ρ m) := Measure.isProbabilityMeasure_map (by fun_prop)
lemma snd_mp : MeasurePreserving Prod.snd (MM m).μj (ρ m) := ⟨by fun_prop, rfl⟩
lemma imv (e) (f : Lab → ℝ) : ∫ l, f (mv e l) ∂ρ m = ∫ l, f l ∂ρ m :=
  MeasurePreserving.integral_comp (f := mv e) ⟨by fun_prop, ext_of_forall_integral_eq_of_IsFiniteMeasure fun f => by
    --> ⊢ ∫ (x : Lab), f x ∂Measure.map (mv e) (ρ m) = ∫ (x : Lab), f x ∂ρ m
    rw [integral_map (by fun_prop) (by fun_prop), ← (snd_mp m).ic _, ← (snd_mp m).ic f]; /-> ⊢ ∫ (x : Θ × Lab), f (mv e x.2) ∂(MM m).μj = ∫ (x : Θ × Lab), f x.2 ∂(MM m).μj -/ exact (MM m).jinv (rot e) (f ·.2)⟩
    (MeasurableEquiv.arrowCongr' (rot e).t.symm (.refl _)).measurableEmbedding f

lemma Mix.Ok.rg {m} [Fact (m < 2)] {c} (h : (MM m).Ok c) (b) : Rg m (rb c b) := by
  have a := eq_one_div_of_mul_eq_one_left ((h.up b (MM m).mid).R b).1
  --> a : PP (update c b 1) (δ b) b = 1 / (update c b 1 b + XY.cav (update c b 1) b)
  obtain ⟨p, q⟩ := (h.up b (MM m).mid).cav b; have := (MM m).c_pos 0
  --> p : 2 * (MM m).c 0 ≤ XY.cav (update c b 1) b;  q : XY.cav (update c b 1) b ≤ 2 * (MM m).c 4
  --> this : 0 < (MM m).c 0
  simp only [Rg, rb, a, rr, Function.update_self, MM_eq] at *; constructor <;> gcongr; /-> a : True;  p : 2 * mc m 0 ≤ XY.cav (update c b 1) b;  q : XY.cav (update c b 1) b ≤ 2 * mc m 4;  this : 0 < mc m 0  ⊢ 0 < 1 + XY.cav (update c b 1) b -/ linarith
lemma rg (l b) : Rg m (rb (cn(m) l) b) := ((MM m).ok l).rg b
lemma mc_mem (j) : 0.03 ≤ mc m j ∧ mc m j ≤ 2.5 :=
  ⟨(MM m).lo.trans ((MM m).mono j.zero_le), by simpa [MM_eq, mc] using ((MM m).mono (min_le_right j 4)).trans (MM m).hi⟩
@[simp] lemma mc_pos (j) : 0 < mc m j := (MM m).c_pos j
namespace Rg
variable {m} {r : ℝ} (h : Rg m r)
include h
lemma mem : 0 < r ∧ r ≤ 0.95 := by
  have := mc_pos m 4
  --> this : 0 < mc m 4
  exact ⟨h.1.trans_lt' (by unfold rr; positivity), by grw [h.2, rr, ← (mc_mem m 0).1]; /-> ⊢ 1 / (1 + 2 * 3e-2) ≤ 0.95 -/ norm_num⟩
lemma N (j) : 0.05 ≤ 1 + tt m j * r := by unfold tt; /-> ⊢ 5e-2 ≤ 1 + (mc m j - 1) * r -/ nlinarith [h.mem, mc_pos m j]
lemma N0 (j) : 0 < 1 + tt m j * r := by linarith [h.N j]
lemma W0 (j : Fin 5) : 0 < mw m j * uu (tt m j) r := mul_pos ((MM m).w_pos' j) (by simp [uu, h.N0])
lemma D0 : 0 < ∑ j ∈ range 5, mw m j * uu (tt m j) r := by rw [sum_range]; /-> ⊢ 0 < ∑ i, mw m ↑i * uu (tt m ↑i) r -/ exact sum_pos (fun j _ => h.W0 j) (by simp)
lemma pm : Pm (pp m r) := ⟨fun j => (div_pos (h.W0 j) h.D0).le, by simpa [h.D0.ne'] using (pp_eq m r 1).symm⟩
lemma tau_le (j) : |tau (tt m j) r| ≤ 30 := by
  grw [tau, abs_div, abs_of_pos (h.N0 j), ← h.N, tt]; have := mc_mem m j; clear * - this; norm_num at *; /-> hm : Fact (m ≤ 1);  this : 3 / 100 ≤ mc m j ∧ mc m j ≤ 5 / 2  ⊢ |mc m j - 1| / (1 / 20) ≤ 30 -/ grind
lemma le_osc (i j : Fin 5) : tau (tt m i) r - tau (tt m j) r ≤ osc m r := by
  have {i j} (k : i ≤ j) : tau (tt m i) r ≤ tau (tt m j) r := (div_le_div_iff₀ (h.N0 _) (h.N0 _)).2 (by
    --> i j : ℕ;  k : i ≤ j  ⊢ tt m i * (1 + tt m j * r) ≤ tt m j * (1 + tt m i * r)
    unfold tt; /-> ⊢ (mc m i - 1) * (1 + (mc m j - 1) * r) ≤ (mc m j - 1) * (1 + (mc m i - 1) * r) -/ linarith [show mc m i ≤ mc m j from (MM m).mono k])
  exact sub_le_sub (this (by omega)) (this (by omega))
lemma osc0 : 0 ≤ osc m r := by simpa using h.le_osc 0 0
end Rg

/-- The law of a label given all the others. -/
def ps (e : Bond) (l : Lab) (j : Fin 5) : ℝ := (condDistrib (· 0) (update · 0 0) (ρ m) (update (mv e l) 0 0)).real {j}
lemma ps_pm (e l) : Pm (ps m e l) := ⟨by simp [ps], by simp [ps]⟩
@[fun_prop] lemma bps (e j) : BM (ps m e · j) :=
  .of (fun l => ⟨(ps_pm ..).1 j, (ps_pm ..).le1 j⟩) ((Kernel.measurable_coe _ (by simp)).comp (by fun_prop)).ennreal_toReal
@[simp] lemma ps_up (e l j) : ps m e (update l e j) = ps m e l := by unfold ps; /-> ⊢ (fun j_1 => ((condDistrib (fun x => x 0) (fun x => update x 0 0) (ρ m)) (update (mv e (update l e j)) 0 0)).real {j_1}) = fun j => ((condDistrib (fun x => x 0) (fun x => update x 0 0) (ρ m)) (update (mv e l) 0 0)).real {j} -/ simp
@[simp] lemma ps_mv (e b l) : ps m e (mv b l) = ps m ((rot b).t e) l := by unfold ps; /-> ⊢ (fun j => ((condDistrib (fun x => x 0) (fun x => update x 0 0) (ρ m)) (update (mv e (mv b l)) 0 0)).real {j}) = fun j => ((condDistrib (fun x => x 0) (fun x => update x 0 0) (ρ m)) (update (mv ((rot b).t e) l) 0 0)).real {j} -/ simp
@[simp] lemma cn_up (l b j) : cn(m) (update l b j) = update (cn(m) l) b (mc m j) := Mix.cd_up ..
@[simp] lemma cn_mv (e b l) : cn(m) (mv b l) e = cn(m) l ((rot b).t e) := rfl
@[simp] lemma rb_mv (e b l) : rb (cn(m) (mv b l)) e = rb (cn(m) l) ((rot b).t e) := (rot b).rb (cn(m) l) e
lemma res (e) (f : Lab → ℝ) (h : BM f := by fun_prop) : ∫ l, f l ∂ρ m = ∫ l, ∑ j, ps m e l j * f (update l e j) ∂ρ m := by
  obtain ⟨f, k, rfl⟩ : ∃ g, BM g ∧ f = fun l => g (mv e l) := ⟨fun l => f fun b => l ((rot e).t.symm b), by fun_prop, by simp [mv]⟩
  --> ⊢ ∫ (l : Lab), (fun l => f (mv e l)) l ∂ρ m = ∫ (l : Lab), ∑ j, ps m e l j * (fun l => f (mv e l)) (update l e j) ∂ρ m
  have b : BM fun p : Lab × Fin 5 => f (update p.1 0 p.2) := k.comp measurable_update'
  have := congr(∫ p, f (update p.1 0 p.2) ∂$(compProd_map_condDistrib (μ := ρ m) (X := (update · 0 0)) (mβ := inferInstance) (Y := (· 0)) (measurable_pi_apply _).aemeasurable))
  --> this : ∫ (p : (Bond → Fin 5) × Fin 5), f (update p.1 0 p.2) ∂Measure.map (fun x => update x 0 0) (ρ m) ⊗ₘ condDistrib (fun x => x 0) (fun x => update x 0 0) (ρ m) = ∫ (p : (Bond → Fin 5) × Fin 5), f (update p.1 0 p.2) ∂Measure.map (fun a => (update a 0 0, a 0)) (ρ m)
  rw [Measure.integral_compProd b.int, integral_map (by fun_prop) b.1.stronglyMeasurable.integral_kernel_prod_right'.aestronglyMeasurable,
    integral_map (by fun_prop) b.1.aestronglyMeasurable, ← imv m e] at this
  --> this : ∫ (l : Lab), ∫ (y : Fin 5), f (update (update (mv e l) 0 0, y).1 0 (update (mv e l) 0 0, y).2) ∂(condDistrib (fun x => x 0) (fun x => update x 0 0) (ρ m)) (update (mv e l) 0 0) ∂ρ m = ∫ (x : Lab), f (update (update x 0 0, x 0).1 0 (update x 0 0, x 0).2) ∂ρ m
  simpa [imv m e f, integral_fintype, ps] using this.symm
attribute [irreducible] ρ ps
lemma res_le (e) {f g : Lab → ℝ} (k : ∀ l, ∑ j, ps m e l j * f (update l e j) ≤ ∑ j, ps m e l j * g (update l e j))
    (hf : BM f := by fun_prop) (hg : BM g := by fun_prop) : ∫ l, f l ∂ρ m ≤ ∫ l, g l ∂ρ m := by
  rw [res m e f, res m e g]; /-> ⊢ ∫ (l : Lab), ∑ j, ps m e l j * f (update l e j) ∂ρ m ≤ ∫ (l : Lab), ∑ j, ps m e l j * g (update l e j) ∂ρ m -/ exact bmono _ k

@[fun_prop] lemma crb {X : Type} [TopologicalSpace X] {c : X → Bond → ℝ} [∀ ω, Ell (c ω)] (h : Continuous c) (e) : Continuous fun l => rb (c l) e := by
  unfold rb; /-> ⊢ Continuous[inst✝¹, _] fun l => PP (update (c l) e 1) (δ e) e -/ fun_prop
@[fun_prop] lemma mrb (e) : Measurable fun l => rb (cn(m) l) e := Continuous.measurable (by fun_prop)
@[fun_prop] lemma bpp (e j) : BM fun l => pp m (rb (cn(m) l) e) j := .of fun l => ⟨(rg ..).pm.1 j, (rg ..).pm.le1 j⟩
def Cp (p : Fin 5 → ℝ) (k : ℕ) : ℝ := ∑ j, p j * if j.1 ≤ k then 1 else 0
def DC (e : Bond) (l : Lab) (k : ℕ) : ℝ := Cp (ps m e l) k - Cp (pp m (rb (cn(m) l) e)) k
def XW (e : Bond) (l : Lab) : ℝ := ∑ k ∈ range 4, |DC m e l k| * om k
@[fun_prop] lemma bDC (e k) : BM (DC m e · k) := by unfold DC Cp; /-> ⊢ BM fun x => (∑ j, ps m e x j * if ↑j ≤ k then 1 else 0) - ∑ j, pp m (rb (cn(m) x) e) j * if ↑j ≤ k then 1 else 0 -/ fun_prop
@[fun_prop] lemma bXW (e) : BM (XW m e) := by unfold XW; /-> ⊢ BM fun l => ∑ k ∈ range 4, |DC m e l k| * om k -/ fun_prop
@[simp] lemma XW_mv (e b l) : XW m e (mv b l) = XW m ((rot b).t e) l := by simp [XW, DC]
lemma om1 (k) : 1 ≤ om k ∧ 0 < om k := by cases k <;> norm_num [om, Om]
lemma DC_eq (e l) (f : ℕ → ℝ) : ∑ j, (ps m e l j - pp m (rb (cn(m) l) e) j) * f j = ∑ k ∈ range 4, DC m e l k * (f k - f (k + 1)) := by
  linear_combination (norm := (simp [DC, Cp, Fin.sum_univ_five, sum_range_succ]; ring)) f 4 * ((ps_pm m e l).2 - (rg m l e).pm.2)
lemma tw (e l) {f : ℕ → ℝ} {a} (h : ∀ k ∈ range 4, |f k - f (k + 1)| ≤ om k * a) : |∑ j, (ps m e l j - pp m (rb (cn(m) l) e) j) * f j| ≤ XW m e l * a := by
  grw [DC_eq, abs_sum_le_sum_abs, XW, sum_mul]; gcongr with k p; /-> k : ℕ;  p : k ∈ range 4  ⊢ |DC m e l k * (f k - f (k + 1))| ≤ |DC m e l k| * om k * a -/ grw [abs_mul, h k p, mul_assoc]
def XX (e : Bond) (l : Lab) : ℝ := ∑ j, max (ps m e l j - pp m (rb (cn(m) l) e) j) 0
@[fun_prop] lemma bXX (e) : BM (XX m e) := by unfold XX; /-> ⊢ BM fun l => ∑ j, max (ps m e l j - pp m (rb (cn(m) l) e) j) 0 -/ fun_prop
@[simp] lemma XX_up (e l j) : XX m e (update l e j) = XX m e l := by simp [XX]
@[simp] lemma XX_mv (e b l) : XX m e (mv b l) = XX m ((rot b).t e) l := by simp [XX]
lemma XX_le (e l) : XX m e l ≤ XW m e l := by
  convert le_of_abs_le (tw m e l (a := 1) (f := fun j => if pp m (rb (cn(m) l) e) (.ofNat 5 j) < ps m e l (.ofNat 5 j) then 1 else 0) fun k _ => by
    --> k : ℕ;  x✝ : k ∈ range 4
    --> ⊢ |(if pp m (rb (cn(m) l) e) (Fin.ofNat 5 k) < ps m e l (Fin.ofNat 5 k) then 1 else 0) - if pp m (rb (cn(m) l) e) (Fin.ofNat 5 (k + 1)) < ps m e l (Fin.ofNat 5 (k + 1)) then 1 else 0| ≤ om k * 1
    grw [← (om1 k).1]; split_ifs <;> simp) using 1; rfl; rw [XX]; congr! 1; rw [Fin.ofNat_val_eq_self]; clear * -; grind; /-> ⊢ XW m e l = XW m e l * 1 -/ simp
lemma XX_mem (e l) : XX m e l ∈ Set.Icc 0 1 :=
  ⟨by unfold XX; positivity, (sum_le_sum fun j _ => by simp [(rg ..).pm.1, (ps_pm ..).1]).trans_eq (ps_pm m e l).2⟩
lemma tv (e l) {f : Fin 5 → ℝ} {a} (k : ∀ i j, f i - f j ≤ a) :
    |∑ j, ps m e l j * f j - ∑ j, pp m (rb (cn(m) l) e) j * f j| ≤ XX m e l * a := (ps_pm ..).tv (rg ..).pm k
lemma Cb_eq (l b) : (MM m).Cb l b = (rb (cn(m) l) b)⁻¹ - 1 := rfl
lemma pj_eq (l b) (j : Fin 5) : (MM m).pj ((MM m).Cb l b) j = pp m (rb (cn(m) l) b) j := by
  have r := (rg m l b).mem.1
  --> r : 0 < rb (cn(m) l) b
  have (j : _) : (MM m).Wt ((MM m).Cb l b) j = mw m j * uu (tt m j) (rb (cn(m) l) b) * √(rb (cn(m) l) b) := by
    rw [Mix.Wt, uu, mul_assoc, one_div_mul_eq_div, ← sqrt_div r.le, div_eq_mul_inv, ← sqrt_inv, ← inv_div]; congr 3
    --> ⊢ (MM m).c j + (MM m).Cb l b = (1 + tt m j * rb (cn(m) l) b) / rb (cn(m) l) b
    simp only [Cb_eq, tt, MM_eq]; /-> ⊢ mc m j + ((rb (cn(m) l) b)⁻¹ - 1) = (1 + (mc m j - 1) * rb (cn(m) l) b) / rb (cn(m) l) b -/ field
  simp only [Mix.pj, this, ← sum_mul]; /-> ⊢ mw m ↑j * uu (tt m ↑j) (rb (cn(m) l) b) * √(rb (cn(m) l) b) / ((∑ i ∈ range 5, mw m i * uu (tt m i) (rb (cn(m) l) b)) * √(rb (cn(m) l) b)) = pp m (rb (cn(m) l) b) j -/ exact mul_div_mul_right _ _ (by positivity)


lemma eps_eq (r) : eps m r = 1e11 * (1.3 * mE m 0 ^ 2 * fA m r + 4.4 * mE m 2) := by rw [eps, ← fA]; /-> ⊢ 130000000000 * mE m 0 ^ 2 * fA m r + 440000000000 * mE m 2 = 1e11 * (1.3 * mE m 0 ^ 2 * fA m r + 4.4 * mE m 2) -/ ring
lemma eps_pos (r) : 0 < eps m r := by have := (fit m).α0 r; have := (fit m).E0; rw [eps_eq]; /-> this✝ : 0 < fA m r;  this : 0 < mE m 2  ⊢ 0 < 1e11 * (1.3 * mE m 0 ^ 2 * fA m r + 4.4 * mE m 2) -/ positivity
lemma ep2_pos : 0 < ep2 m := mul_pos (by norm_num) (eps_pos ..)
lemma Rg.eps_mem {m} [k : Fact (m < 2)] {r} (h : Rg m r) : 0 ≤ eps m r ∧ eps m r ≤ 1e11 * ep2 m := by
  have p := (NFf.1.2.2.1 m k.1).1; have := p 5 (by simp); have := p 6 (by simp); have := h.mem.1
  --> p : ∀ k < 16, 0 < mE m k;  this✝¹ : 0 < mE m 5;  this✝ : 0 < mE m 6;  this : 0 < r
  exact ⟨(eps_pos ..).le, by grw [ep2, eps, eps, h.2, h.2]; /-> ⊢ 130000000000 * mE m 0 ^ 2 * (mE m 4 + (rr m 0 ^ 2) ^ 2 * (mE m 5 + mE m 6 * ((rr m 0 ^ 2) ^ 2) ^ 2)) + 440000000000 * mE m 2 ≤ 1e11 * (1e-11 * (130000000000 * mE m 0 ^ 2 * (mE m 4 + (rr m 0 ^ 2) ^ 2 * (mE m 5 + mE m 6 * ((rr m 0 ^ 2) ^ 2) ^ 2)) + 440000000000 * mE m 2)) -/ linarith⟩
@[fun_prop] lemma beps (e) : BM fun l => eps m (rb (cn(m) l) e) := .of (fun _ => (rg ..).eps_mem) (by unfold eps; /-> ⊢ Measurable fun l => 130000000000 * mE m 0 ^ 2 * (mE m 4 + (rb (cn(m) l) e ^ 2) ^ 2 * (mE m 5 + mE m 6 * ((rb (cn(m) l) e ^ 2) ^ 2) ^ 2)) + 440000000000 * mE m 2 -/ fun_prop)

theorem X_le (e) {y Y L} (h : Measurable y) (i : Free e y) (k : ∀ l, y l ∈ Set.Icc 0 Y) (L0 : 0 < L) :
    ∫ l, XW m e l * y l ∂ρ m ≤ Λm * (L + mE m 3 * Y) + 1e-11 / (4 * L) * ∫ l, eps m (rb (cn(m) l) e) * y l ^ 2 ∂ρ m := by
  wlog e0 : e = 0 generalizing e y
  --> this : ∀ (e : Bond) {y : Lab → ℝ}, Measurable y → Free e y → (∀ (l : Lab), y l ∈ Set.Icc 0 Y) → e = 0 → ∫ (l : Lab), XW m e l * y l ∂ρ m ≤ Λm * (L + mE m 3 * Y) + 1e-11 / (4 * L) * ∫ (l : Lab), eps m (rb (cn(m) l) e) * y l ^ 2 ∂ρ m
  --> e0 : ¬e = 0
  · have := @this 0 (fun l => y fun b => l ((rot e).t.symm b)) (by fun_prop) (fun l j => by
      --> l : Bond → Fin 5;  j : Fin 5
      --> ⊢ (fun l => y fun b => l ((rot e).t.symm b)) (update l 0 j) = (fun l => y fun b => l ((rot e).t.symm b)) l
      refine .trans (congrArg y ?_) (i _ j); ext; simp [Function.update_apply, Equiv.symm_apply_eq]) (fun _ => k _) rfl
    --> this : ∫ (l : Lab), XW m 0 l * y fun b => l ((rot e).t.symm b) ∂ρ m ≤ Λm * (L + mE m 3 * Y) + 1e-11 / (4 * L) * ∫ (l : Lab), eps m (rb (cn(m) l) 0) * (y fun b => l ((rot e).t.symm b)) ^ 2 ∂ρ m
    rw [← imv m e, ← imv m e fun _ => _ * _ ^ 2] at this; /-> this : ∫ (l : Lab), XW m 0 (mv e l) * y fun b => mv e l ((rot e).t.symm b) ∂ρ m ≤ Λm * (L + mE m 3 * Y) + 1e-11 / (4 * L) * ∫ (l : Lab), eps m (rb (cn(m) (mv e l)) 0) * (y fun b => mv e l ((rot e).t.symm b)) ^ 2 ∂ρ m -/ simpa [mv] using this
  --> e0 : e = 0
  subst e0; have _ := BM.of k; have Y0 := (k 0).1.trans (k 0).2
  --> i : Free 0 y;  x✝ : BM y;  Y0 : 0 ≤ Y
  --> ⊢ ∫ (l : Lab), XW m 0 l * y l ∂ρ m ≤ Λm * (L + mE m 3 * Y) + 1e-11 / (4 * L) * ∫ (l : Lab), eps m (rb (cn(m) l) 0) * y l ^ 2 ∂ρ m
  obtain ⟨z, cz, iz, bz, lz⟩ := ae_approx (ρ m) h i k
  --> z : ℕ → Lab → ℝ;  cz : ∀ (n : ℕ), Continuous (z n);  iz : ∀ (n : ℕ), Free 0 (z n)
  --> bz : ∀ (n : ℕ) (l : Lab), z n l ∈ Set.Icc 0 Y
  --> lz : ∀ᵐ (l : Lab) ∂ρ m, Tendsto (fun x => z x l) atTop (𝓝 (y l))
  choose g cg ig bg lg using fun j => ae_approx (ρ m) (Y := 1) (f := fun l => if 0 < DC m 0 l j then 1 else 0)
    (.ite (measurableSet_lt (by simp) (bDC ..).1) (by simp) (by simp)) (by simp [Free, DC]) (by intro; /-> j : ℕ;  l✝ : Lab  ⊢ (if 0 < DC m 0 l✝ j then 1 else 0) ∈ Set.Icc 0 1 -/ split_ifs <;> simp)
  --> g : ℕ → ℕ → Lab → ℝ;  cg : ∀ (j n : ℕ), Continuous (g j n);  ig : ∀ (j n : ℕ), Free 0 (g j n)
  --> bg : ∀ (j n : ℕ) (l : Lab), g j n l ∈ Set.Icc 0 1
  --> lg : ∀ (j : ℕ), ∀ᵐ (l : Lab) ∂ρ m, Tendsto (fun x => g j x l) atTop (𝓝 (if 0 < DC m 0 l j then 1 else 0))
  rw [← sub_le_iff_le_add]; bcol
  --> ⊢ ∫ (x : Lab), XW m 0 x * y x - 1e-11 / (4 * L) * (eps m (rb (cn(m) x) 0) * y x ^ 2) ∂ρ m ≤ Λm * (L + mE m 3 * Y)
  obtain ⟨C, hC⟩ := BM.b (f := fun l => ∑ j ∈ range 4, |DC m 0 l j| * (|om j| * 1 * Y) + |1e-11 / (4 * L)| * (|eps m (rb (cn(m) l) 0)| * Y ^ 2)) (by fun_prop)
  --> C : ℝ
  --> hC : ∀ (i : Lab), |∑ j ∈ range 4, |DC m 0 i j| * (|om j| * 1 * Y) + |1e-11 / (4 * L)| * (|eps m (rb (cn(m) i) 0)| * Y ^ 2)| ≤ C
  refine le_of_tendsto' (tendsto_integral_filter_of_norm_le_const (l := atTop) (F := fun n l =>
    ∑ j ∈ range 4, DC m 0 l j * (om j * (2 * g j n l - 1) * z n l) - 1e-11 / (4 * L) * (eps m (rb (cn(m) l) 0) * z n l ^ 2))
    (.of_forall fun _ => Integrable.aestronglyMeasurable BM.int) ⟨C, .of_forall fun n => .of_forall fun l => ?_⟩ ?_) fun n => ?_
  --> n : ℕ;  l : Lab
  --> ⊢ ‖∑ j ∈ range 4, DC m 0 l j * (om j * (2 * g j n l - 1) * z n l) - 1e-11 / (4 * L) * (eps m (rb (cn(m) l) 0) * z n l ^ 2)‖ ≤ C
  · grw [← le_of_abs_le (hC l), norm_sub_le, norm_sum_le]; simp only [norm_eq_abs, abs_mul, abs_pow, abs_of_nonneg (bz ..).1]
    --> ⊢ ∑ x ∈ range 4, |DC m 0 l x| * (|om x| * |2 * g x n l - 1| * z n l) + |1e-11 / (4 * L)| * (|eps m (rb (cn(m) l) 0)| * z n l ^ 2) ≤ ∑ j ∈ range 4, |DC m 0 l j| * (|om j| * 1 * Y) + |1e-11 / (4 * L)| * (|eps m (rb (cn(m) l) 0)| * Y ^ 2)
    obtain ⟨_, _⟩ := bz n l; gcongr with j; have := bg j n l; clear * - this; /-> j : ℕ;  this : g j n l ∈ Set.Icc 0 1  ⊢ |2 * g j n l - 1| ≤ 1 -/ grind
  --> ⊢ ∀ᵐ (ω : Lab) ∂ρ m, Tendsto (fun n => ∑ j ∈ range 4, DC m 0 ω j * (om j * (2 * g j n ω - 1) * z n ω) - 1e-11 / (4 * L) * (eps m (rb (cn(m) ω) 0) * z n ω ^ 2)) atTop (𝓝 (XW m 0 ω * y ω - 1e-11 / (4 * L) * (eps m (rb (cn(m) ω) 0) * y ω ^ 2)))
  · filter_upwards [lz, ae_all_iff.2 lg] with l a b
    --> l : Lab;  a : Tendsto (fun x => z x l) atTop (𝓝 (y l))
    --> b : ∀ (i : ℕ), Tendsto (fun x => g i x l) atTop (𝓝 (if 0 < DC m 0 l i then 1 else 0))
    --> ⊢ Tendsto (fun n => ∑ j ∈ range 4, DC m 0 l j * (om j * (2 * g j n l - 1) * z n l) - 1e-11 / (4 * L) * (eps m (rb (cn(m) l) 0) * z n l ^ 2)) atTop (𝓝 (XW m 0 l * y l - 1e-11 / (4 * L) * (eps m (rb (cn(m) l) 0) * y l ^ 2)))
    convert (tendsto_finset_sum (range 4) fun j _ => (((((b j).const_mul 2).sub_const 1).const_mul (om j)).mul a).const_mul (DC m 0 l j)).sub (((a.pow 2).const_mul _).const_mul _)
    --> ⊢ XW m 0 l * y l = ∑ c ∈ range 4, DC m 0 l c * (om c * ((2 * if 0 < DC m 0 l c then 1 else 0) - 1) * y l)
    rw [XW, sum_mul]; congr! 1; clear * -; /-> ⊢ |DC m 0 l x✝| * om x✝ * y l = DC m 0 l x✝ * (om x✝ * ((2 * if 0 < DC m 0 l x✝ then 1 else 0) - 1) * y l) -/ grind
  --> n : ℕ
  --> ⊢ ∫ (ω : Lab), ∑ j ∈ range 4, DC m 0 ω j * (om j * (2 * g j n ω - 1) * z n ω) - 1e-11 / (4 * L) * (eps m (rb (cn(m) ω) 0) * z n ω ^ 2) ∂ρ m ≤ Λm * (L + mE m 3 * Y)
  let Z (j l) := ∑ k ∈ range j, om k * (1 - 2 * g k n l)
  have cZ (j) : Continuous (Z j) := by fun_prop
  have iZ (j) : Free 0 (Z j) := by simp [Free, Z, ig _ _ _]
  have dZ (j l) : Z (j + 1) l = Z j l + _ := sum_range_succ ..
  --> dZ : ∀ (j : ℕ) (l : Lab), Z (j + 1) l = Z j l + om j * (1 - 2 * g j n l)
  clear_value Z
  have := (MM m).label_dlr G.1 T.1 (fit m) (fun l j => (Z j l - ∑ i : Fin 5, (MM m).pj ((MM m).Cb l 0) i * Z i l) * z n l) (z n)
    (continuous_prod_of_discrete_right.2 fun _ => by dsimp only; fun_prop) (cz n) (by simp [iz _ _, iZ _ _]) (iz n)
    (by simp [pj_eq, ← mul_assoc, ← sum_mul, mul_sub, (rg ..).pm.2]) (fun l i j h => by
      --> l : Lab;  i j : ℕ;  h : i ≤ j
      --> ⊢ |(Z i l - ∑ i, (MM m).pj ((MM m).Cb l 0) ↑i * Z (↑i) l) * z n l - (Z j l - ∑ i, (MM m).pj ((MM m).Cb l 0) ↑i * Z (↑i) l) * z n l| ≤ z n l * (Om j - Om i)
      induction h with | refl => simp | @step j _ ih =>
      --> h : Measurable y;  a✝ : i.le j
      --> ih : |(Z i l - ∑ i, (MM m).pj ((MM m).Cb l 0) ↑i * Z (↑i) l) * z n l - (Z j l - ∑ i, (MM m).pj ((MM m).Cb l 0) ↑i * Z (↑i) l) * z n l| ≤ z n l * (Om j - Om i)
      --> ⊢ |… - (Z j.succ l - …) * z n l| ≤ z n l * (Om j.succ - Om i)
      obtain ⟨a, b⟩ := bg j n l; have := mul_nonneg (om1 j).2.le (bz n l).1
      --> a : 0 ≤ g j n l;  b : g j n l ≤ 1;  this : 0 ≤ om j * z n l
      simp only [abs_le, Nat.succ_eq_add_one, dZ, om] at ih this ⊢; constructor <;> nlinarith only [a, b, ih, this]) (bz n · |>.1) (bz n · |>.2) L0
  --> this : ∫ (ω : Jt), (Z (↑(ω.2 0)) ω.2 - ∑ i, (MM m).pj ((MM m).Cb ω.2 0) ↑i * Z (↑i) ω.2) * z n ω.2 ∂(MM m).μj ≤ Λm * (L + mE m 3 * Y) + (∫ (ω : Jt), (1.3 * mE m 0 ^ 2 * fA m (1 / (1 + (MM m).Cb ω.2 0)) + 4.4 * mE m 2) * z n ω.2 ^ 2 ∂(MM m).μj) / (4 * L)
  have c : Continuous fun l => (1.3 * mE m 0 ^ 2 * fA m (1 / (1 + (MM m).Cb l 0)) + 4.4 * mE m 2) * z n l ^ 2 :=
    .mul ((((fit m).α1.const_mul _).add_const _).comp <| .div (by fun_prop) (by fun_prop) fun l => by linarith [(MM m).Cb_pos l 0]) (by fun_prop)
  have d : Continuous fun l : Lab => (Z (l 0) l - ∑ i : Fin 5, (MM m).pj ((MM m).Cb l 0) i * Z i l) * z n l :=
    .mul (.sub ((continuous_prod_of_discrete_left (f := fun p : Fin 5 × _ => Z p.1 p.2) |>.2 (cZ ·)).comp₂ (by fun_prop) continuous_id) (by fun_prop)) (cz n)
  rw [(snd_mp m).ic _ c, (snd_mp m).ic _ d, res m 0 _ (.cont d), ← sub_le_iff_le_add] at this
  --> this : ∫ (l : Lab), ∑ j, ps m 0 l j * ((Z (↑(update l 0 j 0)) (update l 0 j) - ∑ i, (MM m).pj ((MM m).Cb (update l 0 j) 0) ↑i * Z (↑i) (update l 0 j)) * z n (update l 0 j)) ∂ρ m - (∫ (y : Lab), (1.3 * mE m 0 ^ 2 * fA m (1 / (1 + (MM m).Cb y 0)) + 4.4 * mE m 2) * z n y ^ 2 ∂ρ m) / (4 * L) ≤ Λm * (L + mE m 3 * Y)
  simp only [pj_eq, iz _ _, iZ _ _, cn_up, rb_up, Function.update_self] at this
  --> this : ∫ (l : Lab), ∑ x, ps m 0 l x * ((Z (↑x) l - ∑ x, pp m (rb (cn(m) l) 0) x * Z (↑x) l) * z n l) ∂ρ m - … ≤ Λm * (L + mE m 3 * Y)
  have := BM.cont c; rename_i t; bcol at t
  --> this : BM fun l => (1.3 * mE m 0 ^ 2 * fA m (1 / (1 + (MM m).Cb l 0)) + 4.4 * mE m 2) * z n l ^ 2
  --> t : ∫ (x : Lab), ∑ x_1, ps m 0 x x_1 * ((Z (↑x_1) x - ∑ x_2, pp m (rb (cn(m) x) 0) x_2 * Z (↑x_2) x) * z n x) - (1.3 * mE m 0 ^ 2 * fA m (1 / (1 + (MM m).Cb x 0)) + 4.4 * mE m 2) * z n x ^ 2 / (4 * L) ∂ρ m ≤ Λm * (L + mE m 3 * Y)
  refine t.trans_eq' (icongr fun l => ?_)
  --> l : Lab
  --> ⊢ ∑ x, ps m 0 l x * ((Z (↑x) l - ∑ x, pp m (rb (cn(m) l) 0) x * Z (↑x) l) * z n l) - (1.3 * mE m 0 ^ 2 * fA m (1 / (1 + (MM m).Cb l 0)) + 4.4 * mE m 2) * z n l ^ 2 / (4 * L) = ∑ j ∈ range 4, DC m 0 l j * (om j * (2 * g j n l - 1) * z n l) - 1e-11 / (4 * L) * (eps m (rb (cn(m) l) 0) * z n l ^ 2)
  congr 1
  --> ⊢ ∑ x, ps m 0 l x * ((Z (↑x) l - ∑ x, pp m (rb (cn(m) l) 0) x * Z (↑x) l) * z n l) = ∑ j ∈ range 4, DC m 0 l j * (om j * (2 * g j n l - 1) * z n l)
  · symm; trans (∑ j, (ps m 0 l j - pp m (rb (cn(m) l) 0) j) * Z j l) * z n l; rw [DC_eq m 0 l (Z · l), sum_mul]; congr! 1; rw [dZ]; /-> a✝ : x✝ ∈ range 4  ⊢ DC m 0 l x✝ * (om x✝ * (2 * g x✝ n l - 1) * z n l) = DC m 0 l x✝ * (Z x✝ l - (Z x✝ l + om x✝ * (1 - 2 * g x✝ n l))) * z n l -/ ring
    --> ⊢ (∑ j, (ps m 0 l j - pp m (rb (cn(m) l) 0) j) * Z (↑j) l) * z n l = …
    simp [sub_mul, mul_sub, ← mul_assoc, ← sum_mul, (ps_pm ..).2]
  --> ⊢ (1.3 * mE m 0 ^ 2 * fA m (1 / (1 + (MM m).Cb l 0)) + 4.4 * mE m 2) * z n l ^ 2 / (4 * L) = 1e-11 / (4 * L) * (eps m (rb (cn(m) l) 0) * z n l ^ 2)
  · simp [Cb_eq, eps_eq]; /-> ⊢ (1.3 * mE m 0 ^ 2 * fA m (rb (cn(m) l) 0) + 4.4 * mE m 2) * z n l ^ 2 / (4 * L) = 1e-11 / (4 * L) * (1e11 * (1.3 * mE m 0 ^ 2 * fA m (rb (cn(m) l) 0) + 4.4 * mE m 2) * z n l ^ 2) -/ ring

lemma X_le' (e) {y Y L} (h : Measurable y) (i : Free e y) (k : ∀ l, y l ∈ Set.Icc 0 Y) (L0 : 0 < L) :
    ∫ l, XW m e l * y l - L * (eps m (rb (cn(m) l) e) * y l ^ 2) ∂ρ m ≤ Λm * (1e-11 / (4 * L) + mE m 3 * Y) := by
  have := BM.of k; blin; grw [X_le m e h i k (L := 1e-11 / (4 * L)) (by positivity)]; apply le_of_eq; /-> this : BM y  ⊢ Λm * (1e-11 / (4 * L) + mE m 3 * Y) + 1e-11 / (4 * (1e-11 / (4 * L))) * ∫ (l : Lab), eps m (rb (cn(m) l) e) * y l ^ 2 ∂ρ m - L * ∫ (a : Lab), eps m (rb (cn(m) a) e) * y a ^ 2 ∂ρ m = Λm * (1e-11 / (4 * L) + mE m 3 * Y) -/ field
lemma XW_band (e) {L} (L0 : 0 < L) : ∫ l, max (XW m e l - L * eps m (rb (cn(m) l) e)) 0 ∂ρ m ≤ Λm * (1e-11 / (4 * L) + mE m 3) := by
  convert X_le' m e (Y := 1) (y := fun l => if L * eps m (rb (cn(m) l) e) < XW m e l then 1 else 0) (.ite (measurableSet_lt ((beps ..).1.const_mul _) (bXW ..).1) (by simp) (by simp))
    (fun _ _ => if_congr (by simp [XW, DC]) rfl rfl) (by intro; split_ifs <;> simp) L0 using 3 <;> grind
lemma X_band (e) {L} (L0 : 0 < L) : ∫ l, max (XX m e l - L) 0 ∂ρ m ≤ Λm * (ep2 m / (4 * L) + mE m 3) := by
  have := ep2_pos m
  --> this : 0 < ep2 m
  refine ((bmono _ fun l => ?_).trans (XW_band m e (L := L / (1e11 * ep2 m)) (by positivity))).trans_eq (by field)
  --> l : Lab  ⊢ max (XX m e l - L) 0 ≤ max (XW m e l - L / (1e11 * ep2 m) * eps m (rb (cn(m) l) e)) 0
  grw [XX_le, (rg m l e).eps_mem.2, div_mul_cancel₀ _ (by positivity)]
lemma X_one (e) {L} (L0 : 0 < L) : ∫ l, XX m e l ∂ρ m ≤ Λm * (L + (ep2 m / (4 * L) + mE m 3)) := by
  have := (bmono _ fun _ => le_max_left ..).trans (X_band m e L0); blin at this; /-> this : ∫ (x : Lab), XX m e x ∂ρ m - L ≤ Λm * (ep2 m / (4 * L) + mE m 3) -/ nlinarith [one_le_Λm]
lemma X_sq (e) : ∫ l, XX m e l ^ 2 ∂ρ m ≤ Λm * (1.2 * mE m 3 + 1.8 * ep2 m) := by
  have := ep2_pos m
  --> this : 0 < ep2 m
  have k := (bmono _ (f := fun l => 5 / 6 * XX m e l ^ 2) fun l => by
    --> l : Lab
    --> ⊢ 5 / 6 * XX m e l ^ 2 ≤ XW m e l * XX m e l - 1 / (6e11 * ep2 m) * (eps m (rb (cn(m) l) e) * XX m e l ^ 2)
    have := (XX_mem m e l).1; grw [← XX_le, (rg m l e).eps_mem.2]; apply le_of_eq; field).trans (X_le' m e (bXX m e).1 (XX_up m e) (XX_mem m e) (L := 1 / (6e11 * ep2 m)) (by positivity))
  --> k : ∫ (x : Lab), 5 / 6 * XX m e x ^ 2 ∂ρ m ≤ Λm * (1e-11 / (4 * (1 / (6e11 * ep2 m))) + mE m 3 * 1)
  blin at k; field_simp at k; /-> k : (5 * ∫ (a : Lab), XX m e a ^ 2 ∂ρ m) * 4 ≤ 6 * Λm * (1e-11 * 6e11 * ep2 m + 4 * mE m 3) -/ linarith

end XY
end
end

section -- X.Four

open MeasureTheory Filter Topology Finset Real
open Problem (Site)
noncomputable section
namespace XY

section
variable {ι κ : Type} {f g u v : ι → ℝ}
lemma Fs.hd (h : Fs f) (u) : HasSum (fun x => f x * u x) (dot f u) := h.mul.sum.hasSum
lemma fdot_add (h : Fs f) : dot f (fun i => u i + v i) = dot f u + dot f v := (h.hd _).eq ((h.hd u).add (h.hd v))
lemma fdot_sub (h : Fs f) : dot f (fun i => u i - v i) = dot f u - dot f v := (h.hd _).eq ((h.hd u).sub (h.hd v))
lemma fadd_dot (h : Fs f) (k : Fs g) : dot (fun i => f i + g i) u = dot f u + dot g u := ((h.add k).hd _).eq ((h.hd u).add (k.hd u))
lemma fsub_dot (h : Fs f) (k : Fs g) : dot (fun i => f i - g i) u = dot f u - dot g u := ((h.sub k).hd _).eq ((h.hd u).sub (k.hd u))
lemma fsum_dot (s : Finset κ) {f : κ → ι → ℝ} (h : ∀ k, Fs (f k)) : dot (∑ k ∈ s, f k ·) u = ∑ k ∈ s, dot (f k) u :=
  ((Fs.fsum s h).hd _).eq (hasSum_sum fun k _ => (h k).hd u) fun _ => sum_mul ..
lemma dot_swap {g : κ → ℝ} (h : Fs f) (k : Fs g) (A : ι → κ → ℝ) : dot f (fun x => dot g (A x)) = dot g fun y => dot f (A · y) := by
  obtain ⟨_, h⟩ := h; obtain ⟨_, k⟩ := k; simp only [dot_fin h, dot_fin k, mul_sum, mul_left_comm]; /-> w✝¹ : Finset ι;  h : ∀ i ∉ w✝¹, f i = 0;  w✝ : Finset κ;  k : ∀ i ∉ w✝, g i = 0  ⊢ ∑ x ∈ w✝¹, ∑ i ∈ w✝, f x * (g i * A x i) = ∑ x ∈ w✝, ∑ x_1 ∈ w✝¹, f x_1 * (g x * A x_1 x) -/ exact sum_comm
lemma Fs.lim (h : Fs f) {v : ℕ → ι → ℝ} (k : ∀ i, Tendsto (v · i) atTop (𝓝 (u i))) : Tendsto (fun n => dot f (v n)) atTop (𝓝 (dot f u)) :=
  ((cont_dot h continuous_id).tendsto _).comp (tendsto_pi_nhds.2 k)
end
macro "flin" loc:(Lean.Parser.Tactic.location)? : tactic => `(tactic| simp (disch := (intros; first | assumption | fun_prop)) only
  [fdot_add, fdot_sub, dot_mul, dot_neg, fadd_dot, fsub_dot, mul_dot, neg_dot, fsum_dot] $[$loc]?)

abbrev Mom := Fin 3 → 𝕋
def ph (k : Mom) (x : Site) : 𝕋 := ∑ i, x i • k i
@[fun_prop] lemma cph (x) : Continuous (ph · x) := by unfold ph; /-> ⊢ Continuous fun x_1 => ∑ i, x i • x_1 i -/ fun_prop
@[simp] lemma ph_add (k x y) : ph k (x + y) = ph k x + ph k y ∧ ph k (x - y) = ph k x - ph k y := by simp [ph, add_smul, sub_smul, sum_add_distrib]
@[simp] lemma ph_ee (k i) : ph k (ee i) = k i := by simp [ph]
@[simp] lemma ph_0 (k) : ph k 0 = 0 := by simp [ph]
@[simp] lemma ph_neg (k x) : ph k (-x) = -ph k x := by simp [ph]
def lam (k : Mom) : ℝ := ∑ i, (2 - 2 * (k i).cos)
@[fun_prop] lemma clam : Continuous lam := by unfold lam; /-> ⊢ Continuous fun k => ∑ i, (2 - 2 * Angle.cos (k i)) -/ fun_prop
lemma lam_mem (k) : 0 ≤ lam k ∧ lam k ≤ 12 := by
  have (i : _) := abs_le.1 (acos_le (k i)); rw [lam, Fin.sum_univ_three]; /-> this : ∀ (i : Fin 3), -1 ≤ Angle.cos (k i) ∧ Angle.cos (k i) ≤ 1  ⊢ 0 ≤ 2 - 2 * Angle.cos (k 0) + (2 - 2 * Angle.cos (k 1)) + (2 - 2 * Angle.cos (k 2)) ∧ 2 - 2 * Angle.cos (k 0) + (2 - 2 * Angle.cos (k 1)) + (2 - 2 * Angle.cos (k 2)) ≤ 12 -/ constructor <;> linarith [this 0, this 1, this 2]
lemma int_ph (x) : ∫ k, (ph k x).cos ∂ν = δ 0 x := by
  rw [δ]; split_ifs with h; /-> h : x = 0  ⊢ ∫ (k : Mom), Angle.cos (ph k x) ∂ν = 1 -/ simp [h]
  --> h : ¬x = 0  ⊢ ∫ (k : Mom), Angle.cos (ph k x) ∂ν = 0
  obtain ⟨i, h⟩ := Function.ne_iff.1 h
  --> i : Fin 3;  h : x i ≠ 0 i
  have := integral_add_right_eq_self (μ := ν) (fun k => (ph k x).cos) (Pi.single i (π / x i : ℝ))
  --> this : ∫ (x_1 : Mom), Angle.cos (ph (x_1 + Pi.single i ↑(π / ↑(x i))) x) ∂ν = ∫ (x_1 : Mom), Angle.cos (ph x_1 x) ∂ν
  simpa [ph, sum_add_distrib, Pi.single_apply, ← Angle.coe_zsmul, -Angle.intCast_mul_eq_zsmul, mul_div_cancel₀ π (Int.cast_ne_zero.2 h), integral_neg, neg_eq_self] using this
lemma Fs.shs {f : Site → ℝ} (h : Fs f) (y) : Fs fun x => f (x - y) :=
  h.1.elim fun B h => ⟨B.image (· + y), by simp +contextual [h, sub_eq_add_neg]⟩
@[fun_prop] lemma Fs.neg {ι} {f : ι → ℝ} (h : Fs f) : Fs fun x => -f x := ⟨by simpa using h.1⟩

/-- `F` is the Fourier transform of `f`. -/
structure Hat (f : Site → ℝ) (F : Mom → ℝ) : Prop where
  fs : Fs f
  s : ∀ k φ, HasSum (fun x => f x * (ph k x + φ).cos) (F k * φ.cos)
def Cyc (F : Mom → ℝ) : Prop := ∀ j (k : Mom), F (fun i => k (i + j)) = F k
@[simp] lemma lam_cyc (j) (k : Mom) : lam (fun i => k (i + j)) = lam k := Fintype.sum_equiv (.addRight j) _ _ fun _ => rfl
def PSD {ι : Type} (A : ι → ι → ℝ) : Prop := ∀ (Λ : Finset ι) (a : ι → ℝ), 0 ≤ ∑ y ∈ Λ, ∑ z ∈ Λ, a y * a z * A y z
def Nv (n : Site → ℝ) : Bond → ℝ := gr fun x => n (x - ee 0) - n x
@[fun_prop] lemma Fs.nv {f} (h : Fs f) : Fs (Nv f) := ((h.shs _).sub h).gr
lemma Cyc.int {F} (h : Cyc F) (c : Continuous F) (i) : ∫ k, F k * (2 - 2 * (k i).cos) ∂ν = (∫ k, F k * lam k ∂ν) / 3 := by
  have (j : _) := (hom_mp ν ν (fun (k : Mom) i => k (i + j)) (fun _ _ => rfl) fun k => ⟨fun i => k (i - j), by simp⟩).ic fun k => F k * (2 - 2 * (k 0).cos)
  --> this : ∀ (j : Fin 3), ∫ (x : Mom), (F fun i => x (i + j)) * (2 - 2 * Angle.cos (x (0 + j))) ∂ν = ∫ (y : Fin 3 → 𝕋), F y * (2 - 2 * Angle.cos (y 0)) ∂ν
  simp only [h _ _, zero_add] at this; simp only [lam, mul_sum]; rw [isum (by fun_prop), sum_congr rfl fun i _ => this i, this]; /-> this : ∀ (j : Fin 3), ∫ (x : Mom), F x * (2 - 2 * Angle.cos (x j)) ∂ν = …  ⊢ ∫ (y : Fin 3 → 𝕋), F y * (2 - 2 * Angle.cos (y 0)) ∂ν = (∑ i, ∫ (y : Fin 3 → 𝕋), F y * (2 - 2 * Angle.cos (y 0)) ∂ν) / 3 -/ simp

namespace Hat
variable {f g : Site → ℝ} {F G : Mom → ℝ} (h : Hat f F) (k : Hat g G)
lemma one : Hat (δ 0) fun _ => 1 := ⟨.δ 0, fun k φ => by simpa using (Fs.δ 0).hdot fun x => (ph k x + φ).cos⟩
include h
lemma cg (a : ∀ x, g x = f x := by intro; first | rfl | ring) (b : ∀ k, G k = F k := by intro; ring) : Hat g G := by rwa [funext a, funext b]
lemma mul (a : ℝ) : Hat (fun x => a * f x) fun k => a * F k := ⟨h.1.mul', fun k φ => by simpa only [mul_assoc] using (h.2 k φ).mul_left a⟩
lemma add (k : Hat g G) : Hat (fun x => f x + g x) fun k => F k + G k := ⟨h.1.add k.1, fun p φ => by simpa only [add_mul] using (h.2 p φ).add (k.2 p φ)⟩
lemma sub (k : Hat g G) : Hat (fun x => f x - g x) fun k => F k - G k := by simpa using! h.add (k.mul (-1))
omit h in
lemma sum {ι : Type} (s : Finset ι) {f : ι → Site → ℝ} {F : ι → Mom → ℝ} (h : ∀ i, Hat (f i) (F i)) : Hat (∑ i ∈ s, f i ·) (∑ i ∈ s, F i ·) :=
  ⟨.fsum s (h · |>.1), fun k φ => by simpa only [sum_mul] using hasSum_sum fun i _ => (h i).2 k φ⟩
lemma sh (k φ y) : HasSum (fun x => f (x - y) * (ph k x + φ).cos) (F k * (ph k y + φ).cos) :=
  (Equiv.addRight y).hasSum_iff.1 ((h.2 k _).congr_fun (by simp [add_assoc]))
protected lemma lap : Hat (lap f) fun k => -lam k * F k := ⟨h.1.lap, fun k φ => by
  --> ⊢ HasSum (fun x => lap f x * Angle.cos (ph k x + φ)) (-lam k * F k * Angle.cos φ)
  convert h.1.lap.hd _; refine (hasSum_sum (s := univ) fun i _ => ((h.sh k φ (-ee i)).add (h.sh k φ (ee i))).sub ((h.2 k φ).mul_left 2)).eq
    (h.1.lap.hd _) (fun _ => ?_) |> Eq.trans ?_ <;> simp [lap, lam, Fin.sum_univ_three, Angle.cos_add] <;> ring⟩
lemma eq (k y) : dot (fun x => f (x - y)) (fun x => (ph k x).cos) = F k * (ph k y).cos := by simpa using! (h.sh k 0 y).tsum_eq
lemma cont : Continuous F := by
  have := h.1; refine .congr ?_ fun k => by simpa using h.eq k 0
  --> this : Fs f  ⊢ Continuous fun k => dot (fun x => f x) fun x => Angle.cos (ph k x)
  fun_prop
lemma inv (y) : f y = ∫ k, F k * (ph k y).cos ∂ν := by
  simpa [-sub_neg_eq_add, h.eq, int_ph] using (idot (m := ν) (h.1.shs (-y)) (fun k x => (ph k x).cos) 1).symm
lemma ev (y z) : f (y - z) = f (z - y) := by simp [h.inv, acos_comm]
lemma uniq (k : Hat g G) (e : ∀ k, F k = G k) : f = g := by ext; /-> x✝ : Site  ⊢ f x✝ = g x✝ -/ simp [h.inv, k.inv, e]
lemma par (k : Hat g G) (y) : dot (fun x => f (x - y)) g = ∫ k, F k * (ph k y).cos * G k ∂ν := by
  simpa [h.eq, ← k.inv] using (idot (m := ν) (h.1.shs y) (fun k x => (ph k x).cos) G (hZ := k.cont)).symm
lemma schur (p : ∀ k, 0 ≤ F k) {A} (k : PSD A) (Λ : Finset Site) : 0 ≤ ∑ y ∈ Λ, ∑ z ∈ Λ, f (z - y) * A y z := by
  have := h.cont; simp only [h.inv]; icol
  --> this : Continuous F
  --> ⊢ 0 ≤ ∫ (a : Mom), ∑ i ∈ Λ, ∑ i_1 ∈ Λ, F a * Angle.cos (ph a (i_1 - i)) * A i i_1 ∂ν
  refine integral_nonneg fun q => (mul_nonneg (p q) (add_nonneg (k Λ fun x => (ph q x).cos) (k Λ fun x => (ph q x).sin))).trans_eq ?_
  --> q : Mom
  --> ⊢ F q * (∑ y ∈ Λ, ∑ z ∈ Λ, Angle.cos (ph q y) * Angle.cos (ph q z) * A y z + ∑ y ∈ Λ, ∑ z ∈ Λ, Angle.sin (ph q y) * Angle.sin (ph q z) * A y z) = ∑ i ∈ Λ, ∑ i_1 ∈ Λ, F q * Angle.cos (ph q (i_1 - i)) * A i i_1
  simp only [← sum_add_distrib, mul_sum, ph_add, acos_sub]; congr! 2; /-> x✝¹ : Site;  a✝¹ : x✝¹ ∈ Λ;  x✝ : Site;  a✝ : x✝ ∈ Λ  ⊢ F q * (Angle.cos (ph q x✝¹) * Angle.cos (ph q x✝) * A x✝¹ x✝ + Angle.sin (ph q x✝¹) * Angle.sin (ph q x✝) * A x✝¹ x✝) = F q * (Angle.cos (ph q x✝) * Angle.cos (ph q x✝¹) + Angle.sin (ph q x✝) * Angle.sin (ph q x✝¹)) * A x✝¹ x✝ -/ ring
theorem bochner (p : ∀ k, 0 ≤ F k) {C : Site → ℝ} (k : PSD fun y z => C (z - y)) : 0 ≤ dot f C := by
  obtain ⟨B, hB⟩ := h.1
  --> B : Finset Site;  hB : ∀ i ∉ B, f i = 0
  refine neg_nonpos.1 <| folner (fun Λ y => -∑ z ∈ Λ, f (z - y) * C (z - y)) (D := 0) (C := ∑' z, |f z * C z|) (fun Λ y => neg_le_neg ?_)
    (by simp [Aut.tr, Aut.s, prm, sub_eq_add_neg, Pi.add_def]) (eventually_atTop.2 ⟨B, fun Λ k => ?_⟩) fun n => by simpa using h.schur p k _
  --> Λ : Finset Site;  y : Site  ⊢ ∑ z ∈ Λ, f (z - y) * C (z - y) ≤ ∑' (z : Site), |f z * C z|
  · exact (sum_le_sum fun _ _ => le_abs_self _).trans (sum_le_hasSum _ (fun _ _ => abs_nonneg _) (((Equiv.subRight y).hasSum_iff (f := fun z => |f z * C z|)).2 h.1.mul.sum.abs.hasSum))
  --> Λ : Finset Site;  k : B ⊆ Λ  ⊢ -dot f C ≤ -∑ z ∈ Λ, f (z - 0) * C (z - 0)
  · simp [dot_fin fun z hz => hB z (mt (@k z) hz)]
lemma cyc (c : Cyc F) (j) (x : Site) : f (fun i => x (i - j)) = f x := by
  have := h.cont
  --> this : Continuous F
  rw [h.inv, h.inv x]; symm; rw [← (hom_mp ν ν (fun (k : Mom) i => k (i + j)) (fun _ _ => rfl) fun k => ⟨fun i => k (i - j), by simp⟩).ic _]
  --> ⊢ ∫ (x_1 : Mom), (F fun i => x_1 (i + j)) * Angle.cos (ph (fun i => x_1 (i + j)) x) ∂ν = ∫ (k : Mom), F k * Angle.cos (ph k fun i => x (i - j)) ∂ν
  simp only [c _ _]; congr! 4; /-> x✝ : Mom  ⊢ ph (fun i => x✝ (i + j)) x = ph x✝ fun i => x (i - j) -/ exact Fintype.sum_equiv (.addRight j) _ _ (by simp)
lemma nv0 (c : Cyc F) : Nv f 0 = (∫ k, F k * lam k ∂ν) / 3 := by
  have := h.cont; rw [← c.int this 0]; simp only [Nv, gr, h.inv]; icol; /-> this : Continuous F  ⊢ ∫ (a : Mom), F a * Angle.cos (ph a (hd 0 - ee 0)) - F a * Angle.cos (ph a (hd 0)) - (F a * Angle.cos (ph a (0.1 - ee 0)) - F a * Angle.cos (ph a 0.1)) ∂ν = ∫ (k : Mom), F k * (2 - 2 * Angle.cos (k 0)) ∂ν -/ exact icongr fun k => by simp [hd]; /-> k : Mom  ⊢ F k - F k * Angle.cos (k 0) - (F k * Angle.cos (k 0) - F k) = F k * (2 - 2 * Angle.cos (k 0)) -/ ring
lemma nv_le (c : Cyc F) (p : ∀ k, 0 ≤ F k) (e) : |Nv f e| ≤ Nv f 0 := by
  have := h.cont; rw [h.nv0 c, ← add_halves (_ / 3)]; nth_rw 1 [← c.int this 0, ← c.int this e.2]
  --> this : Continuous F
  --> ⊢ |Nv f e| ≤ (∫ (k : Mom), F k * (2 - 2 * Angle.cos (k 0)) ∂ν) / 2 + (∫ (k : Mom), F k * (2 - 2 * Angle.cos (k e.2)) ∂ν) / 2
  simp only [Nv, gr, h.inv]; icol; refine iabs_le fun k => ?_
  --> k : Mom
  --> ⊢ |F k * Angle.cos (ph k (hd e - ee 0)) - F k * Angle.cos (ph k (hd e)) - (F k * Angle.cos (ph k (e.1 - ee 0)) - F k * Angle.cos (ph k e.1))| ≤ F k * (2 - 2 * Angle.cos (k 0)) / 2 + F k * (2 - 2 * Angle.cos (k e.2)) / 2
  have (s : ℝ) (h : s ^ 2 = 1) (a b c d : 𝕋) : 0 ≤ 2 - (a - b).cos - (c - d).cos + s * ((a - c).cos - (a - d).cos - (b - c).cos + (b - d).cos) := by
    refine (by positivity : 0 ≤ ((a.cos - b.cos + s * (c.cos - d.cos)) ^ 2 + (a.sin - b.sin + s * (c.sin - d.sin)) ^ 2) / 2).trans_eq ?_
    --> ⊢ ((Angle.cos a - Angle.cos b + s * (Angle.cos c - Angle.cos d)) ^ 2 + (Angle.sin a - Angle.sin b + s * (Angle.sin c - Angle.sin d)) ^ 2) / 2 = …
    have (a : 𝕋) := eq_sub_of_add_eq a.cos_sq_add_sin_sq
    --> this : ∀ (a : 𝕋), Angle.cos a ^ 2 = 1 - Angle.sin a ^ 2
    simp only [acos_sub]; ring_nf; simp only [h, this]; ring
  have (s h : _) := mul_nonneg (p k) (this s h (ph k e.1 + k e.2) (ph k e.1) (k 0) 0)
  --> this : ∀ (s : ℝ), s ^ 2 = 1 → 0 ≤ F k * (2 - Angle.cos (ph k e.1 + k e.2 - ph k e.1) - Angle.cos (k 0 - 0) + s * (Angle.cos (ph k e.1 + k e.2 - k 0) - Angle.cos (ph k e.1 + k e.2 - 0) - Angle.cos (ph k e.1 - k 0) + Angle.cos (ph k e.1 - 0)))
  simp [hd] at this ⊢; exact abs_le.2 ⟨by linarith, by linarith⟩
lemma nv_norm (c : Cyc F) : dot (Nv f) (Nv f) = (∫ k, (lam k * F k) ^ 2 ∂ν) / 3 := by
  have := h.cont; have := h.1; have := h.1.shs (ee 0); have := h.1.lap.shs (ee 0)
  --> this✝² : Continuous F;  this✝¹ : Fs f;  this✝ : Fs fun x => f (x - ee 0)
  --> this : Fs fun x => lap f (x - ee 0)
  have a := h.par h.lap 0; have b := dot_shs (f := f) (g := lap f) (-ee 0); simp only [← sub_eq_add_neg, sub_zero] at a b
  --> a : dot (fun x => f x) (lap f) = ∫ (k : Mom), F k * Angle.cos (ph k 0) * (-lam k * F k) ∂ν
  --> b : (dot (fun z => f (z - ee 0)) fun z => lap f (z - ee 0)) = dot f (lap f)
  have e (x) : lap (fun x => f (x - ee 0) - f x) x = lap f (x - ee 0) - lap f x := by simp only [lap, Fin.sum_univ_three]; ring_nf
  nth_rw 1 [Nv, gr_dot (.sub ‹_› ‹_›), Nv, dv_gr]; simp only [e, sq, mul_comm (lam _), ← mul_assoc]; flin
  --> ⊢ -((dot (fun i => f (i - ee 0)) fun i => lap f (i - ee 0)) - dot (fun i => f (i - ee 0)) (lap f) - ((dot f fun i => lap f (i - ee 0)) - dot f (lap f))) = (∫ (k : Mom), F k * lam k * F k * lam k ∂ν) / 3
  rw [b, a, h.par h.lap, dot_comm, h.lap.par h, ← Cyc.int (by simp [Cyc, c _ _]) (by fun_prop) 0]; icol; /-> ⊢ ∫ (a : Mom), -(F a * Angle.cos (ph a 0) * (-lam a * F a) - F a * Angle.cos (ph a (ee 0)) * (-lam a * F a) - (-lam a * F a * Angle.cos (ph a (ee 0)) * F a - F a * Angle.cos (ph a 0) * (-lam a * F a))) ∂ν = ∫ (k : Mom), F k * lam k * F k * (2 - 2 * Angle.cos (k 0)) ∂ν -/ exact icongr fun k => by simp; /-> k : Mom  ⊢ -(lam k * F k * Angle.cos (k 0) * F k) + F k * (lam k * F k) - (-(F k * (lam k * F k)) + F k * Angle.cos (k 0) * (lam k * F k)) = … -/ ring
lemma gr_norm : dot (gr f) (gr f) = ∫ k, lam k * F k ^ 2 ∂ν := by
  have a := h.par h.lap 0; simp only [sub_zero] at a
  --> a : dot (fun x => f x) (lap f) = ∫ (k : Mom), F k * Angle.cos (ph k 0) * (-lam k * F k) ∂ν
  rw [gr_dot h.1, dv_gr, dot_neg, a, ← integral_neg]; /-> ⊢ ∫ (a : Mom), -(F a * Angle.cos (ph a 0) * (-lam a * F a)) ∂ν = ∫ (k : Mom), lam k * F k ^ 2 ∂ν -/ exact icongr fun k => by simp; /-> k : Mom  ⊢ F k * (lam k * F k) = lam k * F k ^ 2 -/ ring
lemma ker {N X} (N0 : 19 ≤ N) (c : Cyc F) (n : Nv f 0 ≤ 0.085) (p : ∀ k, 0 ≤ F k) (q : ∀ k, lam k * F k ≤ N) (x : ∫ k, (lam k * F k) ^ 2 ∂ν ≤ X) : Ker (lap (lap f)) N √(12 * X) := by
  have a (g : Site → ℝ) : PSD fun y z => g y * g z := fun Λ a => by simp only [mul_mul_mul_comm, ← sum_mul_sum, mul_self_nonneg]
  have e {Λ : Finset Site} {g : Site → ℝ} (z : ∀ z ∉ Λ, g z = 0) (f y) : ∑ z ∈ Λ, lap f (z - y) * g z = -dot (gr g) (gr fun x => f (x - y)) := by
    rw [gr_dot ⟨_, z⟩, dot_fin z]; /-> ⊢ ∑ z ∈ Λ, lap f (z - y) * g z = -∑ i ∈ Λ, g i * dv (gr fun x => f (x - y)) i -/ simp [dv_gr, lap_sh, mul_comm]
  have d (y : Site) : (fun x => δ 0 (x - y)) = δ y := by ext; /-> ⊢ δ 0 (x✝ - y) = δ y x✝ -/ simp [δ, sub_eq_zero]
  refine ⟨h.1.lap.lap, h.lap.lap.ev, by linarith, by positivity, fun Λ g z => ?_, fun Λ g z b t => ?_⟩ <;> replace e := e z; swap
  --> Λ : Finset Site;  g : Site → ℝ;  z : ∀ z ∉ Λ, g z = 0;  b : Bond;  t : ℝ
  --> e : ∀ (f : Site → ℝ) (y : Site), ∑ z ∈ Λ, lap f (z - y) * g z = -dot (gr g) (gr fun x => f (x - y))
  --> ⊢ qf (lap (lap f)) Λ g ≤ (N + 2) * (dot (gr g) (gr g) - t * gr g b + 94e-3 * t ^ 2)
  · let C (k) := ∑ y ∈ Λ, g y * (ph k y).cos; let S (k) := ∑ y ∈ Λ, g y * (ph k y).sin
    have P {u U} (h : Hat u U) : qf u Λ g = ∫ k, U k * (C k * C k + S k * S k) ∂ν := by
      have := h.cont; simp only [qf, h.inv]; icol; refine icongr fun k => ?_
      --> this : Continuous U;  k : Mom
      --> ⊢ ∑ i ∈ Λ, ∑ i_1 ∈ Λ, U k * Angle.cos (ph k (i_1 - i)) * (g i * g i_1) = U k * (C k * C k + S k * S k)
      simp only [C, S, sum_mul_sum]; simp only [← sum_add_distrib, mul_sum, ph_add, acos_sub]; congr! 2; /-> x✝¹ : Site;  a✝¹ : x✝¹ ∈ Λ;  x✝ : Site;  a✝ : x✝ ∈ Λ  ⊢ U k * (Angle.cos (ph k x✝) * Angle.cos (ph k x✝¹) + Angle.sin (ph k x✝) * Angle.sin (ph k x✝¹)) * (g x✝¹ * g x✝) = U k * (g x✝¹ * Angle.cos (ph k x✝¹) * (g x✝ * Angle.cos (ph k x✝)) + g x✝¹ * Angle.sin (ph k x✝¹) * (g x✝ * Angle.sin (ph k x✝))) -/ ring
    have I (x) : g x = ∫ k, C k * (ph k x).cos + S k * (ph k x).sin ∂ν := by
      rw [← dot_δ (u := g) x, dot_fin z, ← d]; simp only [one.inv]; icol; refine icongr fun k => ?_
      --> k : Mom
      --> ⊢ ∑ i ∈ Λ, g i * (1 * Angle.cos (ph k (i - x))) = C k * Angle.cos (ph k x) + S k * Angle.sin (ph k x)
      simp only [C, S, ← sum_add_distrib, sum_mul, ph_add, acos_sub]; congr! 1; /-> a✝ : x✝ ∈ Λ  ⊢ g x✝ * (1 * (Angle.cos (ph k x✝) * Angle.cos (ph k x) + Angle.sin (ph k x✝) * Angle.sin (ph k x))) = g x✝ * Angle.cos (ph k x✝) * Angle.cos (ph k x) + g x✝ * Angle.sin (ph k x✝) * Angle.sin (ph k x) -/ ring
    rw [show dot _ _ = -qf (lap (δ 0)) Λ g by
      simp only [qf, mul_left_comm (lap (δ 0) _), ← mul_sum, e, d, dot_comm (gr g), dot_dv]; rw [gr_dot ⟨_, z⟩, dot_fin z]; /-> ⊢ ∑ i ∈ Λ, g i * dv (gr g) i = -∑ x ∈ Λ, g x * -dv (gr g) x -/ simp]
    --> ⊢ qf (lap (lap f)) Λ g ≤ (N + 2) * (-qf (lap (δ 0)) Λ g - t * gr g b + 94e-3 * t ^ 2)
    refine (ge_of_tendsto ((Continuous.tendsto (f := fun ε => (N + 2) * (-qf (lap (δ 0)) Λ g - t * gr g b + 0.094 * t ^ 2) + ε * ((N + 2) * qf (δ 0) Λ g)) (by fun_prop) 0).mono_left
      (nhdsWithin_le_nhds (s := Set.Ioi 0))) (eventually_mem_nhdsWithin.mono fun ε (ε0 : 0 < ε) => ?_)).trans (by simp)
    --> ε : ℝ;  ε0 : 0 < ε  ⊢ qf (lap (lap f)) Λ g ≤ … + ε * ((N + 2) * qf (δ 0) Λ g)
    have := h.cont; let v (k) := (1 + lam k * F k / 2) / (lam k + ε)
    --> this : Continuous F
    have cv : Continuous v := .div (by fun_prop) (by fun_prop) fun k => by linarith [lam_mem k]
    have i : ∫ k, v k * lam k ∂ν ≤ ∫ k, 1 + F k * lam k / 2 ∂ν := imono _ fun k => by
      --> k : Mom  ⊢ v k * lam k ≤ 1 + F k * lam k / 2
      have := (lam_mem k).1; have := p k; nth_grw 1 [le_add_of_nonneg_right (a := lam k) ε0.le]; apply le_of_eq; simp only [v]; /-> this✝ : 0 ≤ lam k;  this : 0 ≤ F k  ⊢ (1 + lam k * F k / 2) / (lam k + ε) * (lam k + ε) = 1 + F k * lam k / 2 -/ field
    have j := Cyc.int (F := v) (by simp [Cyc, v, c _ _]) cv b.2
    --> j : ∫ (k : Mom), v k * (2 - 2 * Angle.cos (k b.2)) ∂ν = (∫ (k : Mom), v k * lam k ∂ν) / 3
    suffices (N + 2) * t * gr g b + qf (lap (lap f)) Λ g ≤ (N + 2) * (ε * qf (δ 0) Λ g - qf (lap (δ 0)) Λ g + t ^ 2 / 4 * ∫ k, v k * (2 - 2 * (k b.2).cos) ∂ν) by
      --> this : (N + 2) * t * gr g b + qf (lap (lap f)) Λ g ≤ (N + 2) * (ε * qf (δ 0) Λ g - qf (lap (δ 0)) Λ g + t ^ 2 / 4 * ∫ (k : Mom), v k * (2 - 2 * Angle.cos (k b.2)) ∂ν)
      grw [j, i] at this; ilin at this; rw [h.nv0 c] at n
      --> n : (∫ (k : Mom), F k * lam k ∂ν) / 3 ≤ 85e-3
      --> this : … ≤ (N + 2) * (… + t ^ 2 / 4 * ((1 + (∫ (a : Mom), F a * lam a ∂ν) / 2) / 3))
      linear_combination this + (N + 2) * (t ^ 2 / 8 * n + sq_nonneg t / 24000)
    rw [P one, P one.lap, P h.lap.lap, gr, I, I b.1]; icol; refine imono _ fun k => ?_
    --> k : Mom
    --> ⊢ (N + 2) * t * (C k * Angle.cos (ph k (hd b)) + S k * Angle.sin (ph k (hd b)) - (C k * Angle.cos (ph k b.1) + S k * Angle.sin (ph k b.1))) + -lam k * (-lam k * F k) * (C k * C k + S k * S k) ≤ (N + 2) * (ε * (1 * (C k * C k + S k * S k)) - -lam k * 1 * (C k * C k + S k * S k) + t ^ 2 / 4 * (v k * (2 - 2 * Angle.cos (k b.2))))
    have := (lam_mem k).1; have := p k; have : 0 < v k := by positivity
    have u (x y : ℝ) : t * x * y ≤ x ^ 2 / v k + t ^ 2 / 4 * v k * y ^ 2 := by field_simp; /-> ⊢ t * x * y * v k * 4 ≤ x ^ 2 * 4 + t ^ 2 * y ^ 2 * v k ^ 2 -/ linarith only [sq_nonneg (2 * x - t * v k * y)]
    have w : (N + 2) / v k ≤ (lam k + ε) * (N + 2 - lam k * F k) := by simp only [v]; field_simp; /-> ⊢ 2 * (N + 2) ≤ (2 + lam k * F k) * (N + 2 - lam k * F k) -/ linear_combination lam k * F k * q k
    have r := acos_sub (ph k (hd b)) (ph k b.1); rw [show ph k _ - _ = k b.2 by simp [hd]] at r
    --> r : Angle.cos (k b.2) = Angle.cos (ph k (hd b)) * Angle.cos (ph k b.1) + Angle.sin (ph k (hd b)) * Angle.sin (ph k b.1)
    linear_combination (N + 2) * (u (C k) ((ph k (hd b)).cos - (ph k b.1).cos) + u (S k) ((ph k (hd b)).sin - (ph k b.1).sin) +
      t ^ 2 / 4 * v k * (2 * r + (ph k (hd b)).cos_sq_add_sin_sq + (ph k b.1).cos_sq_add_sin_sq)) + (C k ^ 2 + S k ^ 2) * (w + ε * lam k * p k)
  --> Λ : Finset Site;  g : Site → ℝ;  z : ∀ z ∉ Λ, g z = 0
  --> e : ∀ (f : Site → ℝ) (y : Site), ∑ z ∈ Λ, lap f (z - y) * g z = -dot (gr g) (gr fun x => f (x - y))
  --> ⊢ 0 ≤ qf (lap (lap f)) Λ g ∧ qf (lap (lap f)) Λ g ≤ N * dot (gr g) (gr g) ∧ ∀ (y : Site), (∑ z ∈ Λ, lap (lap f) (z - y) * g z) ^ 2 ≤ √(12 * X) ^ 2 * dot (gr g) (gr g)
  refine ⟨h.lap.lap.schur (fun k => by linarith [mul_nonneg (p k) (sq_nonneg (lam k))]) (a g) Λ, ?_, fun y => ?_⟩
  --> ⊢ qf (lap (lap f)) Λ g ≤ N * dot (gr g) (gr g)
  · have := ((one.lap.mul (-N)).sub h.lap.lap).schur (fun k => by nlinarith [q k, lam_mem k]) (a g) Λ
    --> this : 0 ≤ ∑ y ∈ Λ, ∑ z ∈ Λ, (-N * lap (δ 0) (z - y) - lap (lap f) (z - y)) * (g y * g z)
    simp only [sub_mul, sum_sub_distrib, mul_assoc, mul_left_comm (lap (δ 0) _), ← mul_sum, e, d, dot_comm (gr g), dot_dv] at this
    --> this : 0 ≤ -N * ∑ i ∈ Λ, g i * -dv (gr g) i - ∑ x ∈ Λ, ∑ x_1 ∈ Λ, lap (lap f) (x_1 - x) * (g x * g x_1)
    rw [gr_dot ⟨_, z⟩, dot_fin z]; /-> ⊢ qf (lap (lap f)) Λ g ≤ N * ∑ i ∈ Λ, g i * dv (gr g) i -/ simpa [qf] using this
  --> y : Site
  · have := h.cont; have := dot_self (gr g)
    --> this✝ : Continuous F;  this : 0 ≤ dot (gr g) (gr g)
    grw [e, neg_sq, dcs _ _ (Fs.gr ⟨_, z⟩).l2 (h.1.lap.shs y).gr.l2, sq_sqrt', ← le_max_left, ← x, mul_comm, ← integral_const_mul]; gcongr
    --> ⊢ dot (gr fun x => lap f (x - y)) (gr fun x => lap f (x - y)) ≤ ∫ (a : Mom), 12 * (lam a * F a) ^ 2 ∂ν
    rw [← dot_sh y, show XY.sh y _ = gr (lap f) by ext; simp [XY.sh, gr, hd, add_right_comm _ y], h.lap.gr_norm]
    --> ⊢ ∫ (k : Mom), lam k * (-lam k * F k) ^ 2 ∂ν ≤ ∫ (a : Mom), 12 * (lam a * F a) ^ 2 ∂ν
    exact imono _ fun k => by simpa using mul_le_mul_of_nonneg_right (lam_mem k).2 (sq_nonneg _)

variable {K : Bond → Bond → ℝ} (i : ∀ a b e, K ((rot a).t b) ((rot a).t e) = K b e) (c : Cyc F)
include i c
lemma transport : dot f (fun z => dv (fun b => dv (K b) z) 0) = 3 * dot (Nv f) (K 0) := by
  have (b : _) : HasSum (fun z => f z * dv (K b) z) (dot (fun x => f ((rot b).s x)) (dv (K 0))) := by
    have : Fs fun x => f ((rot b).s x) := h.1.1.elim fun B h => ⟨B.map (rot b).s.symm.toEmbedding, by simp +contextual [-Finset.mem_map, h]⟩
    convert h.1.hdot _ using 1; rw [← gr_dot h.1, ← (rot b).dot_t, ← gr_dot this]; /-> ⊢ dot (gr fun x => f ((rot b).s x)) (K 0) = dot (fun b_1 => gr f ((rot b).t b_1)) fun b_1 => K b ((rot b).t b_1) -/ congr 1 <;> ext <;> simp [gr, ← i b 0]
  rw [(h.1.hdot _).eq (hasSum_sum (s := univ) fun i _ => (this (0 - ee i, i)).sub (this (0, i))) fun _ => by rw [dv]; /-> x✝ : Site  ⊢ f x✝ * ∑ i, (dv (K (0 - ee i, i)) x✝ - dv (K (0, i)) x✝) = ∑ i, (f x✝ * dv (K (0 - ee i, i)) x✝ - f x✝ * dv (K (0, i)) x✝) -/ simp only [mul_sum, mul_sub],
    Nv, gr_dot ((h.1.shs _).sub h.1), (((h.1.shs _).sub h.1).hdot _).eq (((h.1.shs (ee 0)).hdot (dv (K 0))).sub (h.1.hdot (dv (K 0))))]
  --> ⊢ ∑ i, (dot (fun x => f ((rot (0 - ee i, i)).s x)) (dv (K 0)) - dot (fun x => f ((rot (0, i)).s x)) (dv (K 0))) = 3 * (dot (fun x => f (x - ee 0)) (dv (K 0)) - dot f (dv (K 0)))
  have (j x : _) : f ((rot (0 - ee j, j)).s x) = f (x - ee 0) := by rw [← h.cyc c j (_ - _)]; /-> ⊢ f ((rot (0 - ee j, j)).s x) = f fun i => (x - ee 0) (i - j) -/ simp [rot_s, sub_eq_zero, ← sub_eq_add_neg]
  simp only [this]; /-> ⊢ ∑ x, (… - dot (fun x_1 => f ((rot (0, x)).s x_1)) (dv (K 0))) = 3 * (dot (fun x => f (x - ee 0)) (dv (K 0)) - dot f (dv (K 0))) -/ simp [rot_s, h.cyc c, mul_sub]
theorem bond_pos (p : ∀ k, 0 ≤ F k) (k : PSD K) : 0 ≤ dot (Nv f) (K 0) := by
  refine nonneg_of_mul_nonneg_right ((h.bochner p fun Λ a => ?_).trans_eq (h.transport i c)) (by simp)
  --> Λ : Finset Site;  a : Site → ℝ
  --> ⊢ 0 ≤ ∑ y ∈ Λ, ∑ z ∈ Λ, a y * a z * (fun y z => dv (fun b => dv (K b) (z - y)) 0) y z
  have z (x) (h : x ∉ Λ) : (if x ∈ Λ then a x else 0) = 0 := if_neg h
  have e (A) := gr_dot ⟨_, z⟩ A
  --> e : ∀ (A : Bond → ℝ), dot (gr fun i => if i ∈ Λ then a i else 0) A = dot (fun i => if i ∈ Λ then a i else 0) (dv A)
  simp +contextual only [dot_fin z, dot_fin (Fs.grd ⟨_, z⟩ z).zero, if_true] at e
  --> e : ∀ (A : Bond → ℝ), ∑ i ∈ touch Λ, gr (fun i => if i ∈ Λ then a i else 0) i * A i = ∑ x ∈ Λ, a x * dv A x
  refine (k (touch Λ) (gr fun x => if x ∈ Λ then a x else 0)).trans_eq ?_
  --> ⊢ ∑ y ∈ touch Λ, ∑ z ∈ touch Λ, gr (fun x => if x ∈ Λ then a x else 0) y * gr (fun x => if x ∈ Λ then a x else 0) z * K y z = …
  simp only [mul_assoc, ← mul_sum, e]; congr! 2 with y
  --> y : Site;  a✝ : y ∈ Λ
  --> ⊢ dv (fun i => ∑ x ∈ Λ, a x * dv (K i) x) y = ∑ i ∈ Λ, a i * dv (fun b => dv (K b) (i - y)) 0
  rw [dv]; simp only [← sum_sub_distrib, ← mul_sub]; rw [sum_comm]; simp only [← mul_sum, dv]
  --> ⊢ ∑ y_1 ∈ Λ, a y_1 * ∑ i, (∑ i_1, (K (y - ee i, i) (y_1 - ee i_1, i_1) - K (y - ee i, i) (y_1, i_1)) - ∑ i_1, (K (y, i) (y_1 - ee i_1, i_1) - K (y, i) (y_1, i_1))) = ∑ i ∈ Λ, a i * ∑ i_1, (∑ i_2, (K (0 - ee i_1, i_1) (i - y - ee i_2, i_2) - K (0 - ee i_1, i_1) (i - y, i_2)) - ∑ i_2, (K (0, i_1) (i - y - ee i_2, i_2) - K (0, i_1) (i - y, i_2)))
  congr! 6 <;> symm <;> rw [← i (y, 0)] <;> congr 1 <;> ext <;> simp [rot_t, rot_s] <;> ring
end Hat

end XY
end
end

section -- X.Obs

open MeasureTheory Filter Topology Finset Real
open Problem (Site)
noncomputable section
namespace XY
open Numerics
open Function (update)
variable [NGf : Fact NG] [NTf : Fact NT] [NMf : Fact NM] [NFf : Fact NF] [NCf : Fact NC]

section
variable (m : ℕ) [Fact (m < 2)]
lemma cn_eq (l e) : cn(m) l e - 1 = tt m (l e) := rfl
lemma Nb_pos (l e) : 0 < Nb (cn(m) l) e := (rg m l e).N0 _
@[fun_prop] lemma bcn (e) : BM (cn(m) · e) := .cont (by fun_prop)
@[fun_prop] lemma bci (e) : BM fun l => (cn(m) l e)⁻¹ := .cont (by fun_prop (disch := simp))
@[fun_prop] lemma brb (e) : BM fun l => rb (cn(m) l) e := .cont (by fun_prop)
@[fun_prop] lemma bNb (e) : BM fun l => Nb (cn(m) l) e := by unfold Nb; /-> ⊢ BM fun l => 1 + (cn(m) l e - 1) * rb (cn(m) l) e -/ fun_prop
@[fun_prop] lemma btau (j e) : BM fun l => tau (tt m j) (rb (cn(m) l) e) := .of fun _ => abs_le.1 ((rg ..).tau_le j)
@[fun_prop] lemma bphi (e) : BM fun l => phi m (rb (cn(m) l) e) := by simp only [phi_eq]; /-> ⊢ BM fun l => ∑ j, pp m (rb (cn(m) l) e) j * tau (tt m ↑j) (rb (cn(m) l) e) -/ fun_prop
@[fun_prop] lemma bosc (e) : BM fun l => osc m (rb (cn(m) l) e) := by unfold osc; /-> ⊢ BM fun l => tau (tt m 4) (rb (cn(m) l) e) - tau (tt m 0) (rb (cn(m) l) e) -/ fun_prop
def phs (e : Bond) (l : Lab) : ℝ := ∑ j, ps m e l j * tau (tt m j) (rb (cn(m) l) e)
@[fun_prop] lemma bphs (e) : BM (phs m e) := by unfold phs; /-> ⊢ BM fun l => ∑ j, ps m e l j * tau (tt m ↑j) (rb (cn(m) l) e) -/ fun_prop
@[simp] lemma phs_up (e l j) : phs m e (update l e j) = phs m e l := by simp [phs]
@[simp] lemma osp0 (r) : 0 ≤ osp m r := by simp [osp]
@[fun_prop] lemma bosp (e) : BM fun l => osp m (rb (cn(m) l) e) := by unfold osp; /-> ⊢ BM fun l => max (tau (tt m (0 + 1)) (rb (cn(m) l) e) / om 0 - tau (tt m 0) (rb (cn(m) l) e) / om 0) (max (tau (tt m (1 + 1)) (rb (cn(m) l) e) / om 1 - tau (tt m 1) (rb (cn(m) l) e) / om 1) (max (tau (tt m (2 + 1)) (rb (cn(m) l) e) / om 2 - tau (tt m 2) (rb (cn(m) l) e) / om 2) (max (tau (tt m (3 + 1)) (rb (cn(m) l) e) / om 3 - tau (tt m 3) (rb (cn(m) l) e) / om 3) 0))) -/ fun_prop
lemma phs_w (e l) : |phs m e l - phi m (rb (cn(m) l) e)| ≤ XW m e l * osp m (rb (cn(m) l) e) := by
  simp only [phs, phi_eq, ← sum_sub_distrib, ← sub_mul]; refine tw m e l (f := fun j => tau (tt m j) _) fun k h => ?_
  --> k : ℕ;  h : k ∈ range 4
  --> ⊢ |tau (tt m k) (rb (cn(m) l) e) - tau (tt m (k + 1)) (rb (cn(m) l) e)| ≤ om k * osp m (rb (cn(m) l) e)
  rw [← div_le_iff₀' (om1 k).2, abs_of_nonpos, neg_sub, sub_div]; /-> ⊢ tau (tt m (k + 1)) (rb (cn(m) l) e) / om k - tau (tt m k) (rb (cn(m) l) e) / om k ≤ osp m (rb (cn(m) l) e) -/ fin_cases h <;> simp [osp]
  --> ⊢ tau (tt m k) (rb (cn(m) l) e) - tau (tt m (k + 1)) (rb (cn(m) l) e) ≤ 0
  exact sub_nonpos.2 ((div_le_div_iff₀ ((rg ..).N0 _) ((rg ..).N0 _)).2 (by unfold tt; /-> ⊢ (mc m k - 1) * (1 + (mc m (k + 1) - 1) * rb (cn(m) l) e) ≤ (mc m (k + 1) - 1) * (1 + (mc m k - 1) * rb (cn(m) l) e) -/ linarith [show mc m k ≤ mc m (k + 1) from (MM m).mono k.le_succ]))
def hs (e : Bond) (l : Lab) : ℝ := phs m e l * Nb (cn(m) l) e
@[fun_prop] lemma bhs (e) : BM (hs m e) := by unfold hs; /-> ⊢ BM fun l => phs m e l * Nb (cn(m) l) e -/ fun_prop
@[simp] lemma hs_mv (e l) : hs m 0 (mv e l) = hs m e l := by simp [hs, phs, Nb]
def HH (f : Lab → ℝ) : ℝ := ∫ l, f l ^ 2 * (cn(m) l 0)⁻¹ ∂ρ m
lemma HH_pos (f) : 0 ≤ HH m f := integral_nonneg fun _ => by simp [sq_nonneg]
end

lemma below_spec {a h x} (k : below a h = 1) (i : In x a) : -32 ≤ x ∧ x < valI h := by
  obtain ⟨p, q⟩ := one_ne_zero.ite_eq_left_iff.1 k
  --> p : 0 < a;  q : hiI a < h
  exact ⟨neg_le.1 ((i.1 p).2.trans ((valI_mono (loI_lt a)).trans (by norm_num [valI]))), (i.1 p).1.trans_lt (by unfold valI; /-> ⊢ ↑(hiI a) / 33554432 - 32 < ↑h / 33554432 - 32 -/ gcongr)⟩
lemma valI0 : valI 1073741824 = 0 := by norm_num [valI]
lemma below0 {a x} (k : below a 1073741824 = 1) (i : In x a) : x < 0 := valI0 ▸ (below_spec k i).2
lemma In.half {u x} (h : In u x) : ∃ i < 2, In u (halfI x i) := by
    delta halfI; extract_lets m; have : m ≤ 2147483648 := min_le_right ..
    --> m : ℕ
    --> ⊢ ∃ i < 2, In u (if i = 0 then mkI x m (loI x) else if i = 1 then mkI x (hiI x) (2147483648 - m) else x)
    rcases le_total u (valI m) with k | k
    --> k : u ≤ valI m
    · exact ⟨0, by simp, .of fun p _ _ => ⟨k, (h.1 p).2⟩⟩
    --> k : valI m ≤ u
    · refine ⟨1, by simp, ?_⟩; rw [if_neg (by simp), if_pos rfl]
      --> ⊢ In u (mkI x (hiI x) (2147483648 - m))
      exact .of fun p _ _ => ⟨(h.1 p).1, by unfold valI at *; push_cast [this]; /-> k : ↑m / 33554432 - 32 ≤ u;  p : 0 < x;  x✝¹ : hiI x < 2147483648;  x✝ : 2147483648 - m < 2147483648  ⊢ -u ≤ (2147483648 - ↑m) / 33554432 - 32 -/ linarith⟩
lemma bis_spec {n k s c t x y z u v w} (h : bis n k s c t x y z = 1) (a : In u x) (b : In v y) (d : In w z) :
    ∃ x y z, In u x ∧ In v y ∧ In w z ∧ test k s c t x y z = 1 := by
  have f := @In.half
  --> f : ∀ [NGf : Fact NG] [NTf : Fact NT] [NMf : Fact NM] [NFf : Fact NF] [NCf : Fact NC] {u : ℝ} {x : ℕ}, In u x → ∃ i < 2, In u (halfI x i)
  induction n generalizing x y z with rw [bis] at h <;> simp only [Nat.add_one_ne_zero, if_true, zero_ne_one, if_false, one_ne_zero.ite_eq_left_iff] at h
  | succ n ih =>
  --> ih : ∀ {x y z : ℕ}, bis n k s c t x y z = 1 → In u x → In v y → In w z → ∃ x y z, In u x ∧ In v y ∧ In w z ∧ test k s c t x y z = 1
  obtain h | h := h; /-> h : test k s c t x y z = 1 -/ exact ⟨_, _, _, a, b, d, h⟩
  --> h : bis (n + 1 - 1) k s c t (halfI x (if (n + 1) % min (k + 1) 3 = 0 then 0 else 2)) (halfI y (if (n + 1) % min (k + 1) 3 = 1 then 0 else 2)) (halfI z (if (n + 1) % min (k + 1) 3 = 2 then 0 else 2)) = 1 ∧ bis (n + 1 - 1) k s c t (halfI x (if (n + 1) % min (k + 1) 3 = 0 then 1 else 2)) (halfI y (if (n + 1) % min (k + 1) 3 = 1 then 1 else 2)) (halfI z (if (n + 1) % min (k + 1) 3 = 2 then 1 else 2)) = 1
  have l : (n + 1) % min (k + 1) 3 < 3 := (Nat.mod_lt _ (by simp)).trans_le (by simp)
  generalize (n + 1) % _ = e at *; have o (x) : halfI x 2 = x := by delta halfI; /-> e : ℕ;  l : e < 3  ⊢ (have h := min ((hiI x + 2147483648 - loI x) / 2) 2147483648; if 2 = 0 then mkI x h (loI x) else if 2 = 1 then mkI x (hiI x) (2147483648 - h) else x) = x -/ simp
  --> e : ℕ
  --> h : bis (n + 1 - 1) k s c t (halfI x (if e = 0 then 0 else 2)) (halfI y (if e = 1 then 0 else 2)) (halfI z (if e = 2 then 0 else 2)) = 1 ∧ bis (n + 1 - 1) k s c t (halfI x (if e = 0 then 1 else 2)) (halfI y (if e = 1 then 1 else 2)) (halfI z (if e = 2 then 1 else 2)) = 1
  --> l : e < 3
  interval_cases e <;> [have := f a; have := f b; have := f d] <;> simp [o] at h <;> obtain ⟨i, _, _⟩ := this <;> interval_cases i <;>
    first | exact ih h.1 ‹_› ‹_› ‹_› | exact ih h.2 ‹_› ‹_› ‹_›

def src (s : ℕ) : Bond → ℝ := if s % 2 = 0 then δ 0 else g0
@[fun_prop] lemma src_l2 (s) : L2 (src s) := by unfold src; /-> ⊢ L2 (if s % 2 = 0 then δ 0 else g0) -/ split_ifs <;> fun_prop
def net (s : ℕ) (c : Bond → ℝ) : Bond → ℝ := if s % 2 = 0 then update c 0 1 else c
instance ellNet (s c) [Ell c] : Ell (net s c) := by unfold net; /-> ⊢ Ell (if s % 2 = 0 then update c 0 1 else c) -/ split_ifs <;> infer_instance
@[fun_prop] lemma cnet (s) : Continuous (net s) := by unfold net; /-> ⊢ Continuous fun c => if s % 2 = 0 then update c 0 1 else c -/ fun_prop
def tz (s : ℕ) (c : Bond → ℝ) : ℝ := if s % 2 = 0 then c 0 - 1 else 0
def Pv (s : ℕ) (c : Bond → ℝ) : Bond → ℝ := PP (net s c) (src s)
def qv (s : ℕ) (c : Bond → ℝ) : ℝ := QQ (net s c) (src s) (src s)
def Th (s : ℕ) (q : ℝ) : ℝ := ck s 0 * (q - qc s) + th2 s q
def Rq (s : ℕ) (q : ℝ) : Prop := qq s 4 ≤ q ∧ q ≤ qq s 0
abbrev Al (s : ℕ) (e : Bond) : Prop := s % 2 = 0 → e ≠ 0
lemma Al.up {s e} (h : Al s e) (c v) : net s (update c e v) = update (net s c) e v ∧ tz s (update c e v) = tz s c := by
  unfold net tz; split_ifs with k <;> simp; /-> k : s % 2 = 0  ⊢ update (update c e v) 0 1 = update (update c 0 1) e v ∧ update c e v 0 = c 0 -/ simp [Function.update_comm (h k), (h k).symm]
lemma Pv_eq (s c) [Ell c] (e) : Pv s c e = (1 + tz s c * qv s c) * PP c (src s) e ∧ qv s c = (1 + tz s c * qv s c) * QQ c (src s) (src s) ∧
    PP c (δ e) e = PP (net s c) (δ e) e - tau (tz s c) (qv s c) * Pv s c e ^ 2 := by
  unfold Pv qv tz net src; split_ifs; swap; /-> h✝ : ¬s % 2 = 0  ⊢ PP c g0 e = (1 + 0 * QQ c g0 g0) * PP c g0 e ∧ QQ c g0 g0 = (1 + 0 * QQ c g0 g0) * QQ c g0 g0 ∧ PP c (δ e) e = PP c (δ e) e - tau 0 (QQ c g0 g0) * PP c g0 e ^ 2 -/ simp [tau]
  --> h✝ : s % 2 = 0
  --> ⊢ PP (update c 0 1) (δ 0) e = (1 + (c 0 - 1) * QQ (update c 0 1) (δ 0) (δ 0)) * PP c (δ 0) e ∧ QQ (update c 0 1) (δ 0) (δ 0) = (1 + (c 0 - 1) * QQ (update c 0 1) (δ 0) (δ 0)) * QQ c (δ 0) (δ 0) ∧ PP c (δ e) e = PP (update c 0 1) (δ e) e - tau (c 0 - 1) (QQ (update c 0 1) (δ 0) (δ 0)) * PP (update c 0 1) (δ 0) e ^ 2
  have (c : _) [Ell c] := Q_comm .univ c (δ e) (δ 0); simp only [Q_δ] at this; simp only [Q_δ, this, sq]
  --> this : ∀ (c : Bond → ℝ) [Ell c], PP c (δ 0) e = PP c (δ e) 0
  --> ⊢ PP (update c 0 1) (δ e) 0 = (1 + (c 0 - 1) * PP (update c 0 1) (δ 0) 0) * PP c (δ e) 0 ∧ PP (update c 0 1) (δ 0) 0 = (1 + (c 0 - 1) * PP (update c 0 1) (δ 0) 0) * PP c (δ 0) 0 ∧ PP c (δ e) e = PP (update c 0 1) (δ e) e - tau (c 0 - 1) (PP (update c 0 1) (δ 0) 0) * (PP (update c 0 1) (δ e) 0 * PP (update c 0 1) (δ e) 0)
  exact ⟨P_reset c _ 0, P_reset c _ 0, by simpa using! Q_reset c (δ e) (δ e) 0⟩
lemma Al.two {s e} (h : Al s e) (c) [Ell c] : qv s c = qv s (update c e 1) + -tau (c e - 1) (rb (net s c) e) * Pv s (update c e 1) e ^ 2 := by
  have := congrFun (h.up c (c e)).1 e; simp at this
  --> this : net s c e = c e
  rw [qv, Q_reset _ _ _ e, this]; simp only [qv, Pv, h.up]; /-> ⊢ QQ (update (net s c) e 1) (src s) (src s) - tau (c e - 1) (rb (net s c) e) * (PP (update (net s c) e 1) (src s) e * PP (update (net s c) e 1) (src s) e) = QQ (update (net s c) e 1) (src s) (src s) + -tau (c e - 1) (rb (net s c) e) * PP (update (net s c) e 1) (src s) e ^ 2 -/ ring
def pO (s : ℕ) (e : Bond) (a b z y : ℝ) (c : Bond → ℝ) : ℝ := pair (s / 2) s a b z y (tz s c) (qv s (update c e 1)) (rb (net s c) e) (Pv s (update c e 1) e)
@[fun_prop] lemma mdc (m) : Measurable (dc m) := by unfold dc ddt; /-> ⊢ Measurable fun r => (∑ j ∈ range 5, 16 * mw m j * tt m j * (uu (tt m j) r * uu (tt m j) (1 / 3)) * (uu (tt m j) r * uu (tt m j) (1 / 3) / (uu (tt m j) r + uu (tt m j) (1 / 3))) * (phi m (1 / 3) - tt m j * (uu (tt m j) r * (uu (tt m j) r + uu (tt m j) (1 / 3)) + uu (tt m j) (1 / 3) * uu (tt m j) (1 / 3)))) / ∑ i ∈ range 5, mw m i * uu (tt m i) r -/ fun_prop
@[fun_prop] lemma mth2 (s) : Measurable (th2 s) := by unfold th2; /-> ⊢ Measurable fun r => if s % 2 = 0 then 16 * phi (s / 2) (1 / 3) + (r - 1 / 3) * (dc (s / 2) r - ck s 0) else 0 -/ split_ifs <;> fun_prop
lemma meas_pair {t q e F : Lab → ℝ} (m s a b z y) (_ : Measurable t) (_ : Measurable q) (_ : Measurable e) (_ : Measurable F) :
    Measurable fun l => pair m s a b z y (t l) (q l) (e l) (F l) := by simp only [pair, pk, eps]; fun_prop (maxSteps := 1000000)

lemma Rg.dd_eq {m} [Fact (m < 2)] {r x} (h : Rg m r) (k : Rg m x) : (r - x) * dd m r x = 16 * (phi m r - phi m x) := by
  have := (eq_div_iff k.D0.ne').1 (phi.eq_def m x)
  --> this : phi m x * ∑ j ∈ range 5, mw m j * uu (tt m j) x = ∑ j ∈ range 5, mw m j * uu (tt m j) x * tau (tt m j) x
  nth_rw 1 [dd, phi.eq_def m r]; rw [div_sub' h.D0.ne', ← add_sub_cancel_right (_ - _ * _) (phi m x * _)]; nth_rw 2 [this]
  --> ⊢ (r - x) * ((∑ j ∈ range 5, ddt (16 * mw m j * tt m j) (tt m j) (uu (tt m j) r) (uu (tt m j) x) (phi m x)) / ∑ i ∈ range 5, mw m i * uu (tt m i) r) = 16 * ((∑ j ∈ range 5, mw m j * uu (tt m j) r * tau (tt m j) r - (∑ j ∈ range 5, mw m j * uu (tt m j) r) * phi m x + phi m x * ∑ j ∈ range 5, mw m j * uu (tt m j) x - ∑ j ∈ range 5, mw m j * uu (tt m j) x * tau (tt m j) x) / ∑ j ∈ range 5, mw m j * uu (tt m j) r)
  simp only [← mul_div_assoc, sum_mul, ← sum_sub_distrib, ← sum_add_distrib, mul_sum]; congr! 2 with j
  --> j : ℕ;  a✝ : j ∈ range 5
  --> ⊢ (r - x) * … = 16 * (… - mw m j * uu (tt m j) r * phi m x + phi m x * (mw m j * uu (tt m j) x) - …)
  have {r} (h : Rg m r) : 0 < uu (tt m j) r ∧ uu (tt m j) r ^ 2 * (1 + tt m j * r) = 1 := by simp [uu, h.N0, (h.N0 j).le, (h.N0 j).ne']
  obtain ⟨a, b⟩ := this h; obtain ⟨c, d⟩ := this k
  --> a : 0 < uu (tt m j) r;  b : uu (tt m j) r ^ 2 * (1 + tt m j * r) = 1;  c : 0 < uu (tt m j) x
  --> d : uu (tt m j) x ^ 2 * (1 + tt m j * x) = 1
  rw [tau, tau, div_eq_mul_inv, div_eq_mul_inv, inv_eq_of_mul_eq_one_left d, inv_eq_of_mul_eq_one_left b, ddt]; field_simp; clear * - b d; /-> ⊢ (r - x) * mw m j * tt m j * uu (tt m j) r ^ 2 * uu (tt m j) x ^ 2 * (phi m x - tt m j * (uu (tt m j) r * (uu (tt m j) r + uu (tt m j) x) + uu (tt m j) x ^ 2)) = mw m j * (uu (tt m j) r + uu (tt m j) x) * (uu (tt m j) r * (tt m j * uu (tt m j) r ^ 2 - phi m x) + uu (tt m j) x * phi m x - tt m j * uu (tt m j) x ^ 3) -/ grobner
lemma rg3 (m) [Fact (m < 2)] : Rg m (1 / 3) := by
  have := mc_pos m 0; have : mc m 0 ≤ 1 ∧ 1 ≤ mc m 4 := (MM m).mid
  constructor <;> unfold rr <;> gcongr <;> linarith

variable (s : ℕ) [s3 : Fact (s < 3)] [N1 : Fact (0.066 ≤ mc 0 0 ∧ ck 1 0 = 1 ∧ ck 1 3 = 1 / 16 ∧ ck 1 4 = 0 ∧ ck 1 6 = 0)]
omit NGf NTf NMf NFf NCf N1 in instance factS : Fact (s / 2 < 2) := ⟨by have := s3.1; /-> this : s < 3  ⊢ s / 2 < 2 -/ omega⟩
lemma s_cases : s % 2 = 0 ∨ s = 1 := by have := s3.1; /-> this : s < 3 -/ omega
variable {s}
lemma Rq.rg {q} (h : Rq s q) (k : s % 2 = 0) : Rg (s / 2) q := by simpa [Rq, qq, k] using! h
lemma Rq.th {q} (h : Rq s q) (k : s % 2 = 0) : Th s q = 16 * phi (s / 2) q := by
  have : _ * dc _ q = _ := (h.rg k).dd_eq (rg3 _); simp only [Th, th2, qc, k, if_true]; /-> this : (q - 1 / 3) * dc (s / 2) q = 16 * (phi (s / 2) q - phi (s / 2) (1 / 3))  ⊢ ck s 0 * (q - 1 / 3) + (16 * phi (s / 2) (1 / 3) + (q - 1 / 3) * (dc (s / 2) q - ck s 0)) = 16 * phi (s / 2) q -/ linarith
lemma Th1 (q) : Th 1 q = q - qc 1 := by simp [Th, th2, N1.1]
lemma Rq.mem {q} (h : Rq s q) : 0 < q ∧ q ≤ 4 := by
  rcases s_cases s with k | rfl; /-> k : s % 2 = 0 -/ exact (h.rg k).mem.imp_right (·.trans (by norm_num))
  --> s3 : Fact (1 < 3);  h : Rq 1 q
  norm_num [Rq, qq] at h; /-> h : 2527 / 10000 / mc 0 4 ≤ q ∧ q ≤ 158 / 625 / mc 0 0 -/ exact ⟨h.1.trans_lt' (by simp), by grw [h.2, ← N1.1.1]; /-> ⊢ 158 / 625 / 66e-3 ≤ 4 -/ norm_num⟩
lemma Rq.N0 {q} (h : Rq s q) (l) : 0 < 1 + tz s (cn(s / 2) l) * q := by unfold tz; split_ifs with k; /-> k : s % 2 = 0  ⊢ 0 < 1 + (cn(s / 2) l 0 - 1) * q -/ exacts [(h.rg k).N0 _, by simp]
lemma Mix.Ok.net {M : Mix} {c} (h : M.Ok c) (s) : M.Ok (net s c) := by unfold XY.net; split_ifs; /-> h✝ : s % 2 = 0  ⊢ M.Ok (update c 0 1) -/ exacts [h.up 0 M.mid, h]
lemma Mix.Ok.rq {c} (h : (MM (s / 2)).Ok c) : Rq s (qv s c) := by
  rcases s_cases s with k | rfl; simpa [Rq, qq, qv, XY.net, src, k] using! h.rg 0
  --> s3 : Fact (1 < 3);  h : (MM (1 / 2)).Ok c  ⊢ Rq 1 (qv 1 c)
  have := h.ell; have := abs_le.1 (G0_val NGf.1)
  --> this✝ : Ell c;  this : -1e-14 ≤ GG 0 - 0.25273100985866 ∧ GG 0 - 0.25273100985866 ≤ 1e-14
  have p := Q_le .univ c g0 (mc_pos 0 0) (h · |>.1) g0_l2 (by simp); have q := le_Q .univ c g0 (a := mc 0 4) (h · |>.2) g0_grd (by simp)
  --> p : mc 0 0 * QQ c g0 g0 ≤ dot g0 g0;  q : dot g0 g0 ≤ mc 0 4 * QQ c g0 g0
  simp [Rq, qq, qv, XY.net, src, div_le_iff₀, le_div_iff₀]; /-> ⊢ 0.2528 ≤ QQ c g0 g0 * mc 0 4 + 4 / 40000 ∧ QQ c g0 g0 * mc 0 0 ≤ 0.2528 -/ constructor <;> linarith [G_zero]
variable (s)
lemma rq (l) : Rq s (qv s (cn(s / 2) l)) := (Mix.ok _ l).rq
def Hi (q : ℝ) (i : ℕ) : Prop := i < 64 ∧ ∀ x, In q x → celL x < i + 1
lemma In.hi {q X} (h : In q X) : Hi q (celH X) := by
  refine ⟨by delta celH; split_ifs; simp; exact min_lt_of_right_lt (by simp), fun x k => ?_⟩
  --> x : ℕ;  k : In q x  ⊢ celL x < celH X + 1
  have (a : 0 < x) (b : 0 < X) : 2147483648 ≤ hiI X + loI x := by have := add_le_add (h.1 b).1 (k.1 a).2; unfold valI at this; rify; /-> this : q + -q ≤ ↑(hiI X) / 33554432 - 32 + (↑(loI x) / 33554432 - 32)  ⊢ 2147483648 ≤ ↑(hiI X) + ↑(loI x) -/ linarith only [this]
  delta celL celH; clear * - this; generalize hiI X = u, loI x = v at *; rw [Nat.lt_add_one_iff]; split_ifs; /-> u v : ℕ;  this : 0 < x → 0 < X → 2147483648 ≤ u + v;  h✝¹ : x = 0;  h✝ : X = 0  ⊢ 0 ≤ 63 -/ exacts [zero_le, zero_le, inf_le_right, by gcongr 2; /-> h✝¹ : ¬x = 0;  h✝ : ¬X = 0  ⊢ 1073741824 - v ≤ u - 1073741824 -/ omega]
def Qk (c : ℕ) (q e O : ℝ) : Prop := ∀ i j, Hi q i → Hi e j → O < valI (tb s c i j)
lemma below_q {a t c x y O q e} (k : below a (min t (tb s c (celL x) (celL y))) = 1) (o : In O a) (u : In q x) (v : In e y) (l : c < 9) : O ∈ Set.Icc (-32) (valI t) ∧ Qk s c q e O := by
  obtain ⟨a, b⟩ := below_spec k o; have m := NCf.1.2.1 s s3.1 c l
  --> k : below a✝ (min t (tb s c (celL x) (celL y))) = 1;  o : In O a✝;  a : -32 ≤ O
  --> b : O < valI (min t (tb s c (celL x) (celL y)))
  --> m : ∀ j < 64, ∀ i < j + 1, ∀ k < 64, tb s c i k ≤ tb s c j k ∧ tb s c k i ≤ tb s c k j
  exact ⟨⟨a, b.le.trans (valI_mono inf_le_left)⟩, fun i j p q => b.trans_le <| valI_mono <| inf_le_right.trans <|
    (m _ q.1 _ (q.2 _ v) _ ((p.2 _ u).trans_le p.1)).2.trans (m _ p.1 _ (p.2 _ u) _ q.1).1⟩
lemma prior_spec (k c l) (hk : k < 4 ∧ c < 8 ∧ c < (if k = 3 then ncl s else 1) ∧ (s = 1 → 2 ≤ k)) {u v w} (a : Rq s u)
    (b : if k = 2 then 0 ≤ v ∧ v ≤ 3 else Rg (s / 2) v) (d : if k = 2 then 0 ≤ w ∧ w ≤ 27 else -2 ≤ w ∧ w ≤ 2) :
    ∃ x y z, In u x ∧ In v y ∧ In w z ∧ test k s c (cstI (tz s (cn(s / 2) l))) x y z = 1 := by
  have := (NCf.1.1 c hk.2.1 s s3.1 k hk.1 (if s = 1 then 0 else l 0) (by clear * - hk; grind)).resolve_left (by clear * - hk; /-> ⊢ ¬(s = 1 ∧ ((0 < if s = 1 then 0 else ↑(l 0)) ∨ k < 2)) -/ grind)
  --> this : prior k s c (if s = 1 then 0 else ↑(l 0)) = 1
  rw [prior] at this; convert bis_spec this (u := u) (v := v) (w := w) ?_ ?_ ?_
  --> this : bis 44 k s c (cstI (if s % 2 = 0 then tt (s / 2) (if s = 1 then 0 else ↑(l 0)) else 0)) (iv s c 6) (iv s c (if k = 2 then 9 else 7)) (iv s c (if k = 2 then 10 else 8)) = 1
  --> ⊢ tz s (cn(s / 2) l) = if s % 2 = 0 then tt (s / 2) (if s = 1 then 0 else ↑(l 0)) else 0
  · rw [tz, cn_eq]; clear * -; /-> ⊢ (if s % 2 = 0 then tt (s / 2) ↑(l 0) else 0) = … -/ grind
  --> this : bis 44 k s c (cstI (if s % 2 = 0 then tt (s / 2) (if s = 1 then 0 else ↑(l 0)) else 0)) (iv s c 6) (iv s c (if k = 2 then 9 else 7)) (iv s c (if k = 2 then 10 else 8)) = 1
  --> ⊢ In u (iv s c 6)
  all_goals by_cases h : k = 2 <;> simp [iv, h] at b d ⊢ <;> apply In.ivl <;> assumption
lemma tst_spec (m) [h : Fact (m < 2)] (l e) {r x} (a : Rg m r) (b : Rg m x) : tst1 m (cn(m) l e - 1) r < 0 ∧ tst0 m (cn(m) l e - 1) r x < 0 := by
  have : Fact (2 * m < 3) := ⟨by have := h.1; /-> this : m < 2  ⊢ 2 * m < 3 -/ omega⟩
  have (k : ℕ) (h : k < 2) := prior_spec (2 * m) k 0 (fun _ => l e) (by clear * - h; grind) (u := r) (v := x) (w := 0) (by simpa [Rq, qq] using! a) (by simpa [h.ne]) (by simp)
  --> this : ∀ k < 2, ∃ x_1 y z, In r x_1 ∧ In x y ∧ In 0 z ∧ test k (2 * m) 0 (cstI (tz (2 * m) (cn(2 * m / 2) fun x => l e))) x_1 y z = 1
  obtain ⟨_, _, _, a, -, -, p⟩ := this 0 (by simp); obtain ⟨_, _, _, b, c, -, q⟩ := this 1 (by simp)
  --> a : In r w✝⁵;  p : test 0 (2 * m) 0 (cstI (tz (2 * m) (cn(2 * m / 2) fun x => l e))) w✝⁵ w✝⁴ w✝³ = 1
  --> b : In r w✝²;  c : In x w✝¹
  --> q : test 1 (2 * m) 0 (cstI (tz (2 * m) (cn(2 * m / 2) fun x => l e))) w✝² w✝¹ w✝ = 1
  simp [test, tz] at p q; /-> p : below (tst1I m (cstI (cn(m) (fun x => l e) 0 - 1)) w✝⁵) 1073741824 = 1;  q : below (tst0I m (cstI (cn(m) (fun x => l e) 0 - 1)) w✝² w✝¹) 1073741824 = 1 -/ exact ⟨below0 p (.tst1 (.cst _) a), below0 q (.tst0 (.cst _) b c)⟩
lemma tst1_spec (m) [Fact (m < 2)] (l e) : let c := cn(m) l e; let r := rb (cn(m) l) e; let N := Nb (cn(m) l) e
    ((c - 1 - cm m 2 * N) ^ 2 / cm m 3 * N < c * √c ∧ (osc m r * N / cm m 4) ^ 2 < c) ∧
    (∑ j, pp m r j * mc m j < cm m 0 ∧ ∑ j, pp m r j * (mc m j)⁻¹ < cmi m r) ∧ osp m r < cm m 5 ∧ |1 - r| * osp m r < 0.6 ∧ |1 + (1 - r) * phi m r| < 1.1 := by
  simpa [tst1, Nb, ← pp_eq m _ (mc m), ← pp_eq m _ fun j => (mc m j)⁻¹, div_lt_iff₀' (rg m l e).D0, mul_sub, sum_mul] using (tst_spec m l e (rg m l e) (rg3 m)).1
lemma lip_spec (l) {q x} (a : Rq s q) (b : Rq s x) : let t := tz s (cn(s / 2) l); 0 ≤ lip s t q ∧
    |Th s x / 16 * (1 + t * x) - Th s q / 16 * (1 + t * q)| ≤ lip s t q * (1 + t * q) ^ 3 * |x / (1 + t * x) - q / (1 + t * q)| := by
  rcases s_cases s with k | rfl; swap; /-> s3 : Fact (1 < 3);  a : Rq 1 q;  b : Rq 1 x  ⊢ let t := tz 1 (cn(1 / 2) l); 0 ≤ lip 1 t q ∧ |Th 1 x / 16 * (1 + t * x) - Th 1 q / 16 * (1 + t * q)| ≤ lip 1 t q * (1 + t * q) ^ 3 * |x / (1 + t * x) - q / (1 + t * q)| -/ simp [tz, lip, N1.1, Th1, ← sub_div, abs_div, inv_mul_eq_div]
  --> k : s % 2 = 0
  have h := (tst_spec _ l 0 (a.rg k) (b.rg k)).2; have u := a.N0 l; have v := b.N0 l
  --> h : tst0 (s / 2) (cn(s / 2) l 0 - 1) q x < 0;  u : 0 < 1 + tz s (cn(s / 2) l) * q
  --> v : 0 < 1 + tz s (cn(s / 2) l) * x
  simp only [tz, k, if_true, a.th k, b.th k] at u v ⊢; generalize cn(s / 2) l 0 - 1 = t at *
  --> t : ℝ;  h : tst0 (s / 2) t q x < 0;  u : 0 < 1 + t * q;  v : 0 < 1 + t * x
  --> ⊢ 0 ≤ lip s t q ∧ |16 * phi (s / 2) x / 16 * (1 + t * x) - 16 * phi (s / 2) q / 16 * (1 + t * q)| ≤ …
  rw [tst0, show 2 * (s / 2) = s by omega, sub_neg, ← div_lt_iff₀ (by positivity)] at h
  --> h : |dd (s / 2) x q / 16 * (1 + t * x) + t * phi (s / 2) q| * (1 + t * x) / (1 + t * q) ^ 2 < lip s t q
  refine ⟨h.le.trans' (by positivity), ?_⟩
  --> ⊢ |16 * phi (s / 2) x / 16 * (1 + t * x) - 16 * phi (s / 2) q / 16 * (1 + t * q)| ≤ lip s t q * (1 + t * q) ^ 3 * |x / (1 + t * x) - q / (1 + t * q)|
  grw [← h.le, show x / (1 + t * x) - q / (1 + t * q) = (x - q) / (1 + t * x) / (1 + t * q) by rw [div_sub_div _ _ u.ne' v.ne' |> congrArg Neg.neg |> (neg_sub ..).symm.trans]; /-> ⊢ -((q * (1 + t * x) - (1 + t * q) * x) / ((1 + t * q) * (1 + t * x))) = (x - q) / (1 + t * x) / (1 + t * q) -/ field,
    show _ * (1 + t * x) - _ = (x - q) * (dd (s / 2) x q / 16 * (1 + t * x) + t * phi (s / 2) q) by linear_combination -(1 + t * x) / 16 * (b.rg k).dd_eq (a.rg k)]
  --> ⊢ |(x - q) * (dd (s / 2) x q / 16 * (1 + t * x) + t * phi (s / 2) q)| ≤ |dd (s / 2) x q / 16 * (1 + t * x) + t * phi (s / 2) q| * (1 + t * x) / (1 + t * q) ^ 2 * (1 + t * q) ^ 3 * |(x - q) / (1 + t * x) / (1 + t * q)|
  simp only [abs_mul, abs_div, abs_of_pos u, abs_of_pos v]; apply le_of_eq; /-> ⊢ |x - q| * … = |dd (s / 2) x q / 16 * (1 + t * x) + t * phi (s / 2) q| * (1 + t * x) / (1 + t * q) ^ 2 * (1 + t * q) ^ 3 * (|x - q| / (1 + t * x) / (1 + t * q)) -/ field
@[fun_prop] lemma btz : BM fun l => tz s (cn(s / 2) l) := by unfold tz; /-> ⊢ BM fun l => if s % 2 = 0 then cn(s / 2) l 0 - 1 else 0 -/ fun_prop
@[fun_prop] lemma bqv : BM fun l => qv s (cn(s / 2) l) := .cont (by unfold qv; /-> ⊢ Continuous fun l => QQ (net s (cn(s / 2) l)) (src s) (src s) -/ fun_prop)
@[fun_prop] lemma bPv (e) : BM fun l => Pv s (cn(s / 2) l) e := .cont (by unfold Pv; /-> ⊢ Continuous fun l => PP (net s (cn(s / 2) l)) (src s) e -/ fun_prop)
lemma qv_even {s} (h : s % 2 = 0) (c) : qv s c = rb c 0 := by simp [qv, net, src, h, rb]
@[fun_prop] lemma bTh : BM fun l => Th s (qv s (cn(s / 2) l)) := by
  have := bqv s; rcases s_cases s with k | rfl; simp only [(rq ..).th k]; simp only [qv_even k]; fun_prop; simp only [Th1]; /-> s3 : Fact (1 < 3);  this : BM fun l => qv 1 (cn(1 / 2) l)  ⊢ BM fun l => qv 1 (cn(1 / 2) l) - qc 1 -/ exact this.sub (.const _)

def TE (a b : ℝ) (e : Bond) (l : Lab) : ℝ := Th s (qv s (cn(s / 2) l)) / 16 * Pv s (cn(s / 2) l) e * (a * (cn(s / 2) l e - 1) - b * hs (s / 2) e l)
@[fun_prop] lemma bTE (a b e) : BM (TE s a b e) := by unfold TE; /-> ⊢ BM fun l => Th s (qv s (cn(s / 2) l)) / 16 * Pv s (cn(s / 2) l) e * (a * (cn(s / 2) l e - 1) - b * hs (s / 2) e l) -/ fun_prop
def Zv (l : Lab) : ℝ := Th s (qv s (cn(s / 2) l)) / 16 * (1 + tz s (cn(s / 2) l) * qv s (cn(s / 2) l))
lemma Fe_eq (m) [Fact (m < 2)] (l e j) : PP (update (cn(m) l) e 1) (src s) e = Nb (cn(m) (update l e j)) e * PP (cn(m) (update l e j)) (src s) e := by
  rw [← P_reset _ _ _]; /-> ⊢ PP (update (cn(m) l) e 1) (src s) e = PP (update (cn(m) (update l e j)) e 1) (src s) e -/ simp
lemma TE_up (a b e l j) : TE s a b e (update l e j) =
    Zv s (update l e j) * PP (update (cn(s / 2) l) e 1) (src s) e * (a * tau (tt (s / 2) j) (rb (cn(s / 2) l) e) - b * phs (s / 2) e l) := by
  have := Nb_pos (s / 2) (update l e j) e
  --> this : 0 < Nb (cn(s / 2) (update l e j)) e
  rw [Fe_eq s _ l e j, TE, (Pv_eq ..).1, hs, phs_up, Zv, show tau _ _ = (cn(s / 2) (update l e j) e - 1) / Nb (cn(s / 2) (update l e j)) e by simp [tau, Nb, tt]]; field
variable {s} {e : Bond} (A : Al s e) {c : ℕ} {a b y : ℝ}
include A
lemma pO_spec (l) : ∃ Y ≥ 0, ∃ V, (∀ z y, pO s e a b z y (cn(s / 2) l) = z * V + (y * Y) ^ 2 * (1 + z * (0.125 * (eps (s / 2) (rb (cn(s / 2) l) e) - 1)))) ∧
    16 * ∑ j, ps (s / 2) e l j * TE s a b e (update l e j) ≤ V + XX (s / 2) e l * Y := by
  have R := rg (s / 2) l e; have N := ((Mix.ok _ l).up e (MM (s / 2)).mid).rq.N0 l
  --> R : Rg (s / 2) (rb (cn(s / 2) l) e);  N : 0 < 1 + tz s (cn(s / 2) l) * qv s (update (cn(s / 2) l) e 1)
  have h (j) := A.two (cn(s / 2) (update l e j)); have Q (j) := rq s (update l e j)
  --> h : ∀ (j : Fin 5), qv s (cn(s / 2) (update l e j)) = qv s (update (cn(s / 2) (update l e j)) e 1) + -tau (cn(s / 2) (update l e j) e - 1) (rb (net s (cn(s / 2) (update l e j))) e) * Pv s (update (cn(s / 2) (update l e j)) e 1) e ^ 2
  --> Q : ∀ (j : Fin 5), Rq s (qv s (cn(s / 2) (update l e j)))
  obtain ⟨f, -, r⟩ := Pv_eq s (update (cn(s / 2) l) e 1) e
  --> f : Pv s (update (cn(s / 2) l) e 1) e = (1 + tz s (update (cn(s / 2) l) e 1) * qv s (update (cn(s / 2) l) e 1)) * PP (update (cn(s / 2) l) e 1) (src s) e
  --> r : PP (update (cn(s / 2) l) e 1) (δ e) e = PP (net s (update (cn(s / 2) l) e 1)) (δ e) e - tau (tz s (update (cn(s / 2) l) e 1)) (qv s (update (cn(s / 2) l) e 1)) * Pv s (update (cn(s / 2) l) e 1) e ^ 2
  simp only [TE_up, Zv, h] at Q ⊢
  --> Q : ∀ (j : Fin 5), Rq s (qv s (update (cn(s / 2) (update l e j)) e 1) + -tau (cn(s / 2) (update l e j) e - 1) (rb (net s (cn(s / 2) (update l e j))) e) * Pv s (update (cn(s / 2) (update l e j)) e 1) e ^ 2)
  --> ⊢ (long)
  simp only [cn_up, A.up, Function.update_idem, Function.update_self, rb_up, ← tt.eq_def, ← rb.eq_def, pO, phs, XX] at Q f r ⊢
  --> Q : ∀ (j : Fin 5), Rq s (qv s (update (cn(s / 2) l) e 1) + -tau (tt (s / 2) ↑j) (rb (net s (cn(s / 2) l)) e) * Pv s (update (cn(s / 2) l) e 1) e ^ 2)
  --> f : Pv s (update (cn(s / 2) l) e 1) e = (1 + tz s (cn(s / 2) l) * qv s (update (cn(s / 2) l) e 1)) * …
  --> r : rb (cn(s / 2) l) e = rb (net s (cn(s / 2) l)) e - tau (tz s (cn(s / 2) l)) (qv s (update (cn(s / 2) l) e 1)) * …
  --> ⊢ (long)
  have P := ps_pm (s / 2) e l; rw [← mul_div_cancel_left₀ (PP _ _ e) N.ne', ← f]; clear h f
  --> P : Pm (ps (s / 2) e l)  ⊢ (long)
  generalize qv s _ = q, rb (net s _) e = ε, rb (cn(s / 2) l) e = re, Pv s _ e = F, tz s _ = t, ps (s / 2) e l = p at *
  --> q ε re F t : ℝ;  p : Fin 5 → ℝ;  R : Rg (s / 2) re;  N : 0 < 1 + t * q
  --> Q : ∀ (j : Fin 5), Rq s (q + -tau (tt (s / 2) ↑j) ε * F ^ 2);  r : re = ε - tau t q * F ^ 2;  P : Pm p
  --> ⊢ ∃ Y ≥ 0, ∃ V, (∀ (z y : ℝ), pair (s / 2) s a b z y t q ε F = z * V + (y * Y) ^ 2 * (1 + z * (0.125 * (eps (s / 2) re - 1)))) ∧ 16 * ∑ x, p x * (Th s (q + -tau (tt (s / 2) ↑x) ε * F ^ 2) / 16 * (1 + t * (q + -tau (tt (s / 2) ↑x) ε * F ^ 2)) * (F / (1 + t * q)) * (a * tau (tt (s / 2) ↑x) re - b * ∑ j, p j * tau (tt (s / 2) ↑j) re)) ≤ V + (∑ j, max (p j - pp (s / 2) re j) 0) * Y
  let τ (j : Fin 5) := tau (tt (s / 2) j) re; let d (j : Fin 5) := -tau (tt (s / 2) j) ε * F ^ 2
  let H (j) := ck s 0 * d j + th2 s (min (max (q + d j) (qq s 4)) (qq s 0)); let L := ck s 0 * (q - qc s)
  let G (j) := H j + tau t q * d j * (L + H j); let Y (j) := L + G j
  let mx (o : ℝ → ℝ → ℝ) (f : Fin 5 → ℝ) := o (f 0) (o (f 1) (o (f 2) (o (f 3) (f 4))))
  have u (f j) : mx min f ≤ f j ∧ f j ≤ mx max f := by simp only [mx, min_le_iff, le_max_iff]; clear * -; /-> ⊢ (f 0 ≤ f j ∨ f 1 ≤ f j ∨ f 2 ≤ f j ∨ f 3 ≤ f j ∨ f 4 ≤ f j) ∧ (f j ≤ f 0 ∨ f j ≤ f 1 ∨ f j ≤ f 2 ∨ f j ≤ f 3 ∨ f j ≤ f 4) -/ obtain h | h | h | h | h : j = 0 ∨ j = 1 ∨ j = 2 ∨ j = 3 ∨ j = 4 := (by omega) <;> simp only [h, le_refl, true_or, or_true, and_self]
  have v (i j) := sub_le_sub (u (τ * Y) i).2 (u (τ * Y) j).1; have w (j) := (u (|Y ·|) j).2
  --> v : ∀ (i j : Fin 5), (τ * Y) i - (τ * Y) j ≤ mx max (τ * Y) - mx min (τ * Y)
  --> w : ∀ (j : Fin 5), |Y j| ≤ mx max fun x => |Y x|
  have v0 := (sub_self _).ge.trans (v 0 0); have w0 := (abs_nonneg _).trans (w 0); have := R.osc0
  --> v0 : 0 ≤ mx max (τ * Y) - mx min (τ * Y);  w0 : 0 ≤ mx max fun x => |Y x|;  this : 0 ≤ osc (s / 2) re
  refine ⟨|F| * |a| * (mx max (τ * Y) - mx min (τ * Y)) + |F| * |b| * (osc (s / 2) re + 2 * |phi (s / 2) re|) * mx max (|Y ·|), by positivity,
    F * (a * ∑ j, pp (s / 2) re j * (τ * Y) j - b * phi (s / 2) re * ∑ j, pp (s / 2) re j * Y j), fun z y => ?_, ?_⟩
  --> z y : ℝ
  --> ⊢ pair (s / 2) s a b z y t q ε F = z * (F * (a * ∑ j, pp (s / 2) re j * (τ * Y) j - b * phi (s / 2) re * ∑ j, pp (s / 2) re j * Y j)) + (y * (|F| * |a| * (mx max (τ * Y) - mx min (τ * Y)) + |F| * |b| * (osc (s / 2) re + 2 * |phi (s / 2) re|) * mx max fun x => |Y x|)) ^ 2 * …
  · simp only [pair, ← r, max_eq_left R.1, min_eq_left R.2, ← phi.eq_def, mul_assoc z]
    refine congrArg₂ (· + ·) (congrArg₂ (fun u v => z * (F * (a * u - b * phi (s / 2) re * v))) ?_ ?_) rfl <;>
      simp only [Pi.mul_apply, Y, mul_add _ L (G _), mul_add (pp ..), sum_add_distrib, R.pm.cst, phi_eq] <;>
      simp only [Fin.sum_univ_five, pp, pk, τ, G, H, d, L, Fin.coe_ofNat_eq_mod, Nat.reduceMod] <;> ring
  --> ⊢ … ≤ F * (a * ∑ j, pp (s / 2) re j * (τ * Y) j - b * phi (s / 2) re * ∑ j, pp (s / 2) re j * Y j) + … * (|F| * |a| * (mx max (τ * Y) - mx min (τ * Y)) + |F| * |b| * (osc (s / 2) re + 2 * |phi (s / 2) re|) * mx max fun x => |Y x|)
  have t1 := P.tv R.pm v; have t2 := P.tv R.pm R.le_osc; have t4 := P.ab w
  --> t1 : |∑ j, p j * (τ * Y) j - ∑ j, pp (s / 2) re j * (τ * Y) j| ≤ (∑ j, max (p j - pp (s / 2) re j) 0) * (mx max (τ * Y) - mx min (τ * Y))
  --> t2 : |∑ j, p j * tau (tt (s / 2) ↑j) re - ∑ j, pp (s / 2) re j * tau (tt (s / 2) ↑j) re| ≤ (∑ j, max (p j - pp (s / 2) re j) 0) * osc (s / 2) re
  --> t4 : |∑ j, p j * Y j| ≤ mx max fun x => |Y x|
  have t3 := P.tv R.pm fun i j => sub_le_sub (abs_le.1 (w i)).2 (abs_le.1 (w j)).1
  --> t3 : |∑ j, p j * Y j - ∑ j, pp (s / 2) re j * Y j| ≤ (∑ j, max (p j - pp (s / 2) re j) 0) * ((mx max fun x => |Y x|) - -mx max fun x => |Y x|)
  rw [← phi_eq] at t2
  --> t2 : |∑ j, p j * tau (tt (s / 2) ↑j) re - phi (s / 2) re| ≤ (∑ j, max (p j - pp (s / 2) re j) 0) * osc (s / 2) re
  trans F * (a * ∑ j, p j * (τ * Y) j - b * (∑ j, p j * τ j) * ∑ j, p j * Y j)
  --> ⊢ … ≤ F * (a * ∑ j, p j * (τ * Y) j - (b * ∑ j, p j * τ j) * ∑ j, p j * Y j)
  · simp only [τ]; generalize ∑ j, p j * tau _ _ = φ; simp only [mul_sum, ← sum_sub_distrib]; refine sum_le_sum fun j _ => le_of_eq ?_
    --> φ : ℝ;  j : Fin 5;  x✝ : j ∈ univ
    --> ⊢ 16 * (p j * (Th s (q + -tau (tt (s / 2) ↑j) ε * F ^ 2) / 16 * (1 + t * (q + -tau (tt (s / 2) ↑j) ε * F ^ 2)) * (F / (1 + t * q)) * (a * tau (tt (s / 2) ↑j) re - b * φ))) = F * (a * (p j * ((fun j => tau (tt (s / 2) ↑j) re) * Y) j) - b * φ * (p j * Y j))
    simp only [Pi.mul_apply, Y, G, H, d, L, max_eq_left (Q j).1, min_eq_left (Q j).2, Th, tau.eq_def t]; have := mul_comm t q ▸ N; /-> this : 0 < 1 + q * t  ⊢ (long) -/ field
  --> ⊢ F * (a * ∑ j, p j * (τ * Y) j - (b * ∑ j, p j * τ j) * ∑ j, p j * Y j) ≤ …
  have X0 : 0 ≤ ∑ j, max (p j - pp (s / 2) re j) 0 := by positivity
  have k (a : ℝ) {x y} (h : |x| ≤ y) : a * x ≤ |a| * y := by grw [← h, ← abs_mul, ← le_abs_self]
  replace t1 := k (F * a) t1; replace t3 := k (-F * b * phi (s / 2) re) t3; replace t2 := k (-F * b) (norm_mul_le_of_le (α := ℝ) t2 t4)
  --> t1 : F * a * (∑ j, p j * (τ * Y) j - ∑ j, pp (s / 2) re j * (τ * Y) j) ≤ |F * a| * (… * (mx max (τ * Y) - mx min (τ * Y)))
  --> t3 : -F * b * phi (s / 2) re * (∑ j, p j * Y j - ∑ j, pp (s / 2) re j * Y j) ≤ |-F * b * phi (s / 2) re| * (… * …)
  --> t2 : -F * b * ((∑ j, p j * tau (tt (s / 2) ↑j) re - phi (s / 2) re) * ∑ j, p j * Y j) ≤ |-F * b| * (… * mx max fun x => |Y x|)
  simp only [abs_mul, abs_neg, τ] at t1 t2 t3 ⊢; linear_combination t1 + t2 + t3

omit A in
lemma P_cst (a : ℝ) [Ell fun _ => a] {x u} (g : Grd .univ u) (h : ∀ z, dv u z = dv x z) (hx : L2 x) (e) : PP (fun _ => a) x e = a⁻¹ * u e :=
  congrFun (P_unique (g.mul _) (by simp [(Ell.pos (fun _ => a) 0).ne', h]) hx) e
omit A in
lemma Q_det (c d x y) [Ell c] [Ell d] (h : ∀ e, c e ≤ d e) (hx : L2 x) (hy : L2 y) : (QQ c x y - QQ d x y) ^ 2 ≤ (QQ c x x - QQ d x x) * (QQ c y y - QQ d y y) ∧ 0 ≤ QQ c x x - QQ d x x := by
  have k {x y} (_ : L2 x) (_ : L2 y) := (((hQ .univ c x y).add (hQ .univ d x y)).sub ((P_grd .univ d x).weak c y)).sub ((P_grd .univ d y).weak c x)
  --> k : ∀ {x y : Bond → ℝ}, L2 x → L2 y → HasSum (fun b => PP c y b * (c b * PP c x b) + PP d y b * (d b * PP d x b) - PP d x b * (c b * PP c y b) - PP d y b * (c b * PP c x b)) (QQ c x y + QQ d x y - dot y (PP d x) - dot x (PP d y))
  have (t u : ℝ) := ((((k hx hx).mul_left (t ^ 2)).add ((k hx hy).mul_left (2 * t * u))).add ((k hy hy).mul_left (u ^ 2))).nonneg fun e => by
    --> t u : ℝ;  e : Bond
    --> ⊢ 0 ≤ t ^ 2 * (PP c x e * (c e * PP c x e) + PP d x e * (d e * PP d x e) - PP d x e * (c e * PP c x e) - PP d x e * (c e * PP c x e)) + 2 * t * u * (PP c y e * (c e * PP c x e) + PP d y e * (d e * PP d x e) - PP d x e * (c e * PP c y e) - PP d y e * (c e * PP c x e)) + u ^ 2 * (PP c y e * (c e * PP c y e) + PP d y e * (d e * PP d y e) - PP d y e * (c e * PP c y e) - PP d y e * (c e * PP c y e))
    linear_combination (t * PP d x e + u * PP d y e) ^ 2 * h e + (t * PP d x e + u * PP d y e - t * PP c x e - u * PP c y e) ^ 2 * Ell.pos c e
  --> this : ∀ (t u : ℝ), 0 ≤ t ^ 2 * (QQ c x x + QQ d x x - dot x (PP d x) - dot x (PP d x)) + 2 * t * u * (QQ c x y + QQ d x y - dot y (PP d x) - dot x (PP d y)) + u ^ 2 * (QQ c y y + QQ d y y - dot y (PP d y) - dot y (PP d y))
  simp only [← QΛ.eq_def] at this; /-> this : ∀ (t u : ℝ), 0 ≤ t ^ 2 * (QQ c x x + QQ d x x - QQ d x x - QQ d x x) + 2 * t * u * (QQ c x y + QQ d x y - QQ d y x - QQ d x y) + u ^ 2 * (QQ c y y + QQ d y y - QQ d y y - QQ d y y) -/ exact ⟨sq_le_of_quad fun t => by rw [Q_comm .univ d y x] at this; linarith [this t 1], by linarith [this 1 0]⟩
def Sm (s c : ℕ) (e : Bond) : Prop := (if s = 1 then 3 else 7.5) * |(if s % 2 = 0 then dip 0 else g0) e| ≤ cc s c 3
lemma slack_le (h : Sm s c e) {d} (o : (MM (s / 2)).Ok d) (j) (p : j = 0 ∨ j = 4) :
    |Pv s (update d e 1) e| - cc s c 3 ≤ √((qv s (update d e 1) - qq s j) * (rb (net s d) e - rr (s / 2) j)) := by
  have k : (MM (s / 2)).Ok fun _ => mc (s / 2) j := fun _ => Mix.c_mem _ ⟨j, by omega⟩
  --> k : (MM (s / 2)).Ok fun x => mc (s / 2) j
  have := o.ell; have := k.ell; have c0 := mc_pos (s / 2) j; have c1 := (mc_mem (s / 2) j).2
  --> this✝ : Ell d;  this : Ell fun x => mc (s / 2) j;  c0 : 0 < mc (s / 2) j;  c1 : mc (s / 2) j ≤ 2.5
  have Q {d} (o : (MM (s / 2)).Ok d) := And.intro (o.up e (MM (s / 2)).mid).rq ((o.net s).rg e)
  --> Q : ∀ {d : Bond → ℝ}, (MM (s / 2)).Ok d → Rq s (qv s (update d e 1)) ∧ Rg (s / 2) (rb (net s d) e)
  have a : |Pv s (update (fun _ => mc (s / 2) j) e 1) e| ≤ cc s c 3 := by
    have r := (k.rg e).mem; have q := (Q k).1.mem
    --> r : 0 < rb (fun x => mc (s / 2) j) e ∧ rb (fun x => mc (s / 2) j) e ≤ 0.95
    --> q : 0 < qv s (update (fun x => mc (s / 2) j) e 1) ∧ qv s (update (fun x => mc (s / 2) j) e 1) ≤ 4
    rw [rb, P_reset _ _ _, P_cst _ (dip_grd e) (dv_dip e) (.δ e), show dip e e = 1 / 3 by
      rw [← dip_norm e, (dip_grd e).eq _ _ (fun z _ => dv_dip e z) (dip_grd e).1, dot_δ]] at r
    --> r : 0 < Nb (fun x => mc (s / 2) j) e * ((mc (s / 2) j)⁻¹ * (1 / 3)) ∧ Nb (fun x => mc (s / 2) j) e * ((mc (s / 2) j)⁻¹ * (1 / 3)) ≤ 0.95
    grw [← show _ ≤ _ from h, (Pv_eq ..).1, P_reset _ _ _, P_cst _ (u := if s % 2 = 0 then dip 0 else g0) (by split_ifs; /-> h✝ : s % 2 = 0  ⊢ Grd Set.univ (dip 0) -/ exacts [dip_grd 0, g0_grd])
      (by unfold src; split_ifs <;> simp [dv_dip]) (src_l2 s), ← mul_assoc (Nb ..), abs_mul, abs_mul, abs_le (a := Nb _ _ * _) (b := 3) |>.2 ⟨by linarith, by linarith⟩, ← mul_assoc, (A.up ..).2]
    --> ⊢ |1 + (tz s fun x => mc (s / 2) j) * qv s …| * 3 * |(if s % 2 = 0 then dip 0 else g0) e| ≤ (if s = 1 then 3 else 7.5) * |(if s % 2 = 0 then dip 0 else g0) e|
    gcongr; rcases s_cases s with z | rfl; swap; simp [tz]
    --> z : s % 2 = 0
    --> ⊢ |1 + (tz s fun x => mc (s / 2) j) * qv s (update (fun x => mc (s / 2) j) e 1)| * 3 ≤ if s = 1 then 3 else 7.5
    have := ((Q k).1.rg z).mem; grw [tz, if_pos z, if_neg (by omega), abs_le (b := 2.5) |>.2 (by constructor <;> nlinarith only [this, c0, c1])]; /-> this : 0 < qv s (update (fun x => mc (s / 2) j) e 1) ∧ qv s (update (fun x => mc (s / 2) j) e 1) ≤ 0.95  ⊢ 2.5 * 3 ≤ 7.5 -/ norm_num
  --> a : |Pv s (update (fun x => mc (s / 2) j) e 1) e| ≤ cc s c 3
  grw [← a, abs_sub_abs_le_abs_sub]; apply abs_le_sqrt
  --> ⊢ (Pv s (update d e 1) e - Pv s (update (fun x => mc (s / 2) j) e 1) e) ^ 2 ≤ (qv s (update d e 1) - qq s j) * (rb (net s d) e - rr (s / 2) j)
  have D (c d) [Ell c] [Ell d] (h : ∀ b, c b ≤ d b) := Q_det (update (net s c) e 1) (update (net s d) e 1) (δ e) (src s) (by clear * - h; unfold net; grind) (.δ e) (src_l2 s)
  --> D : ∀ (c d : Bond → ℝ) [Ell c] [Ell d], (∀ (b : Bond), c b ≤ d b) → (QQ (update (net s c) e 1) (δ e) (src s) - QQ (update (net s d) e 1) (δ e) (src s)) ^ 2 ≤ (QQ (update (net s c) e 1) (δ e) (δ e) - QQ (update (net s d) e 1) (δ e) (δ e)) * (QQ (update (net s c) e 1) (src s) (src s) - QQ (update (net s d) e 1) (src s) (src s)) ∧ 0 ≤ QQ (update (net s c) e 1) (δ e) (δ e) - QQ (update (net s d) e 1) (δ e) (δ e)
  obtain ⟨⟨_, _⟩, _, _⟩ := Q o; obtain ⟨⟨_, _⟩, _, _⟩ := Q k
  --> left✝³ : qq s 4 ≤ qv s (update d e 1);  right✝³ : qv s (update d e 1) ≤ qq s 0
  --> left✝² : rr (s / 2) 4 ≤ rb (net s d) e;  right✝² : rb (net s d) e ≤ rr (s / 2) 0
  --> left✝¹ : qq s 4 ≤ qv s (update (fun x => mc (s / 2) j) e 1)
  --> right✝¹ : qv s (update (fun x => mc (s / 2) j) e 1) ≤ qq s 0
  --> left✝ : rr (s / 2) 4 ≤ rb (net s fun x => mc (s / 2) j) e
  --> right✝ : rb (net s fun x => mc (s / 2) j) e ≤ rr (s / 2) 0
  simp only [Q_δ, ← rb.eq_def] at D; simp only [← (A.up ..).1, ← qv.eq_def, ← Pv.eq_def] at D
  --> D : ∀ (c d : Bond → ℝ) [Ell c] [Ell d], (∀ (b : Bond), c b ≤ d b) → (Pv s (update c e 1) e - Pv s (update d e 1) e) ^ 2 ≤ (rb (net s c) e - rb (net s d) e) * (qv s (update c e 1) - qv s (update d e 1)) ∧ 0 ≤ rb (net s c) e - rb (net s d) e
  rcases p with rfl | rfl <;> [have := D (fun _ => mc (s / 2) 0) d (o · |>.1); have := D d (fun _ => mc (s / 2) 4) (o · |>.2)] <;> obtain ⟨u, v⟩ := this
  --> k : (MM (s / 2)).Ok fun x => mc (s / 2) 0;  this : Ell fun x => mc (s / 2) 0;  c0 : 0 < mc (s / 2) 0
  --> c1 : mc (s / 2) 0 ≤ 2.5;  a : |Pv s (update (fun x => mc (s / 2) 0) e 1) e| ≤ cc s c 3
  --> left✝¹ : qq s 4 ≤ qv s (update (fun x => mc (s / 2) 0) e 1)
  --> right✝¹ : qv s (update (fun x => mc (s / 2) 0) e 1) ≤ qq s 0
  --> left✝ : rr (s / 2) 4 ≤ rb (net s fun x => mc (s / 2) 0) e
  --> right✝ : rb (net s fun x => mc (s / 2) 0) e ≤ rr (s / 2) 0
  --> u : (Pv s (update (fun x => mc (s / 2) 0) e 1) e - Pv s (update d e 1) e) ^ 2 ≤ (rb (net s fun x => mc (s / 2) 0) e - rb (net s d) e) * (qv s (update (fun x => mc (s / 2) 0) e 1) - qv s (update d e 1))
  --> v : 0 ≤ rb (net s fun x => mc (s / 2) 0) e - rb (net s d) e
  --> ⊢ (Pv s (update d e 1) e - Pv s (update (fun x => mc (s / 2) 0) e 1) e) ^ 2 ≤ (qv s (update d e 1) - qq s 0) * (rb (net s d) e - rr (s / 2) 0)
  rw [← neg_sq, ← neg_mul_neg]; simp only [neg_sub]
  --> ⊢ (… - Pv s (update d e 1) e) ^ 2 ≤ (qq s 0 - qv s (update d e 1)) * (rr (s / 2) 0 - rb (net s d) e)
  all_goals refine u.trans ?_; rw [mul_comm]; apply mul_le_mul _ _ v <;> linarith
variable (hc : c < min (ncl s) 8 ∧ Sm s c e) (ha : |a| ≤ cc s c 0) (hb : |b| ≤ cc s c 1) (hy : |y| ≤ cc s c 2)
include hc ha hb hy
lemma pO_le (l) : pO s e a b 8 y (cn(s / 2) l) ∈ Set.Icc (-32) (valI (top s c 0)) ∧ pO s e a b 0 0.125 (cn(s / 2) l) ≤ valI (top s c 1) ∧
    Qk s c (qv s (update (cn(s / 2) l) e 1)) (rb (net s (cn(s / 2) l)) e) (pO s e a b 8 y (cn(s / 2) l)) := by
  have Q := ((Mix.ok _ l).up e (MM (s / 2)).mid).rq; have R := (((MM (s / 2)).ok l).net s).rg e
  --> Q : Rq s (qv s (update (cn(s / 2) l) e 1));  R : Rg (s / 2) (rb (net s (cn(s / 2) l)) e)
  obtain ⟨_, _, _, p, q, r, t⟩ := prior_spec s 3 c l (by simp; omega) (w := Pv s (update (cn(s / 2) l) e 1) e) Q R <| abs_le_of_sq_le_sq' (by
    --> ⊢ Pv s (update (cn(s / 2) l) e 1) e ^ 2 ≤ 2 ^ 2
    grw [Pv, ← Q_δ, Q_cs _ _ _ _, ← qv, (A.up ..).1, Q_δ, ← rb]; nlinarith [R.mem, Q.mem]) zero_le_two
  --> p : In (qv s (update (cn(s / 2) l) e 1)) w✝²;  q : In (rb (net s (cn(s / 2) l)) e) w✝¹
  --> r : In (Pv s (update (cn(s / 2) l) e 1) e) w✝
  --> t : test 3 s c (cstI (tz s (cn(s / 2) l))) w✝² w✝¹ w✝ = 1
  have h := slack_le A hc.2 (Mix.ok _ l); simp only [test] at t
  --> h : ∀ (j : ℕ), j = 0 ∨ j = 4 → |Pv s (update (cn(s / 2) l) e 1) e| - cc s c 3 ≤ √((qv s (update (cn(s / 2) l) e 1) - qq s j) * (rb (net s (cn(s / 2) l)) e - rr (s / 2) j))
  rw [if_neg (by simp), if_neg (by simp), if_neg (by simp), if_neg fun k => (below0 k (.slack (k := cc s c 3) (by simp [iv, In.cst]) p q r)).not_ge
    (have u (j) := A.two (cn(s / 2) (update l e j)) ▸ rq s (update l e j); by
      --> t : (if below (slackI s (iv s c 11) w✝² w✝¹ w✝) 1073741824 = 1 then 1 else min (below (pairI (s / 2) s (iv s c 0) (iv s c 1) (iv s c 4) (iv s c 2) (cstI (tz s (cn(s / 2) l))) w✝² w✝¹ w✝) (min (top s c 0) (tb s c (celL w✝²) (celL w✝¹)))) (below (pairI (s / 2) s (iv s c 0) (iv s c 1) (iv s c 3) (iv s c 5) (cstI (tz s (cn(s / 2) l))) w✝² w✝¹ w✝) (top s c 1))) = 1
      --> k : below (slackI s (iv s c 11) w✝² w✝¹ w✝) 1073741824 = 1
      --> u : ∀ (j : Fin 5), Rq s (qv s (update (cn(s / 2) (update l e j)) e 1) + -tau (cn(s / 2) (update l e j) e - 1) (rb (net s (cn(s / 2) (update l e j))) e) * Pv s (update (cn(s / 2) (update l e j)) e 1) e ^ 2)
      --> ⊢ 0 ≤ slack s (cc s c 3) (qv s (update (cn(s / 2) l) e 1)) (rb (net s (cn(s / 2) l)) e) (Pv s (update (cn(s / 2) l) e 1) e)
      simp [A.up, ← tt.eq_def, Rq] at u; exact le_min (le_min (by linarith! [(u 0).2]) (by linarith! [(u 4).1])) (by linarith only [le_min (h 0 (by simp)) (h 4 (by simp))]))] at t
  --> t : min (below (pairI (s / 2) s (iv s c 0) (iv s c 1) (iv s c 4) (iv s c 2) (cstI (tz s (cn(s / 2) l))) w✝² w✝¹ w✝) (min (top s c 0) (tb s c (celL w✝²) (celL w✝¹)))) (below (pairI (s / 2) s (iv s c 0) (iv s c 1) (iv s c 3) (iv s c 5) (cstI (tz s (cn(s / 2) l))) w✝² w✝¹ w✝) (top s c 1)) = 1
  have m {a b c d} (h : min (below a b) (below c d) = 1) : below a b = 1 ∧ below c d = 1 := by clear * - h; grind [below]
  replace t := m t; simp [iv] at t
  --> t : below (pairI (s / 2) s (ivI (-cc s c 0) (cc s c 0)) (ivI (-cc s c 1) (cc s c 1)) (cstI 8) (ivI (-cc s c 2) (cc s c 2)) (cstI (tz s (cn(s / 2) l))) w✝² w✝¹ w✝) … = 1 ∧ below (pairI (s / 2) s (ivI (-cc s c 0) (cc s c 0)) (ivI (-cc s c 1) (cc s c 1)) (cstI 0) (cstI 0.125) (cstI (tz s (cn(s / 2) l))) w✝² w✝¹ w✝) (top s c 1) = 1
  have i (z) {y Y} (h : In y Y) := In.pair (m := s / 2) (s := s) (.ivl (abs_le.1 ha)) (.ivl (abs_le.1 hb)) (.cst z) h (.cst (tz s (cn(s / 2) l))) p q r
  --> i : ∀ (z : ℝ) {y : ℝ} {Y : ℕ}, In y Y → In (pair (s / 2) s a b z y (tz s (cn(s / 2) l)) (qv s (update (cn(s / 2) l) e 1)) (rb (net s (cn(s / 2) l)) e) (Pv s (update (cn(s / 2) l) e 1) e)) (pairI (s / 2) s (ivI (-cc s c 0) (cc s c 0)) (ivI (-cc s c 1) (cc s c 1)) (cstI z) Y (cstI (tz s (cn(s / 2) l))) w✝² w✝¹ w✝)
  have u := below_q s t.1 (i _ (.ivl (abs_le.1 hy))) p q (by omega); /-> u : pair (s / 2) s a b 8 y (tz s (cn(s / 2) l)) (qv s (update (cn(s / 2) l) e 1)) (rb (net s (cn(s / 2) l)) e) (Pv s (update (cn(s / 2) l) e 1) e) ∈ Set.Icc (-32) (valI (top s c 0)) ∧ Qk s c (qv s (update (cn(s / 2) l) e 1)) (rb (net s (cn(s / 2) l)) e) (pair (s / 2) s a b 8 y (tz s (cn(s / 2) l)) (qv s (update (cn(s / 2) l) e 1)) (rb (net s (cn(s / 2) l)) e) (Pv s (update (cn(s / 2) l) e 1) e)) -/ exact ⟨u.1, (below_spec t.2 (i _ (.cst _))).2.le, u.2⟩
omit A hc ha hb hy in
@[fun_prop] lemma mpO (z) : Measurable fun l => pO s e a b z y (cn(s / 2) l) := by
  apply meas_pair _ _ _ _ _ _ (btz s).1 <;> apply Continuous.measurable <;> fun_prop [qv, Pv]
theorem pair_le (y0 : 0 < y) : 128 * ∫ l, TE s a b e l ∂ρ (s / 2) ≤
    ∫ l, pO s e a b 8 y (cn(s / 2) l) ∂ρ (s / 2) + Λm * (16 * 1e-11 / y ^ 2 + 64 * mE (s / 2) 3 * √(valI (top s c 1))) := by
  have p := pO_le A hc ha hb hy; have v := BM.of (p · |>.1)
  --> p : ∀ (l : Lab), pO s e a b 8 y (cn(s / 2) l) ∈ Set.Icc (-32) (valI (top s c 0)) ∧ pO s e a b 0 0.125 (cn(s / 2) l) ≤ valI (top s c 1) ∧ Qk s c (qv s (update (cn(s / 2) l) e 1)) (rb (net s (cn(s / 2) l)) e) (pO s e a b 8 y (cn(s / 2) l))
  --> v : BM fun x => pO s e a b 8 y (cn(s / 2) x)
  have q (l) : 8 * √(pO s e a b 0 0.125 (cn(s / 2) l)) ∈ Set.Icc 0 (8 * √(valI (top s c 1))) := ⟨by simp, by grw [(p l).2.1]⟩
  have x := X_le' (s / 2) e (by fun_prop) (by simp [Free, pO, A.up]) q (L := y ^ 2 / 8) (by positivity)
  --> x : ∫ (l : Lab), XW (s / 2) e l * (8 * √(pO s e a b 0 0.125 (cn(s / 2) l))) - y ^ 2 / 8 * (eps (s / 2) (rb (cn(s / 2) l) e) * (8 * √(pO s e a b 0 0.125 (cn(s / 2) l))) ^ 2) ∂ρ (s / 2) ≤ Λm * (1e-11 / (4 * (y ^ 2 / 8)) + mE (s / 2) 3 * (8 * √(valI (top s c 1))))
  have u := ((bXW (s / 2) e).mul (.of q)).sub ((BM.const (y ^ 2 / 8)).mul ((beps (s / 2) e).mul ((BM.of q).pow 2)))
  --> u : BM fun x => XW (s / 2) e x * (8 * √(pO s e a b 0 0.125 (cn(s / 2) x))) - y ^ 2 / 8 * (eps (s / 2) (rb (cn(s / 2) x) e) * (8 * √(pO s e a b 0 0.125 (cn(s / 2) x))) ^ 2)
  have := bmono (ρ (s / 2)) (f := fun l => 128 * ∑ j, ps (s / 2) e l j * TE s a b e (update l e j)) (g := fun l => pO s e a b 8 y (cn(s / 2) l) +
    8 * (XW (s / 2) e l * (8 * √(pO s e a b 0 0.125 (cn(s / 2) l))) - y ^ 2 / 8 * (eps (s / 2) (rb (cn(s / 2) l) e) * (8 * √(pO s e a b 0 0.125 (cn(s / 2) l))) ^ 2))) (fun l => by
      --> l : Lab
      --> ⊢ 128 * ∑ j, ps (s / 2) e l j * TE s a b e (update l e j) ≤ pO s e a b 8 y (cn(s / 2) l) + 8 * (XW (s / 2) e l * (8 * √(pO s e a b 0 0.125 (cn(s / 2) l))) - y ^ 2 / 8 * (eps (s / 2) (rb (cn(s / 2) l) e) * (8 * √(pO s e a b 0 0.125 (cn(s / 2) l))) ^ 2))
      obtain ⟨Y, Y0, V, h, k⟩ := pO_spec (a := a) (b := b) A l
      --> Y : ℝ;  Y0 : Y ≥ 0;  V : ℝ
      --> h : ∀ (z y : ℝ), pO s e a b z y (cn(s / 2) l) = z * V + (y * Y) ^ 2 * (1 + z * (0.125 * (eps (s / 2) (rb (cn(s / 2) l) e) - 1)))
      --> k : 16 * ∑ j, ps (s / 2) e l j * TE s a b e (update l e j) ≤ V + XX (s / 2) e l * Y
      simp only [h, zero_mul, zero_add, add_zero, mul_one]; grw [sqrt_sq (by positivity), ← XX_le]; linarith) (hg := v.add ((BM.const _).mul u))
  --> this : ∫ (x : Lab), 128 * ∑ j, ps (s / 2) e x j * TE s a b e (update x e j) ∂ρ (s / 2) ≤ ∫ (x : Lab), pO s e a b 8 y (cn(s / 2) x) + 8 * (XW (s / 2) e x * (8 * √(pO s e a b 0 0.125 (cn(s / 2) x))) - y ^ 2 / 8 * (eps (s / 2) (rb (cn(s / 2) x) e) * (8 * √(pO s e a b 0 0.125 (cn(s / 2) x))) ^ 2)) ∂ρ (s / 2)
  rw [badd v ((BM.const _).mul u), integral_const_mul, integral_const_mul, ← res _ e _] at this
  --> this : 128 * ∫ (l : Lab), TE s a b e l ∂ρ (s / 2) ≤ ∫ (x : Lab), pO s e a b 8 y (cn(s / 2) x) ∂ρ (s / 2) + 8 * ∫ (a_1 : Lab), XW (s / 2) e a_1 * (8 * √(pO s e a b 0 0.125 (cn(s / 2) a_1))) - y ^ 2 / 8 * (eps (s / 2) (rb (cn(s / 2) a_1) e) * (8 * √(pO s e a b 0 0.125 (cn(s / 2) a_1))) ^ 2) ∂ρ (s / 2)
  grw [this, x]; apply le_of_eq; /-> ⊢ ∫ (x : Lab), pO s e a b 8 y (cn(s / 2) x) ∂ρ (s / 2) + 8 * (Λm * (1e-11 / (4 * (y ^ 2 / 8)) + mE (s / 2) 3 * (8 * √(valI (top s c 1))))) = … -/ field

omit hc ha hb hy in
theorem far_le (κ0 : 0 < cm (s / 2) 3) (y0 : 0 < y) : ∫ l, TE s a b e l ∂ρ (s / 2) ≤ (a - b) ^ 2 * (y * HH (s / 2) (hs (s / 2) 0)) + ∫ l,
    (Th s (qv s (cn(s / 2) l)) / 16) ^ 2 / (4 * y) * |√(cn(s / 2) l e) * Pv s (cn(s / 2) l) e| ^ 2 +
    cm (s / 2) 3 * lip s (tz s (cn(s / 2) l)) (qv s (cn(s / 2) l)) * (|a| * |√(cn(s / 2) l e) * Pv s (cn(s / 2) l) e| ^ 3) ∂ρ (s / 2) := by
  have := res_le (s / 2) e (f := fun l => a * TE s 1 1 e l)
    (g := fun l => |a| * (cm (s / 2) 3 * lip s (tz s (cn(s / 2) l)) (qv s (cn(s / 2) l)) * |√(cn(s / 2) l e) * Pv s (cn(s / 2) l) e| ^ 3))
    (fun l => ?_) (hg := by unfold lip; /-> ⊢ BM fun l => |a| * (cm (s / 2) 3 * (ck s 3 + ck s 4 * max (tz s (cn(s / 2) l)) (ck s 5) + ck s 6 * qv s (cn(s / 2) l) ^ 2 * qv s (cn(s / 2) l) ^ 2 * qv s (cn(s / 2) l) ^ 2) * …) -/ fun_prop)
  --> this : ∫ (l : Lab), a * TE s 1 1 e l ∂ρ (s / 2) ≤ ∫ (l : Lab), |a| * (cm (s / 2) 3 * lip s (tz s (cn(s / 2) l)) (qv s (cn(s / 2) l)) * |√(cn(s / 2) l e) * Pv s (cn(s / 2) l) e| ^ 3) ∂ρ (s / 2)
  · rw [HH, ← imv _ e fun _ => _ ^ 2 * _]; apply le_of_add_le_add_right ((add_le_add_right this _).trans' _); simp only [hs_mv, cn_mv, rot_0, lip]; bcol
    refine bmono _ fun l => ?_
    --> l : Lab  ⊢ (long)
    have := (MM (s / 2)).cd_pos l e; simp only [TE, sq_abs, mul_pow, sq_sqrt this.le]; rw [← sub_nonneg]
    --> this : 0 < cn(s / 2) l e  ⊢ (long)
    convert (by positivity : 0 ≤ (2 * y * (a - b) * hs (s / 2) e l - Th s (qv s (cn(s / 2) l)) / 16 * cn(s / 2) l e * Pv s (cn(s / 2) l) e) ^ 2 / (4 * y * cn(s / 2) l e)) using 1
    field
  --> l : Lab
  --> ⊢ ∑ j, ps (s / 2) e l j * (a * TE s 1 1 e (update l e j)) ≤ ∑ j, ps (s / 2) e l j * (|a| * (cm (s / 2) 3 * lip s (tz s (cn(s / 2) (update l e j))) (qv s (cn(s / 2) (update l e j))) * |√(cn(s / 2) (update l e j) e) * Pv s (cn(s / 2) (update l e j)) e| ^ 3))
  have z (j) : tz s (cn(s / 2) (update l e j)) = tz s (cn(s / 2) l) := by simp [A.up]
  have L (i j) := lip_spec s l (rq s (update l e j)) (rq s (update l e i))
  have N (j) := (rq s (update l e j)).N0 l
  --> N : ∀ (j : Fin 5), 0 < 1 + tz s (cn(s / 2) l) * qv s (cn(s / 2) (update l e j))
  simp only [mul_left_comm _ a, mul_left_comm _ |a|, ← mul_sum, TE_up, one_mul, phs, z]
  --> ⊢ a * ∑ i, ps (s / 2) e l i * (Zv s (update l e i) * PP (update (cn(s / 2) l) e 1) (src s) e * (tau (tt (s / 2) ↑i) (rb (cn(s / 2) l) e) - ∑ j, ps (s / 2) e l j * tau (tt (s / 2) ↑j) (rb (cn(s / 2) l) e))) ≤ |a| * ∑ i, ps (s / 2) e l i * (cm (s / 2) 3 * lip s (tz s (cn(s / 2) l)) (qv s (cn(s / 2) (update l e i))) * |√(cn(s / 2) (update l e i) e) * Pv s (cn(s / 2) (update l e i)) e| ^ 3)
  grw [le_abs_self (a * _), abs_mul, (ps_pm ..).cov (L := fun j => lip s (tz s (cn(s / 2) l)) (qv s (cn(s / 2) (update l e j))) *
    |(1 + tz s (cn(s / 2) l) * qv s (cn(s / 2) (update l e j))) * PP (update (cn(s / 2) l) e 1) (src s) e| ^ 3)
    (fun j => mul_nonneg (L j j).1 (by positivity)) (fun i j => ?_) (cm (s / 2) 2)]
  --> ⊢ |a| * ∑ j, ps (s / 2) e l j * (lip s (tz s (cn(s / 2) l)) (qv s (cn(s / 2) (update l e j))) * |(1 + tz s (cn(s / 2) l) * qv s (cn(s / 2) (update l e j))) * …| ^ 3 * (… - cm (s / 2) 2) ^ 2) ≤ …
  · refine mul_le_mul_of_nonneg_left ((ps_pm ..).mono fun j => ?_) (by simp)
    --> j : Fin 5
    --> ⊢ … * … ≤ cm (s / 2) 3 * lip s (tz s (cn(s / 2) l)) (qv s (cn(s / 2) (update l e j))) * |√(cn(s / 2) (update l e j) e) * Pv s (cn(s / 2) (update l e j)) e| ^ 3
    have := (L j j).1; rw [Fe_eq s _ l e j, (Pv_eq ..).1, z, show tau _ _ = (cn(s / 2) (update l e j) e - 1) / Nb (cn(s / 2) (update l e j)) e by simp [tau, Nb, tt]]
    --> this : 0 ≤ lip s (tz s (cn(s / 2) l)) (qv s (cn(s / 2) (update l e j)))
    --> ⊢ … * |… * (Nb (cn(s / 2) (update l e j)) e * PP (cn(s / 2) (update l e j)) (src s) e)| ^ 3 * ((cn(s / 2) (update l e j) e - 1) / Nb (cn(s / 2) (update l e j)) e - cm (s / 2) 2) ^ 2 ≤ … * |√(cn(s / 2) (update l e j) e) * ((1 + tz s (cn(s / 2) l) * qv s (cn(s / 2) (update l e j))) * PP (cn(s / 2) (update l e j)) (src s) e)| ^ 3
    generalize update l e j = l' at this; have n := Nb_pos (s / 2) l' e
    --> l' : Bond → Fin 5;  this : 0 ≤ lip s (tz s (cn(s / 2) l)) (qv s (cn(s / 2) l'))
    --> n : 0 < Nb (cn(s / 2) l') e
    --> ⊢ lip s (tz s (cn(s / 2) l)) (qv s (cn(s / 2) l')) * |(1 + tz s (cn(s / 2) l) * qv s (cn(s / 2) l')) * (Nb (cn(s / 2) l') e * PP (cn(s / 2) l') (src s) e)| ^ 3 * ((cn(s / 2) l' e - 1) / Nb (cn(s / 2) l') e - cm (s / 2) 2) ^ 2 ≤ cm (s / 2) 3 * lip s (tz s (cn(s / 2) l)) (qv s (cn(s / 2) l')) * |√(cn(s / 2) l' e) * ((1 + tz s (cn(s / 2) l) * qv s (cn(s / 2) l')) * PP (cn(s / 2) l') (src s) e)| ^ 3
    simp only [abs_mul, mul_pow, abs_of_pos n, abs_of_nonneg (sqrt_nonneg _)]
    --> ⊢ … * (|1 + …| ^ 3 * (Nb (cn(s / 2) l') e ^ 3 * |PP (cn(s / 2) l') (src s) e| ^ 3)) * … ≤ … * (√(cn(s / 2) l' e) ^ 3 * (|1 + …| ^ 3 * |PP (cn(s / 2) l') (src s) e| ^ 3))
    grw [pow_succ √_, sq_sqrt (Mix.cd_pos ..).le, ← (tst1_spec _ l' e).1.1.le]; apply le_of_eq; /-> ⊢ … = … * ((cn(s / 2) l' e - 1 - cm (s / 2) 2 * Nb (cn(s / 2) l') e) ^ 2 / cm (s / 2) 3 * Nb (cn(s / 2) l') e * …) -/ field
  --> i j : Fin 5
  --> ⊢ |… - Zv s (update l e j) * PP (update (cn(s / 2) l) e 1) (src s) e| ≤ lip s (tz s (cn(s / 2) l)) (qv s (cn(s / 2) (update l e j))) * |(1 + tz s (cn(s / 2) l) * qv s (cn(s / 2) (update l e j))) * PP (update (cn(s / 2) l) e 1) (src s) e| ^ 3 * |… - …|
  have q (j) := (div_eq_iff (N j).ne').2 (((z j ▸ (Pv_eq s (cn(s / 2) (update l e j)) e).2.1).trans (mul_comm ..)).trans (congrArg (· * _) (Q_reset _ _ _ e)))
  --> q : ∀ (j : Fin 5), qv s (cn(s / 2) (update l e j)) / (1 + tz s (cn(s / 2) l) * qv s (cn(s / 2) (update l e j))) = QQ (update (cn(s / 2) (update l e j)) e 1) (src s) (src s) - tau (cn(s / 2) (update l e j) e - 1) (rb (cn(s / 2) (update l e j)) e) * (PP (update (cn(s / 2) (update l e j)) e 1) (src s) e * PP (update (cn(s / 2) (update l e j)) e 1) (src s) e)
  simp only [Zv, z]; grw [← sub_mul, abs_mul, (L i j).2, q, q]; simp only [abs_mul, abs_of_pos (N j)]
  simp [← sub_mul, tt, abs_sub_comm]; apply le_of_eq; rw [← abs_mul_abs_self]; ring
omit A hc ha hb hy s3 N1 NCf NFf NMf NTf NGf in
lemma cdist (a b : ℕ) : Numerics.dist a b = |(a - b : ℝ)| := by rw [← dist_eq_abs, Nat.cast_natAbs]; simp

end XY
end
end

section -- X.Heat

open MeasureTheory Filter Topology Finset Real
open Problem (Site)
noncomputable section
namespace XY
open Numerics
open Function (update)

def TT (k : Mom) : ℝ := 1 - lam k / 12
lemma TT_mem (k) (n : ℕ) : 0 ≤ TT k ^ n ∧ TT k ^ n ≤ 1 := by
  have := lam_mem k; /-> this : 0 ≤ lam k ∧ lam k ≤ 12 -/ refine ⟨pow_nonneg ?_ n, pow_le_one₀ ?_ ?_⟩ <;> unfold TT <;> linarith
def hk (n : ℕ) : Site → ℝ := (Tw ^ n) (δ 0)
lemma hk_succ (n x) : hk (n + 1) x = hk n x + lap (hk n) x / 12 := Tw_succ ..
lemma hk_hat : ∀ n, Hat (hk n) (TT · ^ n)
  | 0 => Hat.one.cg
  | n + 1 => ((hk_hat n).add ((hk_hat n).lap.mul 12⁻¹)).cg (fun _ => by rw [hk_succ]; ring) fun _ => by rw [TT]; /-> ⊢ (1 - lam x✝ / 12) ^ (n + 1) = (1 - lam x✝ / 12) ^ n + 12⁻¹ * (-lam x✝ * (1 - lam x✝ / 12) ^ n) -/ ring
@[fun_prop] lemma hk_fs (n) : Fs (hk n) := (hk_hat n).1
def nkf (N : ℕ) (x : Site) : ℝ := 144⁻¹ * ∑ i ∈ range N, ∑ j ∈ range N, hk (i + j) x
def gs (N : ℕ) (k : Mom) : ℝ := (∑ i ∈ range N, TT k ^ i) / 12
lemma nkf_hat (N) : Hat (nkf N) (gs N · ^ 2) := ((Hat.sum (range N) fun i => .sum (range N) fun j => hk_hat (i + j)).mul 144⁻¹).cg (fun _ => rfl) fun _ => by
  --> ⊢ gs N x✝ ^ 2 = 144⁻¹ * ∑ i ∈ range N, ∑ i_1 ∈ range N, TT x✝ ^ (i + i_1)
  simp only [pow_add, ← sum_mul_sum, gs]; /-> ⊢ ((∑ i ∈ range N, TT x✝ ^ i) / 12) ^ 2 = 144⁻¹ * ((∑ i ∈ range N, TT x✝ ^ i) * ∑ i ∈ range N, TT x✝ ^ i) -/ ring
@[fun_prop] lemma nkf_fs (n) : Fs (nkf n) := (nkf_hat n).1
lemma lam_gs (N k) : lam k * gs N k = 1 - TT k ^ N := by rw [← mul_neg_geom_sum, gs, TT]; /-> ⊢ lam k * ((∑ i ∈ range N, (1 - lam k / 12) ^ i) / 12) = (1 - (1 - lam k / 12)) * ∑ i ∈ range N, (1 - lam k / 12) ^ i -/ ring
lemma nkf_lim {f} (h : C0 f) : Tendsto (fun N => dot (lap (lap (nkf N))) f) atTop (𝓝 (f 0)) := by
  refine (((((h.walk 0).const_mul 2).const_sub (f 0)).add ((h.walk 0).comp (tendsto_id.atTop_add_atTop tendsto_id))).congr fun N => ?_).trans (by simp)
  --> N : ℕ
  --> ⊢ f 0 - 2 * (Tw ^ N) f 0 + ((fun n => (Tw ^ n) f 0) ∘ fun x => id x + id x) N = dot (lap (lap (nkf N))) f
  rw [(nkf_hat N).lap.lap.uniq ((Hat.one.sub ((hk_hat N).mul 2)).add (hk_hat (N + N))) fun k => by linear_combination congr($(lam_gs N k) ^ 2)]
  --> ⊢ … = dot (fun x => δ 0 x - 2 * hk N x + hk (N + N) x) f
  flin; /-> ⊢ … = dot (δ 0) f - 2 * dot (hk N) f + dot (hk (N + N)) f -/ simp [hk, Tw_dot (.δ 0)]
lemma nkf_lim2 (x a b) : Tendsto (fun N => nkf N (x + a - b) - nkf N (x + a) - nkf N (x - b) + nkf N x) atTop
    (𝓝 (KK (x + a - b) - KK (x + a) - KK (x - b) + KK x)) := by
  have (N y : _) : dot (lap (lap (nkf N))) (fun z => KK (z - -y)) = nkf N y := by
    rw [lap_dot (by fun_prop), lap_dot (by fun_prop), funext (lap_sh _ _), funext (lap_sh _ _), funext lap_K,
      show lap (-GG ·) = (-lap GG ·) by ext; simp [lap, Fin.sum_univ_three]; /-> ⊢ -GG (x✝ + ee 0) + -GG (x✝ - ee 0) + 2 * GG x✝ + (-GG (x✝ + ee 1) + -GG (x✝ - ee 1) + 2 * GG x✝) + (-GG (x✝ + ee 2) + -GG (x✝ - ee 2) + 2 * GG x✝) = 3 * (2 * GG x✝) - (GG (x✝ + ee 0) + GG (x✝ - ee 0) + (GG (x✝ + ee 1) + GG (x✝ - ee 1)) + (GG (x✝ + ee 2) + GG (x✝ - ee 2))) -/ ring]
    --> ⊢ (dot (nkf N) fun x => (fun x => -lap GG x) (x - -y)) = nkf N y
    simpa [lap_G, dot, δ, add_eq_zero_iff_eq_neg] using (nkf_hat N).ev 0 y
  refine ((nkf_lim ((K_lim a b).sh (-x))).congr fun N => ?_).trans (by simp)
  --> N : ℕ
  --> ⊢ (dot (lap (lap (nkf N))) fun x_1 => KK (x_1 - -x + a - b) - KK (x_1 - -x + a) - KK (x_1 - -x - b) + KK (x_1 - -x)) = …
  flin; simp only [← this]; simp only [sub_neg_eq_add, add_assoc, add_sub_assoc]
lemma nkf_lim1 (x) : Tendsto (fun N => nkf N x - nkf N 0) atTop (𝓝 (KK x)) :=
  (((nkf_lim2 0 x x).div_const (-2)).congr fun N => by rw [(nkf_hat N).ev 0]; simp; ring).trans (by simp [K_neg]; /-> ⊢ (-KK x - KK x) / -2 = KK x -/ ring)
lemma Nv_lim (e) : Tendsto (fun N => Nv (nkf N) e) atTop (𝓝 (Nv KK e)) := by simpa only [Nv, gr, ← sub_add, hd] using nkf_lim2 ..

lemma Lin.hk {s} (h : Lin s) (n x) : hk n (s x) = hk n x := by
  have := h.add 0 0; simp at this
  --> this : s 0 = 0
  simpa [δ, h.1.eq_iff, this] using! (congrFun (Tw_comp h.lap n (δ 0)) x).symm
lemma cubH (n) : Cub (hk n ![·, ·, ·]) := ⟨(lin1.hk n ![·, ·, ·]), (lin2.hk n ![·, ·, ·]), (lin3.hk n ![·, ·, ·])⟩
lemma hk_x (i n) (x : Site) : x i * hk (n + 1) x = -(n + 1) / 12 * Dc i (hk n) x := by
  have (n : _) (x : Site) : x i * hk (n + 1) x = x i * hk n x + (lap (fun x => x i * hk n x) x - Dc i (hk n) x) / 12 := by rw [lap_xmul, hk_succ]; /-> ⊢ ↑(x i) * (hk n x + lap (hk n) x / 12) = ↑(x i) * hk n x + (↑(x i) * lap (hk n) x + Dc i (hk n) x - Dc i (hk n) x) / 12 -/ ring
  induction n generalizing x with rw [this]
  --> ⊢ ↑(x i) * hk 0 x + (lap (fun x => ↑(x i) * hk 0 x) x - Dc i (hk 0) x) / 12 = -(↑0 + 1) / 12 * Dc i (hk 0) x
  | zero => simp only [show ∀ x : Site, x i * hk 0 x = 0 by simp +contextual [hk, δ], lap_const]; push_cast; /-> ⊢ 0 + (0 - Dc i (hk 0) x) / 12 = -(0 + 1) / 12 * Dc i (hk 0) x -/ ring
  --> ih : ∀ (x : Site), ↑(x i) * hk (n + 1) x = -(↑n + 1) / 12 * Dc i (hk n) x
  --> ⊢ ↑(x i) * hk (n + 1) x + (lap (fun x => ↑(x i) * hk (n + 1) x) x - Dc i (hk (n + 1)) x) / 12 = -(↑(n + 1) + 1) / 12 * Dc i (hk (n + 1)) x
  | succ n ih => simp only [ih]; simp only [Dc, hk_succ, lap, Fin.sum_univ_three]; push_cast; ring_nf
def ab (f : ℕ → ℕ → ℕ → ℝ) (x : Site) : ℝ := f (x 0).natAbs (x 1).natAbs (x 2).natAbs
lemma pr_eq (b : ℕ) : pr b = (b - 1 : ℤ).natAbs := by unfold pr; /-> ⊢ (if b = 0 then 1 else b - 1) = (↑b - 1).natAbs -/ grind
lemma hk_eq {f : ℕ → ℕ → ℕ → ℕ → ℝ} (h : ∀ n x y z, f n x y z = if n = 0 then ((if x + y + z = 0 then 1 else 0 : ℕ) : ℝ) else
    (3 * f (n - 1) x y z + f (n - 1) (pr x) y z + f (n - 1) x (pr y) z + f (n - 1) x y (pr z)) * n / (6 * (n + x + y + z) : ℕ)) (n x) : ab (f n) x = hk n x := by
  suffices ∀ x y z, f n x y z = hk n ![x, y, z] by simp only [ab, this, Int.natCast_natAbs, (cubH n).abs, site_vec]
  induction n with intro x y z <;> rw [h]
  --> x y z : ℕ
  --> ⊢ (if 0 = 0 then ↑(if x + y + z = 0 then 1 else 0) else (3 * f (0 - 1) x y z + f (0 - 1) (pr x) y z + f (0 - 1) x (pr y) z + f (0 - 1) x y (pr z)) * ↑0 / ↑(6 * (0 + x + y + z))) = hk 0 ![↑x, ↑y, ↑z]
  | zero => simp [hk, δ, and_assoc]
  | succ n ih =>
    --> ih : ∀ (x y z : ℕ), f n x y z = hk n ![↑x, ↑y, ↑z];  x y z : ℕ
    --> ⊢ (if n + 1 = 0 then ↑(if x + y + z = 0 then 1 else 0) else (3 * f (n + 1 - 1) x y z + f (n + 1 - 1) (pr x) y z + f (n + 1 - 1) x (pr y) z + f (n + 1 - 1) x y (pr z)) * ↑(n + 1) / ↑(6 * (n + 1 + x + y + z))) = hk (n + 1) ![↑x, ↑y, ↑z]
    have a := (cubH n).abs (x - 1) y z; have b := (cubH n).abs x (y - 1) z; have c := (cubH n).abs x y (z - 1)
    --> a : hk n ![|↑x - 1|, |↑y|, |↑z|] = hk n ![↑x - 1, ↑y, ↑z]
    --> b : hk n ![|↑x|, |↑y - 1|, |↑z|] = hk n ![↑x, ↑y - 1, ↑z]
    --> c : hk n ![|↑x|, |↑y|, |↑z - 1|] = hk n ![↑x, ↑y, ↑z - 1]
    have d := hk_succ n ![x, y, z]; have e := Fintype.sum_congr _ _ (hk_x · n ![x, y, z])
    --> d : hk (n + 1) ![↑x, ↑y, ↑z] = hk n ![↑x, ↑y, ↑z] + lap (hk n) ![↑x, ↑y, ↑z] / 12
    --> e : ∑ a, ↑(![↑x, ↑y, ↑z] a) * hk (n + 1) ![↑x, ↑y, ↑z] = ∑ a, -(↑n + 1) / 12 * Dc a (hk n) ![↑x, ↑y, ↑z]
    simp [ih, pr_eq, lap, Fin.sum_univ_three, ee_eq, Dc] at a b c d e ⊢; rw [a, b, c]; field_simp; linear_combination -6 * (e + (n + 1) * d)
lemma s2_eq (u : ℕ → ℝ) (N) : ∑ b ∈ range (2 * N), ((2 * N : ℕ) - 1 - b) * u b - 2 * ∑ b ∈ range N, (N - 1 - b) * u b = ∑ i ∈ range N, ∑ j ∈ range N, u (i + j) := by
  have (n : ℕ) : ∑ b ∈ range n, (n - 1 - b) * u b = ∑ i ∈ range n, ∑ j ∈ range i, u j := by
    induction n with
    --> ⊢ ∑ b ∈ range 0, (↑0 - 1 - ↑b) * u b = ∑ i ∈ range 0, ∑ j ∈ range i, u j
    | zero => rfl
    --> ih : ∑ b ∈ range n, (↑n - 1 - ↑b) * u b = ∑ i ∈ range n, ∑ j ∈ range i, u j
    --> ⊢ ∑ b ∈ range (n + 1), (↑(n + 1) - 1 - ↑b) * u b = ∑ i ∈ range (n + 1), ∑ j ∈ range i, u j
    | succ n ih => simp [sum_range_succ, ← ih, sub_mul]; /-> ⊢ ∑ x ∈ range n, ↑n * u x - ∑ x ∈ range n, ↑x * u x = ∑ x ∈ range n, ↑n * u x - ∑ j ∈ range n, u j - ∑ x ∈ range n, ↑x * u x + ∑ j ∈ range n, u j -/ ring
  simp only [this]; simp only [two_mul, sum_range_add _ N N, add_comm N, sum_range_add, sum_add_distrib]; /-> ⊢ ∑ x ∈ range N, ∑ j ∈ range x, u j + (∑ x ∈ range N, ∑ j ∈ range x, u j + ∑ x ∈ range N, ∑ x_1 ∈ range N, u (x + x_1)) - (∑ x ∈ range N, ∑ j ∈ range x, u j + ∑ x ∈ range N, ∑ j ∈ range x, u j) = ∑ x ∈ range N, ∑ x_1 ∈ range N, u (x + x_1) -/ ring

end XY
end
end

section -- X.Tpl


open MeasureTheory Filter Topology Finset Real
open Problem (Site)
noncomputable section
namespace XY
open Numerics
open Function (update)
variable [NGf : Fact NG] [NPf : Fact NP]

def tq (T k i : ℕ) : Bond := (fun d => px T k d i - 32, ⟨px T k 3 i % 3, Nat.mod_lt _ three_pos⟩)
def ti (T k : ℕ) (b : Bond) : ℕ := ix T k b.2 (b.1 0 + 32).toNat (b.1 1 + 32).toNat (b.1 2 + 32).toNat
variable {T k i : ℕ} {b : Bond}
lemma ti_iff (hT : T < 4) (hi : i < nn T k) (hk : k < 2 := by simp) : ti T k b = i ↔ tq T k i = b := by
  obtain ⟨p, q, r⟩ := NPf.1.1 T hT k hk i hi
  --> p : px T k 3 i < 3 - 2 * k;  q : ∀ d < 3, 0 < px T k d i ∧ px T k d i < 64
  --> r : ix T k (px T k 3 i) (px T k 0 i) (px T k 1 i) (px T k 2 i) = i
  refine ⟨fun h => ?_, fun h => by simpa [← h, ti, tq, Nat.mod_eq_of_lt (by omega : px T k 3 i < 3)]⟩
  --> h : ti T k b = i  ⊢ tq T k i = b
  rw [ti, ix] at h; split_ifs at h with c; swap; /-> c : ¬((b.1 0 + 32).toNat < 64 ∧ (b.1 1 + 32).toNat < 64 ∧ (b.1 2 + 32).toNat < 64);  h : nn T k = i -/ omega
  --> c : (b.1 0 + 32).toNat < 64 ∧ (b.1 1 + 32).toNat < 64 ∧ (b.1 2 + 32).toNat < 64
  --> h : ix0 T k (↑b.2) (b.1 0 + 32).toNat (b.1 1 + 32).toNat (b.1 2 + 32).toNat = i
  have := NPf.1.2.1 T hT k hk _ b.2.2 _ c.1 _ c.2.1 _ c.2.2
  simp only [Nat.forall_lt_succ_right] at q; rw [h] at this; simp [tq, Prod.ext_iff, site_ext, Fin.ext_iff]; /-> this : nn T k ≤ i ∨ px T k 0 i = (b.1 0 + 32).toNat ∧ px T k 1 i = (b.1 1 + 32).toNat ∧ px T k 2 i = (b.1 2 + 32).toNat ∧ px T k 3 i = ↑b.2;  q : (((∀ m < 0, 0 < px T k m i ∧ px T k m i < 64) ∧ 0 < px T k 0 i ∧ px T k 0 i < 64) ∧ 0 < px T k 1 i ∧ px T k 1 i < 64) ∧ 0 < px T k 2 i ∧ px T k 2 i < 64  ⊢ (↑(px T k 0 i) - 32 = b.1 0 ∧ ↑(px T k 1 i) - 32 = b.1 1 ∧ ↑(px T k 2 i) - 32 = b.1 2) ∧ px T k 3 i % 3 = ↑b.2 -/ omega
lemma ti_tq (hT : T < 4) (hi : i < nn T 0) : ti T 0 (tq T 0 i) = i := (ti_iff hT hi).2 rfl
lemma tq_ti (hT : T < 4) (hi : ti T k b < nn T k) (hk : k < 2 := by simp) : tq T k (ti T k b) = b := (ti_iff hT hi hk).1 rfl
lemma ends_eq : ends T 0 i = ti T 1 ((tq T 0 i).1, 0) ∧ ends T 1 i = ti T 1 (hd (tq T 0 i), 0) := by
  simp [ends, ti, tq, hd, kr, Fin.ext_iff, -Fin.zero_eq_mk, -Fin.one_eq_mk]; /-> ⊢ ix T 1 0 (px T 0 0 i + if 0 = px T 0 3 i % 3 then 1 else 0) (px T 0 1 i + if 1 = px T 0 3 i % 3 then 1 else 0) (px T 0 2 i + if 2 = px T 0 3 i % 3 then 1 else 0) = ix T 1 0 ((↑(px T 0 0 i) - 32 + if 0 = px T 0 3 i % 3 then 1 else 0) + 32).toNat ((↑(px T 0 1 i) - 32 + if 1 = px T 0 3 i % 3 then 1 else 0) + 32).toNat ((↑(px T 0 2 i) - 32 + if 2 = px T 0 3 i % 3 then 1 else 0) + 32).toNat -/ congr 1 <;> split_ifs <;> omega
lemma inc_eq (d : Fin 3) : inc T i 0 d = ti T 0 ((tq T 1 i).1, d) ∧ inc T i 1 d = ti T 0 ((tq T 1 i).1 - ee d, d) := by
  simp [inc, ti, tq, kr, Fin.ext_iff]; /-> ⊢ ix T 0 (↑d) (px T 1 0 i - if 0 = ↑d then 1 else 0) (px T 1 1 i - if 1 = ↑d then 1 else 0) (px T 1 2 i - if 2 = ↑d then 1 else 0) = ix T 0 (↑d) ((↑(px T 1 0 i) - 32 - if 0 = ↑d then 1 else 0) + 32).toNat ((↑(px T 1 1 i) - 32 - if 1 = ↑d then 1 else 0) + 32).toNat ((↑(px T 1 2 i) - 32 - if 2 = ↑d then 1 else 0) + 32).toNat -/ congr 1 <;> split_ifs <;> omega
lemma ti_zero (d : Fin 3) : ti d 0 (0, d) = 0 ∧ ti 3 1 0 = 0 := ⟨by simpa [Nat.div_eq_of_lt, Nat.mod_eq_of_lt] using! NPf.1.2.2.1 d (by omega), NPf.1.2.2.1 3 (by simp)⟩
lemma ti_sum (hT : T < 4) {n} (hn : n ≤ nn T 0) (f : Bond → ℝ) : HasSum (fun b => if ti T 0 b < n then f b else 0) (∑ i ∈ range n, f (tq T 0 i)) := by
  have a (i) (h : i < n) := ti_tq hT (h.trans_le hn)
  --> a : ∀ i < n, ti T 0 (tq T 0 i) = i
  convert hasSum_sum_of_ne_finset_zero (L := .unconditional _) (s := (range n).image (tq T 0)) fun b h => ?_
  --> ⊢ ∑ i ∈ range n, f (tq T 0 i) = ∑ b ∈ image (tq T 0) (range n), if ti T 0 b < n then f b else 0
  · rw [sum_image (Set.LeftInvOn.injOn fun i h => a i (by simpa using h))]; /-> ⊢ ∑ i ∈ range n, f (tq T 0 i) = ∑ x ∈ range n, if ti T 0 (tq T 0 x) < n then f (tq T 0 x) else 0 -/ exact sum_congr rfl (by simp +contextual [a])
  --> b : Bond;  h : b ∉ image (tq T 0) (range n)  ⊢ (if ti T 0 b < n then f b else 0) = 0
  · exact if_neg fun k => h (mem_image.2 ⟨_, mem_range.2 k, tq_ti hT (by omega)⟩)

lemma max_pr {f} (h : C0 f) {c} (c0 : 0 ≤ c) (S : Finset Site) (k : ∀ x ∉ S, c < |f x| → lap f x = 0 ∧ ∀ i, x + ee i ∉ S ∧ x - ee i ∉ S) (x) (hx : x ∉ S) : |f x| ≤ c := by
  let g (x) := if x ∈ S then 0 else max (|f x| - c) 0
  have z (x) : 0 ≤ g x := by positivity
  have (x : _) : g x ≤ Tw g x := by
    suffices 6 * g x ≤ ∑ i, (g (x + ee i) + g (x - ee i)) by simp [Tw_apply, lap]; /-> this : 6 * g x ≤ ∑ i, (g (x + ee i) + g (x - ee i))  ⊢ 0 ≤ (∑ x_1, (g (x + ee x_1) + g (x - ee x_1)) - 3 * (2 * g x)) / 12 -/ linarith
    by_cases p : x ∉ S ∧ c < |f x|
    --> p : x ∉ S ∧ c < |f x|
    · obtain ⟨a, b⟩ := k x p.1 p.2
      --> a : lap f x = 0;  b : ∀ (i : Fin 3), x + ee i ∉ S ∧ x - ee i ∉ S
      have := norm_sum_le_of_le univ fun i _ => norm_add_le (f (x + ee i)) (f (x - ee i))
      --> this : ‖∑ b, (f (x + ee b) + f (x - ee b))‖ ≤ ∑ b, (‖f (x + ee b)‖ + ‖f (x - ee b)‖)
      simp [lap, sub_eq_zero] at a; simp [a] at this; simp [g, b, p, p.2.le]; grw [← le_max_left, ← le_max_left]
      --> a : ∑ x_1, (f (x + ee x_1) + f (x - ee x_1)) = 3 * (2 * f x)
      --> this : 3 * (2 * |f x|) ≤ ∑ x_1, (|f (x + ee x_1)| + |f (x - ee x_1)|)
      --> ⊢ 6 * (|f x| - c) ≤ ∑ x_1, (|f (x + ee x_1)| - c + (|f (x - ee x_1)| - c))
      simp only [Fin.sum_univ_three] at this ⊢; /-> this : 3 * (2 * |f x|) ≤ |f (x + ee 0)| + |f (x - ee 0)| + (|f (x + ee 1)| + |f (x - ee 1)|) + (|f (x + ee 2)| + |f (x - ee 2)|)  ⊢ 6 * (|f x| - c) ≤ |f (x + ee 0)| - c + (|f (x - ee 0)| - c) + (|f (x + ee 1)| - c + (|f (x - ee 1)| - c)) + (|f (x + ee 2)| - c + (|f (x - ee 2)| - c)) -/ linarith
    --> p : ¬(x ∉ S ∧ c < |f x|)
    · rw [show g x = 0 by simpa [g] using p]; /-> ⊢ 6 * 0 ≤ ∑ i, (g (x + ee i) + g (x - ee i)) -/ simp [sum_nonneg, add_nonneg, z]
  simpa [g, hx] using Monotone.ge_of_tendsto (monotone_nat_of_le_succ fun n => Tw_mono this n x)
    (C0.walk (squeeze_zero z (g := (|f ·|)) (fun x => by clear * - c0; grind) (by simpa using h.abs)) x) 0

set_option allowUnsafeReducibility true in
attribute [local irreducible] Problem.box in
theorem g0_near (b) : |g0 b * 2 ^ 22 + 2 ^ 29 - gN 3 (ti 3 0 b)| ≤ (gE 3 (ti 3 0 b) : ℝ) := by
  obtain ⟨p, q, r⟩ := NPf.1.2.2.2.1
  --> p : nG ≤ nn 3 0;  q : ∀ i < nG, ∀ d < 3, Numerics.dist (px 3 0 d i) 32 < 31
  --> r : ∀ d < 3, ∀ x < 63, ∀ y < 63, ∀ z < 63, gOk d (x + 1) (y + 1) (z + 1) = 1
  have a (b : Bond) (h : b.1 ∈ Problem.box 31) : |g0 b * 2 ^ 22 + 2 ^ 29 - gN 3 (ti 3 0 b)| ≤ (gE 3 (ti 3 0 b) : ℝ) := by
    choose x l e using show ∀ i, ∃ x < 63, b.1 i = (x + 1 : ℕ) - 32 from fun i => ⟨(b.1 i + 31).toNat, by have := mem_box.1 h i; /-> i : Fin 3;  this : -↑31 ≤ b.1 i ∧ b.1 i ≤ ↑31  ⊢ (b.1 i + 31).toNat < 63 ∧ b.1 i = ↑((b.1 i + 31).toNat + 1) - 32 -/ omega⟩
    --> x : Fin 3 → ℕ;  l : ∀ (i : Fin 3), x i < 63;  e : ∀ (i : Fin 3), b.1 i = ↑(x i + 1) - 32
    have (y : Site) (h : ∀ i, (y i).natAbs < 33) := abs_le.1 (G_abs y ▸ Ga_near NGf.1 (h 0) (h 1) (h 2))
    --> this : ∀ (y : Site), (∀ (i : Fin 3), (y i).natAbs < 33) → -1e-8 ≤ GG y - Ga (y 0).natAbs (y 1).natAbs (y 2).natAbs ∧ GG y - Ga (y 0).natAbs (y 1).natAbs (y 2).natAbs ≤ 1e-8
    have f (i) : (b.1 i).natAbs = Numerics.dist (x i + 1) 32 ∧ (hd b i).natAbs = Numerics.dist (x i + 1 + kr i b.2 1) 32 ∧ (b.1 i + 32).toNat = x i + 1 := by
      simp only [hd_apply, e, kr, Fin.ext_iff, Numerics.dist]; /-> ⊢ (↑(x i + 1) - 32).natAbs = x i + 1 - 32 + (32 - (x i + 1)) ∧ (↑(x i + 1) - 32 + if ↑i = ↑b.2 then 1 else 0).natAbs = (x i + 1 + if ↑i = ↑b.2 then 1 else 0) - 32 + (32 - (x i + 1 + if ↑i = ↑b.2 then 1 else 0)) ∧ (↑(x i + 1) - 32 + 32).toNat = x i + 1 -/ split_ifs <;> omega
    have u := this b.1 fun i => by clear * - l e; /-> i : Fin 3  ⊢ (b.1 i).natAbs < 33 -/ grind
    --> u : -1e-8 ≤ GG b.1 - Ga (b.1 0).natAbs (b.1 1).natAbs (b.1 2).natAbs ∧ GG b.1 - Ga (b.1 0).natAbs (b.1 1).natAbs (b.1 2).natAbs ≤ 1e-8
    have v := this (hd b) fun i => by clear * - l e; /-> i : Fin 3  ⊢ (hd b i).natAbs < 33 -/ grind [hd_apply]
    --> v : -1e-8 ≤ GG (hd b) - Ga (hd b 0).natAbs (hd b 1).natAbs (hd b 2).natAbs ∧ GG (hd b) - Ga (hd b 0).natAbs (hd b 1).natAbs (hd b 2).natAbs ≤ 1e-8
    have w := r _ b.2.2 _ (l 0) _ (l 1) _ (l 2)
    --> w : gOk (↑b.2) (x 0 + 1) (x 1 + 1) (x 2 + 1) = 1
    simp only [gOk, Ne.ite_eq_left_iff one_ne_zero, ← lt_sub_iff_add_lt, abs_lt, gA] at w
    simp only [f, ti, ← gr_G, gr, abs_le, Fin.val_zero, Fin.val_one, Fin.val_two] at u v ⊢; constructor <;> linarith
  have o (b : Bond) (h : b.1 ∉ Problem.box 30) : ¬ti 3 0 b < nG := fun k => h <| mem_box.2 fun i => by
    --> h : b.1 ∉ Problem.box 30;  k : ti 3 0 b < nG;  i : Fin 3  ⊢ -↑30 ≤ b.1 i ∧ b.1 i ≤ ↑30
    have := q _ k i i.2; rw [← tq_ti (by simp) (k.trans_le p)]; simp only [tq, Numerics.dist] at this ⊢; /-> this : px 3 0 (↑i) (ti 3 0 b) - 32 + (32 - px 3 0 (↑i) (ti 3 0 b)) < 31  ⊢ -↑30 ≤ ↑(px 3 0 (↑i) (ti 3 0 b)) - 32 ∧ ↑(px 3 0 (↑i) (ti 3 0 b)) - 32 ≤ ↑30 -/ omega
  have e (b : Bond) (h : b.1 ∉ Problem.box 30) : |g0 b * 2 ^ 22 + 2 ^ 29 - gN 3 (ti 3 0 b)| ≤ (gE 3 (ti 3 0 b) : ℝ) ↔ |g0 b * 2 ^ 22| ≤ (gF : ℝ) := by norm_num [gN, gE, o b h]
  by_cases h : b.1 ∈ Problem.box 30; /-> h : b.1 ∈ Problem.box 30 -/ exact a b (box_mono (by simp) h)
  --> h : b.1 ∉ Problem.box 30
  refine (e b h).2 (max_pr (f := fun x => g0 (x, b.2) * 2 ^ 22) ((g0_l2.inj _ (Prod.mk_left_injective _)).mul' (.const _)).lim (by simp) _ (fun x h k => ?_) _ h)
  --> x : Site;  h : x ∉ Problem.box 30;  k : ↑gF < |g0 (x, b.2) * 2 ^ 22|
  --> ⊢ lap (fun x => g0 (x, b.2) * 2 ^ 22) x = 0 ∧ ∀ (i : Fin 3), x + ee i ∉ Problem.box 30 ∧ x - ee i ∉ Problem.box 30
  have := mt (a (x, b.2)) (mt (e _ h).1 k.not_ge); clear * - this; simp [mem_box] at this
  --> this : ∃ x_1, -31 ≤ x x_1 → 31 < x x_1
  refine ⟨?_, by simp [mem_box]; /-> ⊢ ∀ (i : Fin 3), (∃ x_1, (-30 ≤ x x_1 + if x_1 = i then 1 else 0) → 30 < x x_1 + if x_1 = i then 1 else 0) ∧ ∃ x_1, (if x_1 = i then 1 else 0) ≤ x x_1 + 30 → (30 + if x_1 = i then 1 else 0) < x x_1 -/ grind⟩
  --> ⊢ lap (fun x => g0 (x, b.2) * 2 ^ 22) x = 0
  have u := lap_G x; have v := lap_G (x + ee b.2)
  --> u : lap GG x = -δ 0 x;  v : lap GG (x + ee b.2) = -δ 0 (x + ee b.2)
  rw [δ, if_neg (by simp [funext_iff]; grind)] at u v
  --> u : lap GG x = -0;  v : lap GG (x + ee b.2) = -0
  simp only [lap, ← gr_G, gr, hd, Fin.sum_univ_three] at u v ⊢; ring_nf at u v ⊢; linarith
lemma far_sum {T n u} (hT : T < 4) (h : n ≤ nn T 0) (k : L2 u) : HasSum (fun e => if ti T 0 e < n then 0 else u e ^ 2) (dot u u - ∑ i ∈ range n, u (tq T 0 i) ^ 2) :=
  ((hdot u u).sub (ti_sum hT h (u · ^ 2))).congr_fun fun _ => by split_ifs <;> ring
lemma tq0 (h : 0 < nn 0 0) : tq 0 0 0 = 0 := (ti_iff four_pos h).1 (ti_zero 0).1

end XY
end
end

section -- X.Spec

open MeasureTheory Filter Topology Finset Real
open Problem (Site)
noncomputable section
namespace XY

abbrev LR := AddMonoidAlgebra ℝ Site
def mon (z : Site) : LR := .single z 1
lemma mon_add (y z) : mon (y + z) = mon y * mon z := by simp [mon]
@[simp] lemma mon_0 : mon 0 = 1 := rfl
lemma mon_pow (z) (n : ℕ) : mon z ^ n = mon (n • z) := by simp [mon]
def Lf (D : Site → ℝ) : LR →ₗ[ℝ] ℝ := (AddMonoidAlgebra.basis Site ℝ).constr ℝ D
@[simp] lemma Lf_mon (D z) : Lf D (mon z) = D z := (AddMonoidAlgebra.basis Site ℝ).constr_basis ..
lemma LR.ind {P : LR → Prop} (h0 : P 0) (h : ∀ p z (a : ℝ), P p → P (a • mon z + p)) (p) : P p := by
  rw [← (AddMonoidAlgebra.basis Site ℝ).linearCombination_repr p]
  --> ⊢ P ((Finsupp.linearCombination ℝ ⇑(AddMonoidAlgebra.basis Site ℝ)) ((AddMonoidAlgebra.basis Site ℝ).repr p))
  induction (AddMonoidAlgebra.basis Site ℝ).repr p using Finsupp.induction with
  --> ⊢ P ((Finsupp.linearCombination ℝ ⇑(AddMonoidAlgebra.basis Site ℝ)) 0)
  | zero => simpa
  --> z : Site;  a : ℝ;  f : Site →₀ ℝ;  a✝¹ : z ∉ f.support;  a✝ : a ≠ 0
  --> ih : P ((Finsupp.linearCombination ℝ ⇑(AddMonoidAlgebra.basis Site ℝ)) f)
  --> ⊢ P ((Finsupp.linearCombination ℝ ⇑(AddMonoidAlgebra.basis Site ℝ)) ((fun₀ | z => a) + f))
  | single_add z a f _ _ ih => simpa [mon] using h _ z a ih
def Hf (l : Site → ℤ) : Subalgebra ℝ LR := Algebra.adjoin ℝ (mon '' {z | 0 ≤ l z})
lemma mon_mem {l z} (h : 0 ≤ l z) : mon z ∈ Hf l := Algebra.subset_adjoin ⟨z, h, rfl⟩
macro "hmem" : tactic => `(tactic| repeat' first | with_reducible (first | assumption | apply mul_mem | apply add_mem | apply sub_mem | apply pow_mem | apply one_mem | apply ofNat_mem | apply Subalgebra.smul_mem | refine sum_mem fun _ _ => ?_) | exact mon_mem (by decide))
def lapR : LR := mon (ee 0) + mon (-ee 0) + mon (ee 1) + mon (-ee 1) + mon (ee 2) + mon (-ee 2) - (6 : ℝ) • 1
lemma Lf_lap (D p) : Lf (lap D) p = Lf D (p * lapR) := by
  induction p using LR.ind with
  --> ⊢ (Lf (lap D)) 0 = (Lf D) (0 * lapR)
  | h0 => simp
  --> z : Site;  a : ℝ;  ih : (Lf (lap D)) p = (Lf D) (p * lapR)
  --> ⊢ (Lf (lap D)) (a • mon z + p) = (Lf D) ((a • mon z + p) * lapR)
  | h p z a ih => simp [add_mul, ← ih]; simp [lapR, mul_add, mul_sub, ← mon_add, lap, Fin.sum_univ_three]; left; /-> ⊢ D (z + ee 0) + D (z - ee 0) + (D (z + ee 1) + D (z - ee 1)) + (D (z + ee 2) + D (z - ee 2)) - 3 * (2 * D z) = D (z + ee 0) + D (z + -ee 0) + D (z + ee 1) + D (z + -ee 1) + D (z + ee 2) + D (z + -ee 2) - 6 * D z -/ ring_nf
@[irreducible] def DD : Site → ℝ := lap (lap Cv)
lemma Cv_neg (z) : Cv (-z) = Cv z := by simpa [mul_comm, Cv] using! (Cv_eq z 0).symm
lemma DD_le (z) : |DD z| ≤ 12 * (12 * 16) := by
  have {f : Site → ℝ} {C} (h : ∀ z, |f z| ≤ C) (z) : |lap f z| ≤ 12 * C :=
    (norm_sum_le_of_le (E := ℝ) (n := fun _ => C + C + |2| * C) _ fun _ _ => by grw [norm_eq_abs, abs_sub, abs_add_le, abs_mul, h, h, h]).trans (by simp; /-> f : Site → ℝ;  C : ℝ;  h : ∀ (z : Site), |f z| ≤ C  ⊢ 3 * C + 3 * C + 3 * (2 * C) ≤ 12 * C -/ linarith)
  rw [DD]; refine this (this fun z => (norm_integral_le_of_norm_le_const (G := ℝ) (C := 4 * 4) (ae_cube.mono fun θ h => ?_)).trans (by norm_num)) z
  --> θ : Θ;  h : θ ∈ cube  ⊢ ‖θ 0 * θ z‖ ≤ 4 * 4
  grw [norm_eq_abs, abs_mul, abs_le.2 (h _ trivial), abs_le.2 (h _ trivial), pi_le_four, pi_le_four]
def D3 (a b c : ℤ) : ℝ := DD ![a, b, c]
lemma cubD : Cub D3 := by
  have {s t} (h : IsSym s) (k : Lin t) (e : ∀ x, s x = t x) (a b c) : DD (t ![a, b, c]) = D3 a b c := by
    have z := k.add 0 0; simp at z
    --> z : t 0 = 0
    have (x : _) : Cv (t x) = Cv x := by simpa [e, z, Cv] using h.μr.ic fun θ => θ 0 * θ x
    simp only [D3, DD, ← k.lap, this]
  unfold D3 at *; generalize DD = D at *
  --> D : Site → ℝ
  --> this : ∀ {s : Site ≃ Site} {t : Site → Site}, IsSym s → Lin t → (∀ (x : Site), s x = t x) → ∀ (a b c : ℤ), D (t ![a, b, c]) = D ![a, b, c]
  --> ⊢ Cub fun a b c => D ![a, b, c]
  exact ⟨this (axM 0 0).sym lin1 (by simp [site_ext, axM, Mirror.eR]), this dgM.sym lin2 fun _ => rfl, this (sym_prm (.swap 1 2)) lin3 fun _ => site_ext.2 ⟨rfl, rfl, rfl⟩⟩
lemma Lf_bd (p) : Bd fun z => Lf DD (p * mon z) := by
  induction p using LR.ind with
  --> ⊢ Bd fun z => (Lf DD) (0 * mon z)
  | h0 => simp [Bd.const]
  --> y : Site;  a : ℝ;  ih : Bd fun z => (Lf DD) (p * mon z)
  --> ⊢ Bd fun z => (Lf DD) ((a • mon y + p) * mon z)
  | h p y a ih => simpa [add_mul, ← mon_add] using ((Bd.const a).mul ⟨_, fun z => DD_le (y + z)⟩).add ih

lemma rp_ring (M : Mirror) (θ : LR →ₐ[ℝ] LR) (l : Site → ℤ) (w) (hl : ∀ y z, l (y + z) = l y + l z) (hM : ∀ z, 0 ≤ l z → 0 ≤ M.l z)
    (e : ∀ z, w * θ (mon z) = mon (-M.R z)) (p) (h : p ∈ Hf l) : 0 ≤ Lf Cv (p * (w * θ p)) := by
  rw [← Subalgebra.mem_toSubmodule, Hf, Algebra.adjoin_eq_span_of_subset, Submodule.mem_span_image_iff_exists_fun] at h
  --> h : ∃ t, ↑t ⊆ {z | 0 ≤ l z} ∧ ∃ c, ∑ i, c i • mon ↑i = p
  · obtain ⟨t, k, c, rfl⟩ := h
    --> t : Finset Site;  k : ↑t ⊆ {z | 0 ≤ l z};  c : ↥t → ℝ
    --> ⊢ 0 ≤ (Lf Cv) ((∑ i, c i • mon ↑i) * (w * θ (∑ i, c i • mon ↑i)))
    refine (M.rp_r univ (·.1) c fun i _ => hM _ (k i.2)).trans_eq ?_
    --> ⊢ ∑ i, ∑ j, c i * c j * Cv (M.R ↑j - ↑i) = (Lf Cv) ((∑ i, c i • mon ↑i) * (w * θ (∑ i, c i • mon ↑i)))
    rw [sum_mul]; simp [mul_sum, e, ← mon_add]; congr! 2; rw [← Cv_neg]; /-> x✝¹ : ↥t;  a✝¹ : x✝¹ ∈ t.attach;  x✝ : ↥t;  a✝ : x✝ ∈ t.attach  ⊢ c x✝¹ * c x✝ * Cv (-(M.R ↑x✝ - ↑x✝¹)) = c x✝ * (c x✝¹ * Cv (↑x✝¹ + -M.R ↑x✝)) -/ ring_nf
  --> h : p ∈ Subalgebra.toSubmodule (Algebra.adjoin ℝ (mon '' {z | 0 ≤ l z}))
  --> ⊢ ↑(Submonoid.closure (mon '' {z | 0 ≤ l z})) ⊆ ↑(Submodule.span ℝ (mon '' {z | 0 ≤ l z}))
  · refine fun x h => Submodule.subset_span <| Submonoid.closure_induction (fun _ => id) ⟨0, by have := hl 0 0; simp_all, rfl⟩ ?_ h
    --> x : LR;  h : x ∈ ↑(Submonoid.closure (mon '' {z | 0 ≤ l z}))
    --> ⊢ ∀ (x y : LR), x ∈ Submonoid.closure (mon '' {z | 0 ≤ l z}) → y ∈ Submonoid.closure (mon '' {z | 0 ≤ l z}) → x ∈ mon '' {z | 0 ≤ l z} → y ∈ mon '' {z | 0 ≤ l z} → x * y ∈ mon '' {z | 0 ≤ l z}
    rintro _ _ _ _ ⟨y, a, rfl⟩ ⟨z, b, rfl⟩; /-> y : Site;  a : y ∈ {z | 0 ≤ l z};  hx✝ : mon y ∈ Submonoid.closure (mon '' {z | 0 ≤ l z});  z : Site;  b : z ∈ {z | 0 ≤ l z};  hy✝ : mon z ∈ Submonoid.closure (mon '' {z | 0 ≤ l z})  ⊢ mon y * mon z ∈ mon '' {z | 0 ≤ l z} -/ exact ⟨_, (add_nonneg a b).trans (hl ..).ge, mon_add ..⟩
def θa : LR →ₐ[ℝ] LR := AddMonoidAlgebra.mapDomainAlgHom ℝ ℝ (.mk' (fun z => ![z 0, -z 1, -z 2]) (by simp [add_comm]))
def θd : LR →ₐ[ℝ] LR := AddMonoidAlgebra.mapDomainAlgHom ℝ ℝ (.mk' (fun z => ![-z 1, -z 0, -z 2]) (by simp [add_comm]))
lemma θ_mon (z) : θa (mon z) = mon ![z 0, -z 1, -z 2] ∧ θd (mon z) = mon ![-z 1, -z 0, -z 2] := by simp [θa, θd, mon]
attribute [irreducible] θa θd mon Lf
notation "𝐘" => mon (ee 0)
notation "𝐗" => mon (-ee 1)
@[simp] lemma θ_eq : θa lapR = lapR ∧ θd lapR = lapR ∧ θa 𝐘 = 𝐘 ∧ θa 𝐗 = mon (ee 1) ∧ θa (mon (ee 1)) = 𝐗 ∧ θd 𝐘 = 𝐗 ∧ θd 𝐗 = 𝐘 ∧
    θd (mon (ee 1)) = mon (-ee 0) ∧ θd (mon (-ee 0)) = mon (ee 1) := by simp [lapR, θ_mon, ee_eq]; /-> ⊢ mon ![1, 0, 0] + mon ![-1, 0, 0] + mon ![0, -1, 0] + mon ![0, 1, 0] + mon ![0, 0, -1] + mon ![0, 0, 1] = mon ![1, 0, 0] + mon ![-1, 0, 0] + mon ![0, 1, 0] + mon ![0, -1, 0] + mon ![0, 0, 1] + mon ![0, 0, -1] ∧ mon ![0, -1, 0] + mon ![0, 1, 0] + mon ![-1, 0, 0] + mon ![1, 0, 0] + mon ![0, 0, -1] + mon ![0, 0, 1] = mon ![1, 0, 0] + mon ![-1, 0, 0] + mon ![0, 1, 0] + mon ![0, -1, 0] + mon ![0, 0, 1] + mon ![0, 0, -1] -/ constructor <;> ring
lemma Ylap : 𝐘 * lapR ∈ Hf (· 0) ∧ 𝐘 * lapR ∈ Hf dgM.l := by
  simp only [lapR, mul_add, mul_sub, ← mon_add]; /-> ⊢ (mon (ee 0 + ee 0) + mon (ee 0 + -ee 0) + mon (ee 0 + ee 1) + mon (ee 0 + -ee 1) + mon (ee 0 + ee 2) + mon (ee 0 + -ee 2) - 𝐘 * 6 • 1 ∈ Hf fun x => x 0) ∧ mon (ee 0 + ee 0) + mon (ee 0 + -ee 0) + mon (ee 0 + ee 1) + mon (ee 0 + -ee 1) + mon (ee 0 + ee 2) + mon (ee 0 + -ee 2) - 𝐘 * 6 • 1 ∈ Hf dgM.l -/ constructor <;> hmem
lemma rp_a (t : ℕ) (p) (h : p ∈ Hf (· 0) := by hmem) : 0 ≤ Lf DD (𝐘 ^ (t + 2) * p * θa p) := by
  refine (rp_ring (axM 0 (-t)) θa _ (𝐘 ^ t) (by simp) (by simp [axM]; grind) (fun z => ?_) _ (mul_mem Ylap.1 h)).trans_eq ?_
  --> z : Site  ⊢ 𝐘 ^ t * θa (mon z) = mon (-(axM 0 (-↑t)).R z)
  · simp only [θ_mon, mon_pow, ← mon_add]; congr 1; /-> ⊢ t • ee 0 + ![z 0, -z 1, -z 2] = -(axM 0 (-↑t)).R z -/ simp [site_ext, axM, add_comm, Matrix.vecHead, Matrix.vecTail]
  --> ⊢ (Lf Cv) (𝐘 * lapR * p * (𝐘 ^ t * θa (𝐘 * lapR * p))) = (Lf DD) (𝐘 ^ (t + 2) * p * θa p)
  · simp [DD, Lf_lap]; /-> ⊢ (Lf Cv) (𝐘 * lapR * p * (𝐘 ^ t * (𝐘 * lapR * θa p))) = (Lf Cv) (𝐘 ^ (t + 2) * p * θa p * lapR * lapR) -/ ring_nf
def Nd (p : LR) : ℝ := Lf DD (𝐗 * 𝐘 * p * θd p)
lemma rp_d (p) (h : p ∈ Hf dgM.l := by hmem) : 0 ≤ Nd p :=
  (rp_ring dgM θd _ 1 (by simp [dgM]; grind) (fun _ => id) (by simp [θ_mon, dgM]) _ (mul_mem Ylap.2 h)).trans_eq (by simp [Nd, DD, Lf_lap]; /-> ⊢ (Lf Cv) (𝐘 * lapR * p * (𝐗 * lapR * θd p)) = (Lf Cv) (𝐗 * 𝐘 * p * θd p * lapR * lapR) -/ ring_nf)

lemma cvx {a : ℕ → ℝ} {C} (b : ∀ n, a n ≤ C) (h : ∀ n, 2 * a (n + 1) ≤ a n + a (n + 2)) : a 1 ≤ a 0 := by
  have (n : ℕ) : a 1 - a 0 ≤ a (n + 1) - a n ∧ n • (a 1 - a 0) ≤ a n - a 0 := by
    induction n with
    --> ⊢ a 1 - a 0 ≤ a (0 + 1) - a 0 ∧ 0 • (a 1 - a 0) ≤ a 0 - a 0
    | zero => simp
    --> ih : a 1 - a 0 ≤ a (n + 1) - a n ∧ n • (a 1 - a 0) ≤ a n - a 0
    --> ⊢ a 1 - a 0 ≤ a (n + 1 + 1) - a (n + 1) ∧ (n + 1) • (a 1 - a 0) ≤ a (n + 1) - a 0
    | succ n ih => rw [succ_nsmul]; /-> ⊢ a 1 - a 0 ≤ a (n + 1 + 1) - a (n + 1) ∧ n • (a 1 - a 0) + (a 1 - a 0) ≤ a (n + 1) - a 0 -/ constructor <;> linarith [h n]
  by_contra! k; obtain ⟨n, hn⟩ := exists_lt_nsmul (sub_pos.2 k) (C - a 0); /-> k : a 0 < a 1;  n : ℕ;  hn : C - a 0 < n • (a 1 - a 0)  ⊢ False -/ linarith [this n, b n]
macro "lexp" h:ident* : tactic => `(tactic| (simp only [Nd, map_add, map_sub, map_mul, map_pow, map_one, map_smul, θ_eq, mul_add, add_mul, mul_sub, sub_mul,
  mul_smul_comm, smul_mul_assoc, smul_eq_mul] at $[$h:ident]* ⊢; ring_nf at $[$h:ident]* ⊢))
lemma Nd_Y (n : ℕ) (p) (h : p ∈ Hf dgM.l := by hmem) : Nd (𝐘 ^ n * p) ≤ Nd p := by
  induction n generalizing p with
  --> ⊢ Nd (𝐘 ^ 0 * p) ≤ Nd p
  | zero => simp
  | succ n ih =>
  --> ih : ∀ p ∈ Hf dgM.l, Nd (𝐘 ^ n * p) ≤ Nd p  ⊢ Nd (𝐘 ^ (n + 1) * p) ≤ Nd p
  grw [pow_succ, mul_assoc, ih _ (by hmem)]
  --> ⊢ Nd (𝐘 * p) ≤ Nd p
  obtain ⟨C, k⟩ := Lf_bd (𝐗 * 𝐘 * p * θd p)
  --> C : ℝ;  k : ∀ (i : Site), |(Lf DD) (𝐗 * 𝐘 * p * θd p * mon i)| ≤ C
  have := cvx (fun n => le_of_abs_le (k (n • (-ee 1 + ee 0)))) fun n => by
    --> ih : ∀ p ∈ Hf dgM.l, Nd (𝐘 ^ n✝ * p) ≤ Nd p
    --> ⊢ 2 * (Lf DD) (𝐗 * 𝐘 * p * θd p * mon ((n + 1) • (-ee 1 + ee 0))) ≤ (Lf DD) (𝐗 * 𝐘 * p * θd p * mon (n • (-ee 1 + ee 0))) + (Lf DD) (𝐗 * 𝐘 * p * θd p * mon ((n + 2) • (-ee 1 + ee 0)))
    have := rp_d (𝐘 ^ n * p * (1 - 𝐗 * 𝐘)); simp only [← mon_pow, mon_add]; lexp this; /-> this : 0 ≤ (Lf DD) (𝐗 * 𝐗 ^ n * 𝐘 * 𝐘 ^ n * p * θd p) - (Lf DD) (𝐗 ^ 2 * 𝐗 ^ n * 𝐘 ^ 2 * 𝐘 ^ n * p * θd p) * 2 + (Lf DD) (𝐗 ^ 3 * 𝐗 ^ n * 𝐘 ^ 3 * 𝐘 ^ n * p * θd p)  ⊢ (Lf DD) (𝐗 ^ 2 * 𝐗 ^ n * 𝐘 ^ 2 * 𝐘 ^ n * p * θd p) * 2 ≤ (Lf DD) (𝐗 * 𝐗 ^ n * 𝐘 * 𝐘 ^ n * p * θd p) + (Lf DD) (𝐗 ^ 3 * 𝐗 ^ n * 𝐘 ^ 3 * 𝐘 ^ n * p * θd p) -/ linarith
  --> this : (Lf DD) (𝐗 * 𝐘 * p * θd p * mon (1 • (-ee 1 + ee 0))) ≤ (Lf DD) (𝐗 * 𝐘 * p * θd p * mon (0 • (-ee 1 + ee 0)))
  simp only [← mon_pow, mon_add] at this; lexp this; /-> this : (Lf DD) (𝐗 ^ 2 * 𝐘 ^ 2 * p * θd p) ≤ (Lf DD) (𝐗 * 𝐘 * p * θd p)  ⊢ (Lf DD) (𝐗 ^ 2 * 𝐘 ^ 2 * p * θd p) ≤ (Lf DD) (𝐗 * 𝐘 * p * θd p) -/ exact this
def lamY : LR := (1 - 𝐗) * (1 - mon (ee 1)) * 𝐘
lemma lamY_mem : lamY ∈ Hf dgM.l ∧ lamY ∈ Hf (· 0) := by rw [lamY, mul_assoc, one_sub_mul _ 𝐘, ← mon_add]; /-> ⊢ (1 - 𝐗) * (𝐘 - mon (ee 1 + ee 0)) ∈ Hf dgM.l ∧ (1 - 𝐗) * (𝐘 - mon (ee 1 + ee 0)) ∈ Hf fun x => x 0 -/ constructor <;> hmem

lemma spec1 {r : ℝ} (r0 : 0 < r) (r1 : r < 1) {e : ℝ} (e0 : 0 ≤ e) (e1 : r * (1 + e) ^ 2 ≤ 1) (M t : ℕ) {w} (wa : w ∈ Hf (· 0)) (wd : w ∈ Hf dgM.l)
    (wθ : θa w = w) (we : (1 - r • 𝐘) * w = 1 - e • 𝐘 ^ M) {v} (hv : v ∈ Submodule.span ℝ (mon '' {z | z 0 = 0})) :
    r ^ 2 * Lf DD (𝐘 ^ (t + 2) * v * θa v * lamY * (1 - e • 𝐘 ^ M) ^ 2) ≤ Lf DD (𝐘 ^ (t + 2) * v * θa v * (1 - r • 𝐘) ^ 2) := by
  obtain ⟨_, _⟩ := lamY_mem
  --> left✝ : lamY ∈ Hf dgM.l;  right✝ : lamY ∈ Hf fun x => x 0
  have a (p) (h : p ∈ Hf dgM.l) : r ^ 2 * Nd ((1 - 𝐘) * w * p) ≤ Nd p := by
    have a : Nd ((1 - r • 𝐘) * w * p) ≤ (1 + e) ^ 2 * Nd p := by
      have a := Nd_Y M p; have b := rp_d ((1 + 𝐘 ^ M) * p); rw [we]; lexp a b; linear_combination e * (1 + e) * a + e * b
    have b : r * Nd ((1 - 𝐘) * w * p) ≤ Nd ((1 - r • 𝐘) * w * p) := by
      have a := Nd_Y 1 (w * p); have b := rp_d (w * p); have := sub_pos.2 r1; lexp a b; linear_combination r * (1 - r) * a + (1 - r) ^ 2 * b
    have := rp_d p; /-> this : 0 ≤ Nd p -/ linear_combination r * (a + b) + Nd p * e1
  have b (p) : Nd (lamY * p) = Nd ((1 - 𝐘) ^ 2 * p) := by
    have (i : _) : mon (ee i) * mon (-ee i) = 1 := by simp [← mon_add]
    have a := this 0; have b := this 1; clear * - a b; simp [Nd, lamY]; refine congrArg _ ?_; /-> a : 𝐘 * mon (-ee 0) = 1;  b : mon (ee 1) * 𝐗 = 1  ⊢ 𝐗 * 𝐘 * ((1 - 𝐗) * (1 - mon (ee 1)) * 𝐘 * p) * ((1 - 𝐘) * (1 - mon (-ee 0)) * 𝐗 * θd p) = 𝐗 * 𝐘 * ((1 - 𝐘) ^ 2 * p) * ((1 - 𝐗) ^ 2 * θd p) -/ grobner
  have c (n : ℕ) (p) (h : p ∈ Hf dgM.l) : Nd ((r ^ 2 • (lamY * w ^ 2)) ^ n * p) ≤ Nd p := by
    induction n generalizing p with
    --> ⊢ Nd ((r ^ 2 • (lamY * w ^ 2)) ^ 0 * p) ≤ Nd p
    | zero => simp
    | succ n ih =>
      --> ih : ∀ p ∈ Hf dgM.l, Nd ((r ^ 2 • (lamY * w ^ 2)) ^ n * p) ≤ Nd p
      --> ⊢ Nd ((r ^ 2 • (lamY * w ^ 2)) ^ (n + 1) * p) ≤ Nd p
      grw [pow_succ, mul_assoc, ih _ (by hmem), ← a p h, ← a ((1 - 𝐘) * w * p) (by hmem), ← mul_smul_comm, mul_assoc, b, sq (1 - 𝐘)]; lexp; rfl
  generalize hW : r ^ 2 • (lamY * w ^ 2) = W at c
  --> W : LR;  hW : r ^ 2 • (lamY * w ^ 2) = W;  c : ∀ (n : ℕ), ∀ p ∈ Hf dgM.l, Nd (W ^ n * p) ≤ Nd p
  have ⟨_, _, Wθ⟩ : W ∈ Hf (· 0) ∧ W ∈ Hf dgM.l ∧ θa W = W := by subst hW; /-> c : ∀ (n : ℕ), ∀ p ∈ Hf dgM.l, Nd ((r ^ 2 • (lamY * w ^ 2)) ^ n * p) ≤ Nd p  ⊢ (r ^ 2 • (lamY * w ^ 2) ∈ Hf fun x => x 0) ∧ r ^ 2 • (lamY * w ^ 2) ∈ Hf dgM.l ∧ θa (r ^ 2 • (lamY * w ^ 2)) = r ^ 2 • (lamY * w ^ 2) -/ exact ⟨by hmem, by hmem, by simp [lamY, wθ, mul_comm]⟩
  let A (n : ℕ) (v) := Lf DD (W ^ n * (𝐘 ^ (t + 2) * v * θa v * (1 - r • 𝐘) * (1 - r • 𝐘)))
  have d (n v) (h : v ∈ Hf (· 0)) : 0 ≤ A n v := (mul_nonneg (pow_nonneg (sq_nonneg r) n) (rp_a (t + n) (v * (1 - r • 𝐘) * ((1 - 𝐗) * w) ^ n))).trans_eq (by
    --> hv : v✝ ∈ Submodule.span ℝ (mon '' {z | z 0 = 0});  n : ℕ;  h : v ∈ Hf fun x => x 0
    --> ⊢ (r ^ 2) ^ n * (Lf DD) (𝐘 ^ (t + n + 2) * (v * (1 - r • 𝐘) * ((1 - 𝐗) * w) ^ n) * θa (v * (1 - r • 𝐘) * ((1 - 𝐗) * w) ^ n)) = A n v
    simp [A, ← hW, smul_pow, wθ, lamY, mul_pow]; left; refine congrArg _ ?_; /-> ⊢ 𝐘 ^ (t + n + 2) * (v * (1 - r • 𝐘) * ((1 - 𝐗) ^ n * w ^ n)) * (θa v * (1 - r • 𝐘) * ((1 - mon (ee 1)) ^ n * w ^ n)) = (1 - 𝐗) ^ n * (1 - mon (ee 1)) ^ n * 𝐘 ^ n * (w ^ 2) ^ n * (𝐘 ^ (t + 2) * v * θa v * (1 - r • 𝐘) * (1 - r • 𝐘)) -/ ring)
  obtain ⟨_, C, k⟩ : v ∈ Hf (· 0) ∧ ∃ C, ∀ n, A n v ≤ C := by
    induction hv using Submodule.span_induction with
    --> ⊢ (0 ∈ Hf fun x => x 0) ∧ ∃ C, ∀ (n : ℕ), A n 0 ≤ C
    | zero => exact ⟨by simp, 0, by simp [A]⟩
    | add x y _ _ p q =>
      --> x y : LR;  hx✝ : x ∈ Submodule.span ℝ (mon '' {z | z 0 = 0})
      --> hy✝ : y ∈ Submodule.span ℝ (mon '' {z | z 0 = 0})
      --> p : (x ∈ Hf fun x => x 0) ∧ ∃ C, ∀ (n : ℕ), A n x ≤ C
      --> q : (y ∈ Hf fun x => x 0) ∧ ∃ C, ∀ (n : ℕ), A n y ≤ C
      --> ⊢ (x + y ∈ Hf fun x => x 0) ∧ ∃ C, ∀ (n : ℕ), A n (x + y) ≤ C
      obtain ⟨_, C, p⟩ := p; obtain ⟨_, D, q⟩ := q
      --> left✝¹ : x ∈ Hf fun x => x 0;  C : ℝ;  p : ∀ (n : ℕ), A n x ≤ C;  left✝ : y ∈ Hf fun x => x 0;  D : ℝ
      --> q : ∀ (n : ℕ), A n y ≤ D
      refine ⟨by hmem, 2 * (C + D), fun n => ?_⟩
      --> n : ℕ  ⊢ A n (x + y) ≤ 2 * (C + D)
      grw [← p n, ← q n]; have := d n (x - y) (by hmem); simp only [A] at this ⊢; lexp this; linarith
    --> s : ℝ;  x : LR;  hx✝ : x ∈ Submodule.span ℝ (mon '' {z | z 0 = 0})
    --> p : (x ∈ Hf fun x => x 0) ∧ ∃ C, ∀ (n : ℕ), A n x ≤ C
    --> ⊢ (s • x ∈ Hf fun x => x 0) ∧ ∃ C, ∀ (n : ℕ), A n (s • x) ≤ C
    | smul s x _ p => exact ⟨Subalgebra.smul_mem _ p.1 _, p.2.elim fun C p => ⟨s ^ 2 * C, fun n => by grw [← p n]; simp [A]; /-> C : ℝ;  p : ∀ (n : ℕ), A n x ≤ C;  n : ℕ  ⊢ s * (s * (Lf DD) (W ^ n * (𝐘 ^ (t + 2) * x * θa x * (1 - r • 𝐘) * (1 - r • 𝐘)))) ≤ s ^ 2 * (Lf DD) (W ^ n * (𝐘 ^ (t + 2) * x * θa x * (1 - r • 𝐘) * (1 - r • 𝐘))) -/ linarith⟩⟩
    | mem _ h =>
      --> h : x✝ ∈ mon '' {z | z 0 = 0}  ⊢ (x✝ ∈ Hf fun x => x 0) ∧ ∃ C, ∀ (n : ℕ), A n x✝ ≤ C
      obtain ⟨z, h, rfl⟩ := h
      --> z : Site;  h : z ∈ {z | z 0 = 0}  ⊢ (mon z ∈ Hf fun x => x 0) ∧ ∃ C, ∀ (n : ℕ), A n (mon z) ≤ C
      have e : mon z * θa (mon z) = 1 := by simp only [θ_mon, ← mon_add, ← mon_0]; congr 1; /-> ⊢ z + ![z 0, -z 1, -z 2] = 0 -/ simp [site_ext, h.out, Matrix.vecHead, Matrix.vecTail]
      refine ⟨mon_mem h.out.ge, (Nd (𝐘 ^ t * (1 - r • 𝐘) * (1 - r • 𝐘)) + Nd (𝐗 * mon (-ee 0))) / 2, fun n => ?_⟩
      --> n : ℕ  ⊢ A n (mon z) ≤ (Nd (𝐘 ^ t * (1 - r • 𝐘) * (1 - r • 𝐘)) + Nd (𝐗 * mon (-ee 0))) / 2
      have s (p) : Lf DD (θd p) = Lf DD p := LR.ind (P := fun p => Lf DD (θd p) = Lf DD p) (p := p) (by simp) fun p z a h => by
        --> h✝ : z✝ ∈ {z | z 0 = 0};  e : mon z✝ * θa (mon z✝) = 1;  p : LR;  a : ℝ
        --> h : (Lf DD) (θd p) = (Lf DD) p  ⊢ (Lf DD) (θd (a • mon z + p)) = (Lf DD) (a • mon z + p)
        simp [h, θ_mon]; left; /-> ⊢ DD ![-z 1, -z 0, -z 2] = DD z -/ rw [← D3, cubD.n1, cubD.n2, cubD.n3, cubD.s1, D3, site_vec]
      have (p : _) (h : p ∈ Hf dgM.l) : Lf DD (𝐘 * 𝐘 * p) ≤ (Nd p + Nd (𝐗 * mon (-ee 0))) / 2 := by
        have a := rp_d (p - 𝐗 * mon (-ee 0)) (by rw [← mon_add]; hmem); have b := s (𝐘 * 𝐘 * p)
        --> a : 0 ≤ Nd (p - 𝐗 * mon (-ee 0));  b : (Lf DD) (θd (𝐘 * 𝐘 * p)) = (Lf DD) (𝐘 * 𝐘 * p)
        rw [show 𝐘 * 𝐘 = 𝐗 * mon (ee 1) * 𝐘 * 𝐘 by simp [← mon_add]] at b ⊢; lexp a b; /-> a : 0 ≤ (Lf DD) (𝐗 * 𝐘 * p * θd p) - (Lf DD) (𝐗 ^ 2 * 𝐘 * θd p * mon (-ee 0)) - (Lf DD) (𝐗 * 𝐘 ^ 2 * p * mon (ee 1)) + (Lf DD) (𝐗 ^ 2 * 𝐘 ^ 2 * mon (-ee 0) * mon (ee 1));  b : (Lf DD) (𝐗 ^ 2 * 𝐘 * θd p * mon (-ee 0)) = (Lf DD) (𝐗 * 𝐘 ^ 2 * p * mon (ee 1))  ⊢ (Lf DD) (𝐗 * 𝐘 ^ 2 * p * mon (ee 1)) ≤ (Lf DD) (𝐗 * 𝐘 * p * θd p) * (1 / 2) + (Lf DD) (𝐗 ^ 2 * 𝐘 ^ 2 * mon (-ee 0) * mon (ee 1)) * (1 / 2) -/ linarith
      grw [← c n _ (by hmem), ← this _ (by hmem)]; simp only [A, mul_assoc _ (mon z), e]; ring_nf; /-> ⊢ (Lf DD) (W ^ n * 𝐘 ^ 2 * 𝐘 ^ t - W ^ n * 𝐘 ^ 2 * 𝐘 ^ t * r • 𝐘 * 2 + W ^ n * 𝐘 ^ 2 * 𝐘 ^ t * (r • 𝐘) ^ 2) ≤ (Lf DD) (W ^ n * 𝐘 ^ 2 * 𝐘 ^ t - W ^ n * 𝐘 ^ 2 * 𝐘 ^ t * r • 𝐘 * 2 + W ^ n * 𝐘 ^ 2 * 𝐘 ^ t * (r • 𝐘) ^ 2) -/ rfl
  have := cvx k fun n => by have := d n (v * (1 - W)) (by hmem); simp only [A, map_mul, map_sub, Wθ] at this ⊢; lexp this; /-> n : ℕ  ⊢ (long) -/ linarith
  --> this : A 1 v ≤ A 0 v
  simp [A, ← hW] at this; rw [← we]; ring_nf at this ⊢; exact this
lemma slice (Q) (h : ∀ v ∈ Submodule.span ℝ (mon '' {z | z 0 = 0}), 0 ≤ Lf DD (Q * v * θa v)) :
    PSD fun y z : Site => Lf DD (Q * mon ![0, (z - y) 1, (z - y) 2]) := fun Λ a =>
  (h (∑ z ∈ Λ, a z • mon ![0, z 1, z 2]) (sum_mem fun _ _ => Submodule.smul_mem _ _ (Submodule.subset_span ⟨_, rfl, rfl⟩))).trans_eq (by
    --> ⊢ (Lf DD) ((Q * ∑ z ∈ Λ, a z • mon ![0, z 1, z 2]) * θa (∑ z ∈ Λ, a z • mon ![0, z 1, z 2])) = ∑ y ∈ Λ, ∑ z ∈ Λ, a y * a z * (fun y z => (Lf DD) (Q * mon ![0, (z - y) 1, (z - y) 2])) y z
    rw [map_sum, mul_sum]; /-> ⊢ (Lf DD) (∑ i ∈ Λ, … * θa (a i • mon ![0, i 1, i 2])) = … -/ simp [mul_sum, sum_mul, θ_mon, mul_assoc, ← mon_add, sub_eq_add_neg, mul_left_comm])
theorem psd1 (t : ℕ) : PSD fun y z : Site => D3 (t + 2) ((z - y) 1) ((z - y) 2) := by
  simpa [mon_pow, ← mon_add, ee_eq, D3] using slice _ fun v h => rp_a t v
    (Submodule.span_le (p := (Hf _).toSubmodule) |>.2 (by rintro _ ⟨z, h, rfl⟩; exact mon_mem h.out.ge) h)
theorem psd2 (t : ℕ) : PSD fun y z : Site => (fun t y z => D3 (t + 1) y z + D3 (t - 1) y z + D3 t (y + 1) z + D3 t (y - 1) z - 4 * D3 t y z)
    (t + 3) ((z - y) 1) ((z - y) 2) := by
  convert slice (𝐘 ^ (t + 2) * ((1 - 𝐘) * (1 - 𝐘) - lamY)) fun v h => ?_ using 3
  --> x✝¹ x✝ : Site
  --> ⊢ … (↑t + 3) ((x✝ - x✝¹) 1) ((x✝ - x✝¹) 2) = (Lf DD) (𝐘 ^ (t + 2) * ((1 - 𝐘) * (1 - 𝐘) - lamY) * mon ![0, (x✝ - x✝¹) 1, (x✝ - x✝¹) 2])
  · simp [lamY, mul_sub, sub_mul, mon_pow, ← mon_add, ee_eq, D3]; ring_nf
  --> v : LR;  h : v ∈ Submodule.span ℝ (mon '' {z | z 0 = 0})
  --> ⊢ 0 ≤ (Lf DD) (𝐘 ^ (t + 2) * ((1 - 𝐘) * (1 - 𝐘) - lamY) * v * θa v)
  generalize hP : 𝐘 ^ (t + 2) * v * θa v = P
  --> P : LR;  hP : 𝐘 ^ (t + 2) * v * θa v = P
  have := le_on_closure (s := Set.Ioo (0 : ℝ) 1) (f := (· ^ 2 * Lf DD (P * lamY)))
    (g := fun r => Lf DD P - 2 * r * Lf DD (P * 𝐘) + r ^ 2 * Lf DD (P * 𝐘 ^ 2)) (fun r ⟨a, b⟩ => ?_) (by fun_prop) (by fun_prop) (x := 1) (by simp)
  --> this : 1 ^ 2 * (Lf DD) (P * lamY) ≤ (Lf DD) P - 2 * 1 * (Lf DD) (P * 𝐘) + 1 ^ 2 * (Lf DD) (P * 𝐘 ^ 2)
  · subst hP; lexp this; /-> this : (Lf DD) (𝐘 ^ 2 * 𝐘 ^ t * v * θa v * lamY) ≤ (Lf DD) (𝐘 ^ 2 * 𝐘 ^ t * v * θa v) - (Lf DD) (𝐘 ^ 3 * 𝐘 ^ t * v * θa v) * 2 + (Lf DD) (𝐘 ^ 4 * 𝐘 ^ t * v * θa v)  ⊢ 0 ≤ -(Lf DD) (𝐘 ^ 2 * 𝐘 ^ t * v * θa v * lamY) + (Lf DD) (𝐘 ^ 2 * 𝐘 ^ t * v * θa v) - (Lf DD) (𝐘 ^ 3 * 𝐘 ^ t * v * θa v) * 2 + (Lf DD) (𝐘 ^ 4 * 𝐘 ^ t * v * θa v) -/ linarith
  --> r : ℝ;  x✝ : r ∈ Set.Ioo 0 1;  a : 0 < r;  b : r < 1
  --> ⊢ r ^ 2 * (Lf DD) (P * lamY) ≤ (Lf DD) P - 2 * r * (Lf DD) (P * 𝐘) + r ^ 2 * (Lf DD) (P * 𝐘 ^ 2)
  have l := tendsto_pow_atTop_nhds_zero_of_lt_one a.le b
  --> l : Tendsto (fun n => r ^ n) atTop (𝓝 0)
  obtain ⟨C, k⟩ := Lf_bd (P * lamY)
  --> C : ℝ;  k : ∀ (i : Site), |(Lf DD) (P * lamY * mon i)| ≤ C
  refine le_of_tendsto (((((l.const_mul 2).add (l.pow 2)).mul_const C).const_sub (Lf DD (P * lamY))).const_mul (r ^ 2) |>.trans (by simp)) ?_
  --> ⊢ ∀ᶠ (c : ℕ) in atTop, r ^ 2 * ((Lf DD) (P * lamY) - (2 * r ^ c + (r ^ c) ^ 2) * C) ≤ …
  filter_upwards [(((l.const_add 1).pow 2).const_mul r).eventually_le_const (u := 1) (by simpa)] with M e
  --> M : ℕ;  e : r * (1 + r ^ M) ^ 2 ≤ 1
  --> ⊢ r ^ 2 * ((Lf DD) (P * lamY) - (2 * r ^ M + (r ^ M) ^ 2) * C) ≤ …
  have := spec1 a b (by positivity) e M t (w := ∑ i ∈ range M, (r • 𝐘) ^ i) (by hmem) (by hmem) (by simp) (by rw [mul_neg_geom_sum, smul_pow]) h
  --> this : r ^ 2 * (Lf DD) (𝐘 ^ (t + 2) * v * θa v * lamY * (1 - r ^ M • 𝐘 ^ M) ^ 2) ≤ (Lf DD) (𝐘 ^ (t + 2) * v * θa v * (1 - r • 𝐘) ^ 2)
  have (n : ℕ) := abs_le.1 (k (n • ee 0))
  --> this : ∀ (n : ℕ), -C ≤ (Lf DD) (P * lamY * mon (n • ee 0)) ∧ (Lf DD) (P * lamY * mon (n • ee 0)) ≤ C
  have c := (this M).2; have d := (this (M * 2)).1; rename_i s; simp only [← mon_pow, hP, sq (1 - _ : LR)] at c d s
  --> c : (Lf DD) (P * lamY * 𝐘 ^ M) ≤ C;  d : -C ≤ (Lf DD) (P * lamY * 𝐘 ^ (M * 2))
  --> s : r ^ 2 * (Lf DD) (P * lamY * ((1 - r ^ M • 𝐘 ^ M) * (1 - r ^ M • 𝐘 ^ M))) ≤ (Lf DD) (P * ((1 - r • 𝐘) * (1 - r • 𝐘)))
  lexp c d s; /-> s : -(r ^ 2 * r ^ M * (Lf DD) (P * lamY * 𝐘 ^ M) * 2) + r ^ 2 * r ^ (M * 2) * (Lf DD) (P * lamY * 𝐘 ^ (M * 2)) + r ^ 2 * (Lf DD) (P * lamY) ≤ -(r * (Lf DD) (P * 𝐘) * 2) + r ^ 2 * (Lf DD) (P * 𝐘 ^ 2) + (Lf DD) P  ⊢ -(C * r ^ 2 * r ^ M * 2) - C * r ^ 2 * r ^ (M * 2) + r ^ 2 * (Lf DD) (P * lamY) ≤ -(r * (Lf DD) (P * 𝐘) * 2) + r ^ 2 * (Lf DD) (P * 𝐘 ^ 2) + (Lf DD) P -/ linear_combination s + r ^ 2 * r ^ M * (2 * c + r ^ M * d)

end XY
end
end

section -- X.Cut


open MeasureTheory Filter Topology Finset Real
open Problem (Site)
noncomputable section
namespace XY
open Numerics
open Function (update)

variable {f g h : ℤ → ℝ} {F G H : 𝕋 → ℝ}
def l1 (f : ℤ → ℝ) (t : ℤ) : ℝ := 2 * f t - f (t + 1) - f (t - 1)
@[fun_prop] lemma Fs.l1 (h : Fs f) : Fs (l1 f) := by
  have (y : _) : Fs fun x => f (x + y) := h.1.elim fun B h => ⟨B.image (· + -y), by simp +contextual [h]⟩
  exact (h.mul'.sub (this 1)).sub (this (-1))
lemma l1_dot (h : Fs f) (u) : dot (l1 f) u = dot f (l1 u) := by
  have (y : _) := (Equiv.addRight y).hasSum_iff.2 (h.hd fun t => u (t + -y))
  --> this : ∀ (y : ℤ), HasSum ((fun x => f x * u (x + -y)) ∘ ⇑(Equiv.addRight y)) (dot f fun t => u (t + -y))
  rw [(h.l1.hd u).eq ((((h.hd u).mul_left 2).sub (this 1)).sub (this (-1))) fun _ => by simp [l1]; ring_nf]; unfold l1; flin; /-> ⊢ ((2 * dot f u - dot f fun t => u (t + -1)) - dot f fun t => u (t + - -1)) = (2 * dot f u - dot f fun i => u (i + 1)) - dot f fun i => u (i - 1) -/ ring_nf
structure Hat1 (f : ℤ → ℝ) (F : 𝕋 → ℝ) : Prop where
  fs : Fs f
  ev : ∀ t, f (-t) = f t
  eq : ∀ k, dot f (fun t => (t • k).cos) = F k
namespace Hat1
variable (a : Hat1 f F)
lemma one : Hat1 (δ 0) fun _ => 1 := ⟨.δ 0, by simp [δ], by simp⟩
include a
lemma sh (k φ) : dot f (fun t => (t • k + φ : 𝕋).cos) = F k * φ.cos := by
  have := (Equiv.neg ℤ).tsum_eq fun t => f t * (t • k).sin
  --> this : ∑' (c : ℤ), f ((Equiv.neg ℤ) c) * Angle.sin ((Equiv.neg ℤ) c • k) = ∑' (b : ℤ), f b * Angle.sin (b • k)
  simp [a.ev, tsum_neg, neg_eq_self] at this; have _ := a.1
  --> this : ∑' (b : ℤ), f b * Angle.sin (b • k) = 0;  x✝ : Fs f
  simp only [add_comm _ φ, Angle.cos_add]; flin; rw [a.eq, dot, this]; /-> ⊢ Angle.cos φ * F k - Angle.sin φ * 0 = F k * Angle.cos φ -/ ring
lemma lin (b : Hat1 g G) (s : ℝ) : Hat1 (fun t => f t + s * g t) fun k => F k + s * G k :=
  ⟨a.1.add b.1.mul', by simp [a.ev, b.ev], fun k => by rw [fadd_dot a.1 b.1.mul', mul_dot, a.eq, b.eq]⟩
protected lemma l1 : Hat1 (l1 f) fun k => (2 - 2 * k.cos) * F k := ⟨a.1.l1, fun t => by
  --> ⊢ l1 f (-t) = l1 f t
  rw [l1, l1, a.ev, ← a.ev (t + 1), ← a.ev (t - 1)]; ring_nf, fun k => by
  --> ⊢ (dot (l1 f) fun t => Angle.cos (t • k)) = (2 - 2 * Angle.cos k) * F k
  have := a.1; rw [l1_dot a.1]; unfold l1; flin; simp [sub_eq_add_neg, add_smul, a.sh, a.eq]; /-> this : Fs f  ⊢ 2 * F k + -(F k * Angle.cos k) + -(F k * Angle.cos k) = (2 + -(2 * Angle.cos k)) * F k -/ ring⟩
end Hat1
def ten (f g h : ℤ → ℝ) (x : Site) : ℝ := f (x 0) * g (x 1) * h (x 2)
def W3 (A : ℤ → ℤ → ℤ → ℝ) (f g h : ℤ → ℝ) : ℝ := dot f fun x => dot g fun y => dot h fun z => A x y z
lemma ten_spec (a : Fs f) (b : Fs g) (c : Fs h) : Fs (ten f g h) ∧ ∀ A, dot (ten f g h) A = W3 (A ![·, ·, ·]) f g h := by
  obtain ⟨A, a⟩ := a; obtain ⟨B, b⟩ := b; obtain ⟨C, c⟩ := c
  --> A : Finset ℤ;  a : ∀ i ∉ A, f i = 0;  B : Finset ℤ;  b : ∀ i ∉ B, g i = 0;  C : Finset ℤ
  --> c : ∀ i ∉ C, h i = 0
  have : ∀ x ∉ (A ×ˢ B ×ˢ C).image fun p => ![p.1, p.2.1, p.2.2], ten f g h x = 0 := by simp [site_ext, ten]; /-> ⊢ ∀ (x : Fin 3 → ℤ), (x 0 ∈ A → x 1 ∈ B → x 2 ∉ C) → (f (x 0) = 0 ∨ g (x 1) = 0) ∨ h (x 2) = 0 -/ grind
  refine ⟨⟨_, this⟩, fun A => ?_⟩
  --> a : ∀ i ∉ A✝, f i = 0
  --> this : ∀ x ∉ image (fun p => ![p.1, p.2.1, p.2.2]) (A✝ ×ˢ B ×ˢ C), ten f g h x = 0;  A : Site → ℝ
  rw [dot_fin this, sum_image (by simp +contextual [Set.InjOn])]; /-> ⊢ ∑ x ∈ A✝ ×ˢ B ×ˢ C, ten f g h ![x.1, x.2.1, x.2.2] * A ![x.1, x.2.1, x.2.2] = … -/ simp [W3, dot_fin a, dot_fin b, dot_fin c, sum_product, mul_sum, ten, mul_assoc]
lemma Hat1.ten (a : Hat1 f F) (b : Hat1 g G) (c : Hat1 h H) : Hat (ten f g h) fun k => F (k 0) * G (k 1) * H (k 2) := by
  obtain ⟨p, q⟩ := ten_spec a.1 b.1 c.1
  --> p : Fs (XY.ten f g h)
  --> q : ∀ (A : Site → ℝ), dot (XY.ten f g h) A = W3 (fun x1 x2 x3 => A ![x1, x2, x3]) f g h
  refine ⟨p, fun k φ => ?_⟩; convert p.hd _
  --> k : Mom;  φ : 𝕋
  --> ⊢ F (k 0) * G (k 1) * H (k 2) * Angle.cos φ = dot (XY.ten f g h) fun x => Angle.cos (ph k x + φ)
  have (x y z : _) : ph k ![x, y, z] + φ = z • k 2 + (y • k 1 + (x • k 0 + φ)) := by simp [ph, Fin.sum_univ_three]; /-> ⊢ x • k 0 + y • k 1 + z • k 2 + φ = z • k 2 + (y • k 1 + (x • k 0 + φ)) -/ abel
  simp only [q, W3, this, a.sh, b.sh, c.sh, dot_mul]; /-> ⊢ F (k 0) * G (k 1) * H (k 2) * Angle.cos φ = H (k 2) * (G (k 1) * (F (k 0) * Angle.cos φ)) -/ ring
def Ps (f : ℤ → ℝ) : Prop := ∃ F, Hat1 f F ∧ ∀ k, 0 ≤ F k
lemma Ps.fs (a : Ps f) : Fs f := a.elim fun _ a => a.1.1
lemma lam1 (k : 𝕋) : 0 ≤ 2 - 2 * k.cos ∧ 0 ≤ (1 + k.cos) / 2 := by constructor <;> linarith [abs_le.1 (acos_le k)]
lemma Ps.l1 (a : Ps f) : Ps (l1 f) := a.elim fun _ a => ⟨_, a.1.l1, fun k => mul_nonneg (lam1 k).1 (a.2 k)⟩
def Dg (g h : ℤ → ℝ) (t : ℤ) : ℝ := dot g fun y => dot h fun z => D3 t y z
notation "WD" => W3 D3
lemma WD_eq : WD f g h = dot f (Dg g h) := rfl
lemma Dg_comm (a : Fs g) (b : Fs h) : Dg g h = Dg h g := funext fun t => (dot_swap a b _).trans (by simp only [Dg, cubD.s2])
lemma WD_comm (a : Fs f) (b : Fs g) : WD f g h = WD g f h := (dot_swap a b _).trans (by simp only [W3, cubD.s1])
lemma WD_rot (a : Fs f) (b : Fs g) (c : Fs h) : WD f g h = WD h f g := by rw [WD_eq, Dg_comm b c, ← WD_eq, WD_comm a c]
lemma Dg_neg (t) : Dg g h (-t) = Dg g h t := by simp only [Dg, cubD.n1]
lemma Ps.psd (a : Ps g) (b : Ps h) (A : ℤ → ℤ → ℝ) (k : PSD fun y z : Site => A ((z - y) 1) ((z - y) 2)) : 0 ≤ dot g fun y => dot h (A y) := by
  obtain ⟨_, a, p⟩ := a; obtain ⟨_, b, q⟩ := b
  --> w✝¹ : 𝕋 → ℝ;  a : Hat1 g w✝¹;  p : ∀ (k : 𝕋), 0 ≤ w✝¹ k;  w✝ : 𝕋 → ℝ;  b : Hat1 h w✝
  --> q : ∀ (k : 𝕋), 0 ≤ w✝ k
  simpa [(ten_spec (.δ 0) a.1 b.1).2, W3] using (Hat1.one.ten a b).bochner (by simp [mul_nonneg, p, q]) (C := fun x => A (x 1) (x 2)) k
lemma Ps.r1 (a : Ps g) (b : Ps h) (t : ℤ) : (2 ≤ t.natAbs → 0 ≤ Dg g h t) ∧ (3 ≤ t.natAbs → Dg (XY.l1 g) h t ≤ -XY.l1 (Dg g h) t) := by
  wlog p : 0 ≤ t
  --> this : ∀ {g h : ℤ → ℝ}, Ps g → Ps h → ∀ (t : ℤ), 0 ≤ t → (2 ≤ t.natAbs → 0 ≤ Dg g h t) ∧ (3 ≤ t.natAbs → Dg (XY.l1 g) h t ≤ -XY.l1 (Dg g h) t)
  --> p : ¬0 ≤ t
  · have := this a b (-t) (by omega); rw [XY.l1, ← Dg_neg (-t + 1), ← Dg_neg (-t - 1)] at this; simp [XY.l1, Dg_neg] at this ⊢; ring_nf at this ⊢; /-> this : (2 ≤ t.natAbs → 0 ≤ Dg g h t) ∧ (3 ≤ t.natAbs → Dg (XY.l1 g) h t ≤ Dg g h (1 + t) - Dg g h t * 2 + Dg g h (-1 + t))  ⊢ (2 ≤ t.natAbs → 0 ≤ Dg g h t) ∧ (3 ≤ t.natAbs → Dg (XY.l1 g) h t ≤ Dg g h (1 + t) - Dg g h t * 2 + Dg g h (-1 + t)) -/ exact this
  --> p : 0 ≤ t
  constructor <;> intro
  --> a✝ : 2 ≤ t.natAbs  ⊢ 0 ≤ Dg g h t
  · obtain ⟨t, rfl⟩ : ∃ n : ℕ, t = n + 2 := ⟨t.natAbs - 2, by omega⟩
    --> ⊢ 0 ≤ Dg g h (↑t + 2)
    exact a.psd b _ (psd1 t)
  --> a✝ : 3 ≤ t.natAbs  ⊢ Dg (XY.l1 g) h t ≤ -XY.l1 (Dg g h) t
  · obtain ⟨n, e⟩ : ∃ n : ℕ, t = n + 3 := ⟨t.natAbs - 3, by omega⟩
    have := a.psd b (fun y z => D3 (t + 1) y z + D3 (t - 1) y z + D3 t (y + 1) z + D3 t (y - 1) z - 4 * D3 t y z) (e ▸ psd2 n)
    --> this : 0 ≤ dot g fun y => dot h fun z => D3 (t + 1) y z + D3 (t - 1) y z + D3 t (y + 1) z + D3 t (y - 1) z - 4 * D3 t y z
    have _ := a.fs; have _ := b.fs; rw [Dg, l1_dot a.fs]; unfold XY.l1 Dg; flin at this ⊢; linarith

lemma Dg_mono (a : Ps f) (b : Ps g) (c : Ps fun t => g t - h t) (t : ℤ) (k : 2 ≤ t.natAbs) : Dg f h t ≤ Dg f g t := by
  simpa only [Dg, fsub_dot b.fs (g := h) (by simpa using b.fs.sub c.fs), fdot_sub a.fs, sub_nonneg] using (a.r1 c t).1 k
lemma cut_le {φ ψ f' : ℤ → ℝ} (a : Ps f) (b : Ps g) (c : ∀ t : ℤ, 2 ≤ t.natAbs → Dg f' h t ≤ Dg (l1 f) g t) (d : Fs φ) (e : Fs ψ)
    (p : ∀ t, φ t ≤ 1 ∧ (t.natAbs < 3 → φ t = 1)) (q : ∀ t, 0 ≤ ψ t ∧ ψ t ≤ 1) : WD ψ f' h ≤ WD (fun t => φ t * ψ t) f' h + WD (l1 φ) f g := by
  obtain ⟨C, k⟩ : ∃ C, ∀ t, Dg f g t ≤ C := by
    obtain ⟨_, a⟩ := a.fs; obtain ⟨_, b⟩ := b.fs; simp only [Dg, dot_fin a, dot_fin b]
    --> w✝¹ : Finset ℤ;  a : ∀ i ∉ w✝¹, f i = 0;  w✝ : Finset ℤ;  b : ∀ i ∉ w✝, g i = 0
    --> ⊢ ∃ C, ∀ (t : ℤ), ∑ i ∈ w✝¹, f i * ∑ i_1 ∈ w✝, g i_1 * D3 t i i_1 ≤ C
    exact ⟨_, fun t => le_of_abs_le (norm_sum_le_of_le (E := ℝ) _ fun _ _ => norm_mul_le_of_le le_rfl (norm_sum_le_of_le _ fun _ _ => norm_mul_le_of_le le_rfl (DD_le _)))⟩
  have m (n : ℕ) := cvx (fun i : ℕ => k ((n + 2 : ℕ) + i)) fun i => by
    --> n i : ℕ  ⊢ 2 * Dg f g (↑(n + 2) + ↑(i + 1)) ≤ Dg f g (↑(n + 2) + ↑i) + Dg f g (↑(n + 2) + ↑(i + 2))
    have := ((a.l1.r1 b (n + i + 3)).1 (by omega)).trans ((a.r1 b _).2 (by omega)); push_cast [l1] at this ⊢; ring_nf at this ⊢; /-> this : 0 ≤ -(Dg f g (3 + ↑n + ↑i) * 2) + Dg f g (4 + ↑n + ↑i) + Dg f g (2 + ↑n + ↑i)  ⊢ Dg f g (3 + ↑n + ↑i) * 2 ≤ Dg f g (4 + ↑n + ↑i) + Dg f g (2 + ↑n + ↑i) -/ linarith
  --> m : ∀ (n : ℕ), Dg f g (↑(n + 2) + ↑1) ≤ Dg f g (↑(n + 2) + ↑0)
  have s (n : ℕ) : ∑ t ∈ Icc (-n : ℤ) n, l1 (Dg f g) t = 2 * (Dg f g n - Dg f g (n + 1)) := by
    induction n with
    --> ⊢ ∑ t ∈ Icc (-↑0) ↑0, l1 (Dg f g) t = 2 * (Dg f g ↑0 - Dg f g (↑0 + 1))
    | zero => simp [l1, Dg_neg]; /-> ⊢ 2 * Dg f g 0 - Dg f g 1 - Dg f g 1 = 2 * (Dg f g 0 - Dg f g 1) -/ ring
    | succ n ih =>
      --> ih : ∑ t ∈ Icc (-↑n) ↑n, l1 (Dg f g) t = 2 * (Dg f g ↑n - Dg f g (↑n + 1))
      --> ⊢ ∑ t ∈ Icc (-↑(n + 1)) ↑(n + 1), l1 (Dg f g) t = 2 * (Dg f g ↑(n + 1) - Dg f g (↑(n + 1) + 1))
      rw [show Icc (-(n + 1 : ℕ) : ℤ) (n + 1 : ℕ) = insert (-(n + 1) : ℤ) (insert (n + 1 : ℤ) (Icc (-n : ℤ) n)) by ext; simp; /-> a✝ : ℤ  ⊢ -1 ≤ a✝ + ↑n ∧ a✝ ≤ ↑n + 1 ↔ a✝ = -1 + -↑n ∨ a✝ = ↑n + 1 ∨ -↑n ≤ a✝ ∧ a✝ ≤ ↑n -/ omega,
        sum_insert (by simp; omega), sum_insert (by simp), ih, l1, l1, Dg_neg, ← Dg_neg (-_ + 1), ← Dg_neg (-_ - 1)]; push_cast; /-> ⊢ 2 * Dg f g (↑n + 1) - Dg f g (-(-(↑n + 1) + 1)) - Dg f g (-(-(↑n + 1) - 1)) + (2 * Dg f g (↑n + 1) - Dg f g (↑n + 1 + 1) - Dg f g (↑n + 1 - 1) + 2 * (Dg f g ↑n - Dg f g (↑n + 1))) = 2 * (Dg f g (↑n + 1) - Dg f g (↑n + 1 + 1)) -/ ring_nf
  rw [WD_eq (f := l1 φ), l1_dot d, ← sub_nonneg]
  --> ⊢ 0 ≤ WD (fun t => φ t * ψ t) f' h + dot φ (l1 (Dg f g)) - WD ψ f' h
  refine ge_of_tendsto' (Tendsto.comp (((d.mul.hd _).add (d.hd _)).sub (e.hd _)) (Finset.tendsto_Icc_neg.comp (tendsto_add_atTop_nat 2))) fun n =>
    ((s (n + 2)).ge.trans' (by simpa using m n)).trans (sum_le_sum fun t _ => ?_)
  --> n : ℕ;  t : ℤ;  x✝ : t ∈ Icc (-↑(n + 2)) ↑(n + 2)
  --> ⊢ l1 (Dg f g) t ≤ (φ t * ψ t * dot f' fun y => dot h fun z => D3 t y z) + φ t * l1 (Dg f g) t - ψ t * dot f' fun y => dot h fun z => D3 t y z
  simp only [← Dg.eq_def]
  --> ⊢ l1 (Dg f g) t ≤ φ t * ψ t * Dg f' h t + φ t * l1 (Dg f g) t - ψ t * Dg f' h t
  rcases lt_or_ge t.natAbs 3 with l | l; /-> l : t.natAbs < 3 -/ simp [(p t).2 l]
  --> l : 3 ≤ t.natAbs
  have u := (a.l1.r1 b t).1 (by omega); have v := (a.r1 b t).2 l; have w := c t (by omega)
  --> u : 0 ≤ Dg (l1 f) g t;  v : Dg (l1 f) g t ≤ -l1 (Dg f g) t;  w : Dg f' h t ≤ Dg (l1 f) g t
  have := sub_nonneg.2 (p t).1; have := (q t).1
  --> this✝ : 0 ≤ 1 - φ t;  this : 0 ≤ ψ t
  linear_combination (1 - φ t) * (v + ψ t * w + Dg (l1 f) g t * (q t).2)

def bq : ℕ → ℤ → ℝ
  | 0 => δ 0
  | n + 1 => fun t => bq n t + -(1 / 4) * l1 (bq n) t
lemma bq_succ (n t) : bq (n + 1) t = (2 * bq n t + bq n (t + 1) + bq n (t - 1)) / 4 := by simp only [bq, l1]; /-> ⊢ bq n t + -(1 / 4) * (2 * bq n t - bq n (t + 1) - bq n (t - 1)) = … -/ ring
lemma bq_hat : ∀ n, Hat1 (bq n) fun k => ((1 + k.cos) / 2) ^ n
  | 0 => by simpa using! Hat1.one
  | n + 1 => by convert (bq_hat n).lin (bq_hat n).l1 (-(1 / 4)) using 2; rfl; /-> x✝ : 𝕋  ⊢ ((1 + Angle.cos x✝) / 2) ^ (n + 1) = ((1 + Angle.cos x✝) / 2) ^ n + -(1 / 4) * ((2 - 2 * Angle.cos x✝) * ((1 + Angle.cos x✝) / 2) ^ n) -/ ring
@[fun_prop] lemma bq_fs (n) : Fs (bq n) := (bq_hat n).1
lemma bq_spec (n t) : 0 ≤ bq n t ∧ (n + t + 1) * bq n (t + 1) = (n - t) * bq n t := by
  induction n generalizing t with
  --> ⊢ 0 ≤ bq 0 t ∧ (↑0 + ↑t + 1) * bq 0 (t + 1) = (↑0 - ↑t) * bq 0 t
  | zero => simp only [bq, δ]; norm_cast; /-> ⊢ (0 ≤ if t = 0 then 1 else 0) ∧ (0 + t + 1) * ↑(if t + 1 = 0 then 1 else 0) = (0 - t) * ↑(if t = 0 then 1 else 0) -/ grind
  | succ n ih =>
    --> ih : ∀ (t : ℤ), 0 ≤ bq n t ∧ (↑n + ↑t + 1) * bq n (t + 1) = (↑n - ↑t) * bq n t
    --> ⊢ 0 ≤ bq (n + 1) t ∧ (↑(n + 1) + ↑t + 1) * bq (n + 1) (t + 1) = (↑(n + 1) - ↑t) * bq (n + 1) t
    have a := ih (t + 1); have b := ih (t - 1); push_cast [bq_succ, sub_add_cancel, add_sub_cancel_right] at a b ⊢
    --> a : 0 ≤ bq n (t + 1) ∧ (↑n + (↑t + 1) + 1) * bq n (t + 1 + 1) = (↑n - (↑t + 1)) * bq n (t + 1)
    --> b : 0 ≤ bq n (t - 1) ∧ (↑n + (↑t - 1) + 1) * bq n t = (↑n - (↑t - 1)) * bq n (t - 1)
    --> ⊢ 0 ≤ (2 * bq n t + bq n (t + 1) + bq n (t - 1)) / 4 ∧ (↑n + 1 + ↑t + 1) * ((2 * bq n (t + 1) + bq n (t + 1 + 1) + bq n t) / 4) = (↑n + 1 - ↑t) * ((2 * bq n t + bq n (t + 1) + bq n (t - 1)) / 4)
    constructor <;> linarith [ih t]
lemma bq_one (n) : bq n 1 = n * bq n 0 / (n + 1) := by field_simp; /-> ⊢ bq n 1 * (↑n + 1) = ↑n * bq n 0 -/ simpa [mul_comm] using (bq_spec n 0).2
lemma bq_zero (n) : 1 ≤ bq n 0 ^ 2 * (4 * n + 1) := by
  induction n with
  --> ⊢ 1 ≤ bq 0 0 ^ 2 * (4 * ↑0 + 1)
  | zero => simp [bq, δ]
  --> ih : 1 ≤ bq n 0 ^ 2 * (4 * ↑n + 1)  ⊢ 1 ≤ bq (n + 1) 0 ^ 2 * (4 * ↑(n + 1) + 1)
  | succ n ih => refine ih.trans ?_; simp [bq_succ, (bq_hat n).ev, bq_one]; field_simp; /-> ⊢ bq n 0 ^ 2 * 4 ^ 2 * (4 * ↑n + 1) * (↑n + 1) ^ 2 ≤ bq n 0 ^ 2 * (2 * (↑n + 1) + ↑n + ↑n) ^ 2 * (4 * (↑n + 1) + 1) -/ linarith [sq_nonneg (bq n 0)]
lemma bq_pos (n) : 0 < bq n 0 := (bq_spec n 0).1.lt_of_ne' fun h => by have := bq_zero n; /-> this : 1 ≤ bq n 0 ^ 2 * (4 * ↑n + 1)  ⊢ False -/ norm_num [h] at this
def Ψ (n : ℕ) (t : ℤ) : ℝ := (bq n 0)⁻¹ * bq n t
lemma Ψ_hat (n) : Hat1 (Ψ n) fun k => (bq n 0)⁻¹ * ((1 + k.cos) / 2) ^ n := by simpa [sub_mul] using! (bq_hat n).lin (bq_hat n) ((bq n 0)⁻¹ - 1)
lemma Ψ_ps (n) : Ps (Ψ n) := ⟨_, Ψ_hat n, fun k => by have := (lam1 k).2; have := bq_pos n; /-> this✝ : 0 ≤ (1 + Angle.cos k) / 2;  this : 0 < bq n 0  ⊢ 0 ≤ (bq n 0)⁻¹ * ((1 + Angle.cos k) / 2) ^ n -/ positivity⟩
lemma bq_ps (n) : Ps (bq n) := ⟨_, bq_hat n, fun k => pow_nonneg (lam1 k).2 n⟩
@[fun_prop] lemma Ψ_fs (n) : Fs (Ψ n) := (Ψ_hat n).1
@[simp] lemma Ψ_0 (n) : Ψ n 0 = 1 := inv_mul_cancel₀ (bq_pos n).ne'
lemma Ψ_spec (n t) : (0 ≤ Ψ n t ∧ Ψ n t ≤ 1) ∧ Ψ n t * (n + t ^ 2) ≤ n ∧ (1 - Ψ n t) * n ≤ t ^ 2 := by
  have z (t) : 0 ≤ Ψ n t := mul_nonneg (inv_pos.2 (bq_pos n)).le (bq_spec n t).1
  induction t using Int.negInduction with
  --> ih : ∀ (n_1 : ℕ), (0 ≤ Ψ n ↑n_1 ∧ Ψ n ↑n_1 ≤ 1) ∧ Ψ n ↑n_1 * (↑n + ↑↑n_1 ^ 2) ≤ ↑n ∧ (1 - Ψ n ↑n_1) * ↑n ≤ ↑↑n_1 ^ 2
  --> t : ℕ
  --> ⊢ (0 ≤ Ψ n (-↑t) ∧ Ψ n (-↑t) ≤ 1) ∧ Ψ n (-↑t) * (↑n + ↑(-↑t) ^ 2) ≤ ↑n ∧ (1 - Ψ n (-↑t)) * ↑n ≤ ↑(-↑t) ^ 2
  | neg ih t => simpa [(Ψ_hat n).ev] using ih t
  --> t : ℕ  ⊢ (0 ≤ Ψ n ↑t ∧ Ψ n ↑t ≤ 1) ∧ Ψ n ↑t * (↑n + ↑↑t ^ 2) ≤ ↑n ∧ (1 - Ψ n ↑t) * ↑n ≤ ↑↑t ^ 2
  | nat t => induction t with
    --> ⊢ (0 ≤ Ψ n ↑0 ∧ Ψ n ↑0 ≤ 1) ∧ Ψ n ↑0 * (↑n + ↑↑0 ^ 2) ≤ ↑n ∧ (1 - Ψ n ↑0) * ↑n ≤ ↑↑0 ^ 2
    | zero => simp
    | succ t ih =>
      --> ih : (0 ≤ Ψ n ↑t ∧ Ψ n ↑t ≤ 1) ∧ Ψ n ↑t * (↑n + ↑↑t ^ 2) ≤ ↑n ∧ (1 - Ψ n ↑t) * ↑n ≤ ↑↑t ^ 2
      --> ⊢ (0 ≤ Ψ n ↑(t + 1) ∧ Ψ n ↑(t + 1) ≤ 1) ∧ Ψ n ↑(t + 1) * (↑n + ↑↑(t + 1) ^ 2) ≤ ↑n ∧ (1 - Ψ n ↑(t + 1)) * ↑n ≤ ↑↑(t + 1) ^ 2
      have e : Ψ n (t + 1) = (n - t) * Ψ n t / (n + t + 1) := by
        have := (bq_spec n t).2; rw [eq_div_iff (by positivity), Ψ, Ψ]; push_cast at this; /-> this : (↑n + ↑t + 1) * bq n (↑t + 1) = (↑n - ↑t) * bq n ↑t  ⊢ (bq n 0)⁻¹ * bq n (↑t + 1) * (↑n + ↑t + 1) = (↑n - ↑t) * ((bq n 0)⁻¹ * bq n ↑t) -/ linear_combination (bq n 0)⁻¹ * this
      obtain ⟨⟨a, b⟩, c, d⟩ := ih; have := sub_nonneg.2 b
      --> a : 0 ≤ Ψ n ↑t;  b : Ψ n ↑t ≤ 1;  c : Ψ n ↑t * (↑n + ↑↑t ^ 2) ≤ ↑n;  d : (1 - Ψ n ↑t) * ↑n ≤ ↑↑t ^ 2
      --> this : 0 ≤ 1 - Ψ n ↑t
      refine ⟨⟨z _, ?_⟩, ?_, ?_⟩ <;> push_cast [e] at c d ⊢ <;> field_simp
      --> c : Ψ n ↑t * (↑n + ↑t ^ 2) ≤ ↑n;  d : (1 - Ψ n ↑t) * ↑n ≤ ↑t ^ 2  ⊢ (↑n - ↑t) * Ψ n ↑t ≤ ↑n + ↑t + 1
      · linear_combination (n : ℝ) * b + (by positivity : 0 ≤ t * Ψ n t + t + 1)
      --> c : Ψ n ↑t * (↑n + ↑t ^ 2) ≤ ↑n;  d : (1 - Ψ n ↑t) * ↑n ≤ ↑t ^ 2
      --> ⊢ (↑n - ↑t) * Ψ n ↑t * (↑n + (↑t + 1) ^ 2) ≤ ↑n * (↑n + ↑t + 1)
      · linear_combination (n + t + 1) * c + t * (t + 1) * (2 * t + 1) * a
      --> c : Ψ n ↑t * (↑n + ↑t ^ 2) ≤ ↑n;  d : (1 - Ψ n ↑t) * ↑n ≤ ↑t ^ 2
      --> ⊢ ↑n * (↑n + ↑t + 1 - (↑n - ↑t) * Ψ n ↑t) ≤ (↑n + ↑t + 1) * (↑t + 1) ^ 2
      · linear_combination (n + t + 1) * d + n * (2 * t + 1) * b + (by positivity : 0 ≤ (t + 1 : ℝ) * (2 * t + 1))
lemma Ψ_lim (t) : Tendsto (Ψ · t) atTop (𝓝 1) := by
  simpa using (squeeze_zero' (.of_forall fun n => sub_nonneg.2 (Ψ_spec n t).1.2) ((eventually_gt_atTop 0).mono fun n _ =>
    (le_div_iff₀ (by positivity)).2 (Ψ_spec n t).2.2) (tendsto_const_div_atTop_nhds_zero_nat _)).const_sub 1

def LS (u : ℕ → ℝ) (a : ℝ) : Prop := ∃ v : ℕ → ℝ, Tendsto v atTop (𝓝 a) ∧ ∀ᶠ n in atTop, u n ≤ v n
lemma Cv_psd : PSD fun y z => Cv (z - y) := fun Λ a => by
  --> ⊢ 0 ≤ ∑ y ∈ Λ, ∑ z ∈ Λ, a y * a z * (fun y z => Cv (z - y)) y z
  simp only [← Cv_eq]; icol; /-> ⊢ 0 ≤ ∫ (a_1 : Θ), ∑ i ∈ Λ, ∑ i_1 ∈ Λ, a i * a i_1 * (a_1 i * a_1 i_1) ∂μr -/ exact integral_nonneg fun _ => by simp only [mul_mul_mul_comm (a _) (a _), ← sum_mul_sum]; /-> x✝ : Θ  ⊢ 0 x✝ ≤ (∑ i ∈ Λ, a i * x✝ i) * ∑ i ∈ Λ, a i * x✝ i -/ apply mul_self_nonneg
lemma WD_Cv (a : Fs f) (b : Fs g) (c : Fs h) : WD f g h = dot (lap (lap (ten f g h))) Cv := by
  obtain ⟨p, q⟩ := ten_spec a b c; rw [lap_dot p.lap, lap_dot p, ← DD, q]; /-> p : Fs (ten f g h);  q : ∀ (A : Site → ℝ), dot (ten f g h) A = W3 (fun x1 x2 x3 => A ![x1, x2, x3]) f g h  ⊢ WD f g h = W3 (fun x1 x2 x3 => DD ![x1, x2, x3]) f g h -/ rfl
lemma WD_pos (a : Ps f) (b : Ps g) (c : Ps h) : 0 ≤ WD f g h := by
  obtain ⟨_, a, p⟩ := a; obtain ⟨_, b, q⟩ := b; obtain ⟨_, c, r⟩ := c; rw [WD_Cv a.1 b.1 c.1]
  --> w✝² : 𝕋 → ℝ;  a : Hat1 f w✝²;  p : ∀ (k : 𝕋), 0 ≤ w✝² k;  w✝¹ : 𝕋 → ℝ;  b : Hat1 g w✝¹
  --> q : ∀ (k : 𝕋), 0 ≤ w✝¹ k;  w✝ : 𝕋 → ℝ;  c : Hat1 h w✝;  r : ∀ (k : 𝕋), 0 ≤ w✝ k
  --> ⊢ 0 ≤ dot (lap (lap (ten f g h))) Cv
  exact (a.ten b c).lap.lap.bochner (by intro; simp; bound [(lam_mem ‹_›).1]) Cv_psd
lemma LS0 : LS (fun n => WD (Ψ n) (Ψ n) (Ψ n)) 0 := by
  refine ⟨_, by simpa only [sqrt_zero, mul_zero, zero_mul] using ((tendsto_const_div_atTop_nhds_zero_nat (5 : ℝ)).sqrt.const_mul 160).mul_const (Cv 0),
    (eventually_ge_atTop 1).mono fun n n1 => ?_⟩
  --> n : ℕ;  n1 : 1 ≤ n  ⊢ (fun n => WD (Ψ n) (Ψ n) (Ψ n)) n ≤ 160 * √(5 / ↑n) * Cv 0
  have a := Ψ_hat n; have b := (a.ten a a).lap.lap
  --> a : Hat1 (Ψ n) fun k => (bq n 0)⁻¹ * ((1 + Angle.cos k) / 2) ^ n
  --> b : Hat (lap (lap (ten (Ψ n) (Ψ n) (Ψ n)))) fun k => -lam k * (-lam k * ((bq n 0)⁻¹ * ((1 + Angle.cos (k 0)) / 2) ^ n * ((bq n 0)⁻¹ * ((1 + Angle.cos (k 1)) / 2) ^ n) * ((bq n 0)⁻¹ * ((1 + Angle.cos (k 2)) / 2) ^ n)))
  have := ((Hat.one.mul (160 * √(5 / n))).sub b).bochner (fun k => ?_) Cv_psd
  --> this : 0 ≤ dot (fun x => 160 * √(5 / ↑n) * δ 0 x - lap (lap (ten (Ψ n) (Ψ n) (Ψ n))) x) Cv
  · rwa [fsub_dot (by fun_prop) b.1, mul_dot, δ_dot, ← WD_Cv a.1 a.1 a.1, sub_nonneg] at this
  --> k : Mom
  --> ⊢ 0 ≤ 160 * √(5 / ↑n) * 1 - -lam k * (-lam k * ((bq n 0)⁻¹ * ((1 + Angle.cos (k 0)) / 2) ^ n * ((bq n 0)⁻¹ * ((1 + Angle.cos (k 1)) / 2) ^ n) * ((bq n 0)⁻¹ * ((1 + Angle.cos (k 2)) / 2) ^ n)))
  have := bq_pos n; have := (lam_mem k).1; have : (1 : ℝ) ≤ n := mod_cast n1
  have p : (bq n 0)⁻¹ ≤ n * √(5 / n) := le_of_sq_le_sq (by rw [mul_pow, sq_sqrt (by positivity)]; field_simp; nlinarith [bq_zero n]) (by positivity)
  have q (k : 𝕋) : (1 + k.cos) / 2 ≤ exp ((k.cos - 1) / 2) := by grw [← add_one_le_exp]; /-> ⊢ (1 + Angle.cos k) / 2 ≤ (Angle.cos k - 1) / 2 + 1 -/ linarith
  have := (lam1 (k 0)).2; have := (lam1 (k 1)).2; have := (lam1 (k 2)).2
  --> this✝¹ : 0 ≤ (1 + Angle.cos (k 0)) / 2;  this✝ : 0 ≤ (1 + Angle.cos (k 1)) / 2
  --> this : 0 ≤ (1 + Angle.cos (k 2)) / 2
  grw [sub_nonneg, ← mul_assoc, neg_mul_neg, p, p, p, q, q, q]
  --> ⊢ lam k * lam k * (↑n * √(5 / ↑n) * rexp ((Angle.cos (k 0) - 1) / 2) ^ n * (↑n * √(5 / ↑n) * rexp ((Angle.cos (k 1) - 1) / 2) ^ n) * (↑n * √(5 / ↑n) * rexp ((Angle.cos (k 2) - 1) / 2) ^ n)) ≤ 160 * √(5 / ↑n) * 1
  trans lam k ^ 2 * n ^ 3 * √(5 / n) ^ 2 / exp (n * lam k / 4) * √(5 / n)
  --> ⊢ … ≤ lam k ^ 2 * ↑n ^ 3 * √(5 / ↑n) ^ 2 / rexp (↑n * lam k / 4) * √(5 / ↑n)
  · rw [div_eq_mul_inv _ (exp _), ← exp_neg, show -(n * lam k / 4) = n * ∑ i, ((k i).cos - 1) / 2 by simp only [lam, Fin.sum_univ_three]; /-> ⊢ -(↑n * (2 - 2 * Angle.cos (k 0) + (2 - 2 * Angle.cos (k 1)) + (2 - 2 * Angle.cos (k 2))) / 4) = ↑n * ((Angle.cos (k 0) - 1) / 2 + (Angle.cos (k 1) - 1) / 2 + (Angle.cos (k 2) - 1) / 2) -/ ring,
      exp_nat_mul, exp_sum, Fin.prod_univ_three]; apply le_of_eq; /-> ⊢ … = lam k ^ 2 * ↑n ^ 3 * √(5 / ↑n) ^ 2 * (rexp ((Angle.cos (k 0) - 1) / 2) * rexp ((Angle.cos (k 1) - 1) / 2) * rexp ((Angle.cos (k 2) - 1) / 2)) ^ n * √(5 / ↑n) -/ ring
  --> ⊢ lam k ^ 2 * ↑n ^ 3 * √(5 / ↑n) ^ 2 / rexp (↑n * lam k / 4) * √(5 / ↑n) ≤ 160 * √(5 / ↑n) * 1
  rw [mul_one]; gcongr; rw [sq_sqrt (by positivity)]; grw [div_le_iff₀ (exp_pos _), ← pow_div_factorial_le_exp _ (by positivity) 2]; norm_num; field_simp; /-> ⊢ lam k ^ 2 * 5 * 4 ^ 2 * 2 ≤ lam k ^ 2 * 160 -/ linarith

structure Prof (f φ q : ℤ → ℝ) : Prop where
  pf : Ps f
  pq : Ps q
  pd : Ps fun t => q t - φ t
  hφ : ∀ t, φ t ≤ 1 ∧ (t.natAbs < 3 → φ t = 1)
  ev : ∀ t, φ (-t) = φ t
  one : l1 f 1 = l1 f 0 - 1
  lt : |l1 f 0| < 20
  far : ∀ t : ℕ, l1 f 0 - l1 f (t + 2 : ℕ) < 41 * (t + 2) ^ 2 / (40 + (t + 2) ^ 2)
namespace Prof
variable {φ q : ℤ → ℝ} (P : Prof f φ q)
include P
lemma fs : Fs φ := by simpa using P.pq.fs.sub P.pd.fs
lemma lim (g h) : Tendsto (fun n => WD (fun t => φ t * Ψ n t) g h) atTop (𝓝 (WD φ g h)) := by
  simpa [WD_eq, dot, mul_assoc] using P.fs.lim fun t => (Ψ_lim t).mul_const (Dg g h t)
lemma cut1 (a : Ps g) (n) : WD (Ψ n) (l1 f) g ≤ WD (fun t => φ t * Ψ n t) (l1 f) g + WD (l1 φ) f g :=
  cut_le P.pf a (by simp) P.fs (Ψ_fs n) P.hφ (Ψ_spec n · |>.1)
lemma LS2 : LS (fun n => WD (Ψ n) (l1 f) (l1 f)) (WD φ (l1 f) (l1 f) + WD (l1 φ) f (l1 f)) := ⟨_, (P.lim ..).add_const _, .of_forall (P.cut1 P.pf.l1)⟩
lemma LS1 : LS (fun n => WD (Ψ n) (l1 f) (Ψ n)) (WD φ (l1 f) φ + WD φ (l1 φ) f + 2 * WD (l1 φ) f q) := by
  have a := P.fs; have b := P.pf.fs; have c := P.pq.fs; obtain ⟨A, hA⟩ := id a
  --> a : Fs φ;  b : Fs f;  c : Fs q;  A : Finset ℤ;  hA : ∀ i ∉ A, φ i = 0
  let e (n) := ∑ t ∈ A, |φ t * (1 - Ψ n t)|
  have l : Tendsto e atTop (𝓝 0) := (tendsto_finset_sum A fun t _ => (((Ψ_lim t).const_sub 1).const_mul (φ t)).abs).trans (by simp)
  have p (n) : Ps fun t => q t + e n * δ 0 t := P.pq.elim fun _ h => ⟨_, h.1.lin .one _, fun k => add_nonneg (h.2 k) (by positivity)⟩
  have r (n) : Ps fun t => q t + e n * δ 0 t - φ t * Ψ n t := P.pd.elim fun _ h => ⟨_, by
    --> n : ℕ;  x✝ : 𝕋 → ℝ;  h : Hat1 (fun t => q t - φ t) x✝ ∧ ∀ (k : 𝕋), 0 ≤ x✝ k
    --> ⊢ Hat1 (fun t => q t + e n * δ 0 t - φ t * Ψ n t) (?m.229 n x✝ h)
    convert (h.1.lin .one (e n)).lin (g := fun t => φ t * (1 - Ψ n t)) ⟨a.mul, by simp [P.ev, (Ψ_hat n).ev], fun _ => rfl⟩ 1 using 2; ring, fun k => by
    --> n : ℕ;  x✝ : 𝕋 → ℝ;  h : Hat1 (fun t => q t - φ t) x✝ ∧ ∀ (k : 𝕋), 0 ≤ x✝ k;  k : 𝕋
    --> ⊢ 0 ≤ x✝ k + e n * 1 + 1 * dot (fun t => φ t * (1 - Ψ n t)) fun t => Angle.cos (t • k)
    grw [← h.2 k, dot_fin (B := A) (by simp +contextual [hA]), zero_add, mul_one, one_mul, ← sum_add_distrib]
    --> ⊢ 0 ≤ ∑ x ∈ A, (|φ x * (1 - Ψ n x)| + φ x * (1 - Ψ n x) * Angle.cos (x • k))
    exact sum_nonneg fun t _ => by grw [← neg_abs_le (_ * Angle.cos _), abs_mul (_ * _), acos_le]; /-> h : Hat1 (fun t => q t - φ t) x✝¹ ∧ ∀ (k : 𝕋), 0 ≤ x✝¹ k;  t : ℤ;  x✝ : t ∈ A  ⊢ 0 ≤ |φ t * (1 - Ψ n t)| + -(|φ t * (1 - Ψ n t)| * 1) -/ simp⟩
  have m := tendsto_finset_sum A fun t _ => ((Ψ_lim t).const_mul (φ t)).mul (b.l1.lim fun y =>
    tendsto_finset_sum A fun z _ => ((Ψ_lim z).const_mul (φ z)).mul_const (D3 t y z))
  --> m : Tendsto (fun b => ∑ c ∈ A, φ c * Ψ b c * dot (l1 f) fun y => ∑ c_1 ∈ A, φ c_1 * Ψ b c_1 * D3 c y c_1) atTop (𝓝 (∑ c ∈ A, φ c * 1 * dot (l1 f) fun y => ∑ c_1 ∈ A, φ c_1 * 1 * D3 c y c_1))
  have k := a.l1.lim fun t => b.lim fun y => (l.mul_const (dot (δ 0) (D3 t y))).const_add (dot q (D3 t y))
  --> k : Tendsto (fun n => dot (l1 φ) fun t => dot f fun y => dot q (D3 t y) + e n * dot (δ 0) (D3 t y)) atTop (𝓝 (dot (l1 φ) fun t => dot f fun y => dot q (D3 t y) + 0 * dot (δ 0) (D3 t y)))
  have d (u v : ℤ → ℝ) := dot_fin (f := fun t => φ t * u t) (B := A) (by simp +contextual [hA]) v
  --> d : ∀ (u v : ℤ → ℝ), dot (fun t => φ t * u t) v = ∑ i ∈ A, φ i * u i * v i
  simp only [← d] at m; simp only [← mul_dot, ← fadd_dot c (Fs.δ 0).mul'] at k
  --> m : Tendsto (fun b => dot (fun t => φ t * Ψ b t) fun i => dot (l1 f) fun y => dot (fun t => φ t * Ψ b t) (D3 i y)) atTop (𝓝 (dot (fun t => φ t * 1) fun i => dot (l1 f) fun y => dot (fun t => φ t * 1) (D3 i y)))
  --> k : Tendsto (fun n => dot (l1 φ) fun t => dot f fun y => dot (fun i => q i + e n * δ 0 i) (D3 t y)) atTop (𝓝 (dot (l1 φ) fun t => dot f fun y => dot (fun i => q i + 0 * δ 0 i) (D3 t y)))
  refine ⟨_, ((m.add k).add ((P.lim (l1 φ) f).add_const (WD (l1 φ) f q))).trans (by simp [W3]; ring), .of_forall fun n => ?_⟩
  --> n : ℕ
  --> ⊢ (fun n => WD (Ψ n) (l1 f) (Ψ n)) n ≤ ((dot (fun t => φ t * Ψ n t) fun i => dot (l1 f) fun y => dot (fun t => φ t * Ψ n t) (D3 i y)) + dot (l1 φ) fun t => dot f fun y => dot (fun i => q i + e n * δ 0 i) (D3 t y)) + (WD (fun t => φ t * Ψ n t) (l1 φ) f + WD (l1 φ) f q)
  beta_reduce; grw [P.cut1 (Ψ_ps n), WD_rot a.mul b.l1 (Ψ_fs n), WD_rot a.l1 b (Ψ_fs n),
    cut_le P.pf (p n) (Dg_comm b.l1 a.mul ▸ Dg_mono P.pf.l1 (p n) (r n)) a (Ψ_fs n) P.hφ (Ψ_spec n · |>.1),
    cut_le (f' := l1 φ) P.pq P.pf (Dg_comm b a.l1 ▸ Dg_comm b c.l1 ▸ Dg_mono P.pf P.pq.l1 (by convert P.pd.l1; simp only [l1]; ring)) a (Ψ_fs n) P.hφ
      (Ψ_spec n · |>.1), WD_eq (g := q), Dg_comm c b, WD_eq, Dg_comm a.mul b.l1]
  --> ⊢ (dot (fun t => φ t * Ψ n t) (Dg (l1 f) fun i => φ i * Ψ n i) + WD (l1 φ) f fun t => q t + e n * δ 0 t) + (WD (fun t => φ t * Ψ n t) (l1 φ) f + dot (l1 φ) (Dg f q)) ≤ …
  rfl
end Prof

def wv (f : ℤ → ℝ) (k : ℕ) (t : ℤ) : ℝ := (if k = 0 then 1 else -l1 f 1) * δ 0 t + (if k = 0 then -1 else l1 f 0) * δ 1 t
@[fun_prop] lemma wv_fs (f k) : Fs (wv f k) := by unfold wv; /-> ⊢ Fs fun t => (if k = 0 then 1 else -l1 f 1) * δ 0 t + (if k = 0 then -1 else l1 f 0) * δ 1 t -/ fun_prop
lemma wv_dot (f k u) : dot (wv f k) u = (if k = 0 then 1 else -l1 f 1) * u 0 + (if k = 0 then -1 else l1 f 0) * u 1 := by
  unfold wv; flin; /-> ⊢ (if k = 0 then 1 else -l1 f 1) * dot (δ 0) u + (if k = 0 then -1 else l1 f 0) * dot (δ 1) u = … -/ rw [δ_dot, δ_dot]
def Ek (f : ℤ → ℝ) (k : ℕ) : Site → ℝ := ten (wv f 0) (wv f (1 - k)) (wv f (2 - k))
lemma Ek_eq (f k u) : dot u (Ek f k) = W3 (u ![·, ·, ·]) (wv f 0) (wv f (1 - k)) (wv f (2 - k)) :=
  (dot_comm ..).trans ((ten_spec (wv_fs ..) (wv_fs ..) (wv_fs ..)).2 u)
namespace Prof
variable {φ q : ℤ → ℝ} (P : Prof f φ q) {A B C : ℝ}
include P
lemma cmp {n} (hn : 40 ≤ n) {g h : ℕ → ℤ → ℝ} (pg : ∀ N, Ps (g N)) (ph : ∀ N, Ps (h N)) (a : LS (fun N => WD (Ψ N) (g N) (h N)) A)
    (b : LS (fun N => WD (l1 f) (g N) (h N)) B) : LS (fun N => WD (g N) (h N) (bq n)) (dot (wv f 1) (bq n) * A + dot (wv f 0) (bq n) * B) := by
  obtain ⟨u, lu, a⟩ := a; obtain ⟨v, lv, b⟩ := b; obtain ⟨S, hS⟩ := (bq_fs n).map2 (|·| + |·|) P.pf.fs.l1
  --> u : ℕ → ℝ;  lu : Tendsto u atTop (𝓝 A)
  --> a : ∀ᶠ (n : ℕ) in atTop, (fun N => WD (Ψ N) (g N) (h N)) n ≤ u n;  v : ℕ → ℝ
  --> lv : Tendsto v atTop (𝓝 B);  b : ∀ᶠ (n : ℕ) in atTop, (fun N => WD (l1 f) (g N) (h N)) n ≤ v n
  --> S : Finset ℤ;  hS : ∀ i ∉ S, |bq n i| + |l1 f i| = 0
  have l := ((Ψ_lim 1).mul_const (l1 f 0)).sub_const (l1 f 1)
  --> l : Tendsto (fun x => Ψ x 1 * l1 f 0 - l1 f 1) atTop (𝓝 (1 * l1 f 0 - l1 f 1))
  rw [show 1 * _ - _ = (1 : ℝ) by simp [P.one]] at l
  --> l : Tendsto (fun x => Ψ x 1 * l1 f 0 - l1 f 1) atTop (𝓝 1)
  have lβ := (((Ψ_lim 1).mul_const (bq n 0)).sub_const (bq n 1)).div l one_ne_zero
  --> lβ : Tendsto ((fun x => Ψ x 1 * bq n 0 - bq n 1) / fun x => Ψ x 1 * l1 f 0 - l1 f 1) atTop (𝓝 ((1 * bq n 0 - bq n 1) / 1))
  generalize e : (_ / _ : ℕ → ℝ) = β at lβ
  --> β : ℕ → ℝ;  e : ((fun x => Ψ x 1 * bq n 0 - bq n 1) / fun x => Ψ x 1 * l1 f 0 - l1 f 1) = β
  --> lβ : Tendsto β atTop (𝓝 ((1 * bq n 0 - bq n 1) / 1))
  have lα := (lβ.mul_const (l1 f 0)).const_sub (bq n 0)
  --> lα : Tendsto (fun x => bq n 0 - β x * l1 f 0) atTop (𝓝 (bq n 0 - (1 * bq n 0 - bq n 1) / 1 * l1 f 0))
  refine ⟨_, ((lα.mul lu).add (lβ.mul lv)).trans (by simp [wv_dot, P.one]; ring), ?_⟩
  --> ⊢ ∀ᶠ (n_1 : ℕ) in atTop, (fun N => WD (g N) (h N) (bq n)) n_1 ≤ (bq n 0 - β n_1 * l1 f 0) * u n_1 + β n_1 * v n_1
  have q0 := bq_pos n; have n0 : (40 : ℝ) ≤ n := mod_cast hn
  --> q0 : 0 < bq n 0
  have (t : ℤ) (h : 2 ≤ t.natAbs) := ((lα.mul (Ψ_lim t)).add (lβ.mul_const (l1 f t))).eventually_const_le (u := bq n t) (by
    --> ph : ∀ (N : ℕ), Ps (h✝ N);  a : ∀ᶠ (n : ℕ) in atTop, (fun N => WD (Ψ N) (g N) (h✝ N)) n ≤ u n
    --> b : ∀ᶠ (n : ℕ) in atTop, (fun N => WD (l1 f) (g N) (h✝ N)) n ≤ v n;  t : ℤ;  h : 2 ≤ t.natAbs
    --> ⊢ bq n t < (bq n 0 - (1 * bq n 0 - bq n 1) / 1 * l1 f 0) * 1 + (1 * bq n 0 - bq n 1) / 1 * l1 f t
    induction t using Int.negInduction with
    --> ih : ∀ (n_1 : ℕ), 2 ≤ (↑n_1).natAbs → bq n ↑n_1 < (bq n 0 - (1 * bq n 0 - bq n 1) / 1 * l1 f 0) * 1 + (1 * bq n 0 - bq n 1) / 1 * l1 f ↑n_1
    --> t : ℕ;  h : 2 ≤ (-↑t).natAbs
    --> ⊢ bq n (-↑t) < (bq n 0 - (1 * bq n 0 - bq n 1) / 1 * l1 f 0) * 1 + (1 * bq n 0 - bq n 1) / 1 * l1 f (-↑t)
    | neg ih t => obtain ⟨_, k, -⟩ := P.pf.l1; /-> w✝ : 𝕋 → ℝ;  k : Hat1 (l1 f) w✝ -/ simpa [k.ev, (bq_hat n).ev] using ih t (by omega)
    | nat t =>
      --> t : ℕ;  h : 2 ≤ (↑t).natAbs
      --> ⊢ bq n ↑t < (bq n 0 - (1 * bq n 0 - bq n 1) / 1 * l1 f 0) * 1 + (1 * bq n 0 - bq n 1) / 1 * l1 f ↑t
      obtain ⟨t, rfl⟩ := Nat.exists_eq_add_of_le' (show 2 ≤ t from h)
      --> h : 2 ≤ (↑(t + 2)).natAbs
      --> ⊢ bq n ↑(t + 2) < (bq n 0 - (1 * bq n 0 - bq n 1) / 1 * l1 f 0) * 1 + (1 * bq n 0 - bq n 1) / 1 * l1 f ↑(t + 2)
      have a := (Ψ_spec n (t + 2 : ℕ)).2.1
      --> a : Ψ n ↑(t + 2) * (↑n + ↑↑(t + 2) ^ 2) ≤ ↑n
      have b := (P.far t).trans_le (c := (n + 1 : ℝ) * (t + 2) ^ 2 / (n + (t + 2) ^ 2)) (by field_simp; /-> ⊢ 41 * (↑n + (↑t + 2) ^ 2) ≤ (40 + (↑t + 2) ^ 2) * (↑n + 1) -/ linear_combination (t + 1) * (t + 3) * n0)
      --> b : l1 f 0 - l1 f ↑(t + 2) < (↑n + 1) * (↑t + 2) ^ 2 / (↑n + (↑t + 2) ^ 2)
      push_cast [Ψ, bq_one] at a b ⊢; field_simp at a b ⊢
      --> a : bq n (↑t + 2) * (↑n + (↑t + 2) ^ 2) ≤ bq n 0 * ↑n
      --> b : (↑n + (↑t + 2) ^ 2) * (l1 f 0 - l1 f (↑t + 2)) < (↑t + 2) ^ 2 * (↑n + 1)
      --> ⊢ bq n (↑t + 2) * (↑n + 1) < bq n 0 * (↑n + 1 - l1 f 0 * (↑n + 1 - ↑n) + l1 f (↑t + 2) * (↑n + 1 - ↑n))
      exact lt_of_mul_lt_mul_right (a := (n + (t + 2) ^ 2 : ℝ)) (by linear_combination (n + 1) * a + bq n 0 * b) (by positivity))
  --> this : ∀ (t : ℤ), 2 ≤ t.natAbs → ∀ᶠ (a : ℕ) in atTop, bq n t ≤ (bq n 0 - β a * l1 f 0) * Ψ a t + β a * l1 f t
  filter_upwards [a, b, l.eventually_ne one_ne_zero, S.eventually_all.2 fun t _ => eventually_imp_distrib_left.2 (this t),
    lβ.eventually_const_le (u := 0) (by rw [bq_one]; field_simp; /-> ⊢ 0 * (↑n + 1) < bq n 0 * (↑n + 1 - ↑n) -/ linarith),
    lα.eventually_const_le (u := 0) (by rw [bq_one]; field_simp; nlinarith only [q0, n0, (abs_lt.1 P.lt).2])] with N a b c d β0 α0
  --> N : ℕ;  a : WD (Ψ N) (g N) (h N) ≤ u N;  b : WD (l1 f) (g N) (h N) ≤ v N
  --> c : Ψ N 1 * l1 f 0 - l1 f 1 ≠ 0
  --> d : ∀ i ∈ S, 2 ≤ i.natAbs → bq n i ≤ (bq n 0 - β N * l1 f 0) * Ψ N i + β N * l1 f i;  β0 : 0 ≤ β N
  --> α0 : 0 ≤ bq n 0 - β N * l1 f 0  ⊢ WD (g N) (h N) (bq n) ≤ (bq n 0 - β N * l1 f 0) * u N + β N * v N
  have := P.pf.fs; rw [WD_rot (pg N).fs (ph N).fs (bq_fs n)]; grw [← a, ← b]
  --> this : Fs f
  --> ⊢ WD (bq n) (g N) (h N) ≤ (bq n 0 - β N * l1 f 0) * WD (Ψ N) (g N) (h N) + β N * WD (l1 f) (g N) (h N)
  refine ((bq_fs n).hd (Dg _ _)).le ((((Ψ_fs N).hd (Dg _ _)).mul_left _).add ((this.l1.hd (Dg _ _)).mul_left _)) fun t => ?_
  --> t : ℤ
  --> ⊢ bq n t * Dg (g N) (h N) t ≤ (bq n 0 - β N * l1 f 0) * (Ψ N t * Dg (g N) (h N) t) + β N * (l1 f t * Dg (g N) (h N) t)
  simp only [← mul_assoc, ← add_mul]
  --> ⊢ bq n t * Dg (g N) (h N) t ≤ ((bq n 0 - β N * l1 f 0) * Ψ N t + β N * l1 f t) * Dg (g N) (h N) t
  rcases le_or_gt 2 t.natAbs with k | k
  --> k : 2 ≤ t.natAbs
  · refine mul_le_mul_of_nonneg_right (by_cases (d t · k) fun h => ?_) (((pg N).r1 (ph N) t).1 k)
    --> ph : ∀ (N : ℕ), Ps (h✝ N);  a✝ : ∀ᶠ (n : ℕ) in atTop, (fun N => WD (Ψ N) (g N) (h✝ N)) n ≤ u n
    --> b✝ : ∀ᶠ (n : ℕ) in atTop, (fun N => WD (l1 f) (g N) (h✝ N)) n ≤ v n;  a : WD (Ψ N) (g N) (h✝ N) ≤ u N
    --> b : WD (l1 f) (g N) (h✝ N) ≤ v N;  h : t ∉ S
    --> ⊢ bq n t ≤ (bq n 0 - β N * l1 f 0) * Ψ N t + β N * l1 f t
    have := hS t h; simp [add_eq_zero_iff_of_nonneg] at this; /-> this : bq n t = 0 ∧ l1 f t = 0 -/ simp [this, mul_nonneg α0, Ψ_spec]
  --> k : t.natAbs < 2
  have e := (div_eq_iff c).1 (congrFun e N); obtain ⟨_, z, -⟩ := P.pf.l1
  --> e : (fun x => Ψ x 1 * bq n 0 - bq n 1) N = β N * (Ψ N 1 * l1 f 0 - l1 f 1);  w✝ : 𝕋 → ℝ
  --> z : Hat1 (l1 f) w✝
  refine (congrArg (· * _) ?_).le
  --> ⊢ bq n t = (bq n 0 - β N * l1 f 0) * Ψ N t + β N * l1 f t
  obtain rfl | rfl | rfl : t = 0 ∨ t = 1 ∨ t = -1 := by omega
  --> ⊢ bq n 0 = (bq n 0 - β N * l1 f 0) * Ψ N 0 + β N * l1 f 0
  all_goals simp -failIfUnchanged only [z.ev, (bq_hat n).ev, (Ψ_hat N).ev, Ψ_0]; linarith only [e]

lemma triple (p : LS (fun n => WD (Ψ n) (l1 f) (Ψ n)) A) (r : LS (fun n => WD (Ψ n) (l1 f) (l1 f)) B) (s : WD (l1 f) (l1 f) (l1 f) = C)
    {N} (hN : 400 ≤ N) (E : ℕ → ℝ) (hE : ∀ k, E k = (if k = 2 then 1 else 3) * (dot KK (Ek f k) - dot (nkf N) (Ek f k)) + 1e-13) :
    (0 ≤ A ∧ 0 ≤ B ∧ 0 ≤ C) ∧ Cv 0 ≤ dot (nkf N) DD + E 0 * A + E 1 * B + E 2 * C + 1e-13 := by
  have x (_ : ℕ) := P.pf.l1; have χ := P.pf.fs.l1
  --> x : ∀ (x : ℕ), Ps (l1 f);  χ : Fs (l1 f)
  have z {u A} (h : LS u A) (k : ∀ n, 0 ≤ u n) : 0 ≤ A := h.elim fun _ h => ge_of_tendsto h.1 (h.2.mono fun n => (k n).trans)
  have A0 := z p fun n => WD_pos (Ψ_ps n) (x 0) (Ψ_ps n); have B0 := z r fun n => WD_pos (Ψ_ps n) (x 0) (x 0)
  --> A0 : 0 ≤ A;  B0 : 0 ≤ B
  have C0 := s ▸ WD_pos (x 0) (x 0) (x 0)
  --> C0 : 0 ≤ C
  refine ⟨⟨A0, B0, C0⟩, ?_⟩
  --> ⊢ Cv 0 ≤ dot (nkf N) DD + E 0 * A + E 1 * B + E 2 * C + 1e-13
  let D (x) := DD x - (3 * A * Ek f 0 x + 3 * B * Ek f 1 x + C * Ek f 2 x)
  let Q (a b c) := ten (bq a) (bq b) (bq c)
  have fQ (a b c) := ten_spec (bq_fs a) (bq_fs b) (bq_fs c)
  --> fQ : ∀ (a b c : ℕ), Fs (ten (bq a) (bq b) (bq c)) ∧ ∀ (A : Site → ℝ), dot (ten (bq a) (bq b) (bq c)) A = W3 (fun x1 x2 x3 => A ![x1, x2, x3]) (bq a) (bq b) (bq c)
  have e (a b c) : dot (Q a b c) D = WD (bq a) (bq b) (bq c) - dot (wv f 0) (bq a) *
      (3 * (A * dot (wv f 1) (bq b) + B * dot (wv f 0) (bq b)) * dot (wv f 1) (bq c) + C * dot (wv f 0) (bq b) * dot (wv f 0) (bq c)) := by
    have := (fQ a b c).1; simp only [D, Q]; flin; rw [(fQ ..).2]; congr 1; simp [Ek_eq, W3, ten, wv_dot]; /-> this : Fs (ten (bq a) (bq b) (bq c))  ⊢ (long) -/ ring
  obtain ⟨K, hK⟩ : ∃ K, K = 2304 + 3e5 * (A + B + C) := ⟨_, rfl⟩
  have K0 : 0 ≤ K := by rw [hK]; /-> ⊢ 0 ≤ 2304 + 3e5 * (A + B + C) -/ positivity
  have bd (a b c) : dot (Q a b c) D ≤ K := by
    have s (n) : HasSum (fun t => bq n t * 1) 1 := by convert (bq_fs n).hd _; /-> ⊢ 1 = dot (bq n) fun t => 1 -/ simpa using ((bq_hat n).eq 0).symm
    have m {n u C} (h : ∀ t, u t ≤ C) : dot (bq n) u ≤ C := by
      simpa using ((bq_fs n).hd u).le ((s n).mul_right C) fun t => by have := (bq_spec n t).1; /-> t : ℤ;  this : 0 ≤ bq n t  ⊢ bq n t * u t ≤ bq n t * 1 * C -/ grw [h, mul_one]
    have o (n t) : |bq n t| ≤ 1 := by simpa [abs_of_nonneg, bq_spec] using le_hasSum (s n) t (by simp [bq_spec])
    have w (k n) : |dot (wv f k) (bq n)| ≤ 41 := by
      grw [wv_dot, abs_add_le, abs_mul, abs_mul, o, o, P.one]; have := P.lt; clear * - this; /-> this : |l1 f 0| < 20  ⊢ |if k = 0 then 1 else -(l1 f 0 - 1)| * 1 + |if k = 0 then -1 else l1 f 0| * 1 ≤ 41 -/ grind
    grw [e, W3, m fun _ => m fun _ => m fun _ => le_of_abs_le (a := D3 ..) (DD_le _), ← neg_abs_le (dot _ _ * _)]
    --> ⊢ 12 * (12 * 16) - -|dot (wv f 0) (bq a) * (3 * (A * dot (wv f 1) (bq b) + B * dot (wv f 0) (bq b)) * dot (wv f 1) (bq c) + C * dot (wv f 0) (bq b) * dot (wv f 0) (bq c))| ≤ K
    grw [abs_mul, abs_add_le]; simp only [abs_mul]; grw [abs_add_le, abs_mul, abs_mul, w, w, w, w, w]
    --> ⊢ 12 * (12 * 16) - -(41 * (|3| * (|A| * 41 + |B| * 41) * 41 + |C| * 41 * 41)) ≤ K
    simp only [abs_of_nonneg, A0, B0, C0, Nat.abs_ofNat]; /-> ⊢ 12 * (12 * 16) - -(41 * (3 * (A * 41 + B * 41) * 41 + C * 41 * 41)) ≤ K -/ linarith
  have k (n : ℕ) (a b c) : dot ((Tw ^ n) (Q a b c)) D + dot ((Tw ^ n) (Q b c a)) D + dot ((Tw ^ n) (Q c a b)) D ≤
      3 * K * (5 / 6) ^ n * (2 ^ 40 * ((1 / 2) ^ a + (1 / 2) ^ b + (1 / 2) ^ c)) := by
    induction n generalizing a b c with
    | succ n ih =>
      --> ih : ∀ (a b c : ℕ), dot ((Tw ^ n) (Q a b c)) D + dot ((Tw ^ n) (Q b c a)) D + dot ((Tw ^ n) (Q c a b)) D ≤ 3 * K * (5 / 6) ^ n * (2 ^ 40 * ((1 / 2) ^ a + (1 / 2) ^ b + (1 / 2) ^ c))
      --> ⊢ dot ((Tw ^ (n + 1)) (Q a b c)) D + dot ((Tw ^ (n + 1)) (Q b c a)) D + dot ((Tw ^ (n + 1)) (Q c a b)) D ≤ 3 * K * (5 / 6) ^ (n + 1) * …
      have (a b c : _) : Tw (Q a b c) = (3⁻¹ : ℝ) • (Q (a + 1) b c + Q a (b + 1) c + Q a b (c + 1)) := by
        ext; simp [Tw_apply, lap, Fin.sum_univ_three, Q, ten, bq_succ]; ring
      have f (a b c) : Fs ((Tw ^ n) (Q a b c)) := (fQ ..).1.walk n
      simp only [pow_succ Tw, Module.End.mul_apply, this, map_smul, map_add]
      --> ⊢ dot (3⁻¹ • ((Tw ^ n) (Q (a + 1) b c) + (Tw ^ n) (Q a (b + 1) c) + (Tw ^ n) (Q a b (c + 1)))) D + dot (3⁻¹ • ((Tw ^ n) (Q (b + 1) c a) + (Tw ^ n) (Q b (c + 1) a) + (Tw ^ n) (Q b c (a + 1)))) D + dot (3⁻¹ • ((Tw ^ n) (Q (c + 1) a b) + (Tw ^ n) (Q c (a + 1) b) + (Tw ^ n) (Q c a (b + 1)))) D ≤ …
      simp only [Pi.smul_def, Pi.add_def, smul_eq_mul, mul_dot, fadd_dot, Fs.add, f]
      --> ⊢ 3⁻¹ * (dot ((Tw ^ n) (Q (a + 1) b c)) D + dot ((Tw ^ n) (Q a (b + 1) c)) D + dot ((Tw ^ n) (Q a b (c + 1))) D) + 3⁻¹ * (dot ((Tw ^ n) (Q (b + 1) c a)) D + dot ((Tw ^ n) (Q b (c + 1) a)) D + dot ((Tw ^ n) (Q b c (a + 1))) D) + 3⁻¹ * (dot ((Tw ^ n) (Q (c + 1) a b)) D + dot ((Tw ^ n) (Q c (a + 1) b)) D + dot ((Tw ^ n) (Q c a (b + 1))) D) ≤ …
      linear_combination (ih (a + 1) b c + ih a (b + 1) c + ih a b (c + 1)) / 3
    | zero =>
      --> ⊢ dot ((Tw ^ 0) (Q a b c)) D + dot ((Tw ^ 0) (Q b c a)) D + dot ((Tw ^ 0) (Q c a b)) D ≤ 3 * K * (5 / 6) ^ 0 * …
      simp only [pow_zero, Module.End.one_apply]
      --> ⊢ dot (Q a b c) D + dot (Q b c a) D + dot (Q c a b) D ≤ 3 * K * 1 * …
      by_cases h : 40 ≤ a ∧ 40 ≤ b ∧ 40 ≤ c
      --> h : 40 ≤ a ∧ 40 ≤ b ∧ 40 ≤ c
      · obtain ⟨ha, hb, hc⟩ := h
        --> ha : 40 ≤ a;  hb : 40 ≤ b;  hc : 40 ≤ c
        have o {a b c : ℕ → ℤ → ℝ} {A} (h : LS (fun n => WD (a n) (b n) (c n)) A) (p : ∀ n, Ps (a n)) (q : ∀ n, Ps (b n)) (r : ∀ n, Ps (c n)) :
          LS (fun n => WD (b n) (c n) (a n)) A := by simpa only [fun n => WD_rot (q n).fs (r n).fs (p n).fs]
        have y := Ψ_ps; have w (a) (_ : ℕ) := bq_ps a
        --> y : ∀ (n : ℕ), Ps (Ψ n);  w : ∀ (a x : ℕ), Ps (bq a)
        obtain ⟨_, u, v⟩ := P.cmp hc (w a) (w b) (P.cmp hb y (w a) (P.cmp ha y y LS0 (o p y x y)) (P.cmp ha x y p (o r y x x)))
          (P.cmp hb x (w a) (P.cmp ha y x (o (o p y x y) x y y) (o (o r y x x) x x y)) (P.cmp ha x x r ⟨_, tendsto_const_nhds, .of_forall fun _ => s.le⟩))
        --> u : Tendsto w✝ atTop (𝓝 (dot (wv f 1) (bq c) * (dot (wv f 1) (bq b) * (dot (wv f 1) (bq a) * 0 + dot (wv f 0) (bq a) * A) + dot (wv f 0) (bq b) * (dot (wv f 1) (bq a) * A + dot (wv f 0) (bq a) * B)) + dot (wv f 0) (bq c) * (dot (wv f 1) (bq b) * (dot (wv f 1) (bq a) * A + dot (wv f 0) (bq a) * B) + dot (wv f 0) (bq b) * (dot (wv f 1) (bq a) * B + dot (wv f 0) (bq a) * C))))
        --> v : ∀ᶠ (n : ℕ) in atTop, (fun N => WD (bq a) (bq b) (bq c)) n ≤ w✝ n
        refine le_trans (b := 0) ?_ (by positivity)
        --> ⊢ dot (Q a b c) D + dot (Q b c a) D + dot (Q c a b) D ≤ 0
        grw [e, e, e, WD_rot (bq_fs b) (bq_fs c) (bq_fs a), ← WD_rot (bq_fs a) (bq_fs b) (bq_fs c), ge_of_tendsto u v]; linarith
      --> h : ¬(40 ≤ a ∧ 40 ≤ b ∧ 40 ≤ c)
      · have (a : ℕ) : (0 : ℝ) ≤ (1 / 2) ^ a ∧ (a ≤ 40 → (1 / 2 : ℝ) ^ 40 ≤ (1 / 2) ^ a) := ⟨by positivity, pow_le_pow_of_le_one (by simp) (by norm_num)⟩
        grw [bd, bd, bd, ← show (1 : ℝ) ≤ 2 ^ 40 * ((1 / 2) ^ a + (1 / 2) ^ b + (1 / 2) ^ c) by
          have p := this a; have q := this b; have r := this c; clear * - p q r h; grind]; /-> ⊢ K + K + K ≤ 3 * K * 1 * 1 -/ linarith
  have t (n) : dot (hk n) D - K * 3 * 2 ^ 40 * (5 / 6) ^ n ≤ 0 := by
    have := k n 0 0 0; rw [show Q 0 0 0 = δ 0 by ext; simp only [Q, ten, bq, δ, site_ext]; clear * -; simp; grind, ← hk] at this; /-> this : dot (hk n) D + dot (hk n) D + dot (hk n) D ≤ 3 * K * (5 / 6) ^ n * (2 ^ 40 * ((1 / 2) ^ 0 + (1 / 2) ^ 0 + (1 / 2) ^ 0)) -/ linarith
  have l (k) : Tendsto (fun n => dot (nkf n) (Ek f k)) atTop (𝓝 (dot KK (Ek f k))) := by
    convert (wv_fs f 0).lim fun x => (wv_fs f (1 - k)).lim fun y => (wv_fs f (2 - k)).lim fun z => nkf_lim1 ![x, y, z] using 2 <;>
      simp only [Ek_eq, W3, wv_dot, if_true]; ring
  have := le_of_tendsto ((nkf_lim Cv_lim).sub ((((l 0).const_mul (3 * A)).add ((l 1).const_mul (3 * B))).add ((l 2).const_mul C)))
    (b := dot (nkf N) D + K * 1e-19) <| eventually_atTop.2 ⟨N, fun n h => by
      --> n : ℕ;  h : N ≤ n
      --> ⊢ dot (lap (lap (nkf n))) Cv - (3 * A * dot (nkf n) (Ek f 0) + 3 * B * dot (nkf n) (Ek f 1) + C * dot (nkf n) (Ek f 2)) ≤ dot (nkf N) D + K * 1e-19
      trans dot (nkf n) D; rw [lap_dot (by fun_prop), lap_dot (by fun_prop), ← DD]; simp only [D]; flin; /-> ⊢ dot (nkf n) DD - … ≤ dot (nkf n) DD - (3 * A * dot (nkf n) (Ek f 0) + 3 * B * dot (nkf n) (Ek f 1) + C * dot (nkf n) (Ek f 2)) -/ rfl
      --> ⊢ dot (nkf n) D ≤ dot (nkf N) D + K * 1e-19
      have := sum_le_sum_of_subset_of_nonpos' (product_subset_product (range_mono h) (range_mono h)) fun p _ _ => t (p.1 + p.2)
      --> this : ∑ i ∈ range n ×ˢ range n, (dot (hk (i.1 + i.2)) D - K * 3 * 2 ^ 40 * (5 / 6) ^ (i.1 + i.2)) ≤ ∑ i ∈ range N ×ˢ range N, (dot (hk (i.1 + i.2)) D - K * 3 * 2 ^ 40 * (5 / 6) ^ (i.1 + i.2))
      simp only [sum_sub_distrib, sum_product, ← mul_sum, pow_add, ← sum_mul, geom_sum_eq (by norm_num : (5 / 6 : ℝ) ≠ 1)] at this
      --> this : ∑ x ∈ range n, ∑ x_1 ∈ range n, dot (hk (x + x_1)) D - K * 3 * 2 ^ 40 * (((5 / 6) ^ n - 1) / (5 / 6 - 1) * (((5 / 6) ^ n - 1) / (5 / 6 - 1))) ≤ ∑ x ∈ range N, ∑ x_1 ∈ range N, dot (hk (x + x_1)) D - K * 3 * 2 ^ 40 * (((5 / 6) ^ N - 1) / (5 / 6 - 1) * (((5 / 6) ^ N - 1) / (5 / 6 - 1)))
      have a : (5 / 6 : ℝ) ^ N ≤ 3e-32 := (pow_le_pow_of_le_one (by norm_num) (by norm_num) hN).trans (by rw [pow_mul _ 200 2]; /-> ⊢ ((5 / 6) ^ 200) ^ 2 ≤ 3e-32 -/ norm_num)
      have b : (5 / 6 : ℝ) ^ n ≤ 2 := (pow_le_one₀ (by norm_num) (by norm_num)).trans one_le_two
      unfold nkf; flin; /-> ⊢ 144⁻¹ * ∑ x ∈ range n, ∑ k ∈ range n, dot (hk (x + k)) D ≤ 144⁻¹ * ∑ x ∈ range N, ∑ k ∈ range N, dot (hk (x + k)) D + K * 1e-19 -/ linear_combination this / 144 + K * 2 ^ 38 * 3 * (2 * a + (5 / 6) ^ n * b + sq_nonneg ((5 / 6 : ℝ) ^ N)) + (1e-19 - 2 ^ 38 * 18e-32) * K0⟩
  --> this : Cv 0 - (3 * A * dot KK (Ek f 0) + 3 * B * dot KK (Ek f 1) + C * dot KK (Ek f 2)) ≤ dot (nkf N) D + K * 1e-19
  simp only [D] at this; flin at this; simp [hE]; /-> this : … ≤ dot (nkf N) DD - (3 * A * dot (nkf N) (Ek f 0) + 3 * B * dot (nkf N) (Ek f 1) + C * dot (nkf N) (Ek f 2)) + K * 1e-19  ⊢ Cv 0 ≤ dot (nkf N) DD + (3 * (dot KK (Ek f 0) - dot (nkf N) (Ek f 0)) + 1e-13) * A + (3 * (dot KK (Ek f 1) - dot (nkf N) (Ek f 1)) + 1e-13) * B + (dot KK (Ek f 2) - dot (nkf N) (Ek f 2) + 1e-13) * C + 1e-13 -/ linarith
end Prof

end XY
end
end

section -- X.Kern



open MeasureTheory Filter Topology Finset Real
open Problem (Site)
noncomputable section
namespace XY
open Numerics
open Function (update)
variable [NGf : Fact NG] [NPf : Fact NP] [NKf : Fact NK]

def rf (k : ℕ) (t : ℤ) : ℝ := r2 k t.natAbs
lemma r2_far (k t) (h : 41 ≤ t) : r2 k t = 0 := by
  have (k t : _) (h : 40 ≤ t) : r1 k t = 0 := if_pos h
  simp (disch := omega) [r2, pr_eq, this]
lemma rf_hat (k) : Hat1 (rf k) fun x => rH k |x.toReal| := by
  refine ⟨⟨Icc (-41) 41, fun t h => r2_far _ _ (by rw [mem_Icc] at h; omega)⟩, by simp [rf], fun x => ?_⟩
  --> x : 𝕋  ⊢ (dot (rf k) fun t => Angle.cos (t • x)) = rH k |Angle.toReal x|
  have := hasSum_sum_of_ne_finset_zero (L := .unconditional _) (s := range 41) (f := fun t => r2 k (t + 1) * cos ((t + 1 : ℕ) * |x.toReal|))
    fun t h => by rw [r2_far, zero_mul]; /-> t : ℕ;  h : t ∉ range 41  ⊢ 41 ≤ t + 1 -/ grind
  --> this : HasSum (fun t => r2 k (t + 1) * cos (↑(t + 1) * |Angle.toReal x|)) (∑ b ∈ range 41, r2 k (b + 1) * cos (↑(b + 1) * |Angle.toReal x|))
  have e (n : ℕ) : cos (n * |x.toReal|) = ((n : ℤ) • x).cos := by rw [← Nat.abs_cast, ← abs_mul, cos_abs, ← Angle.cos_coe, Angle.natCast_mul_eq_nsmul]; /-> ⊢ (n • ↑(Angle.toReal x)).cos = Angle.cos (↑n • x) -/ simp
  refine (HasSum.of_add_one_of_neg_add_one (this.congr_fun fun n => ?_) (this.congr_fun fun n => ?_)).tsum_eq.trans (by simp [rH, rf]; /-> ⊢ ∑ x_1 ∈ range 41, r2 k (x_1 + 1) * cos ((↑x_1 + 1) * |Angle.toReal x|) + r2 k 0 + ∑ x_1 ∈ range 41, r2 k (x_1 + 1) * cos ((↑x_1 + 1) * |Angle.toReal x|) = r2 k 0 + 2 * ∑ x_1 ∈ range 41, r2 k (x_1 + 1) * cos ((↑x_1 + 1) * |Angle.toReal x|) -/ ring)
  --> n : ℕ
  --> ⊢ rf k (↑n + 1) * (fun t => Angle.cos (t • x)) (↑n + 1) = r2 k (n + 1) * cos (↑(n + 1) * |Angle.toReal x|)
  · rw [e]; /-> ⊢ rf k (↑n + 1) * (fun t => Angle.cos (t • x)) (↑n + 1) = r2 k (n + 1) * Angle.cos (↑(n + 1) • x) -/ rfl
  --> n : ℕ
  --> ⊢ rf k (-(↑n + 1)) * (fun t => Angle.cos (t • x)) (-(↑n + 1)) = r2 k (n + 1) * cos (↑(n + 1) * |Angle.toReal x|)
  · simp only [e, neg_smul, Angle.cos_neg]; /-> ⊢ rf k (-(↑n + 1)) * Angle.cos ((↑n + 1) • x) = r2 k (n + 1) * Angle.cos (↑(n + 1) • x) -/ rfl
lemma pr_add (u : ℕ → ℝ) (t : ℤ) : u (t + 1).natAbs + u (t - 1).natAbs = u (t.natAbs + 1) + u (pr t.natAbs) := by
  rw [pr_eq]; cases le_total t 0; rw [add_comm]; /-> h✝ : t ≤ 0  ⊢ u (t - 1).natAbs + u (t + 1).natAbs = u (t.natAbs + 1) + u (↑t.natAbs - 1).natAbs -/ all_goals congr 2 <;> omega
lemma rf_eq : l1 (rf 0) = rf 4 ∧ l1 (rf 1) = rf 5 ∧ l1 (δ 0) = rf 7 := by
  have (u : ℕ → ℝ) : l1 (u ·.natAbs) = fun t => 2 * u t.natAbs - u (t.natAbs + 1) - u (pr t.natAbs) := by
    ext t; /-> t : ℤ  ⊢ l1 (fun x => u x.natAbs) t = 2 * u t.natAbs - u (t.natAbs + 1) - u (pr t.natAbs) -/ simp only [l1, sub_sub, pr_add]
  exact ⟨this (r1 0), this (r1 1), .trans (by congr; ext; simp [δ, r1, kr]; grind) (this (r1 3))⟩
lemma rH_cell (x : 𝕋) : ∃ i < 48, ∀ k < 8, |rH k |x.toReal| - rF k i 0| ≤ rF k i 1 := by
  obtain ⟨i, hi, a, b⟩ := grid rG 47 (t := |x.toReal|) (by simp [rG]) (by simp [rG, x.abs_toReal_le_pi])
  --> i : ℕ;  hi : i ≤ 47;  a : rG i ≤ |Angle.toReal x|;  b : |Angle.toReal x| ≤ rG (i + 1)
  refine ⟨i, by omega, fun k hk => ?_⟩
  --> k : ℕ;  hk : k < 8
  have := (NKf.1.2.1 i (by omega)).1
  --> this : rOk i ((rG (i + 1) - rG i) / ↑(2 * (kn 4 + 1))) = 1
  have i1 {p} {_ : Decidable p} (h : (if p then 1 else 0 : ℕ) = 1) : p := one_ne_zero.ite_eq_left_iff.1 h
  rw [rOk] at this; replace this := i1 this; beta_reduce at this
  --> this : ∀ k < 8, ∀ j < kn 4 + 1, |r2 k 0 + 2 * ∑ t ∈ range 41, r2 k (t + 1) * cos (↑(t + 1) * (rG i + ↑(2 * j + 1) * …)) - rF k i 0| + (2 * ∑ t ∈ range 41, |r2 k (t + 1)| * ↑(t + 1)) * ((rG (i + 1) - rG i) / ↑(2 * (kn 4 + 1))) < rF k i 1
  generalize e : (_ - rG i) / _ = h, |x.toReal| = y at *
  --> h y : ℝ;  e : (rG (i + 1) - rG i) / ↑(2 * (kn 4 + 1)) = h;  a : rG i ≤ y;  b : y ≤ rG (i + 1)
  --> this : ∀ k < 8, ∀ j < kn 4 + 1, |r2 k 0 + 2 * ∑ t ∈ range 41, r2 k (t + 1) * cos (↑(t + 1) * (rG i + ↑(2 * j + 1) * h)) - rF k i 0| + … * h < rF k i 1
  --> ⊢ |rH k y - rF k i 0| ≤ rF k i 1
  obtain ⟨j, hj, c⟩ := grid (fun j => rG i + 2 * j * h) (kn 4) (t := y) (by simpa) (b.trans_eq (by push_cast [← e]; /-> ⊢ rG (i + 1) = rG i + 2 * (↑(kn 4) + 1) * ((rG (i + 1) - rG i) / (2 * (↑(kn 4) + 1))) -/ field))
  --> j : ℕ;  hj : j ≤ kn 4;  c : rG i + 2 * ↑j * h ≤ y ∧ y ≤ rG i + 2 * ↑(j + 1) * h
  grw [← (this k hk j (by omega)).le, add_comm |_|]
  --> ⊢ |rH k y - rF k i 0| ≤ (2 * ∑ t ∈ range 41, |r2 k (t + 1)| * ↑(t + 1)) * h + |r2 k 0 + 2 * ∑ t ∈ range 41, r2 k (t + 1) * cos (↑(t + 1) * (rG i + ↑(2 * j + 1) * h)) - rF k i 0|
  refine (abs_sub_le ..).trans (add_le_add_left ?_ _)
  --> ⊢ |rH k y - (r2 k 0 + …)| ≤ (2 * ∑ t ∈ range 41, |r2 k (t + 1)| * ↑(t + 1)) * h
  rw [rH, add_sub_add_left_eq_sub, ← mul_sub, abs_mul, abs_two, mul_assoc, ← sum_sub_distrib, sum_mul]
  --> ⊢ 2 * |∑ x ∈ range 41, (r2 k (x + 1) * cos (↑(x + 1) * y) - r2 k (x + 1) * cos (↑(x + 1) * (rG i + ↑(2 * j + 1) * h)))| ≤ 2 * ∑ i ∈ range 41, |r2 k (i + 1)| * ↑(i + 1) * h
  grw [abs_sum_le_sum_abs]; gcongr with t; rw [← mul_sub, abs_mul, mul_assoc]
  --> t : ℕ;  a✝ : t ∈ range 41
  --> ⊢ |r2 k (t + 1)| * |cos (↑(t + 1) * y) - cos (↑(t + 1) * (rG i + ↑(2 * j + 1) * h))| ≤ |r2 k (t + 1)| * (↑(t + 1) * h)
  grw [abs_cos_sub_cos_le, ← mul_sub, abs_mul, Nat.abs_cast]; gcongr; push_cast [abs_le] at c ⊢; /-> c : rG i + 2 * ↑j * h ≤ y ∧ y ≤ rG i + 2 * (↑j + 1) * h  ⊢ -h ≤ y - (rG i + (2 * ↑j + 1) * h) ∧ y - (rG i + (2 * ↑j + 1) * h) ≤ h -/ constructor <;> linarith
lemma rQ_eq (n) (t : ℤ) : rQ n t.natAbs = bq n t := by
  induction n generalizing t with rw [rQ]
  --> ⊢ (if 0 < t.natAbs then 0 else if 0 = 0 then 1 else (2 * rQ (0 - 1) t.natAbs + rQ (0 - 1) (t.natAbs + 1) + rQ (0 - 1) (pr t.natAbs)) / 4) = bq 0 t
  | zero => simp [bq, δ]
  | succ n ih =>
    --> ih : ∀ (t : ℤ), rQ n t.natAbs = bq n t
    --> ⊢ (if n + 1 < t.natAbs then 0 else if n + 1 = 0 then 1 else (2 * rQ (n + 1 - 1) t.natAbs + rQ (n + 1 - 1) (t.natAbs + 1) + rQ (n + 1 - 1) (pr t.natAbs)) / 4) = bq (n + 1) t
    simp only [bq_succ, ← ih, add_assoc, pr_add]; simp; intro; have := pr_eq t.natAbs; /-> a✝ : n + 1 < t.natAbs;  this : pr t.natAbs = (↑t.natAbs - 1).natAbs  ⊢ 0 = (2 * rQ n t.natAbs + (rQ n (t.natAbs + 1) + rQ n (pr t.natAbs))) / 4 -/ simp (disch := omega) [rQ.eq_def n, if_pos]
lemma prof : Prof (rf 0) (rf 1) (rf 2) := by
  have (k : ℕ) (h : k = 2 ∨ k = 6) : Ps (rf k) := ⟨_, rf_hat k, fun x => by
    --> k : ℕ;  h : k = 2 ∨ k = 6;  x : 𝕋  ⊢ 0 ≤ rH k |Angle.toReal x|
    obtain ⟨i, hi, a⟩ := rH_cell x
    --> i : ℕ;  hi : i < 48;  a : ∀ k < 8, |rH k |Angle.toReal x| - rF k i 0| ≤ rF k i 1
    have := abs_le.1 (a k (by omega)); /-> this : -rF k i 1 ≤ rH k |Angle.toReal x| - rF k i 0 ∧ rH k |Angle.toReal x| - rF k i 0 ≤ rF k i 1 -/ rcases h with rfl | rfl <;> linarith [(NKf.1.2.1 i hi).2]⟩
  obtain ⟨a, -, b, c, -⟩ := NKf.1.1
  --> a : 0 < rZ;  b : |r2 4 0| < 20
  --> c : ∀ t < 40, r2 4 0 - r2 4 (t + 2) < ↑(41 * (t + 2) ^ 2) / ↑(40 + (t + 2) ^ 2)
  have e : rf 0 = fun t => bq (kn 3 % 40) t + (rZ⁻¹ - 1) * bq (kn 3 % 40) t := by
    ext; simp [rf, r2, r1, ← rQ_eq]; split_ifs; rw [rQ, if_pos (by omega)]; /-> x✝ : ℤ;  h✝ : 40 ≤ x✝.natAbs  ⊢ 0 = 0 + (rZ⁻¹ - 1) * 0 -/ all_goals ring
  refine ⟨⟨_, e ▸ (bq_hat _).lin (bq_hat _) _, fun k => by have := (lam1 k).2; simp [sub_mul]; positivity⟩, this 2 (by simp), this 6 (by simp), fun t => ?_, (rf_hat 1).ev, ?_, rf_eq.1 ▸ b, fun t => ?_⟩
  --> t : ℤ  ⊢ rf 1 t ≤ 1 ∧ (t.natAbs < 3 → rf 1 t = 1)
  · clear * -; simp [rf, r2, r1]; /-> ⊢ (if 40 ≤ t.natAbs then 0 else if t.natAbs < 3 then 1 else min 1 (r0 1 t.natAbs)) ≤ 1 ∧ (t.natAbs < 3 → (if 40 ≤ t.natAbs then 0 else if t.natAbs < 3 then 1 else min 1 (r0 1 t.natAbs)) = 1) -/ grind
  --> ⊢ l1 (rf 0) 1 = l1 (rf 0) 0 - 1
  · simp [l1, rf, r2, r1]; field_simp; rw [rZ]; /-> ⊢ 2 * rQ (kn 3 % 40) 1 - rQ (kn 3 % 40) 2 - rQ (kn 3 % 40) 0 = 2 * rQ (kn 3 % 40) 0 - rQ (kn 3 % 40) 1 - rQ (kn 3 % 40) 1 - (3 * rQ (kn 3 % 40) 0 - 4 * rQ (kn 3 % 40) 1 + rQ (kn 3 % 40) 2) -/ ring
  --> t : ℕ  ⊢ l1 (rf 0) 0 - l1 (rf 0) ↑(t + 2) < 41 * (↑t + 2) ^ 2 / (40 + (↑t + 2) ^ 2)
  rw [rf_eq.1, rf, rf, Int.natAbs_natCast]; rcases lt_or_ge t 40 with h | h; /-> h : t < 40  ⊢ r2 4 (Int.natAbs 0) - r2 4 (t + 2) < 41 * (↑t + 2) ^ 2 / (40 + (↑t + 2) ^ 2) -/ simpa using c t h
  --> h : 40 ≤ t  ⊢ r2 4 (Int.natAbs 0) - r2 4 (t + 2) < 41 * (↑t + 2) ^ 2 / (40 + (↑t + 2) ^ 2)
  have : (40 : ℝ) ≤ t := mod_cast h
  grw [r2_far 4 (t + 2) (by omega), Int.natAbs_zero, le_of_abs_le b.le]; field_simp; /-> ⊢ (20 - 0) * (40 + (↑t + 2) ^ 2) < 41 * (↑t + 2) ^ 2 -/ nlinarith
def RL (k : Mom) : ℝ := ∑ t ∈ range 6, ∑ c ∈ range 3, rC t * (rH (rT t c) |(k 0).toReal| * rH (rT t (c + 1)) |(k 1).toReal| * rH (rT t (c + 2)) |(k 2).toReal|)
lemma rL_eq : ab rL = fun x => ∑ t ∈ range 6, ∑ c ∈ range 3, rC t * ten (rf (rT t c)) (rf (rT t (c + 1))) (rf (rT t (c + 2))) x := rfl
lemma rL_hat : Hat (ab rL) RL := by rw [rL_eq]; unfold RL; /-> ⊢ Hat (fun x => ∑ t ∈ range 6, ∑ c ∈ range 3, rC t * ten (rf (rT t c)) (rf (rT t (c + 1))) (rf (rT t (c + 2))) x) fun k => ∑ t ∈ range 6, ∑ c ∈ range 3, rC t * (rH (rT t c) |Angle.toReal (k 0)| * rH (rT t (c + 1)) |Angle.toReal (k 1)| * rH (rT t (c + 2)) |Angle.toReal (k 2)|) -/ exact .sum _ fun _ => .sum _ fun _ => ((rf_hat _).ten (rf_hat _) (rf_hat _)).mul _
@[simp] lemma RL_cyc (j) (k : Mom) : RL (fun i => k (i + j)) = RL k := sum_congr rfl fun t _ => by
  --> ⊢ ∑ c ∈ range 3, rC t * (rH (rT t c) |Angle.toReal ((fun i => k (i + j)) 0)| * rH (rT t (c + 1)) |Angle.toReal ((fun i => k (i + j)) 1)| * rH (rT t (c + 2)) |Angle.toReal ((fun i => k (i + j)) 2)|) = ∑ c ∈ range 3, rC t * (rH (rT t c) |Angle.toReal (k 0)| * rH (rT t (c + 1)) |Angle.toReal (k 1)| * rH (rT t (c + 2)) |Angle.toReal (k 2)|)
  fin_cases j <;> simp [sum_range_succ, rT] <;> ring
lemma geo_eq (l) : geo l = (∑ i ∈ range (kn 1), (1 - l / 12) ^ i) / 12 := by
  rw [geo, ← mul_neg_geom_sum]; split_ifs with h; simp [h]; generalize (Finset.sum _ _ : ℝ) = s; /-> h : ¬l = 0;  s : ℝ  ⊢ (1 - (1 - l / 12)) * s / l = s / 12 -/ field
lemma RL_bd (k) : 0 ≤ gs (kn 1) k ^ 2 + RL k ∧ lam k * (gs (kn 1) k ^ 2 + RL k) ≤ kD 0 := by
  choose x l h using fun i => rH_cell (k i)
  --> x : Fin 3 → ℕ;  l : ∀ (i : Fin 3), x i < 48
  --> h : ∀ (i : Fin 3), ∀ k_1 < 8, |rH k_1 |Angle.toReal (k i)| - rF k_1 (x i) 0| ≤ rF k_1 (x i) 1
  obtain ⟨a, b⟩ := NKf.1.2.2.1 _ (l 0) _ (l 1) _ (l 2)
  --> a : 0 < rB (-1) (x 0) (x 1) (x 2)
  --> b : (rF 7 (x 0) 0 + rF 7 (x 0) 1 + (rF 7 (x 1) 0 + rF 7 (x 1) 1) + (rF 7 (x 2) 0 + rF 7 (x 2) 1)) * rB 1 (x 0) (x 1) (x 2) < kD 0
  have e (i) := abs_le.1 (h i 7 (by simp))
  --> e : ∀ (i : Fin 3), -rF 7 (x i) 1 ≤ rH 7 |Angle.toReal (k i)| - rF 7 (x i) 0 ∧ rH 7 |Angle.toReal (k i)| - rF 7 (x i) 0 ≤ rF 7 (x i) 1
  simp only [← (rf_hat 7).eq, ← rf_eq.2.2, Hat1.one.l1.eq] at e
  --> e : ∀ (i : Fin 3), -rF 7 (x i) 1 ≤ (2 - 2 * Angle.cos (k i)) * 1 - rF 7 (x i) 0 ∧ (2 - 2 * Angle.cos (k i)) * 1 - rF 7 (x i) 0 ≤ rF 7 (x i) 1
  have := e 0; have := e 1; have := e 2; have : lam k = _ := Fin.sum_univ_three _
  --> this✝² : -rF 7 (x 0) 1 ≤ (2 - 2 * Angle.cos (k 0)) * 1 - rF 7 (x 0) 0 ∧ (2 - 2 * Angle.cos (k 0)) * 1 - rF 7 (x 0) 0 ≤ rF 7 (x 0) 1
  --> this✝¹ : -rF 7 (x 1) 1 ≤ (2 - 2 * Angle.cos (k 1)) * 1 - rF 7 (x 1) 0 ∧ (2 - 2 * Angle.cos (k 1)) * 1 - rF 7 (x 1) 0 ≤ rF 7 (x 1) 1
  --> this✝ : -rF 7 (x 2) 1 ≤ (2 - 2 * Angle.cos (k 2)) * 1 - rF 7 (x 2) 0 ∧ (2 - 2 * Angle.cos (k 2)) * 1 - rF 7 (x 2) 0 ≤ rF 7 (x 2) 1
  --> this : lam k = 2 - 2 * Angle.cos (k 0) + (2 - 2 * Angle.cos (k 1)) + (2 - 2 * Angle.cos (k 2))
  have m {a b} (h : a ≤ b) : geo (min b 12) ^ 2 ≤ geo (min a 12) ^ 2 := by
    have : 0 ≤ 1 - min b 12 / 12 := by linarith only [min_le_right b 12]
    simp only [geo_eq]; /-> ⊢ ((∑ i ∈ range (kn 1), (1 - min b 12 / 12) ^ i) / 12) ^ 2 ≤ ((∑ i ∈ range (kn 1), (1 - min a 12 / 12) ^ i) / 12) ^ 2 -/ gcongr
  have g : gs (kn 1) k = geo (min (lam k) 12) := by rw [min_eq_left (lam_mem k).2, geo_eq]; /-> ⊢ gs (kn 1) k = (∑ i ∈ range (kn 1), (1 - lam k / 12) ^ i) / 12 -/ rfl
  have p {x y a b A B : ℝ} (h : |x - a| ≤ A - |a|) (k : |y - b| ≤ B) : |x * y - a * b| ≤ A * (|b| + B) - |a * b| := by
    have := (abs_nonneg _).trans h
    --> this : 0 ≤ A - |a|
    grw [show x * y - a * b = (x - a) * (y - b) + (x - a) * b + a * (y - b) by ring, abs_add_three]; simp only [abs_mul]; grw [h, k]; /-> ⊢ (A - |a|) * B + (A - |a|) * |b| + |a| * B ≤ A * (|b| + B) - |a| * |b| -/ linarith only
  have q (i t c) := h i (rT t c) (Nat.mod_lt _ (by simp))
  --> q : ∀ (i : Fin 3) (t c : ℕ), |rH (rT t c) |Angle.toReal (k i)| - rF (rT t c) (x i) 0| ≤ rF (rT t c) (x i) 1
  have r (t c) := abs_le.1 ((abs_mul (rC t) _).trans_le (mul_le_mul_of_nonneg_left
    (p (p ((q 0 t c).trans (add_sub_cancel_left ..).ge) (q 1 t (c + 1))) (q 2 t (c + 2))) (abs_nonneg _)))
  have ⟨u, v⟩ : rB (-1) (x 0) (x 1) (x 2) ≤ gs (kn 1) k ^ 2 + RL k ∧ gs (kn 1) k ^ 2 + RL k ≤ rB 1 (x 0) (x 1) (x 2) := by
    rw [g]; /-> ⊢ rB (-1) (x 0) (x 1) (x 2) ≤ geo (min (lam k) 12) ^ 2 + RL k ∧ geo (min (lam k) 12) ^ 2 + RL k ≤ rB 1 (x 0) (x 1) (x 2) -/ constructor <;> exact add_le_add (m (by linarith)) (sum_le_sum fun t _ => sum_le_sum fun c _ => by linarith only [(r t c).1, (r t c).2])
  exact ⟨a.le.trans u, b.le.trans' (mul_le_mul_of_nonneg (by linarith) v (lam_mem k).1 (by linarith))⟩

lemma hk1_eq (n x) : ab (hk1 n) x = hk n x := hk_eq hk1.eq_def n x
lemma nk_eq (m) : ab (nk m) = nkf (kn m) := by
  ext x; simp only [ab, nk]; simp only [← ab.eq_def (hk0 _), ← ab.eq_def (hk1 _), hk1_eq, hk_eq hk0.eq_def, ite_self, s2_eq, nkf]; /-> x : Site  ⊢ (∑ i ∈ range (kn m), ∑ j ∈ range (kn m), hk (i + j) x) / 144 = 144⁻¹ * ∑ i ∈ range (kn m), ∑ j ∈ range (kn m), hk (i + j) x -/ ring
def nB (x : Site) : ℝ := nkf (kn 1) x + ab rL x
lemma nB_hat : Hat nB fun k => gs (kn 1) k ^ 2 + RL k := (nkf_hat _).add rL_hat
/-- The conclusion from reflection positivity. -/
theorem Cv_le : Cv 0 ≤ dot (lap (lap nB)) Cv + 1e-13 := by
  obtain ⟨⟨a, b, c⟩, h⟩ := prof.triple prof.LS1 prof.LS2 rfl NKf.1.1.2.2.2.2 _ fun _ => rfl
  --> a : 0 ≤ WD (rf 1) (l1 (rf 0)) (rf 1) + WD (rf 1) (l1 (rf 1)) (rf 0) + 2 * WD (l1 (rf 1)) (rf 0) (rf 2)
  --> b : 0 ≤ WD (rf 1) (l1 (rf 0)) (l1 (rf 0)) + WD (l1 (rf 1)) (rf 0) (l1 (rf 0))
  --> c : 0 ≤ WD (l1 (rf 0)) (l1 (rf 0)) (l1 (rf 0))
  have (k : ℕ) : (if k = 2 then 1 else 3) * (dot KK (Ek (rf 0) k) - dot (nkf (kn 1)) (Ek (rf 0) k)) + 1e-13 ≤ rE k := by
    have w (k u) : dot (wv (rf 0) k) u = ∑ x ∈ range 2, rW k x * u x := by simp [wv_dot, rW, sum_range_succ, rf_eq, rf]; /-> ⊢ ((if k = 0 then u 0 else -(r2 4 1 * u 0)) + if k = 0 then -u 1 else r2 4 0 * u 1) = if k = 0 then u 0 + -u 1 else r2 4 0 * u 1 + -(r2 4 1 * u 0) -/ split_ifs <;> ring
    have b (k) (x) (h : x ∈ range 2) : |rW k x| ≤ 21 := by
      have a := prof.lt; have b := prof.one; simp [rf_eq, rf] at a b; /-> a : |r2 4 0| < 20;  b : r2 4 1 = r2 4 0 - 1 -/ fin_cases h <;> simp [rW] <;> clear * - a b <;> grind
    have : dot KK (Ek (rf 0) k) - dot (nkf (kn 1)) (Ek (rf 0) k) ≤
        ∑ x ∈ range 2, ∑ y ∈ range 2, ∑ z ∈ range 2, (rW 0 x * rW (1 - k) y * rW (2 - k) z * (Kt 2 x y z - nk 1 x y z) + 21 * 21 * 21 * 1e-20) := by
      simp only [Ek_eq, W3, w, mul_sum, ← sum_sub_distrib, ← nk_eq, ← K3.eq_def]; gcongr with x hx y hy z hz
      --> x : ℕ;  hx : x ∈ range 2;  y : ℕ;  hy : y ∈ range 2;  z : ℕ;  hz : z ∈ range 2
      --> ⊢ rW 0 x * (rW (1 - k) y * (rW (2 - k) z * K3 ↑x ↑y ↑z)) - rW 0 x * (rW (1 - k) y * (rW (2 - k) z * ab (nk 1) ![↑x, ↑y, ↑z])) ≤ … + 21 * 21 * 21 * 1e-20
      have : |K3 x y z - Kt 2 x y z| ≤ 1e-20 := by
        have := G_pin NGf.1; simp [abs_le, Gu, Gv] at this
        fin_cases hx <;> fin_cases hy <;> fin_cases hz <;>
          simp [Kt, Ga, Gt, Gb, Gu, Gv, cubK.s1 1 0, cubK.s2 _ 1 0, G3_base, abs_le] <;> and_intros <;> linarith
      grw [← mul_le_mul (mul_le_mul (mul_le_mul (b 0 x hx) (b (1 - k) y hy) (by simp) (by simp)) (b (2 - k) z hz) (by simp) (by simp)) this (by simp) (by simp)]
      --> ⊢ … ≤ … + |rW 0 x| * |rW (1 - k) y| * |rW (2 - k) z| * |K3 ↑x ↑y ↑z - Kt 2 x y z|
      simp only [← abs_mul]; grw [← le_abs_self]; simp [ab]; /-> ⊢ … ≤ … + rW 0 x * rW (1 - k) y * rW (2 - k) z * (K3 ↑x ↑y ↑z - Kt 2 x y z) + rW 0 x * (rW (1 - k) y * (rW (2 - k) z * nk 1 x y z)) -/ linarith
    grw [this, rE]; simp [sum_add_distrib]; split_ifs <;> linarith
  grw [h, this, this, this, lap_dot nB_hat.1.lap, lap_dot nB_hat.1, ← DD]
  --> ⊢ dot (nkf (kn 1)) DD + rE 0 * (WD (rf 1) (l1 (rf 0)) (rf 1) + WD (rf 1) (l1 (rf 1)) (rf 0) + 2 * WD (l1 (rf 1)) (rf 0) (rf 2)) + rE 1 * (WD (rf 1) (l1 (rf 0)) (l1 (rf 0)) + WD (l1 (rf 1)) (rf 0) (l1 (rf 0))) + rE 2 * WD (l1 (rf 0)) (l1 (rf 0)) (l1 (rf 0)) + 1e-13 ≤ dot nB DD + 1e-13
  have f (k) := (rf_hat k).1; have t (a b c) := ten_spec (f a) (f b) (f c)
  --> f : ∀ (k : ℕ), Fs (rf k)
  --> t : ∀ (a b c : ℕ), Fs (ten (rf a) (rf b) (rf c)) ∧ ∀ (A : Site → ℝ), dot (ten (rf a) (rf b) (rf c)) A = W3 (fun x1 x2 x3 => A ![x1, x2, x3]) (rf a) (rf b) (rf c)
  have s (a b c) := WD_comm (h := rf c) (f a) (f b); have r (a b c) := WD_rot (f a) (f b) (f c)
  --> s : ∀ (a b c : ℕ), WD (rf a) (rf b) (rf c) = WD (rf b) (rf a) (rf c)
  --> r : ∀ (a b c : ℕ), WD (rf a) (rf b) (rf c) = WD (rf c) (rf a) (rf b)
  rw [show dot nB DD = dot (nkf (kn 1)) DD + ∑ t ∈ range 6, ∑ c ∈ range 3, rC t * WD (rf (rT t c)) (rf (rT t (c + 1))) (rf (rT t (c + 2))) from
    (fadd_dot (nkf_fs _) rL_hat.1).trans <| congrArg _ <| (congrArg (dot · _) rL_eq).trans <| (fsum_dot _ fun _ => .fsum _ fun _ => (t ..).1.mul').trans <| sum_congr rfl fun _ _ =>
      (fsum_dot _ fun _ => (t ..).1.mul').trans (by simp only [mul_dot, t]; /-> x✝¹ : ℕ;  x✝ : x✝¹ ∈ range 6  ⊢ ∑ x ∈ range 3, rC x✝¹ * W3 (fun x1 x2 x3 => DD ![x1, x2, x3]) (rf (rT x✝¹ x)) (rf (rT x✝¹ (x + 1))) (rf (rT x✝¹ (x + 2))) = ∑ c ∈ range 3, rC x✝¹ * WD (rf (rT x✝¹ c)) (rf (rT x✝¹ (c + 1))) (rf (rT x✝¹ (c + 2))) -/ rfl)]
  --> ⊢ … ≤ dot (nkf (kn 1)) DD + ∑ t ∈ range 6, ∑ c ∈ range 3, rC t * WD (rf (rT t c)) (rf (rT t (c + 1))) (rf (rT t (c + 2))) + 1e-13
  simp [sum_range_succ, rT, rC, rf_eq, r 1 1 4, r 1 4 1, r 5 1 0, r 1 0 5, r 2 5 0, r 5 0 2, r 4 1 4, r 1 4 4, r 4 5 0, r 5 0 4, s 1 5 0]; linarith

def SG (m : ℕ) (k : Mom) : ℝ := ∑ i ∈ range (kn 2), sig m i * TT k ^ i
def PF (m : ℕ) (k : Mom) : ℝ := SG m k * (2 - SG m k * lam k ^ 2)
@[simp] lemma all_cyc (m j) (k : Mom) : gs m (fun i => k (i + j)) = gs m k ∧ PF m (fun i => k (i + j)) = PF m k := by simp [gs, PF, SG, TT]
lemma pE_hat (m) {u : ℕ → Site → ℝ} {F : Mom → ℝ} (h : ∀ n, Hat (u n) fun k => F k * TT k ^ n) (n) : Hat (fun x => ∑ i ∈ range (kn 2), sig m i * (2 * u (n + i) x -
    ∑ j ∈ range (kn 2), sig m j * (144 * (u (n + i + j) x - 2 * u (n + i + j + 1) x + u (n + i + j + 2) x)))) fun k => PF m k * F k * TT k ^ n :=
  Hat.cg (.sum _ fun i => (((h _).mul 2).sub (.sum _ fun j => ((((h _).sub ((h _).mul 2)).add (h _)).mul _).mul _)).mul _) (fun _ => rfl) fun k => by
    --> ⊢ PF m k * F k * TT k ^ n = ∑ i ∈ range (kn 2), sig m i * (2 * (F k * TT k ^ (n + i)) - ∑ i_1 ∈ range (kn 2), sig m i_1 * (144 * (F k * TT k ^ (n + i + i_1) - 2 * (F k * TT k ^ (n + i + i_1 + 1)) + F k * TT k ^ (n + i + i_1 + 2))))
    rw [PF]; nth_rw 1 [SG]; simp only [sum_mul]; congr! 1; simp only [SG, mul_sub, sub_mul, mul_sum, sum_mul, TT]; congr 1; ring; congr! 1; /-> a✝¹ : x✝¹ ∈ range (kn 2);  a✝ : x✝ ∈ range (kn 2)  ⊢ sig m x✝¹ * (1 - lam k / 12) ^ x✝¹ * (sig m x✝ * (1 - lam k / 12) ^ x✝ * lam k ^ 2) * F k * (1 - lam k / 12) ^ n = sig m x✝¹ * (sig m x✝ * (144 * (F k * (1 - lam k / 12) ^ (n + x✝¹ + x✝) - 2 * (F k * (1 - lam k / 12) ^ (n + x✝¹ + x✝ + 1)) + F k * (1 - lam k / 12) ^ (n + x✝¹ + x✝ + 2)))) -/ ring
lemma pE0_hat (m n) : Hat (ab (pE0 m n)) fun k => PF m k * 1 * TT k ^ n := pE_hat m (u := fun n => ab (hk1 n)) (fun n => (hk_hat n).cg (hk1_eq n)) n
def pN (m N : ℕ) (x : Site) : ℝ := ab (pE0 m 0) x + (ab (pE0 m (2 * N)) x - 2 * ab (pE0 m N) x)
lemma pN_hat (m N) : Hat (pN m N) fun k => PF m k * (lam k * gs N k) ^ 2 :=
  ((pE0_hat m 0).add ((pE0_hat m (2 * N)).sub ((pE0_hat m N).mul 2))).cg (fun _ => rfl) fun _ => by rw [lam_gs]; /-> ⊢ PF m x✝ * (1 - TT x✝ ^ N) ^ 2 = PF m x✝ * 1 * TT x✝ ^ 0 + (PF m x✝ * 1 * TT x✝ ^ (2 * N) - 2 * (PF m x✝ * 1 * TT x✝ ^ N)) -/ ring
lemma lam_gs_le (N k) : (lam k * gs N k) ^ 2 ≤ 1 := by rw [lam_gs]; /-> ⊢ (1 - TT k ^ N) ^ 2 ≤ 1 -/ nlinarith [TT_mem k N]
lemma pN_norm (m N) : dot (Nv (pN m N)) (Nv (pN m N)) ≤ 48 * (pE1 m 0 0 0 0 - 2 * pE1 m 1 0 0 0 + pE1 m 2 0 0 0) := by
  have (n : _) : pE1 m n 0 0 0 = _ := (pE_hat m (pE0_hat m) n).inv 0
  --> this : ∀ (n : ℕ), pE1 m n 0 0 0 = ∫ (k : Mom), PF m k * (PF m k * 1) * TT k ^ n * Angle.cos (ph k 0) ∂ν
  have _ : Continuous TT := by unfold TT; /-> ⊢ Continuous fun k => 1 - lam k / 12 -/ fun_prop
  have _ : Continuous (PF m) := by unfold PF SG; /-> ⊢ Continuous fun k => (∑ i ∈ range (kn 2), sig m i * TT k ^ i) * (2 - (∑ i ∈ range (kn 2), sig m i * TT k ^ i) * lam k ^ 2) -/ fun_prop
  have _ : Continuous (gs N) := by unfold gs; /-> ⊢ Continuous fun k => (∑ i ∈ range N, TT k ^ i) / 12 -/ fun_prop
  rw [(pN_hat m N).nv_norm (by simp [Cyc]), this, this, this]; icol
  --> ⊢ ∫ (a : Mom), (lam a * (PF m a * (lam a * gs N a) ^ 2)) ^ 2 / 3 ∂ν ≤ ∫ (a : Mom), 48 * (PF m a * (PF m a * 1) * TT a ^ 0 * Angle.cos (ph a 0) - 2 * (PF m a * (PF m a * 1) * TT a ^ 1 * Angle.cos (ph a 0)) + PF m a * (PF m a * 1) * TT a ^ 2 * Angle.cos (ph a 0)) ∂ν
  exact imono _ fun k => by grw [← mul_assoc, mul_pow, lam_gs_le]; simp [TT]; /-> k : Mom  ⊢ (lam k * PF m k) ^ 2 / 3 ≤ 48 * (PF m k * PF m k - 2 * (PF m k * PF m k * (1 - lam k / 12)) + PF m k * PF m k * (1 - lam k / 12) ^ 2) -/ linarith
def Pos (n : Site → ℝ) : Prop := ∃ F, Hat n F ∧ Cyc F ∧ ∀ k, 0 ≤ F k
lemma Pos.le (p : Pos n) (e) : |Nv n e| ≤ Nv n 0 := p.elim fun _ h => h.1.nv_le h.2.1 h.2.2 e
lemma low_pos (m N) : Pos fun x => nkf N x - pN m N x := ⟨_, (nkf_hat N).sub (pN_hat m N), by simp [Cyc], fun k =>
  (sq_nonneg (gs N k * (1 - SG m k * lam k ^ 2))).trans_eq (by simp only [PF]; /-> ⊢ (gs N k * (1 - SG m k * lam k ^ 2)) ^ 2 = gs N k ^ 2 - SG m k * (2 - SG m k * lam k ^ 2) * (lam k * gs N k) ^ 2 -/ ring)⟩
lemma nkf_pos {M N} (h : M ≤ N) : Pos fun x => nkf N x - nkf M x := ⟨_, (nkf_hat N).sub (nkf_hat M), by simp [Cyc], fun k => by
  --> ⊢ 0 ≤ gs N k ^ 2 - gs M k ^ 2
  have := (TT_mem k 1).1; simp [gs] at this ⊢; /-> this : 0 ≤ TT k  ⊢ ((∑ i ∈ range M, TT k ^ i) / 12) ^ 2 ≤ ((∑ i ∈ range N, TT k ^ i) / 12) ^ 2 -/ gcongr⟩
lemma Nv_sub (f g : Site → ℝ) (e) : Nv (fun x => f x - g x) e = Nv f e - Nv g e ∧ Nv (fun x => f x + g x) e = Nv f e + Nv g e := by
  simp only [Nv, gr]; constructor <;> ring
lemma kb_eq (m w i) : kb m w i = Nv (ab (kf m w)) (tq 0 0 i) := by
  simp [kb, kg, Nv, gr, ab, hd, tq, kr, ← dist_eq_abs, Fin.ext_iff, -Fin.zero_eq_mk, -Fin.one_eq_mk]; ring_nf
lemma rN_eq : rN = ∫ k, (lam k * RL k) ^ 2 ∂ν := by
  have e (x) : lap (ab rL) x = ab rLap x := by
    simp [lap, ab, rLap, Fin.sum_univ_three]
    linarith [pr_add (rL · (x 1).natAbs (x 2).natAbs) (x 0), pr_add (rL (x 0).natAbs · (x 2).natAbs) (x 1), pr_add (rL (x 0).natAbs (x 1).natAbs) (x 2)]
  refine .trans ?_ ((rL_hat.lap.par rL_hat.lap 0).trans (by simp [sq]))
  --> ⊢ rN = dot (fun x => lap (ab rL) (x - 0)) (lap (ab rL))
  simp only [sub_zero, funext e]
  --> ⊢ rN = dot (fun x => ab rLap x) (ab rLap)
  rw [dot_fin (B := (range 85 ×ˢ range 85 ×ˢ range 85).image fun p : ℕ × ℕ × ℕ => ![(p.1 : ℤ) - 42, p.2.1 - 42, p.2.2 - 42]) fun x h => ?_,
    sum_image (by simp +contextual [Set.InjOn])]
  --> ⊢ rN = ∑ x ∈ range 85 ×ˢ range 85 ×ˢ range 85, ab rLap ![↑x.1 - 42, ↑x.2.1 - 42, ↑x.2.2 - 42] * ab rLap ![↑x.1 - 42, ↑x.2.1 - 42, ↑x.2.2 - 42]
  · simp [rN, sum_product, ab, ← dist_eq_abs, sq]
  --> x : Fin (Nat.succ 0).succ.succ → ℤ
  --> h : x ∉ image (fun p => ![↑p.1 - 42, ↑p.2.1 - 42, ↑p.2.2 - 42]) (range 85 ×ˢ range 85 ×ˢ range 85)
  --> ⊢ ab rLap x = 0
  have := mt mem_image.2 h |> (not_exists.1 · ((x 0 + 42).toNat, (x 1 + 42).toNat, (x 2 + 42).toNat))
  --> this : ¬(((x 0 + 42).toNat, (x 1 + 42).toNat, (x 2 + 42).toNat) ∈ range 85 ×ˢ range 85 ×ˢ range 85 ∧ ![↑((x 0 + 42).toNat, (x 1 + 42).toNat, (x 2 + 42).toNat).1 - 42, ↑((x 0 + 42).toNat, (x 1 + 42).toNat, (x 2 + 42).toNat).2.1 - 42, ↑((x 0 + 42).toNat, (x 1 + 42).toNat, (x 2 + 42).toNat).2.2 - 42] = x)
  have z (x y z) (h : 41 ≤ x ∨ 41 ≤ y ∨ 41 ≤ z) : rL x y z = 0 := by rcases h with h | h | h <;> simp [rL, r2_far _ _ h]
  simp [site_ext] at this; simp (disch := omega) only [ab, rLap, pr_eq, z]; /-> this : x 0 + 42 < 85 → x 1 + 42 < 85 → x 2 + 42 < 85 → max (x 0 + 42) 0 - 42 = x 0 → max (x 1 + 42) 0 - 42 = x 1 → ¬max (x 2 + 42) 0 - 42 = x 2  ⊢ 0 + 0 + 0 + 0 + 0 + 0 - 6 * 0 = 0 -/ simp

structure BK (m : ℕ) (n nl na : Site → ℝ) : Prop where
  pl : Pos nl
  pa : Pos na
  pb : Pos fun x => n x - na x
  n0 : |Nv n 0 - if m = 0 then 0.25273100985866 / 3 else kA 1| ≤ 1e-14
  a0 : Nv na 0 = kA m
  an : dot (Nv na) (Nv na) ≤ kN m
  near : ∀ i < nn 0 0, known 0 i = 1 → |Nv n (tq 0 0 i) - kb m 0 i| ≤ tol (2 * m) ∧ |Nv nl (tq 0 0 i) - (kb m 0 i - (kb m 1 i + kb m 2 i))| ≤ tol (2 * m)
  far : ∑' e, (if ti 0 0 e < nT (2 * m) then 0 else (Nv n e - Nv nl e) ^ 2) ≤ js (2 * m) 2
  sup : ∀ e, ¬ti 0 0 e < nT (2 * m) → |Nv n e| ≤ Nv n 0 + kSup m (nT (2 * m))
lemma far_sup {N n} (h0 : 0 < nn 0 0) (h : n ≤ nn 0 0) (k : kn 1 ≤ N) (e) (p : ¬ti 0 0 e < n) : |Nv (nkf N) e| ≤ Nv (nkf N) 0 + kSup 0 n := by
  have a := (low_pos 2 (kn 1)).le e; have b := (nkf_pos k).le e
  --> a : |Nv (fun x => nkf (kn 1) x - pN 2 (kn 1) x) e| ≤ Nv (fun x => nkf (kn 1) x - pN 2 (kn 1) x) 0
  --> b : |Nv (fun x => nkf N x - nkf (kn 1) x) e| ≤ Nv (fun x => nkf N x - nkf (kn 1) x) 0
  have c := le_hasSum (far_sum four_pos h (pN_hat 2 (kn 1)).1.nv.l2) e fun _ _ => by positivity
  --> c : (if ti 0 0 e < n then 0 else Nv (pN 2 (kn 1)) e ^ 2) ≤ dot (Nv (pN 2 (kn 1))) (Nv (pN 2 (kn 1))) - ∑ i ∈ range n, Nv (pN 2 (kn 1)) (tq 0 0 i) ^ 2
  grw [if_neg p, pN_norm] at c; replace c := abs_le_sqrt c
  --> c : |Nv (pN 2 (kn 1)) e| ≤ √(48 * (pE1 2 0 0 0 0 - 2 * pE1 2 1 0 0 0 + pE1 2 2 0 0 0) - …)
  simp only [kSup, kOut, kb_eq, tq0 h0, Nv_sub, show ab (kf 2 1) = pN 2 (kn 1) by ext; simp [ab, kf, pN], abs_le, Nat.cast_zero] at a b c ⊢; constructor <;> linarith
lemma rL_sup (e) : |Nv (ab rL) e| ≤ kD 3 := by
  have h := NKf.1.2.2.2.1; obtain ⟨x, d⟩ := e
  --> h : ∀ x < 85, ∀ y < 85, ∀ z < 85, ∀ d < 3, |rD (x + kr 0 d 1) (y + kr 1 d 1) (z + kr 2 d 1) - rD x y z| < kD 3
  --> x : Site;  d : Fin 3  ⊢ |Nv (ab rL) (x, d)| ≤ kD 3
  by_cases k : ∀ i, (x i).natAbs < 43
  --> k : ∀ (i : Fin 3), (x i).natAbs < 43
  · have := k 0; have := k 1; have := k 2
    --> this✝¹ : (x 0).natAbs < 43;  this✝ : (x 1).natAbs < 43;  this : (x 2).natAbs < 43
    refine (h (x 0 + 42).toNat (by omega) (x 1 + 42).toNat (by omega) (x 2 + 42).toNat (by omega) d d.2).le.trans_eq' (congrArg _ ?_)
    --> ⊢ rD ((x 0 + 42).toNat + kr 0 (↑d) 1) ((x 1 + 42).toNat + kr 1 (↑d) 1) ((x 2 + 42).toNat + kr 2 (↑d) 1) - rD (x 0 + 42).toNat (x 1 + 42).toNat (x 2 + 42).toNat = Nv (ab rL) (x, d)
    fin_cases d <;> simp [Nv, gr, hd, ab, rD, kr, Numerics.dist] <;> congr 3 <;> omega
  --> k : ¬∀ (i : Fin 3), (x i).natAbs < 43
  have z (x y z) (h : 41 ≤ x ∨ 41 ≤ y ∨ 41 ≤ z) : rL x y z = 0 := by rcases h with h | h | h <;> simp [rL, r2_far _ _ h]
  refine (h 0 (by simp) 0 (by simp) 0 (by simp) 0 (by simp)).le.trans' ?_
  --> ⊢ |Nv (ab rL) (x, d)| ≤ |rD (0 + kr 0 0 1) (0 + kr 1 0 1) (0 + kr 2 0 1) - rD 0 0 0|
  simp [Fin.forall_fin_succ] at k; /-> k : (x 0).natAbs < 43 → (x 1).natAbs < 43 → 43 ≤ (x 2).natAbs -/ fin_cases d <;> simp (disch := omega) [Nv, gr, hd, ab, z]
lemma nk0 (m) : ∫ k, (lam k * gs (kn m) k ^ 2) ^ 2 ∂ν ≤ nk m 0 0 0 := by
  refine le_trans ?_ (nk_eq m ▸ (nkf_hat (kn m)).inv 0).ge
  --> ⊢ ∫ (k : Mom), (lam k * gs (kn m) k ^ 2) ^ 2 ∂ν ≤ ∫ (k : Mom), gs (kn m) k ^ 2 * Angle.cos (ph k 0) ∂ν
  exact imono _ (fun k => by simp; linear_combination gs (kn m) k ^ 2 * lam_gs_le (kn m) k) (by unfold gs TT; fun_prop) (by unfold gs TT; /-> ⊢ Continuous fun k => ((∑ i ∈ range (kn m), (1 - lam k / 12) ^ i) / 12) ^ 2 * Angle.cos (ph k 0) -/ fun_prop)
lemma nB_norm : ∫ k, (lam k * (gs (kn 1) k ^ 2 + RL k)) ^ 2 ∂ν ≤ 3 * kN 1 := by
  have := rL_hat.cont; have : Continuous (gs (kn 1)) := by unfold gs TT; /-> this : Continuous RL  ⊢ Continuous fun k => (∑ i ∈ range (kn 1), (1 - lam k / 12) ^ i) / 12 -/ fun_prop
  grw [kN, rN_eq, ← nk0]; icol; /-> ⊢ … ≤ ∫ (a : Mom), 3 * (↑(1 + 1) * ((lam a * gs (kn 1) a ^ 2) ^ 2 + ↑1 * (lam a * RL a) ^ 2) / 3) ∂ν -/ exact imono _ fun k => by grw [mul_add, add_sq_le]; push_cast; /-> k : Mom  ⊢ 2 * ((lam k * gs (kn 1) k ^ 2) ^ 2 + (lam k * RL k) ^ 2) ≤ 3 * (2 * ((lam k * gs (kn 1) k ^ 2) ^ 2 + 1 * (lam k * RL k) ^ 2) / 3) -/ linarith
theorem bkB (h0 : 0 < nn 0 0) (h : nT 2 ≤ nn 0 0) (k : kFar 1 (nT 2) < js 2 2) : BK 1 nB (fun x => nkf (kn 1) x - pN 1 (kn 1) x) nB := by
  have e : ab (kf 1 0) = nB ∧ ab (kf 1 1) = pN 1 (kn 1) ∧ ab (kf 1 2) = ab rL := by simp [funext_iff, ab, kf, nB, pN, ← nk_eq]
  have f (e) : Nv nB e = _ := (Nv_sub ..).2
  --> f : ∀ (e : Bond), Nv nB e = Nv (nkf (kn 1)) e + Nv (ab rL) e
  have a : Nv nB 0 = kA 1 := by simp [kA, kb_eq, e, tq0 h0]
  refine ⟨low_pos .., ⟨_, nB_hat, by simp [Cyc], by simp [RL_bd]⟩, by simpa using nkf_pos (le_refl 0), by norm_num [a], a, ?_, ?_, ?_, fun b p => by
    --> b : Bond;  p : ¬ti 0 0 b < nT (2 * 1)  ⊢ |Nv nB b| ≤ Nv nB 0 + kSup 1 (nT (2 * 1))
    grw [f, f, abs_add_le, rL_sup, far_sup h0 h le_rfl b p]; simp [kSup, kb_eq, e, tq0 h0]; /-> ⊢ Nv (nkf (kn 1)) 0 + (√(kOut 2 (nT 2)) - Nv (ab (kf 2 1)) 0) + kD 3 ≤ Nv (nkf (kn 1)) 0 + Nv (ab rL) 0 + (√(kOut 2 (nT 2)) - Nv (ab (kf 2 1)) 0 + (kD 3 - Nv (ab rL) 0)) -/ linarith⟩
  --> ⊢ dot (Nv nB) (Nv nB) ≤ kN 1
  · grw [nB_hat.nv_norm (by simp [Cyc]), nB_norm]; /-> ⊢ 3 * kN 1 / 3 ≤ kN 1 -/ simp
  --> ⊢ ∀ i < nn 0 0, known 0 i = 1 → |Nv nB (tq 0 0 i) - kb 1 0 i| ≤ tol (2 * 1) ∧ |Nv … (tq 0 0 i) - (kb 1 0 i - (kb 1 1 i + kb 1 2 i))| ≤ tol (2 * 1)
  · norm_num [kb_eq, e, f, Nv_sub, tol]
  --> ⊢ (∑' (e : Bond), if ti 0 0 e < nT (2 * 1) then 0 else (Nv nB e - Nv … e) ^ 2) ≤ js (2 * 1) 2
  have s {f F} (k : Hat f F) := far_sum four_pos (min_le_right 22951 _) k.1.nv.l2; have l := (nB_hat.sub ((nkf_hat (kn 1)).sub (pN_hat 1 (kn 1)))); have t := (far_sum four_pos h l.1.nv.l2).tsum_eq; have u := s l; have v (b) : Nv nB b - (Nv (nkf (kn 1)) b - Nv (pN 1 (kn 1)) b) = Nv (pN 1 (kn 1)) b + Nv (ab rL) b := by rw [f]; ring
  --> s : ∀ {f : Site → ℝ} {F : Mom → ℝ}, Hat f F → HasSum (fun e => if ti 0 0 e < min 22951 (nn 0 0) then 0 else Nv f e ^ 2) (dot (Nv f) (Nv f) - ∑ i ∈ range (min 22951 (nn 0 0)), Nv f (tq 0 0 i) ^ 2)
  --> l : Hat (fun x => nB x - (nkf (kn 1) x - pN 1 (kn 1) x)) fun k => gs (kn 1) k ^ 2 + RL k - (gs (kn 1) k ^ 2 - PF 1 k * (lam k * gs (kn 1) k) ^ 2)
  --> t : (∑' (b : Bond), if ti 0 0 b < nT 2 then 0 else Nv (fun x => nB x - (nkf (kn 1) x - pN 1 (kn 1) x)) b ^ 2) = dot (Nv fun x => nB x - (nkf (kn 1) x - pN 1 (kn 1) x)) (Nv fun x => nB x - (nkf (kn 1) x - pN 1 (kn 1) x)) - ∑ i ∈ range (nT 2), Nv (fun x => nB x - (nkf (kn 1) x - pN 1 (kn 1) x)) (tq 0 0 i) ^ 2
  --> u : HasSum (fun e => if ti 0 0 e < min 22951 (nn 0 0) then 0 else Nv (fun x => nB x - (nkf (kn 1) x - pN 1 (kn 1) x)) e ^ 2) (dot (Nv fun x => nB x - (nkf (kn 1) x - pN 1 (kn 1) x)) (Nv fun x => nB x - (nkf (kn 1) x - pN 1 (kn 1) x)) - ∑ i ∈ range (min 22951 (nn 0 0)), Nv (fun x => nB x - (nkf (kn 1) x - pN 1 (kn 1) x)) (tq 0 0 i) ^ 2)
  simp only [Nv_sub, v] at t u ⊢
  --> t : (∑' (b : Bond), if ti 0 0 b < nT 2 then 0 else (Nv (pN 1 (kn 1)) b + Nv (ab rL) b) ^ 2) = … - ∑ x ∈ range (nT 2), (Nv (pN 1 (kn 1)) (tq 0 0 x) + Nv (ab rL) (tq 0 0 x)) ^ 2
  --> u : HasSum (fun e => if ti 0 0 e < min 22951 (nn 0 0) then 0 else (Nv (pN 1 (kn 1)) e + Nv (ab rL) e) ^ 2) (… - ∑ x ∈ range (min 22951 (nn 0 0)), (Nv (pN 1 (kn 1)) (tq 0 0 x) + Nv (ab rL) (tq 0 0 x)) ^ 2)
  --> ⊢ (∑' (e : Bond), if ti 0 0 e < nT (2 * 1) then 0 else (Nv (pN 1 (kn 1)) e + Nv (ab rL) e) ^ 2) ≤ js (2 * 1) 2
  replace u := u.le (((s (pN_hat 1 (kn 1))).mul_left 2.8).add ((s rL_hat).mul_left (14 / 9))) fun e => by split_ifs; simp; /-> e : Bond;  h✝ : ¬ti 0 0 e < min 22951 (nn 0 0)  ⊢ (Nv (pN 1 (kn 1)) e + Nv (ab rL) e) ^ 2 ≤ 2.8 * Nv (pN 1 (kn 1)) e ^ 2 + 14 / 9 * Nv (ab rL) e ^ 2 -/ linarith only [sq_nonneg (1.8 * Nv (pN 1 (kn 1)) e - Nv (ab rL) e)]
  --> u : … - … ≤ 2.8 * (dot (Nv (pN 1 (kn 1))) (Nv (pN 1 (kn 1))) - ∑ i ∈ range (min 22951 (nn 0 0)), Nv (pN 1 (kn 1)) (tq 0 0 i) ^ 2) + 14 / 9 * (dot (Nv (ab rL)) (Nv (ab rL)) - ∑ i ∈ range (min 22951 (nn 0 0)), Nv (ab rL) (tq 0 0 i) ^ 2)
  grw [pN_norm, rL_hat.nv_norm RL_cyc] at u; grw [← k.le, t]
  --> u : … ≤ 2.8 * (48 * (pE1 1 0 0 0 0 - 2 * pE1 1 1 0 0 0 + pE1 1 2 0 0 0) - …) + 14 / 9 * ((∫ (k : Mom), (lam k * RL k) ^ 2 ∂ν) / 3 - …)
  --> ⊢ dot (Nv fun x => nB x - (nkf (kn 1) x - pN 1 (kn 1) x)) (Nv fun x => nB x - (nkf (kn 1) x - pN 1 (kn 1) x)) - ∑ x ∈ range (nT 2), (Nv (pN 1 (kn 1)) (tq 0 0 x) + Nv (ab rL) (tq 0 0 x)) ^ 2 ≤ kFar 1 (nT 2)
  simp [kFar, kOut, kb_eq, e, rN_eq] at u ⊢; /-> u : … ≤ … + ∑ x ∈ range (min 22951 (nn 0 0)), (Nv (pN 1 (kn 1)) (tq 0 0 x) + Nv (ab rL) (tq 0 0 x)) ^ 2  ⊢ … ≤ 2.8 * (48 * (pE1 1 0 0 0 0 - 2 * pE1 1 1 0 0 0 + pE1 1 2 0 0 0) - ∑ x ∈ range (min 22951 (nn 0 0)), Nv (pN 1 (kn 1)) (tq 0 0 x) ^ 2) + 14 / 9 * ((∫ (k : Mom), (lam k * RL k) ^ 2 ∂ν) / 3 - ∑ x ∈ range (min 22951 (nn 0 0)), Nv (ab rL) (tq 0 0 x) ^ 2) + ∑ x ∈ range (min 22951 (nn 0 0)), … -/ linarith only [u]
lemma kP_le {s i} (h : i < nn (3 * (s % 2)) 0) (k : known s i = 1) (p : s % 2 = 0 ∨ s = 1) : |(if s % 2 = 0 then dip 0 else g0) (tq (3 * (s % 2)) 0 i)| ≤ kP s i := by
  rcases p with p | rfl; swap
  --> h : i < nn (3 * (1 % 2)) 0;  k : known 1 i = 1
  --> ⊢ |(if 1 % 2 = 0 then dip 0 else g0) (tq (3 * (1 % 2)) 0 i)| ≤ kP 1 i
  · have := g0_near (tq 3 0 i); rw [ti_tq (by simp) h] at this; simp [kP, gU, ← dist_eq_abs]; clear * - this; /-> this : |g0 (tq 3 0 i) * 2 ^ 22 + 2 ^ 29 - ↑(gN 3 i)| ≤ ↑(gE 3 i)  ⊢ |g0 (tq 3 0 i)| ≤ (|↑(gN 3 i) - 536870912| + ↑(gE 3 i)) / 4194304 -/ grind
  --> p : s % 2 = 0
  have (x : Site) (h : ∀ i, (x i).natAbs < 33) : |GG x - ab (kf 0 3) x| ≤ 1e-8 := G_abs x ▸ Ga_near NGf.1 (h 0) (h 1) (h 2)
  have t {a b c d e : ℝ} (h : |a - c| ≤ e) (k : |b - d| ≤ e) : |a - b - (c - d)| ≤ e + e := by grw [sub_sub_sub_comm, abs_sub, h, k]
  simp [known, Numerics.dist, kP, p, show s ≠ 1 by omega] at k ⊢
  --> k : px 0 0 0 i - 32 + (32 - px 0 0 0 i) < 12 ∧ px 0 0 1 i - 32 + (32 - px 0 0 1 i) < 12 ∧ px 0 0 2 i - 32 + (32 - px 0 0 2 i) < 12
  --> ⊢ |dip 0 (tq 0 0 i)| ≤ |kb 0 3 i| + 4e-8
  grw [← sub_le_iff_le_add', abs_sub_abs_le_abs_sub, kb_eq, show dip 0 = Nv GG by ext; simp [dip, gx_apply, Nv, gr, hd, -gx_zero]; /-> x✝ : Bond  ⊢ GG (x✝.1 + ee x✝.2 - ee 0) - GG (x✝.1 - ee 0) - (GG (x✝.1 + ee x✝.2) - GG x✝.1) = GG (x✝.1 + ee x✝.2 - ee 0) - GG (x✝.1 + ee x✝.2) - (GG (x✝.1 - ee 0) - GG x✝.1) -/ ring]
  --> ⊢ |Nv GG (tq 0 0 i) - Nv (ab (kf 0 3)) (tq 0 0 i)| ≤ 4e-8
  refine (t (t (this _ ?_) (this _ ?_)) (t (this _ ?_) (this _ ?_))).trans (by norm_num) <;> simp [tq, hd, Fin.forall_fin_succ] <;> omega
theorem bkA (h0 : 0 < nn 0 0) (h : nT 0 ≤ nn 0 0) (k : kFar 0 (nT 0) < js 0 2) : ∀ᶠ N in atTop, BK 0 (nkf N) (fun x => nkf N x - pN 0 N x) (nkf (kn 0)) := by
  have z (x) : Tendsto (fun N => ab (pE0 0 N) x) atTop (𝓝 0) := by
    simpa [ab, pE0, pL0, ← hk.eq_def, ← hk1_eq, Function.comp_def, add_assoc] using (Continuous.tendsto (f := fun u : ℕ → ℝ => ∑ i ∈ range (kn 2), sig 0 i * (2 * u i -
      ∑ j ∈ range (kn 2), sig 0 j * (144 * (u (i + j) - 2 * u (i + j + 1) + u (i + j + 2))))) (by fun_prop) _).comp
      (tendsto_pi_nhds.2 fun i => (Tw_δ 0 x).comp (tendsto_add_atTop_nat i))
  have y (x) : Tendsto (pN 0 · x) atTop (𝓝 (ab (kf 0 1) x)) :=
    ((((z x).comp (tendsto_id.nsmul_atTop two_pos)).sub ((z x).const_mul 2)).const_add _).trans (by simp [ab, kf])
  have l (i) : Tendsto (fun N => Nv (pN 0 N) (tq 0 0 i)) atTop (𝓝 (kb 0 1 i)) := kb_eq .. ▸ ((y _).sub (y _)).sub ((y _).sub (y _))
  have o (i) : kb 0 2 i = 0 := by simp [kb, kg, kf]
  have n (i) (h : known 0 i = 1) : |Nv KK (tq 0 0 i) - kb 0 0 i| < 1e-9 := by
    have (x : Site) (h : (x 0).natAbs ≤ 12 ∧ (x 1).natAbs ≤ 12 ∧ (x 2).natAbs ≤ 12) : |KK x - ab (kf 0 0) x| ≤ 24e-11 :=
      K_abs x ▸ (Kt_near NGf.1 2 (by omega) (by omega) (by omega) (by simp)).trans (by grw [h.1, h.2.1, h.2.2]; /-> x : Site;  h : (x 0).natAbs ≤ 12 ∧ (x 1).natAbs ≤ 12 ∧ (x 2).natAbs ≤ 12  ⊢ 6e-12 * (↑12 + ↑12 + ↑12) ≤ 24e-11 -/ norm_num)
    have s {a b c d e : ℝ} (h : |a - c| ≤ e) (k : |b - d| ≤ e) : |a - b - (c - d)| ≤ e + e := by grw [sub_sub_sub_comm, abs_sub, h, k]
    simp [known, Numerics.dist] at h
    --> h : px 0 0 0 i - 32 + (32 - px 0 0 0 i) < 12 ∧ px 0 0 1 i - 32 + (32 - px 0 0 1 i) < 12 ∧ px 0 0 2 i - 32 + (32 - px 0 0 2 i) < 12
    rw [kb_eq]; /-> ⊢ |Nv KK (tq 0 0 i) - Nv (ab (kf 0 0)) (tq 0 0 i)| < 1e-9 -/ refine (s (s (this _ ?_) (this _ ?_)) (s (this _ ?_) (this _ ?_))).trans_lt (by norm_num) <;> simp [tq, hd] <;> omega
  filter_upwards [eventually_ge_atTop (kn 0), ((Nv_lim 0).sub_const (0.25273100985866 / 3)).abs.eventually_le_const (u := 1e-14) (by
      --> ⊢ |Nv KK 0 - 0.25273100985866 / 3| < 1e-14
      have := G0_val NGf.1; simp [Nv, gr, hd, K_abs, G3_base.2.2, G3_zero]; clear * - this; /-> this : |GG 0 - 0.25273100985866| ≤ 1e-14  ⊢ |-(-GG 0 / 6) - -GG 0 / 6 - 0.25273100985866 / 3| < 1e-14 -/ grind),
    (range (nn 0 0)).eventually_all.2 fun i _ => eventually_imp_distrib_left.2 fun h => (((Nv_lim _).sub_const _).abs.eventually_le_const (n i h)).and
      ((((Nv_lim (tq 0 0 i)).sub (l i)).sub_const (kb 0 0 i - kb 0 1 i)).abs.eventually_le_const (by simpa using n i h)),
    ((tendsto_finset_sum _ fun i _ => (l i).pow 2).const_sub _).eventually_le_const (by simpa [kFar, kOut, o] using k), eventually_ge_atTop (kn 1)] with N a b c d e
  --> N : ℕ;  a : kn 0 ≤ N;  b : |Nv (nkf N) 0 - 0.25273100985866 / 3| ≤ 1e-14
  --> c : ∀ i ∈ range (nn 0 0), known 0 i = 1 → |Nv (nkf N) (tq 0 0 i) - kb 0 0 i| ≤ 1e-9 ∧ |Nv (nkf N) (tq 0 0 i) - Nv (pN 0 N) (tq 0 0 i) - (kb 0 0 i - kb 0 1 i)| ≤ 1e-9
  --> d : 48 * (pE1 0 0 0 0 0 - 2 * pE1 0 1 0 0 0 + pE1 0 2 0 0 0) - ∑ c ∈ range (nT 0), Nv (pN 0 N) (tq 0 0 c) ^ 2 ≤ js 0 2
  --> e : kn 1 ≤ N
  refine ⟨low_pos .., ⟨_, nkf_hat _, by simp [Cyc], by simp [sq_nonneg]⟩, nkf_pos a, b, by simp [Nv, gr, hd, kA, ← nk_eq, ab]; ring, ?_, by simpa [o, tol, Nv_sub] using c, ?_, far_sup h0 h e⟩
  --> ⊢ dot (Nv (nkf (kn 0))) (Nv (nkf (kn 0))) ≤ kN 0
  · grw [(nkf_hat _).nv_norm (by simp [Cyc]), nk0]; /-> ⊢ nk 0 0 0 0 / 3 ≤ kN 0 -/ simp [kN]
  --> ⊢ (∑' (e : Bond), if ti 0 0 e < nT (2 * 0) then 0 else (Nv (nkf N) e - Nv (fun x => nkf N x - pN 0 N x) e) ^ 2) ≤ js (2 * 0) 2
  · simp only [Nv_sub, sub_sub_cancel]; /-> ⊢ (∑' (e : Bond), if ti 0 0 e < nT (2 * 0) then 0 else Nv (pN 0 N) e ^ 2) ≤ js (2 * 0) 2 -/ grw [(far_sum four_pos h (pN_hat 0 N).1.nv.l2).tsum_eq, pN_norm, d]

end XY
end
end

section -- X.Job



open MeasureTheory Filter Topology Finset Real
open Problem (Site)
noncomputable section
namespace XY
open Numerics
open Function (update)
variable [NGf : Fact NG] [NTf : Fact NT] [NMf : Fact NM] [NFf : Fact NF] [NCf : Fact NC] [NPf : Fact NP] [NKf : Fact NK] [NJf : Fact NJ]

instance factN1 : Fact (0.066 ≤ mc 0 0 ∧ ck 1 0 = 1 ∧ ck 1 3 = 1 / 16 ∧ ck 1 4 = 0 ∧ ck 1 6 = 0) := ⟨by simp [NJf.1.2.2.2.2.2.2]⟩
abbrev Near (s : ℕ) (e : Bond) : Prop := ti (3 * (s % 2)) 0 e < nT s - s % 2
def eN (s N : ℕ) : Bond := tq (3 * (s % 2)) 0 (N - s % 2)
def Wf (s : ℕ) (c : Bond → ℝ) (e : Bond) : ℝ := |if Near s e then 0 else √(c e) * Pv s c e|
def y2 (s : ℕ) (c : Bond → ℝ) : ℝ := √(∑' e, Wf s c e ^ 2)
def y3 (s : ℕ) (a c : Bond → ℝ) : ℝ := ∑' e, |a e| / js s 0 * Wf s c e ^ 3
def Ob (s : ℕ) (a b : Bond → ℝ) (N : ℕ) (c : Bond → ℝ) : ℝ := if N = 0 then single s (tz s c) (qv s c) (ck s 1 * y2 s c) (ck s 1 ^ 3 * y3 s a c) else
  pO s (eN s N) (a (eN s N) / (128 * uw s N)) (b (eN s N) / (128 * uw s N)) 8 (ty s N) c
def Ow (s : ℕ) (c : Bond → ℝ) : ℝ := if s % 2 = 0 then own (s / 2) s (tz s c) (qv s c) else rem s (qv s c)
structure Job (s : ℕ) (a b : Bond → ℝ) : Prop where
  l2 : L2 fun e => a e - b e
  near : ∀ i < nn (3 * (s % 2)) 0, known s i = 1 → |a (tq (3 * (s % 2)) 0 i) - ta s 0 i| ≤ tol s ∧ |b (tq (3 * (s % 2)) 0 i) - ta s 1 i| ≤ tol s
  sup : ∀ e, ¬Near s e → |a e| ≤ js s 0
  far : ∑' e, (if Near s e then 0 else (a e - b e) ^ 2) ≤ js s 2
  one : s = 1 → ∀ e, |a e| = |g0 e|def h0 (m : ℕ) [Fact (m < 2)] (l : Lab) : ℝ := phi m (rb (cn(m) l) 0) * Nb (cn(m) l) 0
@[fun_prop] lemma bh0 (m) [Fact (m < 2)] : BM (h0 m) := by unfold h0; /-> ⊢ BM fun l => phi m (rb (cn(m) l) 0) * Nb (cn(m) l) 0 -/ fun_prop
lemma phs_near (m) [Fact (m < 2)] (l) : |phs m 0 l - phi m (rb (cn(m) l) 0)| ≤ XX m 0 l * osc m (rb (cn(m) l) 0) := phi_eq .. ▸ tv m 0 l (rg ..).le_osc
lemma tOk_spec {s N k x e y} (h : tOk s N k x e = 1) (p : |y - x| ≤ e) : In y (tc s N k) ∧ |y| ≤ cc s (tk s N) k := by
  simp [tOk, has] at h; constructor; constructor; /-> h : x + e < valI (hiI (tc s N k)) ∧ e - x < valI (loI (tc s N k)) ∧ |x| + e < cc s (tk s N) k  ⊢ 0 < tc s N k → y ≤ valI (hiI (tc s N k)) ∧ -y ≤ valI (loI (tc s N k)) -/ all_goals clear * - h p; grind
variable (s : ℕ) [s3 : Fact (s < 3)]
lemma nT_mem : 1 < nT s ∧ nT s ≤ nn (3 * (s % 2)) 0 := (NJf.1.2.2.2.2.1 s s3.1).imp_right (·.1)
lemma js_pos (k) (h : k < 10 := by simp) : 0 < js s k := (NJf.1.2.2.2.2.1 s s3.1).2.2.1 k h
lemma ck_pos : 0 < ck s 1 := (NJf.1.2.2.2.2.1 s s3.1).2.2.2.1
lemma uw_pos (N) (h : N = 0 ∨ N < nT s := by simp [*]) : 0 < uw s N := (NJf.1.2.2.1 s s3.1 N (by have := nT_mem s; omega)).1
lemma al_of {e} (h : s % 2 = 0 → ti (3 * (s % 2)) 0 e ≠ 0) : Al s e := fun k p => h k (by rw [k, p]; /-> ⊢ ti (3 * 0) 0 0 = 0 -/ exact (ti_zero 0).1)
lemma far_al {e} (h : ¬Near s e) : Al s e := al_of s (by have := nT_mem s; unfold Near at h; /-> h : ¬ti (3 * (s % 2)) 0 e < nT s - s % 2;  this : 1 < nT s ∧ nT s ≤ nn (3 * (s % 2)) 0  ⊢ s % 2 = 0 → ti (3 * (s % 2)) 0 e ≠ 0 -/ omega)
lemma eN_al {N} (h : N < nT s) (k : N ≠ 0) : Al s (eN s N) := al_of s (by have := nT_mem s; /-> this : 1 < nT s ∧ nT s ≤ nn (3 * (s % 2)) 0  ⊢ s % 2 = 0 → ti (3 * (s % 2)) 0 (eN s N) ≠ 0 -/ rw [eN, ti_tq] <;> omega)
lemma Al.net {s e} (h : Al s e) (c) : net s c e = c e := by simpa using congrFun (h.up c (c e)).1 e
lemma HH_near : HH (s / 2) (fun l => hs (s / 2) 0 l - h0 (s / 2) l) ≤ Λm * js s 6 ^ 2 := by
  obtain ⟨-, -, -, -, -, -, p, -, -, q⟩ := NJf.1.2.2.2.2.1 s s3.1; have := Λm_pos
  --> p : 0 < cm (s / 2) 4;  q : cm (s / 2) 4 ^ 2 * (1.2 * mE (s / 2) 3 + 1.8 * ep2 (s / 2)) ≤ js s 6 ^ 2
  --> this : 0 < Λm
  grw [← q, mul_left_comm, ← X_sq _ 0, ← integral_const_mul]; refine bmono _ fun l => ?_
  --> l : Lab
  --> ⊢ (fun l => hs (s / 2) 0 l - h0 (s / 2) l) l ^ 2 * (cn(s / 2) l 0)⁻¹ ≤ cm (s / 2) 4 ^ 2 * XX (s / 2) 0 l ^ 2
  beta_reduce; grw [mul_inv_le_iff₀ (by simp), ← (tst1_spec _ l 0).1.2.le, hs, h0, ← sub_mul, mul_pow, ← sq_abs, phs_near]; apply le_of_eq; /-> ⊢ (XX (s / 2) 0 l * osc (s / 2) (rb (cn(s / 2) l) 0)) ^ 2 * Nb (cn(s / 2) l) 0 ^ 2 = … * (osc (s / 2) (rb (cn(s / 2) l) 0) * Nb (cn(s / 2) l) 0 / cm (s / 2) 4) ^ 2 -/ field
def SJ (a b : Bond → ℝ) : ℝ := ∑ N ∈ range (nT s), uw s N * ∫ l, Ob s a b N (cn(s / 2) l) ∂ρ (s / 2)
namespace Job
variable {s} {a b : Bond → ℝ} (J : Job s a b) {N : ℕ}
include J
lemma w (c) [Ell c] : HasSum (Wf s c · ^ 2) (y2 s c ^ 2) ∧ HasSum (fun e => |a e| / js s 0 * Wf s c e ^ 3) (y3 s a c) ∧ (0 ≤ y2 s c ∧ 0 ≤ y3 s a c) ∧
    y2 s c ≤ √(if s % 2 = 0 then 1 / 4 - (qv s c - 1 / 2) ^ 2 else qv s c) ∧ y3 s a c ≤ y2 s c ^ 3 := by
  have f {u v : Bond → ℝ} {a} (h : HasSum v a) (k : ∀ e, u e ≤ v e) (z : ∀ e, 0 ≤ u e) : HasSum u (∑' e, u e) ∧ ∑' e, u e ≤ a :=
    have := (h.summable.of_nonneg_of_le z k).hasSum; ⟨this, this.le h k⟩
  obtain ⟨p, q⟩ := f (u := (Wf s c · ^ 2)) ((hQ .univ (net s c) (src s) (src s)).sub (hasSum_ite_eq 0 (if s % 2 = 0 then qv s c ^ 2 else 0))) (fun e => by
    --> e : Bond
    --> ⊢ Wf s c e ^ 2 ≤ PP (net s c) (src s) e * (net s c e * PP (net s c) (src s) e) - if e = 0 then if s % 2 = 0 then qv s c ^ 2 else 0 else 0
    by_cases h : Al s e
    --> h : Al s e
    · have := Ell.pos c e; rw [← ite_and, if_neg (by tauto), h.net, Wf, sq_abs, ← Pv]; split_ifs; nlinarith [sq_nonneg (Pv s c e)]; rw [mul_pow, sq_sqrt this.le]; /-> this : 0 < c e;  h✝ : ¬Near s e  ⊢ c e * Pv s c e ^ 2 ≤ Pv s c e * (c e * Pv s c e) - 0 -/ linarith
    --> h : ¬Al s e
    · rw [Wf, if_pos (by_contra (h ∘ far_al s))]; simp at h; simp [h, qv, net, src, sq]) fun _ => sq_nonneg _
  --> p : HasSum (fun x => Wf s c x ^ 2) (∑' (e : Bond), Wf s c e ^ 2)
  --> q : ∑' (e : Bond), Wf s c e ^ 2 ≤ QQ (net s c) (src s) (src s) - if s % 2 = 0 then qv s c ^ 2 else 0
  rw [← sq_sqrt (x := tsum _) (by positivity), ← y2] at p
  --> p : HasSum (fun x => Wf s c x ^ 2) (y2 s c ^ 2)
  have := js_pos s 0; have z : 0 ≤ y2 s c := sqrt_nonneg _
  --> this : 0 < js s 0
  obtain ⟨r, t⟩ := f (u := fun e => |a e| / js s 0 * Wf s c e ^ 3) (p.mul_right (y2 s c)) (fun e => by
    --> e : Bond  ⊢ |a e| / js s 0 * Wf s c e ^ 3 ≤ Wf s c e ^ 2 * y2 s c
    grw [← le_of_sq_le_sq (le_hasSum p e (by simp [sq_nonneg])) z, Wf]; split_ifs with h; /-> h : Near s e  ⊢ |a e| / js s 0 * |0| ^ 3 ≤ |0| ^ 2 * |0| -/ simp
    --> h : ¬Near s e
    --> ⊢ |a e| / js s 0 * |√(c e) * Pv s c e| ^ 3 ≤ |√(c e) * Pv s c e| ^ 2 * |√(c e) * Pv s c e|
    grw [J.sup e h, div_self this.ne']; linarith) fun _ => by unfold Wf; /-> x✝ : Bond  ⊢ 0 ≤ |a x✝| / js s 0 * |if Near s x✝ then 0 else √(c x✝) * Pv s c x✝| ^ 3 -/ positivity
  --> r : HasSum (fun e => |a e| / js s 0 * Wf s c e ^ 3) (∑' (e : Bond), |a e| / js s 0 * Wf s c e ^ 3)
  --> t : ∑' (e : Bond), |a e| / js s 0 * Wf s c e ^ 3 ≤ y2 s c ^ 2 * y2 s c
  exact ⟨p, r, ⟨z, by unfold y3 Wf; positivity⟩, sqrt_le_sqrt (by grw [q, ← qv]; split_ifs <;> linarith), t⟩
lemma yz (l) : ck s 1 * y2 s (cn(s / 2) l) ∈ Set.Icc 0 3 ∧ ck s 1 ^ 3 * y3 s a (cn(s / 2) l) ∈ Set.Icc 0 27 := by
  obtain ⟨-, -, ⟨_, _⟩, p, q⟩ := J.w (cn(s / 2) l); obtain ⟨-, -, -, _, r, -⟩ := NJf.1.2.2.2.2.1 s s3.1
  --> left✝¹ : 0 ≤ y2 s (cn(s / 2) l);  right✝ : 0 ≤ y3 s a (cn(s / 2) l)
  --> p : y2 s (cn(s / 2) l) ≤ √(if s % 2 = 0 then 1 / 4 - (qv s (cn(s / 2) l) - 1 / 2) ^ 2 else qv s (cn(s / 2) l))
  --> q : y3 s a (cn(s / 2) l) ≤ y2 s (cn(s / 2) l) ^ 3;  left✝ : 0 < ck s 1
  --> r : ck s 1 * √(if s % 2 = 0 then 1 / 4 else qq s 0) ≤ 3
  have : ck s 1 * y2 s (cn(s / 2) l) ≤ 3 := by grw [p, ← r]; gcongr; /-> ⊢ (if s % 2 = 0 then 1 / 4 - (qv s (cn(s / 2) l) - 1 / 2) ^ 2 else qv s (cn(s / 2) l)) ≤ if s % 2 = 0 then 1 / 4 else qq s 0 -/ split_ifs <;> simp [sq_nonneg, (rq s l).2]
  exact ⟨⟨by positivity, this⟩, by positivity, by grw [q, ← mul_pow, this]; /-> ⊢ 3 ^ 3 ≤ 27 -/ norm_num⟩
lemma par (h : N < nT s) (k : N ≠ 0) : (tk s N < min (ncl s) 8 ∧ Sm s (tk s N) (eN s N)) ∧ 0 < ty s N ∧ ∀ k : Fin 3,
    let y := ![a (eN s N) / (128 * uw s N), b (eN s N) / (128 * uw s N), ty s N] k; In y (tc s N k) ∧ |y| ≤ cc s (tk s N) k := by
  obtain ⟨u, _ | ⟨p, q, r, t, v, w⟩⟩ := NJf.1.2.2.1 s s3.1 N h; /-> u : 0 < uw s N;  h✝ : N = 0 -/ contradiction
  --> u : 0 < uw s N;  p : tk s N < min (ncl s) 8;  q : known s (N - s % 2) = 1;  r : 0 < ty s N
  --> t : tOk s N 2 (ty s N) 0 = 1
  --> v : ∀ k < 2, tOk s N k (ta s k (N - s % 2) / (128 * uw s N)) (tol s / (128 * uw s N)) = 1
  --> w : (if s = 1 then 3 else 7.5) * kP s (N - s % 2) ≤ cc s (tk s N) 3
  obtain ⟨x, y⟩ := J.near _ (by have := nT_mem s; omega) q
  --> x : |a (tq (3 * (s % 2)) 0 (N - s % 2)) - ta s 0 (N - s % 2)| ≤ tol s
  --> y : |b (tq (3 * (s % 2)) 0 (N - s % 2)) - ta s 1 (N - s % 2)| ≤ tol s
  refine ⟨⟨p, by grw [Sm, eN, kP_le (by have := nT_mem s; omega) q (s_cases s), w]⟩, r, fun k => ?_⟩; fin_cases k; on_goal 3 => exact tOk_spec t (by simp)
  --> ⊢ let y := … ((fun i => i) ⟨0, ⋯⟩); In y (tc s N ↑((fun i => i) ⟨0, ⋯⟩)) ∧ |y| ≤ cc s (tk s N) ↑((fun i => i) ⟨0, ⋯⟩)
  all_goals refine tOk_spec (v _ (by simp)) ?_; simp [← sub_div, abs_div, abs_of_pos u, eN]; gcongr
lemma top (h : N < nT s) (l) : Ob s a b N (cn(s / 2) l) ∈ Set.Icc (-32) (valI (topN s N)) ∧ ∃ e, (N ≠ 0 → e = rb (net s (cn(s / 2) l)) (eN s N)) ∧
    Qk s (if N = 0 then 8 else tk s N) (qv s (if N = 0 then cn(s / 2) l else update (cn(s / 2) l) (eN s N) 1)) e (Ob s a b N (cn(s / 2) l)) := by
  unfold Ob topN; split_ifs with k; swap
  --> k : ¬N = 0
  --> ⊢ pO s (eN s N) (a (eN s N) / (128 * uw s N)) (b (eN s N) / (128 * uw s N)) 8 (ty s N) (cn(s / 2) l) ∈ Set.Icc (-32) (valI (Numerics.top s (tk s N) 0)) ∧ ∃ e, … ∧ Qk s (tk s N) (qv s (update (cn(s / 2) l) (eN s N) 1)) e (pO s (eN s N) (a (eN s N) / (128 * uw s N)) (b (eN s N) / (128 * uw s N)) 8 (ty s N) (cn(s / 2) l))
  · obtain ⟨p, -, q⟩ := J.par h k; /-> p : tk s N < min (ncl s) 8 ∧ Sm s (tk s N) (eN s N);  q : ∀ (k : Fin 3), have y := ![a (eN s N) / (128 * uw s N), b (eN s N) / (128 * uw s N), ty s N] k; In y (tc s N ↑k) ∧ |y| ≤ cc s (tk s N) ↑k -/ exact (pO_le (eN_al s h k) p (q 0).2 (q 1).2 (q 2).2 l).imp_right (⟨_, fun _ => rfl, ·.2⟩)
  --> k : N = 0
  --> ⊢ single s (tz s (cn(s / 2) l)) (qv s (cn(s / 2) l)) (ck s 1 * y2 s (cn(s / 2) l)) (ck s 1 ^ 3 * y3 s a (cn(s / 2) l)) ∈ Set.Icc (-32) (valI (Numerics.top s 0 2)) ∧ ∃ e, … ∧ Qk s 8 (qv s (cn(s / 2) l)) e (single s (tz s (cn(s / 2) l)) (qv s (cn(s / 2) l)) (ck s 1 * y2 s (cn(s / 2) l)) (ck s 1 ^ 3 * y3 s a (cn(s / 2) l)))
  obtain ⟨_, _, _, p, q, r, t⟩ := prior_spec s 2 0 l (by simp) (rq s l) ((if_pos rfl).mpr (J.yz l).1) ((if_pos rfl).mpr (J.yz l).2)
  --> p : In (qv s (cn(s / 2) l)) w✝²;  q : In (ck s 1 * y2 s (cn(s / 2) l)) w✝¹
  --> r : In (ck s 1 ^ 3 * y3 s a (cn(s / 2) l)) w✝
  --> t : test 2 s 0 (cstI (tz s (cn(s / 2) l))) w✝² w✝¹ w✝ = 1
  rw [test, if_neg (by simp), if_neg (by simp), if_pos rfl, max_eq_iff] at t
  refine (below_q s (t.resolve_left fun t => (below0 t.1 (.slack1 p q r)).not_ge ?_).1 (.single (.cst _) p q r) p q (by simp)).imp_right (⟨_, absurd k, ·⟩)
  --> t : below (slack1I s w✝² w✝¹ w✝) 1073741824 = 1 ∧ below (singleI s (cstI (tz s (cn(s / 2) l))) w✝² w✝¹ w✝) (min (Numerics.top s 0 2) (tb s 8 (celL w✝²) (celL w✝¹))) ≤ below (slack1I s w✝² w✝¹ w✝) 1073741824
  --> ⊢ 0 ≤ slack1 s (qv s (cn(s / 2) l)) (ck s 1 * y2 s (cn(s / 2) l)) (ck s 1 ^ 3 * y3 s a (cn(s / 2) l))
  obtain ⟨-, -, -, p, q⟩ := J.w (cn(s / 2) l); have := ck_pos s
  --> p : y2 s (cn(s / 2) l) ≤ √(if s % 2 = 0 then 1 / 4 - (qv s (cn(s / 2) l) - 1 / 2) ^ 2 else qv s (cn(s / 2) l))
  --> q : y3 s a (cn(s / 2) l) ≤ y2 s (cn(s / 2) l) ^ 3;  this : 0 < ck s 1
  exact le_min (by linear_combination ck s 1 * p) (by linear_combination ck s 1 ^ 3 * q)
lemma byz : (BM fun l => ck s 1 * y2 s (cn(s / 2) l)) ∧ BM fun l => ck s 1 ^ 3 * y3 s a (cn(s / 2) l) := by
  have (e : _) : Measurable fun l => Wf s (cn(s / 2) l) e := BM.m (by unfold Wf; /-> e : Bond  ⊢ BM fun l => |if Near s e then 0 else √(cn(s / 2) l e) * Pv s (cn(s / 2) l) e| -/ fun_prop)
  exact ⟨.of (J.yz · |>.1) (by unfold y2; fun_prop), .of (J.yz · |>.2) (by unfold y3; /-> ⊢ Measurable fun l => ck s 1 ^ 3 * ∑' (e : Bond), |a e| / js s 0 * Wf s (cn(s / 2) l) e ^ 3 -/ fun_prop)⟩
lemma bO1 : BM fun l => Ob s a b 0 (cn(s / 2) l) - Ow s (cn(s / 2) l) := by
  simp only [Ob, single, Ow, if_true, add_sub_cancel_right, ← Th.eq_def, lip]; /-> ⊢ BM fun l => (ck s 2 * Th s (qv s (cn(s / 2) l)) * (ck s 1 * y2 s (cn(s / 2) l))) ^ 2 + (ck s 3 + ck s 4 * max (tz s (cn(s / 2) l)) (ck s 5) + ck s 6 * qv s (cn(s / 2) l) ^ 2 * qv s (cn(s / 2) l) ^ 2 * qv s (cn(s / 2) l) ^ 2) * (ck s 1 ^ 3 * y3 s a (cn(s / 2) l)) -/ exact .add (.pow (.mul (by fun_prop) J.byz.1) _) (.mul (by fun_prop) J.byz.2)
lemma bO (h : N < nT s) : BM fun l => Ob s a b N (cn(s / 2) l) := .of (J.top h · |>.1) <| by
  --> ⊢ Measurable fun l => Ob s a b N (cn(s / 2) l)
  rcases N with _ | N; swap; /-> h : N + 1 < nT s  ⊢ Measurable fun l => Ob s a b (N + 1) (cn(s / 2) l) -/ exact mpO _
  --> h : 0 < nT s  ⊢ Measurable fun l => Ob s a b 0 (cn(s / 2) l)
  have := (btz s).1; have := (bqv s).1
  --> this✝ : Measurable fun l => tz s (cn(s / 2) l);  this : Measurable fun l => qv s (cn(s / 2) l)
  convert J.bO1.1.add (g := fun l => Ow s (cn(s / 2) l)) (by unfold Ow; split_ifs <;> simp only [own, rem, eps, osp] <;> fun_prop); /-> x✝ : Lab  ⊢ Ob s a b 0 (cn(s / 2) x✝) = ((fun l => Ob s a b 0 (cn(s / 2) l) - Ow s (cn(s / 2) l)) + fun l => Ow s (cn(s / 2) l)) x✝ -/ simp
lemma bOw : BM fun l => Ow s (cn(s / 2) l) := by simpa using (J.bO (nT_mem s).1.pos).sub J.bO1
theorem main {V} (h : HasSum (fun e => if Al s e then ∫ l, TE s (a e) (b e) e l ∂ρ (s / 2) else 0) V) :
    V + uw s 0 * ∫ l, Ow s (cn(s / 2) l) ∂ρ (s / 2) + Λm * (if s = 1 then 1e-11 else cBond (s / 2) s) ≤ SJ s a b + Λm * cJob s + 1.1 * hw s * HH (s / 2) (h0 (s / 2)) := by
  obtain ⟨n1, n2, -, -, -, c3, -, p, q, -⟩ := NJf.1.2.2.2.2.1 s s3.1
  --> n1 : 1 < nT s;  n2 : nT s ≤ nn (3 * (s % 2)) 0;  c3 : 0 < cm (s / 2) 3
  --> p : js s 0 * cm (s / 2) 3 ≤ uw s 0 * ck s 1 ^ 3
  --> q : 1 / (4 * js s 1) ≤ uw s 0 * (16 * ck s 2 * ck s 1) ^ 2
  have := js_pos s 0; have j1 := js_pos s 1; have := js_pos s 2; have := HH_pos (s / 2) (hs (s / 2) 0)
  --> this✝¹ : 0 < js s 0;  j1 : 0 < js s 1;  this✝ : 0 < js s 2;  this : 0 ≤ HH (s / 2) (hs (s / 2) 0)
  have f := hasSum_le_of_sum_le (c := ∫ l, uw s 0 * (Ob s a b 0 (cn(s / 2) l) - Ow s (cn(s / 2) l)) ∂ρ (s / 2))
    ((h.sub (ti_sum (by omega) ((Nat.sub_le _ (s % 2)).trans n2) fun e => if Al s e then ∫ l, TE s (a e) (b e) e l ∂ρ (s / 2) else 0)).sub
      ((far_sum (by omega) ((Nat.sub_le _ (s % 2)).trans n2) J.l2).summable.hasSum.mul_right (js s 1 * HH (s / 2) (hs (s / 2) 0)))) fun S => by
    --> S : Finset Bond
    --> ⊢ ∑ i ∈ S, (((if Al s i then ∫ (l : Lab), TE s (a i) (b i) i l ∂ρ (s / 2) else 0) - if ti (3 * (s % 2)) 0 i < nT s - s % 2 then if Al s i then ∫ (l : Lab), TE s (a i) (b i) i l ∂ρ (s / 2) else 0 else 0) - (if ti (3 * (s % 2)) 0 i < nT s - s % 2 then 0 else (a i - b i) ^ 2) * (js s 1 * HH (s / 2) (hs (s / 2) 0))) ≤ ∫ (l : Lab), uw s 0 * (Ob s a b 0 (cn(s / 2) l) - Ow s (cn(s / 2) l)) ∂ρ (s / 2)
    trans ∑ e ∈ S, ∫ l, (Th s (qv s (cn(s / 2) l)) / 16) ^ 2 / (4 * js s 1) * Wf s (cn(s / 2) l) e ^ 2 +
      cm (s / 2) 3 * lip s (tz s (cn(s / 2) l)) (qv s (cn(s / 2) l)) * (|a e| * Wf s (cn(s / 2) l) e ^ 3) ∂ρ (s / 2)
    --> ⊢ … ≤ ∑ e ∈ S, ∫ (l : Lab), (Th s (qv s (cn(s / 2) l)) / 16) ^ 2 / (4 * js s 1) * Wf s (cn(s / 2) l) e ^ 2 + cm (s / 2) 3 * lip s (tz s (cn(s / 2) l)) (qv s (cn(s / 2) l)) * (|a e| * Wf s (cn(s / 2) l) e ^ 3) ∂ρ (s / 2)
    · refine sum_le_sum fun e _ => ?_; unfold Wf; by_cases k : Near s e <;> simp only [k, if_true, if_false]; /-> e : Bond;  x✝ : e ∈ S;  k : Near s e  ⊢ ((if Al s e then ∫ (l : Lab), TE s (a e) (b e) e l ∂ρ (s / 2) else 0) - if Al s e then ∫ (l : Lab), TE s (a e) (b e) e l ∂ρ (s / 2) else 0) - 0 * … ≤ ∫ (l : Lab), … * |0| ^ 2 + … * (|a e| * |0| ^ 3) ∂ρ (s / 2) -/ simp
      --> e : Bond;  x✝ : e ∈ S;  k : ¬Near s e
      --> ⊢ (if Al s e then ∫ (l : Lab), TE s (a e) (b e) e l ∂ρ (s / 2) else 0) - 0 - (a e - b e) ^ 2 * … ≤ ∫ (l : Lab), … * |√(cn(s / 2) l e) * Pv s (cn(s / 2) l) e| ^ 2 + … * (|a e| * |√(cn(s / 2) l e) * Pv s (cn(s / 2) l) e| ^ 3) ∂ρ (s / 2)
      grw [if_pos (far_al s k), far_le (far_al s k) c3 j1]; /-> ⊢ … + … - 0 - (a e - b e) ^ 2 * (js s 1 * HH (s / 2) (hs (s / 2) 0)) ≤ ∫ (l : Lab), (Th s (qv s (cn(s / 2) l)) / 16) ^ 2 / (4 * js s 1) * |√(cn(s / 2) l e) * Pv s (cn(s / 2) l) e| ^ 2 + cm (s / 2) 3 * lip s (tz s (cn(s / 2) l)) (qv s (cn(s / 2) l)) * (|a e| * |√(cn(s / 2) l e) * Pv s (cn(s / 2) l) e| ^ 3) ∂ρ (s / 2) -/ linarith only
    --> ⊢ ∑ e ∈ S, ∫ (l : Lab), (Th s (qv s (cn(s / 2) l)) / 16) ^ 2 / (4 * js s 1) * Wf s (cn(s / 2) l) e ^ 2 + cm (s / 2) 3 * lip s (tz s (cn(s / 2) l)) (qv s (cn(s / 2) l)) * (|a e| * Wf s (cn(s / 2) l) e ^ 3) ∂ρ (s / 2) ≤ …
    rw [← bsum _ (by unfold Wf lip; fun_prop)]; refine bmono _ (fun l => ?_) (by unfold Wf lip; fun_prop) (.mul (.const _) J.bO1)
    --> l : Lab  ⊢ ∑ k ∈ S, (… * Wf s (cn(s / 2) l) k ^ 2 + … * (|a k| * Wf s (cn(s / 2) l) k ^ 3)) ≤ …
    obtain ⟨u, v, -⟩ := J.w (cn(s / 2) l); have := (lip_spec s l (rq s l) (rq s l)).1; have := uw_pos s 0; have := ck_pos s
    --> u : HasSum (fun x => Wf s (cn(s / 2) l) x ^ 2) (y2 s (cn(s / 2) l) ^ 2)
    --> v : HasSum (fun e => |a e| / js s 0 * Wf s (cn(s / 2) l) e ^ 3) (y3 s a (cn(s / 2) l))
    --> this✝¹ : 0 ≤ lip s (tz s (cn(s / 2) l)) (qv s (cn(s / 2) l));  this✝ : 0 < uw s 0;  this : 0 < ck s 1
    have (e : _) : 0 ≤ Wf s (cn(s / 2) l) e := abs_nonneg _
    simp only [Ob, single, Ow, if_true, add_sub_cancel_right, ← Th.eq_def, mul_pow]
    --> ⊢ … ≤ uw s 0 * (ck s 2 ^ 2 * Th s (qv s (cn(s / 2) l)) ^ 2 * (ck s 1 ^ 2 * y2 s (cn(s / 2) l) ^ 2) + lip s (tz s (cn(s / 2) l)) (qv s (cn(s / 2) l)) * (ck s 1 ^ 3 * y3 s a (cn(s / 2) l)))
    grw [← sum_le_hasSum S (by bound) u, ← sum_le_hasSum S (by bound) v]; simp only [mul_sum, ← sum_add_distrib]; refine sum_le_sum fun e _ => ?_
    --> e : Bond;  x✝ : e ∈ S
    --> ⊢ … * Wf s (cn(s / 2) l) e ^ 2 + … * (|a e| * Wf s (cn(s / 2) l) e ^ 3) ≤ uw s 0 * (… * (ck s 1 ^ 2 * Wf s (cn(s / 2) l) e ^ 2) + … * (ck s 1 ^ 3 * (|a e| / js s 0 * Wf s (cn(s / 2) l) e ^ 3)))
    have := this e; generalize Th .. = T, lip .. = L, Wf .. = W at *
    --> T L W : ℝ;  this✝ : 0 ≤ L;  this : 0 ≤ W
    --> ⊢ (T / 16) ^ 2 / (4 * js s 1) * W ^ 2 + cm (s / 2) 3 * L * (|a e| * W ^ 3) ≤ uw s 0 * (ck s 2 ^ 2 * T ^ 2 * (ck s 1 ^ 2 * W ^ 2) + L * (ck s 1 ^ 3 * (|a e| / js s 0 * W ^ 3)))
    linear_combination (norm := (field_simp; linarith only)) (T / 16 * W) ^ 2 * q + L * |a e| * W ^ 3 / js s 0 * p
  --> f : (V - ∑ i ∈ range (nT s - s % 2), if Al s (tq (3 * (s % 2)) 0 i) then ∫ (l : Lab), TE s (a (tq (3 * (s % 2)) 0 i)) (b (tq (3 * (s % 2)) 0 i)) (tq (3 * (s % 2)) 0 i) l ∂ρ (s / 2) else 0) - (∑' (b_1 : Bond), if ti (3 * (s % 2)) 0 b_1 < nT s - s % 2 then 0 else (a b_1 - b b_1) ^ 2) * (js s 1 * HH (s / 2) (hs (s / 2) 0)) ≤ ∫ (l : Lab), uw s 0 * (Ob s a b 0 (cn(s / 2) l) - Ow s (cn(s / 2) l)) ∂ρ (s / 2)
  rw [integral_const_mul, bsub (J.bO n1.pos) J.bOw] at f
  --> f : … ≤ uw s 0 * (∫ (x : Lab), Ob s a b 0 (cn(s / 2) x) ∂ρ (s / 2) - ∫ (x : Lab), Ow s (cn(s / 2) x) ∂ρ (s / 2))
  grw [J.far, show HH (s / 2) (hs (s / 2) 0) ≤ 1.1 * HH (s / 2) (h0 (s / 2)) + 11 * (Λm * js s 6 ^ 2) by
    grw [← HH_near]; unfold HH; bcol; exact bmono _ fun l => by
      --> l : Lab
      --> ⊢ hs (s / 2) 0 l ^ 2 * (cn(s / 2) l 0)⁻¹ ≤ 1.1 * (h0 (s / 2) l ^ 2 * (cn(s / 2) l 0)⁻¹) + 11 * ((hs (s / 2) 0 l - h0 (s / 2) l) ^ 2 * (cn(s / 2) l 0)⁻¹)
      have := (MM (s / 2)).cd_pos l 0; linear_combination (cn(s / 2) l 0)⁻¹ * 10 * sq_nonneg (hs (s / 2) 0 l - 1.1 * h0 (s / 2) l)] at f
  --> f : … - js s 2 * (js s 1 * (1.1 * HH (s / 2) (h0 (s / 2)) + 11 * (Λm * js s 6 ^ 2))) ≤ …
  have (F : Bond → ℝ) : ∑ i ∈ range (nT s - s % 2), (if Al s (tq (3 * (s % 2)) 0 i) then F (tq (3 * (s % 2)) 0 i) else 0) = ∑ i ∈ range (nT s - 1), F (eN s (i + 1)) := by
    rcases s_cases s with k | rfl; swap; simp [eN]
    --> k : s % 2 = 0
    rw [show nT s - _ = nT s - 1 + 1 by omega, sum_range_succ', if_neg (by simp [k] at n2 ⊢; exact tq0 (by omega)), add_zero]
    --> ⊢ (∑ k ∈ range (nT s - 1), if Al s (tq (3 * (s % 2)) 0 (k + 1)) then F (tq (3 * (s % 2)) 0 (k + 1)) else 0) = …
    refine sum_congr rfl fun i h => ?_; have := eN_al s (N := i + 1) (by rw [mem_range] at h; omega) (by simp); simp [eN, k] at this; /-> i : ℕ;  h : i ∈ range (nT s - 1);  this : ¬tq 0 0 (i + 1) = 0  ⊢ (if Al s (tq (3 * (s % 2)) 0 (i + 1)) then F (tq (3 * (s % 2)) 0 (i + 1)) else 0) = F (eN s (i + 1)) -/ simp [eN, k, this]
  grw [this fun e => ∫ l, TE s (a e) (b e) e l ∂_, sum_le_sum (g := fun i => uw s (i + 1) * ∫ l, Ob s a b (i + 1) (cn(s / 2) l) ∂ρ (s / 2) + Λm * (uw s (i + 1) * cPair s (i + 1)))] at f
  --> f : V - ∑ i ∈ range (nT s - 1), (uw s (i + 1) * ∫ (l : Lab), Ob s a b (i + 1) (cn(s / 2) l) ∂ρ (s / 2) + Λm * (uw s (i + 1) * cPair s (i + 1))) - … ≤ …
  · rw [SJ, cJob, ← Nat.sub_add_cancel n1.le, sum_range_succ', sum_range_succ', show cPair s 0 = 0 from rfl, hw]
    --> ⊢ … ≤ ∑ k ∈ range (nT s - 1), uw s (k + 1) * ∫ (l : Lab), Ob s a b (k + 1) (cn(s / 2) l) ∂ρ (s / 2) + uw s 0 * ∫ (l : Lab), Ob s a b 0 (cn(s / 2) l) ∂ρ (s / 2) + Λm * ((if s = 1 then 1e-11 else cBond (s / 2) s) + 11 * (js s 1 * js s 2) * js s 6 ^ 2 + (∑ k ∈ range (nT s - 1), uw s (k + 1) * cPair s (k + 1) + uw s 0 * 0)) + 1.1 * (js s 1 * js s 2) * HH (s / 2) (h0 (s / 2))
    rw [sum_add_distrib, ← mul_sum] at f; /-> f : V - (∑ x ∈ range (nT s - 1), uw s (x + 1) * ∫ (l : Lab), Ob s a b (x + 1) (cn(s / 2) l) ∂ρ (s / 2) + Λm * ∑ i ∈ range (nT s - 1), uw s (i + 1) * cPair s (i + 1)) - … ≤ … -/ linarith only [f]
  --> f : V - ∑ i ∈ range (nT s - 1), ∫ (l : Lab), TE s (a (eN s (i + 1))) (b (eN s (i + 1))) (eN s (i + 1)) l ∂ρ (s / 2) - … ≤ …
  --> ⊢ ∀ i ∈ range (nT s - 1), ∫ (l : Lab), TE s (a (eN s (i + 1))) (b (eN s (i + 1))) (eN s (i + 1)) l ∂ρ (s / 2) ≤ uw s (i + 1) * ∫ (l : Lab), Ob s a b (i + 1) (cn(s / 2) l) ∂ρ (s / 2) + Λm * (uw s (i + 1) * cPair s (i + 1))
  intro i h; replace h : i + 1 < nT s := by rw [mem_range] at h; /-> i : ℕ;  h : i < nT s - 1 -/ omega
  --> i : ℕ
  obtain ⟨p, r, q⟩ := J.par h (by simp); have u := uw_pos s (i + 1)
  --> p : tk s (i + 1) < min (ncl s) 8 ∧ Sm s (tk s (i + 1)) (eN s (i + 1));  r : 0 < ty s (i + 1)
  --> q : ∀ (k : Fin 3), have y := ![a (eN s (i + 1)) / (128 * uw s (i + 1)), b (eN s (i + 1)) / (128 * uw s (i + 1)), ty s (i + 1)] k; In y (tc s (i + 1) ↑k) ∧ |y| ≤ cc s (tk s (i + 1)) ↑k
  --> u : 0 < uw s (i + 1)
  convert mul_le_mul_of_nonneg_left (pair_le (eN_al s h (by simp)) p (q 0).2 (q 1).2 (q 2).2 r) u.le using 1
  --> ⊢ … = uw s (i + 1) * (128 * ∫ (l : Lab), TE s (![a (eN s (i + 1)) / (128 * uw s (i + 1)), b (eN s (i + 1)) / (128 * uw s (i + 1)), ty s (i + 1)] 0) (![a (eN s (i + 1)) / (128 * uw s (i + 1)), b (eN s (i + 1)) / (128 * uw s (i + 1)), ty s (i + 1)] 1) (eN s (i + 1)) l ∂ρ (s / 2))
  · bcol; /-> ⊢ … = ∫ (a_1 : Lab), uw s (i + 1) * (128 * TE s … … (eN s (i + 1)) a_1) ∂ρ (s / 2) -/ exact icongr fun l => by simp [TE]; /-> l : Lab  ⊢ Th s (qv s (cn(s / 2) l)) / 16 * Pv s (cn(s / 2) l) (eN s (i + 1)) * (a (eN s (i + 1)) * (cn(s / 2) l (eN s (i + 1)) - 1) - b (eN s (i + 1)) * hs (s / 2) (eN s (i + 1)) l) = uw s (i + 1) * (128 * (Th s (qv s (cn(s / 2) l)) / 16 * Pv s (cn(s / 2) l) (eN s (i + 1)) * (… * (cn(s / 2) l (eN s (i + 1)) - 1) - … * hs (s / 2) (eN s (i + 1)) l))) -/ field
  · simp [Ob, cPair]; ring
end Job
instance fact03 : Fact (0 < 3) := ⟨by simp⟩
instance fact13 : Fact (1 < 3) := ⟨by simp⟩
instance fact23 : Fact (2 < 3) := ⟨by simp⟩
omit s3
lemma g0_sup {n x} (h : ∀ i < nG + 1, gU (n + i) ≤ x) (e) (k : ¬ti 3 0 e < n) : |g0 e| ≤ x := by
  obtain ⟨i, k⟩ := Nat.exists_eq_add_of_le (not_lt.1 k); have := g0_near e
  --> i : ℕ;  k : ti 3 0 e = n + i
  --> this : |g0 e * 2 ^ 22 + 2 ^ 29 - ↑(gN 3 (ti 3 0 e))| ≤ ↑(gE 3 (ti 3 0 e))
  grw [← h (min i nG) (by omega), show gU _ = gU (ti 3 0 e) by
    rcases le_total i nG with p | p <;> simp [k, p]; delta gU gN; /-> p : nG ≤ i  ⊢ ↑(Numerics.dist (if 3 = 3 ∧ n + nG < nG then gN0 (n + nG) % 1073741824 else 536870912) 536870912 + gE 3 (n + nG)) / 4194304 = ↑(Numerics.dist (if 3 = 3 ∧ n + i < nG then gN0 (n + i) % 1073741824 else 536870912) 536870912 + gE 3 (n + i)) / 4194304 -/ simp [gE, show ¬n + i < nG by omega]]
  --> ⊢ |g0 e| ≤ gU (ti 3 0 e)
  push_cast [gU, cdist]; clear * - this; /-> ⊢ |g0 e| ≤ (|↑(gN 3 (ti 3 0 e)) - 536870912| + ↑(gE 3 (ti 3 0 e))) / 4194304 -/ grind
lemma g0_mass {n} (h : n ≤ nn 3 0) : ∑' e, (if ti 3 0 e < n then 0 else g0 e ^ 2) ≤ mass n := by
  rw [(far_sum (by simp) h g0_l2).tsum_eq, G_zero]; push_cast [mass, sum_div, csub', cdist]; gcongr with i k; /-> ⊢ GG 0 ≤ 0.252731009859 -/ linarith [abs_le.1 (G0_val NGf.1)]
  --> i : ℕ;  k : i ∈ range n
  --> ⊢ max (|↑(gN 3 i) - 536870912| - ↑(gE 3 i)) 0 ^ 2 / 17592186044416 ≤ g0 (tq 3 0 i) ^ 2
  have := g0_near (tq 3 0 i); rw [ti_tq (by simp) (by grind)] at this
  --> this : |g0 (tq 3 0 i) * 2 ^ 22 + 2 ^ 29 - ↑(gN 3 i)| ≤ ↑(gE 3 i)
  grw [show max _ 0 ≤ |g0 (tq 3 0 i)| * 2 ^ 22 by clear * - this; grind]; /-> ⊢ (|g0 (tq 3 0 i)| * 2 ^ 22) ^ 2 / 17592186044416 ≤ g0 (tq 3 0 i) ^ 2 -/ linarith [sq_abs (g0 (tq 3 0 i))]

end XY
end
end

section -- X.Bond


open MeasureTheory Filter Topology Finset Real
open Problem (Site)
noncomputable section
namespace XY
open Numerics
open Function (update)
variable [NGf : Fact NG] [NTf : Fact NT] [NMf : Fact NM] [NFf : Fact NF] [NCf : Fact NC] [NPf : Fact NP] [NKf : Fact NK] [NJf : Fact NJ]

section
omit NGf NTf NMf NFf NCf NPf NKf NJf
variable {X ι : Type} [MeasurableSpace X] {P : Measure X} [IsFiniteMeasure P] {u : ι → ℝ} {f : X → ι → ℝ}
@[fun_prop] lemma BM.dot (h : Fs u) (k : ∀ i, BM (f · i)) : BM fun x => dot u (f x) := by obtain ⟨_, h⟩ := h; simp only [dot_fin h]; /-> w✝ : Finset ι;  h : ∀ i ∉ w✝, u i = 0  ⊢ BM fun x => ∑ i ∈ w✝, u i * f x i -/ fun_prop
lemma bdot (h : Fs u) (k : ∀ i, BM (f · i)) : dot u (fun i => ∫ x, f x i ∂P) = ∫ x, dot u (f x) ∂P := by obtain ⟨_, h⟩ := h; simp only [dot_fin h]; /-> w✝ : Finset ι;  h : ∀ i ∉ w✝, u i = 0  ⊢ ∑ i ∈ w✝, u i * ∫ (x : X), f x i ∂P = ∫ (x : X), ∑ i ∈ w✝, u i * f x i ∂P -/ blin
variable (P) in
lemma blim {L : Filter ι} [L.IsCountablyGenerated] {g : X → ℝ} {C} (h : ∀ x, Tendsto (f x) L (𝓝 (g x))) (b : ∀ i x, |f x i| ≤ C) (k : ∀ i, Measurable (f · i)) :
    Tendsto (fun i => ∫ x, f x i ∂P) L (𝓝 (∫ x, g x ∂P)) :=
  tendsto_integral_filter_of_norm_le_const (.of_forall (k · |>.aestronglyMeasurable)) ⟨C, by simp [b]⟩ (.of_forall h)
lemma P_symm (c) [Ell c] (b e) : PP c (δ b) e = PP c (δ e) b := by simpa using Q_comm .univ c (δ e) (δ b)
lemma P_gx (c) [Ell c] (b e) : PP c (δ b) e = PP c (gx (hd e)) b - PP c (gx e.1) b := by
  rw [P_apply (gx_l2 _), P_apply (gx_l2 _)]; /-> ⊢ PP c (δ b) e = dot (PP c (δ b)) (gx (hd e)) - dot (PP c (δ b)) (gx e.1) -/ exact congrFun (P_grd ..).gr_pot.symm e
lemma P_psd (c) [Ell c] : PSD (fun b => PP c (δ b)) ∧ PSD fun b e => δ b e * (c b)⁻¹ - PP c (δ b) e := by
  simp only [PSD, ← forall_and]; intro Λ a
  --> Λ : Finset Bond;  a : Bond → ℝ
  --> ⊢ 0 ≤ ∑ x ∈ Λ, ∑ x_1 ∈ Λ, a x * a x_1 * PP c (δ x) x_1 ∧ 0 ≤ ∑ x ∈ Λ, ∑ x_1 ∈ Λ, a x * a x_1 * (δ x x_1 * (c x)⁻¹ - PP c (δ x) x_1)
  let x (b) := ∑ k ∈ Λ, a k * δ k b
  have e : QQ c x x = ∑ k ∈ Λ, a k * PP c x k := by rw [QΛ, fsum_dot _ (by fun_prop)]; /-> ⊢ ∑ k ∈ Λ, dot (fun b => a k * δ k b) (PP c x) = ∑ k ∈ Λ, a k * PP c x k -/ simp only [mul_dot, δ_dot]
  have f : ∑ y ∈ Λ, ∑ z ∈ Λ, a y * a z * PP c (δ y) z = QQ c x x := by rw [e, P_sum _ _ L2.δ]; /-> ⊢ ∑ y ∈ Λ, ∑ z ∈ Λ, a y * a z * PP c (δ y) z = ∑ k ∈ Λ, a k * (fun b => ∑ k ∈ Λ, a k * PP c (δ k) b) k -/ simp only [mul_sum, mul_assoc, P_symm]
  simp only [mul_sub, sum_sub_distrib, f]; refine ⟨Q_nonneg _ _ _, ?_⟩
  --> ⊢ 0 ≤ ∑ x ∈ Λ, ∑ x_1 ∈ Λ, a x * a x_1 * (δ x x_1 * (c x)⁻¹) - QQ c x x
  have p := sum_le_hasSum Λ (fun b _ => by nlinarith only [Ell.pos c b, sq_nonneg (PP c x b)]) (hQ .univ c x x)
  --> p : ∑ i ∈ Λ, PP c x i * (c i * PP c x i) ≤ QQ c x x
  have : 2 * QQ c x x ≤ ∑ y ∈ Λ, a y * a y * (c y)⁻¹ + ∑ b ∈ Λ, PP c x b * (c b * PP c x b) := by
    rw [e, mul_sum, ← sum_add_distrib]; gcongr with b; have := Ell.pos c b; field_simp; /-> b : Bond;  a✝ : b ∈ Λ;  this : 0 < c b  ⊢ 2 * a b * PP c x b * c b ≤ a b ^ 2 + PP c x b ^ 2 * c b ^ 2 -/ linarith [sq_nonneg (a b - c b * PP c x b)]
  simp +contextual only [δ, ite_mul, mul_ite, zero_mul, mul_zero, one_mul, sum_ite_eq', if_true]; /-> ⊢ 0 ≤ ∑ x ∈ Λ, a x * a x * (c x)⁻¹ - QQ c x x -/ linarith
end
section
set_option hygiene false
local macro "r!" : term => `(rb (cn(m) l) 0)
local macro "c!" : term => `(cn(m) l 0)
local macro "N!" : term => `(Nb (cn(m) l) 0)
local macro "P!" : term => `(PP (cn(m) l))
local macro "E!" t:term:60 : term => `(∫ l, $t ∂ρ m)
variable (m : ℕ) [hm : Fact (m < 2)] {n nl na : Site → ℝ} (f g : Lab → ℝ)
@[fun_prop] lemma bPP {x} (h : L2 x) (e) {g : Lab → Lab} (k : Continuous g) : BM fun l => PP (cn(m) (g l)) x e := .cont (by fun_prop)
@[fun_prop] lemma bcn' (e) {g : Lab → Lab} (k : Measurable g) : BM fun l => cn(m) (g l) e := (bcn m e).comp k
@[fun_prop] lemma bci' (e) {g : Lab → Lab} (k : Measurable g) : BM fun l => (cn(m) (g l) e)⁻¹ := (bci m e).comp k
@[simp] lemma P_mv (a l b e) : PP (cn(m) (mv a l)) (δ b) e = P! (δ ((rot a).t b)) ((rot a).t e) := (rot a).PP' (cn(m) l) b e
def BA (A : Lab → Bond → Bond → ℝ) (n : Site → ℝ) (f g : Lab → ℝ) : ℝ := E! f l * dot (Nv n) fun e => A l 0 e * g (mv e l)
def BB := BA m fun l b => P! (δ b)
lemma Pos.fs (p : Pos n) : Fs n := p.elim fun _ h => h.1.1
lemma Pos.gen (p : Pos n) (hf : BM f) (hg : BM g) {A : Lab → Bond → Bond → ℝ} (k : ∀ l, PSD (A l)) (i : ∀ a l b e, A (mv a l) b e = A l ((rot a).t b) ((rot a).t e))
    (bA : ∀ b e, BM (A · b e)) : ((∀ l b e, A l b e = A l e b) → BA m A n f g = BA m A n g f) ∧ 0 ≤ BA m A n f f := by
  obtain ⟨F, h, c, p⟩ := p
  --> F : Mom → ℝ;  h : Hat n F;  c : Cyc F;  p : ∀ (k : Mom), 0 ≤ F k
  let K (f g : Lab → ℝ) (b e) := E! f (mv b l) * (A l b e * g (mv e l))
  have e {f g} (_ : BM f) (_ : BM g) : BA m A n f g = dot (Nv n) (K f g 0) := by simp only [K, mv_0]; rw [bdot h.1.nv (by fun_prop)]; /-> ⊢ BA m A n f g = ∫ (x : Lab), dot (Nv n) fun e => f x * (A x 0 e * g (mv e x)) ∂ρ m -/ simp only [dot_mul, BA]
  have j (f g a b e) : K f g ((rot a).t b) ((rot a).t e) = K f g b e := .trans (by simp [K, i]) (imv m a _)
  rw [e hf hg, e hg hf, e hf hf]; refine ⟨fun s => mul_left_cancel₀ three_ne_zero ?_, h.bond_pos (j f f) c p fun Λ a => ?_⟩
  --> s : ∀ (l : Lab) (b e : Bond), A l b e = A l e b
  --> ⊢ 3 * dot (Nv n) (K f g 0) = 3 * dot (Nv n) (K g f 0)
  · rw [← h.transport (j f g) c, ← h.transport (j g f) c, dot, ← (Equiv.neg Site).tsum_eq]; refine tsum_congr fun z => congrArg₂ _ (by simpa using h.ev 0 z) ?_
    --> z : Site
    --> ⊢ dv (fun b => dv (K f g b) ((Equiv.neg Site) z)) 0 = (fun z => dv (fun b => dv (K g f b) z) 0) z
    have (b e : _) : K f g b e = K g f (e.1 + z, e.2) (b.1 + z, b.2) := by rw [← j f g (z, 0)]; simp [rot_t, rot_s, Pi.add_def]; /-> ⊢ K f g (fun i => b.1 i + z i, b.2) (fun i => e.1 i + z i, e.2) = K g f (fun i => e.1 i + z i, e.2) (fun i => b.1 i + z i, b.2) -/ exact icongr fun l => by rw [s]; /-> l : Lab  ⊢ f (mv (fun i => b.1 i + z i, b.2) l) * (A l (fun i => e.1 i + z i, e.2) (fun i => b.1 i + z i, b.2) * g (mv (fun i => e.1 i + z i, e.2) l)) = g (mv (fun i => e.1 i + z i, e.2) l) * (A l (fun i => e.1 i + z i, e.2) (fun i => b.1 i + z i, b.2) * f (mv (fun i => b.1 i + z i, b.2) l)) -/ ring
    simp only [dv, this, Fin.sum_univ_three, Equiv.neg_apply]; ring_nf
  --> Λ : Finset Bond;  a : Bond → ℝ  ⊢ 0 ≤ ∑ y ∈ Λ, ∑ z ∈ Λ, a y * a z * K f f y z
  · simp only [K]; bcol; /-> ⊢ 0 ≤ ∫ (x : Lab), ∑ k ∈ Λ, ∑ k_1 ∈ Λ, a k * a k_1 * (f (mv k x) * (A x k k_1 * f (mv k_1 x))) ∂ρ m -/ exact integral_nonneg fun l => (k l Λ fun b => a b * f (mv b l)).trans_eq (by congr! 2; /-> l : Lab;  x✝¹ : Bond;  a✝¹ : x✝¹ ∈ Λ;  x✝ : Bond;  a✝ : x✝ ∈ Λ  ⊢ a x✝¹ * f (mv x✝¹ l) * (a x✝ * f (mv x✝ l)) * A l x✝¹ x✝ = a x✝¹ * a x✝ * (f (mv x✝¹ l) * (A l x✝¹ x✝ * f (mv x✝ l))) -/ ring)
lemma BB_sum (h : Fs n) (hf : BM f := by fun_prop) (hg : BM g := by fun_prop) : HasSum (fun e => Nv n e * E! f l * (P! (δ 0) e * g (mv e l))) (BB m n f g) := by
  convert h.nv.hd _; rw [bdot h.nv (by fun_prop)]; /-> ⊢ BB m n f g = ∫ (x : Lab), dot (Nv n) fun e => f x * (PP (cn(m) x) (δ 0) e * g (mv e x)) ∂ρ m -/ simp only [dot_mul, BB, BA]
lemma Pos.bb (p : Pos n) (hf : BM f := by fun_prop) (hg : BM g := by fun_prop) : BB m n f g = BB m n g f ∧ 0 ≤ BB m n f f ∧ BB m n f f ≤ Nv n 0 * HH m f := by
  obtain ⟨a, b⟩ := p.gen m f g hf hg (fun l => (P_psd (cn(m) l)).1) (by simp) (by fun_prop)
  --> a : (∀ (l : Lab) (b e : Bond), PP (cn(m) l) (δ b) e = PP (cn(m) l) (δ e) b) → BA m (fun l b => PP (cn(m) l) (δ b)) n f g = BA m (fun l b => PP (cn(m) l) (δ b)) n g f
  --> b : 0 ≤ BA m (fun l b => PP (cn(m) l) (δ b)) n f f
  refine ⟨a fun _ => P_symm _, b, sub_nonneg.1 ((p.gen m f g hf hg (fun l => (P_psd (cn(m) l)).2) (by simp [δ]) (by fun_prop)).2.trans_eq ?_)⟩
  --> ⊢ BA m (fun l b e => δ b e * (cn(m) l b)⁻¹ - PP (cn(m) l) (δ b) e) n f f = Nv n 0 * HH m f - BB m n f f
  have := p.fs; unfold HH BB BA; bcol; /-> this : Fs n  ⊢ ∫ (l : Lab), f l * dot (Nv n) fun e => (δ 0 e * (cn(m) l 0)⁻¹ - PP (cn(m) l) (δ 0) e) * f (mv e l) ∂ρ m = ∫ (x : Lab), Nv n 0 * (f x ^ 2 * (cn(m) x 0)⁻¹) - f x * dot (Nv n) fun e => PP (cn(m) x) (δ 0) e * f (mv e x) ∂ρ m -/ exact icongr fun l => by simp only [sub_mul, fdot_sub this.nv]; rw [dot]; simp [δ]; /-> l : Lab  ⊢ f l * (Nv n 0 * ((cn(m) l 0)⁻¹ * f l) - dot (Nv n) fun i => PP (cn(m) l) (δ 0) i * f (mv i l)) = Nv n 0 * (f l ^ 2 * (cn(m) l 0)⁻¹) - f l * dot (Nv n) fun e => PP (cn(m) l) (δ 0) e * f (mv e l) -/ ring
lemma Pos.cs (p : Pos n) (a b) (hf : BM f := by fun_prop) (hg : BM g := by fun_prop) : 2 * a * b * BB m n f g ≤ Nv n 0 * (a ^ 2 * HH m f + b ^ 2 * HH m g) := by
  obtain ⟨e, -, u⟩ := p.bb m f g; have h := p.fs
  --> e : BB m n f g = BB m n g f;  u : BB m n f f ≤ Nv n 0 * HH m f;  h : Fs n
  linear_combination a ^ 2 * u + b ^ 2 * (p.bb m g g).2.2 + a * b * e + (p.bb m (fun l => a * f l - b * g l) f).2.1 + ((BB_sum m (fun l => a * f l - b * g l) (fun l => a * f l - b * g l) h).add
    (((BB_sum m f g h).add (BB_sum m g f h)).mul_left (a * b))).eq (((BB_sum m f f h).mul_left (a ^ 2)).add ((BB_sum m g g h).mul_left (b ^ 2))) fun e => by bcol; /-> e : Bond  ⊢ ∫ (x : Lab), Nv n e * ((a * f x - b * g x) * (PP (cn(m) x) (δ 0) e * (a * f (mv e x) - b * g (mv e x)))) + a * b * (Nv n e * (f x * (PP (cn(m) x) (δ 0) e * g (mv e x))) + Nv n e * (g x * (PP (cn(m) x) (δ 0) e * f (mv e x)))) ∂ρ m = ∫ (x : Lab), a ^ 2 * (Nv n e * (f x * (PP (cn(m) x) (δ 0) e * f (mv e x)))) + b ^ 2 * (Nv n e * (g x * (PP (cn(m) x) (δ 0) e * g (mv e x)))) ∂ρ m -/ exact icongr fun _ => by ring
lemma BB1 (h : Fs n) : (BB m n f fun _ => 1) = (E! f l * P! (Nv n) 0) ∧ BB m n f (cn(m) · 0) = E! f l * Nv n 0 := by
  constructor <;> refine icongr fun l => congrArg _ ?_; /-> l : Lab  ⊢ (dot (Nv n) fun e => (fun l b => PP (cn(m) l) (δ b)) l 0 e * (fun x => 1) (mv e l)) = PP (cn(m) l) (Nv n) 0 -/ simp [P_apply h.nv.l2, dot_comm]
  --> l : Lab
  --> ⊢ (dot (Nv n) fun e => (fun l b => PP (cn(m) l) (δ b)) l 0 e * (fun x => cn(m) x 0) (mv e l)) = Nv n 0
  simpa [dot, mul_comm (cn(m) l _)] using! ((((h.shs (ee 0)).sub h).grd (Λ := .univ) (by simp)).weak (cn(m) l) (δ 0)).tsum_eq.trans (δ_dot _)
lemma mean0 (i : Free 0 g) (k : ∀ l, f l = ((c! - 1) / N! - phs m 0 l) * g l) (hf : BM f := by fun_prop) : (E! f l) = 0 := by
  rw [res m 0 f]; /-> ⊢ ∫ (l : Lab), ∑ j, ps m 0 l j * f (update l 0 j) ∂ρ m = 0 -/ simp [k, i _, Nb, ← tt.eq_def, ← tau.eq_def, ← mul_assoc, ← sum_mul, mul_sub, (ps_pm ..).s, ← phs.eq_def]
lemma sum_rule : (E! r! + phs m 0 l * (r! - r! ^ 2)) = 1 / 3 := by
  have a := mean0 m (fun l => c! * P! (δ 0) 0 - (r! + phs m 0 l * (r! - r! ^ 2))) (fun l => r! - r! ^ 2) (by simp [Free]) fun l => by
    --> l : Lab
    --> ⊢ cn(m) l 0 * PP (cn(m) l) (δ 0) 0 - (rb (cn(m) l) 0 + …) = ((cn(m) l 0 - 1) / Nb (cn(m) l) 0 - phs m 0 l) * (rb (cn(m) l) 0 - rb (cn(m) l) 0 ^ 2)
    have := Nb_pos m l 0; have e : r! = _ := P_reset _ _ 0; field_simp; unfold Nb at e ⊢; /-> this : 0 < Nb (cn(m) l) 0;  e : rb (cn(m) l) 0 = (1 + (cn(m) l 0 - 1) * rb (cn(m) l) 0) * PP (cn(m) l) (δ 0) 0  ⊢ (cn(m) l 0 * PP (cn(m) l) (δ 0) 0 - rb (cn(m) l) 0 * (1 + phs m 0 l * (1 - rb (cn(m) l) 0))) * (1 + (cn(m) l 0 - 1) * rb (cn(m) l) 0) = rb (cn(m) l) 0 * (1 - rb (cn(m) l) 0) * (cn(m) l 0 - 1 - phs m 0 l * (1 + (cn(m) l 0 - 1) * rb (cn(m) l) 0)) -/ linear_combination -c! * e
  --> a : ∫ (l : Lab), cn(m) l 0 * PP (cn(m) l) (δ 0) 0 - (rb (cn(m) l) 0 + phs m 0 l * (rb (cn(m) l) 0 - rb (cn(m) l) 0 ^ 2)) ∂ρ m = 0
  have b := icongr (m := ρ m) fun l => (P_dv (c := cn(m) l) (gx_l2 0) 0 (Set.mem_univ _)).trans (dv_gx ..)
  --> b : ∫ (x : Lab), dv (fun b => cn(m) x b * PP (cn(m) x) (gx 0) b) 0 ∂ρ m = ∫ (x : Lab), δ 0 0 ∂ρ m
  have (i : _) : (E! cn(m) l (0 - ee i, i) * P! (gx 0) (0 - ee i, i) - cn(m) l (0, i) * P! (gx 0) (0, i)) = E! c! * P! (δ 0) 0 := by
    blin; rw [← imv m (ee i, 0), ← imv m (0, i) fun l => c! * _]; bcol; refine icongr fun l => ?_
    --> l : Lab
    --> ⊢ cn(m) (mv (ee i, 0) l) (0 - ee i, i) * PP (cn(m) (mv (ee i, 0) l)) (gx 0) (0 - ee i, i) - … = cn(m) (mv (0, i) l) 0 * PP (cn(m) (mv (0, i) l)) (δ 0) 0
    have := congrFun ((Aut.tr (ee i)).P (Λ := .univ) (c := cn(m) l) (gx_l2 (0 + ee i))) (-ee i, i)
    --> this : PΛ (⇑(Aut.tr (ee i)).s ⁻¹' Set.univ) (fun b => cn(m) l ((Aut.tr (ee i)).t b)) (fun b => gx (0 + ee i) ((Aut.tr (ee i)).t b)) (-ee i, i) = PP (cn(m) l) (gx (0 + ee i)) ((Aut.tr (ee i)).t (-ee i, i))
    rw [gx_t] at this; rw [P_mv, P_gx, cn_mv m 0, show cn(m) (mv (ee i, 0) l) = fun b => cn(m) l (b.1 + ee i, b.2) by ext; /-> this : PΛ (⇑(Aut.tr (ee i)).s ⁻¹' Set.univ) … (gx 0) (-ee i, i) = …;  x✝ : Bond  ⊢ cn(m) (mv (ee i, 0) l) x✝ = cn(m) l (x✝.1 + ee i, x✝.2) -/ simp [rot_t, rot_s, Pi.add_def]]
    --> this : PΛ (⇑(Aut.tr (ee i)).s ⁻¹' Set.univ) … (gx 0) (-ee i, i) = …
    --> ⊢ (fun b => cn(m) l (b.1 + ee i, b.2)) (0 - ee i, i) * PP (fun b => cn(m) l (b.1 + ee i, b.2)) (gx 0) (0 - ee i, i) - … = cn(m) l ((rot (0, i)).t 0) * (PP (cn(m) l) (gx (hd ((rot (0, i)).t 0))) ((rot (0, i)).t 0) - PP (cn(m) l) (gx ((rot (0, i)).t 0).1) ((rot (0, i)).t 0))
    simp at this; /-> this : PP (fun b => cn(m) l (b.1 + ee i, b.2)) g0 (-ee i, i) = PP (cn(m) l) (gx (ee i)) (0, i) -/ simp [this, hd, mul_sub]
  simp only [dv] at b; rw [bsum _ (by fun_prop)] at b; simp only [this] at b; simp [δ] at b
  --> b : 3 * ∫ (l : Lab), cn(m) l 0 * PP (cn(m) l) (δ 0) 0 ∂ρ m = 1
  rw [bsub (by fun_prop) (by fun_prop)] at a; /-> a : ∫ (x : Lab), cn(m) x 0 * PP (cn(m) x) (δ 0) 0 ∂ρ m - ∫ (x : Lab), rb (cn(m) x) 0 + phs m 0 x * (rb (cn(m) x) 0 - rb (cn(m) x) 0 ^ 2) ∂ρ m = 0 -/ linarith
lemma EG_eq (y z) : (MM m).EG .univ 0 (z - y) = E! QQ (cn(m) l) (gx y) (gx z) :=
  ((MM m).EG_tr .univ 0 _ y).trans (by rw [zero_add, sub_add_cancel]; /-> ⊢ (MM m).EG Set.univ y z = ∫ (l : Lab), QQ (cn(m) l) (gx y) (gx z) ∂ρ m -/ exact (snd_mp m).ic fun l => QQ (cn(m) l) (gx y) (gx z))
lemma EG_BB {F} (h : Hat n F) (c : Cyc F) : dot (lap (lap n)) ((MM m).EG .univ 0) = 3 * BB m n (fun _ => 1) fun _ => 1 := by
  rw [(BB_sum m _ _ h.1).eq (h.1.nv.hd fun e => E! P! (δ 0) e) (by simp), ← h.transport (K := fun b e => E! P! (δ b) e) (fun a b e => .trans (by simp) (imv m a _)) c,
    lap_dot h.1.lap, lap_dot h.1]
  --> ⊢ dot n (lap (lap ((MM m).EG Set.univ 0))) = dot n fun z => dv (fun b => dv (fun e => ∫ (l : Lab), PP (cn(m) l) (δ b) e ∂ρ m) z) 0
  have (b e : _) : (E! P! (δ b) e) = gr (fun z => gr (fun y => (MM m).EG .univ 0 (z - y)) b) e := by
    simp only [gr, EG_eq]; icol; refine icongr fun l => ?_
    --> l : Lab
    --> ⊢ PP (cn(m) l) (δ b) e = QQ (cn(m) l) (gx (hd b)) (gx (hd e)) - QQ (cn(m) l) (gx b.1) (gx (hd e)) - (QQ (cn(m) l) (gx (hd b)) (gx e.1) - QQ (cn(m) l) (gx b.1) (gx e.1))
    simp only [Q_comm _ _ (gx (hd b)) _ (gx_l2 _) (gx_l2 _), Q_comm _ _ (gx b.1) _ (gx_l2 _) (gx_l2 _)]; /-> ⊢ PP (cn(m) l) (δ b) e = QQ (cn(m) l) (gx (hd e)) (gx (hd b)) - QQ (cn(m) l) (gx (hd e)) (gx b.1) - (QQ (cn(m) l) (gx e.1) (gx (hd b)) - QQ (cn(m) l) (gx e.1) (gx b.1)) -/ simp only [← pot_P (gx_l2 _), ← gr.eq_def, (P_grd ..).gr_pot, P_gx]
  refine congrArg _ (funext fun z => ?_); simp only [this, dv, lap, gr, hd, Fin.sum_univ_three]; /-> z : Site  ⊢ (long) -/ ring_nf
lemma EG_lim : C0 ((MM m).EG .univ 0) := by
  have := HasCountableBasis.isCountablyGenerated (α := Site) ⟨hasBasis_cofinite, Set.Countable.setOf_finite⟩
  --> this : cofinite.IsCountablyGenerated
  refine (blim (MM m).μj (C := 9) (fun ω => (dot_lim (P_l2 .univ (cn(m) ω.2) (gx 0)) gx_l2 (fun _ => (dot_sh _).le) fun b =>
    g0_l2.lim.comp (Function.Injective.tendsto_cofinite fun x y => by simp)).congr (pot_P (gx_l2 0))) (fun z ω => ?_) fun _ => Continuous.measurable (by fun_prop)).trans (by simp)
  --> z : Site;  ω : Jt  ⊢ |QQ (cn(m) ω.2) (gx 0) (gx z)| ≤ 9
  grw [abs_le_sqrt (Q_cs _ _ _ _), sqrt_mul (Q_nonneg _ _ _), Mix.Qg_le' _ NGf.1, Mix.Qg_le' _ NGf.1]; /-> ⊢ 3 * 3 ≤ 9 -/ norm_num

def Aw (l : Lab) : ℝ := eps m r! * osp m r! * osp m r!
def Ww (l : Lab) : ℝ := ∑ j, pp m r! j * (mc m j / (1 + tt m j * r!) ^ 2)
@[fun_prop] lemma bAw : BM (Aw m) := by unfold Aw; /-> ⊢ BM fun l => eps m (rb (cn(m) l) 0) * osp m (rb (cn(m) l) 0) * osp m (rb (cn(m) l) 0) -/ fun_prop
@[fun_prop] lemma bWw : BM (Ww m) := .sum _ fun j => .mul (bpp ..) (.cont (.div (by fun_prop) (by fun_prop) fun l => (pow_pos ((rg ..).N0 j) 2).ne'))
lemma own_eq (s l) : own m s (c! - 1) r! = -16 * ck s 7 * (phi m r! * (1 + ck s 8 * (r! - r! ^ 2)) + ck s 8 * (r! - 1 / 3)) +
    256 * (ck s 9 * h0 m l ^ 2 * c!⁻¹ + ck s 10 * phi m r! ^ 2 * N! * r!) + ck s 11 * max (Aw m l - ck s 12 * Ww m l) 0 * r! + ck s 13 * Aw m l := by
  have e : _ * dc m r! = _ := (rg ..).dd_eq (rg3 m); have := (MM m).cd_pos l 0
  --> e : (rb (cn(m) l) 0 - 1 / 3) * dc m (rb (cn(m) l) 0) = 16 * (phi m (rb (cn(m) l) 0) - phi m (1 / 3))
  --> this : 0 < cn(m) l 0
  rw [Ww, ← pp_eq m _ fun j => mc m j / (1 + tt m j * r!) ^ 2]
  --> ⊢ … = … + ck s 11 * max (Aw m l - ck s 12 * ((∑ j ∈ range 5, mw m j * uu (tt m j) (rb (cn(m) l) 0) * (mc m j / (1 + tt m j * rb (cn(m) l) 0) ^ 2)) / ∑ j ∈ range 5, mw m j * uu (tt m j) (rb (cn(m) l) 0))) 0 * rb (cn(m) l) 0 + ck s 13 * Aw m l
  simp only [own, mul_add (r! - _), ← mul_assoc (r! - _), e, h0, Nb, Aw, sq, mul_div_assoc, div_div]; field
lemma tv0 (e l) {f : Fin 5 → ℝ} {a} (k : ∀ j, 0 ≤ f j ∧ f j ≤ a) : |∑ j, ps m e l j * f j - ∑ j, pp m (rb (cn(m) l) e) j * f j| ≤ XX m e l * a :=
  tv m e l fun i j => by linarith [k i, k j]
variable {m} {s : ℕ} [s3 : Fact (s < 3)] (es : 2 * m = s) (K : BK m n nl na)
include es
lemma inv_le : (E! XX m 0 l) ≤ Λm * xb s ∧ (HH m fun _ => 1) ≤ Λm * cInv s := by
  have e : s / 2 = m := by omega
  have : (E! XX m 0 l) ≤ Λm * xb s := by rw [xb, e]; /-> ⊢ ∫ (l : Lab), XX m 0 l ∂ρ m ≤ Λm * (js s 9 + (ep2 m / (4 * js s 9) + mE m 3)) -/ exact X_one m 0 (js_pos s 9)
  have c := mc_pos m; have t (l) := (tst1_spec m l 0).2.1.2.trans_le inf_le_left
  --> c : ∀ (j : ℕ), 0 < mc m j;  t : ∀ (l : Lab), ∑ j, pp m (rb (cn(m) l) 0) j * (mc m ↑j)⁻¹ < cm m 1
  refine ⟨this, (res m 0 _).trans_le ((bmono _ (g := fun l => cm m 1 + XX m 0 l * (mc m 0)⁻¹) fun l => ?_).trans ?_)⟩
  --> l : Lab
  --> ⊢ ∑ j, ps m 0 l j * ((fun x => 1) (update l 0 j) ^ 2 * (cn(m) (update l 0 j) 0)⁻¹) ≤ cm m 1 + XX m 0 l * (mc m 0)⁻¹
  · have := abs_le.1 (tv0 m 0 l fun j => ⟨(inv_pos.2 (c j)).le, inv_anti₀ (c 0) ((MM m).c_mem j).1⟩); simp; /-> this : -(XX m 0 l * (mc m 0)⁻¹) ≤ ∑ j, ps m 0 l j * (mc m ↑j)⁻¹ - ∑ j, pp m (rb (cn(m) l) 0) j * (mc m ↑j)⁻¹ ∧ ∑ j, ps m 0 l j * (mc m ↑j)⁻¹ - ∑ j, pp m (rb (cn(m) l) 0) j * (mc m ↑j)⁻¹ ≤ XX m 0 l * (mc m 0)⁻¹  ⊢ ∑ x, ps m 0 l x * (mc m ↑x)⁻¹ ≤ cm m 1 + XX m 0 l * (mc m 0)⁻¹ -/ linarith [t l]
  --> ⊢ ∫ (x : Lab), cm m 1 + XX m 0 x * (mc m 0)⁻¹ ∂ρ m ≤ Λm * cInv s
  have z : 0 ≤ cm m 1 := (t 0).le.trans' (sum_nonneg fun j _ => mul_nonneg ((rg ..).pm.1 j) (inv_pos.2 (c j)).le)
  have _ := c 0; blin; rw [cInv, e]; /-> x✝ : 0 < mc m 0  ⊢ cm m 1 + (∫ (a : Lab), XX m 0 a ∂ρ m) * (mc m 0)⁻¹ ≤ Λm * (cm m 1 + xb s / mc m 0) -/ linear_combination (mc m 0)⁻¹ * this + cm m 1 * one_le_Λm
include K
lemma BK.wa (p : kN m / mc m 0 < js s 7 ^ 2) (q : 0 < ck s 12) (k0 : 0 < kA m) : |BB m na (fun l => hs m 0 l - h0 m l) fun _ => 1| ≤ Λm * (js s 3 + mE m 3 * (cm m 5 * js s 7)) +
    1e-11 / (4 * js s 3) * (js s 7 ^ 2 * (E! max (Aw m l - ck s 12 * Ww m l) 0 * r!) + ck s 12 * (kA m ^ 2 * (Λm * cInv s) + Λm * xb s * (5 * js s 7 ^ 2))) := by
  have F := K.pa.fs; have := js_pos s 3; have := js_pos s 7; have C := ((MM m).cd_pos · 0)
  --> F : Fs na;  this✝ : 0 < js s 3;  this : 0 < js s 7;  C : ∀ (x : Lab), 0 < cn(m) x 0
  let w (l) := PP (update (cn(m) l) 0 1) (Nv na) 0
  have bw : BM w := .cont (by fun_prop)
  have b {c} (h : (MM m).Ok c) : PP c (Nv na) 0 ^ 2 ≤ PP c (δ 0) 0 * js s 7 ^ 2 := by
    have := h.ell; have := Q_nonneg .univ c (δ 0); have := mc_pos m 0
    --> this✝¹ : Ell c;  this✝ : 0 ≤ QQ c (δ 0) (δ 0);  this : 0 < mc m 0
    grw [← Q_δ, Q_cs _ _ _ _, ← Q_δ, ← p.le, ← K.an, ← Q_le .univ c (Nv na) this (h · |>.1) F.nv.l2 (by simp), mul_div_cancel_left₀ _ this.ne']
  have x := X_le m 0 (y := fun l => osp m r! * |w l|) (Y := cm m 5 * js s 7) (BM.m (by fun_prop)) (by simp [Free, w]) (fun l => ⟨mul_nonneg (osp0 ..) (by simp),
    mul_le_mul_of_nonneg (tst1_spec m l 0).2.2.1.le (abs_le_of_sq_le_sq (by grw [b ((Mix.ok _ l).up 0 (MM m).mid), ← rb, (rg m l 0).mem.2]; linarith only [sq_nonneg (js s 7)]) this.le) (osp0 ..) this.le⟩) (js_pos s 3)
  --> x : ∫ (l : Lab), XW m 0 l * (osp m (rb (cn(m) l) 0) * |w l|) ∂ρ m ≤ Λm * (js s 3 + mE m 3 * (cm m 5 * js s 7)) + 1e-11 / (4 * js s 3) * ∫ (l : Lab), eps m (rb (cn(m) l) 0) * (osp m (rb (cn(m) l) 0) * |w l|) ^ 2 ∂ρ m
  have y : (E! c! * P! (Nv na) 0 ^ 2) ≤ kA m ^ 2 * HH m fun _ => 1 := by
    have := K.pa.cs m (fun l => c! * P! (Nv na) 0) (fun _ => 1) 1 (kA m)
    --> this : (2 * 1 * kA m * BB m na (fun l => cn(m) l 0 * PP (cn(m) l) (Nv na) 0) fun x => 1) ≤ Nv na 0 * ((1 ^ 2 * HH m fun l => cn(m) l 0 * PP (cn(m) l) (Nv na) 0) + kA m ^ 2 * HH m fun x => 1)
    rw [(BB1 m _ F).1, K.a0, HH, icongr (f := fun _ => _ * _⁻¹) (g := fun l => c! * P! (Nv na) 0 ^ 2) fun l => by field] at this
    --> this : 2 * 1 * kA m * ∫ (l : Lab), cn(m) l 0 * PP (cn(m) l) (Nv na) 0 * PP (cn(m) l) (Nv na) 0 ∂ρ m ≤ kA m * (1 ^ 2 * ∫ (x : Lab), cn(m) x 0 * PP (cn(m) x) (Nv na) 0 ^ 2 ∂ρ m + kA m ^ 2 * HH m fun x => 1)
    simp only [mul_assoc, ← sq] at this; /-> this : 2 * (1 * (kA m * ∫ (l : Lab), cn(m) l 0 * PP (cn(m) l) (Nv na) 0 ^ 2 ∂ρ m)) ≤ … -/ nlinarith only [this, k0]
  --> y : ∫ (l : Lab), cn(m) l 0 * PP (cn(m) l) (Nv na) 0 ^ 2 ∂ρ m ≤ kA m ^ 2 * HH m fun x => 1
  grw [← (inv_le es).1, ← (inv_le es).2, ← y, (BB1 m _ F).1, abs_integral_le_integral_abs]
  --> ⊢ ∫ (a : Lab), |(hs m 0 a - h0 m a) * PP (cn(m) a) (Nv na) 0| ∂ρ m ≤ … + 1e-11 / (4 * js s 3) * (… + ck s 12 * (∫ (l : Lab), cn(m) l 0 * PP (cn(m) l) (Nv na) 0 ^ 2 ∂ρ m + (∫ (l : Lab), XX m 0 l ∂ρ m) * (5 * js s 7 ^ 2)))
  refine ((bmono _ fun l => ?_).trans x).trans ?_
  --> l : Lab
  --> ⊢ |(hs m 0 l - h0 m l) * PP (cn(m) l) (Nv na) 0| ≤ XW m 0 l * (osp m (rb (cn(m) l) 0) * |w l|)
  · grw [← mul_assoc, ← phs_w, ← abs_mul, show w l = _ from P_reset _ _ _, hs, h0, ← sub_mul, mul_assoc]
  --> ⊢ … + 1e-11 / (4 * js s 3) * ∫ (l : Lab), eps m (rb (cn(m) l) 0) * (osp m (rb (cn(m) l) 0) * |w l|) ^ 2 ∂ρ m ≤ Λm * (js s 3 + mE m 3 * (cm m 5 * js s 7)) + …
  gcongr; rw [res m 0 fun l => c! * _]; bcol; refine bmono _ fun l => ?_
  --> l : Lab
  --> ⊢ … ≤ js s 7 ^ 2 * (max (Aw m l - ck s 12 * Ww m l) 0 * rb (cn(m) l) 0) + ck s 12 * (∑ j, ps m 0 l j * (cn(m) (update l 0 j) 0 * PP (cn(m) (update l 0 j)) (Nv na) 0 ^ 2) + XX m 0 l * (5 * js s 7 ^ 2))
  have t := (abs_le.1 (tv0 m 0 l fun j => (fun l => ⟨(MM m).cd_sq l 0 (P! (Nv na) 0), (?_ : _ ≤ 5 * js s 7 ^ 2)⟩ : ∀ l, 0 ≤ c! * P! (Nv na) 0 ^ 2 ∧ c! * P! (Nv na) 0 ^ 2 ≤ 5 * js s 7 ^ 2) (update l 0 j))).1
  --> t : -(XX m 0 l * (5 * js s 7 ^ 2)) ≤ ∑ j, ps m 0 l j * (cn(m) (update l 0 j) 0 * PP (cn(m) (update l 0 j)) (Nv na) 0 ^ 2) - ∑ j, pp m (rb (cn(m) l) 0) j * (cn(m) (update l 0 j) 0 * PP (cn(m) (update l 0 j)) (Nv na) 0 ^ 2)
  · rw [show ∑ j, pp m r! j * _ = Ww m l * w l ^ 2 by
      rw [Ww, sum_mul]; congr! 1 with j; have := P_reset (cn(m) (update l 0 j)) (Nv na) 0; have n := (rg m l 0).N0 j
      --> K : BK m n✝ nl na;  j : Fin 5;  a✝ : j ∈ univ
      --> this : PP (update (cn(m) (update l 0 j)) 0 1) (Nv na) 0 = Nb (cn(m) (update l 0 j)) 0 * PP (cn(m) (update l 0 j)) (Nv na) 0
      --> n : 0 < 1 + tt m ↑j * rb (cn(m) l) 0
      --> ⊢ … = pp m (rb (cn(m) l) 0) j * (mc m ↑j / (1 + tt m ↑j * rb (cn(m) l) 0) ^ 2) * w l ^ 2
      simp only [Nb, cn_up, Function.update_idem, Function.update_self, rb_up, w, tt] at this n ⊢; rw [this]; generalize (1 + _ : ℝ) = N at n ⊢; field] at t
    --> t : -(XX m 0 l * (5 * js s 7 ^ 2)) ≤ … - Ww m l * w l ^ 2
    have u : w l ^ 2 ≤ r! * _ := b ((Mix.ok _ l).up 0 (MM m).mid)
    --> u : w l ^ 2 ≤ rb (cn(m) l) 0 * js s 7 ^ 2
    linear_combination (norm := (simp only [Aw, mul_pow, sq_abs]; apply le_of_eq; ring)) ck s 12 * t + max (Aw m l - ck s 12 * Ww m l) 0 * u + w l ^ 2 * le_max_left (Aw m l - ck s 12 * Ww m l) 0
  --> j : Fin 5  ⊢ cn(m) l 0 * PP (cn(m) l) (Nv na) 0 ^ 2 ≤ 5 * js s 7 ^ 2
  have := C l; have := (MM m).Cb_pos l 0; grw [b (Mix.ok _ l), Mix.R_eq]; field_simp; /-> this✝ : 0 < cn(m) l 0;  this : 0 < (MM m).Cb l 0  ⊢ cn(m) l 0 ≤ (cn(m) l 0 + (MM m).Cb l 0) * 5 -/ linarith
theorem BK.main : Job s (ck s 7 * Nv n ·) (ck s 7 * Nv nl ·) ∧ ck s 7 * (BB m n (fun _ => 1) (fun _ => 1) - Nv n 0) + js s 8 * HH m (h0 m) ≤
    SJ s (ck s 7 * Nv n ·) (ck s 7 * Nv nl ·) + Λm * cJob s + 1.1 * hw s * HH m (h0 m) := by
  obtain ⟨b1, b2, b3, b4, b5, -, b7, b8, b12, b9, b10, b11, b13⟩ := one_ne_zero.ite_eq_left_iff.1 (es ▸ NJf.1.2.2.2.2.2.1 m hm.1)
  --> b1 : ck s 7 = ↑s - 1;  b2 : |(if m = 0 then 0.25273100985866 / 3 else kA 1) - 16 * uw s 0| < 1e-14
  --> b3 : 0 < kA m;  b4 : 16 * uw s 0 + 1e-13 + kSup m (nT s) < js s 0;  b5 : 16 * uw s 0 < 849e-4
  --> b7 : kN m / mc m 0 < js s 7 ^ 2;  b8 : |ck s 8| < 0.23;  b12 : 0 < ck s 12
  --> b9 : (kLow s + 1e-5) * (↑m + 2 * js s 5) + js s 8 < 256 * uw s 0 * ck s 9
  --> b10 : 1e-5 - ck s 7 * kLow s < 256 * uw s 0 * ck s 10
  --> b11 : 1e-11 / (4 * js s 3) * js s 7 ^ 2 < uw s 0 * ck s 11
  --> b13 : 1e-11 / (4 * js s 4) * 5e-3 ^ 2 < uw s 0 * ck s 13
  have e : s % 2 = 0 ∧ s / 2 = m ∧ s ≠ 1 := by omega
  have σ : ck s 7 = -1 ∧ m = 0 ∨ ck s 7 = 1 ∧ m = 1 := by rw [b1, ← es]; have := hm.1; clear * - this; /-> this : m < 2  ⊢ ↑(2 * m) - 1 = -1 ∧ m = 0 ∨ ↑(2 * m) - 1 = 1 ∧ m = 1 -/ interval_cases m <;> norm_num
  have σ1 : |ck s 7| = 1 := by clear * - σ; grind
  have σ2 : ck s 7 ^ 2 = 1 := by rw [← sq_abs, σ1, one_pow]
  have F : Fs n := by simpa using K.pa.fs.add K.pb.fs
  have G := K.pl.fs
  --> G : Fs nl
  have n0 : |Nv n 0 - 16 * uw s 0| ≤ _ := (abs_sub_le ..).trans (add_le_add K.n0 b2.le)
  --> n0 : |Nv n 0 - 16 * uw s 0| ≤ 1e-14 + 1e-14
  have J : Job s (ck s 7 * Nv n ·) (ck s 7 * Nv nl ·) := ⟨by fun_prop, by simpa [e, ta, ← mul_sub, σ1, es, known] using K.near, fun b p => by
    --> b : Bond;  p : ¬Near s b  ⊢ |ck s 7 * Nv n b| ≤ js s 0
    grw [abs_mul, σ1, K.sup b (by simpa [Near, e, es] using p), es]; /-> ⊢ 1 * (Nv n 0 + kSup m (nT s)) ≤ js s 0 -/ linarith only [b4, abs_le.1 n0],
    by simpa [Near, e, ← mul_sub, mul_pow, σ2, es] using K.far, by simp [e]⟩
  refine ⟨J, ?_⟩
  --> ⊢ ck s 7 * ((BB m n (fun x => 1) fun x => 1) - Nv n 0) + js s 8 * HH m (h0 m) ≤ (SJ s (fun x => ck s 7 * Nv n x) fun x => ck s 7 * Nv nl x) + Λm * cJob s + 1.1 * hw s * HH m (h0 m)
  have L0 := (abs_nonneg _).trans (K.pl.le 0)
  --> L0 : 0 ≤ Nv nl 0
  have L : |Nv nl 0 - kLow s| ≤ 1e-5 := by
    have z : 0 < nn 0 0 := by simpa [e] using (nT_mem s).1.pos.trans_le (nT_mem s).2
    have t := tq0 z; have := (K.near 0 z (by simp [tq, site_ext] at t; simp [known, Numerics.dist]; omega)).2
    --> t : tq 0 0 0 = 0;  this : |Nv nl (tq 0 0 0) - (kb m 0 0 - (kb m 1 0 + kb m 2 0))| ≤ tol (2 * m)
    simpa [t, kLow, ta, e, ← mul_assoc, ← sq, σ2] using this.trans (show _ ≤ 1e-5 by unfold tol; /-> ⊢ (if 2 * m = 0 then 1e-9 else 3e-7) ≤ 1e-5 -/ split_ifs <;> norm_num)
  have L1 : Nv nl 0 ≤ kLow s + 1e-5 := by linarith only [abs_le.1 L]
  have L2 := L0.trans L1
  --> L2 : 0 ≤ kLow s + 1e-5
  have v := J.main (((((((BB_sum m (h0 m) (cn(m) · 0) F).sub (BB_sum m (h0 m) (fun _ => 1) F)).sub (BB_sum m (h0 m) (hs m 0) G)).mul_left (ck s 7)).congr_fun
    (g := fun e => E! TE s (ck s 7 * Nv n e) (ck s 7 * Nv nl e) e l) fun b => by
      --> b : Bond
      --> ⊢ ∫ (l : Lab), TE s (ck s 7 * Nv n b) (ck s 7 * Nv nl b) b l ∂ρ m = ck s 7 * (Nv n b * ∫ (l : Lab), h0 m l * (PP (cn(m) l) (δ 0) b * cn(m) (mv b l) 0) ∂ρ m - Nv n b * ∫ (l : Lab), h0 m l * (PP (cn(m) l) (δ 0) b * 1) ∂ρ m - Nv nl b * ∫ (l : Lab), h0 m l * (PP (cn(m) l) (δ 0) b * hs m 0 (mv b l)) ∂ρ m)
      bcol; exact icongr fun l => by rw [TE, (rq ..).th e.1, (Pv_eq ..).1]; simp [qv_even, tz, src, e, h0, Nb]; ring).update 0 0).congr_fun (by simp [Al, e, update]))
  --> v : (0 - ∫ (l : Lab), TE s (ck s 7 * Nv n 0) (ck s 7 * Nv nl 0) 0 l ∂ρ m + ck s 7 * (((BB m n (h0 m) fun x => cn(m) x 0) - BB m n (h0 m) fun x => 1) - BB m nl (h0 m) (hs m 0)) + uw s 0 * ∫ (l : Lab), Ow s (cn(s / 2) l) ∂ρ (s / 2) + Λm * if s = 1 then 1e-11 else cBond (s / 2) s) ≤ (SJ s (fun x => ck s 7 * Nv n x) fun x => ck s 7 * Nv nl x) + Λm * cJob s + 1.1 * hw s * HH (s / 2) (h0 (s / 2))
  have hd := HH_near s; rw [icongr fun l => by rw [TE, (rq ..).th e.1]] at v
  --> v : (0 - ∫ (x : Lab), 16 * phi (s / 2) (qv s (cn(s / 2) x)) / 16 * Pv s (cn(s / 2) x) 0 * (ck s 7 * Nv n 0 * (cn(s / 2) x 0 - 1) - ck s 7 * Nv nl 0 * hs (s / 2) 0 x) ∂ρ m + … + … + …) ≤ …
  --> hd : (HH (s / 2) fun l => hs (s / 2) 0 l - h0 (s / 2) l) ≤ Λm * js s 6 ^ 2
  simp only [e, show h0 (s / 2) = h0 m by ext; simp [h0, e], Ow, qv_even, tz, Pv, net, src, if_true, if_false, ← rb.eq_def, (BB1 m _ F).2] at v hd
  --> v : 0 - ∫ (x : Lab), 16 * phi m (rb (cn(m) x) 0) / 16 * rb (cn(m) x) 0 * (ck s 7 * Nv n 0 * (cn(m) x 0 - 1) - ck s 7 * Nv nl 0 * hs m 0 x) ∂ρ m + ck s 7 * ((∫ (l : Lab), h0 m l * Nv n 0 ∂ρ m - BB m n (h0 m) fun x => 1) - BB m nl (h0 m) (hs m 0)) + uw s 0 * ∫ (l : Lab), own m s (cn(m) l 0 - 1) (rb (cn(m) l) 0) ∂ρ m + Λm * cBond m s ≤ … + 1.1 * hw s * HH m (h0 m)
  --> hd : (HH m fun l => hs m 0 l - h0 m l) ≤ Λm * js s 6 ^ 2
  have e1 : BB m n (cn(m) · 0) (fun _ => 1) - BB m n (fun _ => 1) (fun _ => 1) - BB m n (hs m 0) (fun _ => 1) = 0 := by
    simp only [BB1 m _ F]; bcol; exact mean0 m _ (fun l => PP (update (cn(m) l) 0 1) (Nv n) 0) (by simp [Free]) fun l => by
      --> l : Lab
      --> ⊢ cn(m) l 0 * PP (cn(m) l) (Nv n) 0 - 1 * PP (cn(m) l) (Nv n) 0 - hs m 0 l * PP (cn(m) l) (Nv n) 0 = ((cn(m) l 0 - 1) / Nb (cn(m) l) 0 - phs m 0 l) * PP (update (cn(m) l) 0 1) (Nv n) 0
      have := Nb_pos m l 0; rw [P_reset _ _ _, hs]; /-> this : 0 < Nb (cn(m) l) 0  ⊢ … - phs m 0 l * Nb (cn(m) l) 0 * PP (cn(m) l) (Nv n) 0 = … * (Nb (cn(m) l) 0 * PP (cn(m) l) (Nv n) 0) -/ field
  --> e1 : (((BB m n (fun x => cn(m) x 0) fun x => 1) - BB m n (fun x => 1) fun x => 1) - BB m n (hs m 0) fun x => 1) = 0
  have sub (f g) (hf : BM f) (hg : BM g) := (BB_sum m f g F).eq ((BB_sum m f g K.pa.fs).add (BB_sum m f g K.pb.fs)) fun _ => by simp only [Nv_sub]; /-> f g : Lab → ℝ;  hf : BM f;  hg : BM g;  x✝ : Bond  ⊢ Nv n x✝ * ∫ (l : Lab), f l * (PP (cn(m) l) (δ 0) x✝ * g (mv x✝ l)) ∂ρ m = Nv na x✝ * ∫ (l : Lab), f l * (PP (cn(m) l) (δ 0) x✝ * g (mv x✝ l)) ∂ρ m + (Nv n x✝ - Nv na x✝) * ∫ (l : Lab), f l * (PP (cn(m) l) (δ 0) x✝ * g (mv x✝ l)) ∂ρ m -/ ring
  --> sub : ∀ (f g : Lab → ℝ), BM f → BM g → BB m n f g = BB m na f g + BB m (fun x => n x - na x) f g
  have lin {n} (F : Fs n) (g) (hg : BM g) := (BB_sum m (hs m 0) g F).eq ((BB_sum m (h0 m) g F).add (BB_sum m (fun l => hs m 0 l - h0 m l) g F)) fun _ => by
    --> K : BK m n✝ nl na;  F✝ : Fs n✝;  n0 : |Nv n✝ 0 - 16 * uw s 0| ≤ 1e-14 + 1e-14
    --> J : Job s (fun x => ck s 7 * Nv n✝ x) fun x => ck s 7 * Nv nl x
    --> v : 0 - ∫ (x : Lab), … * (ck s 7 * Nv n✝ 0 * (cn(m) x 0 - 1) - ck s 7 * Nv nl 0 * hs m 0 x) ∂ρ m + ck s 7 * ((∫ (l : Lab), h0 m l * Nv n✝ 0 ∂ρ m - BB m n✝ (h0 m) fun x => 1) - BB m nl (h0 m) (hs m 0)) + … + Λm * cBond m s ≤ (SJ s (fun x => ck s 7 * Nv n✝ x) fun x => ck s 7 * Nv nl x) + Λm * cJob s + 1.1 * hw s * HH m (h0 m)
    --> e1 : (((BB m n✝ (fun x => cn(m) x 0) fun x => 1) - BB m n✝ (fun x => 1) fun x => 1) - BB m n✝ (hs m 0) fun x => 1) = 0
    --> sub : ∀ (f g : Lab → ℝ), BM f → BM g → BB m n✝ f g = BB m na f g + BB m (fun x => n✝ x - na x) f g
    --> g : Lab → ℝ;  hg : BM g;  x✝ : Bond
    --> ⊢ Nv n x✝ * ∫ (l : Lab), hs m 0 l * (PP (cn(m) l) (δ 0) x✝ * g (mv x✝ l)) ∂ρ m = Nv n x✝ * ∫ (l : Lab), h0 m l * (PP (cn(m) l) (δ 0) x✝ * g (mv x✝ l)) ∂ρ m + Nv n x✝ * ∫ (l : Lab), (hs m 0 l - h0 m l) * (PP (cn(m) l) (δ 0) x✝ * g (mv x✝ l)) ∂ρ m
    bcol; /-> ⊢ ∫ (a : Lab), Nv n x✝ * (hs m 0 a * (PP (cn(m) a) (δ 0) x✝ * g (mv x✝ a))) ∂ρ m = ∫ (x : Lab), Nv n x✝ * (h0 m x * (PP (cn(m) x) (δ 0) x✝ * g (mv x✝ x))) + Nv n x✝ * ((hs m 0 x - h0 m x) * (PP (cn(m) x) (δ 0) x✝ * g (mv x✝ x))) ∂ρ m -/ exact icongr fun _ => by ring
  --> lin : ∀ {n : Site → ℝ}, Fs n → ∀ (g : Lab → ℝ), BM g → BB m n (hs m 0) g = BB m n (h0 m) g + BB m n (fun l => hs m 0 l - h0 m l) g
  rw [sub _ _ (bcn ..) (.const _), (K.pa.bb m _ _).1, (K.pb.bb m _ _).1, ← sub _ _ (.const _) (bcn ..), (BB1 m _ F).2, iconst, lin F _ (.const _),
    sub (fun _ => _ - _) _ (by fun_prop) (.const _)] at e1
  --> e1 : (1 * Nv n 0 - BB m n (fun x => 1) fun x => 1) - ((BB m n (h0 m) fun x => 1) + ((BB m na (fun x => hs m 0 x - h0 m x) fun x => 1) + BB m (fun x => n x - na x) (fun x => hs m 0 x - h0 m x) fun x => 1)) = 0
  rw [(K.pl.bb m _ _).1, lin G _ (bh0 m)] at v
  --> v : … + ck s 7 * (… - (BB m nl (h0 m) (h0 m) + BB m nl (fun l => hs m 0 l - h0 m l) (h0 m))) + … + Λm * cBond m s ≤ …
  have j3 := js_pos s 3; have j4 := js_pos s 4; have j5 := js_pos s 5; have j6 := js_pos s 6; have H := HH_pos m
  --> j3 : 0 < js s 3;  j4 : 0 < js s 4;  j5 : 0 < js s 5;  j6 : 0 < js s 6
  --> H : ∀ (f : Lab → ℝ), 0 ≤ HH m f
  have i1 := le_of_abs_le (norm_mul_le_of_le (α := ℝ) ((abs_neg _).trans σ1).le (K.wa es b7 b12 b3))
  --> i1 : (-ck s 7 * BB m na (fun l => hs m 0 l - h0 m l) fun x => 1) ≤ 1 * (Λm * (js s 3 + mE m 3 * (cm m 5 * js s 7)) + 1e-11 / (4 * js s 3) * (js s 7 ^ 2 * ∫ (l : Lab), max (Aw m l - ck s 12 * Ww m l) 0 * rb (cn(m) l) 0 ∂ρ m + ck s 12 * (kA m ^ 2 * (Λm * cInv s) + Λm * xb s * (5 * js s 7 ^ 2))))
  have cs {n L} (p : Pos n) (h : Nv n 0 ≤ L) (a) (a1 : a ^ 2 = 1) {b} (b0 : 0 < b) {g H} (k : HH m g ≤ H) (hg : BM g) :
      a * BB m n (fun l => hs m 0 l - h0 m l) g ≤ L * (Λm * js s 6 * (js s 6 / b) + b * H) / 2 := by
    have := p.cs m (fun l => hs m 0 l - h0 m l) g a b; have _ := (abs_nonneg _).trans (p.le 0); have _ := (HH_pos m g).trans k; have _ := Λm_pos
    --> this : 2 * a * b * BB m n (fun l => hs m 0 l - h0 m l) g ≤ Nv n 0 * ((a ^ 2 * HH m fun l => hs m 0 l - h0 m l) + b ^ 2 * HH m g)
    --> x✝² : 0 ≤ Nv n 0;  x✝¹ : 0 ≤ H;  x✝ : 0 < Λm
    grw [a1, hd, k, h] at this; field_simp; /-> this : 2 * a * b * BB m n (fun l => hs m 0 l - h0 m l) g ≤ L * (1 * (Λm * js s 6 ^ 2) + b ^ 2 * H)  ⊢ a * BB m n (fun l => hs m 0 l - h0 m l) g * b * 2 ≤ L * (Λm * js s 6 ^ 2 + b ^ 2 * H) -/ linarith only [this]
  have i2 := cs K.pb (L := 16 * uw s 0 + 1e-13 - kA m) (by simp only [Nv_sub, K.a0]; linarith only [abs_le.1 n0]) (-ck s 7) (by simp [σ2]) j6 (inv_le es).2 (.const _)
  --> i2 : (-ck s 7 * BB m (fun x => n x - na x) (fun l => hs m 0 l - h0 m l) fun x => 1) ≤ (16 * uw s 0 + 1e-13 - kA m) * (Λm * js s 6 * (js s 6 / js s 6) + js s 6 * (Λm * cInv s)) / 2
  have i3 := cs K.pl L1 _ σ2 (mul_pos two_pos j5) le_rfl (bh0 m)
  --> i3 : ck s 7 * BB m nl (fun l => hs m 0 l - h0 m l) (h0 m) ≤ (kLow s + 1e-5) * (Λm * js s 6 * (js s 6 / (2 * js s 5)) + 2 * js s 5 * HH m (h0 m)) / 2
  have i4 : ck s 7 * BB m nl (h0 m) (h0 m) ≤ m * ((kLow s + 1e-5) * HH m (h0 m)) := by
    obtain ⟨-, a, b⟩ := K.pl.bb m (h0 m) (h0 m); have := H (h0 m); grw [← L1, ← b]; generalize BB m nl (h0 m) _ = x at a; /-> b : BB m nl (h0 m) (h0 m) ≤ Nv nl 0 * HH m (h0 m);  this : 0 ≤ HH m (h0 m);  x : ℝ;  a : 0 ≤ x  ⊢ ck s 7 * x ≤ ↑m * x -/ rcases σ with h | h <;> simp [h, a]
  have i5 := X_le m 0 (y := fun l => 0.005 * osp m r!) (Y := 0.005 * cm m 5) (BM.m (by fun_prop)) (by simp [Free])
    (fun l => by constructor <;> linarith only [osp0 m r!, (tst1_spec m l 0).2.2.1]) (js_pos s 4)
  --> i5 : ∫ (l : Lab), XW m 0 l * (5e-3 * osp m (rb (cn(m) l) 0)) ∂ρ m ≤ Λm * (js s 4 + mE m 3 * (5e-3 * cm m 5)) + 1e-11 / (4 * js s 4) * ∫ (l : Lab), eps m (rb (cn(m) l) 0) * (5e-3 * osp m (rb (cn(m) l) 0)) ^ 2 ∂ρ m
  rw [div_self j6.ne'] at i2; rw [cBond] at v
  --> v : … + Λm * (js s 3 + js s 4 + mE m 3 * cm m 5 * (js s 7 + 5e-3) + 1e-11 / (4 * js s 3) * ck s 12 * (kA m ^ 2 * cInv s + 5 * js s 7 ^ 2 * xb s) + (16 * uw s 0 + 1e-13 - kA m) * js s 6 * (1 + cInv s) / 2 + (kLow s + 1e-5) * js s 6 ^ 2 / (2 * js s 5) + 1e-11) ≤ …
  --> i2 : … ≤ (16 * uw s 0 + 1e-13 - kA m) * (Λm * js s 6 * 1 + js s 6 * (Λm * cInv s)) / 2
  suffices (E! 16 * phi m r! / 16 * r! * (ck s 7 * Nv n 0 * (c! - 1) - ck s 7 * Nv nl 0 * hs m 0 l)) - ck s 7 * (E! h0 m l * Nv n 0) -
      16 * uw s 0 * ck s 7 * ck s 8 * ((E! r! + phs m 0 l * (r! - r! ^ 2)) - E! 1 / 3) + ((kLow s + 1e-5) * (m + js s 5) + js s 8) * HH m (h0 m) +
      1e-11 / (4 * js s 3) * js s 7 ^ 2 * (E! max (Aw m l - ck s 12 * Ww m l) 0 * r!) + 1e-11 / (4 * js s 4) * (E! eps m r! * (0.005 * osp m r!) ^ 2) ≤
      uw s 0 * (E! own m s (c! - 1) r!) + (kLow s + 1e-5) / (4 * js s 5) * HH m (fun l => hs m 0 l - h0 m l) + (E! XW m 0 l * (0.005 * osp m r!)) + E! 1e-11 by
    rw [sum_rule, iconst, iconst] at this
    linear_combination this + v - ck s 7 * e1 + i1 + i2 + i3 + i4 + i5 + (kLow s + 1e-5) / (4 * js s 5) * hd + 1e-11 * one_le_Λm
  clear v e1 i1 i2 i3 i4 i5 cs lin sub hd H J
  simp only [own_eq, HH]; bcol; refine bmono _ fun l => ?_
  --> l : Lab  ⊢ (long)
  have R := rg m l 0; obtain ⟨r0, r1⟩ := R.mem; have := (MM m).cd_pos l 0; have := Nb_pos m l 0; have := R.eps_mem.1; have := osp0 m r!; have := (XX_mem m 0 l).1.trans (XX_le ..); have u := uw_pos s 0
  --> R : Rg m (rb (cn(m) l) 0);  r0 : 0 < rb (cn(m) l) 0;  r1 : rb (cn(m) l) 0 ≤ 0.95
  --> this✝³ : 0 < cn(m) l 0;  this✝² : 0 < Nb (cn(m) l) 0;  this✝¹ : 0 ≤ eps m (rb (cn(m) l) 0)
  --> this✝ : 0 ≤ osp m (rb (cn(m) l) 0);  this : 0 ≤ XW m 0 l;  u : 0 < uw s 0  ⊢ (long)
  have a : -ck s 7 * (Nv n 0 - 16 * uw s 0) * phi m r! ≤ 1e-11 := le_of_abs_le (by grw [abs_mul, abs_mul, n0, phi_eq, R.pm.ab (R.tau_le ·)]; /-> ⊢ |(-ck s 7)| * (1e-14 + 1e-14) * 30 ≤ 1e-11 -/ norm_num [σ1])
  have b : 16 * uw s 0 * (-ck s 7 * ck s 8 * (r! - r! ^ 2) * (phs m 0 l - phi m r!)) ≤ 0.005 * (XW m 0 l * osp m r!) := by
    grw [le_abs_self (_ * _ * _ * (_ - _)), b5.le]; simp only [abs_mul, abs_neg, σ1]
    --> ⊢ 849e-4 * (1 * |ck s 8| * |rb (cn(m) l) 0 - rb (cn(m) l) 0 ^ 2| * |phs m 0 l - phi m (rb (cn(m) l) 0)|) ≤ …
    grw [b8.le, phs_w, show |r! - _| ≤ 1 / 4 by rw [abs_le]; constructor <;> nlinarith only [r0, r1, sq_nonneg (r! - 1 / 2)], ← mul_assoc]; gcongr; /-> ⊢ 849e-4 * (1 * 0.23 * (1 / 4)) ≤ 5e-3 -/ norm_num
  have c : Nv nl 0 * (r! / N!) * (-ck s 7 * h0 m l * (hs m 0 l - h0 m l)) ≤ (kLow s + 1e-5) * c!⁻¹ * (js s 5 * h0 m l ^ 2 + (hs m 0 l - h0 m l) ^ 2 / (4 * js s 5)) := by
    refine mul_le_mul_of_nonneg (by gcongr; field_simp; rw [Nb]; linarith only [r1]) ?_ (by positivity) (by positivity)
    --> ⊢ -ck s 7 * h0 m l * (hs m 0 l - h0 m l) ≤ js s 5 * h0 m l ^ 2 + (hs m 0 l - h0 m l) ^ 2 / (4 * js s 5)
    field_simp; /-> ⊢ -(ck s 7 * h0 m l * (hs m 0 l - h0 m l) * js s 5 * 4) ≤ h0 m l ^ 2 * js s 5 ^ 2 * 4 + (hs m 0 l - h0 m l) ^ 2 -/ linear_combination sq_nonneg (2 * js s 5 * h0 m l + ck s 7 * (hs m 0 l - h0 m l)) + (hs m 0 l - h0 m l) ^ 2 * σ2
  have d : -ck s 7 * Nv nl 0 ≤ 256 * uw s 0 * ck s 10 := by rcases σ with h | h <;> rw [h.1] at b10 ⊢ <;> linarith only [b10, abs_le.1 L]
  linear_combination (norm := (unfold Aw hs h0; apply le_of_eq; field_simp; unfold Nb; ring)) a + b + c + phi m r! ^ 2 * N! * r! * d + h0 m l ^ 2 * c!⁻¹ * b9 +
    max (Aw m l - ck s 12 * Ww m l) 0 * r! * b11 + eps m r! * osp m r! ^ 2 * b13
end

lemma origin : Job 1 (ck 1 7 * g0 ·) 0 ∧ -ck 1 7 * (∫ ω, exp (-(QQ (cn(0) ω.2) g0 g0 / mJ 0) / 2) ∂(MM 0).μj - exp (-(qc 1 / mJ 0) / 2) * (1 - ((MM 0).EG .univ 0 0 - qc 1) / mJ 0 / 2)) ≤
    ow 1 * (SJ 1 (ck 1 7 * g0 ·) 0 + Λm * cJob 1 + 1.1 * hw 1 * HH 0 (h0 0)) := by
  obtain ⟨σ, -, -, -, -, b8, b9, b2, b0, -⟩ := NJf.1.2.2.2.2.2.2.1
  --> σ : |ck 1 7| = 1;  b8 : |uw 1 0 * ck 1 8 - ck 1 7 / (96 * mJ 0)| < 1e-15
  --> b9 : 21e-5 < uw 1 0 * ck 1 9;  b2 : mass (nT 1 - 1) < js 1 2
  --> b0 : ∀ i < nG + 1, gU (nT 1 - 1 + i) ≤ js 1 0
  have n := (Nat.sub_le _ 1).trans (nT_mem 1).2
  --> n : nT 1 - 1 ≤ nn (3 * (1 % 2)) 0
  have J : Job 1 (ck 1 7 * g0 ·) 0 := ⟨by simp; fun_prop, fun i h k => by
    --> i : ℕ;  h : i < nn (3 * (1 % 2)) 0;  k : known 1 i = 1
    --> ⊢ |ck 1 7 * g0 (tq (3 * (1 % 2)) 0 i) - ta 1 0 i| ≤ tol 1 ∧ |0 (tq (3 * (1 % 2)) 0 i) - ta 1 1 i| ≤ tol 1
    have := g0_near (tq 3 0 i); simp [known] at k; simp [ti_tq _ h, gE, k] at this; simp [ta, tol, ← mul_sub, σ]; clear * - this; /-> this : |g0 (tq 3 0 i) * 2 ^ 22 + 2 ^ 29 - ↑(gN 3 i)| ≤ 1  ⊢ |g0 (tq 3 0 i) - (↑(gN 3 i) - 536870912) / 4194304| ≤ 3e-7 ∧ 0 ≤ 3e-7 -/ grind,
    fun e h => by simpa [σ] using g0_sup b0 e h, by simpa [mul_pow, ← sq_abs (ck ..), σ] using (g0_mass n).trans b2.le, by simp [σ]⟩
  have bq : BM fun l => QQ (cn(0) l) g0 g0 := bqv 1
  have r (l) := (resolvent .univ (fun _ => 1) (cn(0) l) g0 g0).mul_left (ck 1 7 * (QQ (cn(0) l) g0 g0 - qc 1) / 16)
  --> r : ∀ (l : Lab), HasSum (fun i => ck 1 7 * (QQ (cn(0) l) g0 g0 - qc 1) / 16 * ((cn(0) l i - 1) * PP (cn(0) l) g0 i * PP (fun x => 1) g0 i)) (ck 1 7 * (QQ (cn(0) l) g0 g0 - qc 1) / 16 * (QQ (fun x => 1) g0 g0 - QQ (cn(0) l) g0 g0))
  simp only [QΛ.eq_def _ fun _ => 1, P_one g0_grd, G_zero] at r
  --> r : ∀ (l : Lab), HasSum (fun i => … * ((cn(0) l i - 1) * PP (cn(0) l) g0 i * g0 i)) (… * (GG 0 - QQ (cn(0) l) g0 g0))
  have x (l) : |QQ (cn(0) l) g0 g0 - qc 1| ≤ 4 := by have : 0 < QQ (cn(0) l) g0 g0 ∧ QQ (cn(0) l) g0 g0 ≤ 4 := (rq 1 l).mem; clear * - this; grind [qc]
  have v := J.main <| (blim (ρ 0) (L := atTop) (C := GG 0 + 100 * 4) r (fun S l => by
    --> S : Finset Bond;  l : Lab
    --> ⊢ |∑ b ∈ S, (fun i => ck 1 7 * (QQ (cn(0) l) g0 g0 - qc 1) / 16 * ((cn(0) l i - 1) * PP (cn(0) l) g0 i * g0 i)) b| ≤ GG 0 + 100 * 4
    have := (P_le_Q .univ (cn(0) l) g0 Ell.lo).trans (rq 1 l).mem.2
    --> this : 1 / 100 * dot (PP (cn(0) l) g0) (PP (cn(0) l) g0) ≤ 4
    grw [← show dot (PP (cn(0) l) g0) (PP (cn(0) l) g0) ≤ 100 * 4 by linarith only [this], ← G_zero, abs_sum_le_sum_abs]; simp [abs_div]
    --> ⊢ ∑ x ∈ S, |ck 1 7| * |QQ (cn(0) l) g0 g0 - qc 1| / 16 * (|cn(0) l x - 1| * |PP (cn(0) l) g0 x| * |g0 x|) ≤ dot g0 g0 + dot (PP (cn(0) l) g0) (PP (cn(0) l) g0)
    refine (sum_le_sum fun e _ => ?_).trans (sum_le_hasSum S (fun _ _ => by simp only [← sq]; positivity) ((hdot _ _).add (hdot _ _)))
    --> e : Bond;  x✝ : e ∈ S
    --> ⊢ … * (|cn(0) l e - 1| * |PP (cn(0) l) g0 e| * |g0 e|) ≤ g0 e * g0 e + PP (cn(0) l) g0 e * PP (cn(0) l) g0 e
    grw [σ, x, show |cn(0) l e - 1| ≤ 2 by rw [cn_eq, tt, abs_le]; constructor <;> linarith [mc_mem 0 (l e)], ← abs_mul_abs_self (g0 e), ← abs_mul_abs_self (PP _ _ e)]
    --> ⊢ 1 * 4 / 16 * (2 * |PP (cn(0) l) g0 e| * |g0 e|) ≤ |g0 e| * |g0 e| + |PP (cn(0) l) g0 e| * |PP (cn(0) l) g0 e|
    nlinarith only [sq_nonneg (|g0 e| - |PP (cn(0) l) g0 e|), abs_nonneg (g0 e), abs_nonneg (PP (cn(0) l) g0 e)]) fun _ => BM.m (by fun_prop)).congr fun S => by
      --> S : Finset Bond
      --> ⊢ ∫ (x : Lab), ∑ b ∈ S, (fun i => ck 1 7 * (QQ (cn(0) x) g0 g0 - qc 1) / 16 * ((cn(0) x i - 1) * PP (cn(0) x) g0 i * g0 i)) b ∂ρ 0 = ∑ b ∈ S, (fun e => if Al 1 e then ∫ (l : Lab), TE 1 (ck 1 7 * g0 e) (0 e) e l ∂ρ (1 / 2) else 0) b
      rw [bsum _ (by fun_prop)]; /-> ⊢ ∑ k ∈ S, ∫ (x : Lab), … k ∂ρ 0 = … -/ exact sum_congr rfl fun e _ => .trans (icongr fun l => by simp [TE, Th1, qv, Pv, net, src]; ring) (if_pos (by simp)).symm
  --> v : (∫ (x : Lab), ck 1 7 * (QQ (cn(0) x) g0 g0 - qc 1) / 16 * (GG 0 - QQ (cn(0) x) g0 g0) ∂ρ 0 + uw 1 0 * ∫ (l : Lab), Ow 1 (cn(1 / 2) l) ∂ρ (1 / 2) + Λm * if 1 = 1 then 1e-11 else cBond (1 / 2) 1) ≤ SJ 1 (fun x => ck 1 7 * g0 x) 0 + Λm * cJob 1 + 1.1 * hw 1 * HH (1 / 2) (h0 (1 / 2))
  have j : 2.8 ≤ mJ 0 := (MM 0).J_mem.1
  refine ⟨J, ?_⟩; simp only [ow, if_true]; grw [← v, if_pos rfl, ← one_le_Λm, one_mul, ← iconst (m := ρ 0) 1e-11, (snd_mp 0).ic fun l => exp (-(QQ (cn(0) l) g0 g0 / mJ 0) / 2),
    show 1 - ((MM 0).EG .univ 0 0 - qc 1) / mJ 0 / 2 = ∫ l, 1 - (QQ (cn(0) l) g0 g0 - qc 1) / mJ 0 / 2 ∂ρ 0 by blin; /-> ⊢ 1 - ((MM 0).EG Set.univ 0 0 - qc 1) / mJ 0 / 2 = 1 - (∫ (x : Lab), QQ (cn(0) x) g0 g0 ∂ρ 0 - qc 1) / mJ 0 / 2 -/ rw [← gx_zero, ← EG_eq, sub_zero]]
  --> ⊢ -ck 1 7 * (∫ (y : Lab), rexp (-(QQ (cn(0) y) g0 g0 / mJ 0) / 2) ∂ρ 0 - rexp (-(qc 1 / mJ 0) / 2) * ∫ (l : Lab), 1 - (QQ (cn(0) l) g0 g0 - qc 1) / mJ 0 / 2 ∂ρ 0) ≤ 2 * rexp (-(qc 1 / mJ 0) / 2) / mJ 0 ^ 2 * (∫ (x : Lab), ck 1 7 * (QQ (cn(0) x) g0 g0 - qc 1) / 16 * (GG 0 - QQ (cn(0) x) g0 g0) ∂ρ 0 + uw 1 0 * ∫ (l : Lab), Ow 1 (cn(1 / 2) l) ∂ρ (1 / 2) + ∫ (x : Lab), 1e-11 ∂ρ 0)
  simp only [Ow, rem, qv, net, src, Nat.reduceDiv, Nat.reduceMod, one_ne_zero, if_false]; icol; refine imono _ fun l => ?_
  --> l : Lab
  --> ⊢ -ck 1 7 * (rexp (-(QQ (cn(0) l) g0 g0 / mJ 0) / 2) - rexp (-(qc 1 / mJ 0) / 2) * (1 - …)) ≤ … * (ck 1 7 * (QQ (cn(0) l) g0 g0 - qc 1) / 16 * (GG 0 - QQ (cn(0) l) g0 g0) + uw 1 0 * ((QQ (cn(0) l) g0 g0 - qc 1) ^ 2 * (ck 1 8 * (QQ (cn(0) l) g0 g0 - qc 1) + ck 1 9 * (QQ (cn(0) l) g0 g0 - qc 1) ^ 2)) + 1e-11)
  replace x := x l; clear v r J; obtain ⟨y, e⟩ : ∃ y, QQ (cn(0) l) g0 g0 = y + qc 1 := ⟨_, (sub_add_cancel ..).symm⟩
  --> x : |QQ (cn(0) l) g0 g0 - qc 1| ≤ 4
  simp only [e, add_sub_cancel_right, add_div, neg_add, exp_add] at x ⊢
  --> x : |y| ≤ 4
  --> ⊢ -ck 1 7 * (rexp (-(y / mJ 0) / 2) * rexp (-(qc 1 / mJ 0) / 2) - rexp (-(qc 1 / mJ 0) / 2) * (1 - y / mJ 0 / 2)) ≤ … * (ck 1 7 * y / 16 * (GG 0 - (y + qc 1)) + uw 1 0 * (y ^ 2 * (ck 1 8 * y + ck 1 9 * y ^ 2)) + 1e-11)
  have k {a b} (h : |a| ≤ b) : -ck 1 7 * a ≤ b := le_of_abs_le (by simpa [σ])
  have a := k ((exp_bound (n := 4) (x := -(y / mJ 0) / 2) (by grw [abs_div, abs_neg, abs_div, x, ← j.trans (le_abs_self _)]; norm_num) four_pos).trans
    (show _ ≤ 2 / mJ 0 ^ 2 * (uw 1 0 * ck 1 9) * y ^ 4 by grw [← b9.le, Even.pow_abs (by decide)]; norm_num [Nat.factorial]; field_simp; grw [← j]; /-> ⊢ y ^ 4 * 5 * 100000 ≤ y ^ 4 * 2.8 ^ 2 * 2 ^ 5 * 96 * 21 -/ linarith [sq_nonneg (y ^ 2)]))
  --> a : -ck 1 7 * (rexp (-(y / mJ 0) / 2) - ∑ m ∈ range 4, (-(y / mJ 0) / 2) ^ m / ↑m.factorial) ≤ 2 / mJ 0 ^ 2 * (uw 1 0 * ck 1 9) * y ^ 4
  have b := k (a := (ck 1 7 * (uw 1 0 * ck 1 8 - ck 1 7 / (96 * mJ 0))) * y ^ 3 + (GG 0 - qc 1) * y / 16) (b := 1e-11) (by
    --> ⊢ |ck 1 7 * (uw 1 0 * ck 1 8 - ck 1 7 / (96 * mJ 0)) * y ^ 3 + (GG 0 - qc 1) * y / 16| ≤ 1e-11
    grw [abs_add_le]; simp only [abs_mul, abs_div, abs_pow, σ]; grw [b8.le, x, show |GG 0 - qc 1| ≤ _ from G0_val NGf.1]; /-> ⊢ 1 * 1e-15 * 4 ^ 3 + 1e-14 * 4 / |16| ≤ 1e-11 -/ norm_num)
  --> b : -ck 1 7 * (ck 1 7 * (uw 1 0 * ck 1 8 - ck 1 7 / (96 * mJ 0)) * y ^ 3 + (GG 0 - qc 1) * y / 16) ≤ 1e-11
  linear_combination (norm := (rcases eq_or_eq_neg_of_abs_eq σ with h | h <;> simp [h, sum_range_succ, Nat.factorial] <;> apply le_of_eq <;> ring)) exp (-(qc 1 / mJ 0) / 2) * (a + 2 / mJ 0 ^ 2 * b)

lemma ow_pos (s) : 0 ≤ ow s ∨ 3 ≤ s := by
  have _ : 0 < mJ 0 := (MM 0).J_pos; have _ : 0 < mJ 1 := (MM 1).J_pos
  have : exp (-(qc 1 / mJ 0) / 2) ≤ 1 := by simp [neg_div, qc]; /-> ⊢ 0 ≤ 0.25273100985866 / mJ 0 / 2 -/ positivity
  rcases s with _ | _ | _ | s <;> rcases eq_or_eq_neg_of_abs_eq NJf.1.2.2.2.2.2.2.1.1 with h | h <;> simp [ow, kr, exp_nonneg, *] <;> positivity
/-- The magnetisation is bounded by means of observables of the labels. -/
theorem reduce (U : ℕ → ℝ) (h : ∀ s [Fact (s < 3)] a b, Job s a b → SJ s a b ≤ U s) : -ck 1 7 * (value - exp (-(qc 1 / mJ 0) / 2)) ≤
    ∑ s ∈ range 3, ow s * (U s + Λm * cJob s) + Λm * 2e-10 + (1 + ck 1 7) / 2 * ((3 * kA 1 / mJ 1 - qc 1 / mJ 0) / 2 + Λm * cMass) := by
  obtain ⟨σ, -, -, -, -, -, -, -, -, c, p, q⟩ := NJf.1.2.2.2.2.2.2.1
  --> σ : |ck 1 7| = 1;  c : 66e-3 ≤ mc 0 0;  p : 1.1 * (ow 0 * hw 0 + ow 1 * hw 1) < ow 0 * js 0 8
  --> q : 1.1 * hw 2 < js 2 8
  have k (m) (h) := one_ne_zero.ite_eq_left_iff.1 (NJf.1.2.2.2.2.2.1 m h)
  obtain ⟨N, A, l⟩ := ((bkA ((nT_mem 0).1.pos.trans_le (nT_mem 0).2) (nT_mem 0).2 (k 0 two_pos).2.2.2.2.2.1).and ((nkf_lim (EG_lim 0)).eventually_le_const (lt_add_of_pos_right _ (by norm_num : (0 : ℝ) < 1e-12)))).exists
  --> N : ℕ;  A : BK 0 (nkf N) (fun x => nkf N x - pN 0 N x) (nkf (kn 0))
  --> l : dot (lap (lap (nkf N))) ((MM 0).EG Set.univ 0) ≤ (MM 0).EG Set.univ 0 0 + 1e-12
  have B := bkB ((nT_mem 0).1.pos.trans_le (nT_mem 0).2) (nT_mem 2).2 (k 1 one_lt_two).2.2.2.2.2.1
  --> B : BK 1 nB (fun x => nkf (kn 1) x - pN 1 (kn 1) x) nB
  obtain ⟨J0, a⟩ := A.main (s := 0) rfl; obtain ⟨J1, o⟩ := origin; obtain ⟨J2, b⟩ := B.main (s := 2) rfl
  --> J0 : Job 0 (fun x => ck 0 7 * Nv (nkf N) x) fun x => ck 0 7 * Nv (fun x => nkf N x - pN 0 N x) x
  --> a : ck 0 7 * ((BB 0 (nkf N) (fun x => 1) fun x => 1) - Nv (nkf N) 0) + js 0 8 * HH 0 (h0 0) ≤ (SJ 0 (fun x => ck 0 7 * Nv (nkf N) x) fun x => ck 0 7 * Nv (fun x => nkf N x - pN 0 N x) x) + Λm * cJob 0 + 1.1 * hw 0 * HH 0 (h0 0)
  --> J1 : Job 1 (fun x => ck 1 7 * g0 x) 0
  --> o : -ck 1 7 * (∫ (ω : Jt), rexp (-(QQ (cn(0) ω.2) g0 g0 / mJ 0) / 2) ∂(MM 0).μj - rexp (-(qc 1 / mJ 0) / 2) * (1 - ((MM 0).EG Set.univ 0 0 - qc 1) / mJ 0 / 2)) ≤ ow 1 * (SJ 1 (fun x => ck 1 7 * g0 x) 0 + Λm * cJob 1 + 1.1 * hw 1 * HH 0 (h0 0))
  --> J2 : Job 2 (fun x => ck 2 7 * Nv nB x) fun x => ck 2 7 * Nv (fun x => nkf (kn 1) x - pN 1 (kn 1) x) x
  --> b : ck 2 7 * ((BB 1 nB (fun x => 1) fun x => 1) - Nv nB 0) + js 2 8 * HH 1 (h0 1) ≤ (SJ 2 (fun x => ck 2 7 * Nv nB x) fun x => ck 2 7 * Nv (fun x => nkf (kn 1) x - pN 1 (kn 1) x) x) + Λm * cJob 2 + 1.1 * hw 2 * HH 1 (h0 1)
  have w0 := ow_pos 0; have w1 := ow_pos 1; simp at w0 w1
  --> w0 : 0 ≤ ow 0;  w1 : 0 ≤ ow 1
  replace a : ow 0 * (qc 1 - (MM 0).EG .univ 0 0 - 2e-12) / 3 + ow 1 * (1.1 * hw 1 * HH 0 (h0 0)) ≤ ow 0 * (U 0 + Λm * cJob 0) := by
    grw [h 0 _ _ J0, (k 0 two_pos).1, Nat.cast_zero] at a; rw [EG_BB 0 (nkf_hat N) (by simp [Cyc])] at l; have n : _ ≤ Nv (nkf N) 0 - qc 1 / 3 := (abs_le.1 A.n0).1; have := HH_pos 0 (h0 0)
    --> l : (3 * BB 0 (nkf N) (fun x => 1) fun x => 1) ≤ (MM 0).EG Set.univ 0 0 + 1e-12
    --> a : (0 - 1) * … + js 0 8 * HH 0 (h0 0) ≤ U 0 + Λm * cJob 0 + 1.1 * hw 0 * HH 0 (h0 0)
    --> n : -1e-14 ≤ Nv (nkf N) 0 - qc 1 / 3;  this : 0 ≤ HH 0 (h0 0)
    linear_combination ow 0 * (a + l / 3 + n) + HH 0 (h0 0) * p + 0.97e-12 / 3 * w0
  grw [h 1 _ _ J1] at o
  --> o : … ≤ ow 1 * (U 1 + Λm * cJob 1 + 1.1 * hw 1 * HH 0 (h0 0))
  have j0 : 2.8 ≤ mJ 0 := (MM 0).J_mem.1; have j1 : 2.8 ≤ mJ 1 := (MM 1).J_mem.1
  replace b : Cv 0 / 2 ≤ 3 * kA 1 / mJ 1 / 2 + Λm * cMass + 1e-13 + 3 / 2 / mJ 1 * (U 2 + Λm * cJob 2) := by
    have v := (MM 1).value_B NGf.1 NTf.1 (nB_hat.ker NKf.1.1.2.1 (by simp [Cyc]) (by
      --> ⊢ Nv nB 0 ≤ 85e-3
      obtain ⟨-, a, -, -, b, -⟩ := k 1 one_lt_two; rw [if_neg one_ne_zero] at a; linarith only [B.a0, abs_lt.1 a, b]) (RL_bd · |>.1) (RL_bd · |>.2) nB_norm) (fitW 1).1 ((fitW 1).2.2 · |>.1) (fitW 1).2.1 ((fitW 1).2.2 · |>.2)
    --> v : (MM 1).J ^ 2 * dot (lap (lap nB)) Cv - (MM 1).J * dot (lap (lap nB)) ((MM 1).EG Set.univ 0) - Λm * 6e-12 * (36 * (6 * √(12 * (3 * kN 1)))) ≤ (kD 0 + 2) / (MM 1).c 0 * (3 * (Λm * mE 1 15) + 3 * (Λm * mE 1 1))
    simp only [MM_eq, EG_BB 1 nB_hat (by simp [Cyc]), show 12 * (3 * kN 1) = 36 * kN 1 by ring] at v
    --> v : mJ 1 ^ 2 * dot (lap (lap nB)) Cv - mJ 1 * (3 * BB 1 nB (fun x => 1) fun x => 1) - Λm * 6e-12 * (36 * (6 * √(36 * kN 1))) ≤ (kD 0 + 2) / mc 1 0 * …
    have n : Nv nB 0 - kA 1 ≤ _ := (abs_le.1 B.n0).2; have := HH_pos 1 (h0 1); grw [h 2 _ _ J2, (k 1 one_lt_two).1] at b
    --> b : (↑(2 * 1) - 1) * … + js 2 8 * HH 1 (h0 1) ≤ U 2 + Λm * cJob 2 + 1.1 * hw 2 * HH 1 (h0 1)
    --> n : Nv nB 0 - kA 1 ≤ 1e-14;  this : 0 ≤ HH 1 (h0 1)
    push_cast at b; have := mc_pos 1 0
    --> b : (2 - 1) * … + js 2 8 * HH 1 (h0 1) ≤ …;  this : 0 < mc 1 0
    linear_combination (norm := (rw [cMass]; field_simp; linear_combination 1e-13 * mJ 1 * mc 1 0 * j1 + 25e-14 * mJ 1 * this)) (Cv_le + v / mJ 1 ^ 2 + 3 / mJ 1 * (b + n + HH 1 (h0 1) * q)) / 2
  obtain ⟨u, v⟩ := (MM 0).value_A NGf.1 NTf.1 fitA c
  --> u : value - ∫ (ω : Jt), rexp (-(QQ (cn(0) ω.2) g0 g0 / (MM 0).J) / 2) ∂(MM 0).μj ≤ Λm * 1e-10
  --> v : ∫ (ω : Jt), rexp (-(QQ (cn(0) ω.2) g0 g0 / (MM 0).J) / 2) + QQ (cn(0) ω.2) g0 g0 / (MM 0).J / 2 ∂(MM 0).μj - (value + Cv 0 / 2) ≤ Λm * 1e-10
  ilin at v; simp only [MM_eq, Mix.EG, gx_zero, sum_range_succ, sum_range_zero] at u v a o ⊢
  --> u : value - ∫ (ω : Jt), rexp (-(QQ (cn(0) ω.2) g0 g0 / mJ 0) / 2) ∂(MM 0).μj ≤ Λm * 1e-10
  --> v : ∫ (x : Jt), rexp (-(QQ (cn(0) x.2) g0 g0 / mJ 0) / 2) ∂(MM 0).μj + (∫ (a : Jt), QQ (cn(0) a.2) g0 g0 ∂(MM 0).μj) / mJ 0 / 2 - (value + Cv 0 / 2) ≤ Λm * 1e-10
  --> a : ow 0 * (qc 1 - ∫ (ω : Jt), QQ (cn(0) ω.2) g0 g0 ∂(MM 0).μj - 2e-12) / 3 + ow 1 * (1.1 * hw 1 * HH 0 (h0 0)) ≤ ow 0 * (U 0 + Λm * cJob 0)
  --> o : -ck 1 7 * (… - rexp (-(qc 1 / mJ 0) / 2) * (1 - (∫ (ω : Jt), QQ (cn(0) ω.2) g0 g0 ∂(MM 0).μj - qc 1) / mJ 0 / 2)) ≤ …
  --> ⊢ … ≤ 0 + ow 0 * (U 0 + Λm * cJob 0) + ow 1 * (U 1 + Λm * cJob 1) + ow 2 * (U 2 + Λm * cJob 2) + Λm * 2e-10 + …
  have : exp (-(qc 1 / mJ 0) / 2) ≤ 1 := by simp [neg_div, qc]; positivity
  have i : 1 / mJ 0 ≤ 1 := by bound
  have j : exp (-(qc 1 / mJ 0) / 2) / mJ 0 ∈ Set.Icc 0 1 := by constructor <;> bound
  nth_rw 1 [ow] at a; simp [kr] at a
  --> a : 3 / 2 / mJ 0 * ((1 + ck 1 7) / 2 - ck 1 7 * rexp (-(qc 1 / mJ 0) / 2)) * … / 3 + ow 1 * (1.1 * hw 1 * HH 0 (h0 0)) ≤ ow 0 * (U 0 + Λm * cJob 0)
  rw [ow.eq_def 2]; simp only [kr, OfNat.ofNat_ne_one, OfNat.ofNat_ne_zero, if_false]
  --> ⊢ … ≤ … + 3 / 2 / mJ (2 / 2) * ((1 + ck 1 7) / 2 - ↑0 * ck 1 7 * rexp (-(qc 1 / mJ 0) / 2)) * (U 2 + Λm * cJob 2) + Λm * 2e-10 + …
  rcases (eq_or_eq_neg_of_abs_eq σ).symm with h | h <;> rw [h] at a o ⊢
  --> o : - -1 * (∫ (ω : Jt), rexp (-(QQ (cn(0) ω.2) g0 g0 / mJ 0) / 2) ∂(MM 0).μj - rexp (-(qc 1 / mJ 0) / 2) * (1 - (∫ (ω : Jt), QQ (cn(0) ω.2) g0 g0 ∂(MM 0).μj - qc 1) / mJ 0 / 2)) ≤ ow 1 * (U 1 + Λm * cJob 1 + 1.1 * hw 1 * HH 0 (h0 0))
  --> a : 3 / 2 / mJ 0 * ((1 + -1) / 2 - -1 * rexp (-(qc 1 / mJ 0) / 2)) * … / 3 + ow 1 * (1.1 * hw 1 * HH 0 (h0 0)) ≤ ow 0 * (U 0 + Λm * cJob 0)
  --> h : ck 1 7 = -1
  --> ⊢ - -1 * (value - rexp (-(qc 1 / mJ 0) / 2)) ≤ … + 3 / 2 / mJ (2 / 2) * ((1 + -1) / 2 - ↑0 * -1 * rexp (-(qc 1 / mJ 0) / 2)) * (U 2 + Λm * cJob 2) + Λm * 2e-10 + (1 + -1) / 2 * …
  · linear_combination (norm := (ring_nf; norm_num)) a + o + u + 1e-12 * j.2 + 1e-10 * one_le_Λm
  --> o : -1 * (∫ (ω : Jt), rexp (-(QQ (cn(0) ω.2) g0 g0 / mJ 0) / 2) ∂(MM 0).μj - rexp (-(qc 1 / mJ 0) / 2) * (1 - (∫ (ω : Jt), QQ (cn(0) ω.2) g0 g0 ∂(MM 0).μj - qc 1) / mJ 0 / 2)) ≤ ow 1 * (U 1 + Λm * cJob 1 + 1.1 * hw 1 * HH 0 (h0 0))
  --> a : 3 / 2 / mJ 0 * ((1 + 1) / 2 - 1 * rexp (-(qc 1 / mJ 0) / 2)) * … / 3 + ow 1 * (1.1 * hw 1 * HH 0 (h0 0)) ≤ ow 0 * (U 0 + Λm * cJob 0)
  --> h : ck 1 7 = 1
  --> ⊢ -1 * (value - rexp (-(qc 1 / mJ 0) / 2)) ≤ … + 3 / 2 / mJ (2 / 2) * ((1 + 1) / 2 - ↑0 * 1 * rexp (-(qc 1 / mJ 0) / 2)) * (U 2 + Λm * cJob 2) + Λm * 2e-10 + (1 + 1) / 2 * …
  · linear_combination (norm := (ring_nf; norm_num)) a + o + v + b + 1e-12 * (i + j.1) + 1e-10 * one_le_Λm

end XY
end
end

section -- X.Cert



open MeasureTheory Filter Topology Finset Real
open Problem (Site)
noncomputable section
namespace XY
open Numerics
open Function (update)
variable [NGf : Fact NG] [NTf : Fact NT] [NMf : Fact NM] [NFf : Fact NF] [NCf : Fact NC] [NPf : Fact NP] [NEf : Fact NE]

structure Tr (c x v f : Bond → ℝ) (R : ℝ) : Prop where
  g : Grd .univ v
  l : L2 f
  lx : L2 x
  d : ∀ z, dv f z = dv x z
  gap : ∃ E, √E ≤ R ∧ HasSum (fun e => (f e - c e * v e) ^ 2 / c e) E
namespace Tr
omit NGf NTf NMf NFf NCf NPf NEf
variable {c x v f y w h : Bond → ℝ} {R S : ℝ} [Ell c] (p : Tr c x v f R)
include p
lemma s1 (k : Grd .univ w) : HasSum (fun e => w e * (f e - c e * PP c x e)) 0 := by
  simpa [k.eq f x (by simp [p.d]) p.l p.lx, dot_comm, mul_sub] using (hdot w f k.1 p.l).sub (k.weak c x p.lx)
lemma circ : ∃ u, L2 u ∧ √(dot u u) ≤ R ∧ ∀ e, u e = (f e + c e * v e - 2 * c e * PP c x e) / √(c e) := by
  obtain ⟨E, a, b⟩ := p.gap
  --> E : ℝ;  a : √E ≤ R;  b : HasSum (fun e => (f e - c e * v e) ^ 2 / c e) E
  have := (b.add ((p.s1 (p.g.sub (P_grd _ c x))).mul_left 4)).congr_fun (g := fun e => ((f e + c e * v e - 2 * c e * PP c x e) / √(c e)) ^ 2) fun e => by
    --> e : Bond
    --> ⊢ (… / √(c e)) ^ 2 = (f e - c e * v e) ^ 2 / c e + 4 * ((v e - PP c x e) * (f e - c e * PP c x e))
    have := Ell.pos c e; rw [div_pow, sq_sqrt this.le]; /-> this : 0 < c e  ⊢ … ^ 2 / c e = … -/ field
  --> this : HasSum (fun e => ((f e + c e * v e - 2 * c e * PP c x e) / √(c e)) ^ 2) (E + 4 * 0)
  exact ⟨_, ⟨this.summable⟩, by simpa [dot, ← sq, this.tsum_eq], fun _ => rfl⟩
lemma cross (q : Tr c y w h S) {A} (k : HasSum (fun e => f e * w e + v e * h e + f e * h e / c e - c e * v e * w e) A) : |A - 2 * QQ c y x| ≤ R * S := by
  obtain ⟨u, a, b, e⟩ := p.circ; obtain ⟨E, d, s⟩ := q.gap
  --> u : Bond → ℝ;  a : L2 u;  b : √(dot u u) ≤ R
  --> e : ∀ (e : Bond), u e = (f e + c e * v e - 2 * c e * PP c x e) / √(c e);  E : ℝ;  d : √E ≤ S
  --> s : HasSum (fun e => (h e - c e * w e) ^ 2 / c e) E
  have := s.congr_fun (g := fun e => ((h e - c e * w e) / √(c e)) ^ 2) (by simp [div_pow, (Ell.pos c _).le])
  --> this : HasSum (fun e => ((h e - c e * w e) / √(c e)) ^ 2) E
  grw [← mul_le_mul_of_nonneg b d (by simp) (d.trans' (by simp)), ← this.tsum_eq]; simp only [sq]
  --> ⊢ |A - 2 * QQ c y x| ≤ √(dot u u) * √(∑' (b : Bond), (h b - c b * w b) / √(c b) * ((h b - c b * w b) / √(c b)))
  refine (dcs' _ _ a ⟨this.summable⟩).trans_eq' (congrArg _ ?_)
  --> ⊢ (dot u fun i => (h i - c i * w i) / √(c i)) = A - 2 * QQ c y x
  simpa using (hdot _ _ a ⟨this.summable⟩).eq (k.sub ((((hQ .univ c y x q.lx).add (p.s1 q.g)).add (q.s1 (P_grd _ c x))).mul_left 2)) fun b => by
    --> b : Bond
    --> ⊢ u b * ((h b - c b * w b) / √(c b)) = f b * w b + v b * h b + f b * h b / c b - c b * v b * w b - 2 * (PP c x b * (c b * PP c y b) + w b * (f b - c b * PP c x b) + PP c x b * (h b - c b * PP c y b))
    have := Ell.pos c b; rw [e, div_mul_div_comm, mul_self_sqrt this.le]; /-> this : 0 < c b  ⊢ (f b + c b * v b - 2 * c b * PP c x b) * (h b - c b * w b) / c b = … -/ field
lemma bd {A B} (a : HasSum (fun e => c e * v e ^ 2) A) (b : HasSum (fun e => (c e)⁻¹ * f e ^ 2) B) : QQ c x x ≤ B ∧ 2 * dot x v - A ≤ QQ c x x := by
  refine ⟨?_, (((p.g.weak c x p.lx).mul_left 2).sub a).le (hQ _ c x x p.lx) fun e => by linear_combination (norm := linarith) mul_nonneg (Ell.pos c e).le (sq_nonneg (v e - PP c x e))⟩
  --> ⊢ QQ c x x ≤ B
  simpa using (hQ .univ c x x p.lx).le (b.sub ((p.s1 (P_grd _ c x)).mul_left 2)) fun e => by have := Ell.pos c e; field_simp; /-> e : Bond;  this : 0 < c e  ⊢ PP c x e ^ 2 * c e ^ 2 ≤ f e ^ 2 - PP c x e * c e * 2 * (f e - PP c x e * c e) -/ linarith [sq_nonneg (f e - c e * PP c x e)]
lemma sh (z) : Tr (sh z c) (sh z x) (sh z v) (sh z f) R := ⟨⟨p.g.1.sh z, fun w a b => by
  --> ⊢ dot (XY.sh z v) w = 0
  rw [← dot_sh (-z)]; simpa using p.g.2 _ (a.sh (-z)) (by simp [dv_sh, b])⟩, p.l.sh z, p.lx.sh z, by simp [dv_sh, p.d], by obtain ⟨E, a, b⟩ := p.gap; /-> E : ℝ;  a : √E ≤ R;  b : HasSum (fun e => (f e - c e * v e) ^ 2 / c e) E  ⊢ ∃ E, √E ≤ R ∧ HasSum (fun e => (XY.sh z f e - XY.sh z c e * XY.sh z v e) ^ 2 / XY.sh z c e) E -/ exact ⟨E, a, ((shE z).hasSum_iff.2 b :)⟩⟩
end Tr

def Cd (m c : ℕ) (x : ℝ) : Prop := c < 64 ∧ cv m c (c / 8) ≤ x ∧ x ≤ cv m c (c % 8)
@[simp] lemma Cd.one (m) : Cd m 56 1 := by simp [Cd, cv]
lemma Cd.bd {m c x} [hm : Fact (m < 2)] (h : Cd m c x) : Iv (x * 65536) (cq m 2 c) (cq m 0 c) ∧ Iv (x⁻¹ * 65536) (cq m 3 c) (cq m 1 c) := by
  obtain ⟨a, b, d, e⟩ := NEf.1.2.1 m hm.1 c h.1; obtain ⟨-, p, q⟩ := h
  --> a : cv m c (c % 8) * 65536 ≤ ↑(cq m 0 c);  b : 65536 ≤ ↑(cq m 1 c) * cv m c (c / 8)
  --> d : ↑(cq m 2 c) ≤ cv m c (c / 8) * 65536;  e : ↑(cq m 3 c) * cv m c (c % 8) ≤ 65536
  --> p : cv m c (c / 8) ≤ x;  q : x ≤ cv m c (c % 8)
  have : 0 < x := p.trans_lt' (by unfold cv; /-> ⊢ 0 < if c = 56 then 1 else mc m (c / 8) -/ split_ifs <;> simp)
  refine ⟨⟨by linarith, by linarith⟩, ?_, ?_⟩ <;> field_simp; grw [q, e]; grw [← p]; /-> ⊢ 65536 ≤ cv m c (c / 8) * ↑(cq m 1 c) -/ linarith
lemma In.meet {x a b} (h : In x a) (k : In x b) : In x (meetI a b) := by
  unfold meetI; split_ifs with p; exact k; /-> p : ¬a = 0  ⊢ In x (mkI b (min (hiI a) (hiI b)) (min (loI a) (loI b))) -/ exact .of fun q _ _ => by simp [valI_min, k.1 q, h.1 (by omega)]
def gT (T : ℕ) (e : Bond) : ℝ := (if T = 3 then 1 else 0) * g0 e
def xT (T : ℕ) : Bond → ℝ := if h : T < 3 then δ (0, ⟨T, h⟩) else g0
def Ap (x : ℝ) (n e : ℕ) : Prop := n ≤ 2147483648 ∧ |x * 2 ^ 22 + 2 ^ 30 - n| ≤ (e : ℝ)
lemma Ap.en {x n e} (h : Ap x n e) {κ : ℝ} {c : ℕ} (k : κ * 65536 ≤ c) : κ * x ^ 2 * 2 ^ 60 ≤ en c n e := by
  have : |x| * 2 ^ 22 ≤ Numerics.dist n 1073741824 + e := by push_cast [cdist]; clear * - h; /-> ⊢ |x| * 2 ^ 22 ≤ |↑n - 1073741824| + ↑e -/ grind [Ap]
  delta Numerics.en; push_cast; grw [← sq, ← this, ← k, ← sq_abs]; /-> ⊢ κ * |x| ^ 2 * 2 ^ 60 ≤ κ * 65536 * (|x| * 2 ^ 22) ^ 2 -/ linarith
lemma Ap.xm {x y n e b} (h : Ap x n e) (g : Ap y b 0) {κ} {l u : ℕ} (k : Iv κ l u) : κ * x * y * 2 ^ 24 + 2 ^ 42 ≤ xm n b e l u := by
  delta Numerics.xm; extract_lets p; push_cast; grw [← cdiv, ← csub]; push_cast; grw [k.1, ← k.2]; push_cast [csub']
  --> p : ℕ
  --> ⊢ κ * x * y * 2 ^ 24 + 2 ^ 42 ≤ (4611686018427387904 + κ * max (↑p - 1152921504606846976) 0 - κ * max (1152921504606846976 - ↑p) 0) / 1048576 - 1 + 1
  have : x * y * 2 ^ 44 + 2 ^ 60 ≤ p := by
    have e : _ = (b : ℝ) := sub_eq_zero.1 (abs_nonpos_iff.1 (g.2.trans (by simp)))
    --> h : Ap x n e✝;  e : y * 2 ^ 22 + 2 ^ 30 = ↑b
    push_cast [p, spI_eq h.1 g.1, cdist, valI]; grw [← h.2, ← abs_mul, ← le_abs_self, ← e]; /-> ⊢ x * y * 2 ^ 44 + 2 ^ 60 ≤ (↑n / 33554432 - 32) * ((y * 2 ^ 22 + 2 ^ 30) / 33554432 - 32) * 2 ^ 50 + 2 ^ 60 + (x * 2 ^ 22 + 2 ^ 30 - ↑n) * (y * 2 ^ 22 + 2 ^ 30 - 1073741824) -/ linarith only
  have z := k.1.trans' l.cast_nonneg
  --> z : 0 ≤ κ
  linear_combination κ / 2 ^ 20 * (by clear * - this; grind : x * y * 2 ^ 44 ≤ max (p - 1152921504606846976 : ℝ) 0 - max (1152921504606846976 - p : ℝ) 0)
lemma Ap.neg {x n} (h : Ap x n 0) : Ap (-x) (2147483648 - n) 0 := ⟨by omega, by push_cast [h.1]; have := h.2; clear * - this; /-> this : |x * 2 ^ 22 + 2 ^ 30 - ↑n| ≤ ↑0  ⊢ |-x * 2 ^ 22 + 2 ^ 30 - (2147483648 - ↑n)| ≤ 0 -/ grind⟩
lemma Cd.xt {m c x v f w h V F W H e} [Fact (m < 2)] (k : Cd m c x) (a : Ap v V e) (b : Ap f F e) (p : Ap w W 0) (q : Ap h H 0) :
    (f * w + v * h + f * h / x - x * v * w) * 2 ^ 40 + 2 ^ 44 ≤ xt m c V F e W H := by
  delta Numerics.xt; push_cast; grw [← b.xm p (.cst _), ← a.xm q (.cst _), ← b.xm q k.bd.2, ← a.xm p.neg k.bd.1]; push_cast; /-> ⊢ … ≤ 65536 * f * w * 2 ^ 24 + 2 ^ 42 + (65536 * v * h * 2 ^ 24 + 2 ^ 42) + (x⁻¹ * 65536 * f * h * 2 ^ 24 + 2 ^ 42) + (x * 65536 * v * -w * 2 ^ 24 + 2 ^ 42) -/ linear_combination
def Out (T g : ℕ) (c : Bond → ℝ) (k : ℕ) : Prop := ∃ A, HasSum (fun e => if ti T 0 e < gp g 0 then 0 else (if k = 0 then c e else (c e)⁻¹) * gT T e ^ 2) A ∧ A * 2 ^ 60 ≤ gO T g k
lemma out_bond {T g c} (h : T ≠ 3) (k) : Out T g c k := ⟨0, by simp [gT, h]⟩
structure Sol where (T g m nb ns : ℕ) (cd py fl : ℕ → ℕ)
namespace Sol
variable (S : Sol) (i : ℕ)
def ps := if mxi S.T i < S.nb then S.py i % 536870912 else 268435456
def fm := if i < S.nb then S.fl i % 1073741824 else 536870912
def vv := S.ps (ends S.T 1 i) + (536870912 - S.ps (ends S.T 0 i)) + gN S.T i
def ff := S.fm i + xN S.T i
def ev := en (cq S.m 0 (S.cd i)) (S.vv i) (gE S.T i)
def ef := en (cq S.m 1 (S.cd i)) (S.ff i) (gE S.T i)
def Q := if 0 < S.nb ∧ ∀ j < S.ns, S.fm (inc S.T j 0 0) + S.fm (inc S.T j 0 1) + S.fm (inc S.T j 0 2) = S.fm (inc S.T j 1 0) + S.fm (inc S.T j 1 1) + S.fm (inc S.T j 1 2) then
  qI (∑ i ∈ range S.nb, S.ef i + gO S.T S.g 1) (∑ i ∈ range S.nb, S.ev i + gO S.T S.g 0) (if S.T < 3 then S.vv 0 else S.ps 0 + 806366398) else 0
structure Ok (c : Bond → ℝ) : Prop where
  b : S.T < 4 ∧ S.g < gc 2 ∧ S.m < 2 ∧ gp S.g 0 = S.nb ∧ gp S.g (1 + S.T / 3) = S.ns
  cd : ∀ i < S.nb, Cd S.m (S.cd i) (c (tq S.T 0 i))
  out : ∀ k < 2, Out S.T S.g c k
def Fits (v f : ℝ) (e : Bond) : Prop := Ap v (if i < S.nb then S.vv i else 536870912 + gN S.T i) (gE S.T i) ∧ Ap f (S.ff i) (gE S.T i) ∧ (S.nb ≤ i → v = gT S.T e ∧ f = gT S.T e)
variable {S} {c : Bond → ℝ} [Ell c] (O : S.Ok c)
lemma nb_pos (q : S.Q ≠ 0) : 0 < S.nb := (ite_ne_right_iff.1 q).1.1
include O
lemma Ok.le : S.nb ≤ nn S.T 0 := O.b.2.2.2.1 ▸ (NEf.1.1 _ O.b.2.1 _ O.b.1).2.2.1
lemma Ok.trial (q : S.Q ≠ 0) : ∃ v f, Grd .univ v ∧ L2 f ∧ (∀ z, dv f z = dv (xT S.T) z) ∧ (∀ e, S.Fits (ti S.T 0 e) (v e) (f e) e) ∧
    (if S.T < 3 then S.vv 0 else S.ps 0 + 806366398 : ℕ) ≤ dot (xT S.T) v * 2 ^ 22 + 2 ^ 30 := by
  obtain ⟨T, g, -, e1, e2⟩ := O.b; obtain ⟨s0, ns, nb, E⟩ := e1 ▸ e2 ▸ NEf.1.1 _ g _ T; obtain ⟨⟨b0, D⟩, -⟩ := ite_ne_right_iff.1 q; clear g e1 e2 q
  --> T : S.T < 4;  s0 : 0 < S.ns;  ns : S.ns ≤ nn S.T 1;  nb : S.nb ≤ nn S.T 0
  --> E : ∀ h < 2, ∀ i < S.nb, ends S.T h i < S.ns;  b0 : 0 < S.nb
  --> D : ∀ j < S.ns, S.fm (inc S.T j 0 0) + S.fm (inc S.T j 0 1) + S.fm (inc S.T j 0 2) = S.fm (inc S.T j 1 0) + S.fm (inc S.T j 1 1) + S.fm (inc S.T j 1 2)
  replace E (e) (h : ti S.T 0 e < S.nb) := And.intro (E 0 two_pos _ h) (E 1 one_lt_two _ h)
  --> E : ∀ (e : Bond), ti S.T 0 e < S.nb → ends S.T 0 (ti S.T 0 e) < S.ns ∧ ends S.T 1 (ti S.T 0 e) < S.ns
  have t (e) (h : _ < S.nb) := tq_ti (b := e) T (h.trans_le nb); simp +contextual only [ends_eq, t] at E
  --> t : ∀ (e : Bond), ti S.T 0 e < S.nb → tq S.T 0 (ti S.T 0 e) = e
  --> E : ∀ (e : Bond), ti S.T 0 e < S.nb → ti S.T 1 (e.1, 0) < S.ns ∧ ti S.T 1 (hd e, 0) < S.ns
  have I (z) (h) (d) := inc_eq (T := S.T) (i := ti S.T 1 (z, 0)) d |> (tq_ti (k := 1) (b := (z, 0)) T h ▸ ·)
  --> I : ∀ (z : Site), ti S.T 1 (z, 0) < nn S.T 1 → ∀ (d : Fin 3), inc S.T (ti S.T 1 (z, 0)) 0 ↑d = ti S.T 0 ((z, 0).1, d) ∧ inc S.T (ti S.T 1 (z, 0)) 1 ↑d = ti S.T 0 ((z, 0).1 - ee d, d)
  let φ (z) : ℝ := if ti S.T 1 (z, 0) < S.ns then (S.ps (ti S.T 1 (z, 0)) - 2 ^ 28) / 2 ^ 22 else 0
  let f (e) : ℝ := (S.fm (ti S.T 0 e) - 2 ^ 29) / 2 ^ 22
  have Z (z d) (h : S.nb ≤ ti S.T 0 (z, d) ∨ S.nb ≤ ti S.T 0 (z - ee d, d)) : φ z = 0 := ite_eq_right_iff.2 fun k => by
    --> z : Site;  d : Fin 3;  h : S.nb ≤ ti S.T 0 (z, d) ∨ S.nb ≤ ti S.T 0 (z - ee d, d)
    --> k : ti S.T 1 (z, 0) < S.ns  ⊢ (↑(S.ps (ti S.T 1 (z, 0))) - 2 ^ 28) / 2 ^ 22 = 0
    have := I z (by omega) d; rw [← this.1, ← this.2] at h; rw [ps, if_neg]; /-> h : S.nb ≤ inc S.T (ti S.T 1 (z, 0)) 0 ↑d ∨ S.nb ≤ inc S.T (ti S.T 1 (z, 0)) 1 ↑d;  this : inc S.T (ti S.T 1 (z, 0)) 0 ↑d = ti S.T 0 ((z, 0).1, d) ∧ inc S.T (ti S.T 1 (z, 0)) 1 ↑d = ti S.T 0 ((z, 0).1 - ee d, d)  ⊢ (↑268435456 - 2 ^ 28) / 2 ^ 22 = 0 -/ norm_num
    --> h : S.nb ≤ inc S.T (ti S.T 1 (z, 0)) 0 ↑d ∨ S.nb ≤ inc S.T (ti S.T 1 (z, 0)) 1 ↑d
    --> this : inc S.T (ti S.T 1 (z, 0)) 0 ↑d = ti S.T 0 ((z, 0).1, d) ∧ inc S.T (ti S.T 1 (z, 0)) 1 ↑d = ti S.T 0 ((z, 0).1 - ee d, d)
    --> ⊢ ¬mxi S.T (ti S.T 1 (z, 0)) < S.nb
    clear * - h; fin_cases d <;> grind [mxi]
  have M (e) (h : e ∉ (range S.nb).image (tq S.T 0)) := not_lt.1 fun k => h (mem_image.2 ⟨_, mem_range.2 k, t e k⟩)
  --> M : ∀ e ∉ image (tq S.T 0) (range S.nb), S.nb ≤ ti S.T 0 e
  have F : Fs φ := ⟨((range S.nb).image (tq S.T 0)).image (·.1), fun z h => Z z 0 (.inl (M _ (h ∘ mem_image_of_mem _)))⟩
  have _ : Fs f := ⟨(range S.nb).image (tq S.T 0), fun e h => by norm_num [f, fm, (M e h).not_gt]⟩
  have x (h : S.T < 3) (e) : ti S.T 0 e = 0 ↔ e = (0, ⟨S.T, h⟩) := by rw [ti_iff T (by omega), (ti_iff T (by omega)).1 (ti_zero ⟨_, h⟩).1, eq_comm]
  have G (e) : gN S.T (ti S.T 0 e) < 1073741824 ∧ |gT S.T e * 2 ^ 22 + 2 ^ 29 - gN S.T (ti S.T 0 e)| ≤ (gE S.T (ti S.T 0 e) : ℝ) := by
    refine ⟨by delta gN; split_ifs <;> omega, ?_⟩; by_cases h : S.T = 3; /-> h : S.T = 3  ⊢ |gT S.T e * 2 ^ 22 + 2 ^ 29 - ↑(gN S.T (ti S.T 0 e))| ≤ ↑(gE S.T (ti S.T 0 e)) -/ simpa [gT, h] using g0_near e
    --> h : ¬S.T = 3  ⊢ |gT S.T e * 2 ^ 22 + 2 ^ 29 - ↑(gN S.T (ti S.T 0 e))| ≤ ↑(gE S.T (ti S.T 0 e))
    delta gN; /-> ⊢ |gT S.T e * 2 ^ 22 + 2 ^ 29 - ↑(if S.T = 3 ∧ ti S.T 0 e < nG then gN0 (ti S.T 0 e) % 1073741824 else 536870912)| ≤ ↑(gE S.T (ti S.T 0 e)) -/ norm_num [gT, h]
  have P (j) : S.ps j ≤ 536870912 ∧ S.fm j < 1073741824 := by delta ps fm; /-> ⊢ (if mxi S.T j < S.nb then S.py j % 536870912 else 268435456) ≤ 536870912 ∧ (if j < S.nb then S.fl j % 1073741824 else 536870912) < 1073741824 -/ split_ifs <;> omega
  have A (e) : S.Fits (ti S.T 0 e) (gr φ e + gT S.T e) (f e + xT S.T e) e := by
    have z (h : S.nb ≤ ti S.T 0 e) : gr φ e = 0 := by rw [gr, Z e.1 _ (.inl h), Z _ e.2 (by simp [hd, h]), sub_self]
    obtain ⟨a, b⟩ := G e; refine ⟨⟨?_, b.trans_eq' (congrArg _ ?_)⟩, ⟨?_, b.trans_eq' (congrArg _ ?_)⟩, fun h => ⟨by simp [z h], ?_⟩⟩
    --> a : gN S.T (ti S.T 0 e) < 1073741824
    --> b : |gT S.T e * 2 ^ 22 + 2 ^ 29 - ↑(gN S.T (ti S.T 0 e))| ≤ ↑(gE S.T (ti S.T 0 e))
    --> ⊢ (if ti S.T 0 e < S.nb then S.vv (ti S.T 0 e) else 536870912 + gN S.T (ti S.T 0 e)) ≤ 2147483648
    · clear * - a P; grind [vv]
    --> a : gN S.T (ti S.T 0 e) < 1073741824
    --> b : |gT S.T e * 2 ^ 22 + 2 ^ 29 - ↑(gN S.T (ti S.T 0 e))| ≤ ↑(gE S.T (ti S.T 0 e))
    --> ⊢ gT S.T e * 2 ^ 22 + 2 ^ 29 - ↑(gN S.T (ti S.T 0 e)) = (gr φ e + gT S.T e) * 2 ^ 22 + 2 ^ 30 - ↑(if ti S.T 0 e < S.nb then S.vv (ti S.T 0 e) else 536870912 + gN S.T (ti S.T 0 e))
    · split_ifs with h; simp [vv, P, ends_eq, t, gr, φ, E, h]; ring; simp [z (by omega)]; /-> h : ¬ti S.T 0 e < S.nb  ⊢ … = gT S.T e * 2 ^ 22 + 2 ^ 30 - (536870912 + ↑(gN S.T (ti S.T 0 e))) -/ ring
    --> a : gN S.T (ti S.T 0 e) < 1073741824
    --> b : |gT S.T e * 2 ^ 22 + 2 ^ 29 - ↑(gN S.T (ti S.T 0 e))| ≤ ↑(gE S.T (ti S.T 0 e))
    --> ⊢ S.ff (ti S.T 0 e) ≤ 2147483648
    · clear * - a P; grind [ff, xN]
    --> a : gN S.T (ti S.T 0 e) < 1073741824
    --> b : |gT S.T e * 2 ^ 22 + 2 ^ 29 - ↑(gN S.T (ti S.T 0 e))| ≤ ↑(gE S.T (ti S.T 0 e))
    --> ⊢ gT S.T e * 2 ^ 22 + 2 ^ 29 - ↑(gN S.T (ti S.T 0 e)) = (f e + xT S.T e) * 2 ^ 22 + 2 ^ 30 - ↑(S.ff (ti S.T 0 e))
    · by_cases h : S.T < 3; simp [ff, f, xN, xT, gT, gN, h, h.ne, x, δ]; split_ifs <;> ring; simp [ff, f, xN, xT, gT, show S.T = 3 by omega]; /-> h : ¬S.T < 3  ⊢ g0 e * 2 ^ 22 + 2 ^ 29 - ↑(gN 3 (ti 3 0 e)) = ((↑(S.fm (ti 3 0 e)) - 2 ^ 29) / 2 ^ 22 + g0 e) * 2 ^ 22 + 2 ^ 30 - (↑(S.fm (ti 3 0 e)) + ↑(gN 3 (ti 3 0 e))) -/ ring
    --> a : gN S.T (ti S.T 0 e) < 1073741824
    --> b : |gT S.T e * 2 ^ 22 + 2 ^ 29 - ↑(gN S.T (ti S.T 0 e))| ≤ ↑(gE S.T (ti S.T 0 e))
    --> h : S.nb ≤ ti S.T 0 e  ⊢ f e + xT S.T e = gT S.T e
    · norm_num [f, fm, h.not_gt, xT, gT]; split_ifs with k <;> try omega
      --> k : S.T < 3;  h✝ : ¬S.T = 3  ⊢ δ (0, ⟨S.T, k⟩) e = 0
      exacts [if_neg (by rw [← x]; omega), rfl]
  refine ⟨_, _, (F.grd (by simp)).add (g0_grd.mul _), .add (by fun_prop) (by unfold xT; split_ifs <;> fun_prop), fun z => (dv_add z).trans ?_, A, ?_⟩
  --> z : Site  ⊢ dv f z + dv (xT S.T) z = dv (xT S.T) z
  · rw [add_eq_right]; by_cases h : ti S.T 1 (z, 0) < S.ns
    --> h : ti S.T 1 (z, 0) < S.ns  ⊢ dv f z = 0
    · have := congr(($(D _ h) : ℝ)); have i := I z (by omega); simp only [dv, f, ← (i _).1, ← (i _).2, Fin.sum_univ_three]; simp at this ⊢; linarith only [this]
    --> h : ¬ti S.T 1 (z, 0) < S.ns  ⊢ dv f z = 0
    · refine sum_eq_zero fun d _ => ?_; simp only [f, fm]; /-> d : Fin 3;  x✝ : d ∈ univ  ⊢ (↑(if ti S.T 0 (z - ee d, d) < S.nb then S.fl (ti S.T 0 (z - ee d, d)) % 1073741824 else 536870912) - 2 ^ 29) / 2 ^ 22 - (↑(if ti S.T 0 (z, d) < S.nb then S.fl (ti S.T 0 (z, d)) % 1073741824 else 536870912) - 2 ^ 29) / 2 ^ 22 = 0 -/ rw [if_neg (h <| E _ · |>.1) (c := ti _ _ (z, d) < _), if_neg fun k => h (by simpa [hd] using (E _ k).2), sub_self]
  --> ⊢ … ≤ (dot (xT S.T) fun b => gr φ b + (if S.T = 3 then 1 else 0) * g0 b) * 2 ^ 22 + 2 ^ 30
  unfold xT; by_cases h : S.T < 3
  --> h : S.T < 3  ⊢ … ≤ (dot (if h : S.T < 3 then δ (0, ⟨S.T, h⟩) else g0) …) * 2 ^ 22 + 2 ^ 30
  · have := (abs_le.1 (A (0, ⟨_, h⟩)).1.2).1; /-> this : -↑(gE S.T (ti S.T 0 (0, ⟨S.T, h⟩))) ≤ (gr φ (0, ⟨S.T, h⟩) + gT S.T (0, ⟨S.T, h⟩)) * 2 ^ 22 + 2 ^ 30 - ↑(if ti S.T 0 (0, ⟨S.T, h⟩) < S.nb then S.vv (ti S.T 0 (0, ⟨S.T, h⟩)) else 536870912 + gN S.T (ti S.T 0 (0, ⟨S.T, h⟩))) -/ simpa [(x h _).2, h, h.ne, b0, gE, gT] using this
  --> h : ¬S.T < 3  ⊢ … ≤ (dot (if h : S.T < 3 then δ (0, ⟨S.T, h⟩) else g0) …) * 2 ^ 22 + 2 ^ 30
  have e : S.T = 3 := by omega
  simp [e]; dlin; rw [dot_comm, gr_dot F, funext dv_g0, G_zero]; simp [φ, e, Prod.mk_zero_zero, ti_zero 0, s0]; /-> ⊢ ↑(S.ps 0) + 806366398 ≤ ((↑(S.ps 0) - 2 ^ 28) / 2 ^ 22 + GG 0) * 2 ^ 22 + 2 ^ 30 -/ linarith only [(abs_le.1 (G0_val NGf.1)).1]
theorem Ok.spec (q : S.Q ≠ 0) : In (QQ c (xT S.T) (xT S.T)) S.Q ∧ ∃ v f, Tr c (xT S.T) v f (rgap S.Q / 2 ^ 24) ∧ ∀ e, S.Fits (ti S.T 0 e) (v e) (f e) e := by
  obtain ⟨v, f, g, l, d, A, x⟩ := O.trial q; have := Fact.mk O.b.2.2.1
  --> v f : Bond → ℝ;  g : Grd Set.univ v;  l : L2 f;  d : ∀ (z : Site), dv f z = dv (xT S.T) z
  --> A : ∀ (e : Bond), S.Fits (ti S.T 0 e) (v e) (f e) e
  --> x : ↑(if S.T < 3 then S.vv 0 else S.ps 0 + 806366398) ≤ dot (xT S.T) v * 2 ^ 22 + 2 ^ 30
  --> this : Fact (S.m < 2)
  have s (k) (h : k < 2) (u : Bond → ℝ) (n : ℕ → ℕ) (a : ∀ e, (ti S.T 0 e < S.nb → Ap (u e) (n (ti S.T 0 e)) (gE S.T (ti S.T 0 e))) ∧ (S.nb ≤ ti S.T 0 e → u e = gT S.T e)) :
      ∃ A, HasSum (fun e => (if k = 0 then c e else (c e)⁻¹) * u e ^ 2) A ∧ A * 2 ^ 60 ≤ (∑ i ∈ range S.nb, en (cq S.m k (S.cd i)) (n i) (gE S.T i) + gO S.T S.g k : ℕ) := by
    obtain ⟨B, p, q⟩ := O.out k h
    --> B : ℝ
    --> p : HasSum (fun e => if ti S.T 0 e < gp S.g 0 then 0 else (if k = 0 then c e else (c e)⁻¹) * gT S.T e ^ 2) B
    --> q : B * 2 ^ 60 ≤ ↑(gO S.T S.g k)
    refine ⟨_, ((ti_sum O.b.1 O.le fun e => (if k = 0 then c e else (c e)⁻¹) * u e ^ 2).add p).congr_fun fun e => ?_, ?_⟩
    --> e : Bond
    --> ⊢ … = (if ti S.T 0 e < S.nb then (if k = 0 then c e else (c e)⁻¹) * u e ^ 2 else 0) + if ti S.T 0 e < gp S.g 0 then 0 else (if k = 0 then c e else (c e)⁻¹) * gT S.T e ^ 2
    · rw [O.b.2.2.2.1]; clear * - a; /-> ⊢ … = … + if ti S.T 0 e < S.nb then 0 else … -/ grind
    --> ⊢ (∑ i ∈ range S.nb, (if k = 0 then c (tq S.T 0 i) else (c (tq S.T 0 i))⁻¹) * u (tq S.T 0 i) ^ 2 + B) * 2 ^ 60 ≤ …
    push_cast [add_mul, sum_mul]; gcongr with i t; rw [mem_range] at t
    --> i : ℕ;  t : i < S.nb  ⊢ … * 2 ^ 60 ≤ ↑(en (cq S.m k (S.cd i)) (n i) (gE S.T i))
    refine ((ti_tq O.b.1 (t.trans_le O.le) ▸ a (tq _ 0 i)).1 t).en ?_; interval_cases k; /-> h : 0 < 2;  p : HasSum (fun e => if ti S.T 0 e < gp S.g 0 then 0 else (if 0 = 0 then c e else (c e)⁻¹) * gT S.T e ^ 2) B;  q : B * 2 ^ 60 ≤ ↑(gO S.T S.g 0)  ⊢ (if 0 = 0 then c (tq S.T 0 i) else (c (tq S.T 0 i))⁻¹) * 65536 ≤ ↑(cq S.m 0 (S.cd i)) -/ exacts [(O.cd i t).bd.1.2, (O.cd i t).bd.2.2]
  obtain ⟨V, a, a'⟩ := s 0 two_pos v S.vv fun e => by have := A e; clear * - this; /-> e : Bond;  this : S.Fits (ti S.T 0 e) (v e) (f e) e  ⊢ (ti S.T 0 e < S.nb → Ap (v e) (S.vv (ti S.T 0 e)) (gE S.T (ti S.T 0 e))) ∧ (S.nb ≤ ti S.T 0 e → v e = gT S.T e) -/ grind [Fits]
  --> V : ℝ;  a : HasSum (fun e => (if 0 = 0 then c e else (c e)⁻¹) * v e ^ 2) V
  --> a' : V * 2 ^ 60 ≤ ↑(∑ i ∈ range S.nb, en (cq S.m 0 (S.cd i)) (S.vv i) (gE S.T i) + gO S.T S.g 0)
  obtain ⟨F, b, b'⟩ := s 1 one_lt_two f S.ff fun e => ⟨fun _ => (A e).2.1, fun k => ((A e).2.2 k).2⟩
  --> F : ℝ;  b : HasSum (fun e => (if 1 = 0 then c e else (c e)⁻¹) * f e ^ 2) F
  --> b' : F * 2 ^ 60 ≤ ↑(∑ i ∈ range S.nb, en (cq S.m 1 (S.cd i)) (S.ff i) (gE S.T i) + gO S.T S.g 1)
  have lx : L2 (xT S.T) := by unfold xT; /-> ⊢ L2 (if h : S.T < 3 then δ (0, ⟨S.T, h⟩) else g0) -/ split_ifs <;> fun_prop
  have m {u v} (h : mkI 1 u v ≠ 0) : hiI (mkI 1 u v) = u ∧ loI (mkI 1 u v) = v := by clear * - h; delta mkI hiI loI at *; /-> h : (if 0 < 1 ∧ u < 2147483648 ∧ v < 2147483648 then u * 2147483648 + v else 0) ≠ 0  ⊢ (if 0 < 1 ∧ u < 2147483648 ∧ v < 2147483648 then u * 2147483648 + v else 0) / 2147483648 % 2147483648 = u ∧ (if 0 < 1 ∧ u < 2147483648 ∧ v < 2147483648 then u * 2147483648 + v else 0) % 2147483648 = v -/ split_ifs at h ⊢ <;> omega
  have ⟨u, w⟩ : F ≤ valI (hiI S.Q) ∧ V - 2 * dot (xT S.T) v ≤ valI (loI S.Q) := by
    delta Q qI ev ef at q ⊢; obtain ⟨p, q⟩ := ite_ne_right_iff.1 q; rw [if_pos p, (m q).1, (m q).2, valI, valI]
    --> p : 0 < S.nb ∧ ∀ j < S.ns, S.fm (inc S.T j 0 0) + S.fm (inc S.T j 0 1) + S.fm (inc S.T j 0 2) = S.fm (inc S.T j 1 0) + S.fm (inc S.T j 1 1) + S.fm (inc S.T j 1 2)
    --> q : mkI 1 ((∑ i ∈ range S.nb, en (cq S.m 1 (S.cd i)) (S.ff i) (gE S.T i) + gO S.T S.g 1) / 34359738368 + 1073741825) ((∑ i ∈ range S.nb, en (cq S.m 0 (S.cd i)) (S.vv i) (gE S.T i) + gO S.T S.g 0) / 34359738368 + 18253611009 - 16 * if S.T < 3 then S.vv 0 else S.ps 0 + 806366398) ≠ 0
    --> ⊢ F ≤ ↑((∑ i ∈ range S.nb, en (cq S.m 1 (S.cd i)) (S.ff i) (gE S.T i) + gO S.T S.g 1) / 34359738368 + 1073741825) / 33554432 - 32 ∧ V - 2 * dot (xT S.T) v ≤ ↑((∑ i ∈ range S.nb, en (cq S.m 0 (S.cd i)) (S.vv i) (gE S.T i) + gO S.T S.g 0) / 34359738368 + 18253611009 - 16 * if S.T < 3 then S.vv 0 else S.ps 0 + 806366398) / 33554432 - 32
    grw [← csub, Nat.cast_add, Nat.cast_add (_ / _), ← cdiv, ← cdiv, ← a', ← b', Nat.cast_mul, x]; push_cast; /-> ⊢ F ≤ (F * 2 ^ 60 / 34359738368 - 1 + 1073741825) / 33554432 - 32 ∧ V - 2 * dot (xT S.T) v ≤ (V * 2 ^ 60 / 34359738368 - 1 + 18253611009 - 16 * (dot (xT S.T) v * 2 ^ 22 + 2 ^ 30)) / 33554432 - 32 -/ constructor <;> linarith only
  have t : Tr c (xT S.T) v f (rgap S.Q / 2 ^ 24) := ⟨g, l, lx, d, _, by
    --> ⊢ √(V + F - 2 * dot v f) ≤ ↑(rgap S.Q) / 2 ^ 24
    delta rgap; grw [← root_ge, sqrt_le_left (div_nonneg (sqrt_nonneg _) (by simp)), div_pow, sq_sqrt (Nat.cast_nonneg _), Nat.cast_mul, ← csub, g.eq f _ (fun z _ => d z) l lx, dot_comm]
    --> ⊢ V + F - 2 * dot (xT S.T) v ≤ (↑(hiI S.Q + loI S.Q) - ↑2147483648) * ↑8388608 / (2 ^ 24) ^ 2
    push_cast [valI] at u w ⊢; linarith only [u, w], ((a.add b).sub ((hdot v f g.1).mul_left 2)).congr_fun fun e => by have := Ell.pos c e; simp; /-> e : Bond;  this : 0 < c e  ⊢ (f e - c e * v e) ^ 2 / c e = c e * v e ^ 2 + (c e)⁻¹ * f e ^ 2 - 2 * (v e * f e) -/ field⟩
  exact ⟨⟨fun _ => ⟨(t.bd a b).1.trans u, by linarith only [(t.bd a b).2, w]⟩⟩, v, f, t, A⟩
end Sol

end XY
end
end

section -- X.Glau


open MeasureTheory Filter Topology Finset Real
open Problem (Site)
noncomputable section
namespace XY
open Numerics
open Function (update)
variable [NGf : Fact NG] [NTf : Fact NT] [NMf : Fact NM] [NFf : Fact NF] [NCf : Fact NC] [NPf : Fact NP] [NKf : Fact NK] [NJf : Fact NJ] [NEf : Fact NE]

open Chance (Draw law uniform)
def Ins (k t : ℕ) (b : Bond) : Prop := t / 274877906944 + k < 16 ∧ (∀ i, (b.1 i).natAbs + 32 * k < 2048) ∧
  (t : ℤ) % 274877906944 = (67108864 * b.1 0 + 16384 * b.1 1 + 4 * b.1 2 + b.2.1) % 274877906944
variable {k k' t t' T i : ℕ} {b b' : Bond}
lemma Ins.eq (h : Ins k t b) (p : Ins k' t' b') : b = b' ↔ t % 274877906944 = t' % 274877906944 := by
  simp [Ins, Fin.forall_fin_succ, Prod.ext_iff, site_ext] at h p ⊢; obtain ⟨-, h, e⟩ := h; obtain ⟨-, p, f⟩ := p
  --> h : (b.1 0).natAbs + 32 * k < 2048 ∧ (b.1 1).natAbs + 32 * k < 2048 ∧ (b.1 2).natAbs + 32 * k < 2048
  --> e : ↑t % 274877906944 = (67108864 * b.1 0 + 16384 * b.1 1 + 4 * b.1 2 + ↑↑b.2) % 274877906944
  --> p : (b'.1 0).natAbs + 32 * k' < 2048 ∧ (b'.1 1).natAbs + 32 * k' < 2048 ∧ (b'.1 2).natAbs + 32 * k' < 2048
  --> f : ↑t' % 274877906944 = (67108864 * b'.1 0 + 16384 * b'.1 1 + 4 * b'.1 2 + ↑↑b'.2) % 274877906944
  --> ⊢ (b.1 0 = b'.1 0 ∧ b.1 1 = b'.1 1 ∧ b.1 2 = b'.1 2) ∧ b.2 = b'.2 ↔ t % 274877906944 = t' % 274877906944
  zify; rw [e, f]; clear e f; refine ⟨by simp +contextual, fun k => ?_⟩
  --> h : (b.1 0).natAbs + 32 * k✝ < 2048 ∧ (b.1 1).natAbs + 32 * k✝ < 2048 ∧ (b.1 2).natAbs + 32 * k✝ < 2048
  --> k : (67108864 * b.1 0 + 16384 * b.1 1 + 4 * b.1 2 + ↑↑b.2) % 274877906944 = (67108864 * b'.1 0 + 16384 * b'.1 1 + 4 * b'.1 2 + ↑↑b'.2) % 274877906944
  --> ⊢ (b.1 0 = b'.1 0 ∧ b.1 1 = b'.1 1 ∧ b.1 2 = b'.1 2) ∧ b.2 = b'.2
  replace k := Int.eq_zero_of_abs_lt_dvd (Int.ModEq.dvd k) (abs_lt.2 (by clear k; /-> k : ℕ;  h : (b.1 0).natAbs + 32 * k < 2048 ∧ (b.1 1).natAbs + 32 * k < 2048 ∧ (b.1 2).natAbs + 32 * k < 2048  ⊢ -274877906944 < 67108864 * b'.1 0 + 16384 * b'.1 1 + 4 * b'.1 2 + ↑↑b'.2 - (67108864 * b.1 0 + 16384 * b.1 1 + 4 * b.1 2 + ↑↑b.2) ∧ 67108864 * b'.1 0 + 16384 * b'.1 1 + 4 * b'.1 2 + ↑↑b'.2 - (67108864 * b.1 0 + 16384 * b.1 1 + 4 * b.1 2 + ↑↑b.2) < 274877906944 -/ omega))
  --> k : … + ↑↑b'.2 - (67108864 * b.1 0 + 16384 * b.1 1 + 4 * b.1 2 + ↑↑b.2) = 0
  have : b.1 0 = b'.1 0 := by have := k.le; have := k.ge; clear k; /-> k : ℕ;  h : (b.1 0).natAbs + 32 * k < 2048 ∧ (b.1 1).natAbs + 32 * k < 2048 ∧ (b.1 2).natAbs + 32 * k < 2048;  this✝ : 67108864 * b'.1 0 + 16384 * b'.1 1 + 4 * b'.1 2 + ↑↑b'.2 - (67108864 * b.1 0 + 16384 * b.1 1 + 4 * b.1 2 + ↑↑b.2) ≤ 0;  this : 0 ≤ 67108864 * b'.1 0 + 16384 * b'.1 1 + 4 * b'.1 2 + ↑↑b'.2 - (67108864 * b.1 0 + 16384 * b.1 1 + 4 * b.1 2 + ↑↑b.2) -/ omega
  omega
lemma Ins.le (h : Ins k t b) (p : k' ≤ k) : Ins k' t b := ⟨by have := h.1; omega, fun i => by have := h.2.1 i; omega, h.2.2⟩
def nx (b : Bond) (T i : ℕ) : Bond := ((tq T 0 i).1 + b.1, (tq T 0 i).2)
lemma off_lt (T i) : off T i < 274877906944 := by delta off; /-> ⊢ (px T 0 0 i * 67108864 + px T 0 1 i * 16384 + px T 0 2 i * 4 + px T 0 3 i % 3 + 272729898880 - T % 3) % 274877906944 < 274877906944 -/ omega
lemma Ins.nx (h : Ins (k + 1) t b) (p : T < 4) (q : T % 3 = b.2) (r : i < nn T 0) : Ins k (t + off T i) (nx b T i) := by
  obtain ⟨a, c, d⟩ := h; have := off_lt T i
  --> a : t / 274877906944 + (k + 1) < 16;  c : ∀ (i : Fin 3), (b.1 i).natAbs + 32 * (k + 1) < 2048
  --> d : ↑t % 274877906944 = (67108864 * b.1 0 + 16384 * b.1 1 + 4 * b.1 2 + ↑↑b.2) % 274877906944
  --> this : off T i < 274877906944
  refine ⟨by omega, fun j => ?_, ?_⟩
  --> j : Fin 3  ⊢ ((XY.nx b T i).1 j).natAbs + 32 * k < 2048
  · have := c j; have := (NPf.1.1 T p 0 two_pos i r).2.1 j j.2; simp [XY.nx, tq]; /-> this✝ : (b.1 j).natAbs + 32 * (k + 1) < 2048;  this : 0 < px T 0 (↑j) i ∧ px T 0 (↑j) i < 64  ⊢ (↑(px T 0 (↑j) i) - 32 + b.1 j).natAbs + 32 * k < 2048 -/ omega
  --> ⊢ ↑(t + off T i) % 274877906944 = (67108864 * (XY.nx b T i).1 0 + 16384 * (XY.nx b T i).1 1 + 4 * (XY.nx b T i).1 2 + ↑↑(XY.nx b T i).2) % 274877906944
  · delta off; simp only [XY.nx, tq, Pi.add_apply, Fin.val_zero, Fin.val_one, Fin.val_two]; clear * - d q; /-> ⊢ ↑(t + (px T 0 0 i * 67108864 + px T 0 1 i * 16384 + px T 0 2 i * 4 + px T 0 3 i % 3 + 272729898880 - T % 3) % 274877906944) % 274877906944 = (67108864 * (↑(px T 0 0 i) - 32 + b.1 0) + 16384 * (↑(px T 0 1 i) - 32 + b.1 1) + 4 * (↑(px T 0 2 i) - 32 + b.1 2) + ↑(px T 0 3 i % 3)) % 274877906944 -/ omega
lemma Ins.mod (h : Ins k t b) : Ins k (t % 274877906944) b := ⟨by have := h.1; omega, h.2.1, by have := h.2.2; /-> this : ↑t % 274877906944 = (67108864 * b.1 0 + 16384 * b.1 1 + 4 * b.1 2 + ↑↑b.2) % 274877906944  ⊢ ↑(t % 274877906944) % 274877906944 = (67108864 * b.1 0 + 16384 * b.1 1 + 4 * b.1 2 + ↑↑b.2) % 274877906944 -/ omega⟩
def lt1 (u a : ℝ) : ℝ := if u < a then 1 else 0
lemma lt1_mem (u a) : 0 ≤ lt1 u a ∧ lt1 u a ≤ 1 := by unfold lt1; /-> ⊢ (0 ≤ if u < a then 1 else 0) ∧ (if u < a then 1 else 0) ≤ 1 -/ split_ifs <;> simp
@[fun_prop] lemma blt1 {X : Type} [MeasurableSpace X] {f g : X → ℝ} (h : Measurable f) (k : Measurable g) : BM fun x => lt1 (f x) (g x) :=
  .of (fun _ => lt1_mem ..) (.ite (measurableSet_lt h k) (by simp) (by simp))
lemma int_lt1 (a) : ∫ u : unitInterval, lt1 u a = max (min 1 a) 0 := by
  rw [unitInterval.measurePreserving_coe.integral_comp unitInterval.measurableEmbedding_coe (lt1 · a), ← restrict_Ico_eq_restrict_Icc]
  --> ⊢ ∫ (y : ℝ) in Set.Ico 0 1, lt1 y a = max (min 1 a) 0
  exact (integral_indicator_one measurableSet_Iio).trans (by simp [Set.inter_comm])
def pick (p : Fin 5 → ℝ) (u : ℝ) : Fin 5 := .ofNat 5 (∑ k ∈ range 4, if u < Cp p k then 0 else 1)
lemma Pm.pick {p} (h : Pm p) (f : Fin 5 → ℝ) : ∫ u : unitInterval, f (pick p u) = ∑ j, p j * f j := by
  have m (k) : Cp p k ≤ Cp p (k + 1) := h.mono (by clear * -; /-> k : ℕ  ⊢ ∀ (j : Fin 5), (if ↑j ≤ k then 1 else 0) ≤ if ↑j ≤ k + 1 then 1 else 0 -/ grind)
  have z (k) : 0 ≤ Cp p k ∧ Cp p k ≤ 1 := ⟨sum_nonneg fun j _ => mul_nonneg (h.1 j) (by positivity), h.le (by clear * -; /-> k : ℕ  ⊢ ∀ (j : Fin 5), (if ↑j ≤ k then 1 else 0) ≤ 1 -/ grind)⟩
  have (u : _) : f (XY.pick p u) = f 4 + ∑ k : Fin 4, (f k.castSucc - f k.succ) * lt1 u (Cp p k) := by
    simp [XY.pick, lt1, sum_range_succ, Fin.sum_univ_four]; /-> ⊢ f ↑((((if u < Cp p 0 then 0 else 1) + if u < Cp p 1 then 0 else 1) + if u < Cp p 2 then 0 else 1) + if u < Cp p 3 then 0 else 1) = f 4 + ((((if u < Cp p 0 then f 0 - f 1 else 0) + if u < Cp p 1 then f 1 - f 2 else 0) + if u < Cp p 2 then f 2 - f 3 else 0) + if u < Cp p 3 then f 3 - f 4 else 0) -/ split_ifs <;> simp <;> first | rfl | linarith [m 0, m 1, m 2, show f (Fin.NatCast.instNatCast 5 |>.1 1) = f 1 from rfl]
  simp only [this]; blin; have := h.2; simp only [int_lt1, z, min_eq_right, max_eq_left]; simp [Cp, Fin.sum_univ_succ] at this ⊢; /-> this : p 0 + (p 1 + (p 2 + (p 3 + p 4))) = 1  ⊢ f 4 + ((f 0 - f 1) * p 0 + ((f 1 - f 2) * (p 0 + p 1) + ((f 2 - f 3) * (p 0 + (p 1 + p 2)) + (f 3 - f 4) * (p 0 + (p 1 + (p 2 + p 3)))))) = p 0 * f 0 + (p 1 * f 1 + (p 2 * f 2 + (p 3 * f 3 + p 4 * f 4))) -/ linear_combination -f 4 * this
variable (m : ℕ) [hm : Fact (m < 2)]
lemma Rg.cum {m} [Fact (m < 2)] {r} (h : Rg m r) (p : k < 4) : cum m k r = Cp (pp m r) k := by
  have := h.W0; simp only [Fin.forall_iff, Nat.forall_lt_succ_right] at this; casesm* _ ∧ _
  --> right✝⁴ : 0 < mw m 4 * uu (tt m 4) r;  right✝³ : 0 < mw m 3 * uu (tt m 3) r
  --> right✝² : 0 < mw m 2 * uu (tt m 2) r;  right✝¹ : 0 < mw m 1 * uu (tt m 1) r
  --> left✝ : ∀ m_1 < 0, 0 < mw m m_1 * uu (tt m m_1) r;  right✝ : 0 < mw m 0 * uu (tt m 0) r
  interval_cases k <;> simp [Numerics.cum, Cp, pp, sum_range_succ, Fin.sum_univ_five] <;> field
lemma cut_spec {r R p d} (h : Rg m r) (I : In r R) (w : Ins k' t b) (u1 : uniform d t < 1)
    (a : ∀ j < 4, ∃ C, |C - cum m j r| ≤ band m k / om j * eps m r ∧ (uniform d t < C ↔ uniform d t < Cp p j)) : Cd m (cut m k (ru d t) R) (mc m (pick p (uniform d t))) := by
  have u0 : 0 ≤ (33554432 : ℕ) * uniform d t := mul_nonneg (by simp) (Chance.uniform_mem ..).1
  have e (n) : ru d t < n ↔ (33554432 : ℕ) * uniform d t < n := by
    delta ru Chance.randint; rw [min_eq_left (by have := w.1; omega), Nat.mod_eq_of_lt] <;> rw [Nat.floor_lt u0]; /-> ⊢ ↑33554432 * uniform d t < ↑33554432 -/ simpa
  have f {f g h : ℕ → Prop} [DecidablePred f] [DecidablePred g] [DecidablePred h] (k : ∀ j < 4, (f j → g j) ∧ (g j → h j)) :
      Cd m (∑ j ∈ range 4, ((if f j then 0 else 1) + if h j then 0 else 8)) (mc m (Fin.ofNat 5 (∑ j ∈ range 4, if g j then 0 else 1))) := by
    have a : ∑ j ∈ range 4, (if g j then 0 else 1) ≤ ∑ j ∈ range 4, if f j then 0 else 1 := sum_le_sum (by clear * - k; /-> ⊢ ∀ i ∈ range 4, (if g i then 0 else 1) ≤ if f i then 0 else 1 -/ grind)
    have b : ∑ j ∈ range 4, (if h j then 0 else 1) ≤ ∑ j ∈ range 4, if g j then 0 else 1 := sum_le_sum (by clear * - k; /-> ⊢ ∀ i ∈ range 4, (if h i then 0 else 1) ≤ if g i then 0 else 1 -/ grind)
    have c : ∑ j ∈ range 4, (if f j then 0 else 1) ≤ 4 := sum_le_card_nsmul _ _ 1 (by clear * -; /-> k : ℕ;  b : Bond  ⊢ ∀ x ∈ range 4, (if f x then 0 else 1) ≤ 1 -/ grind)
    rw [sum_add_distrib, show ∑ j ∈ range 4, (if h j then 0 else 8) = 8 * ∑ j ∈ range 4, if h j then 0 else 1 by simp [mul_sum], Cd, cv, cv, if_neg (by omega), if_neg (by omega)]
    --> ⊢ ((∑ x ∈ range 4, if f x then 0 else 1) + 8 * ∑ j ∈ range 4, if h j then 0 else 1) < 64 ∧ mc m (((∑ x ∈ range 4, if f x then 0 else 1) + 8 * ∑ j ∈ range 4, if h j then 0 else 1) / 8) ≤ mc m … ∧ mc m ↑(Fin.ofNat 5 (∑ j ∈ range 4, if g j then 0 else 1)) ≤ mc m (((∑ x ∈ range 4, if f x then 0 else 1) + 8 * ∑ j ∈ range 4, if h j then 0 else 1) % 8)
    exact ⟨by omega, (MM m).mono (by rw [Fin.val_ofNat]; omega), (MM m).mono (by rw [Fin.val_ofNat]; /-> ⊢ (∑ j ∈ range 4, if g j then 0 else 1) % 5 ≤ ((∑ x ∈ range 4, if f x then 0 else 1) + 8 * ∑ j ∈ range 4, if h j then 0 else 1) % 8 -/ omega)⟩
  refine f fun j q => ?_; obtain ⟨C, a, c⟩ := a j q
  --> j : ℕ;  q : j < 4;  C : ℝ;  a : |C - cum m j r| ≤ band m k / om j * eps m r
  --> c : uniform d t < C ↔ uniform d t < Cp p j
  --> ⊢ (ru d t < thL (cumB m k j (meetI R (iv (2 * m) 0 7))) → uniform d t < Cp p j) ∧ (uniform d t < Cp p j → ru d t < thH (cumB m k j (meetI R (iv (2 * m) 0 7))))
  replace I := I.meet (b := iv (2 * m) 0 7) (by simpa [iv] using In.ivl h); have z := eps_pos m r
  --> I : In r (meetI R (iv (2 * m) 0 7));  z : 0 < eps m r
  rw [← div_le_iff₀ z, ← abs_of_pos z, ← abs_div] at a
  --> a : |(C - cum m j r) / eps m r| ≤ band m k / om j
  have := ((In.cum (m := m) (k := j) I).add ((In.ivl (abs_le.1 a)).mul (.eps (m := m) I))).1
  rw [div_mul_cancel₀ _ z.ne', add_sub_cancel, ← bI, ← cumB] at this
  --> this : 0 < cumB m k j (meetI R (iv (2 * m) 0 7)) → C ≤ valI (hiI (cumB m k j (meetI R (iv (2 * m) 0 7)))) ∧ -C ≤ valI (loI (cumB m k j (meetI R (iv (2 * m) 0 7))))
  generalize cumB .. = x at this; rw [e, e, ← c]; delta thL thH; push_cast [csub', valI] at this u0 ⊢; clear * - this u0 u1; /-> u0 : 0 ≤ 33554432 * uniform d t;  x : ℕ;  this : 0 < x → C ≤ ↑(hiI x) / 33554432 - 32 ∧ -C ≤ ↑(loI x) / 33554432 - 32  ⊢ ((33554432 * uniform d t < if x = 0 then 0 else max (1073741824 - ↑(loI x)) 0) → uniform d t < C) ∧ (uniform d t < C → 33554432 * uniform d t < if x = 0 then 33554432 else max (↑(hiI x) - 1073741824) 0) -/ grind

abbrev GΩ := Lab × Draw
abbrev Pg : Measure GΩ := (ρ m).prod law
def gup (t : ℕ) (ω : GΩ) (u : unitInterval) : GΩ := (ω.1, update ω.2 ([], t) u)
@[simp] lemma uni_up (ω u) : uniform (gup t ω u).2 t' = if t' = t then u.1 else uniform ω.2 t' := by simp [uniform, gup, update, apply_ite Subtype.val]
lemma int_up (t) (F : GΩ → ℝ) (h : BM F) : ∫ ω, F ω ∂Pg m = ∫ ω, (∫ u, F (gup t ω u)) ∂Pg m := by
  have : MeasurePreserving (fun p : GΩ × unitInterval => gup t p.1 p.2) ((Pg m).prod volume) (Pg m) :=
    ((MeasurePreserving.id (ρ m)).prod (resample (fun _ => (volume : Measure unitInterval)) (fun _ => volume) (([] : List ℕ), t) (by simp))).comp (measurePreserving_prodAssoc ..)
  nth_rw 1 [← this.2]; /-> ⊢ ∫ (ω : GΩ), F ω ∂Measure.map (fun p => gup t p.1 p.2) ((Pg m).prod volume) = … -/ rw [integral_map this.aemeasurable h.1.aestronglyMeasurable, integral_prod _ (h.comp this.1).int]
open Classical in
def run : ℕ → ℕ → GΩ → Lab
  | 0, _, ω => ω.1
  | n + 1, t, ω => if h : ∃ b, Ins 0 t b then update (run n (t + 1) ω) h.choose (pick (ps m h.choose (run n (t + 1) ω)) (uniform ω.2 t)) else run n (t + 1) ω
@[fun_prop] lemma bCp (b k) : BM fun l => Cp (ps m b l) k := by unfold Cp; /-> ⊢ BM fun l => ∑ j, ps m b l j * if ↑j ≤ k then 1 else 0 -/ fun_prop
lemma run_spec (n t) : Measurable (run m n t) ∧ (∀ t' < t, ∀ ω u, run m n t (gup t' ω u) = run m n t ω) ∧ ∀ f, BM f → ∫ ω, f (run m n t ω) ∂Pg m = ∫ l, f l ∂ρ m := by
  induction n generalizing t with
  --> ⊢ Measurable (run m 0 t) ∧ (∀ t' < t, ∀ (ω : GΩ) (u : ↑unitInterval), run m 0 t (gup t' ω u) = run m 0 t ω) ∧ ∀ (f : Lab → ℝ), BM f → ∫ (ω : GΩ), f (run m 0 t ω) ∂Pg m = ∫ (l : Lab), f l ∂ρ m
  | zero => exact ⟨measurable_fst, by simp [run, gup, integral_fun_fst]⟩
  | succ n ih =>
  --> ih : ∀ (t : ℕ), Measurable (run m n t) ∧ (∀ t' < t, ∀ (ω : GΩ) (u : ↑unitInterval), run m n t (gup t' ω u) = run m n t ω) ∧ ∀ (f : Lab → ℝ), BM f → ∫ (ω : GΩ), f (run m n t ω) ∂Pg m = ∫ (l : Lab), f l ∂ρ m
  --> ⊢ Measurable (run m (n + 1) t) ∧ (∀ t' < t, ∀ (ω : GΩ) (u : ↑unitInterval), run m (n + 1) t (gup t' ω u) = run m (n + 1) t ω) ∧ ∀ (f : Lab → ℝ), BM f → ∫ (ω : GΩ), f (run m (n + 1) t ω) ∂Pg m = ∫ (l : Lab), f l ∂ρ m
  obtain ⟨a, b, c⟩ := ih (t + 1)
  --> a : Measurable (run m n (t + 1))
  --> b : ∀ t' < t + 1, ∀ (ω : GΩ) (u : ↑unitInterval), run m n (t + 1) (gup t' ω u) = run m n (t + 1) ω
  --> c : ∀ (f : Lab → ℝ), BM f → ∫ (ω : GΩ), f (run m n (t + 1) ω) ∂Pg m = ∫ (l : Lab), f l ∂ρ m
  have : Measurable (run m (n + 1) t) := by
    show Measurable (run _ _ _ ·); simp only [run]; split_ifs; swap; /-> h✝ : ¬∃ b, Ins 0 t b  ⊢ Measurable fun x => run m n (t + 1) x -/ exact a
    --> h✝ : ∃ b, Ins 0 t b
    --> ⊢ Measurable fun x => update (run m n (t + 1) x) h✝.choose (pick (ps m h✝.choose (run m n (t + 1) x)) (uniform x.2 t))
    exact measurable_update'.comp (a.prodMk ((measurable_from_nat (f := Fin.ofNat 5)).comp (Finset.measurable_sum _ fun _ _ =>
      .ite (measurableSet_lt (by fun_prop) ((bCp ..).1.comp a)) (by simp) (by simp))))
  refine ⟨this, fun t' h => by simp [run, b t' (by omega), h.ne'], fun f h => ?_⟩
  --> f : Lab → ℝ;  h : BM f
  rw [int_up m t _ (h.comp this)]; simp only [run, b t (by simp), uni_up, if_true]; split_ifs with p; swap; /-> p : ¬∃ b, Ins 0 t b  ⊢ ∫ (ω : GΩ), ∫ (u : ↑unitInterval), f (run m n (t + 1) ω) ∂Pg m = ∫ (l : Lab), f l ∂ρ m -/ simp [c f h]
  --> p : ∃ b, Ins 0 t b
  --> ⊢ ∫ (ω : GΩ), ∫ (u : ↑unitInterval), f (update (run m n (t + 1) ω) p.choose (pick (ps m p.choose (run m n (t + 1) ω)) ↑u)) ∂Pg m = ∫ (l : Lab), f l ∂ρ m
  rw [res m p.choose f, ← c _ (by fun_prop)]; /-> ⊢ … = ∫ (ω : GΩ), ∑ j, ps m p.choose (run m n (t + 1) ω) j * f (update (run m n (t + 1) ω) p.choose j) ∂Pg m -/ exact icongr fun _ => (ps_pm ..).pick fun j => f (update _ _ j)
/-- The labels after the updates with indices at least `t`, which are made in decreasing order. -/
@[irreducible] def sg (t : ℕ) := run m (4398046511104 - t) t
@[fun_prop] lemma msg (t) : Measurable (sg m t) := by rw [sg]; /-> ⊢ Measurable (run m (4398046511104 - t) t) -/ exact (run_spec ..).1
@[simp] lemma sg_up (h : t' < t) (ω u) : sg m t (gup t' ω u) = sg m t ω := by rw [sg, (run_spec ..).2.1 _ h]
lemma sg_law (t) {f} (h : BM f) : ∫ ω, f (sg m t ω) ∂Pg m = ∫ l, f l ∂ρ m := by rw [sg, (run_spec ..).2.2 f h]
lemma Ins.at (h : Ins k t b) (ω) : sg m t ω = update (sg m (t + 1) ω) b (pick (ps m b (sg m (t + 1) ω)) (uniform ω.2 t)) := by
  have p : ∃ b, Ins 0 t b := ⟨b, h.le k.zero_le⟩
  rw [sg, sg, show _ - t = 4398046511104 - (t + 1) + 1 by have := h.1; omega, run, dif_pos p, (p.choose_spec.eq h).2 rfl]
lemma Ins.far {z} (h : Ins k (t + z) b) (p : z < 274877906944) (ω) : sg m t ω b = sg m (t + z) ω b := by
  induction z generalizing t with
  --> h : Ins k (t + 0) b;  p : 0 < 274877906944  ⊢ sg m t ω b = sg m (t + 0) ω b
  | zero => rfl
  | succ z ih =>
  --> ih : ∀ {t : ℕ}, Ins k (t + z) b → z < 274877906944 → sg m t ω b = sg m (t + z) ω b
  --> h : Ins k (t + (z + 1)) b;  p : z + 1 < 274877906944  ⊢ sg m t ω b = sg m (t + (z + 1)) ω b
  rw [← add_assoc, add_right_comm] at h ⊢; rw [← ih h (by omega), sg, sg, show _ - t = 4398046511104 - (t + 1) + 1 by have := h.1; omega, run]
  --> h : Ins k (t + 1 + z) b
  --> ⊢ (if h : ∃ b, Ins 0 t b then update (run m (4398046511104 - (t + 1)) (t + 1) ω) h.choose (pick (ps m h.choose (run m (4398046511104 - (t + 1)) (t + 1) ω)) (uniform ω.2 t)) else run m (4398046511104 - (t + 1)) (t + 1) ω) b = run m (4398046511104 - (t + 1)) (t + 1) ω b
  split_ifs with q; rw [Function.update_of_ne]; rw [Ne, h.eq q.choose_spec]; omega; /-> q : ¬∃ b, Ins 0 t b  ⊢ run m (4398046511104 - (t + 1)) (t + 1) ω b = run m (4398046511104 - (t + 1)) (t + 1) ω b -/ rfl

/-- `P` holds outside an event of probability `Λm * p` that doesn't depend on the updates below `t`. -/
def Whp (t : ℕ) (p : ℝ) (P : GΩ → Prop) : Prop := ∃ F, BM F ∧ (∀ t' < t, ∀ ω u, F (gup t' ω u) = F ω) ∧ ∫ ω, F ω ∂Pg m ≤ Λm * p ∧ ∀ ω, 0 ≤ F ω ∧ (F ω < 1 → P ω)
namespace Whp
variable {m} {p q : ℝ} {P Q : GΩ → Prop}
lemma mono (h : Whp m t p P) (k : ∀ ω, P ω → Q ω) (l : t' ≤ t := by omega) : Whp m t' p Q :=
  h.imp fun _ ⟨a, b, c, d⟩ => ⟨a, fun t h => b t (by omega), c, fun ω => (d ω).imp_right (k ω ∘ ·)⟩
lemma and (h : Whp m t p P) (k : Whp m t q Q) : Whp m t (p + q) fun ω => P ω ∧ Q ω := by
  obtain ⟨F, a, b, c, d⟩ := h; obtain ⟨G, e, f, g, h⟩ := k
  --> F : GΩ → ℝ;  a : BM F;  b : ∀ t' < t, ∀ (ω : GΩ) (u : ↑unitInterval), F (gup t' ω u) = F ω
  --> c : ∫ (ω : GΩ), F ω ∂Pg m ≤ Λm * p;  d : ∀ (ω : GΩ), 0 ≤ F ω ∧ (F ω < 1 → P ω);  G : GΩ → ℝ;  e : BM G
  --> f : ∀ t' < t, ∀ (ω : GΩ) (u : ↑unitInterval), G (gup t' ω u) = G ω
  --> g : ∫ (ω : GΩ), G ω ∂Pg m ≤ Λm * q;  h : ∀ (ω : GΩ), 0 ≤ G ω ∧ (G ω < 1 → Q ω)
  exact ⟨_, a.add e, by simp +contextual [b, f], by blin; linarith, fun ω => by have := And.intro (d ω) (h ω); clear * - this; /-> ω : GΩ;  this : (0 ≤ F ω ∧ (F ω < 1 → P ω)) ∧ 0 ≤ G ω ∧ (G ω < 1 → Q ω)  ⊢ 0 ≤ F ω + G ω ∧ (F ω + G ω < 1 → (fun ω => P ω ∧ Q ω) ω) -/ grind⟩
lemma zero (h : ∀ ω, P ω) : Whp m t 0 P := ⟨_, .const 0, by simp [h]⟩
lemma one : Whp m t 1 P := ⟨_, .const 1, by simp [one_le_Λm]⟩
lemma all {n} {p : ℕ → ℝ} {P : ℕ → GΩ → Prop} (h : ∀ i < n, Whp m t (p i) (P i)) : Whp m t (∑ i ∈ range n, p i) fun ω => ∀ i < n, P i ω := by
  induction n with
  --> h : ∀ i < 0, Whp m t (p i) (P i)  ⊢ Whp m t (∑ i ∈ range 0, p i) fun ω => ∀ i < 0, P i ω
  | zero => exact zero (by simp)
  --> ih : (∀ i < n, Whp m t (p i) (P i)) → Whp m t (∑ i ∈ range n, p i) fun ω => ∀ i < n, P i ω
  --> h : ∀ i < n + 1, Whp m t (p i) (P i)
  --> ⊢ Whp m t (∑ i ∈ range (n + 1), p i) fun ω => ∀ i < n + 1, P i ω
  | succ n ih => simp only [Nat.forall_lt_succ_right, sum_range_succ] at h ⊢; /-> h : (∀ m_1 < n, Whp m t (p m_1) (P m_1)) ∧ Whp m t (p n) (P n)  ⊢ Whp m t (∑ i ∈ range n, p i + p n) fun ω => (∀ m < n, P m ω) ∧ P n ω -/ exact (ih h.1).and h.2
lemma cond (h : Whp m (t + 1) p P) (w : Ins k t b) : Whp m t (unc m * p) fun ω => lab0 m (ru ω.2 t) % 9 ≠ 0 → P ω := by
  obtain ⟨F, a, b, c, d⟩ := h; delta ru unc; rw [min_eq_left (by have := w.1; omega), Nat.cast_sum]
  --> w : Ins k t b✝;  F : GΩ → ℝ;  a : BM F
  --> b : ∀ t' < t + 1, ∀ (ω : GΩ) (u : ↑unitInterval), F (gup t' ω u) = F ω
  --> c : ∫ (ω : GΩ), F ω ∂Pg m ≤ Λm * p;  d : ∀ (ω : GΩ), 0 ≤ F ω ∧ (F ω < 1 → P ω)
  --> ⊢ Whp m t ((∑ x ∈ range 33554432, ↑(if lab0 m x % 9 ≠ 0 then 1 else 0)) / 33554432 * p) fun ω => lab0 m (Chance.randint ω.2 t 33554432) % 9 ≠ 0 → P ω
  obtain ⟨n, e⟩ : ∃ n : ℕ, 33554432 = n := ⟨_, rfl⟩
  rw [e, show (33554432 : ℝ) = n by simp [← e]]; replace e : 0 < n := by omega
  --> ⊢ Whp m t ((∑ x ∈ range n, …) / ↑n * p) fun ω => lab0 m (Chance.randint ω.2 t n) % 9 ≠ 0 → P ω
  let χ (u) : ℝ := (if lab0 m u % 9 ≠ 0 then 1 else 0 : ℕ)
  have B : BM χ := .of (a := 0) (b := 1) fun _ => by simp only [χ]; /-> ⊢ 0 ≤ ↑(if lab0 m x✝ % 9 ≠ 0 then 1 else 0) ∧ ↑(if lab0 m x✝ % 9 ≠ 0 then 1 else 0) ≤ 1 -/ split_ifs <;> simp
  have : ∫ d, χ (Chance.randint d t n) ∂law = (∑ u ∈ range n, χ u) / n := by
    rw [← integral_map (by fun_prop) B.1.aestronglyMeasurable, integral_countable' B.int, sum_div]; simp only [map_measureReal_apply (Chance.measurable_randint t n) trivial]
    --> ⊢ ∑' (x : ℕ), law.real ((fun d => Chance.randint d t n) ⁻¹' {x}) • χ x = ∑ i ∈ range n, χ i / ↑n
    rw [tsum_eq_sum (s := range n) fun k h => by
      --> w : Ins k✝ t b✝;  h : k ∉ range n  ⊢ law.real ((fun d => Chance.randint d t n) ⁻¹' {k}) • χ k = 0
      rw [Set.preimage_singleton_eq_empty.2 fun ⟨_, p⟩ => h (by simp [← p, Chance.randint_lt, e])]; /-> ⊢ law.real ∅ • χ k = 0 -/ simp]
    --> ⊢ ∑ b ∈ range n, law.real ((fun d => Chance.randint d t n) ⁻¹' {b}) • χ b = ∑ i ∈ range n, χ i / ↑n
    exact sum_congr rfl fun k h => (congrArg (· * χ k) (Chance.law_randint t (mem_range.1 h))).trans (by ring)
  have A : BM fun ω : GΩ => χ (Chance.randint ω.2 t n) * F ω := (B.comp (by fun_prop)).mul a
  refine ⟨_, A, fun t' h => by simp [Chance.randint, h.ne', b t' (by omega)], ?_, fun ω => by have := d ω; simp only [χ]; /-> ω : GΩ;  this : 0 ≤ F ω ∧ (F ω < 1 → P ω)  ⊢ 0 ≤ ↑(if … then 1 else 0) * F ω ∧ (↑(if lab0 m (Chance.randint ω.2 t n) % 9 ≠ 0 then 1 else 0) * F ω < 1 → lab0 m (Chance.randint ω.2 t n) % 9 ≠ 0 → P ω) -/ split_ifs with h <;> simp +contextual [h, this]⟩
  --> ⊢ ∫ (ω : GΩ), χ (Chance.randint ω.2 t n) * F ω ∂Pg m ≤ Λm * …
  grw [mul_left_comm, ← c, int_up m t _ A, ← integral_const_mul]; refine (icongr fun ω => ?_).le
  --> ω : GΩ  ⊢ ∫ (u : ↑unitInterval), χ (Chance.randint (gup t ω u).2 t n) * F (gup t ω u) = … * F ω
  … (left out)
    integral_map (measurable_pi_apply _).aemeasurable (B.comp (by unfold gup; fun_prop)).1.aestronglyMeasurable]; simp only [Chance.randint, uni_up, if_true]; rfl
end Whp
lemma band_pos (h : k < 6) : 0 < band m k := NJf.1.1.2.1 m hm.1 k h
lemma Ins.bnd (w : Ins k' t b) (h : k < 5) : Whp m t (fb m k) fun ω => ∀ R, In (rb (cn(m) (sg m t ω)) b) R → Cd m (cut m k (ru ω.2 t) R) (cn(m) (sg m t ω) b) := by
  have β0 := band_pos m h.step; let β (j l) := band m k / om j * eps m (rb (cn(m) l) b)
  --> β0 : 0 < band m k
  have β1 (j l) : 0 < β j l := mul_pos (div_pos β0 (om1 j).2) (eps_pos ..)
  have (j : _) : Measurable (β j) := BM.m (by fun_prop)
  let C (j l) := Cp (ps m b l) j; let D (j l) := max (min (C j l) (Cp (pp m (rb (cn(m) l) b)) j + β j l)) (Cp (pp m (rb (cn(m) l) b)) j - β j l)
  have (j : _) : Measurable (C j) := (bCp ..).1
  have (j : _) : Measurable (D j) := by unfold D C Cp; have := (bps m b · |>.1); /-> this : ∀ (x : Fin 5), Measurable fun x_1 => ps m b x_1 x  ⊢ Measurable fun l => max (min (∑ j_1, ps m b l j_1 * if ↑j_1 ≤ j then 1 else 0) ((∑ j_1, pp m (rb (cn(m) l) b) j_1 * if ↑j_1 ≤ j then 1 else 0) + β j l)) ((∑ j_1, pp m (rb (cn(m) l) b) j_1 * if ↑j_1 ≤ j then 1 else 0) - β j l) -/ fun_prop
  let F (j l u) := lt1 u (max (C j l) (D j l)) - lt1 u (min (C j l) (D j l))
  have B : BM fun ω => ∑ j ∈ range 4, F j (sg m (t + 1) ω) (uniform ω.2 t) := by clear_value C D; fun_prop
  have z (j l u) : 0 ≤ F j l u ∧ (F j l u < 1 → (u < D j l ↔ u < C j l)) := by simp only [F, lt1]; clear_value C D; clear * -; /-> ⊢ (0 ≤ (if u < max (C j l) (D j l) then 1 else 0) - if u < min (C j l) (D j l) then 1 else 0) ∧ (((if u < max (C j l) (D j l) then 1 else 0) - if u < min (C j l) (D j l) then 1 else 0) < 1 → (u < D j l ↔ u < C j l)) -/ grind
  have A := B.add (g := fun ω => 1 - lt1 (uniform ω.2 t) 1) (by fun_prop)
  --> A : BM fun x => ∑ j ∈ range 4, F j (sg m (t + 1) x) (uniform x.2 t) + (1 - lt1 (uniform x.2 t) 1)
  refine ⟨_, A, fun t' h => by simp [h.ne', h.le], ?_, fun ω => ?_⟩
  --> ⊢ ∫ (ω : GΩ), ∑ j ∈ range 4, F j (sg m (t + 1) ω) (uniform ω.2 t) + (1 - lt1 (uniform ω.2 t) 1) ∂Pg m ≤ Λm * fb m k
  · grw [fb, ← XW_band m b β0, ← sg_law m (t + 1) (by fun_prop), int_up m t _ A]
    --> ⊢ ∫ (ω : GΩ), ∫ (u : ↑unitInterval), ∑ j ∈ range 4, F j (sg m (t + 1) (gup t ω u)) (uniform (gup t ω u).2 t) + (1 - lt1 (uniform (gup t ω u).2 t) 1) ∂Pg m ≤ ∫ (ω : GΩ), max (XW m b (sg m (t + 1) ω) - band m k * eps m (rb (cn(m) (sg m (t + 1) ω)) b)) 0 ∂Pg m
    refine integral_mono_of_nonneg (.of_forall fun _ => integral_nonneg fun _ => add_nonneg (sum_nonneg (by simp [z])) (by simp [lt1_mem]))
      (BM.comp (f := fun l => max (XW m b l - band m k * eps m (rb (cn(m) l) b)) 0) (by fun_prop) (msg ..)).int (.of_forall fun ω => ?_)
    --> ω : GΩ  ⊢ (fun ω => …) ω ≤ (fun ω => …) ω
    simp only [uni_up, if_true, sg_up m t.lt_add_one, F]; generalize sg m _ ω = l; blin; simp only [int_lt1]
    --> l : Lab
    --> ⊢ ∑ x ∈ range 4, (max (min 1 (max (C x l) (D x l))) 0 - max (min 1 (min (C x l) (D x l))) 0) + (1 - max (min 1 1) 0) ≤ max (XW m b l - band m k * eps m (rb (cn(m) l) b)) 0
    have p := mul_pos β0 (eps_pos m (rb (cn(m) l) b))
    --> p : 0 < band m k * eps m (rb (cn(m) l) b)
    grw [sum_le_sum (g := fun j => max (|DC m b l j| * om j - band m k * eps m (rb (cn(m) l) b)) 0) fun j _ => ?_]
    --> ⊢ ∑ i ∈ range 4, max (|DC m b l i| * om i - band m k * eps m (rb (cn(m) l) b)) 0 + (1 - max (min 1 1) 0) ≤ …
    · have q (j) := mul_nonneg (abs_nonneg (DC m b l j)) (om1 j).2.le
      --> q : ∀ (j : ℕ), 0 ≤ |DC m b l j| * om j
      generalize band m k * _ = x at p; simp only [XW, sum_range_succ, sum_range_zero]
      --> x : ℝ;  p : 0 < x
      --> ⊢ 0 + max (|DC m b l 0| * om 0 - x) 0 + max (|DC m b l 1| * om 1 - x) 0 + max (|DC m b l 2| * om 2 - x) 0 + max (|DC m b l 3| * om 3 - x) 0 + (1 - max (min 1 1) 0) ≤ max (0 + |DC m b l 0| * om 0 + |DC m b l 1| * om 1 + |DC m b l 2| * om 2 + |DC m b l 3| * om 3 - x) 0
      have := And.intro (And.intro (q 0) (q 1)) (And.intro (q 2) (q 3)); clear * - this p; /-> this : (0 ≤ |DC m b l 0| * om 0 ∧ 0 ≤ |DC m b l 1| * om 1) ∧ 0 ≤ |DC m b l 2| * om 2 ∧ 0 ≤ |DC m b l 3| * om 3 -/ grind (splits := 40)
    --> j : ℕ;  x✝ : j ∈ range 4
    --> ⊢ max (min 1 (max (C j l) (D j l))) 0 - max (min 1 (min (C j l) (D j l))) 0 ≤ max (|DC m b l j| * om j - band m k * eps m (rb (cn(m) l) b)) 0
    trans max (|DC m b l j| - β j l) 0 * 1
    --> ⊢ max (min 1 (max (C j l) (D j l))) 0 - max (min 1 (min (C j l) (D j l))) 0 ≤ max (|DC m b l j| - β j l) 0 * 1
    · have := β1 j l; simp only [D, DC, C]; generalize Cp (ps m b l) j = x, Cp _ j = y, β j l = z at this; clear * - this; /-> y z : ℝ;  this : 0 < z  ⊢ max (min 1 (max y (max (min y (Cp (pp m (rb (cn(m) l) b)) j + z)) (Cp (pp m (rb (cn(m) l) b)) j - z)))) 0 - max (min 1 (min y (max (min y (Cp (pp m (rb (cn(m) l) b)) j + z)) (Cp (pp m (rb (cn(m) l) b)) j - z)))) 0 ≤ max (|y - Cp (pp m (rb (cn(m) l) b)) j| - z) 0 * 1 -/ grind (splits := 40)
    --> ⊢ max (|DC m b l j| - β j l) 0 * 1 ≤ max (|DC m b l j| * om j - band m k * eps m (rb (cn(m) l) b)) 0
    have := (om1 j).2; grw [(om1 j).1, max_mul_of_nonneg _ _ this.le]; apply le_of_eq; congr 1 <;> simp [β]; /-> this : 0 < om j  ⊢ (|DC m b l j| - band m k / om j * eps m (rb (cn(m) l) b)) * om j = |DC m b l j| * om j - band m k * eps m (rb (cn(m) l) b) -/ field
  --> ω : GΩ
  --> ⊢ 0 ≤ ∑ j ∈ range 4, F j (sg m (t + 1) ω) (uniform ω.2 t) + (1 - lt1 (uniform ω.2 t) 1) ∧ (∑ j ∈ range 4, F j (sg m (t + 1) ω) (uniform ω.2 t) + (1 - lt1 (uniform ω.2 t) 1) < 1 → (fun ω => …) ω)
  have p := sum_nonneg (s := range 4) fun j _ => (z j (sg m (t + 1) ω) (uniform ω.2 t)).1
  --> p : 0 ≤ ∑ i ∈ range 4, F i (sg m (t + 1) ω) (uniform ω.2 t)
  have q := (lt1_mem (uniform ω.2 t) 1).2
  --> q : lt1 (uniform ω.2 t) 1 ≤ 1
  refine ⟨by linarith, fun a R I => ?_⟩; rw [w.at m] at I ⊢; simp at I ⊢
  --> a : ∑ j ∈ range 4, F j (sg m (t + 1) ω) (uniform ω.2 t) + (1 - lt1 (uniform ω.2 t) 1) < 1;  R : ℕ
  --> I : In (rb (cn(m) (sg m (t + 1) ω)) b) R
  --> ⊢ Cd m (cut m k (ru ω.2 t) R) (mc m ↑(pick (ps m b (sg m (t + 1) ω)) (uniform ω.2 t)))
  refine cut_spec m (rg ..) I w (by_contra fun h => by simp only [lt1, if_neg h] at a; linarith) fun j h => ⟨_, ?_, (z ..).2 ?_⟩
  --> j : ℕ;  h : j < 4
  --> ⊢ |D j (sg m (t + 1) ω) - cum m j (rb (cn(m) (sg m (t + 1) ω)) b)| ≤ band m k / om j * eps m (rb (cn(m) (sg m (t + 1) ω)) b)
  · rw [(rg ..).cum h]; change _ ≤ β j _; have := β1 j (sg m (t + 1) ω); simp only [D]; generalize C j _ = x, Cp _ j = y, β j _ = z at this; clear * - this; /-> x y z : ℝ;  this : 0 < z  ⊢ |max (min x (y + z)) (y - z) - y| ≤ z -/ grind
  --> j : ℕ;  h : j < 4  ⊢ F j (sg m (t + 1) ω) (uniform ω.2 t) < 1
  · linarith [single_le_sum (fun j _ => (z j (sg m (t + 1) ω) (uniform ω.2 t)).1) (mem_range.2 h)]

def lb (k m : ℕ) (d : Draw) (t : ℕ) : ℕ := if k = 0 then lab0 m (ru d t) else lab k m d t
lemma lb_succ (k m d t) : ∃ S : Sol, lb (k + 1) m d t = (if lb k m d t % 9 = 0 then lb k m d t else cut m (k + 1) (ru d t) S.Q) ∧ S.T = t % 4 ∧ S.g = k + 1 ∧ S.m = m ∧
    (lb k m d t % 9 ≠ 0 → S.nb = gp (k + 1) 0 ∧ S.ns = gp (k + 1) (1 + t % 4 / 3)) ∧
    ∀ i, lev (k + 1) i ≤ k → S.cd i = if off (t % 4) i = 0 then 56 else code (k + 1) i m d (t + off (t % 4) i) := by
  rw [lb, if_neg k.succ_ne_zero, lab.eq_def]; extract_lets; expose_names
  --> old T1 g1 nb1 ns1 : ℕ;  cd1 : ℕ → ℕ
  --> o1 nu1 nv1 ta01 ta11 ta21 ta31 tq1 tf01 tf11 tf21 tf31 ts01 ts11 tp1 : ℕ;  cz1 sc1 wt1 : ℕ → ℕ
  --> it1 : ℕ;  rw1 fg1 fl1 py1 ps1 fm1 vv1 ff1 ev1 ef1 : ℕ → ℕ;  Ef1 Ev1 Q1 : ℕ
  --> ⊢ ∃ S, ((if old % 9 = 0 then old else cut m (k + 1) (ru d t) Q1) = …) ∧ …
  rw [show lb k m d t = old by cases k <;> simp [lb, old]]
  --> ⊢ ∃ S, (… = if old % 9 = 0 then old else cut m (k + 1) (ru d t) S.Q) ∧ S.T = t % 4 ∧ S.g = k + 1 ∧ S.m = m ∧ (old % 9 ≠ 0 → …) ∧ …
  exact ⟨⟨T1, g1, m, nb1, ns1, cd1, py1, fl1⟩, rfl, rfl, rfl, rfl, fun h => ⟨if_neg h, if_neg h⟩, fun i h => by simp [cd1, code, T1, h]⟩
lemma code_eq (g i m d t) : code g i m d t = lb (lev g i) m d t := by
  simp only [code]; generalize lev g i = k; by_cases h : lab0 m (ru d t) % 9 = 0; swap; /-> k : ℕ;  h : ¬lab0 m (ru d t) % 9 = 0  ⊢ (if lab0 m (ru d t) % 9 ≠ 0 ∧ 0 < k then lab k m d t else lab0 m (ru d t)) = lb k m d t -/ cases k <;> simp [lb, h]
  --> k : ℕ;  h : lab0 m (ru d t) % 9 = 0
  --> ⊢ (if lab0 m (ru d t) % 9 ≠ 0 ∧ 0 < k then lab k m d t else lab0 m (ru d t)) = lb k m d t
  rw [if_neg (·.1 h)]; induction k with
  --> ⊢ lab0 m (ru d t) = lb 0 m d t
  | zero => exact (if_pos rfl).symm
  --> ih : lab0 m (ru d t) = lb k m d t  ⊢ lab0 m (ru d t) = lb (k + 1) m d t
  | succ k ih => obtain ⟨_, e, -⟩ := lb_succ k m d t; /-> w✝ : Sol;  e : lb (k + 1) m d t = if lb k m d t % 9 = 0 then lb k m d t else cut m (k + 1) (ru d t) w✝.Q -/ rw [e, ← ih, if_pos h]
lemma geo_le {g} (h : g < 64) (k : T < 4) : gp g 0 ≤ nn T 0 := (NEf.1.1 g (NJf.1.1.1 ▸ h) T k).2.2.1
lemma Q_sh (c) [Ell c] (b : Bond) : QQ (sh b.1 c) (xT b.2) (xT b.2) = PP c (δ b) b := by simpa [xT, sh] using congrFun (P_shδ (Λ := .univ) (c := c) b.1 (0, b.2)) (0, b.2)
theorem Ins.lab (w : Ins k t b) (h : k < 5) : Whp m t (Numerics.pw k m) fun ω => ∀ j ≤ k, Cd m (lb j m ω.2 t) (cn(m) (sg m t ω) b) := by
  induction k using Nat.strong_induction_on generalizing t b with | _ k ih
  --> ih : ∀ m_1 < k, ∀ {t : ℕ} {b : Bond}, Ins m_1 t b → m_1 < 5 → Whp m t (Numerics.pw m_1 m) fun ω => ∀ j ≤ m_1, Cd m (lb j m ω.2 t) (cn(m) (sg m t ω) b)
  have a := w.bnd m h; rw [Numerics.pw]; rcases k with _ | k
  --> ih : ∀ m_1 < 0, …;  w : Ins 0 t b;  h : 0 < 5
  --> a : Whp m t (fb m 0) fun ω => ∀ (R : ℕ), In (rb (cn(m) (sg m t ω)) b) R → Cd m (cut m 0 (ru ω.2 t) R) (cn(m) (sg m t ω) b)
  --> ⊢ Whp m t (fb m 0 + if 0 = 0 then 0 else Numerics.pw (0 - 1) m + unc m * ∑ i ∈ range (gp 0 0), (Numerics.pw (min (lev 0 i) (0 - 1)) m + ↑(if lev 0 i < 0 then 0 else 1))) fun ω => ∀ j ≤ 0, …
  · rw [if_pos rfl, add_zero]; refine a.mono fun ω h => ?_; simp only [Nat.le_zero, forall_eq]; convert h 0 .zero; have := hm.1; clear * - this
    --> ω : GΩ;  this : m < 2  ⊢ lb 0 m ω.2 t = cut m 0 (ru ω.2 t) 0
    interval_cases m <;> simp [lb, lab0, cut, sum_range_succ, meetI, thr, thA0, thA1, thA2, thA3, thA4, thA5, thA6, thA7, thB0, thB1, thB2, thB3, thB4, thB5, thB6, thB7]
  --> ih : ∀ m_1 < k + 1, …;  w : Ins (k + 1) t b;  h : k + 1 < 5
  --> a : Whp m t (fb m (k + 1)) fun ω => ∀ (R : ℕ), In (rb (cn(m) (sg m t ω)) b) R → Cd m (cut m (k + 1) (ru ω.2 t) R) (cn(m) (sg m t ω) b)
  --> ⊢ Whp m t (fb m (k + 1) + if k + 1 = 0 then 0 else Numerics.pw (k + 1 - 1) m + unc m * ∑ i ∈ range (gp (k + 1) 0), (Numerics.pw (min (lev (k + 1) i) (k + 1 - 1)) m + ↑(if lev (k + 1) i < k + 1 then 0 else 1))) fun ω => ∀ j ≤ k + 1, …
  have T : t % 4 = b.2 := by have := w.2.2; /-> this : ↑t % 274877906944 = (67108864 * b.1 0 + 16384 * b.1 1 + 4 * b.1 2 + ↑↑b.2) % 274877906944 -/ omega
  have n (i) (p : i < gp (k + 1) 0) := w.nx (T := b.2) (by omega) (by omega) (p.trans_le (geo_le (by omega) (by omega)))
  --> n : ∀ i < gp (k + 1) 0, Ins k (t + off (↑b.2) i) (XY.nx b (↑b.2) i)
  rw [if_neg k.succ_ne_zero, Nat.add_sub_cancel]
  --> ⊢ Whp m t (fb m (k + 1) + (Numerics.pw k m + unc m * ∑ i ∈ range (gp (k + 1) 0), (Numerics.pw (min (lev (k + 1) i) k) m + …))) …
  refine (a.and ((ih k (by simp) (w.le (by simp)) (by omega)).and (.cond (.all (P := fun i ω => lev (k + 1) i ≤ k ∧
    (off b.2 i ≠ 0 → Cd m (lb (lev (k + 1) i) m ω.2 (t + off b.2 i)) (cn(m) (sg m t ω) (XY.nx b b.2 i)))) fun i p => ?_) w))).mono fun ω ⟨a, o, c⟩ j J => ?_
  --> i : ℕ;  p : i < gp (k + 1) 0
  --> ⊢ Whp m (t + 1) … fun ω => lev (k + 1) i ≤ k ∧ (off (↑b.2) i ≠ 0 → Cd m (lb (lev (k + 1) i) m ω.2 (t + off (↑b.2) i)) (cn(m) (sg m t ω) (XY.nx b (↑b.2) i)))
  · have := ih (min (lev (k + 1) i) k) (by omega) ((n i p).le (by omega)) (by omega)
    --> this : Whp m (t + off (↑b.2) i) (Numerics.pw (min (lev (k + 1) i) k) m) fun ω => ∀ j ≤ min (lev (k + 1) i) k, Cd m (lb j m ω.2 (t + off (↑b.2) i)) (cn(m) (sg m (t + off (↑b.2) i) ω) (XY.nx b (↑b.2) i))
    replace : Whp m (t + 1) _ fun ω => off b.2 i ≠ 0 → Cd m (lb (min (lev (k + 1) i) k) m ω.2 (t + off b.2 i)) (cn(m) (sg m t ω) (XY.nx b b.2 i)) :=
      if z : off b.2 i ≠ 0 then this.mono fun ω h _ => by rw [Mix.cd, (n i p).far m (off_lt ..)]; /-> z : off (↑b.2) i ≠ 0;  ω : GΩ;  h : ∀ j ≤ min (lev (k + 1) i) k, Cd m (lb j m ω.2 (t + off (↑b.2) i)) (cn(m) (sg m (t + off (↑b.2) i) ω) (XY.nx b (↑b.2) i));  x✝ : off (↑b.2) i ≠ 0  ⊢ Cd m (lb (min (lev (k + 1) i) k) m ω.2 (t + off (↑b.2) i)) ((MM m).c ↑(sg m (t + off (↑b.2) i) ω (XY.nx b (↑b.2) i))) -/ exact h _ le_rfl
      else this.elim fun _ h => ⟨_, .const 0, by simp [z, (integral_nonneg (h.2.2.2 · |>.1)).trans h.2.2.1]⟩
    --> this : Whp m (t + 1) … fun ω => off (↑b.2) i ≠ 0 → Cd m (lb (min (lev (k + 1) i) k) m ω.2 (t + off (↑b.2) i)) (cn(m) (sg m t ω) (XY.nx b (↑b.2) i))
    split_ifs with q <;> push_cast; swap; /-> q : ¬lev (k + 1) i < k + 1  ⊢ Whp m (t + 1) (… + 1) … -/ exact (this.and .one).mono fun _ => (·.2)
    --> q : lev (k + 1) i < k + 1  ⊢ Whp m (t + 1) (… + 0) …
    exact (this.and (.zero fun _ => trivial)).mono fun _ h => ⟨by omega, min_eq_left (Nat.le_of_lt_succ q) ▸ h.1⟩
  --> ω : GΩ
  --> x✝ : (∀ (R : ℕ), In (rb (cn(m) (sg m t ω)) b) R → Cd m (cut m (k + 1) (ru ω.2 t) R) (cn(m) (sg m t ω) b)) ∧ (∀ j ≤ k, Cd m (lb j m ω.2 t) (cn(m) (sg m t ω) b)) ∧ (lab0 m (ru ω.2 t) % 9 ≠ 0 → ∀ i < gp (k + 1) 0, lev (k + 1) i ≤ k ∧ (off (↑b.2) i ≠ 0 → Cd m (lb (lev (k + 1) i) m ω.2 (t + off (↑b.2) i)) (cn(m) (sg m t ω) (XY.nx b (↑b.2) i))))
  --> j : ℕ;  J : j ≤ k + 1
  --> a : ∀ (R : ℕ), In (rb (cn(m) (sg m t ω)) b) R → Cd m (cut m (k + 1) (ru ω.2 t) R) (cn(m) (sg m t ω) b)
  --> o : ∀ j ≤ k, Cd m (lb j m ω.2 t) (cn(m) (sg m t ω) b)
  --> c : lab0 m (ru ω.2 t) % 9 ≠ 0 → ∀ i < gp (k + 1) 0, lev (k + 1) i ≤ k ∧ (off (↑b.2) i ≠ 0 → Cd m (lb (lev (k + 1) i) m ω.2 (t + off (↑b.2) i)) (cn(m) (sg m t ω) (XY.nx b (↑b.2) i)))
  obtain J | rfl := Nat.of_le_succ J; /-> J : j ≤ k -/ exact o j J
  --> J : k.succ ≤ k + 1  ⊢ Cd m (lb k.succ m ω.2 t) (cn(m) (sg m t ω) b)
  obtain ⟨S, e, e1, e2, e3, e4, e5⟩ := lb_succ k m ω.2 t; rw [e]; split_ifs with z; exact o k le_rfl
  --> S : Sol
  --> e : lb (k + 1) m ω.2 t = if lb k m ω.2 t % 9 = 0 then lb k m ω.2 t else cut m (k + 1) (ru ω.2 t) S.Q
  --> e1 : S.T = t % 4;  e2 : S.g = k + 1;  e3 : S.m = m
  --> e4 : lb k m ω.2 t % 9 ≠ 0 → S.nb = gp (k + 1) 0 ∧ S.ns = gp (k + 1) (1 + t % 4 / 3)
  --> e5 : ∀ (i : ℕ), lev (k + 1) i ≤ k → S.cd i = if off (t % 4) i = 0 then 56 else code (k + 1) i m ω.2 (t + off (t % 4) i)
  --> z : ¬lb k m ω.2 t % 9 = 0  ⊢ Cd m (cut m (k + 1) (ru ω.2 t) S.Q) (cn(m) (sg m t ω) b)
  replace c := c fun h => z (by
    --> h : lab0 m (ru ω.2 t) % 9 = 0  ⊢ lb k m ω.2 t % 9 = 0
    suffices ∀ k, lb k m ω.2 t % 9 = 0 from this k
    exact Nat.rec h fun k ih => by obtain ⟨_, e, -⟩ := lb_succ k m ω.2 t; rwa [e, if_pos ih])
  --> c : ∀ i < gp (k + 1) 0, lev (k + 1) i ≤ k ∧ (off (↑b.2) i ≠ 0 → Cd m (lb (lev (k + 1) i) m ω.2 (t + off (↑b.2) i)) (cn(m) (sg m t ω) (XY.nx b (↑b.2) i)))
  apply a; by_cases q : S.Q = 0; /-> q : S.Q = 0  ⊢ In (rb (cn(m) (sg m t ω)) b) S.Q -/ exact q ▸ .zero
  --> q : ¬S.Q = 0  ⊢ In (rb (cn(m) (sg m t ω)) b) S.Q
  rw [T] at e1 e4 e5; rw [rb, ← Q_sh, ← e1]
  --> e1 : S.T = ↑b.2;  e4 : lb k m ω.2 t % 9 ≠ 0 → S.nb = gp (k + 1) 0 ∧ S.ns = gp (k + 1) (1 + ↑b.2 / 3)
  --> e5 : ∀ (i : ℕ), lev (k + 1) i ≤ k → S.cd i = if off (↑b.2) i = 0 then 56 else code (k + 1) i m ω.2 (t + off (↑b.2) i)
  --> ⊢ In (QQ (sh b.1 (update (cn(m) (sg m t ω)) b 1)) (xT S.T) (xT S.T)) S.Q
  refine (Sol.Ok.spec ⟨by have := hm.1; simp [e1, e2, e4 z, NJf.1.1.1]; omega, fun i p => ?_, fun _ _ => out_bond (by omega) _⟩ q).1
  --> i : ℕ;  p : i < S.nb  ⊢ Cd S.m (S.cd i) (sh b.1 (update (cn(m) (sg m t ω)) b 1) (tq S.T 0 i))
  rw [(e4 z).1] at p; rw [e1, e3, e5 i (c i p).1, sh, ← XY.nx, Function.update_apply]
  --> p : i < gp (k + 1) 0
  --> ⊢ Cd m (if off (↑b.2) i = 0 then 56 else code (k + 1) i m ω.2 (t + off (↑b.2) i)) (if XY.nx b (↑b.2) i = b then 1 else cn(m) (sg m t ω) (XY.nx b (↑b.2) i))
  have := (n i p).eq w; have := off_lt b.2 i; simp only [show XY.nx b b.2 i = b ↔ off b.2 i = 0 by rw [(n i p).eq w]; /-> this✝ : XY.nx b (↑b.2) i = b ↔ (t + off (↑b.2) i) % 274877906944 = t % 274877906944;  this : off (↑b.2) i < 274877906944  ⊢ (t + off (↑b.2) i) % 274877906944 = t % 274877906944 ↔ off (↑b.2) i = 0 -/ omega]
  --> this✝ : XY.nx b (↑b.2) i = b ↔ (t + off (↑b.2) i) % 274877906944 = t % 274877906944
  --> this : off (↑b.2) i < 274877906944
  --> ⊢ Cd m … (if off (↑b.2) i = 0 then 1 else cn(m) (sg m t ω) (XY.nx b (↑b.2) i))
  split_ifs with z; simp; /-> z : ¬off (↑b.2) i = 0  ⊢ Cd m (code (k + 1) i m ω.2 (t + off (↑b.2) i)) (cn(m) (sg m t ω) (XY.nx b (↑b.2) i)) -/ exact code_eq .. ▸ (c i p).2 z

lemma rb_le (e) : ∃ (S : Finset Bond) (w : Bond → ℝ), ∑ b ∈ S, w b ^ 2 ≤ 2 / 9 ∧ ∀ l, rb (cn(0) l) e ≤ 0.112 + ∑ b ∈ S, w b ^ 2 * (cn(0) l b)⁻¹ := by
  have g := dip_grd e; have z : dip e e = 1 / 3 := by rw [← dip_norm e, g.eq _ _ (fun z _ => dv_dip e z) g.1, dot_δ]
  --> g : Grd Set.univ (dip e)
  let w := update (dip e) e 0
  have s : HasSum (w · ^ 2) (2 / 9) := by
    have := (hdot _ _ g.1 g.1).update e 0; norm_num [dip_norm, z] at this; /-> this : HasSum (update (fun i => dip e i * dip e i) e 0) (2 / 9) -/ exact this.congr_fun (by simp +contextual [w, update, sq])
  obtain ⟨S, h⟩ := (s.eventually_const_le (u := 0.22222) (by norm_num)).exists
  --> S : Finset Bond;  h : 0.22222 ≤ ∑ b ∈ S, (fun x => w x ^ 2) b
  refine ⟨S, w, sum_le_hasSum _ (by simp [sq_nonneg]) s, fun l => ?_⟩
  --> l : Lab
  let c := update (cn(0) l) e 1
  have := (((hdot _ _ (P_l2 .univ c (δ e)) g.1).mul_left 2).sub (hQ .univ c (δ e) (δ e))).le
    (((hasSum_ite_eq e (1 / 9)).add (s.mul_left 100)).add (hasSum_sum_of_ne_finset_zero (s := S) (f := fun b => if b ∈ S then w b ^ 2 * (cn(0) l b)⁻¹ - 100 * w b ^ 2 else 0) fun _ => (if_neg ·))) fun b => by
      --> b : Bond
      --> ⊢ 2 * (PP c (δ e) b * dip e b) - PP c (δ e) b * (c b * PP c (δ e) b) ≤ (if b = e then 1 / 9 else 0) + 100 * w b ^ 2 + if b ∈ S then w b ^ 2 * (cn(0) l b)⁻¹ - 100 * w b ^ 2 else 0
      trans dip e b ^ 2 * (c b)⁻¹; have := Ell.pos c b; field_simp; /-> this : 0 < c b  ⊢ PP c (δ e) b * c b * (2 * dip e b - PP c (δ e) b * c b) ≤ dip e b ^ 2 -/ linarith only [sq_nonneg (dip e b - c b * PP c (δ e) b)]
      --> ⊢ dip e b ^ 2 * (c b)⁻¹ ≤ …
      by_cases p : b = e <;> norm_num [w, c, p, z]; split_ifs; linarith only; grw [← Ell.lo (c := cn(0) l) b]; /-> p : ¬b = e;  h✝ : b ∉ S  ⊢ dip e b ^ 2 * (1 / 100)⁻¹ ≤ 100 * dip e b ^ 2 + 0 -/ linarith only
  --> this : 2 * dot (PP c (δ e)) (dip e) - QQ c (δ e) (δ e) ≤ 1 / 9 + 100 * (2 / 9) + ∑ b ∈ S, if b ∈ S then w b ^ 2 * (cn(0) l b)⁻¹ - 100 * w b ^ 2 else 0
  rw [(P_grd ..).eq _ _ (fun z _ => dv_dip e z) g.1] at this; simp [← mul_sum] at this; rw [rb]; /-> this : 2 * PP c (δ e) e ≤ 9⁻¹ + 100 * (2 / 9) + (∑ x ∈ S, w x ^ 2 * (cn(0) l x)⁻¹ - 100 * ∑ i ∈ S, w i ^ 2) + PP c (δ e) e  ⊢ PP (update (cn(0) l) e 1) (δ e) e ≤ 0.112 + ∑ b ∈ S, w b ^ 2 * (cn(0) l b)⁻¹ -/ linarith only [this, h]
lemma conc {w : Bond → ℝ} {κ : Bond → Fin 5 → ℝ} {M g p C : ℝ} {b : ℕ} (W : Summable w) (hM : ∑' e, w e ≤ M) (hw : ∀ e, 0 ≤ w e ∧ w e ≤ g) (hκ : ∀ e j, 0 ≤ κ e j ∧ κ e j ≤ p)
    (hC : ∀ l e, ∑ j, pp 0 (rb (cn(0) l) e) j * κ e j ≤ C + b / 5 * rb (cn(0) l) e) (C0 : 0 ≤ C) (n s G) :
    Whp 0 0 (tail n s (g * p * (1 + b : ℕ)) (M * fpA G C p b) (M * fpB G p b)) fun ω => ∃ A ≤ s, HasSum (fun e => w e * κ e (sg 0 0 ω e)) A := by
  have z (e j) := mul_nonneg (hw e).1 (hκ e j).1; have u (e j) := mul_le_mul_of_nonneg_left (hκ e j).2 (hw e).1
  --> z : ∀ (e : Bond) (j : Fin 5), 0 ≤ w e * κ e j;  u : ∀ (e : Bond) (j : Fin 5), w e * κ e j ≤ w e * p
  have S (l : Lab) := ((W.mul_right p).of_nonneg_of_le (fun e => z e (l e)) (u · _)).hasSum
  --> S : ∀ (l : Lab), HasSum (fun e => w e * κ e (l e)) (∑' (b : Bond), w b * κ b (l b))
  let χ (s) (l : Lab) := lt1 s (∑' e, w e * κ e (l e))
  have B (s) : BM (χ s) := by fun_prop
  have χ0 (s l) : 0 ≤ χ s l ∧ χ s l ≤ 1 := lt1_mem ..
  refine ⟨_, (B s).comp (msg 0 0), by simp, (sg_law 0 0 (B s)).trans_le ?_, fun ω => ⟨(χ0 ..).1, fun h => ⟨_, not_lt.1 fun k => h.ne (if_pos k), S _⟩⟩⟩
  --> ⊢ ∫ (l : Lab), χ s l ∂ρ 0 ≤ Λm * tail n s (g * p * ↑(1 + b)) (M * fpA G C p b) (M * fpB G p b)
  have β0 : 0 < fx G := by unfold fx; /-> ⊢ 0 < ↑(gp G 16 + 1) / 1073741824 -/ positivity
  have p0 := (hκ 0 0).1.trans (hκ 0 0).2; have M0 := (tsum_nonneg (hw · |>.1)).trans hM; have g0 := (hw 0).1.trans (hw 0).2
  --> p0 : 0 ≤ p;  M0 : 0 ≤ M;  g0 : 0 ≤ g
  have c1 := (NJf.1.2.2.2.2.2.2.2.1 1 one_lt_two).1; have c0 := mc_pos 0; have := c0 0
  --> c1 : 1 ≤ cm 0 1;  c0 : ∀ (j : ℕ), 0 < mc 0 j;  this : 0 < mc 0 0
  have x (e) := X_band 0 e β0; have D0 := (x 0).trans' (integral_nonneg fun _ => le_max_right ..)
  --> x : ∀ (e : Bond), ∫ (l : Lab), max (XX 0 e l - fx G) 0 ∂ρ 0 ≤ Λm * (ep2 0 / (4 * fx G) + mE 0 3)
  --> D0 : 0 ≤ Λm * (ep2 0 / (4 * fx G) + mE 0 3)
  have K (e) : BM fun l : Lab => κ e (l e) := .of fun _ => hκ ..
  have one {f : Fin 5 → ℝ} {q F} (e s) (h : ∀ j, 0 ≤ f j ∧ f j ≤ q) (_ : BM F) (k : ∀ l, ∑ j, pp 0 (rb (cn(0) l) e) j * f j ≤ F l) :
      ∫ l, f (l e) * χ s l ∂ρ 0 ≤ ∫ l, (F l + fx G * q) * χ (s - g * p) l ∂ρ 0 + q * (Λm * (ep2 0 / (4 * fx G) + mE 0 3)) := by
    have c (l j) : χ s (update l e j) ≤ χ (s - g * p) l := by
      have := (S (update l e j)).le ((S l).add (hasSum_ite_eq e (g * p))) fun b => by
        --> hC : ∀ (l : Lab) (e : Bond), ∑ j, pp 0 (rb (cn(0) l) e) j * κ e j ≤ C + ↑b✝ / 5 * rb (cn(0) l) e
        --> b : Bond  ⊢ w b * κ b (update l e j b) ≤ w b * κ b (l b) + if b = e then g * p else 0
        by_cases h : b = e <;> simp [h]; /-> h : b = e  ⊢ w e * κ e j ≤ w e * κ e (l e) + g * p -/ grw [u, ← z, (hw e).2, zero_add]
      --> this : ∑' (b : Bond), w b * κ b (update l e j b) ≤ ∑' (b : Bond), w b * κ b (l b) + g * p
      simp only [χ, lt1]; /-> ⊢ (if s < ∑' (e_1 : Bond), w e_1 * κ e_1 (update l e j e_1) then 1 else 0) ≤ if s - g * p < ∑' (e : Bond), w e * κ e (l e) then 1 else 0 -/ split_ifs <;> linarith
    have := (h 0).1.trans (h 0).2; clear_value χ; grw [← x e, res 0 e _ ((BM.of (f := fun l : Lab => f (l e)) fun _ => h _).mul (B s))]; bcol; simp only [Function.update_self]; refine bmono _ fun l => ?_
    --> this : 0 ≤ q;  l : Lab
    --> ⊢ ∑ x, ps 0 e l x * (f x * χ s (update l e x)) ≤ (F l + fx G * q) * χ (s - g * p) l + q * max (XX 0 e l - fx G) 0
    obtain ⟨a, b⟩ := χ0 (s - g * p) l; grw [(ps_pm 0 e l).mono fun j => mul_le_mul_of_nonneg_left (c l j) (h j).1]; simp only [← mul_assoc, ← sum_mul]
    --> hC : ∀ (l : Lab) (e : Bond), ∑ j, pp 0 (rb (cn(0) l) e) j * κ e j ≤ C + ↑b✝ / 5 * rb (cn(0) l) e
    --> a : 0 ≤ χ (s - g * p) l;  b : χ (s - g * p) l ≤ 1
    --> ⊢ (∑ i, ps 0 e l i * f i) * χ (s - g * p) l ≤ (F l + fx G * q) * χ (s - g * p) l + q * max (XX 0 e l - fx G) 0
    linear_combination χ (s - g * p) l * (le_of_abs_le (tv0 0 e l h) + k l + q * le_max_left (XX 0 e l - fx G) 0) + q * max (XX 0 e l - fx G) 0 * b
  induction n using Nat.strong_induction_on generalizing s with | _ n ih
  --> ih : ∀ m < n, ∀ (s : ℝ), ∫ (l : Lab), χ s l ∂ρ 0 ≤ Λm * tail m s (g * p * ↑(1 + b)) (M * fpA G C p b) (M * fpB G p b)
  rw [tail]; split_ifs with h; grw [bmono _ (χ0 s · |>.2) (B s)]; /-> h : n = 0 ∨ s ≤ M * fpA G C p b  ⊢ ∫ (x : Lab), 1 ∂ρ 0 ≤ Λm * 1 -/ simp [one_le_Λm]
  --> h : ¬(n = 0 ∨ s ≤ M * fpA G C p b)
  --> ⊢ ∫ (l : Lab), χ s l ∂ρ 0 ≤ Λm * ((M * fpA G C p b * tail (n - 1) (s - g * p * ↑(1 + b)) (g * p * ↑(1 + b)) (M * fpA G C p b) (M * fpB G p b) + M * fpB G p b) / s)
  have A0 : 0 ≤ fpA G C p b := by unfold fpA; /-> ⊢ 0 ≤ C + fx G * p + ↑b / 5 * (0.112 + 2 / 9 * (cm 0 1 + fx G / mc 0 0)) -/ positivity
  push Not at h; have s0 : 0 < s := h.2.trans_le' (by positivity); generalize ht : s - _ = t; replace ih := ih (n - 1) (by omega) t; generalize tail .. = T at ih
  --> h : n ≠ 0 ∧ M * fpA G C p b < s;  t : ℝ;  ht : s - g * p * ↑(1 + b) = t;  T : ℝ
  --> ih : ∫ (l : Lab), χ t l ∂ρ 0 ≤ Λm * T
  --> ⊢ ∫ (l : Lab), χ s l ∂ρ 0 ≤ Λm * ((M * fpA G C p b * T + M * fpB G p b) / s)
  have mo {s} (h : t ≤ s) := bmono (ρ 0) (fun l => by simp only [χ, lt1]; split_ifs <;> linarith) (B s) (B t)
  --> mo : ∀ {s : ℝ}, t ≤ s → ∫ (x : Lab), χ s x ∂ρ 0 ≤ ∫ (x : Lab), χ t x ∂ρ 0
  have k (e) : ∫ l, κ e (l e) * χ s l ∂ρ 0 ≤ fpA G C p b * (Λm * T) + Λm * fpB G p b := by
    obtain ⟨S, v, a, r⟩ := rb_le e; have := integral_nonneg (μ := ρ 0) (f := χ t) (χ0 t · |>.1); clear_value χ; push_cast at ht; have gp := mul_nonneg g0 p0
    --> S : Finset Bond;  v : Bond → ℝ;  a : ∑ b ∈ S, v b ^ 2 ≤ 2 / 9
    --> r : ∀ (l : Lab), rb (cn(0) l) e ≤ 0.112 + ∑ b ∈ S, v b ^ 2 * (cn(0) l b)⁻¹
    --> this : 0 ≤ ∫ (x : Lab), χ t x ∂ρ 0;  ht : s - g * p * (1 + ↑b) = t;  gp : 0 ≤ g * p
    grw [← ih, one (F := fun l => C + b / 5 * (0.112 + ∑ b ∈ S, v b ^ 2 * (cn(0) l b)⁻¹)) e s (hκ e) (by fun_prop) fun l => by grw [hC, r]]
    --> ⊢ ∫ (l : Lab), (C + ↑b / 5 * (0.112 + ∑ b ∈ S, v b ^ 2 * (cn(0) l b)⁻¹) + fx G * p) * χ (s - g * p) l ∂ρ 0 + p * (Λm * (ep2 0 / (4 * fx G) + mE 0 3)) ≤ fpA G C p b * ∫ (l : Lab), χ t l ∂ρ 0 + Λm * fpB G p b
    simp only [add_mul, mul_assoc, sum_mul]; blin; repeat grw [mo (s := s - g * p) (by nlinarith only [ht, gp, b.cast_nonneg (α := ℝ)])]
    --> ⊢ C * ∫ (x : Lab), χ t x ∂ρ 0 + ↑b / 5 * (0.112 * ∫ (x : Lab), χ t x ∂ρ 0 + ∑ x ∈ S, v x ^ 2 * ∫ (a : Lab), (cn(0) a x)⁻¹ * χ (s - g * p) a ∂ρ 0) + fx G * (p * ∫ (x : Lab), χ t x ∂ρ 0) + … ≤ …
    rw [fpA, fpB]; obtain rfl | b1 := b.eq_zero_or_pos; simp; ring_nf; rfl
    --> b1 : b > 0
    --> ⊢ … ≤ (C + fx G * p + ↑b / 5 * (0.112 + 2 / 9 * (cm 0 1 + fx G / mc 0 0))) * ∫ (l : Lab), χ t l ∂ρ 0 + Λm * ((p + ↑b / 5 * (2 / 9) / mc 0 0) * (ep2 0 / (4 * fx G) + mE 0 3))
    simp only [Mix.cd, MM_eq]
    --> ⊢ C * ∫ (x : Lab), χ t x ∂ρ 0 + ↑b / 5 * (0.112 * ∫ (x : Lab), χ t x ∂ρ 0 + ∑ x ∈ S, v x ^ 2 * ∫ (a : Lab), (mc 0 ↑(a x))⁻¹ * χ (s - g * p) a ∂ρ 0) + … + … ≤ … * ∫ (x : Lab), χ t x ∂ρ 0 + …
    grw [sum_le_sum fun e _ => mul_le_mul_of_nonneg_left (one e _ (fun j => ⟨(inv_pos.2 (c0 j)).le, inv_anti₀ (c0 0) ((MM 0).c_mem j).1⟩) (.const (cm 0 1))
      (tst1_spec 0 · e |>.2.1.2.le.trans inf_le_left) : ∫ l, (cn(0) l e)⁻¹ * χ (s - g * p) l ∂ρ 0 ≤ _) (sq_nonneg (v e)), ← sum_mul, integral_const_mul,
      mo (s := _ - g * p) (by nlinarith only [ht, gp, (Nat.one_le_cast (α := ℝ)).2 b1]), a]; apply le_of_eq; /-> ⊢ C * ∫ (x : Lab), χ t x ∂ρ 0 + ↑b / 5 * (0.112 * ∫ (x : Lab), χ t x ∂ρ 0 + 2 / 9 * ((cm 0 1 + fx G * (mc 0 0)⁻¹) * ∫ (x : Lab), χ t x ∂ρ 0 + (mc 0 0)⁻¹ * …)) + fx G * (p * ∫ (x : Lab), χ t x ∂ρ 0) + p * (Λm * (ep2 0 / (4 * fx G) + mE 0 3)) = … -/ ring
  rw [← mul_div_assoc, le_div_iff₀' s0, ← integral_const_mul]
  --> ⊢ ∫ (a : Lab), s * χ s a ∂ρ 0 ≤ Λm * (M * fpA G C p b * T + M * fpB G p b)
  have S0 (l) := And.intro ((S l).nonneg (z · _)) ((S l).le (W.hasSum.mul_right p) (u · _))
  --> S0 : ∀ (l : Lab), 0 ≤ ∑' (b : Bond), w b * κ b (l b) ∧ ∑' (b : Bond), w b * κ b (l b) ≤ (∑' (b : Bond), w b) * p
  refine (bmono _ (fun l => by simp only [χ, lt1]; split_ifs <;> linarith) (hg := (BM.of S0).mul (B s))).trans <|
    le_of_tendsto' (blim _ (L := atTop) (C := (∑' e, w e) * p) (fun l => (S l).mul_right (χ s l)) (fun Λ l => ?_) fun _ => BM.m (.sum _ fun e => .mul (.mul (.const _) (K e)) (B s))) fun Λ => ?_
  --> Λ : Finset Bond;  l : Lab
  --> ⊢ |∑ b ∈ Λ, (fun i => w i * κ i (l i) * χ s l) b| ≤ (∑' (e : Bond), w e) * p
  · have := sum_nonneg (s := Λ) fun e _ => z e (l e)
    --> this : 0 ≤ ∑ i ∈ Λ, w i * κ i (l i)
    grw [← sum_mul, abs_of_nonneg (mul_nonneg this (χ0 ..).1), (χ0 s l).2, mul_one, sum_le_hasSum Λ (by simp [z]) (S l), (S0 l).2]
  --> Λ : Finset Bond
  --> ⊢ ∫ (x : Lab), ∑ b ∈ Λ, (fun i => w i * κ i (x i) * χ s x) b ∂ρ 0 ≤ Λm * (M * fpA G C p b * T + M * fpB G p b)
  have := (integral_nonneg fun _ => mul_nonneg (hκ ..).1 (χ0 ..).1).trans (k 0)
  --> this : 0 ≤ fpA G C p b * (Λm * T) + Λm * fpB G p b
  simp only [mul_assoc (w _), bsum Λ fun e => .mul (.const (w e)) ((K e).mul (B s)), integral_const_mul]
  --> ⊢ ∑ x ∈ Λ, w x * ∫ (a : Lab), κ x (a x) * χ s a ∂ρ 0 ≤ Λm * (M * fpA G C p b * T + M * fpB G p b)
  grw [sum_le_sum fun e _ => mul_le_mul_of_nonneg_left (k e) (hw e).1, ← sum_mul, W.sum_le_tsum Λ (by simp [hw]), hM]; /-> ⊢ M * (fpA G C p b * (Λm * T) + Λm * fpB G p b) ≤ Λm * (M * fpA G C p b * T + M * fpB G p b) -/ linarith only
lemma out_whp {g} (h : g < 64) (hk : k < 2) (P : Bond → Prop) [DecidablePred P] : Whp 0 0 (fp g k) fun ω => Out 3 g (fun e => if P e then 1 else cn(0) (sg 0 0 ω) e) k := by
  have n := geo_le (T := 3) h (by simp); have c := (NJf.1.2.2.2.2.2.2.2.1 k hk).1
  --> n : gp g 0 ≤ nn 3 0;  c : 1 ≤ cm 0 k
  refine (conc (κ := fun e j => if P e then 1 else if k = 0 then mc 0 j else (mc 0 j)⁻¹) (far_sum (by simp) n g0_l2).summable (g0_mass n)
    (fun e => ⟨by positivity, ?_⟩) (fun e j => ⟨by have := mc_pos 0 j; positivity, ?_⟩) (fun l e => ?_) (by positivity) _ _ _).mono fun ω ⟨A, a, b⟩ => ⟨A, b.congr_fun fun e => ?_, ?_⟩
  --> e : Bond  ⊢ (if ti 3 0 e < gp g 0 then 0 else g0 e ^ 2) ≤ (↑(gp g 14) / 4194304) ^ 2
  · split_ifs with p; positivity; /-> p : ¬ti 3 0 e < gp g 0  ⊢ g0 e ^ 2 ≤ (↑(gp g 14) / 4194304) ^ 2 -/ grw [← sq_abs, g0_sup (NJf.1.2.1 g h).1 e p]
  --> e : Bond;  j : Fin 5
  --> ⊢ (if P e then 1 else if k = 0 then mc 0 ↑j else (mc 0 ↑j)⁻¹) ≤ if k = 0 then mc 0 4 else 1 / mc 0 0
  · have a := (MM 0).mid; have b := (MM 0).c_mem j; simp only [MM_eq] at a b; /-> a : mc 0 0 ≤ 1 ∧ 1 ≤ mc 0 4;  b : mc 0 0 ≤ mc 0 ↑j ∧ mc 0 ↑j ≤ mc 0 4 -/ split_ifs <;> simp [a, b, inv_le_inv₀, one_le_inv₀]
  --> l : Lab;  e : Bond
  --> ⊢ (∑ j, pp 0 (rb (cn(0) l) e) j * if P e then 1 else if k = 0 then mc 0 ↑j else (mc 0 ↑j)⁻¹) ≤ (if kr (k * gp g 17) 1 1 = 0 then cm 0 k else 1 + |cm 0 6|) + ↑(kr (k * gp g 17) 1 1) / 5 * rb (cn(0) l) e
  · obtain ⟨a, b⟩ := (tst1_spec 0 l e).2.1; have := (rg 0 l e).mem; norm_num [cmi] at b
    --> a : ∑ j, pp 0 (rb (cn(0) l) e) j * mc 0 ↑j < cm 0 0
    --> this : 0 < rb (cn(0) l) e ∧ rb (cn(0) l) e ≤ 0.95
    --> b : ∑ j, pp 0 (rb (cn(0) l) e) j * (mc 0 ↑j)⁻¹ < cm 0 1 ∧ ∑ j, pp 0 (rb (cn(0) l) e) j * (mc 0 ↑j)⁻¹ < 1 + |cm 0 6| + 1 / 5 * rb (cn(0) l) e
    by_cases p : P e <;> simp only [p, if_true, if_false, (rg ..).pm.cst] <;> clear * - a b c hk this <;> interval_cases k <;> simp [kr] <;> (try split_ifs) <;> linarith [abs_nonneg (cm 0 6)]
  --> ω : GΩ
  --> x✝ : ∃ A ≤ ↑(gp g (10 + k)) / 1152921504606846976, HasSum (fun e => (if ti 3 0 e < gp g 0 then 0 else g0 e ^ 2) * if P e then 1 else if k = 0 then mc 0 ↑(sg 0 0 ω e) else (mc 0 ↑(sg 0 0 ω e))⁻¹) A
  --> A : ℝ;  a : A ≤ ↑(gp g (10 + k)) / 1152921504606846976
  --> b : HasSum (fun e => (if ti 3 0 e < gp g 0 then 0 else g0 e ^ 2) * if P e then 1 else if k = 0 then mc 0 ↑(sg 0 0 ω e) else (mc 0 ↑(sg 0 0 ω e))⁻¹) A
  --> e : Bond
  --> ⊢ (if ti 3 0 e < gp g 0 then 0 else (if k = 0 then … e else ((fun e => if P e then 1 else cn(0) (sg 0 0 ω) e) e)⁻¹) * gT 3 e ^ 2) = (if ti 3 0 e < gp g 0 then 0 else g0 e ^ 2) * if P e then 1 else if k = 0 then mc 0 ↑(sg 0 0 ω e) else (mc 0 ↑(sg 0 0 ω e))⁻¹
  · simp only [gT, Mix.cd, MM_eq, if_true]; /-> ⊢ (if ti 3 0 e < gp g 0 then 0 else (if k = 0 then if P e then 1 else mc 0 ↑(sg 0 0 ω e) else (if P e then 1 else mc 0 ↑(sg 0 0 ω e))⁻¹) * (1 * g0 e) ^ 2) = … -/ split_ifs <;> ring
  --> ω : GΩ
  --> x✝ : ∃ A ≤ ↑(gp g (10 + k)) / 1152921504606846976, HasSum (fun e => (if ti 3 0 e < gp g 0 then 0 else g0 e ^ 2) * if P e then 1 else if k = 0 then mc 0 ↑(sg 0 0 ω e) else (mc 0 ↑(sg 0 0 ω e))⁻¹) A
  --> A : ℝ;  a : A ≤ ↑(gp g (10 + k)) / 1152921504606846976
  --> b : HasSum (fun e => (if ti 3 0 e < gp g 0 then 0 else g0 e ^ 2) * if P e then 1 else if k = 0 then mc 0 ↑(sg 0 0 ω e) else (mc 0 ↑(sg 0 0 ω e))⁻¹) A
  --> ⊢ A * 2 ^ 60 ≤ ↑(gO 3 g k)
  · rw [gO, if_pos rfl]; /-> ⊢ A * 2 ^ 60 ≤ ↑(gp g (10 + k)) -/ linarith

end XY
end
end

section -- X.Run

open MeasureTheory Filter Topology Finset Real
open Problem (Site)
noncomputable section
namespace XY
open Numerics
open Function (update)
variable [NGf : Fact NG] [NTf : Fact NT] [NMf : Fact NM] [NFf : Fact NF] [NCf : Fact NC] [NPf : Fact NP] [NKf : Fact NK] [NJf : Fact NJ] [NEf : Fact NE]

open Chance (Draw law part)
variable {s N g1 g2 : ℕ} {a b c u v : Bond → ℝ} {A B C : ℝ} {S U : Sol}
def Nm (u : Bond → ℝ) (A : ℝ) : Prop := L2 u ∧ √(dot u u) ≤ A
lemma Nm.dot (h : Nm u A) (k : Nm v B) : dot u v ≤ A * B := (le_of_abs_le (dcs' u v h.1 k.1)).trans (mul_le_mul h.2 k.2 (by simp) (h.2.trans' (by simp)))
lemma Nm.pt (h : Nm u A) (e) : u e ≤ A := (le_sqrt_of_sq_le (h.1.sq_le e)).trans h.2
lemma sqrt_root {n k : ℕ} (h : A * (2 ^ k) ^ 2 ≤ n) : √A ≤ root n / 2 ^ k := by grw [← root_ge, ← h]; /-> ⊢ √A ≤ √(A * (2 ^ k) ^ 2) / 2 ^ k -/ simp [sqrt_mul' A (sq_nonneg _)]
lemma Nm.of {n k : ℕ} (h : HasSum v A) (p : ∀ e, u e ^ 2 ≤ v e) (q : A * (2 ^ k) ^ 2 ≤ n) : Nm u (root n / 2 ^ k) :=
  have : L2 u := ⟨h.summable.of_nonneg_of_le (fun _ => sq_nonneg _) p⟩
  ⟨this, sqrt_root (by grw [(hdot u u).le h (by simp [← sq, p]), q])⟩
lemma In.pos {n : ℕ} (h : 0 ≤ A) (k : A ≤ n / 2 ^ 25) : In A (posI n) := by delta posI; /-> ⊢ In A (mkI 1 (n + 1073741824) 1073741824) -/ exact .of fun _ _ _ => by push_cast [valI]; /-> x✝² : 0 < 1;  x✝¹ : n + 1073741824 < 2147483648;  x✝ : 1073741824 < 2147483648  ⊢ A ≤ (↑n + 1073741824) / 33554432 - 32 ∧ -A ≤ 1073741824 / 33554432 - 32 -/ constructor <;> linarith
lemma xT_src : xT (3 * (s % 2)) = src s := by rcases s.mod_two_eq_zero_or_one with h | h <;> simp [xT, src, h, Prod.mk_zero_zero]
namespace Sol
def cr (S U : Sol) (n i j : ℕ) := if S.nb ≤ j ∧ S.T = 0 then 17592186044416 else
  xt S.m (if j < S.nb ∧ j < i then S.cd j else U.cd i) (if j < S.nb then S.vv j else 536870912 + gN S.T j) (S.ff j) (gE S.T j) (Numerics.dist n (U.vv i)) (Numerics.dist n (U.ff i))
def FH (S U : Sol) (e n : ℕ) := (∑ i ∈ range U.nb, cr S U n i (ix S.T 0 (px U.T 0 3 i % 3) (px U.T 0 0 i + px S.T 0 0 e - 32) (px U.T 0 1 i + px S.T 0 1 e - 32)
  (px U.T 0 2 i + px S.T 0 2 e - 32)) + 70368744177664 - U.nb * 17592186044416) / 65536 + rgap S.Q * rgap U.Q / 16777216 + 2
lemma Ok.cross [Ell c] {e} (O : S.Ok c) (P : U.Ok (sh (tq S.T 0 e).1 c)) (T : U.T = (tq S.T 0 e).2) (M : U.m = S.m) (p : S.Q ≠ 0) (q : U.Q ≠ 0) :
    In (PP c (xT S.T) (tq S.T 0 e)) (mkI 1 (FH S U e 0) (FH S U e 2147483648)) := by
  obtain ⟨-, v, f, a, A⟩ := O.spec p; obtain ⟨-, w, h, b, B⟩ := P.spec q; have := Fact.mk O.b.2.2.1
  --> v f : Bond → ℝ;  a : Tr c (xT S.T) v f (↑(rgap S.Q) / 2 ^ 24)
  --> A : ∀ (e : Bond), S.Fits (ti S.T 0 e) (v e) (f e) e;  w h : Bond → ℝ
  --> b : Tr (sh (tq S.T 0 e).1 c) (xT U.T) w h (↑(rgap U.Q) / 2 ^ 24)
  --> B : ∀ (e : Bond), U.Fits (ti U.T 0 e) (w e) (h e) e;  this : Fact (S.m < 2)
  simp only [Fits, gE, gT, show U.T ≠ 3 by omega, if_false, zero_mul] at B
  --> B : ∀ (e : Bond), Ap (w e) (if ti U.T 0 e < U.nb then U.vv (ti U.T 0 e) else 536870912 + gN U.T (ti U.T 0 e)) 0 ∧ Ap (h e) (U.ff (ti U.T 0 e)) 0 ∧ (U.nb ≤ ti U.T 0 e → w e = 0 ∧ h e = 0)
  let X (i) := let x := nx (tq S.T 0 e) U.T i; let y := tq U.T 0 i; f x * w y + v x * h y + f x * h y / c x - c x * v x * w y
  have x := abs_le.1 <| (a.sh _).cross b (A := ∑ i ∈ range U.nb, X i) ((ti_sum P.b.1 P.le fun y => let x := (y.1 + (tq S.T 0 e).1, y.2);
    f x * w y + v x * h y + f x * h y / c x - c x * v x * w y).congr_fun fun y => by split_ifs with k; rfl; /-> y : Bond;  k : ¬ti U.T 0 y < U.nb  ⊢ sh (tq S.T 0 e).1 f y * w y + sh (tq S.T 0 e).1 v y * h y + sh (tq S.T 0 e).1 f y * h y / sh (tq S.T 0 e).1 c y - sh (tq S.T 0 e).1 c y * sh (tq S.T 0 e).1 v y * w y = 0 -/ simp [(B y).2.2 (by omega)])
  --> x : -(↑(rgap S.Q) / 2 ^ 24 * (↑(rgap U.Q) / 2 ^ 24)) ≤ ∑ i ∈ range U.nb, X i - 2 * QQ (sh (tq S.T 0 e).1 c) (xT U.T) (sh (tq S.T 0 e).1 (xT S.T)) ∧ ∑ i ∈ range U.nb, X i - 2 * QQ (sh (tq S.T 0 e).1 c) (xT U.T) (sh (tq S.T 0 e).1 (xT S.T)) ≤ ↑(rgap S.Q) / 2 ^ 24 * (↑(rgap U.Q) / 2 ^ 24)
  rw [show QQ _ _ _ = PP c (xT S.T) (tq S.T 0 e) by simpa [xT.eq_def (Fin.val _), T, sh] using congrFun (P_sh (Λ := .univ) (c := c) (tq S.T 0 e).1 a.lx) (0, (tq S.T 0 e).2)] at x
  --> x : … ≤ ∑ i ∈ range U.nb, X i - 2 * PP c (xT S.T) (tq S.T 0 e) ∧ ∑ i ∈ range U.nb, X i - 2 * PP c (xT S.T) (tq S.T 0 e) ≤ …
  suffices ∀ n σ, (∀ x k, Ap x k 0 → Ap (σ * x) (Numerics.dist n k) 0) → (σ * ∑ i ∈ range U.nb, X i + rgap S.Q / 2 ^ 24 * (rgap U.Q / 2 ^ 24)) / 2 ≤ valI (FH S U e n) from
    .of fun _ _ _ => ⟨by linarith only [x.1, this 0 1 (by simp [Numerics.dist])], by linarith only [x.2, this 2147483648 (-1) fun _ _ h => by rw [neg_one_mul, Numerics.dist, Nat.sub_eq_zero_of_le h.1]; exact h.neg]⟩
  --> ⊢ ∀ (n : ℕ) (σ : ℝ), (∀ (x : ℝ) (k : ℕ), Ap x k 0 → Ap (σ * x) (Numerics.dist n k) 0) → (σ * ∑ i ∈ range U.nb, X i + ↑(rgap S.Q) / 2 ^ 24 * (↑(rgap U.Q) / 2 ^ 24)) / 2 ≤ valI (S.FH U e n)
  intro n σ k; delta FH; push_cast [valI]; grw [← cdiv, ← cdiv, ← csub]; push_cast
  --> n : ℕ;  σ : ℝ;  k : ∀ (x : ℝ) (k : ℕ), Ap x k 0 → Ap (σ * x) (Numerics.dist n k) 0
  --> ⊢ … ≤ ((∑ x ∈ range U.nb, ↑(S.cr U n x (ix S.T 0 (px U.T 0 3 x % 3) (px U.T 0 0 x + px S.T 0 0 e - 32) (px U.T 0 1 x + px S.T 0 1 e - 32) (px U.T 0 2 x + px S.T 0 2 e - 32))) + 70368744177664 - ↑U.nb * 17592186044416) / 65536 - 1 + (↑(rgap S.Q) * ↑(rgap U.Q) / 16777216 - 1) + 2) / 33554432 - 32
  grw [← sum_le_sum (f := fun i => σ * X i * 2 ^ 40 + 2 ^ 44) (g := fun i => Nat.cast _) fun i l => ?_]; simp [sum_add_distrib, ← sum_mul, ← mul_sum]; /-> ⊢ … ≤ (((σ * ∑ i ∈ range U.nb, X i) * 2 ^ 40 + ↑U.nb * 2 ^ 44 + 70368744177664 - ↑U.nb * 17592186044416) / 65536 - 1 + … + 2) / 33554432 - 32 -/ linarith only
  --> i : ℕ;  l : i ∈ range U.nb
  --> ⊢ σ * X i * 2 ^ 40 + 2 ^ 44 ≤ ↑(S.cr U n i (ix S.T 0 (px U.T 0 3 i % 3) (px U.T 0 0 i + px S.T 0 0 e - 32) (px U.T 0 1 i + px S.T 0 1 e - 32) (px U.T 0 2 i + px S.T 0 2 e - 32)))
  rw [mem_range] at l; rw [show ix .. = ti S.T 0 (nx (tq S.T 0 e) U.T i) by simp only [ti, nx, tq, Pi.add_apply]; /-> l : i < U.nb  ⊢ … = ix S.T 0 (px U.T 0 3 i % 3) (↑(px U.T 0 (↑0) i) - 32 + (↑(px S.T 0 (↑0) e) - 32) + 32).toNat (↑(px U.T 0 (↑1) i) - 32 + (↑(px S.T 0 (↑1) e) - 32) + 32).toNat (↑(px U.T 0 (↑2) i) - 32 + (↑(px S.T 0 (↑2) e) - 32) + 32).toNat -/ congr 1 <;> simp <;> omega]
  --> l : i < U.nb  ⊢ σ * X i * 2 ^ 40 + 2 ^ 44 ≤ ↑(S.cr U n i (ti S.T 0 (nx (tq S.T 0 e) U.T i)))
  have d : Cd _ _ (c (nx ..)) := M ▸ P.cd i l; simp only [X]; generalize nx .. = x at d; replace B := B (tq U.T 0 i); rw [ti_tq P.b.1 (l.trans_le P.le), if_pos l] at B
  --> x : Bond;  d : Cd S.m (U.cd i) (c x)
  --> B : Ap (w (tq U.T 0 i)) (U.vv i) 0 ∧ Ap (h (tq U.T 0 i)) (U.ff i) 0 ∧ (U.nb ≤ i → w (tq U.T 0 i) = 0 ∧ h (tq U.T 0 i) = 0)
  --> ⊢ σ * (f x * w (tq U.T 0 i) + v x * h (tq U.T 0 i) + f x * h (tq U.T 0 i) / c x - c x * v x * w (tq U.T 0 i)) * 2 ^ 40 + 2 ^ 44 ≤ ↑(S.cr U n i (ti S.T 0 x))
  delta cr; by_cases z : S.nb ≤ ti S.T 0 x ∧ S.T = 0; rw [if_pos z]; /-> z : S.nb ≤ ti S.T 0 x ∧ S.T = 0  ⊢ … ≤ ↑17592186044416 -/ norm_num [(A x).2.2 z.1, gT, z.2]
  --> z : ¬(S.nb ≤ ti S.T 0 x ∧ S.T = 0)
  --> ⊢ … ≤ ↑(if S.nb ≤ ti S.T 0 x ∧ S.T = 0 then 17592186044416 else xt S.m (if ti S.T 0 x < S.nb ∧ ti S.T 0 x < i then S.cd (ti S.T 0 x) else U.cd i) (if ti S.T 0 x < S.nb then S.vv (ti S.T 0 x) else 536870912 + gN S.T (ti S.T 0 x)) (S.ff (ti S.T 0 x)) (gE S.T (ti S.T 0 x)) (Numerics.dist n (U.vv i)) (Numerics.dist n (U.ff i)))
  rw [if_neg z]; refine (Cd.xt (x := c x) ?_ (A x).1 (A x).2.1 (k _ _ B.1) (k _ _ B.2.1)).trans_eq' (by ring)
  --> ⊢ Cd S.m (if ti S.T 0 x < S.nb ∧ ti S.T 0 x < i then S.cd (ti S.T 0 x) else U.cd i) (c x)
  split_ifs with z; swap; /-> z : ¬(ti S.T 0 x < S.nb ∧ ti S.T 0 x < i)  ⊢ Cd S.m (U.cd i) (c x) -/ exact d
  --> z : ti S.T 0 x < S.nb ∧ ti S.T 0 x < i  ⊢ Cd S.m (S.cd (ti S.T 0 x)) (c x)
  simpa only [tq_ti O.b.1 (z.1.trans_le O.le)] using O.cd _ z.1
def e2 (S : Sol) (s i : ℕ) := if i < nT s - s % 2 then 0 else (S.ev i + S.ef i) / 2048 + 1
def e4 (S : Sol) (s i : ℕ) := fw s i * S.e2 s i / 268435456 + 1
variable [s3 : Fact (s < 3)] (J : Job s a b)
include J
lemma Ok.single (k : (MM (s / 2)).Ok c) (O : S.Ok (net s c)) (T : 3 * (s % 2) = S.T) (p : S.Q ≠ 0) {t q} (ht : In (tz s c) t) (hq : In (qv s c) q) : In (Ob s a b 0 c)
    (finalI s t q (posI (root (∑ i ∈ range S.nb, S.e2 s i + gO S.T S.g 2))) (posI (root (root (∑ i ∈ range S.nb, S.e4 s i * S.e4 s i + gO S.T S.g 3) * 1048576)))
      (posI (rgap S.Q)) (posI 33554432) (posI 33554432)) := by
  have := k.ell; obtain ⟨-, v, f, R, A⟩ := O.spec p; have := Fact.mk O.b.2.2.1; obtain ⟨u, lu, nu, eu⟩ := R.circ; have j0 := js_pos s 0; have c0 := Ell.pos (net s c)
  --> this✝ : Ell c;  v f : Bond → ℝ;  R : Tr (net s c) (xT S.T) v f (↑(rgap S.Q) / 2 ^ 24)
  --> A : ∀ (e : Bond), S.Fits (ti S.T 0 e) (v e) (f e) e;  this : Fact (S.m < 2);  u : Bond → ℝ;  lu : L2 u
  --> nu : √(dot u u) ≤ ↑(rgap S.Q) / 2 ^ 24
  --> eu : ∀ (e : Bond), u e = (f e + net s c e * v e - 2 * net s c e * PP (net s c) (xT S.T) e) / √(net s c e)
  --> j0 : 0 < js s 0;  c0 : ∀ (b : Bond), 0 < net s c b
  let α (e) := |if Near s e then 0 else (f e + net s c e * v e) / √(net s c e) / 2|; let w (e) := if Near s e then 0 else |a e| / js s 0
  let ω (e) := (net s c e + (net s c e)⁻¹) * gT S.T e ^ 2 / 2
  have w1 (e) : 0 ≤ w e ∧ w e ≤ 1 := ⟨by positivity, by simp only [w]; split_ifs with h; simp; /-> e : Bond;  h : ¬Near s e  ⊢ |a e| / js s 0 ≤ 1 -/ exact (div_le_one j0).2 (J.sup e h)⟩
  have α2 (e) : α e ^ 2 ≤ (net s c e * v e ^ 2 + (net s c e)⁻¹ * f e ^ 2) / 2 := by
    have := c0 e; rw [sq_abs]; split_ifs; simp; positivity; simp [div_pow, this.le]; field_simp; /-> this : 0 < net s c e;  h✝ : ¬Near s e  ⊢ (f e + net s c e * v e) ^ 2 ≤ 2 * (net s c e ^ 2 * v e ^ 2 + f e ^ 2) -/ linarith only [sq_nonneg (f e - net s c e * v e)]
  have αo (e) (h : ¬ti S.T 0 e < S.nb) : α e ^ 2 ≤ ω e := by simpa [ω, add_mul, (A e).2.2 (by omega)] using α2 e
  have αi (e) (h : ti S.T 0 e < S.nb) : α e ^ 2 ≤ S.e2 s (ti S.T 0 e) / 2 ^ 50 := by
    delta e2; split_ifs with z; /-> z : ti S.T 0 e < nT s - s % 2  ⊢ α e ^ 2 ≤ ↑0 / 2 ^ 50 -/ simp [α, Near, T, z]
    --> z : ¬ti S.T 0 e < nT s - s % 2
    --> ⊢ α e ^ 2 ≤ ↑((S.ev (ti S.T 0 e) + S.ef (ti S.T 0 e)) / 2048 + 1) / 2 ^ 50
    obtain ⟨x, y, -⟩ := A e; have d := (O.cd _ h).bd; rw [if_pos h] at x; rw [tq_ti O.b.1 (h.trans_le O.le)] at d
    --> x : Ap (v e) (S.vv (ti S.T 0 e)) (gE S.T (ti S.T 0 e))
    --> y : Ap (f e) (S.ff (ti S.T 0 e)) (gE S.T (ti S.T 0 e))
    --> d : Iv (net s c e * 65536) ↑(cq S.m 2 (S.cd (ti S.T 0 e))) ↑(cq S.m 0 (S.cd (ti S.T 0 e))) ∧ Iv ((net s c e)⁻¹ * 65536) ↑(cq S.m 3 (S.cd (ti S.T 0 e))) ↑(cq S.m 1 (S.cd (ti S.T 0 e)))
    push_cast; grw [← cdiv, Nat.cast_add, ev, ef, ← x.en d.1.2, ← y.en d.2.2, α2]; push_cast; /-> ⊢ (net s c e * v e ^ 2 + (net s c e)⁻¹ * f e ^ 2) / 2 ≤ ((net s c e * v e ^ 2 * 2 ^ 60 + (net s c e)⁻¹ * f e ^ 2 * 2 ^ 60) / 2048 - 1 + 1) / 2 ^ 50 -/ linarith only
  obtain ⟨g1, g2, g3⟩ := NJf.1.2.1 S.g (NJf.1.1.1 ▸ O.b.2.1)
  --> g1 : ∀ i < nG + 1, gU (gp S.g 0 + i) ≤ ↑(gp S.g 14) / 4194304
  --> g2 : gp S.g 10 + gp S.g 11 ≤ gp S.g 12 * 2048
  --> g3 : min (↑(gp S.g 14) / 4194304) (js 1 0) ^ 4 * (mc 0 4 + 1 / mc 0 0) * ↑(gp S.g 12) * 512 ≤ ↑(gp S.g 13) * js 1 0 ^ 2
  obtain ⟨E, hE, o⟩ : ∃ E, HasSum (fun e => if ti S.T 0 e < S.nb then 0 else ω e) E ∧ E * 2 ^ 50 ≤ gO S.T S.g 2 := by
    obtain ⟨_, x, x'⟩ := O.out 0 two_pos; obtain ⟨_, y, y'⟩ := O.out 1 one_lt_two
    --> w✝¹ : ℝ
    --> x : HasSum (fun e => if ti S.T 0 e < gp S.g 0 then 0 else (if 0 = 0 then net s c e else (net s c e)⁻¹) * gT S.T e ^ 2) w✝¹
    --> x' : w✝¹ * 2 ^ 60 ≤ ↑(gO S.T S.g 0);  w✝ : ℝ
    --> y : HasSum (fun e => if ti S.T 0 e < gp S.g 0 then 0 else (if 1 = 0 then net s c e else (net s c e)⁻¹) * gT S.T e ^ 2) w✝
    --> y' : w✝ * 2 ^ 60 ≤ ↑(gO S.T S.g 1)
    refine ⟨_, ((x.add y).div_const 2).congr_fun fun e => by simp [O.b, ω]; split_ifs <;> ring, ?_⟩
    --> ⊢ (w✝¹ + w✝) / 2 * 2 ^ 50 ≤ ↑(gO S.T S.g 2)
    rify at g2; unfold gO at x' y' ⊢; /-> x' : w✝¹ * 2 ^ 60 ≤ ↑(if S.T = 3 then gp S.g (10 + 0) else 0);  y' : w✝ * 2 ^ 60 ≤ ↑(if S.T = 3 then gp S.g (10 + 1) else 0);  g2 : ↑(gp S.g 10) + ↑(gp S.g 11) ≤ ↑(gp S.g 12) * 2048  ⊢ (w✝¹ + w✝) / 2 * 2 ^ 50 ≤ ↑(if S.T = 3 then gp S.g (10 + 2) else 0) -/ split_ifs at x' y' ⊢ <;> push_cast at x' y' ⊢ <;> linarith only [x', y', g2]
  obtain ⟨K, K0, K1, K2⟩ : ∃ K : ℝ, 0 ≤ K ∧ K * gO S.T S.g 2 * 2 ^ 10 ≤ gO S.T S.g 3 ∧ ∀ e, ¬ti S.T 0 e < S.nb → w e ^ 2 * ω e ≤ K := by
    rcases s_cases s with h | rfl; use 0; /-> h : s % 2 = 0  ⊢ 0 ≤ 0 ∧ 0 * ↑(gO S.T S.g 2) * 2 ^ 10 ≤ ↑(gO S.T S.g 3) ∧ ∀ (e : Bond), ¬ti S.T 0 e < S.nb → w e ^ 2 * ω e ≤ 0 -/ simp [ω, gT, ← T, h]
    --> s3 : Fact (1 < 3);  J : Job 1 a b;  k : (MM (1 / 2)).Ok c;  O : S.Ok (net 1 c);  T : 3 * (1 % 2) = S.T
    --> ht : In (tz 1 c) t;  hq : In (qv 1 c) q;  R : Tr (net 1 c) (xT S.T) v f (↑(rgap S.Q) / 2 ^ 24)
    --> eu : ∀ (e : Bond), u e = (f e + net 1 c e * v e - 2 * net 1 c e * PP (net 1 c) (xT S.T) e) / √(net 1 c e)
    --> j0 : 0 < js 1 0;  c0 : ∀ (b : Bond), 0 < net 1 c b
    --> α2 : ∀ (e : Bond), α e ^ 2 ≤ (net 1 c e * v e ^ 2 + (net 1 c e)⁻¹ * f e ^ 2) / 2
    --> αi : ∀ (e : Bond), ti S.T 0 e < S.nb → α e ^ 2 ≤ ↑(S.e2 1 (ti S.T 0 e)) / 2 ^ 50
    have := mc_pos 0 0; have := mc_pos 0 4; replace T : S.T = 3 := T.symm; generalize e : (min _ _ : ℝ) = μ at g3
    --> this✝ : 0 < mc 0 0;  this : 0 < mc 0 4;  μ : ℝ;  e : min (↑(gp S.g 14) / 4194304) (js 1 0) = μ
    --> g3 : μ ^ 4 * (mc 0 4 + 1 / mc 0 0) * ↑(gp S.g 12) * 512 ≤ ↑(gp S.g 13) * js 1 0 ^ 2
    refine ⟨(μ / js 1 0) ^ 2 * ((mc 0 4 + (mc 0 0)⁻¹) * μ ^ 2 / 2), by positivity, by simp [gO, T]; field_simp at g3 ⊢; linarith only [g3], fun x h => ?_⟩
    --> x : Bond;  h : ¬ti S.T 0 x < S.nb
    --> ⊢ w x ^ 2 * ω x ≤ (μ / js 1 0) ^ 2 * ((mc 0 4 + (mc 0 0)⁻¹) * μ ^ 2 / 2)
    simp only [w, ω, gT, T, if_true, one_mul]; split_ifs with z; simp; /-> z : Near 1 x  ⊢ 0 ≤ (μ / js 1 0) ^ 2 * ((mc 0 4 + (mc 0 0)⁻¹) * μ ^ 2 / 2) -/ positivity
    --> z : ¬Near 1 x  ⊢ (|a x| / js 1 0) ^ 2 * ((net 1 c x + (net 1 c x)⁻¹) * g0 x ^ 2 / 2) ≤ …
    have : |g0 x| ≤ μ := e ▸ le_min (g0_sup g1 x (by rwa [← T, O.b.2.2.2.1])) (J.one rfl x ▸ J.sup x z)
    have := c0 x; rw [J.one rfl, ← sq_abs (g0 x)]; gcongr; /-> this : 0 < net 1 c x  ⊢ net 1 c x ≤ mc 0 4 -/ exacts [(k x).2, (k x).1]
  have hs (F : ℕ → ℝ) := ti_sum O.b.1 O.le fun e => F (ti S.T 0 e)
  --> hs : ∀ (F : ℕ → ℝ), HasSum (fun b => if ti S.T 0 b < S.nb then F (ti S.T 0 b) else 0) (∑ i ∈ range S.nb, F (ti S.T 0 (tq S.T 0 i)))
  simp +contextual only [fun i (h : i ∈ range _) => ti_tq O.b.1 ((mem_range.1 h).trans_le O.le)] at hs
  --> hs : ∀ (F : ℕ → ℝ), HasSum (fun b => if ti S.T 0 b < S.nb then F (ti S.T 0 b) else 0) (∑ x ∈ range S.nb, F x)
  have nA := Nm.of (u := α) (k := 25) (n := ∑ i ∈ range S.nb, S.e2 s i + gO S.T S.g 2) (((hs (S.e2 s ·)).div_const (2 ^ 50)).add hE)
    (fun e => by split_ifs with h; linarith only [αi e h]; linarith only [αo e h]) (by push_cast; /-> ⊢ ((∑ x ∈ range S.nb, ↑(S.e2 s x)) / 2 ^ 50 + E) * (2 ^ 25) ^ 2 ≤ ∑ x ∈ range S.nb, ↑(S.e2 s x) + ↑(gO S.T S.g 2) -/ linarith only [o])
  --> nA : Nm α (↑(root (∑ i ∈ range S.nb, S.e2 s i + gO S.T S.g 2)) / 2 ^ 25)
  have nB := Nm.of (u := fun e => w e * α e ^ 2) (k := 30) (n := ∑ i ∈ range S.nb, S.e4 s i * S.e4 s i + gO S.T S.g 3) (((hs (S.e4 s · ^ 2)).div_const (2 ^ 60)).add (hE.mul_left K))
    (fun e => by
      --> e : Bond
      --> ⊢ (w e * α e ^ 2) ^ 2 ≤ (if ti S.T 0 e < S.nb then ↑(S.e4 s (ti S.T 0 e)) ^ 2 else 0) / 2 ^ 60 + K * if ti S.T 0 e < S.nb then 0 else ω e
      have := (w1 e).1; split_ifs with h; swap; have := c0 e; grw [αo e h, ← K2 e h]; /-> this✝ : 0 ≤ w e;  h : ¬ti S.T 0 e < S.nb;  this : 0 < net s c e  ⊢ (w e * ω e) ^ 2 ≤ 0 / 2 ^ 60 + w e ^ 2 * ω e * ω e -/ linarith only
      --> this : 0 ≤ w e;  h : ti S.T 0 e < S.nb
      --> ⊢ (w e * α e ^ 2) ^ 2 ≤ ↑(S.e4 s (ti S.T 0 e)) ^ 2 / 2 ^ 60 + K * 0
      have : w e ≤ fw s (ti S.T 0 e) / 256 := by
        have l := h.trans_le O.le; obtain z | z | z := NJf.1.2.2.2.1 s s3.1 (ti S.T 0 e) (by rwa [T])
        --> l : ti S.T 0 e < nn S.T 0;  z : ti S.T 0 e < nT s - s % 2
        simp [w, Near, T, z]; positivity; grw [← z]; /-> l : ti S.T 0 e < nn S.T 0;  z : 256 ≤ fw s (ti S.T 0 e)  ⊢ w e ≤ ↑256 / 256 -/ simp [w1]
        --> l : ti S.T 0 e < nn S.T 0
        --> z : known s (ti S.T 0 e) = 1 ∧ |ta s 0 (ti S.T 0 e)| + tol s ≤ ↑(fw s (ti S.T 0 e)) / 256 * js s 0
        have := (J.near _ (by rwa [T]) z.1).1; rw [T, tq_ti O.b.1 l] at this; simp only [w]; split_ifs; /-> this : |a e - ta s 0 (ti S.T 0 e)| ≤ tol s;  h✝ : Near s e  ⊢ 0 ≤ ↑(fw s (ti S.T 0 e)) / 256 -/ positivity
        --> this : |a e - ta s 0 (ti S.T 0 e)| ≤ tol s;  h✝ : ¬Near s e
        --> ⊢ |a e| / js s 0 ≤ ↑(fw s (ti S.T 0 e)) / 256
        grw [div_le_iff₀ j0, ← z.2, ← this, ← abs_add_le, add_sub_cancel]
      grw [show w e * _ ≤ S.e4 s (ti S.T 0 e) / 2 ^ 30 by delta e4; push_cast; grw [αi e h, this, ← cdiv]; push_cast; linarith only]; /-> ⊢ (↑(S.e4 s (ti S.T 0 e)) / 2 ^ 30) ^ 2 ≤ ↑(S.e4 s (ti S.T 0 e)) ^ 2 / 2 ^ 60 + K * 0 -/ linarith only)
    (by push_cast [sq]; /-> ⊢ ((∑ x ∈ range S.nb, ↑(S.e4 s x) * ↑(S.e4 s x)) / 2 ^ 60 + K * E) * (2 ^ 30 * 2 ^ 30) ≤ ∑ x ∈ range S.nb, ↑(S.e4 s x) * ↑(S.e4 s x) + ↑(gO S.T S.g 3) -/ linear_combination 2 ^ 10 * K * o + K1)
  --> nB : Nm (fun e => w e * α e ^ 2) (↑(root (∑ i ∈ range S.nb, S.e4 s i * S.e4 s i + gO S.T S.g 3)) / 2 ^ 30)
  have nC : Nm (fun e => |u e| * 2⁻¹) (rgap S.Q / 2 ^ 25) := ⟨by fun_prop, by
    --> ⊢ √(dot (fun e => |u e| * 2⁻¹) fun e => |u e| * 2⁻¹) ≤ ↑(rgap S.Q) / 2 ^ 25
    simp only [dot, mul_mul_mul_comm |u _|, abs_mul_abs_self, tsum_mul_right] at nu ⊢; rw [sqrt_mul' _ (by simp), sqrt_mul_self (by simp)]; /-> nu : √(∑' (i : Bond), u i * u i) ≤ ↑(rgap S.Q) / 2 ^ 24  ⊢ √(∑' (x : Bond), u x * u x) * 2⁻¹ ≤ ↑(rgap S.Q) / 2 ^ 25 -/ linarith only [nu]⟩
  have W (e) : Wf s c e ≤ α e + |u e| * 2⁻¹ := by
    simp only [Wf, α]; split_ifs with h; /-> h : Near s e  ⊢ |0| ≤ |0| + |u e| * 2⁻¹ -/ simp
    --> h : ¬Near s e  ⊢ |√(c e) * Pv s c e| ≤ |(f e + net s c e * v e) / √(net s c e) / 2| + |u e| * 2⁻¹
    have := c0 e; rw [← (far_al s h).net c, ← abs_of_pos (a := (2⁻¹ : ℝ)) (by simp), ← abs_mul]; refine (abs_sub ..).trans_eq' (congrArg _ ?_)
    --> this : 0 < net s c e
    --> ⊢ (f e + net s c e * v e) / √(net s c e) / 2 - u e * 2⁻¹ = √(net s c e) * Pv s c e
    rw [eu, ← T, xT_src, Pv]; field_simp; rw [sq_sqrt this.le]; /-> ⊢ f e + net s c e * v e - (f e + net s c e * v e - net s c e * 2 * PP (net s c) (src s) e) = net s c e * 2 * PP (net s c) (src s) e -/ ring
  obtain ⟨s2, s3, ⟨z2, z3⟩, -⟩ := J.w c
  --> s2 : HasSum (fun x => Wf s c x ^ 2) (y2 s c ^ 2)
  --> s3 : HasSum (fun e => |a e| / js s 0 * Wf s c e ^ 3) (y3 s a c);  z2 : 0 ≤ y2 s c;  z3 : 0 ≤ y3 s a c
  replace s3 := s3.congr_fun (g := fun e => w e * Wf s c e ^ 3) fun e => by simp only [w, Wf]; /-> e : Bond  ⊢ (if Near s e then 0 else |a e| / js s 0) * |if Near s e then 0 else √(c e) * Pv s c e| ^ 3 = |a e| / js s 0 * |if Near s e then 0 else √(c e) * Pv s c e| ^ 3 -/ split_ifs <;> simp
  --> s3 : HasSum (fun e => w e * Wf s c e ^ 3) (y3 s a c)
  have α0 (e) : 0 ≤ α e ∧ 0 ≤ Wf s c e := ⟨abs_nonneg _, abs_nonneg _⟩
  clear * - w1 nA nB nC W s2 s3 z2 z3 α0 ht hq; clear_value α w
  generalize root (_ + gO _ _ 2) = x, root (_ + gO _ _ 3) = y, rgap _ = z at *
  --> x y z : ℕ;  nA : Nm α (↑x / 2 ^ 25);  nB : Nm (fun e => w e * α e ^ 2) (↑y / 2 ^ 30)
  --> nC : Nm (fun e => |u e| * 2⁻¹) (↑z / 2 ^ 25)
  --> ⊢ In (Ob s a b 0 c) (finalI s t q (posI x) (posI (root (y * 1048576))) (posI z) (posI 33554432) (posI 33554432))
  obtain ⟨B0, B2⟩ := sqrt_le_iff.1 (sqrt_root (A := y / 2 ^ 30) (n := y * 1048576) (k := 25) (by push_cast; /-> ⊢ ↑y / 2 ^ 30 * (2 ^ 25) ^ 2 ≤ ↑y * 1048576 -/ linarith only))
  --> B0 : 0 ≤ ↑(root (y * 1048576)) / 2 ^ 25;  B2 : ↑y / 2 ^ 30 ≤ (↑(root (y * 1048576)) / 2 ^ 25) ^ 2
  generalize root _ = y' at *; replace nB : Nm .. := nB.imp_right (·.trans B2)
  --> y' : ℕ;  B0 : 0 ≤ ↑y' / 2 ^ 25;  B2 : ↑y / 2 ^ 30 ≤ (↑y' / 2 ^ 25) ^ 2
  --> ⊢ In (Ob s a b 0 c) (finalI s t q (posI x) (posI y') (posI z) (posI 33554432) (posI 33554432))
  have i (n : ℕ) := In.pos (n := n) (by positivity) le_rfl
  --> i : ∀ (n : ℕ), In (↑n / 2 ^ 25) (posI n)
  have ia := i x; have ib := i y'; have ic := i z; clear i; generalize (x : ℝ) / _ = A, (y' : ℝ) / _ = B, (z : ℝ) / _ = C at *
  --> A B C : ℝ;  nA : Nm α A;  nC : Nm (fun e => |u e| * 2⁻¹) C;  B0 : 0 ≤ B;  B2 : ↑y / 2 ^ 30 ≤ B ^ 2
  --> nB : Nm (fun e => w e * α e ^ 2) (B ^ 2);  ia : In A (posI x);  ib : In B (posI y')
  --> ic : In C (posI z)
  have := nA.1; have := nB.1; have := nC.1
  --> this✝¹ : L2 α;  this✝ : L2 fun e => w e * α e ^ 2;  this : L2 fun e => |u e| * 2⁻¹
  have e {x y : ℝ} (h : 0 ≤ x) (k : x ≤ y) : ∃ u, In u (posI 33554432) ∧ x = u * y :=
    ⟨x / y, .pos (div_nonneg h (h.trans k)) ((div_le_one_of_le₀ k (h.trans k)).trans (by norm_num)), (div_mul_cancel_of_imp (by intro; linarith)).symm⟩
  have d {u v A B} (h : Nm u A) (k : Nm v B) := hdot u v h.1 k.1
  --> d : ∀ {u v : Bond → ℝ} {A B : ℝ}, Nm u A → Nm v B → HasSum (fun i => u i * v i) (dot u v)
  obtain ⟨_, i2, e2⟩ := e z2 (y := A + C) (le_of_sq_le_sq (by
    --> ⊢ y2 s c ^ 2 ≤ (A + C) ^ 2
    grw [s2.le (((d nA nA).add ((d nA nC).mul_left 2)).add (d nC nC)) fun e => by have := (α0 e).2; grw [W]; linarith only, nA.dot nA, nA.dot nC, nC.dot nC]; /-> ⊢ A * A + 2 * (A * C) + C * C ≤ (A + C) ^ 2 -/ linarith only)
    (by grw [← nA.2, ← nC.2]; /-> ⊢ 0 ≤ √(dot α α) + √(dot (fun e => |u e| * 2⁻¹) fun e => |u e| * 2⁻¹) -/ positivity))
  --> i2 : In w✝ (posI 33554432);  e2 : y2 s c = w✝ * (A + C)
  have C0 := nC.2.trans' (sqrt_nonneg _)
  --> C0 : 0 ≤ C
  obtain ⟨_, i3, e3⟩ := e z3 (y := B ^ 2 * A + 3 * (B ^ 2 * C) + (3 * B + C) * (C * C)) <| by
    --> ⊢ y3 s a c ≤ B ^ 2 * A + 3 * (B ^ 2 * C) + (3 * B + C) * (C * C)
    grw [← nB.dot nA, ← nB.dot nC, ← nC.dot nC]; refine s3.le (((d nB nA).add ((d nB nC).mul_left 3)).add ((d nC nC).mul_left _)) fun e => ?_
    --> e : Bond
    --> ⊢ w e * Wf s c e ^ 3 ≤ w e * α e ^ 2 * α e + 3 * (w e * α e ^ 2 * (|u e| * 2⁻¹)) + (3 * B + C) * (|u e| * 2⁻¹ * (|u e| * 2⁻¹))
    obtain ⟨_, _⟩ := α0 e; obtain ⟨_, p⟩ := w1 e; have : w e * α e ≤ B := le_of_sq_le_sq (by linear_combination nB.pt e + w e * α e ^ 2 * p) B0
    --> left✝¹ : 0 ≤ α e;  right✝ : 0 ≤ Wf s c e;  left✝ : 0 ≤ w e;  p : w e ≤ 1
    grw [W]; /-> ⊢ w e * (α e + |u e| * 2⁻¹) ^ 3 ≤ … -/ linear_combination (|u e| / 2) ^ 2 * (3 * this + nC.pt e + |u e| / 2 * p)
  --> i2 : In w✝¹ (posI 33554432);  e2 : y2 s c = w✝¹ * (A + C);  i3 : In w✝ (posI 33554432)
  --> e3 : y3 s a c = w✝ * (B ^ 2 * A + 3 * (B ^ 2 * C) + (3 * B + C) * (C * C))
  convert In.final (s := s) ht hq ia ib ic i2 i3; rw [Ob, if_pos rfl, e2, e3, final]; /-> ⊢ Numerics.single s (tz s c) (qv s c) (ck s 1 * (w✝¹ * (A + C))) (ck s 1 ^ 3 * (w✝ * (B ^ 2 * A + 3 * (B ^ 2 * C) + (3 * B + C) * (C * C)))) = Numerics.single s (tz s c) (qv s c) (w✝¹ * (ck s 1 * A + ck s 1 * C)) (w✝ * (ck s 1 * A * (ck s 1 * B) * (ck s 1 * B) + ck s 1 * C * (3 * (ck s 1 * B) * (ck s 1 * B + ck s 1 * C) + ck s 1 * C * (ck s 1 * C)))) -/ apply congrArg₂ <;> ring
end Sol

lemma ins0 : Ins 6 0 0 := by simp [Ins]
lemma ins1 {i} (h : i < nn (3 * (s % 2)) 0) : Ins 5 (off (3 * (s % 2)) i) (tq (3 * (s % 2)) 0 i) := by simpa [nx] using ins0.nx (by omega) (by simp) h
def fO (s N : ℕ) (c : Bond → ℝ) : ℝ := flux (tg s N) (rb (net s c) (eN s N)) (Pv s (update c (eN s N) 1) (eN s N))
lemma pair8_eq {m a b g y t q e F} : pair8 m s a b g y t q e F = pair m s a b 8 y t q e F + flux g e F := by have k (S a b c d f E P : ℝ) : 8 * F * (S + 0.125 * (F * (y * a * b + y * c * d * f) * ((y * a * b + y * c * d * f) * E) + g * P)) = 8 * F * S + (y * (|F| * a * b + |F| * c * d * f)) ^ 2 * (1 + 8 * (0.125 * (E - 1))) + g * F * P := (by rcases abs_choice F with h | h <;> rw [h] <;> ring); delta pair8 pair flux; exact k ..
lemma F_le (l e) : |PP (update (cn(0) l) e 1) g0 e| ≤ 2 := abs_le_of_sq_le_sq (by
  --> ⊢ PP (update (cn(0) l) e 1) g0 e ^ 2 ≤ 2 ^ 2
  have Q := (Mix.Ok.rq (s := 1) ((Mix.ok _ l).up e (MM 0).mid)).mem; simp [qv, net, src] at Q
  --> Q : 0 < QQ (update (cn(0) l) e 1) g0 g0 ∧ QQ (update (cn(0) l) e 1) g0 g0 ≤ 4
  grw [← Q_δ, Q_cs _ _ _ _, Q_δ, ← rb]; nlinarith [(rg 0 l e).mem]) zero_le_two
lemma fO_le [Fact (s < 3)] (l) : |fO s N (cn(s / 2) l)| ≤ 2.2 * |tg s N| := by
  rcases eq_or_ne s 1 with rfl | h; swap; /-> h : s ≠ 1 -/ simp [fO, flux, tg, h]
  --> ⊢ |fO 1 N (cn(1 / 2) l)| ≤ 2.2 * |tg 1 N|
  simp [fO, flux, Pv, net, src]; grw [F_le, (tst1_spec 0 l _).2.2.2.2.le]; /-> ⊢ |tg 1 N| * 2 * 1.1 ≤ 2.2 * |tg 1 N| -/ linarith
@[fun_prop] lemma bfO (s N) [Fact (s < 3)] : BM fun l => fO s N (cn(s / 2) l) := ⟨by
  --> ⊢ Measurable fun l => fO s N (cn(s / 2) l)
  rcases eq_or_ne s 1 with rfl | h; simp [fO, flux, Pv, net, src]; exact BM.m (.mul (.cont (by fun_prop)) (by fun_prop)); simp [fO, flux, tg, h], _, fO_le⟩
lemma flux_sum (s) [Fact (s < 3)] : 0 ≤ ∑ N ∈ range (nT s), uw s N * ∫ l, fO s N (cn(s / 2) l) ∂ρ (s / 2) + (s % 2 : ℕ) * (Λm * cFlux - ck 1 10) := by
  rcases s_cases s with h | rfl; /-> h : s % 2 = 0 -/ simp [fO, flux, tg, h, show s ≠ 1 by omega]
  --> ⊢ 0 ≤ ∑ N ∈ range (nT 1), uw 1 N * ∫ (l : Lab), fO 1 N (cn(1 / 2) l) ∂ρ (1 / 2) + ↑(1 % 2) * (Λm * cFlux - ck 1 10)
  let f (e l) := PP (update (cn(0) l) e 1) g0 e * (1 + (1 - rb (cn(0) l) e) * phi 0 (rb (cn(0) l) e))
  have k (e) : |ck 1 10 * (∫ l, cn(0) l e * PP (cn(0) l) g0 e ∂ρ 0 - ∫ l, f e l ∂ρ 0)| ≤ Λm * cFlux / 6 := by
    have j := js_pos 1 3; have := ep2_pos 0; have : BM fun l => PP (update (cn(0) l) e 1) g0 e := .cont (by fun_prop)
    --> j : 0 < js 1 3
    have x := (bmono _ (f := (XW 0 e · - js 1 3 * (1e11 * ep2 0))) fun l => by grw [← le_max_left, (rg 0 l e).eps_mem.2]).trans (XW_band 0 e j); blin at x
    --> x : ∫ (x : Lab), XW 0 e x ∂ρ 0 - js 1 3 * (1e11 * ep2 0) ≤ Λm * (1e-11 / (4 * js 1 3) + mE 0 3)
    rw [res 0 e _]; bcol; grw [integral_const_mul, abs_mul, abs_integral_le_integral_abs, bmono _ (g := (2 * 0.6 * XW 0 e ·)) fun l => ?_]
    --> ⊢ |ck 1 10| * ∫ (x : Lab), 2 * 0.6 * XW 0 e x ∂ρ 0 ≤ Λm * cFlux / 6
    · blin; rw [cFlux]; /-> ⊢ |ck 1 10| * (2 * 0.6 * ∫ (a : Lab), XW 0 e a ∂ρ 0) ≤ Λm * (7.2 * |ck 1 10| * (js 1 3 * (100000000000 * ep2 0) + (1e-11 / (4 * js 1 3) + mE 0 3))) / 6 -/ linear_combination 1.2 * |ck 1 10| * (x + js 1 3 * (1e11 * ep2 0) * one_le_Λm)
    --> l : Lab
    --> ⊢ |∑ j, ps 0 e l j * (cn(0) (update l e j) e * PP (cn(0) (update l e j)) g0 e) - f e l| ≤ 2 * 0.6 * XW 0 e l
    have := (XX_mem 0 e l).1.trans (XX_le ..); have := osp0 0 (rb (cn(0) l) e)
    --> this✝ : 0 ≤ XW 0 e l;  this : 0 ≤ osp 0 (rb (cn(0) l) e)
    trans |PP (update (cn(0) l) e 1) g0 e * (∑ j, ps 0 e l j - 1 + (1 - rb (cn(0) l) e) * (phs 0 e l - phi 0 (rb (cn(0) l) e)))|
    --> ⊢ … ≤ |PP (update (cn(0) l) e 1) g0 e * (∑ j, ps 0 e l j - 1 + (1 - rb (cn(0) l) e) * (phs 0 e l - phi 0 (rb (cn(0) l) e)))|
    · have (j : _) := (eq_inv_mul_iff_mul_eq₀ (Nb_pos 0 (update l e j) e).ne').2 (P_reset _ g0 e).symm
      --> this : ∀ (j : Fin 5), PP (cn(0) (update l e j)) g0 e = (Nb (cn(0) (update l e j)) e)⁻¹ * PP (update (cn(0) (update l e j)) e 1) g0 e
      simp only [this]; simp [f, phs, Nb, tau, tt, Fin.sum_univ_five]; rw [← abs_mul]; refine le_of_eq (congrArg _ ?_)
      have (j : _) := ((rg 0 l e).N0 j).ne'; simp only [tt] at this; clear * - this; /-> this : ∀ (j : ℕ), 1 + (mc 0 j - 1) * rb (cn(0) l) e ≠ 0  ⊢ (long) -/ grind
    --> ⊢ |PP (update (cn(0) l) e 1) g0 e * (∑ j, ps 0 e l j - 1 + (1 - rb (cn(0) l) e) * (phs 0 e l - phi 0 (rb (cn(0) l) e)))| ≤ 2 * 0.6 * XW 0 e l
    grw [← F_le l e, ← (tst1_spec 0 l e).2.2.2.1.le, (ps_pm ..).2, sub_self, zero_add, abs_mul, abs_mul, phs_w]; /-> ⊢ |PP (update (cn(0) l) e 1) g0 e| * (|1 - rb (cn(0) l) e| * (XW 0 e l * osp 0 (rb (cn(0) l) e))) ≤ |PP (update (cn(0) l) e 1) g0 e| * (|1 - rb (cn(0) l) e| * osp 0 (rb (cn(0) l) e)) * XW 0 e l -/ linarith only
  have b := icongr (m := ρ 0) fun l => (P_dv (c := cn(0) l) (gx_l2 0) 0 (Set.mem_univ _)).trans (dv_gx ..)
  --> b : ∫ (x : Lab), dv (fun b => cn(0) x b * PP (cn(0) x) (gx 0) b) 0 ∂ρ 0 = ∫ (x : Lab), δ 0 0 ∂ρ 0
  simp only [dv, gx_zero] at b; blin at b
  --> b : ∑ x, (∫ (x_1 : Lab), cn(0) x_1 (0 - ee x, x) * PP (cn(0) x_1) g0 (0 - ee x, x) ∂ρ 0 - ∫ (x_1 : Lab), cn(0) x_1 (0, x) * PP (cn(0) x_1) g0 (0, x) ∂ρ 0) = δ 0 0
  have n := NJf.1.2.2.2.2.2.2.2.2.2.1.2; have u := (nT_mem 1).2
  --> n : ∀ h < 2, ∀ d < 3, inc 3 0 h d + 1 < nT 1;  u : nT 1 ≤ nn (3 * (1 % 2)) 0
  have z : tq 3 1 0 = 0 := (ti_iff (by simp) (by have := NEf.1.1 0 (by simp [NJf.1.1.1]) 3 (by simp); omega)).1 (ti_zero 0).2
  have e (h) (d : Fin 3) {e} (p : inc 3 0 h d = ti 3 0 e) (q : h < 2 := by simp) : inc 3 0 h d + 1 < nT 1 ∧ eN 1 (inc 3 0 h d + 1) = e :=
    have := n h q d d.2; ⟨this, p ▸ tq_ti (T := 3) (by simp) (by simp at u; /-> h : ℕ;  d : Fin 3;  e : Bond;  p : inc 3 0 h ↑d = ti 3 0 e;  q : h < 2;  this : inc 3 0 h ↑d + 1 < nT 1;  u : nT 1 ≤ nn 3 0  ⊢ ti 3 0 e < nn 3 0 -/ omega)⟩
  rw [sum_congr rfl (g := fun N => ∑ d : Fin 3, (kr N (inc 3 0 1 d + 1) 1 - kr N (inc 3 0 0 d + 1) 1 : ℝ) * (ck 1 10 * ∫ l, f (eN 1 N) l ∂ρ 0)) fun N h => by
    --> N : ℕ;  h : N ∈ range (nT 1)
    --> ⊢ … = ∑ d, (↑(kr N (inc 3 0 1 ↑d + 1) 1) - ↑(kr N (inc 3 0 0 ↑d + 1) 1)) * (ck 1 10 * ∫ (l : Lab), f (eN 1 N) l ∂ρ 0)
    have := uw_pos 1 N (.inr (mem_range.1 h)); rw [← sum_mul]; bcol; exact icongr fun l => by simp [fO, flux, tg, f, Pv, net, src, sum_range]; field, sum_comm]
  --> ⊢ 0 ≤ ∑ y, ∑ x ∈ range (nT 1), (↑(kr x (inc 3 0 1 ↑y + 1) 1) - ↑(kr x (inc 3 0 0 ↑y + 1) 1)) * (ck 1 10 * ∫ (l : Lab), f (eN 1 x) l ∂ρ 0) + ↑(1 % 2) * (Λm * cFlux - ck 1 10)
  simp [sub_mul, kr, fun d => e _ d (inc_eq d).1, fun d => e _ d (inc_eq d).2, z, δ] at b ⊢
  --> b : ∑ x, ∫ (x_1 : Lab), cn(0) x_1 (-ee x, x) * PP (cn(0) x_1) g0 (-ee x, x) ∂ρ 0 - ∑ x, … = 1
  --> ⊢ 0 ≤ ∑ x, ck 1 10 * ∫ (l : Lab), f (-ee x, x) l ∂ρ 0 - ∑ x, ck 1 10 * ∫ (l : Lab), f (0, x) l ∂ρ 0 + (Λm * cFlux - ck 1 10)
  have := sum_le_sum (s := univ) fun d _ => add_le_add (abs_le.1 (k (0, d))).1 (abs_le.1 (k (-ee d, d))).2
  --> this : ∑ i, (-(Λm * cFlux / 6) + ck 1 10 * (∫ (l : Lab), cn(0) l (-ee i, i) * PP (cn(0) l) g0 (-ee i, i) ∂ρ 0 - ∫ (l : Lab), f (-ee i, i) l ∂ρ 0)) ≤ ∑ i, (ck 1 10 * (∫ (l : Lab), cn(0) l (0, i) * PP (cn(0) l) g0 (0, i) ∂ρ 0 - ∫ (l : Lab), f (0, i) l ∂ρ 0) + Λm * cFlux / 6)
  simp only [Fin.sum_univ_three] at this b ⊢; linear_combination this - ck 1 10 * b
set_option allowUnsafeReducibility true in
attribute [local irreducible] en qI celH off gN xN gE ix code Numerics.dist in
lemma look_spec {T m d t} [M : Fact (m < 2)] (k : (MM m).Ok u) (l : T < 4) (e : ∀ e, u e = 1 ∨ u e = c e) (z : ∀ h : T < 3, u (0, ⟨T, h⟩) = 1)
    (H : ∀ i < gp (5 + T / 3 * 15) 0, Cd m (code (5 + T / 3 * 15) i m d ((t + off T i) % 274877906944)) (c (tq T 0 i)))
    (o : ∀ k < 2, Out T (5 + T / 3 * 15) u k) : Hi (QQ u (xT T) (xT T)) (look T m d t) := by
  have := k.ell; delta look; rw [memo.eq_def]; generalize G : 5 + T / 3 * 15 = g at H o ⊢; have G' : g < 64 := by subst G; clear * - l; /-> this : Ell u  ⊢ 5 + T / 3 * 15 < 64 -/ interval_cases T <;> norm_num
  --> this : Ell u;  g : ℕ;  G : 5 + T / 3 * 15 = g
  --> H : ∀ i < gp g 0, Cd m (code g i m d ((t + off T i) % 274877906944)) (c (tq T 0 i))
  --> o : ∀ k < 2, Out T g u k  ⊢ (long)
  skip; extract_lets; expose_names; let S : Sol := ⟨T, g1, m, nb1, ns1, cd1, py1, fl1⟩
  --> g1 nb1 ns1 : ℕ;  cd1 : ℕ → ℕ
  --> o1 nu1 nv1 ta01 ta11 ta21 ta31 tq1 tf01 tf11 tf21 tf31 ts01 ts11 tp1 : ℕ
  --> fl1 py1 ps1 fm1 vv1 ff1 ev1 ef1 : ℕ → ℕ;  Ef1 Ev1 Q1 : ℕ  ⊢ Hi (QQ u (xT T) (xT T)) (celH Q1)
  refine In.hi (X := Q1) ?_; change In _ S.Q; by_cases q : S.Q = 0; rw [q]; /-> q : S.Q = 0  ⊢ In (QQ u (xT T) (xT T)) 0 -/ exact .zero
  --> q : ¬S.Q = 0  ⊢ In (QQ u (xT T) (xT T)) S.Q
  refine (Sol.Ok.spec (S := S) (c := u) ⟨⟨l, NJf.1.1.1 ▸ G', M.1, rfl, rfl⟩, fun i p => ?_, o⟩ q).1
  --> i : ℕ;  p : i < S.nb  ⊢ Cd S.m (S.cd i) (u (tq S.T 0 i))
  have it {p : Prop} [Decidable p] {x a b} (h : p → Cd m a x) (k : Cd m b x) : Cd m (if p then a else b) x := by split_ifs with z; /-> z : p  ⊢ Cd m a x -/ exacts [h z, k]
  have a {a x} (h : a ≤ 2) (p : mc m a ≤ u x) : Cd m (8 * a + 4) (u x) := by interval_cases a <;> simpa [Cd, cv] using! And.intro p (k x).2
  have b {j} (h : i = j) : Cd m (8 * low T j m d t + 4) (u (tq T 0 i)) := by
    simp only [← h, low, G, show i < gp g 0 from p, if_true]; refine a inf_le_right ?_; obtain h | h := e (tq T 0 i) <;> rw [h]
    --> h : u (tq T 0 i) = 1  ⊢ mc m (min (code g i m d ((t + off T i) % 274877906944) / 8) 2) ≤ 1
    · exact ((MM m).mono inf_le_right).trans (NJf.1.2.2.2.2.2.2.2.1 m M.1).2
    --> h : u (tq T 0 i) = c (tq T 0 i)
    --> ⊢ mc m (min (code g i m d ((t + off T i) % 274877906944) / 8) 2) ≤ c (tq T 0 i)
    refine (H i p).2.1.trans' ?_; rw [cv]; split_ifs; /-> h✝ : code g i m d ((t + off T i) % 274877906944) = 56  ⊢ mc m (min (code g i m d ((t + off T i) % 274877906944) / 8) 2) ≤ 1 -/ exacts [((MM m).mono inf_le_right).trans (NJf.1.2.2.2.2.2.2.2.1 m M.1).2, (MM m).mono inf_le_left]
  change Cd m (cd1 i) (u (tq T 0 i)); unfold cd1
  refine it (fun h => ?_) (by iterate 12 refine it b ?_
                              --> ⊢ Cd m 4 (u (tq T 0 i))
                              exact a zero_le_two (k _).1)
  --> h : i + T / 3 = 0  ⊢ Cd m 56 (u (tq T 0 i))
  have t : T < 3 ∧ 0 = i := by clear * - h; omega
  rw [(ti_iff l (p.trans_le (geo_le G' l))).1 ((ti_zero ⟨T, t.1⟩).1.trans t.2), z]; /-> ⊢ Cd m 56 1 -/ exact .one m
variable [s3 : Fact (s < 3)] (J : Job s a b) (hN : N < nT s)
include hN
lemma ins2 : Ins 5 (off (3 * (s % 2)) (N - s % 2)) (eN s N) := ins1 (by have := nT_mem s; /-> this : 1 < nT s ∧ nT s ≤ nn (3 * (s % 2)) 0  ⊢ N - s % 2 < nn (3 * (s % 2)) 0 -/ omega)
lemma ins3 {i} (h : g2 < 64) (k : i < gp g2 0) : Ins 4 ((off (3 * (s % 2)) (N - s % 2) + off (eN s N).2 i) % 274877906944) (nx (eN s N) (eN s N).2 i) :=
  ((ins2 hN).nx (by omega) (by omega) (k.trans_le (geo_le h (by omega)))).mod
include J
set_option allowUnsafeReducibility true in
attribute [local irreducible] en xt qI rgap posI meetI off gN xN gE ix code valI Numerics.dist in
theorem obs_spec {d} (k : (MM (s / 2)).Ok c) (G1 : g1 < 64) (G2 : g2 < 64) (H1 : ∀ i < gp g1 0, Cd (s / 2) (code g1 i (s / 2) d (off (3 * (s % 2)) i)) (c (tq (3 * (s % 2)) 0 i)))
    (H2 : N ≠ 0 → ∀ i < gp g2 0, Cd (s / 2) (code g2 i (s / 2) d ((off (3 * (s % 2)) (N - s % 2) + off (eN s N).2 i) % 274877906944)) (c (nx (eN s N) (eN s N).2 i)))
    (H3 : ∀ k < 2, s = 1 → Out 3 g1 (fun e => if e = eN s N ∧ N ≠ 0 then 1 else c e) k) : In (Ob s a b N c + fO s N c) (obs s N g1 g2 d) := by
  have := k.ell; have s3' := s3.1
  --> this : Ell c;  s3' : s < 3
  obtain ⟨c', hc⟩ : ∃ c', c' = if N = 0 then c else update c (eN s N) 1 := ⟨_, rfl⟩
  have k' : (MM (s / 2)).Ok c' := by rw [hc]; split_ifs; /-> h✝ : N = 0  ⊢ (MM (s / 2)).Ok c -/ exacts [k, k.up _ (Mix.mid _)]
  have := k'.ell
  --> this : Ell c'
  have ce (e) : net s c' e = if e = 0 ∧ s % 2 = 0 ∨ e = eN s N ∧ N ≠ 0 then 1 else c e := by rw [hc, net]; clear * -; /-> ⊢ (if s % 2 = 0 then update (if N = 0 then c else update c (eN s N) 1) 0 1 else if N = 0 then c else update c (eN s N) 1) e = … -/ grind
  delta obs; extract_lets; expose_names
  --> this_1 : Ell c;  m T1 e T2 te nb1 ns1 nb2 ns2 : ℕ;  get : ℕ → ℕ → ℕ → ℕ;  t0 : ℕ;  cd1 cd2 : ℕ → ℕ
  --> o1 nu1 nv1 ta01 ta11 ta21 ta31 tq1 tf01 tf11 tf21 tf31 ts01 ts11 tp1 : ℕ;  cz1 sc1 wt1 : ℕ → ℕ
  --> it1 : ℕ;  rw1 fg1 fl1 py1 ps1 fm1 vv1 ff1 ev1 ef1 : ℕ → ℕ
  --> Ef1 Ev1 Q1 o2 nu2 nv2 ta02 ta12 ta22 ta32 tq2 tf02 tf12 tf22 tf32 ts02 ts12 tp2 : ℕ
  --> cz2 sc2 wt2 : ℕ → ℕ;  it2 : ℕ;  rw2 fg2 fl2 py2 ps2 fm2 vv2 ff2 ev2 ef2 : ℕ → ℕ
  --> Ef2 Ev2 Q2 x0_ x1_ x2_ : ℕ;  i1 : ℕ → ℕ;  cross : ℕ → ℕ → ℕ;  rg : ℕ;  FH : ℕ → ℕ;  nS : ℕ
  --> ee e4 : ℕ → ℕ;  q : ℕ
  --> ⊢ In (Ob s a b N c + fO s N c) (if Q1 = 0 then 0 else if N = 0 then finalI s t0 q (posI (root (∑ i ∈ range nb1, ee i + gO T1 g1 2))) (posI (root (root (∑ i ∈ range nb1, e4 i + gO T1 g1 3) * 1048576))) (posI (rgap Q1)) (posI 33554432) (posI 33554432) else if Q2 = 0 then 0 else splitI (gp g1 15) s N t0 q (meetI Q2 (iv s 0 7)) (mkI 1 (FH 0) (FH 2147483648)))
  have G {g i t b} (w : Ins 4 t b) (l : t < 274877906944) (h : Cd m (code g i m d t) (c b)) : Cd m (get g i t) (net s c' b) := by
    simp only [get, ce, w.eq ins0, w.eq (ins2 hN), Nat.mod_eq_of_lt l, Nat.mod_eq_of_lt (off_lt ..), Nat.zero_mod]; split_ifs; simp; /-> h✝ : ¬(t = 0 ∧ s % 2 = 0 ∨ t = te ∧ N ≠ 0)  ⊢ Cd m (code g i m d t) (c b) -/ exact h
  let S : Sol := ⟨T1, g1, m, nb1, ns1, cd1, py1, fl1⟩; let U : Sol := ⟨T2, g2, m, nb2, ns2, cd2, py2, fl2⟩
  have O : S.Ok (net s c') := ⟨⟨by simp only [S]; omega, NJf.1.1.1 ▸ G1, (factS s).1, rfl, rfl⟩, fun i h => G ((ins1 (h.trans_le (geo_le G1 (by omega)))).le (by simp)) (off_lt ..) (H1 i h),
    fun k h => (s_cases s).elim (fun _ => out_bond (by simp only [S]; omega) _) fun p => by rw [funext ce]; /-> k : ℕ;  h : k < 2;  p : s = 1  ⊢ Out S.T S.g (fun x => if x = 0 ∧ s % 2 = 0 ∨ x = eN s N ∧ N ≠ 0 then 1 else c x) k -/ simpa [S, T1, p] using H3 k h p⟩
  have it {p : Prop} [Decidable p] {x a b} (h : p → In x a) (k : ¬p → In x b) : In x (if p then a else b) := by split_ifs with z; /-> z : p  ⊢ In x a -/ exacts [h z, k z]
  refine it (fun _ => .zero) fun (p : S.Q ≠ 0) => ?_
  --> p : S.Q ≠ 0  ⊢ In (Ob s a b N c + fO s N c) (if N = 0 then … else …)
  have hq : In (qv s c') q := .meet (by rw [qv, ← xT_src]; exact (O.spec p).1) (by simpa [iv] using In.ivl k'.rq)
  have ht : In (tz s c) t0 := .ivl <| by
    --> ⊢ cv m (if s % 2 = 0 then code g1 0 m d 0 else 56) ((if s % 2 = 0 then code g1 0 m d 0 else 56) / 8) - 1 ≤ tz s c ∧ tz s c ≤ cv m (if s % 2 = 0 then code g1 0 m d 0 else 56) ((if s % 2 = 0 then code g1 0 m d 0 else 56) % 8) - 1
    unfold tz; split_ifs with z; swap; /-> z : ¬s % 2 = 0  ⊢ cv m 56 (56 / 8) - 1 ≤ 0 ∧ 0 ≤ cv m 56 (56 % 8) - 1 -/ simp [cv]
    --> z : s % 2 = 0
    --> ⊢ cv m (code g1 0 m d 0) (code g1 0 m d 0 / 8) - 1 ≤ c 0 - 1 ∧ c 0 - 1 ≤ cv m (code g1 0 m d 0) (code g1 0 m d 0 % 8) - 1
    have n := (Sol.nb_pos p).trans_le (geo_le G1 four_pos); have w := (ins1 (s := 0) n).eq ins0; have := (H1 0 (Sol.nb_pos p)).2
    --> n : 0 < nn 0 0;  w : tq (3 * (0 % 2)) 0 0 = 0 ↔ off (3 * (0 % 2)) 0 % 274877906944 = 0 % 274877906944
    --> this : cv (s / 2) (code g1 0 (s / 2) d (off (3 * (s % 2)) 0)) (code g1 0 (s / 2) d (off (3 * (s % 2)) 0) / 8) ≤ c (tq (3 * (s % 2)) 0 0) ∧ c (tq (3 * (s % 2)) 0 0) ≤ cv (s / 2) (code g1 0 (s / 2) d (off (3 * (s % 2)) 0)) (code g1 0 (s / 2) d (off (3 * (s % 2)) 0) % 8)
    simp [tq0 n, Nat.mod_eq_of_lt (off_lt ..)] at w; /-> w : off 0 0 = 0 -/ simpa [z, w, tq0 n] using this
  refine it (fun z => ?_) fun z => it (fun _ => .zero) fun (r : U.Q ≠ 0) => ?_
  --> z : N = 0
  --> ⊢ In (Ob s a b N c + fO s N c) (finalI s t0 q … … (posI (rgap Q1)) (posI 33554432) (posI 33554432))
  · rw [hc, if_pos z] at O hq; rw [show Ob s a b N = Ob s a b 0 by rw [z], show fO s N c = 0 by simp [fO, flux, tg, z, kr], add_zero]; /-> O : S.Ok (net s c);  hq : In (qv s c) q  ⊢ In (Ob s a b 0 c) … -/ exact O.single J k rfl p ht hq
  --> z : ¬N = 0;  r : U.Q ≠ 0
  --> ⊢ In (Ob s a b N c + fO s N c) (splitI (gp g1 15) s N t0 q (meetI Q2 (iv s 0 7)) (mkI 1 (FH 0) (FH 2147483648)))
  have n2 : U.nb = _ := if_neg z
  --> n2 : U.nb = gp g2 0
  have P : U.Ok (sh (eN s N).1 (net s c')) := ⟨⟨by simp only [U]; omega, NJf.1.1.1 ▸ G2, (factS s).1, n2.symm, (if_neg z).symm⟩,
    fun i h => G (ins3 hN G2 (n2 ▸ h)) (Nat.mod_lt _ (by simp)) (H2 z i (n2 ▸ h)), fun _ _ => out_bond (by simp only [U]; omega) _⟩
  rw [if_neg z] at hc; obtain ⟨-, -, x⟩ := J.par hN z
  --> hc : c' = update c (eN s N) 1
  --> x : ∀ (k : Fin 3), have y := ![a (eN s N) / (128 * uw s N), b (eN s N) / (128 * uw s N), ty s N] k; In y (tc s N ↑k) ∧ |y| ≤ cc s (tk s N) ↑k
  rw [Ob, if_neg z, pO, fO, ← rb_up _ _ 1, ← ((eN_al s hN z).up ..).1, ← hc, Pv, ← xT_src]
  --> ⊢ In (pair (s / 2) s (a (eN s N) / (128 * uw s N)) (b (eN s N) / (128 * uw s N)) 8 (ty s N) (tz s c) (qv s c') (rb (net s c') (eN s N)) (PP (net s c') (xT (3 * (s % 2))) (eN s N)) + flux (tg s N) (rb (net s c') (eN s N)) (PP (net s c') (xT (3 * (s % 2))) (eN s N))) …
  have he : In (rb (net s c') (eN s N)) (meetI U.Q (iv s 0 7)) := .meet ?_ (by simpa [iv] using In.ivl ((k'.net s).rg _))
  have hg : In (tg s N) (tc s N 3) := by
    have := (NJf.1.2.2.2.2.2.2.2.2.2.1.1 s s3' N hN).2; simp [has] at this; /-> this : (tg s N < valI (hiI (tc s N 3)) ∧ -tg s N < valI (loI (tc s N 3))) ∧ 2.2 * |tg s N| < ↑(zt s N 3) / 33554432 -/ exact ⟨fun _ => this.1.imp le_of_lt le_of_lt⟩
  have p' {F I} (h : In F I) := (congrArg (In · _) pair8_eq).mp (In.pair8 (m := s / 2) (s := s) (x 0).1 (x 1).1 hg (x 2).1 ht hq he h)
  have i {x y} {f : ℕ → ℕ → ℕ} {g : ℕ → ℕ} (p : ∀ {I}, In x I → In y (g I))
      (e : ∀ n I, f n I = if n = 0 then g I else hullI (f (n - 1) (halfI I 0)) (f (n - 1) (halfI I 1))) (n) {I} (h : In x I) : In y (f n I) := by
    induction n generalizing I with rw [e] | zero => exact p h | succ n ih =>
    --> ih : ∀ {I : ℕ}, In x I → In y (f n I)
    --> ⊢ In y (if n + 1 = 0 then g I else hullI (f (n + 1 - 1) (halfI I 0)) (f (n + 1 - 1) (halfI I 1)))
    rw [if_neg (by simp)]; obtain ⟨i, l, h⟩ := h.half; interval_cases i; /-> i : ℕ;  l : 0 < 2;  h : In x (halfI I 0)  ⊢ In y (hullI (f (n + 1 - 1) (halfI I 0)) (f (n + 1 - 1) (halfI I 1))) -/ exacts [.hull (.inl (ih h)), .hull (.inr (ih h))]
  exact i p' (splitI.eq_def · s N t0 q _) _ <| by
    --> ⊢ In (PP (net s c') (xT (3 * (s % 2))) (eN s N)) (mkI 1 (FH 0) (FH 2147483648))
    simp only [FH, show rg = _ from if_neg z]; /-> ⊢ In … (mkI 1 ((∑ i ∈ range nb2, cross 0 i + 70368744177664 - nb2 * 17592186044416) / 65536 + rgap Q1 * rgap Q2 / 16777216 + 2) ((∑ i ∈ range nb2, cross 2147483648 i + 70368744177664 - nb2 * 17592186044416) / 65536 + rgap Q1 * rgap Q2 / 16777216 + 2)) -/ exact O.cross P rfl rfl p r
  --> ⊢ In (rb (net s c') (eN s N)) U.Q
  rw [rb, Function.update_eq_self_iff.2 (by simp [ce, z]), ← Q_sh]; /-> ⊢ In (QQ (sh (eN s N).1 (net s c')) (xT ↑(eN s N).2) (xT ↑(eN s N).2)) U.Q -/ exact (P.spec r).1
lemma quick_spec {d l y} (G1 : g1 = 5 + 3 * (s % 2) / 3 * 15) (G2 : g2 = 5 + (eN s N).2.1 / 3 * 15) (H1 : ∀ i < gp g1 0, Cd (s / 2) (code g1 i (s / 2) d (off (3 * (s % 2)) i)) (cn(s / 2) l (tq (3 * (s % 2)) 0 i)))
    (H2 : N ≠ 0 → ∀ i < gp g2 0, Cd (s / 2) (code g2 i (s / 2) d ((off (3 * (s % 2)) (N - s % 2) + off (eN s N).2 i) % 274877906944)) (cn(s / 2) l (nx (eN s N) (eN s N).2 i)))
    (H3 : ∀ k < 2, s = 1 → Out 3 g1 (fun e => if e = eN s N ∧ N ≠ 0 then 1 else cn(s / 2) l e) k) (q : quick s N y d = 1) : Ob s a b N (cn(s / 2) l) + fO s N (cn(s / 2) l) < valI y := by
  obtain ⟨-, e, E, Q⟩ := J.top hN l; have k := (MM (s / 2)).ok l; subst G1 G2
  --> e : ℝ;  E : N ≠ 0 → e = rb (net s (cn(s / 2) l)) (eN s N)
  --> Q : Qk s (if N = 0 then 8 else tk s N) (qv s (if N = 0 then cn(s / 2) l else update (cn(s / 2) l) (eN s N) 1)) e (Ob s a b N (cn(s / 2) l))
  --> k : (MM (s / 2)).Ok (cn(s / 2) l)
  --> H1 : ∀ i < gp (5 + 3 * (s % 2) / 3 * 15) 0, Cd (s / 2) (code (5 + 3 * (s % 2) / 3 * 15) i (s / 2) d (off (3 * (s % 2)) i)) …
  --> H3 : ∀ k < 2, s = 1 → Out 3 (5 + 3 * (s % 2) / 3 * 15) (fun e => if e = eN s N ∧ N ≠ 0 then 1 else cn(s / 2) l e) k
  --> H2 : N ≠ 0 → ∀ i < gp (5 + ↑(eN s N).2 / 3 * 15) 0, Cd (s / 2) (code (5 + ↑(eN s N).2 / 3 * 15) i (s / 2) d …) …
  grw [le_of_abs_le (fO_le l), (NJf.1.2.2.2.2.2.2.2.2.2.1.1 s s3.1 N hN).2.2.le]; generalize cn(s / 2) l = c at *
  --> c : Bond → ℝ;  E : N ≠ 0 → e = rb (net s c) (eN s N)
  --> Q : Qk s (if N = 0 then 8 else tk s N) (qv s (if N = 0 then c else update c (eN s N) 1)) e (Ob s a b N c)
  --> k : (MM (s / 2)).Ok c
  --> H1 : ∀ i < gp (5 + 3 * (s % 2) / 3 * 15) 0, Cd (s / 2) … (c (tq (3 * (s % 2)) 0 i))
  --> H3 : ∀ k < 2, s = 1 → Out 3 (5 + 3 * (s % 2) / 3 * 15) (fun e => if e = eN s N ∧ N ≠ 0 then 1 else c e) k
  --> H2 : N ≠ 0 → ∀ i < gp (5 + ↑(eN s N).2 / 3 * 15) 0, Cd (s / 2) … (c (nx (eN s N) (↑(eN s N).2) i))
  --> ⊢ Ob s a b N c + ↑(zt s N 3) / 33554432 < valI y
  generalize hc : (if N = 0 then c else _) = c' at Q
  --> c' : Bond → ℝ;  hc : (if N = 0 then c else update c (eN s N) 1) = c'
  --> Q : Qk s (if N = 0 then 8 else tk s N) (qv s c') e (Ob s a b N c)
  have k' : (MM (s / 2)).Ok c' := by rw [← hc]; split_ifs; exacts [k, k.up _ (Mix.mid _)]
  have ce (e) : net s c' e = if e = 0 ∧ s % 2 = 0 ∨ e = eN s N ∧ N ≠ 0 then 1 else c e := by rw [← hc, net]; clear * -; grind
  have o (e) : net s c' e = 1 ∨ net s c' e = c e := ce e ▸ ite_eq_or_eq ..
  delta quick at q; extract_lets T C j at q
  --> T C j : ℕ
  --> q : (if tb s C 63 j + zt s N 3 ≤ y ∨ tb s C (look T (s / 2) d 0) j + zt s N 3 ≤ y then 1 else 0) = 1
  have w {x} : Hi x 63 := by simpa only [show celH 0 = 63 from if_pos rfl] using In.hi (q := x) .zero
  have u : Hi e j := by
    unfold j; split_ifs with z; /-> z : N = 0  ⊢ Hi e 63 -/ exact w
    --> z : ¬N = 0  ⊢ Hi e (look (px T 0 3 (N - s % 2) % 3) (s / 2) d (off T (N - s % 2)))
    have := k'.ell; rw [E z, ← rb_up _ _ 1, ← ((eN_al s hN z).up ..).1, (if_neg z).symm.trans hc, rb, Function.update_eq_self_iff.2 (by simp [ce, z]), ← Q_sh]
    --> this : Ell c'  ⊢ Hi (QQ (sh (eN s N).1 (net s c')) (xT ↑(eN s N).2) (xT ↑(eN s N).2)) …
    exact look_spec (c := sh _ c) (fun _ => k'.net s _) (by omega) (fun _ => o _) (by simp [sh, ce, z]) (H2 z) fun _ _ => out_bond (by omega) _
  have v (i) (h : Hi (qv s c') i) (p : tb s C i j + zt s N 3 ≤ y) : Ob s a b N c + zt s N 3 / 33554432 < valI y := by grw [← p]; have := Q i j h u; push_cast [valI] at this ⊢; /-> this : Ob s a b N c < ↑(tb s (if N = 0 then 8 else tk s N) i j) / 33554432 - 32  ⊢ Ob s a b N c + ↑(zt s N 3) / 33554432 < (↑(tb s C i j) + ↑(zt s N 3)) / 33554432 - 32 -/ linarith only [this]
  refine (one_ne_zero.ite_eq_left_iff.1 q).elim (v _ w) (v _ ?_); rw [qv, ← xT_src]
  --> ⊢ Hi (QQ (net s c') (xT (3 * (s % 2))) (xT (3 * (s % 2)))) (look T (s / 2) d 0)
  exact look_spec (k'.net s) (by omega) o (fun _ => by simp [ce, show s % 2 = 0 by omega]) (by simpa only [zero_add, Nat.mod_eq_of_lt (off_lt ..)]) fun k h =>
    (s_cases s).elim (fun _ => out_bond (by omega) _) fun p => by rw [funext ce]; /-> k : ℕ;  h : k < 2;  p : s = 1  ⊢ Out (3 * (s % 2)) (5 + 3 * (s % 2) / 3 * 15) (fun x => if x = 0 ∧ s % 2 = 0 ∨ x = eN s N ∧ N ≠ 0 then 1 else c x) k -/ simpa [p] using H3 k h p
omit J hN in
def Gd (s N l : ℕ) [Fact (s < 3)] (ω : GΩ) : Prop := (∀ i < gp (gg s l 0) 0, Cd (s / 2) (code (gg s l 0) i (s / 2) ω.2 (off (3 * (s % 2)) i)) (cn(s / 2) (sg (s / 2) 0 ω) (tq (3 * (s % 2)) 0 i))) ∧
  (N ≠ 0 → ∀ i < gp (gg s l 1) 0, Cd (s / 2) (code (gg s l 1) i (s / 2) ω.2 ((off (3 * (s % 2)) (N - s % 2) + off (eN s N).2 i) % 274877906944)) (cn(s / 2) (sg (s / 2) 0 ω) (nx (eN s N) (eN s N).2 i)))
omit J in
lemma gd_whp {M} (h : M < 16) : Whp (s / 2) 0 (pl M s N) fun ω => ∀ l ≤ M, Gd s N l ω := by
  have c {t : ℕ → ℕ} {b : ℕ → Bond} (f) (p : f < 2) (w : ∀ i < gp (gg s M f) 0, Ins 4 (t i) (b i)) (l : ∀ i, t i < 274877906944) :
      Whp (s / 2) 0 (pg (s / 2) (gg s M f)) fun ω => ∀ l ≤ M, ∀ i < gp (gg s l f) 0, Cd (s / 2) (code (gg s l f) i (s / 2) ω.2 (t i)) (cn(s / 2) (sg (s / 2) 0 ω) (b i)) := by
    have (i : _) : lev (gg s M f) i ≤ 4 := by clear * -; grind [lev]
    refine (Whp.all (t := 0) fun i k => (((w i k).le (this i)).lab _ (Nat.lt_succ_of_le (this i))).mono fun _ => id).mono fun ω k j q i r => ?_
    --> ω : GΩ
    --> k : ∀ i < gp (gg s M f) 0, ∀ j ≤ lev (gg s M f) i, Cd (s / 2) (lb j (s / 2) ω.2 (t i)) (cn(s / 2) (sg (s / 2) (t i) ω) (b i))
    --> j : ℕ;  q : j ≤ M;  i : ℕ;  r : i < gp (gg s j f) 0
    --> ⊢ Cd (s / 2) (code (gg s j f) i (s / 2) ω.2 (t i)) (cn(s / 2) (sg (s / 2) 0 ω) (b i))
    have m := NJf.1.1.2.2.2 M h j (by omega) s s3.1 f p; generalize gg s j f = x, gg s M f = y at *
    --> x y : ℕ;  w : ∀ i < gp y 0, Ins 4 (t i) (b i);  this : ∀ (i : ℕ), lev y i ≤ 4
    --> k : ∀ i < gp y 0, ∀ j ≤ lev y i, Cd (s / 2) (lb j (s / 2) ω.2 (t i)) (cn(s / 2) (sg (s / 2) (t i) ω) (b i))
    --> r : i < gp x 0;  m : ∀ k < 10, gp x k ≤ gp y k ∨ 0 < k ∧ k < 6
    --> ⊢ Cd (s / 2) (code x i (s / 2) ω.2 (t i)) (cn(s / 2) (sg (s / 2) 0 ω) (b i))
    have u : i < gp y 0 ∧ lev x i ≤ lev y i := by clear * - m r; simp [Nat.forall_lt_succ_right] at m; /-> m : ((((∀ m ≤ 1, gp x m ≤ gp y m ∨ 0 < m ∧ m < 6) ∧ gp x 6 ≤ gp y 6) ∧ gp x 7 ≤ gp y 7) ∧ gp x 8 ≤ gp y 8) ∧ gp x 9 ≤ gp y 9 -/ grind [lev]
    rw [code_eq, Mix.cd, Ins.far _ ((zero_add (t i)).symm ▸ w i u.1) (l i), zero_add]; /-> ⊢ Cd (s / 2) (lb (lev x i) (s / 2) ω.2 (t i)) ((MM (s / 2)).c ↑(sg (s / 2) (t i) ω (b i))) -/ exact k i u.1 _ u.2
  have G (j) := Nat.mod_lt (gl s M j) (by simp : 0 < 64)
  --> G : ∀ (j : ℕ), gl s M j % 64 < 64
  have a := c 0 two_pos (fun i h => (ins1 (s := s) (h.trans_le (geo_le (G 0) (by omega)))).le (by simp)) (off_lt _)
  --> a : Whp (s / 2) 0 (pg (s / 2) (gg s M 0)) fun ω => ∀ l ≤ M, ∀ i < gp (gg s l 0) 0, Cd (s / 2) (code (gg s l 0) i (s / 2) ω.2 (off (3 * (s % 2)) i)) (cn(s / 2) (sg (s / 2) 0 ω) (tq (3 * (s % 2)) 0 i))
  rw [pl]; split_ifs with z; rw [add_zero]; /-> z : N = 0  ⊢ Whp (s / 2) 0 (pg (s / 2) (gg s M 0)) fun ω => ∀ l ≤ M, Gd s N l ω -/ exact a.mono fun _ h l p => ⟨h l p, absurd z⟩
  --> z : ¬N = 0
  --> ⊢ Whp (s / 2) 0 (pg (s / 2) (gg s M 0) + pg (s / 2) (gg s M 1)) fun ω => ∀ l ≤ M, Gd s N l ω
  exact (a.and (c 1 one_lt_two (fun _ => ins3 hN (G 1)) fun _ => Nat.mod_lt _ (by simp))).mono fun _ h l p => ⟨h.1 l p, fun _ => h.2 l p⟩
omit J hN s3 in
lemma mxd_lt (L) : mxd L < 16 := by fun_induction mxd L <;> omega
lemma cert_spec (L) : Whp (s / 2) 0 (pf L s N) fun ω => (∀ l ≤ mxd L, Gd s N l ω) → ∀ y, cert L s N y ω.2 = 1 → Ob s a b N (cn(s / 2) (sg (s / 2) 0 ω)) + fO s N (cn(s / 2) (sg (s / 2) 0 ω)) ≤ valI y := by
  induction L using Nat.strong_induction_on with | _ L ih
  --> ih : ∀ m < L, Whp (s / 2) 0 (pf m s N) fun ω => (∀ l ≤ mxd m, Gd s N l ω) → ∀ (y : ℕ), cert m s N y ω.2 = 1 → Ob s a b N (cn(s / 2) (sg (s / 2) 0 ω)) + fO s N (cn(s / 2) (sg (s / 2) 0 ω)) ≤ valI y
  rw [pf]; simp only [cert.eq_def L]; by_cases L0 : L = 0; rw [if_pos L0]; /-> L0 : L = 0  ⊢ (long) -/ exact .zero (by simp [L0])
  --> L0 : ¬L = 0  ⊢ (long)
  have G (j) : gg s (L % 16) j < 64 := Nat.mod_lt _ (by simp)
  rw [if_neg L0]; refine Whp.mono (.and
    (show Whp _ _ _ fun ω => ∀ j < 2, s = 1 → Out 3 (gg s (L % 16) 0) (fun e => if e = eN s N ∧ N ≠ 0 then 1 else cn(s / 2) (sg (s / 2) 0 ω) e) j by
      rcases s_cases s with h | rfl; rw [h, Nat.cast_zero, zero_mul]; /-> h : s % 2 = 0  ⊢ Whp (s / 2) 0 0 … -/ exact .zero (by omega)
      --> s3 : Fact (1 < 3);  J : Job 1 a b;  hN : N < nT 1
      --> ih : ∀ m < L, Whp (1 / 2) 0 (pf m 1 N) fun ω => (∀ l ≤ mxd m, Gd 1 N l ω) → ∀ (y : ℕ), cert m 1 N y ω.2 = 1 → Ob 1 a b N (cn(1 / 2) (sg (1 / 2) 0 ω)) + fO 1 N (cn(1 / 2) (sg (1 / 2) 0 ω)) ≤ valI y
      --> G : ∀ (j : ℕ), gg 1 (L % 16) j < 64
      --> ⊢ Whp (1 / 2) 0 (↑(1 % 2) * (fp (gg 1 (L % 16) 0) 0 + fp (gg 1 (L % 16) 0) 1)) fun ω => ∀ j < 2, 1 = 1 → Out 3 (gg 1 (L % 16) 0) (fun e => if e = eN 1 N ∧ N ≠ 0 then 1 else cn(1 / 2) (sg (1 / 2) 0 ω) e) j
      simpa [Nat.forall_lt_succ_right, -Order.lt_two_iff] using (out_whp (G 0) two_pos fun e => e = eN 1 N ∧ N ≠ 0).and (out_whp (G 0) one_lt_two fun e => e = eN 1 N ∧ N ≠ 0))
    (ih _ (by omega))) fun ω ⟨h, k⟩ H y e => ?_
  --> ω : GΩ
  --> x✝ : (∀ j < 2, s = 1 → Out 3 (gg s (L % 16) 0) (fun e => if e = eN s N ∧ N ≠ 0 then 1 else cn(s / 2) (sg (s / 2) 0 ω) e) j) ∧ ((∀ l ≤ mxd (L / 16), Gd s N l ω) → ∀ (y : ℕ), cert (L / 16) s N y ω.2 = 1 → Ob s a b N (cn(s / 2) (sg (s / 2) 0 ω)) + fO s N (cn(s / 2) (sg (s / 2) 0 ω)) ≤ valI y)
  --> H : ∀ l ≤ mxd L, Gd s N l ω;  y : ℕ
  --> h : ∀ j < 2, s = 1 → Out 3 (gg s (L % 16) 0) (fun e => if e = eN s N ∧ N ≠ 0 then 1 else cn(s / 2) (sg (s / 2) 0 ω) e) j
  --> k : (∀ l ≤ mxd (L / 16), Gd s N l ω) → ∀ (y : ℕ), cert (L / 16) s N y ω.2 = 1 → Ob s a b N (cn(s / 2) (sg (s / 2) 0 ω)) + fO s N (cn(s / 2) (sg (s / 2) 0 ω)) ≤ valI y
  rw [mxd, if_neg L0] at H; replace k := k (H · <| le_max_of_le_right ·); replace H := H _ le_sup_left
  --> k : ∀ (y : ℕ), cert (L / 16) s N y ω.2 = 1 → Ob s a b N (cn(s / 2) (sg (s / 2) 0 ω)) + fO s N (cn(s / 2) (sg (s / 2) 0 ω)) ≤ valI y
  --> H : Gd s N (L % 16) ω
  generalize z : (if zt s N 4 < y ∧ L ≠ 0 ∧ gl s _ 0 = _ ∧ gl s _ 1 = _ then quick s N y ω.2 else 0) = x at e; by_cases x1 : x = 1
  --> x : ℕ
  --> z : (if zt s N 4 < y ∧ L ≠ 0 ∧ gl s (L % 16) 0 = 5 + s % 2 * 15 ∧ gl s (L % 16) 1 = 5 then quick s N y ω.2 else 0) = x
  --> e : (if L = 0 ∨ (0 < if L = 0 ∨ x = 1 then 0 else obs s N (gl s (L % 16) 0 % 64) (gl s (L % 16) 1 % 64) ω.2) ∧ loI (if L = 0 ∨ x = 1 then 0 else obs s N (gl s (L % 16) 0 % 64) (gl s (L % 16) 1 % 64) ω.2) + y < 2147483648 then 0 else if x = 1 ∨ below (if L = 0 ∨ x = 1 then 0 else obs s N (gl s (L % 16) 0 % 64) (gl s (L % 16) 1 % 64) ω.2) (y + 1) = 1 then 1 else cert (L / 16) s N y ω.2) = 1
  --> x1 : x = 1
  · obtain ⟨p, q⟩ := (ite_eq_iff.1 z).resolve_right (by omega); /-> p : zt s N 4 < y ∧ L ≠ 0 ∧ gl s (L % 16) 0 = 5 + s % 2 * 15 ∧ gl s (L % 16) 1 = 5;  q : quick s N y ω.2 = x -/ exact le_of_lt <| quick_spec J hN (by rw [gg]; omega) (by rw [gg]; omega) H.1 H.2 h (x1 ▸ q)
  --> x : ℕ
  --> z : (if zt s N 4 < y ∧ L ≠ 0 ∧ gl s (L % 16) 0 = 5 + s % 2 * 15 ∧ gl s (L % 16) 1 = 5 then quick s N y ω.2 else 0) = x
  --> e : (if L = 0 ∨ (0 < if L = 0 ∨ x = 1 then 0 else obs s N (gl s (L % 16) 0 % 64) (gl s (L % 16) 1 % 64) ω.2) ∧ loI (if L = 0 ∨ x = 1 then 0 else obs s N (gl s (L % 16) 0 % 64) (gl s (L % 16) 1 % 64) ω.2) + y < 2147483648 then 0 else if x = 1 ∨ below (if L = 0 ∨ x = 1 then 0 else obs s N (gl s (L % 16) 0 % 64) (gl s (L % 16) 1 % 64) ω.2) (y + 1) = 1 then 1 else cert (L / 16) s N y ω.2) = 1
  --> x1 : ¬x = 1
  simp only [L0, x1, false_or, if_false] at e; split_ifs at e with p q; swap; /-> p : ¬(0 < obs s N (gl s (L % 16) 0 % 64) (gl s (L % 16) 1 % 64) ω.2 ∧ loI (obs s N (gl s (L % 16) 0 % 64) (gl s (L % 16) 1 % 64) ω.2) + y < 2147483648);  q : ¬below (obs s N (gl s (L % 16) 0 % 64) (gl s (L % 16) 1 % 64) ω.2) (y + 1) = 1;  e : cert (L / 16) s N y ω.2 = 1 -/ exact k y e
  --> p : ¬(0 < obs s N (gl s (L % 16) 0 % 64) (gl s (L % 16) 1 % 64) ω.2 ∧ loI (obs s N (gl s (L % 16) 0 % 64) (gl s (L % 16) 1 % 64) ω.2) + y < 2147483648)
  --> q : below (obs s N (gl s (L % 16) 0 % 64) (gl s (L % 16) 1 % 64) ω.2) (y + 1) = 1;  e : 1 = 1
  obtain ⟨p, q⟩ := one_ne_zero.ite_eq_left_iff.1 q; /-> p : 0 < obs s N (gl s (L % 16) 0 % 64) (gl s (L % 16) 1 % 64) ω.2;  q : hiI (obs s N (gl s (L % 16) 0 % 64) (gl s (L % 16) 1 % 64) ω.2) < y + 1 -/ exact ((obs_spec J hN (Mix.ok _ (sg (s / 2) 0 ω)) (G 0) (G 1) H.1 H.2 h).1 p).1.trans (valI_mono (Nat.le_of_lt_succ q))
omit J hN in
def Gm (s N b : ℕ) (d : Draw) : ℕ := if b < 3 then zn s N b 0 - rise s N b (heur b s N d) d else ∑ y ∈ range (zn s N b 0), hit s N b (zY s N (b - 3) + y) d
lemma Gm_spec : ∃ F, BM F ∧ ∫ ω, F ω ∂Pg (s / 2) ≤ Λm * cFail s N ∧
    ∀ ω, Ob s a b N (cn(s / 2) (sg (s / 2) 0 ω)) + fO s N (cn(s / 2) (sg (s / 2) 0 ω)) + (∑ b ∈ range (3 + zt s N 1), (Gm s N b ω.2 : ℝ)) / 2 ^ 25 ≤ cMax s N + F ω := by
  choose F B _ i k using fun b => (((cert_spec J hN (zn s N (3 + b) 3)).and (cert_spec J hN (zn s N (3 + b) 4))).and (gd_whp hN (max_lt (mxd_lt (zn s N (3 + b) 3)) (mxd_lt (zn s N (3 + b) 4))))).mono
    (fun _ h => And.intro (h.1.1 (h.2 · <| le_max_of_le_left ·)) (h.1.2 (h.2 · <| le_max_of_le_right ·))) le_rfl
  --> F : ℕ → GΩ → ℝ;  B : ∀ (b : ℕ), BM (F b)
  --> h✝ : ∀ (b t' : ℕ), t' < 0 → ∀ (ω : GΩ) (u : ↑unitInterval), F b (gup t' ω u) = F b ω
  --> i : ∀ (b : ℕ), ∫ (ω : GΩ), F b ω ∂Pg (s / 2) ≤ Λm * (pf (zn s N (3 + b) 3) s N + pf (zn s N (3 + b) 4) s N + pl (max (mxd (zn s N (3 + b) 3)) (mxd (zn s N (3 + b) 4))) s N)
  --> k : ∀ (b_1 : ℕ) (ω : GΩ), 0 ≤ F b_1 ω ∧ (F b_1 ω < 1 → (fun x => (∀ (y : ℕ), cert (zn s N (3 + b_1) 3) s N y x.2 = 1 → Ob s a b N (cn(s / 2) (sg (s / 2) 0 x)) + fO s N (cn(s / 2) (sg (s / 2) 0 x)) ≤ valI y) ∧ ∀ (y : ℕ), cert (zn s N (3 + b_1) 4) s N y x.2 = 1 → Ob s a b N (cn(s / 2) (sg (s / 2) 0 x)) + fO s N (cn(s / 2) (sg (s / 2) 0 x)) ≤ valI y) ω)
  refine ⟨fun ω => (∑ b ∈ range (zt s N 1), zn s N (3 + b) 0 * F b ω) / 33554432, by fun_prop, ?_, fun ω => ?_⟩
  --> ⊢ ∫ (ω : GΩ), (fun ω => (∑ b ∈ range (zt s N 1), ↑(zn s N (3 + b) 0) * F b ω) / 33554432) ω ∂Pg (s / 2) ≤ Λm * cFail s N
  · blin; delta cFail; rw [← mul_div_assoc, mul_sum]; gcongr 2; /-> x : ℕ;  a✝ : x ∈ range (zt s N 1)  ⊢ ↑(zn s N (3 + x) 0) * ∫ (a : GΩ), F x a ∂Pg (s / 2) ≤ Λm * (↑(zn s N (3 + x) 0) * (pf (zn s N (3 + x) 3) s N + pf (zn s N (3 + x) 4) s N + pl (max (mxd (zn s N (3 + x) 3)) (mxd (zn s N (3 + x) 4))) s N)) -/ grw [i, mul_left_comm]
  --> ω : GΩ
  --> ⊢ … ≤ cMax s N + (fun ω => (∑ b ∈ range (zt s N 1), ↑(zn s N (3 + b) 0) * F b ω) / 33554432) ω
  replace k := (k · ω); have t := add_le_add (J.top hN (sg (s / 2) 0 ω)).1.2 (le_of_abs_le (fO_le (s := s) (N := N) (sg (s / 2) 0 ω))); dsimp only at k ⊢; generalize Ob .. + _ = O at k t
  --> O : ℝ
  --> k : ∀ (x : ℕ), 0 ≤ F x ω ∧ (F x ω < 1 → (∀ (y : ℕ), cert (zn s N (3 + x) 3) s N y ω.2 = 1 → O ≤ valI y) ∧ ∀ (y : ℕ), cert (zn s N (3 + x) 4) s N y ω.2 = 1 → O ≤ valI y)
  --> t : O ≤ valI (topN s N) + 2.2 * |tg s N|  ⊢ O + … ≤ cMax s N + …
  have e (k) : heur k s N ω.2 = zt s N 0 + ∑ j ∈ range k, rise s N j (heur j s N ω.2) ω.2 := by
    induction k with rw [heur] | zero => simp | succ k ih => simp [sum_range_succ, ← add_assoc, ← ih]
  have l : zt s N 0 ≤ heur 3 s N ω.2 := by simp [e 3]
  let f (y) := min O (valI (heur 3 s N ω.2 + y))
  have h (b y) : f (y + 1) - f y ≤ (1 - hit s N (3 + b) y ω.2 + F b ω) / 2 ^ 25 := by
    obtain ⟨p, q⟩ := k b; replace q (h) := (q h).imp (· (zt s N 0 + y)) (· (heur 3 s N ω.2 + y))
    --> p : 0 ≤ F b ω
    --> q : F b ω < 1 → (cert (zn s N (3 + b) 3) s N (zt s N 0 + y) ω.2 = 1 → O ≤ valI (zt s N 0 + y)) ∧ (cert (zn s N (3 + b) 4) s N (heur 3 s N ω.2 + y) ω.2 = 1 → O ≤ valI (heur 3 s N ω.2 + y))
    rify at l; push_cast [f, hit, valI] at q ⊢; clear * - p q l; /-> l : ↑(zt s N 0) ≤ ↑(heur 3 s N ω.2);  q : F b ω < 1 → (… → O ≤ (↑(zt s N 0) + ↑y) / 33554432 - 32) ∧ (… → O ≤ (↑(heur 3 s N ω.2) + ↑y) / 33554432 - 32)  ⊢ min O ((↑(heur 3 s N ω.2) + (↑y + 1)) / 33554432 - 32) - min O ((↑(heur 3 s N ω.2) + ↑y) / 33554432 - 32) ≤ ((1 - if cert (zn s N (3 + b) 3) s N (zt s N 0 + y) ω.2 = 1 ∨ cert (zn s N (3 + b) 4) s N (heur 3 s N ω.2 + y) ω.2 = 1 then 1 else 0) + F b ω) / 2 ^ 25 -/ grind (splits := 30)
  replace h (b) := (sum_range_sub (fun y => f (zY s N b + y)) (zn s N (3 + b) 0)).ge.trans (sum_le_sum fun y _ => h b _)
  --> h : ∀ (b : ℕ), f (zY s N b + zn s N (3 + b) 0) - f (zY s N b + 0) ≤ ∑ i ∈ range (zn s N (3 + b) 0), (1 - ↑(hit s N (3 + b) ((zY s N b).add i) ω.2) + F b ω) / 2 ^ 25
  replace h := (sum_range_sub (f <| zY s N ·) (zt s N 1)).ge.trans (sum_le_sum fun b _ => (h b).trans_eq' (by simp [zY, sum_range_succ]))
  --> h : f (zY s N (zt s N 1)) - f (zY s N 0) ≤ ∑ i ∈ range (zt s N 1), ∑ i_1 ∈ range (zn s N (3 + i) 0), (1 - ↑(hit s N (3 + i) ((zY s N i).add i_1) ω.2) + F i ω) / 2 ^ 25
  rw [show f _ = O from min_eq_left (by grw [t, ← topF, (NJf.1.2.2.2.2.2.2.2.2.2.1.1 s s3.1 N hN).1, l])] at h
  --> h : O - f (zY s N 0) ≤ …
  grw [show f _ ≤ _ from min_le_right .., e] at h
  --> h : O - valI (zt s N 0 + ∑ j ∈ range 3, rise s N j (heur j s N ω.2) ω.2 + zY s N 0) ≤ …
  have (b h : _) : rise s N b h ω.2 ≤ zn s N b 0 := by delta rise; /-> ⊢ (if zn s N b 0 = 0 then 0 else min (zn s N b 0) (circ 2 (zn s N b 3) (s / 2) (zt s N 2) ω.2 0 + zn s N b 4 - (2147483648 + h))) ≤ zn s N b 0 -/ split_ifs <;> simp
  simp only [← sum_div] at h; simp [cMax, sum_range_add _ 3 (zt ..), sum_add_distrib, sum_range_succ, Gm, valI, this, zY.eq_def _ _ 0] at h ⊢; linarith only [h]
omit J hN s3
lemma lab_congr {d d'} (h : ru d = ru d') (k m t) : lab k m d t = lab k m d' t := by
  induction k using Nat.strong_induction_on generalizing t with | _ k ih
  --> ih : ∀ m_1 < k, ∀ (t : ℕ), lab m_1 m d t = lab m_1 m d' t
  have (p : ¬k < 2) := ih (k - 1) (by omega)
  --> this : ¬k < 2 → ∀ (t : ℕ), lab (k - 1) m d t = lab (k - 1) m d' t
  have q (c l t : ℕ) : (if c % 9 ≠ 0 ∧ 0 < l ∧ l < k then lab l m d t else c) = if c % 9 ≠ 0 ∧ 0 < l ∧ l < k then lab l m d' t else c := by simp +contextual only [ih]
  rw [lab.eq_def, lab.eq_def k]; by_cases p : k < 2 <;> simp -zeta (maxSteps := 9999999) only [h, q, this, p, if_true, not_false_eq_true]
lemma circ_congr {d d'} (h : ru d = ru d') (k p m o t) : circ k p m o d t = circ k p m o d' t := by
  induction k using Nat.strong_induction_on generalizing p o t with | _ k ih
  --> ih : ∀ m_1 < k, ∀ (p o t : ℕ), circ m_1 p m o d t = circ m_1 p m o d' t
  have (p : 0 < k) := ih (k - 1) (by omega)
  --> this : 0 < k → ∀ (p o t : ℕ), circ (k - 1) p m o d t = circ (k - 1) p m o d' t
  rw [circ.eq_def, circ.eq_def k]; by_cases p : 0 < k <;> simp -zeta only [h, this, p, false_and, if_false]
lemma hit_congr {d d'} (h : ru d = ru d') : (∀ b y, hit s N b y d = hit s N b y d') ∧ ∀ b, Gm s N b d = Gm s N b d' := by
  have (g i m t : _) : code g i m d t = code g i m d' t := by simp only [code, h, lab_congr h]
  have (a b : _) : obs s N a b d = obs s N a b d' := by delta obs; simp -zeta only [this]
  have q (y) : quick s N y d = quick s N y d' := by delta quick look low; simp -zeta only [code, h, lab_congr h]
  have a (L y) : cert L s N y d = cert L s N y d' := by
    induction L using Nat.strong_induction_on with | _ L ih
    --> ih : ∀ m < L, cert m s N y d = cert m s N y d'
    simp only [cert.eq_def L, this, q]; by_cases h : L = 0; simp [h]; /-> h : ¬L = 0  ⊢ (long) -/ rw [ih _ (by omega)]
  have b (k y) : rise s N k y d = rise s N k y d' := by delta rise; /-> ⊢ (if zn s N k 0 = 0 then 0 else min (zn s N k 0) (circ 2 (zn s N k 3) (s / 2) (zt s N 2) d 0 + zn s N k 4 - (2147483648 + y))) = if zn s N k 0 = 0 then 0 else min (zn s N k 0) (circ 2 (zn s N k 3) (s / 2) (zt s N 2) d' 0 + zn s N k 4 - (2147483648 + y)) -/ rw [circ_congr h]
  have c (k) : heur k s N d = heur k s N d' := by induction k <;> rw [heur, heur.eq_def _ _ _ d'] <;> simp [*]
  simp [Gm, hit, a, b, c]
lemma bloc {F : Draw → ℕ} (k : ∀ {d d'}, ru d = ru d' → F d = F d') : BM fun d => (F d : ℝ) := by
  obtain ⟨n, k', z, e⟩ : ∃ n, ∃ k > 0, ru = fun d t => Chance.randint d (min t n) k := ⟨_, 33554432, by simp, rfl⟩
  obtain ⟨f, h⟩ := (Function.factorsThrough_iff (f := fun d (t : Fin (n + 1)) => (⟨_, Chance.randint_lt d t z⟩ : Set.Iio k')) fun d => (F d : ℝ)).1 fun d d' h =>
    congrArg _ (k (by rw [e]; /-> d d' : Draw;  h : (fun d t => ⟨Chance.randint d (↑t) k', ⋯⟩) d = (fun d t => ⟨Chance.randint d (↑t) k', ⋯⟩) d'  ⊢ (fun d t => Chance.randint d (min t n) k') d = (fun d t => Chance.randint d (min t n) k') d' -/ exact funext fun t => congrArg Subtype.val (congrFun h ⟨min t n, by omega⟩)))
  --> f : (Fin (n + 1) → { x // x ∈ Set.Iio k' }) → ℝ
  --> h : (fun d => ↑(F d)) = f ∘ fun d t => ⟨Chance.randint d (↑t) k', ⋯⟩
  rw [h]; /-> ⊢ BM (f ∘ fun d t => ⟨Chance.randint d (↑t) k', ⋯⟩) -/ exact .comp (f := f) ⟨.of_discrete, ⟨cbdd f⟩⟩ (by fun_prop)
@[fun_prop] lemma bGm {X : Type} [MeasurableSpace X] {f : X → Draw} (h : Measurable f) (b) : BM fun d => (Gm s N b (f d) : ℝ) := (bloc (hit_congr · |>.2 b)).comp h
@[fun_prop] lemma bhit {f : Draw → Draw} (h : Measurable f) (b y) : BM fun d => (hit s N b y (f d) : ℝ) := (bloc (hit_congr · |>.1 b y)).comp h
lemma gain_spec (s N b) : let G (d) : ℝ := gain s N b (zY s N (b - 3)) d; BM G ∧ ∫ d, G d ∂law = ∫ d, (Gm s N b d : ℝ) ∂law := by
  have i (i) {f} (h : BM f) : ∫ d, f (part d i) ∂law = ∫ d, f d ∂law := by rw [← integral_map (by fun_prop) h.1.aestronglyMeasurable, (Chance.law_part i).2]
  by_cases h : b < 3; /-> h : b < 3 -/ simpa [gain, Gm, h] using (fun h : BM _ => And.intro (h.comp (Chance.law_part 0).1) (i 0 h)) (bGm (s := s) (N := N) measurable_id' b)
  --> h : ¬b < 3
  simp only [gain, Gm, h, if_false]; generalize zn s N b 0 = n, zY .. = Y
  --> n Y : ℕ
  --> ⊢ (BM fun d => ↑(n * hit s N b (Y + Chance.randint (part d 1) 0 n) (part d 0))) ∧ ∫ (d : Draw), ↑(n * hit s N b (Y + Chance.randint (part d 1) 0 n) (part d 0)) ∂law = ∫ (d : Draw), ↑(∑ y ∈ range n, hit s N b (Y + y) d) ∂law
  let χ (y) : Draw → ℝ := Set.indicator {d | Chance.randint d 0 n = y} 1
  have m (y) : MeasurableSet {d | Chance.randint d 0 n = y} := measurableSet_eq_fun (by fun_prop) (by simp)
  have B (y) : BM (χ y) := .of (a := 0) (b := 1) (by intro; simp only [χ, Set.indicator]; split_ifs <;> simp) (measurable_one.indicator (m y))
  have (d : _) : (n * hit s N b (Y + Chance.randint (part d 1) 0 n) (part d 0) : ℕ) = ∑ y ∈ range n, n * (hit s N b (Y + y) (part d 0) * χ y (part d 1)) := by
    rcases n.eq_zero_or_pos with h | h <;> simp [χ, Set.indicator, Chance.randint_lt, h]
  have _ (y) := (B y).comp (Chance.law_part 1).1
  --> x✝ : ∀ (y : ℕ), BM fun x => χ y (part x 1)
  simp only [this]; refine ⟨by clear_value χ; fun_prop, ?_⟩
  --> ⊢ ∫ (d : Draw), ∑ y ∈ range n, ↑n * (↑(hit s N b (Y + y) (part d 0)) * χ y (part d 1)) ∂law = …
  have e (y) (h : y ∈ range n) : ∫ d, χ y d ∂law = _ := (integral_indicator_one (m y)).trans (Chance.law_randint 0 (mem_range.1 h))
  --> e : ∀ y ∈ range n, ∫ (d : Draw), χ y d ∂law = 1 / ↑n
  clear_value χ; push_cast; blin; congr! 1 with y h
  --> y : ℕ;  h : y ∈ range n
  --> ⊢ ↑n * ∫ (a : Draw), ↑(hit s N b (Y + y) (part a 0)) * χ y (part a 1) ∂law = ∫ (x : Draw), ↑(hit s N b (Y + y) x) ∂law
  rw [(Chance.indep_part.indepFun zero_ne_one).integral_fun_comp_mul_comp (by fun_prop) (by fun_prop) (bhit measurable_id' ..).1.aestronglyMeasurable (B y).1.aestronglyMeasurable,
    i 0 (bhit measurable_id' ..), i 1 (B y), e y h]; have := (mem_range.1 h).pos; /-> this : 0 < n  ⊢ ↑n * ((∫ (d : Draw), ↑(hit s N b (Y + y) d) ∂law) * (1 / ↑n)) = ∫ (x : Draw), ↑(hit s N b (Y + y) x) ∂law -/ field
def Um (s N b : ℕ) : ℝ := (∫ d, (Gm s N b d : ℝ) ∂law) / 2 ^ 25
def Mg (f : Draw → ℝ) (a : ℝ) : Prop := BM f ∧ (∀ d, 0 ≤ f d) ∧ ∫ d, f d ∂law ≤ exp a
lemma Mg.prod {f : ℕ → Draw → ℝ} {a : ℕ → ℝ} {n} (h : ∀ i < n, Mg (f i) (a i)) : Mg (fun d => ∏ i ∈ range n, f i (part d i)) (∑ i ∈ range n, a i) := by
  simp only [← mem_range] at h; refine ⟨?_, fun d => prod_nonneg (h · · |>.2.1 _), ?_⟩
  --> h : ∀ i ∈ range n, Mg (f i) (a i)  ⊢ BM fun d => ∏ i ∈ range n, f i (part d i)
  · rw [← prod_fn]; /-> ⊢ BM (∏ c ∈ range n, fun d => f c (part d c)) -/ exact prod_induction _ _ (fun _ _ => BM.mul) (.const 1) fun i k => (h i k).1.comp (by fun_prop)
  --> h : ∀ i ∈ range n, Mg (f i) (a i)
  --> ⊢ ∫ (d : Draw), (fun d => ∏ i ∈ range n, f i (part d i)) d ∂law ≤ rexp (∑ i ∈ range n, a i)
  grw [exp_sum, ← prod_le_prod (fun i k => integral_nonneg (h i k).2.1) (h · · |>.2.2)]; simp only [prod_range]
  --> ⊢ ∫ (d : Draw), ∏ i, f (↑i) (part d ↑i) ∂law ≤ ∏ i, ∫ (d : Draw), f (↑i) d ∂law
  have m (i : Fin n) := (h i (by simp)).1.1
  --> m : ∀ (i : Fin n), Measurable (f ↑i)
  rw [(Chance.indep_part.precomp Fin.val_injective).integral_fun_prod_comp (by fun_prop) (m · |>.aestronglyMeasurable)]
  --> ⊢ ∏ i, ∫ (ω : Draw), f (↑i) (part ω ↑i) ∂law ≤ ∏ i, ∫ (d : Draw), f (↑i) d ∂law
  exact (prod_congr rfl fun i _ => by rw [← integral_map (by fun_prop) (m i).aestronglyMeasurable, (Chance.law_part i).2]).le
lemma ow_nn (s) [h : Fact (s < 3)] : 0 ≤ ow s := (ow_pos s).resolve_right h.1.not_ge
lemma mg_block [Fact (s < 3)] (h : N < nT s) (θ : 0 < kD 1) (b n) : Mg (block s N b n) (n * (rate s N b * (Um s N b * 2 ^ 25))) := by
  have := ow_nn s; have := uw_pos s N; obtain ⟨B, e⟩ := gain_spec s N b; beta_reduce at e
  --> this✝ : 0 ≤ ow s;  this : 0 < uw s N;  B : BM fun d => ↑(gain s N b (zY s N (b - 3)) d)
  --> e : ∫ (d : Draw), ↑(gain s N b (zY s N (b - 3)) d) ∂law = ∫ (d : Draw), ↑(Gm s N b d) ∂law
  rw [Um, div_mul_cancel₀ _ (by simp), ← e]; delta block; extract_lets x z y; have : 0 ≤ x := by unfold x rate; generalize (max _ _ : ℕ) = M; /-> x : ℝ;  z y M : ℕ  ⊢ 0 ≤ kD 1 * (ow s * uw s N) / 33554432 / ↑M -/ positivity
  --> x : ℝ;  z y : ℕ
  --> ⊢ Mg (fun d => have h := if b < 3 then 0 else ∑ i ∈ range n, if gain s N b y (part d i) = 0 then 1 else 0; (if b < 3 then ∏ i ∈ range n, ↑(z + gain s N b y (part d i)) else ↑z ^ h * ↑(z + zn s N b 0) ^ (n - h)) * (x * rexp (1 - ↑z * x)) ^ n) (↑n * (rate s N b * ∫ (d : Draw), ↑(gain s N b (zY s N (b - 3)) d) ∂law))
  convert Mg.prod (n := n) (f := fun _ d => (z + gain s N b y d) * (x * exp (1 - z * x))) (a := fun _ => x * ∫ d, (gain s N b y d : ℝ) ∂law) fun _ _ => ⟨by fun_prop, fun _ => by positivity, ?_⟩
  --> x✝ : Draw
  --> ⊢ (have h := if b < 3 then 0 else ∑ i ∈ range n, if gain s N b y (part x✝ i) = 0 then 1 else 0; (if b < 3 then ∏ i ∈ range n, ↑(z + gain s N b y (part x✝ i)) else …) * (x * rexp (1 - ↑z * x)) ^ n) = ∏ i ∈ range n, (↑z + ↑(gain s N b y (part x✝ i))) * (x * rexp (1 - ↑z * x))
  · simp only [prod_mul_distrib, prod_const, card_range, mul_pow]; congr 1; split_ifs with p; /-> p : b < 3  ⊢ ∏ i ∈ range n, ↑(z + gain s N b y (part x✝ i)) = ∏ x ∈ range n, (↑z + ↑(gain s N b y (part x✝ x))) -/ simp [x, y]
    --> p : ¬b < 3
    --> ⊢ (↑z ^ …) * ↑(z + zn s N b 0) ^ (n - ∑ i ∈ range n, if gain s N b y (part x✝ i) = 0 then 1 else 0) = ∏ x ∈ range n, (↑z + ↑(gain s N b y (part x✝ x)))
    have (d : _) : (z + gain s N b y d : ℝ) = if gain s N b y d = 0 then (z : ℝ) else (z + zn s N b 0 : ℕ) := by rw [gain, if_neg p, hit, mul_boole]; split <;> simp +contextual
    simp [this, prod_ite, filter_not, card_sdiff_of_subset]
  --> ⊢ ↑n * … = ∑ i ∈ range n, x * ∫ (d : Draw), ↑(gain s N b y d) ∂law
  · simp [x, y]
  --> x✝ : x✝¹ < n
  --> ⊢ ∫ (d : Draw), (fun d => (↑z + ↑(gain s N b y d)) * (x * rexp (1 - ↑z * x))) d ∂law ≤ rexp (x * ∫ (d : Draw), ↑(gain s N b y d) ∂law)
  blin; generalize (integral law _ : ℝ) = G; grw [← mul_assoc, ← sub_add_cancel (_ * x) 1, add_one_le_exp, ← exp_add]; ring_nf; /-> G : ℝ  ⊢ rexp (G * x) ≤ rexp (G * x) -/ rfl

theorem both (h : (1 : ℝ) / 10 ^ 9 < law.real {d | 1000000000 * exp (kD 1 * kD 2) ≤ ∏ w ∈ range 16, batch w (part d w) ∧ True}) : -ck 1 7 * value ≤ cVal + 1.01 * cBad := by
  obtain ⟨⟨σ, -⟩, -, ⟨θ, v, b0, b1⟩, -⟩ := NJf.1.2.2.2.2.2.2
  --> σ : |ck 1 7| = 1;  θ : 0 < kD 1;  v : |cVal + ck 1 7 * 0.9563| < 6e-5;  b0 : 0 < cBad
  --> b1 : cBad < 2e-6
  obtain ⟨a, b, c⟩ : Mg (fun d => ∏ w ∈ range 16, batch w (part d w)) _ := .prod fun w _ =>
    let f (s N d) := ∏ b ∈ range (3 + zt s N 1), block s N b (cnt s N b w) (part d b)
    .prod (f := fun s d => ∏ N ∈ range (nT s), f s N (part d N)) fun s h => .prod (f := f s) fun N k => .prod fun b _ => have := Fact.mk h; mg_block k θ b (cnt s N b w)
  --> a : BM fun d => ∏ w ∈ range 16, batch w (part d w)
  --> b : ∀ (d : Draw), 0 ≤ (fun d => ∏ w ∈ range 16, batch w (part d w)) d
  --> c : ∫ (d : Draw), (fun d => ∏ w ∈ range 16, batch w (part d w)) d ∂law ≤ rexp (∑ i ∈ range 16, ∑ i_1 ∈ range 3, ∑ i_2 ∈ range (nT i_1), ∑ i_3 ∈ range (3 + zt i_1 i_2 1), ↑(cnt i_1 i_2 i_3 i) * (rate i_1 i_2 i_3 * (Um i_1 i_2 i_3 * 2 ^ 25)))
  replace c := (mul_meas_ge_le_integral_of_nonneg (.of_forall b) a.int (1000000000 * exp (kD 1 * kD 2))).trans c
  --> c : 1000000000 * rexp (kD 1 * kD 2) * law.real {x | 1000000000 * rexp (kD 1 * kD 2) ≤ ∏ w ∈ range 16, batch w (part x w)} ≤ …
  simp only [and_true] at h; replace c := exp_lt_exp.1 (c.trans_lt' (c := exp (kD 1 * kD 2)) (by linear_combination 10 ^ 9 * exp (kD 1 * kD 2) * h))
  --> h : 1 / 10 ^ 9 < law.real {d | 1000000000 * rexp (kD 1 * kD 2) ≤ ∏ w ∈ range 16, batch w (part d w)}
  --> c : kD 1 * kD 2 < ∑ i ∈ range 16, …
  simp only [sum_comm (s := range 16), ← sum_mul] at c
  --> c : kD 1 * kD 2 < ∑ x ∈ range 3, ∑ x_1 ∈ range (nT x), ∑ x_2 ∈ range (3 + zt x x_1 1), (∑ i ∈ range 16, ↑(cnt x x_1 x_2 i)) * (rate x x_1 x_2 * (Um x x_1 x_2 * 2 ^ 25))
  replace c := lt_of_mul_lt_mul_left (c.trans_le (c := kD 1 * ∑ s ∈ range 3, ow s * ∑ N ∈ range (nT s), uw s N * ∑ b ∈ range (3 + zt s N 1), Um s N b) <| by
    --> ⊢ ∑ x ∈ range 3, ∑ x_1 ∈ range (nT x), ∑ x_2 ∈ range (3 + zt x x_1 1), (∑ i ∈ range 16, ↑(cnt x x_1 x_2 i)) * (rate x x_1 x_2 * (Um x x_1 x_2 * 2 ^ 25)) ≤ kD 1 * ∑ s ∈ range 3, ow s * ∑ N ∈ range (nT s), uw s N * ∑ b ∈ range (3 + zt s N 1), Um s N b
    simp only [mul_sum]; gcongr 3 with s h N k b; rw [mem_range] at h k; have := Fact.mk h; have := ow_nn s; have := uw_pos s N
    --> s : ℕ;  h : s < 3;  N : ℕ;  k : N < nT s;  b : ℕ;  a✝ : b ∈ range (3 + zt s N 1)
    --> this✝¹ : Fact (s < 3);  this✝ : 0 ≤ ow s;  this : 0 < uw s N
    --> ⊢ (∑ i ∈ range 16, ↑(cnt s N b i)) * (rate s N b * (Um s N b * 2 ^ 25)) ≤ kD 1 * (ow s * (uw s N * Um s N b))
    have : 0 ≤ Um s N b := by unfold Um; /-> ⊢ 0 ≤ (∫ (d : Draw), ↑(Gm s N b d) ∂law) / 2 ^ 25 -/ positivity
    rw [← Nat.cast_sum, rate]; generalize ∑ w ∈ range 16, cnt s N b w = n; nth_grw 1 [le_max_left n 1]; apply le_of_eq; field) θ.le
  --> c : kD 2 < ∑ s ∈ range 3, ow s * ∑ N ∈ range (nT s), uw s N * ∑ b ∈ range (3 + zt s N 1), Um s N b
  have r := reduce (fun s => ∑ N ∈ range (nT s), (uw s N * cMax s N - uw s N * ∑ b ∈ range (3 + zt s N 1), Um s N b + Λm * (uw s N * cFail s N)) + (s % 2 : ℕ) * (Λm * cFlux - ck 1 10)) fun s _ a b J => by
    --> s : ℕ;  x✝ : Fact (s < 3);  a b : Bond → ℝ;  J : Job s a b
    --> ⊢ SJ s a b ≤ ∑ N ∈ range (nT s), (uw s N * cMax s N - uw s N * ∑ b ∈ range (3 + zt s N 1), Um s N b + Λm * (uw s N * cFail s N)) + ↑(s % 2) * (Λm * cFlux - ck 1 10)
    grw [← add_zero (SJ ..), flux_sum s, SJ, ← add_assoc]; rw [← sum_add_distrib]; refine add_le_add_left (sum_le_sum fun N h => ?_) _; rw [mem_range] at h; have := uw_pos s N
    --> N : ℕ;  h : N < nT s;  this : 0 < uw s N
    --> ⊢ uw s N * ∫ (l : Lab), Ob s a b N (cn(s / 2) l) ∂ρ (s / 2) + uw s N * ∫ (l : Lab), fO s N (cn(s / 2) l) ∂ρ (s / 2) ≤ … + Λm * (uw s N * cFail s N)
    obtain ⟨F, B, i, k⟩ := Gm_spec J h; have := (J.bO h).add (bfO s N); have u := this.comp (msg (s / 2) 0)
    --> F : GΩ → ℝ;  B : BM F;  i : ∫ (ω : GΩ), F ω ∂Pg (s / 2) ≤ Λm * cFail s N
    --> k : ∀ (ω : GΩ), Ob s a b N (cn(s / 2) (sg (s / 2) 0 ω)) + fO s N (cn(s / 2) (sg (s / 2) 0 ω)) + (∑ b ∈ range (3 + zt s N 1), ↑(Gm s N b ω.2)) / 2 ^ 25 ≤ cMax s N + F ω
    --> this : BM fun x => Ob s a b N (cn(s / 2) x) + fO s N (cn(s / 2) x)
    --> u : BM fun x => Ob s a b N (cn(s / 2) (sg (s / 2) 0 x)) + fO s N (cn(s / 2) (sg (s / 2) 0 x))
    replace k := bmono (Pg (s / 2)) k (u.add (by fun_prop)); rw [badd u (by fun_prop)] at k; blin at k
    --> k : ∫ (x : GΩ), Ob s a b N (cn(s / 2) (sg (s / 2) 0 x)) + fO s N (cn(s / 2) (sg (s / 2) 0 x)) ∂Pg (s / 2) + (∑ k ∈ range (3 + zt s N 1), ∫ (x : GΩ), ↑(Gm s N k x.2) ∂Pg (s / 2)) / 2 ^ 25 ≤ cMax s N + ∫ (x : GΩ), F x ∂Pg (s / 2)
    simp only [sg_law _ 0 this, badd (J.bO h) (bfO s N), fun b => integral_fun_snd (μ := ρ (s / 2)) (ν := law) fun d => (Gm s N b d : ℝ), sum_div, probReal_univ, one_smul, ← Um.eq_def] at k; /-> k : ∫ (x : Lab), Ob s a b N (cn(s / 2) x) ∂ρ (s / 2) + ∫ (x : Lab), fO s N (cn(s / 2) x) ∂ρ (s / 2) + ∑ x ∈ range (3 + zt s N 1), Um s N x ≤ … -/ linear_combination uw s N * (k + i)
  --> r : -ck 1 7 * (value - rexp (-(qc 1 / mJ 0) / 2)) ≤ ∑ s ∈ range 3, ow s * (∑ N ∈ range (nT s), (uw s N * cMax s N - uw s N * ∑ b ∈ range (3 + zt s N 1), Um s N b + Λm * (uw s N * cFail s N)) + ↑(s % 2) * (Λm * cFlux - ck 1 10) + Λm * cJob s) + Λm * 2e-10 + (1 + ck 1 7) / 2 * ((3 * kA 1 / mJ 1 - qc 1 / mJ 0) / 2 + Λm * cMass)
  replace r : -ck 1 7 * value ≤ cVal + Λm * cBad := by
    simp only [cVal, cBad, cTop, cErr, sum_add_distrib, sum_sub_distrib, mul_assoc, ← mul_sum, sum_range_succ, sum_range_zero] at r c ⊢; norm_num only at r ⊢; /-> c : kD 2 < 0 + ow 0 * ∑ N ∈ range (nT 0), uw 0 N * ∑ b ∈ range (3 + zt 0 N 1), Um 0 N b + ow 1 * ∑ N ∈ range (nT 1), uw 1 N * ∑ b ∈ range (3 + zt 1 N 1), Um 1 N b + ow 2 * ∑ N ∈ range (nT 2), uw 2 N * ∑ b ∈ range (3 + zt 2 N 1), Um 2 N b  ⊢ (long) -/ linarith only [r, c]
  by_contra! n
  --> n : cVal + 1.01 * cBad < -ck 1 7 * value  ⊢ False
  have i {L} (h : Λm ≤ L) : Λm ≤ exp (140 * (6e-5 + L * 2e-6)) := by
    have := Λm_pos.trans_le h; grw [h] at r; rw [Λm]; gcongr; grw [← b1.le]; clear * - σ v b0 r n; /-> r : -ck 1 7 * value ≤ cVal + L * cBad  ⊢ |value - 0.9563| ≤ 6e-5 + L * cBad -/ rcases eq_or_eq_neg_of_abs_eq σ with h | h <;> rw [h] at v r n <;> grind
  have e {x : ℝ} (h : 0 ≤ x ∧ x < 1) := exp_bound_div_one_sub_of_interval h.1 h.2
  --> e : ∀ {x : ℝ}, 0 ≤ x ∧ x < 1 → rexp x ≤ 1 / (1 - x)
  have : Λm ≤ 3000 := by
    grw [Λm, show 140 * _ ≤ ((8 : ℕ) : ℝ) by have := value_crude NGf.1; clear * - this; grind, ← exp_one_pow, exp_one_lt_d9.le]; /-> ⊢ 2.7182818286 ^ 8 ≤ 3000 -/ norm_num
  iterate 3 replace := (i this).trans (e (by norm_num))
  --> this : Λm ≤ 1 / (1 - 140 * (6e-5 + 1 / (1 - 140 * (6e-5 + 1 / (1 - 140 * (6e-5 + 3000 * 2e-6)) * 2e-6)) * 2e-6))
  grw [this] at r; norm_num at r; /-> r : -(ck 1 7 * value) ≤ cVal + 2344477500 / 2324120639 * cBad -/ linarith only [r, n, b0]

end XY
end
end

section -- X.Fin


namespace XY
open Numerics
theorem final (G : NG) (T : NT) (M : NM) (F : NF) (C : NC) (P : NP) (K : NK) (J : NJ) (E : NE) (U : NU) : Lower 0.95627086107 := by
  have := @both ⟨G⟩ ⟨T⟩ ⟨M⟩ ⟨F⟩ ⟨C⟩ ⟨P⟩ ⟨K⟩ ⟨J⟩ ⟨E⟩ U.2.1
  --> this : -ck 1 7 * value ≤ cVal + 1.01 * cBad
  obtain ⟨a, b⟩ := U.1; rw [a] at this; unfold Lower; /-> this : -1 * value ≤ cVal + 1.01 * cBad;  a : ck 1 7 = 1;  b : cVal + 1.01 * cBad < -0.95627086107  ⊢ 0.95627086107 ≤ value -/ linarith

end XY
end

theorem main : Facts → Lower (0.95627086107) := by
  rintro ⟨h0, h1, h2, h3, h4, h5, h6, h7, h8, h9, h10, h11, h12, h13, h14, h15, h16, h17, h18, h19, h20, h21, h22, h23, h24, h25, h26, h27, h28, h29, h30, h31, h32, h33, -⟩
  --> h0 : |Numerics.Gp 0 0| < 0.5 ∧ |Numerics.Gp 0 1| < 0.5 ∧ |Numerics.Gp 1 0| + |Numerics.Gp 1 1| + |Numerics.Gp 2 0| + |Numerics.Gp 2 1| < 1e-42 * |Numerics.Gp 1 0 * Numerics.Gp 2 1 - Numerics.Gp 2 0 * Numerics.Gp 1 1|
  --> h1 : ∀ a < 33, ∀ b < 33, ∀ c < 33, |Numerics.Gt 1 2 a b c| + |Numerics.Gt 2 2 a b c| < 10000000000000000000000000000000000 ∧ (36 < a + b + c ∨ |Numerics.Gt 1 2 a b c| + |Numerics.Gt 2 2 a b c| < 1000000000000000000000000000000)
  --> h2 : ∀ i < 128, ∀ J < 32, ∀ u < 16384, Numerics.csu i u 0 + |Numerics.csu i u 1 + Numerics.tA i J 1| * Numerics.th < Numerics.tA i J 0 + Numerics.tL (i / 4) J u
  --> h3 : ∀ I < 32, ∀ J < 32, |Numerics.tM I J 1| ≤ 1 ∧ |Numerics.tM I J 2| ≤ 1 ∧ ∀ k < Numerics.tK I J, |Numerics.tD I J k 1| + |Numerics.tD I J k 2| ≤ 14
  --> h4 : ∑ i ∈ Finset.range 512, ∑ j ∈ Finset.range 512, Numerics.rho i j * (38 * ((|Numerics.mid 512 i| + Real.pi / 512) / Real.pi) ^ 60) < 2e-12
  --> h5 : ∀ m < 2, (∀ j < 5, 0 < Numerics.mw m j) ∧ (∀ j < 4, Numerics.mc m j < Numerics.mc m (j + 1)) ∧ 3e-2 ≤ Numerics.mc m 0 ∧ Numerics.mc m 4 ≤ 2.5 ∧ Numerics.mc m 0 ≤ 1 ∧ 1 ≤ Numerics.mc m 4 ∧ 2.8 ≤ Numerics.mJ m ∧ Numerics.mJ m ≤ 2.83
  --> h7 : ∀ i < 6001, ∀ m < 2, Numerics.vf4H m (↑i / 100 - 1e-2) (↑(i + 1) / 100 - 1e-2) 0 0 0 0 0 0 (Numerics.fV m i) (Numerics.fV m i) < 0
  --> h9 : ∀ d < 512, Numerics.fD 0 d 4 + Numerics.fD 0 d 2 < 0
  --> h10 : ∀ c < 8, ∀ s < 3, ∀ k < 4, ∀ j < if c < if k = 3 then Numerics.ncl s else 1 then 5 else 0, s = 1 ∧ (0 < j ∨ k < 2) ∨ Numerics.prior k s c j = 1
  --> h11 : ∀ s < 3, ∀ c < 9, ∀ j < 64, ∀ i < j + 1, ∀ k < 64, Numerics.tb s c i k ≤ Numerics.tb s c j k ∧ Numerics.tb s c k i ≤ Numerics.tb s c k j
  --> h12 : ∀ T < 4, ∀ k < 2, ∀ i < Numerics.nn T k, Numerics.px T k 3 i < 3 - 2 * k ∧ (∀ d < 3, 0 < Numerics.px T k d i ∧ Numerics.px T k d i < 64) ∧ Numerics.ix T k (Numerics.px T k 3 i) (Numerics.px T k 0 i) (Numerics.px T k 1 i) (Numerics.px T k 2 i) = i
  --> h13 : ∀ T < 4, ∀ k < 2, ∀ d < 3, ∀ x < 64, ∀ y < 64, ∀ z < 64, Numerics.nn T k ≤ Numerics.ix0 T k d x y z ∨ Numerics.px T k 0 (Numerics.ix0 T k d x y z) = x ∧ Numerics.px T k 1 (Numerics.ix0 T k d x y z) = y ∧ Numerics.px T k 2 (Numerics.ix0 T k d x y z) = z ∧ Numerics.px T k 3 (Numerics.ix0 T k d x y z) = d
  --> h14 : ∀ T < 4, Numerics.ix T (T / 3) (T % 3) 32 32 32 = 0
  --> h15 : Numerics.nG ≤ Numerics.nn 3 0 ∧ (∀ i < Numerics.nG, ∀ d < 3, Numerics.dist (Numerics.px 3 0 d i) 32 < 31) ∧ ∀ d < 3, ∀ x < 63, ∀ y < 63, ∀ z < 63, Numerics.gOk d (x + 1) (y + 1) (z + 1) = 1
  --> h16 : ∀ g < Numerics.gc 2, ∀ T < 4, 0 < Numerics.gp g (1 + T / 3) ∧ Numerics.gp g (1 + T / 3) ≤ Numerics.nn T 1 ∧ Numerics.gp g 0 ≤ Numerics.nn T 0 ∧ ∀ h < 2, ∀ i < Numerics.gp g 0, Numerics.ends T h i < Numerics.gp g (1 + T / 3)
  --> h17 : ∀ m < 2, ∀ c < 64, Numerics.cv m c (c % 8) * 65536 ≤ ↑(Numerics.cq m 0 c) ∧ 65536 ≤ ↑(Numerics.cq m 1 c) * Numerics.cv m c (c / 8) ∧ ↑(Numerics.cq m 2 c) ≤ Numerics.cv m c (c / 8) * 65536 ∧ ↑(Numerics.cq m 3 c) * Numerics.cv m c (c % 8) ≤ 65536
  --> h18 : 0 < Numerics.rZ ∧ 19 ≤ Numerics.kD 0 ∧ |Numerics.r2 4 0| < 20 ∧ (∀ t < 40, Numerics.r2 4 0 - Numerics.r2 4 (t + 2) < ↑(41 * (t + 2) ^ 2) / ↑(40 + (t + 2) ^ 2)) ∧ 400 ≤ Numerics.kn 1
  --> h19 : ∀ i < 48, Numerics.rOk i ((Numerics.rG (i + 1) - Numerics.rG i) / ↑(2 * (Numerics.kn 4 + 1))) = 1 ∧ Numerics.rF 2 i 1 < Numerics.rF 2 i 0 ∧ Numerics.rF 6 i 1 < Numerics.rF 6 i 0
  --> h20 : ∀ x < 48, ∀ y < 48, ∀ z < 48, 0 < Numerics.rB (-1) x y z ∧ (Numerics.rF 7 x 0 + Numerics.rF 7 x 1 + (Numerics.rF 7 y 0 + Numerics.rF 7 y 1) + (Numerics.rF 7 z 0 + Numerics.rF 7 z 1)) * Numerics.rB 1 x y z < Numerics.kD 0
  --> h21 : ∀ x < 85, ∀ y < 85, ∀ z < 85, ∀ d < 3, |Numerics.rD (x + Numerics.kr 0 d 1) (y + Numerics.kr 1 d 1) (z + Numerics.kr 2 d 1) - Numerics.rD x y z| < Numerics.kD 3
  --> h22 : Numerics.gc 2 = 64 ∧ (∀ m < 2, ∀ k < 6, 0 < Numerics.band m k) ∧ (∀ k < 4, ∀ i < Numerics.gp (k + 1) 0, Numerics.lev (k + 1) i ≤ k) ∧ ∀ l < 16, ∀ j < l + 1, ∀ s < 3, ∀ f < 2, ∀ k < 10, Numerics.gp (Numerics.gg s j f) k ≤ Numerics.gp (Numerics.gg s l f) k ∨ 0 < k ∧ k < 6
  --> h23 : ∀ g < 64, (∀ i < Numerics.nG + 1, Numerics.gU (Numerics.gp g 0 + i) ≤ ↑(Numerics.gp g 14) / 4194304) ∧ Numerics.gp g 10 + Numerics.gp g 11 ≤ Numerics.gp g 12 * 2048 ∧ min (↑(Numerics.gp g 14) / 4194304) (Numerics.js 1 0) ^ 4 * (Numerics.mc 0 4 + 1 / Numerics.mc 0 0) * ↑(Numerics.gp g 12) * 512 ≤ ↑(Numerics.gp g 13) * Numerics.js 1 0 ^ 2
  --> h25 : ∀ s < 3, ∀ i < Numerics.nn (3 * (s % 2)) 0, i < Numerics.nT s - s % 2 ∨ 256 ≤ Numerics.fw s i ∨ Numerics.known s i = 1 ∧ |Numerics.ta s 0 i| + Numerics.tol s ≤ ↑(Numerics.fw s i) / 256 * Numerics.js s 0
  --> h27 : ∀ m < 2, Numerics.bOk m (2 * m) (Numerics.uw (2 * m) 0) = 1
  --> h29 : ∀ k < 2, 1 ≤ Numerics.cm 0 k ∧ Numerics.mc k 2 ≤ 1
  --> h30 : 0 < Numerics.kD 1 ∧ |Numerics.cVal + Numerics.ck 1 7 * 0.9563| < 6e-5 ∧ 0 < Numerics.cBad ∧ Numerics.cBad < 2e-6
  --> h31 : (∀ s < 3, ∀ N < Numerics.nT s, Numerics.topF s N ≤ Numerics.valI (Numerics.zt s N 0 + Numerics.zY s N (Numerics.zt s N 1)) ∧ Numerics.has (Numerics.tc s N 3) (Numerics.tg s N) 0 = 1 ∧ 2.2 * |Numerics.tg s N| < ↑(Numerics.zt s N 3) / 33554432) ∧ ∀ h < 2, ∀ d < 3, Numerics.inc 3 0 h d + 1 < Numerics.nT 1
  --> h32 : Numerics.ck 1 7 = 1 ∧ Numerics.cVal + 1.01 * Numerics.cBad < -0.95627086107
  --> h33 : 1 / 10 ^ 9 < Chance.law.real {d | Passes d}
  have : Numerics.NG := ⟨h0, h1, trivial⟩
  have : Numerics.NT := ⟨h2, h3, h4, trivial⟩
  have : Numerics.NI := ⟨⟩
  have : Numerics.NM := ⟨h5, trivial⟩
  have : Numerics.NF := ⟨h6, h7, h8, h9, trivial⟩
  have : Numerics.NR := ⟨⟩
  have : Numerics.NC := ⟨h10, h11, trivial⟩
  have : Numerics.NP := ⟨h12, h13, h14, h15, trivial⟩
  have : Numerics.NE := ⟨h16, h17, trivial⟩
  have : Numerics.NK := ⟨h18, h19, h20, h21, trivial⟩
  have : Numerics.NJ := ⟨h22, h23, h24, h25, h26, h27, h28, h29, h30, h31, trivial⟩
  have : Numerics.NU := ⟨h32, h33, trivial⟩
  with_reducible (apply XY.final <;> assumption)
```

## Numerical facts for the upper bound

The proof assumes some finite numerical facts, as the proposition `Facts`, with their definitions in the namespace `Numerics`. They were checked in ball arithmetic by a generated program, which isn't shown.

Some assertions are random. `Passes d` says that those hold for a draw `d` of independent uniform numbers, whose law is `Chance.law`. Of them, `Facts` says only that they hold with probability above 10⁻⁹.

## Proof for the upper bound

What is the same as in the lower bound's proof, or nearly so, is left out.

```lean
-- Left out here: 1372 repetitive declarations (NG, NT, NI, …, both).
section
namespace XY
open Numerics
theorem final (G : NG) (T : NT) (M : NM) (F : NF) (C : NC) (P : NP) (K : NK) (J : NJ) (E : NE) (U : NU) : Upper 0.95627127567 := by
  have := @both ⟨G⟩ ⟨T⟩ ⟨M⟩ ⟨F⟩ ⟨C⟩ ⟨P⟩ ⟨K⟩ ⟨J⟩ ⟨E⟩ U.2.1
  --> this : -ck 1 7 * value ≤ cVal + 1.01 * cBad
  obtain ⟨a, b⟩ := U.1; rw [a] at this; unfold Upper; /-> this : - -1 * value ≤ cVal + 1.01 * cBad;  a : ck 1 7 = -1;  b : cVal + 1.01 * cBad < 0.95627127567  ⊢ value ≤ 0.95627127567 -/ linarith

end XY
end

theorem main : Facts → Upper (0.95627127567) := by
  rintro ⟨h0, h1, h2, h3, h4, h5, h6, h7, h8, h9, h10, h11, h12, h13, h14, h15, h16, h17, h18, h19, h20, h21, h22, h23, h24, h25, h26, h27, h28, h29, h30, h31, h32, h33, -⟩
  --> h0 : |Numerics.Gp 0 0| < 0.5 ∧ |Numerics.Gp 0 1| < 0.5 ∧ |Numerics.Gp 1 0| + |Numerics.Gp 1 1| + |Numerics.Gp 2 0| + |Numerics.Gp 2 1| < 1e-42 * |Numerics.Gp 1 0 * Numerics.Gp 2 1 - Numerics.Gp 2 0 * Numerics.Gp 1 1|
  --> h1 : ∀ a < 33, ∀ b < 33, ∀ c < 33, |Numerics.Gt 1 2 a b c| + |Numerics.Gt 2 2 a b c| < 10000000000000000000000000000000000 ∧ (36 < a + b + c ∨ |Numerics.Gt 1 2 a b c| + |Numerics.Gt 2 2 a b c| < 1000000000000000000000000000000)
  --> h2 : ∀ i < 128, ∀ J < 32, ∀ u < 16384, Numerics.csu i u 0 + |Numerics.csu i u 1 + Numerics.tA i J 1| * Numerics.th < Numerics.tA i J 0 + Numerics.tL (i / 4) J u
  --> h3 : ∀ I < 32, ∀ J < 32, |Numerics.tM I J 1| ≤ 1 ∧ |Numerics.tM I J 2| ≤ 1 ∧ ∀ k < Numerics.tK I J, |Numerics.tD I J k 1| + |Numerics.tD I J k 2| ≤ 14
  --> h4 : ∑ i ∈ Finset.range 512, ∑ j ∈ Finset.range 512, Numerics.rho i j * (38 * ((|Numerics.mid 512 i| + Real.pi / 512) / Real.pi) ^ 60) < 2e-12
  --> h5 : ∀ m < 2, (∀ j < 5, 0 < Numerics.mw m j) ∧ (∀ j < 4, Numerics.mc m j < Numerics.mc m (j + 1)) ∧ 3e-2 ≤ Numerics.mc m 0 ∧ Numerics.mc m 4 ≤ 2.5 ∧ Numerics.mc m 0 ≤ 1 ∧ 1 ≤ Numerics.mc m 4 ∧ 2.8 ≤ Numerics.mJ m ∧ Numerics.mJ m ≤ 2.83
  --> h7 : ∀ i < 6001, ∀ m < 2, Numerics.vf4H m (↑i / 100 - 1e-2) (↑(i + 1) / 100 - 1e-2) 0 0 0 0 0 0 (Numerics.fV m i) (Numerics.fV m i) < 0
  --> h9 : ∀ d < 512, Numerics.fD 0 d 4 + Numerics.fD 0 d 2 < 0
  --> h10 : ∀ c < 8, ∀ s < 3, ∀ k < 4, ∀ j < if c < if k = 3 then Numerics.ncl s else 1 then 5 else 0, s = 1 ∧ (0 < j ∨ k < 2) ∨ Numerics.prior k s c j = 1
  --> h11 : ∀ s < 3, ∀ c < 9, ∀ j < 64, ∀ i < j + 1, ∀ k < 64, Numerics.tb s c i k ≤ Numerics.tb s c j k ∧ Numerics.tb s c k i ≤ Numerics.tb s c k j
  --> h12 : ∀ T < 4, ∀ k < 2, ∀ i < Numerics.nn T k, Numerics.px T k 3 i < 3 - 2 * k ∧ (∀ d < 3, 0 < Numerics.px T k d i ∧ Numerics.px T k d i < 64) ∧ Numerics.ix T k (Numerics.px T k 3 i) (Numerics.px T k 0 i) (Numerics.px T k 1 i) (Numerics.px T k 2 i) = i
  --> h13 : ∀ T < 4, ∀ k < 2, ∀ d < 3, ∀ x < 64, ∀ y < 64, ∀ z < 64, Numerics.nn T k ≤ Numerics.ix0 T k d x y z ∨ Numerics.px T k 0 (Numerics.ix0 T k d x y z) = x ∧ Numerics.px T k 1 (Numerics.ix0 T k d x y z) = y ∧ Numerics.px T k 2 (Numerics.ix0 T k d x y z) = z ∧ Numerics.px T k 3 (Numerics.ix0 T k d x y z) = d
  --> h14 : ∀ T < 4, Numerics.ix T (T / 3) (T % 3) 32 32 32 = 0
  --> h15 : Numerics.nG ≤ Numerics.nn 3 0 ∧ (∀ i < Numerics.nG, ∀ d < 3, Numerics.dist (Numerics.px 3 0 d i) 32 < 31) ∧ ∀ d < 3, ∀ x < 63, ∀ y < 63, ∀ z < 63, Numerics.gOk d (x + 1) (y + 1) (z + 1) = 1
  --> h16 : ∀ g < Numerics.gc 2, ∀ T < 4, 0 < Numerics.gp g (1 + T / 3) ∧ Numerics.gp g (1 + T / 3) ≤ Numerics.nn T 1 ∧ Numerics.gp g 0 ≤ Numerics.nn T 0 ∧ ∀ h < 2, ∀ i < Numerics.gp g 0, Numerics.ends T h i < Numerics.gp g (1 + T / 3)
  --> h17 : ∀ m < 2, ∀ c < 64, Numerics.cv m c (c % 8) * 65536 ≤ ↑(Numerics.cq m 0 c) ∧ 65536 ≤ ↑(Numerics.cq m 1 c) * Numerics.cv m c (c / 8) ∧ ↑(Numerics.cq m 2 c) ≤ Numerics.cv m c (c / 8) * 65536 ∧ ↑(Numerics.cq m 3 c) * Numerics.cv m c (c % 8) ≤ 65536
  --> h18 : 0 < Numerics.rZ ∧ 19 ≤ Numerics.kD 0 ∧ |Numerics.r2 4 0| < 20 ∧ (∀ t < 40, Numerics.r2 4 0 - Numerics.r2 4 (t + 2) < ↑(41 * (t + 2) ^ 2) / ↑(40 + (t + 2) ^ 2)) ∧ 400 ≤ Numerics.kn 1
  --> h19 : ∀ i < 48, Numerics.rOk i ((Numerics.rG (i + 1) - Numerics.rG i) / ↑(2 * (Numerics.kn 4 + 1))) = 1 ∧ Numerics.rF 2 i 1 < Numerics.rF 2 i 0 ∧ Numerics.rF 6 i 1 < Numerics.rF 6 i 0
  --> h20 : ∀ x < 48, ∀ y < 48, ∀ z < 48, 0 < Numerics.rB (-1) x y z ∧ (Numerics.rF 7 x 0 + Numerics.rF 7 x 1 + (Numerics.rF 7 y 0 + Numerics.rF 7 y 1) + (Numerics.rF 7 z 0 + Numerics.rF 7 z 1)) * Numerics.rB 1 x y z < Numerics.kD 0
  --> h21 : ∀ x < 85, ∀ y < 85, ∀ z < 85, ∀ d < 3, |Numerics.rD (x + Numerics.kr 0 d 1) (y + Numerics.kr 1 d 1) (z + Numerics.kr 2 d 1) - Numerics.rD x y z| < Numerics.kD 3
  --> h22 : Numerics.gc 2 = 64 ∧ (∀ m < 2, ∀ k < 6, 0 < Numerics.band m k) ∧ (∀ k < 4, ∀ i < Numerics.gp (k + 1) 0, Numerics.lev (k + 1) i ≤ k) ∧ ∀ l < 16, ∀ j < l + 1, ∀ s < 3, ∀ f < 2, ∀ k < 10, Numerics.gp (Numerics.gg s j f) k ≤ Numerics.gp (Numerics.gg s l f) k ∨ 0 < k ∧ k < 6
  --> h23 : ∀ g < 64, (∀ i < Numerics.nG + 1, Numerics.gU (Numerics.gp g 0 + i) ≤ ↑(Numerics.gp g 14) / 4194304) ∧ Numerics.gp g 10 + Numerics.gp g 11 ≤ Numerics.gp g 12 * 2048 ∧ min (↑(Numerics.gp g 14) / 4194304) (Numerics.js 1 0) ^ 4 * (Numerics.mc 0 4 + 1 / Numerics.mc 0 0) * ↑(Numerics.gp g 12) * 512 ≤ ↑(Numerics.gp g 13) * Numerics.js 1 0 ^ 2
  --> h25 : ∀ s < 3, ∀ i < Numerics.nn (3 * (s % 2)) 0, i < Numerics.nT s - s % 2 ∨ 256 ≤ Numerics.fw s i ∨ Numerics.known s i = 1 ∧ |Numerics.ta s 0 i| + Numerics.tol s ≤ ↑(Numerics.fw s i) / 256 * Numerics.js s 0
  --> h27 : ∀ m < 2, Numerics.bOk m (2 * m) (Numerics.uw (2 * m) 0) = 1
  --> h29 : ∀ k < 2, 1 ≤ Numerics.cm 0 k ∧ Numerics.mc k 2 ≤ 1
  --> h30 : 0 < Numerics.kD 1 ∧ |Numerics.cVal + Numerics.ck 1 7 * 0.9563| < 6e-5 ∧ 0 < Numerics.cBad ∧ Numerics.cBad < 2e-6
  --> h31 : (∀ s < 3, ∀ N < Numerics.nT s, Numerics.topF s N ≤ Numerics.valI (Numerics.zt s N 0 + Numerics.zY s N (Numerics.zt s N 1)) ∧ Numerics.has (Numerics.tc s N 3) (Numerics.tg s N) 0 = 1 ∧ 2.2 * |Numerics.tg s N| < ↑(Numerics.zt s N 3) / 33554432) ∧ ∀ h < 2, ∀ d < 3, Numerics.inc 3 0 h d + 1 < Numerics.nT 1
  --> h32 : Numerics.ck 1 7 = -1 ∧ Numerics.cVal + 1.01 * Numerics.cBad < 0.95627127567
  --> h33 : 1 / 10 ^ 9 < Chance.law.real {d | Passes d}
  have : Numerics.NG := ⟨h0, h1, trivial⟩
  have : Numerics.NT := ⟨h2, h3, h4, trivial⟩
  have : Numerics.NI := ⟨⟩
  have : Numerics.NM := ⟨h5, trivial⟩
  have : Numerics.NF := ⟨h6, h7, h8, h9, trivial⟩
  have : Numerics.NR := ⟨⟩
  have : Numerics.NC := ⟨h10, h11, trivial⟩
  have : Numerics.NP := ⟨h12, h13, h14, h15, trivial⟩
  have : Numerics.NE := ⟨h16, h17, trivial⟩
  have : Numerics.NK := ⟨h18, h19, h20, h21, trivial⟩
  have : Numerics.NJ := ⟨h22, h23, h24, h25, h26, h27, h28, h29, h30, h31, trivial⟩
  have : Numerics.NU := ⟨h32, h33, trivial⟩
  with_reducible (apply XY.final <;> assumption)
```
